# Néel order of an easy-axis quantum antiferromagnet: bounds proved in Lean

## Problem

Spins 1/2 (S = Pauli matrices / 2) on an L by L torus, with L even, have the Hamiltonian

H = Σ over neighbouring pairs {x, y} of [ Sz(x) Sz(y) + (13/20) (Sx(x) Sx(y) + Sy(x) Sy(y)) ].

The staggered magnetisation is m = (1/L²) Σ over sites (i, j) of (−1)^(i+j) Sz(i, j). The number is the expectation of m² in the ground state, as L goes to infinity.

## Result

The exact value is between 0.2014568695890 and 0.2014594372910. The bounds differ by 0.0013% of the upper one. This result is probabilistic: some of the numerical facts use random numbers, and the proof shows that the chance of a false bound passing is at most 10⁻⁹.

## The claim in Lean 4

```lean
import Mathlib

namespace Problem

noncomputable section

abbrev Site (L : ℕ) := ZMod L × ZMod L

/-- A state gives an amplitude to each set of up spins. The Hamiltonian is real, so real amplitudes
suffice. -/
abbrev State (L : ℕ) := Finset (Site L) → ℝ

variable (L : ℕ) [NeZero L]

/-- The expectation of `Sz(x) Sz(y) + (13/20) (Sx(x) Sx(y) + Sy(x) Sy(y))`, for `x ≠ y`. -/
def bond (ψ : State L) (x y : Site L) : ℝ :=
  ∑ S, ψ S * if (x ∈ S ↔ y ∈ S) then ψ S / 4 else 13 / 40 * ψ (symmDiff S {x, y}) - ψ S / 4

def energy (ψ : State L) : ℝ :=
  ∑ x : Site L, (bond L ψ x (x + (1, 0)) + bond L ψ x (x + (0, 1)))

def groundStates : Set (State L) :=
  {ψ | ∑ S, ψ S ^ 2 = 1 ∧ ∀ φ : State L, ∑ S, φ S ^ 2 = 1 → energy L ψ ≤ energy L φ}

def staggered (S : Finset (Site L)) : ℝ :=
  (∑ x : Site L, (-1 : ℝ) ^ (x.1.val + x.2.val) * if x ∈ S then 1 / 2 else -1 / 2) / (L : ℝ) ^ 2

def order : ℝ := sSup ((fun ψ : State L => ∑ S, ψ S ^ 2 * staggered L S ^ 2) '' groundStates L)

end

end Problem

noncomputable def value : ℝ :=
  Filter.limsup (fun n : ℕ => Problem.order (2 * n + 2)) Filter.atTop

def Lower (b : ℝ) : Prop := b ≤ value

def Upper (b : ℝ) : Prop := value ≤ b
```

## Numerical facts for the lower bound

The proof assumes some finite numerical facts, as the proposition `Facts`, with their definitions in the namespace `Numerics`. They were checked in ball arithmetic by a generated program, which isn't shown.

Some assertions are random. `Passes d` says that those hold for a draw `d` of independent uniform numbers, whose law is `Chance.law`. Of them, `Facts` says only that they hold with probability above 10⁻⁹.

## Proof for the lower bound

Comments that start with `-->` or `/->` are Lean's own output: what is new in the first goal and its hypotheses before the next tactic, apart from very long entries. In them, … is a subterm that hasn't changed since that goal or hypothesis was last shown.

```lean
section -- Options
end

section -- Lib.Spec

/-! Eigenbases of real symmetric matrices on invariant subspaces, the heat kernel, and Euler's limit. -/
noncomputable section
open Matrix Finset Filter Topology
namespace Neel
variable {X Y : Type*} [Fintype X] [DecidableEq X] [Fintype Y] [DecidableEq Y]
  {K P : Matrix X X ℝ} {U : Submodule ℝ (X → ℝ)}

lemma dot_self_nonneg (x : X → ℝ) : 0 ≤ x ⬝ᵥ x := sum_nonneg fun _ _ => mul_self_nonneg _

lemma dot_sq_le (x y : X → ℝ) : (x ⬝ᵥ y) ^ 2 ≤ (x ⬝ᵥ x) * (y ⬝ᵥ y) := by
  simpa [dotProduct, sq] using sum_mul_sq_le_sq_mul_sq univ x y

lemma _root_.Matrix.IsSymm.dot (h : K.IsSymm) (x y : X → ℝ) : K *ᵥ x ⬝ᵥ y = x ⬝ᵥ K *ᵥ y := by
  rw [dotProduct_mulVec, ← mulVec_transpose, h.eq]

structure Spec (K : Matrix X X ℝ) (U : Submodule ℝ (X → ℝ)) where
  n : ℕ
  v : Fin n → X → ℝ
  E : Fin n → ℝ
  mem : ∀ k, v k ∈ U
  orth : ∀ i k, v i ⬝ᵥ v k = if i = k then 1 else 0
  eig : ∀ k, K *ᵥ v k = E k • v k
  span : ∀ x ∈ U, ∑ k, (v k ⬝ᵥ x) • v k = x
  anti : Antitone E

lemma Spec.nonempty (h : K.IsSymm) (hU : ∀ x ∈ U, K *ᵥ x ∈ U) : Nonempty (Spec K U) := by
  let U' := U.comap (WithLp.linearEquiv 2 ℝ (X → ℝ)).toLinearMap
  have hs := (isSymmetric_toEuclideanLin_iff (A := K) |>.2 h).restrict_invariant (V := U') fun x hx => hU _ hx
  --> hs : ((toEuclideanLin K).restrict ⋯).IsSymmetric
  have hi (x y : U') : inner ℝ x y = x.1.ofLp ⬝ᵥ y.1.ofLp := dotProduct_comm y.1.ofLp x.1.ofLp
  let b := hs.eigenvectorBasis rfl
  refine ⟨_, fun k => (b k).1.ofLp, hs.eigenvalues rfl, fun k => (b k).2, fun i k => ?_, fun k => ?_,
    fun x hx => ?_, hs.eigenvalues_antitone rfl⟩
  --> i k : Fin (Module.finrank ℝ ↥U')  ⊢ (↑(b i)).ofLp ⬝ᵥ (↑(b k)).ofLp = if i = k then 1 else 0
  · rw [← hi, orthonormal_iff_ite.1 b.orthonormal]
  --> k : Fin (Module.finrank ℝ ↥U')  ⊢ K *ᵥ (↑(b k)).ofLp = hs.eigenvalues ⋯ k • (↑(b k)).ofLp
  · exact congrArg (·.1.ofLp) (hs.apply_eigenvectorBasis rfl k)
  --> x : X → ℝ;  hx : x ∈ U  ⊢ ∑ k, ((↑(b k)).ofLp ⬝ᵥ x) • (↑(b k)).ofLp = x
  · have := congrArg (·.1.ofLp) (b.sum_repr' ⟨.toLp 2 x, hx⟩)
    --> this : (↑(∑ i, inner ℝ (b i) ⟨WithLp.toLp 2 x, hx⟩ • b i)).ofLp = (↑⟨WithLp.toLp 2 x, hx⟩).ofLp
    simp only [hi] at this
    --> this : (↑(∑ x_1, ((↑(b x_1)).ofLp ⬝ᵥ x) • b x_1)).ofLp = x
    simpa using this

def Spec.top (h : K.IsSymm) : Spec K ⊤ := (Spec.nonempty h (by simp)).some

lemma ext_eig (h : K.IsSymm) {A B : Matrix Y X ℝ} (H : ∀ v (E : ℝ), K *ᵥ v = E • v → A *ᵥ v = B *ᵥ v) : A = B := by
  refine ext_iff_mulVec.2 fun x => ?_
  --> x : X → ℝ  ⊢ A *ᵥ x = B *ᵥ x
  rw [← (Spec.top h).span x trivial]
  --> ⊢ A *ᵥ ∑ k, ((Spec.top h).v k ⬝ᵥ x) • (Spec.top h).v k = B *ᵥ ∑ k, ((Spec.top h).v k ⬝ᵥ x) • (Spec.top h).v k
  simp only [mulVec_sum, mulVec_smul, H _ _ (Spec.eig _ _)]

lemma eig_pow {v : X → ℝ} {E : ℝ} (h : K *ᵥ v = E • v) (n : ℕ) : K ^ n *ᵥ v = E ^ n • v := by
  induction n <;> simp [pow_succ', ← mulVec_mulVec, mulVec_smul, smul_smul, mul_comm, *]

namespace Spec
variable (s : Spec K U) {x : X → ℝ}

lemma dot (hx : x ∈ U) (y : X → ℝ) : x ⬝ᵥ y = ∑ k, (s.v k ⬝ᵥ x) * (s.v k ⬝ᵥ y) := by
  conv_lhs => rw [← s.span x hx]
  --> ⊢ (∑ k, (s.v k ⬝ᵥ x) • s.v k) ⬝ᵥ y = ∑ k, s.v k ⬝ᵥ x * s.v k ⬝ᵥ y
  simp [sum_dotProduct]

lemma mulVec (hx : x ∈ U) {A : Matrix X X ℝ} {c : Fin s.n → ℝ} (h : ∀ k, A *ᵥ s.v k = c k • s.v k) :
    A *ᵥ x = ∑ k, (c k * (s.v k ⬝ᵥ x)) • s.v k := by
  conv_lhs => rw [← s.span x hx]
  --> ⊢ A *ᵥ ∑ k, (s.v k ⬝ᵥ x) • s.v k = ∑ k, (c k * s.v k ⬝ᵥ x) • s.v k
  simp [mulVec_sum, mulVec_smul, h, smul_smul, mul_comm]

lemma quad (hx : x ∈ U) {A : Matrix X X ℝ} {c : Fin s.n → ℝ} (h : ∀ k, A *ᵥ s.v k = c k • s.v k) :
    x ⬝ᵥ A *ᵥ x = ∑ k, c k * (s.v k ⬝ᵥ x) ^ 2 := by
  rw [dotProduct_comm, s.mulVec hx h]
  --> ⊢ (∑ k, (c k * s.v k ⬝ᵥ x) • s.v k) ⬝ᵥ x = ∑ k, c k * (s.v k ⬝ᵥ x) ^ 2
  simp [sum_dotProduct, sq, mul_assoc]

lemma norm (hx : x ∈ U) : x ⬝ᵥ x = ∑ k, (s.v k ⬝ᵥ x) ^ 2 := by simp [s.dot hx, sq]

def Count (r : ℕ) (θ : ℝ) : Prop := ∀ i : Fin s.n, r ≤ i → s.E i ≤ θ

lemma count {r θ} (u : ℕ → X → ℝ) (H : ∀ v ∈ U, (∀ l < r, u l ⬝ᵥ v = 0) → v ⬝ᵥ K *ᵥ v ≤ θ * (v ⬝ᵥ v)) : s.Count r θ := by
  intro i hi
  --> i : Fin s.n;  hi : r ≤ ↑i  ⊢ s.E i ≤ θ
  by_contra! c
  --> c : θ < s.E i  ⊢ False
  let e : Fin (r + 1) → Fin s.n := Fin.castLE (by omega)
  obtain ⟨x, h1, j, h2⟩ := Fintype.not_linearIndependent_iff (R := ℝ) (v := fun j (l : Fin r) => u l ⬝ᵥ s.v (e j)) |>.1
    fun h => by simpa using h.fintype_card_le_finrank
  --> x : Fin (r + 1) → ℝ;  h1 : (∑ i, x i • fun l => u ↑l ⬝ᵥ s.v (e i)) = 0;  j : Fin (r + 1)
  --> h2 : x j ≠ 0
  have := H (∑ j, x j • s.v (e j)) (sum_mem fun _ _ => U.smul_mem _ (s.mem _)) fun l hl => by simpa [dotProduct_sum] using congrFun h1 ⟨l, hl⟩
  --> this : (∑ j, x j • s.v (e j)) ⬝ᵥ K *ᵥ ∑ j, x j • s.v (e j) ≤ θ * (∑ j, x j • s.v (e j)) ⬝ᵥ ∑ j, x j • s.v (e j)
  have p (j) : θ < s.E (e j) := c.trans_le (s.anti (j.is_le.trans hi))
  simp [mulVec_sum, mulVec_smul, s.eig, dotProduct_sum, sum_dotProduct, s.orth, e, Finset.mul_sum] at this
  --> this : ∑ x_1, x x_1 * (s.E (Fin.castLE ⋯ x_1) * x x_1) ≤ ∑ i, θ * (x i * x i)
  exact this.not_gt (sum_lt_sum (fun j _ => by nlinarith only [p j, sq_nonneg (x j)]) ⟨j, mem_univ _, by nlinarith only [p j, sq_pos_iff.2 h2]⟩)

lemma quad_le (hx : x ∈ U) {e : ℝ} (h : ∀ k, e < s.E k → s.v k ⬝ᵥ x = 0) : x ⬝ᵥ K *ᵥ x ≤ e * (x ⬝ᵥ x) := by
  rw [s.quad hx s.eig, s.norm hx, mul_sum]
  --> ⊢ ∑ k, s.E k * (s.v k ⬝ᵥ x) ^ 2 ≤ ∑ i, e * (s.v i ⬝ᵥ x) ^ 2
  refine sum_le_sum fun k _ => ?_
  --> k : Fin s.n;  x✝ : k ∈ univ  ⊢ s.E k * (s.v k ⬝ᵥ x) ^ 2 ≤ e * (s.v k ⬝ᵥ x) ^ 2
  rcases lt_or_ge e (s.E k) with hk | hk
  --> hk : e < s.E k
  · simp [h k hk]
  --> hk : s.E k ≤ e
  · gcongr

end Spec

def fix (P : Matrix X X ℝ) : Submodule ℝ (X → ℝ) := LinearMap.eqLocus P.mulVecLin .id

lemma mem_fix {x} : x ∈ fix P ↔ P *ᵥ x = x := Iff.rfl

structure IsProj (P : Matrix X X ℝ) : Prop where
  symm : P.IsSymm
  idem : P * P = P

lemma IsProj.mem (h : IsProj P) (x) : P *ᵥ x ∈ fix P := by simp [mem_fix, h.idem]

lemma fix_inv (h : Commute P K) (x) (hx : x ∈ fix P) : K *ᵥ x ∈ fix P := by
  rw [mem_fix, mulVec_mulVec, h.eq, ← mulVec_mulVec, mem_fix.1 hx]

lemma Spec.proj (s : Spec K (fix P)) (h : IsProj P) : ∑ k, vecMulVec (s.v k) (s.v k) = P := by
  refine ext_iff_mulVec.2 fun x => .trans ?_ (s.span _ (h.mem x))
  --> x : X → ℝ  ⊢ (∑ k, vecMulVec (s.v k) (s.v k)) *ᵥ x = ∑ k, (s.v k ⬝ᵥ P *ᵥ x) • s.v k
  simp only [sum_mulVec, vecMulVec_mulVec, ← h.symm.dot, mem_fix.1 (s.mem _), op_smul_eq_smul]

lemma Spec.trace (s : Spec K (fix P)) (h : IsProj P) (A : Matrix X X ℝ) :
    (P * A).trace = ∑ k, s.v k ⬝ᵥ A *ᵥ s.v k := by
  conv_lhs => rw [trace_mul_comm, ← s.proj h]
  --> ⊢ (A * ∑ k, vecMulVec (s.v k) (s.v k)).trace = ∑ k, s.v k ⬝ᵥ A *ᵥ s.v k
  simp [Finset.mul_sum, mul_vecMulVec, dotProduct_comm]

open Classical in
/-- `exp (t K)` -/
@[irreducible] def heat (K : Matrix X X ℝ) (t : ℝ) : Matrix X X ℝ :=
  if h : K.IsSymm then ∑ k, Real.exp (t * (Spec.top h).E k) • vecMulVec ((Spec.top h).v k) ((Spec.top h).v k) else 0

lemma heat_symm (K : Matrix X X ℝ) (t : ℝ) : (heat K t).IsSymm := by
  unfold heat; /-> ⊢ (if h : K.IsSymm then ∑ k, Real.exp (t * (Spec.top h).E k) • vecMulVec ((Spec.top h).v k) ((Spec.top h).v k) else 0).IsSymm -/ split_ifs <;> simp [Matrix.IsSymm, transpose_sum]

lemma heat_eig (h : K.IsSymm) {v} {E : ℝ} (hv : K *ᵥ v = E • v) (t : ℝ) : heat K t *ᵥ v = Real.exp (t * E) • v := by
  rw [heat, dif_pos h, sum_mulVec]
  --> ⊢ ∑ i, (Real.exp (t * (Spec.top h).E i) • vecMulVec ((Spec.top h).v i) ((Spec.top h).v i)) *ᵥ v = Real.exp (t * E) • v
  generalize Spec.top h = s
  --> s : Spec K ⊤  ⊢ ∑ i, (Real.exp (t * s.E i) • vecMulVec (s.v i) (s.v i)) *ᵥ v = Real.exp (t * E) • v
  conv_rhs => rw [← s.span v trivial, smul_sum]
  --> ⊢ ∑ i, (Real.exp (t * s.E i) • vecMulVec (s.v i) (s.v i)) *ᵥ v = ∑ x, Real.exp (t * E) • (s.v x ⬝ᵥ v) • s.v x
  refine sum_congr rfl fun k _ => ?_
  --> k : Fin s.n;  x✝ : k ∈ univ
  --> ⊢ (Real.exp (t * s.E k) • vecMulVec (s.v k) (s.v k)) *ᵥ v = Real.exp (t * E) • (s.v k ⬝ᵥ v) • s.v k
  have : s.E k = E ∨ s.v k ⬝ᵥ v = 0 := by simpa [s.eig, hv] using h.dot (s.v k) v
  rcases this with e | e <;> simp [smul_mulVec, vecMulVec_mulVec, e]

lemma heat_mul (h : K.IsSymm) (s t : ℝ) : heat K s * heat K t = heat K (s + t) :=
  ext_eig h fun v E hv => by
    --> ⊢ (heat K s * heat K t) *ᵥ v = heat K (s + t) *ᵥ v
    simp only [← mulVec_mulVec, heat_eig h hv, mulVec_smul, smul_smul, ← Real.exp_add]; /-> ⊢ Real.exp (t * E + s * E) • v = Real.exp ((s + t) * E) • v -/ ring_nf

lemma heat_inter {K' : Matrix Y Y ℝ} (h : K.IsSymm) (h' : K'.IsSymm) {A : Matrix Y X ℝ} (e : A * K = K' * A) (t : ℝ) :
    A * heat K t = heat K' t * A :=
  ext_eig h fun v E hv => by
    --> ⊢ (A * heat K t) *ᵥ v = (heat K' t * A) *ᵥ v
    rw [← mulVec_mulVec, ← mulVec_mulVec, heat_eig h hv, mulVec_smul, heat_eig h']
    --> ⊢ K' *ᵥ A *ᵥ v = E • A *ᵥ v
    rw [mulVec_mulVec, ← e, ← mulVec_mulVec, hv, mulVec_smul]

section
attribute [local instance] Matrix.linftyOpNormedAddCommGroup

lemma euler_step (B : Matrix X X ℝ) (b c : ℝ) (v) (hB : ‖B‖ ≤ c) (hb : |b| ≤ c) (k : ℕ) :
    ‖(1 + B) ^ k *ᵥ v - (1 + b) ^ k • v‖ ≤ k * (1 + c) ^ k * ‖B *ᵥ v - b • v‖ := by
  have hc := (abs_nonneg b).trans hb
  --> hc : 0 ≤ c
  induction k with
  --> ⊢ ‖(1 + B) ^ 0 *ᵥ v - (1 + b) ^ 0 • v‖ ≤ ↑0 * (1 + c) ^ 0 * ‖B *ᵥ v - b • v‖
  | zero => simp
  | succ k ih =>
    --> ih : ‖(1 + B) ^ k *ᵥ v - (1 + b) ^ k • v‖ ≤ ↑k * (1 + c) ^ k * ‖B *ᵥ v - b • v‖
    --> ⊢ ‖(1 + B) ^ (k + 1) *ᵥ v - (1 + b) ^ (k + 1) • v‖ ≤ ↑(k + 1) * (1 + c) ^ (k + 1) * ‖B *ᵥ v - b • v‖
    set d := (1 + B) ^ k *ᵥ v - (1 + b) ^ k • v
    have : (1 + B) ^ (k + 1) *ᵥ v - (1 + b) ^ (k + 1) • v = d + B *ᵥ d + (1 + b) ^ k • (B *ᵥ v - b • v) := by
      simp only [d, pow_succ', ← mulVec_mulVec, add_mulVec, one_mulVec, mulVec_sub, mulVec_smul]; /-> ⊢ (1 + B) ^ k *ᵥ v + B *ᵥ (1 + B) ^ k *ᵥ v - ((1 + b) * (1 + b) ^ k) • v = (1 + B) ^ k *ᵥ v - (1 + b) ^ k • v + (B *ᵥ (1 + B) ^ k *ᵥ v - (1 + b) ^ k • B *ᵥ v) + (1 + b) ^ k • (B *ᵥ v - b • v) -/ module
    have h1 : ‖(1 + b) ^ k‖ ≤ (1 + c) ^ (k + 1) := by
      grw [norm_pow, Real.norm_eq_abs, abs_add_le, abs_one, hb]; /-> ⊢ (1 + c) ^ k ≤ (1 + c) ^ (k + 1) -/ gcongr <;> linarith
    grw [this, norm_add₃_le, linfty_opNorm_mulVec, hB, ih, norm_smul, h1]
    --> ⊢ ↑k * (1 + c) ^ k * ‖B *ᵥ v - b • v‖ + c * (↑k * (1 + c) ^ k * ‖B *ᵥ v - b • v‖) + (1 + c) ^ (k + 1) * ‖B *ᵥ v - b • v‖ ≤ …
    push_cast; apply le_of_eq; /-> ⊢ … = (↑k + 1) * (1 + c) ^ (k + 1) * ‖B *ᵥ v - b • v‖ -/ ring

lemma euler_seq (h : K.IsSymm) {A : ℕ → Matrix X X ℝ} {t : ℝ} (hA : Tendsto A atTop (𝓝 (t • K))) :
    Tendsto (fun n : ℕ => (1 + (n : ℝ)⁻¹ • A n) ^ n) atTop (𝓝 (heat K t)) := by
  let _ := Matrix.linftyOpNormedSpace (R := ℝ) (α := ℝ) (m := X) (n := X)
  have key {v} {E : ℝ} (hv : K *ᵥ v = E • v) :
      Tendsto (fun n : ℕ => (1 + (n : ℝ)⁻¹ • A n) ^ n *ᵥ v) atTop (𝓝 (heat K t *ᵥ v)) := by
    rw [heat_eig h hv]
    --> ⊢ Tendsto (fun n => (1 + (↑n)⁻¹ • A n) ^ n *ᵥ v) atTop (𝓝 (Real.exp (t * E) • v))
    refine ((Real.tendsto_one_add_div_pow_exp _).smul_const v).congr_dist ?_
    --> ⊢ Tendsto (fun x => dist ((1 + t * E / ↑x) ^ x • v) ((1 + (↑x)⁻¹ • A x) ^ x *ᵥ v)) atTop (𝓝 0)
    have hn : Continuous fun A : Matrix X X ℝ => ‖A‖ := continuous_norm
    have hc : Continuous fun A : Matrix X X ℝ => Real.exp (‖A‖ + |t * E|) * ‖A *ᵥ v - (t * E) • v‖ := by fun_prop
    refine squeeze_zero' (by simp) ?_ ((hc.tendsto' _ 0 (by simp [smul_mulVec, hv, smul_smul])).comp hA)
    --> ⊢ ∀ᶠ (t_1 : ℕ) in atTop, dist ((1 + t * E / ↑t_1) ^ t_1 • v) ((1 + (↑t_1)⁻¹ • A t_1) ^ t_1 *ᵥ v) ≤ ((fun A => Real.exp (‖A‖ + |t * E|) * ‖A *ᵥ v - (t * E) • v‖) ∘ A) t_1
    filter_upwards [eventually_gt_atTop 0] with n hn
    --> n : ℕ;  hn : 0 < n  ⊢ dist ((1 + t * E / ↑n) ^ n • v) ((1 + (↑n)⁻¹ • A n) ^ n *ᵥ v) ≤ … n
    grw [dist_eq_norm', euler_step _ _ ((‖A n‖ + |t * E|) / n), add_comm 1, Real.add_one_le_exp, ← Real.exp_nat_mul,
      smul_mulVec, div_eq_inv_mul (t * E), mul_smul _ (t * E), ← smul_sub, norm_smul]
    --> ⊢ ↑n * Real.exp (↑n * ((‖A n‖ + |t * E|) / ↑n)) * (‖(↑n)⁻¹‖ * ‖A n *ᵥ v - (t * E) • v‖) ≤ …
    · simp only [norm_inv, RCLike.norm_natCast, Function.comp]; apply le_of_eq; /-> ⊢ … * ((↑n)⁻¹ * ‖A n *ᵥ v - (t * E) • v‖) = Real.exp (‖A n‖ + |t * E|) * ‖A n *ᵥ v - (t * E) • v‖ -/ field_simp
    --> ⊢ ‖(↑n)⁻¹ • A n‖ ≤ (‖A n‖ + |t * E|) / ↑n
    · rw [norm_smul, norm_inv, RCLike.norm_natCast, inv_mul_eq_div]; gcongr; /-> ⊢ ‖A n‖ ≤ ‖A n‖ + |t * E| -/ exact le_add_of_nonneg_right (abs_nonneg _)
    --> ⊢ |t * E / ↑n| ≤ (‖A n‖ + |t * E|) / ↑n
    · rw [abs_div, Nat.abs_cast]; gcongr; /-> ⊢ |t * E| ≤ ‖A n‖ + |t * E| -/ simp
  have this (x) : Tendsto (fun n : ℕ => (1 + (n : ℝ)⁻¹ • A n) ^ n *ᵥ x) atTop (𝓝 (heat K t *ᵥ x)) := by
    rw [← (Spec.top h).span x trivial]
    --> ⊢ Tendsto (fun n => (1 + (↑n)⁻¹ • A n) ^ n *ᵥ ∑ k, ((Spec.top h).v k ⬝ᵥ x) • (Spec.top h).v k) atTop (𝓝 (heat K t *ᵥ ∑ k, ((Spec.top h).v k ⬝ᵥ x) • (Spec.top h).v k))
    simp only [mulVec_sum, mulVec_smul]
    --> ⊢ Tendsto (fun n => ∑ x_1, ((Spec.top h).v x_1 ⬝ᵥ x) • (1 + (↑n)⁻¹ • A n) ^ n *ᵥ (Spec.top h).v x_1) atTop (𝓝 (∑ x_1, ((Spec.top h).v x_1 ⬝ᵥ x) • heat K t *ᵥ (Spec.top h).v x_1))
    exact tendsto_finsetSum _ fun k _ => (key (Spec.eig _ k)).const_smul _
  refine tendsto_pi_nhds.2 fun i => tendsto_pi_nhds.2 fun j => ?_
  --> i j : X  ⊢ Tendsto (fun i_1 => ((1 + (↑i_1)⁻¹ • A i_1) ^ i_1) i j) atTop (𝓝 (heat K t i j))
  simpa using tendsto_pi_nhds.1 (this (Pi.single j 1)) i
end

lemma euler (h : K.IsSymm) {T : ℝ → Matrix X X ℝ} (h0 : T 0 = 1) (h1 : ∀ i j, HasDerivAt (T · i j) (K i j) 0) (t : ℝ) :
    Tendsto (fun n : ℕ => T (t / n) ^ n) atTop (𝓝 (heat K t)) := by
  refine (euler_seq h (A := fun n => (n : ℝ) • (T (t / n) - 1)) ?_).congr fun n => ?_
  --> ⊢ Tendsto (fun n => ↑n • (T (t / ↑n) - 1)) atTop (𝓝 (t • K))
  · refine tendsto_pi_nhds.2 fun i => tendsto_pi_nhds.2 fun j => ?_
    --> i j : X  ⊢ Tendsto (fun i_1 => (↑i_1 • (T (t / ↑i_1) - 1)) i j) atTop (𝓝 ((t • K) i j))
    have := ((h1 i j).comp_of_eq 0 (hasDerivAt_const_mul t) (by simp)).tendsto_slope_zero_right.comp
      (tendsto_inv_atTop_nhdsGT_zero.comp tendsto_natCast_atTop_atTop)
    --> this : Tendsto ((fun t_1 => t_1⁻¹ • (((fun x => T x i j) ∘ fun y => t * y) (0 + t_1) - ((fun x => T x i j) ∘ fun y => t * y) 0)) ∘ (fun r => r⁻¹) ∘ Nat.cast) atTop (𝓝 (K i j * t))
    simpa [Function.comp_def, h0, div_eq_mul_inv, mul_comm (K i j)] using this
  --> n : ℕ  ⊢ (1 + (↑n)⁻¹ • ↑n • (T (t / ↑n) - 1)) ^ n = T (t / ↑n) ^ n
  · by_cases hn : n = 0 <;> simp [hn]

end Neel

end
end

section -- Q2.PS

/-! Limits of power sums `l ↦ ∑ μ ^ l`, and the rule of the engine for one direction. -/
noncomputable section
open Finset Filter Topology Real
namespace Neel

def psum : AddSubmonoid (ℕ → ℝ) := .closure ((fun (μ : ℝ) l => μ ^ (l + 1)) '' Set.Ici 0)

def PS (f : ℕ → ℝ) : Prop := (fun l => f (l + 1)) ∈ psum.topologicalClosure

variable {f f' : ℕ → ℝ} {l M R : ℕ} {p q : ℝ} {ι : Type*}

lemma rpow_mix (hp : 1 ≤ p) {x y t : ℝ} (hx : 0 ≤ x) (hy : 0 ≤ y) (h0 : 0 ≤ t) (h1 : t ≤ 1) :
    ((1 - t) * x + t * y) ^ p ≤ (1 - t) * x ^ p + t * y ^ p :=
  (convexOn_rpow hp).2 hx hy (by linarith) h0 (by ring)

lemma exists_mix {x y z : ℝ} (h : x ≤ z) (h' : z ≤ y) : ∃ t, 0 ≤ t ∧ t ≤ 1 ∧ z = (1 - t) * x + t * y := by
  obtain ⟨a, b, _, _, _, e⟩ := (Convex.mem_Icc (h.trans h')).1 ⟨h, h'⟩
  exact ⟨b, by grind⟩

lemma rpow_spread (hp : 1 ≤ p) {a b x y : ℝ} (hy : 0 ≤ y) (ha : a ≤ x) (hb : b ≤ x) (e : a + b = x + y) :
    a ^ p + b ^ p ≤ x ^ p + y ^ p := by
  obtain ⟨t, h0, h1, ht⟩ := exists_mix (x := y) (by linarith) ha
  --> t : ℝ;  h0 : 0 ≤ t;  h1 : t ≤ 1;  ht : a = (1 - t) * y + t * x
  grw [ht, show b = (1 - t) * x + t * y by linarith, rpow_mix, rpow_mix] <;> linarith

namespace PS
lemma congr (h : PS f) (e : ∀ l, f (l + 1) = f' (l + 1)) : PS f' := by simpa only [PS, e] using h

lemma zero : PS 0 := zero_mem _

lemma sum {s : Finset ι} {f : ι → ℕ → ℝ} (h : ∀ i ∈ s, PS (f i)) : PS fun l => ∑ i ∈ s, f i l := by
  rw [PS, ← sum_fn]; /-> ⊢ (∑ c ∈ s, fun l => f c (l + 1)) ∈ psum.topologicalClosure -/ exact sum_mem h

lemma pow {μ : ℝ} (h : 0 ≤ μ) : PS (μ ^ ·) := subset_closure (AddSubmonoid.subset_closure ⟨μ, h, rfl⟩)

lemma lim {F : ℕ → ℕ → ℝ} (h : ∀ n, PS (F n)) (e : ∀ l, Tendsto (F · (l + 1)) atTop (𝓝 (f (l + 1)))) : PS f :=
  isClosed_closure.mem_of_tendsto (tendsto_pi_nhds.2 e) (.of_forall h)

lemma ind (h : PS f) (Q : (ℕ → ℝ) → Prop) (hc : IsClosed {f | Q f}) (h0 : Q 0)
    (hs : ∀ μ f, 0 ≤ μ → (∀ l, 0 ≤ f l) → Q f → Q fun l => μ ^ (l + 1) + f l) : Q fun l => f (l + 1) := by
  refine closure_minimal (fun f (hf : f ∈ psum) => And.right (a := ∀ l, 0 ≤ f l) ?_) hc h
  --> h : PS f✝;  hf : f ∈ psum  ⊢ (∀ (l : ℕ), 0 ≤ f l) ∧ f ∈ {f | Q f}
  induction hf using AddSubmonoid.closure_induction_left with
  --> ⊢ (∀ (l : ℕ), 0 ≤ 0 l) ∧ 0 ∈ {f | Q f}
  | zero => simpa
  | add_left x hx y _ ih =>
    --> x : ℕ → ℝ;  hx : x ∈ (fun μ l => μ ^ (l + 1)) '' Set.Ici 0;  y : ℕ → ℝ
    --> hy✝ : y ∈ AddSubmonoid.closure ((fun μ l => μ ^ (l + 1)) '' Set.Ici 0)
    --> ih : (∀ (l : ℕ), 0 ≤ y l) ∧ y ∈ {f | Q f}  ⊢ (∀ (l : ℕ), 0 ≤ (x + y) l) ∧ x + y ∈ {f | Q f}
    obtain ⟨μ, hμ, rfl⟩ := hx
    --> μ : ℝ;  hμ : μ ∈ Set.Ici 0
    --> ⊢ (∀ (l : ℕ), 0 ≤ ((fun μ l => μ ^ (l + 1)) μ + y) l) ∧ (fun μ l => μ ^ (l + 1)) μ + y ∈ {f | Q f}
    exact ⟨fun l => add_nonneg (pow_nonneg hμ _) (ih.1 l), hs μ y hμ ih.1 ih.2⟩

lemma scale (h : PS f) {κ : ℝ} (hκ : 0 ≤ κ) : PS fun l => κ ^ l * f l := by
  have := psum.isClosed_topologicalClosure.preimage (continuous_const_mul fun l : ℕ => κ ^ (l + 1))
  --> this : IsClosed ((fun x => (fun l => κ ^ (l + 1)) * x) ⁻¹' ↑psum.topologicalClosure)
  refine h.ind (fun f => (fun l : ℕ => κ ^ (l + 1)) * f ∈ psum.topologicalClosure) this (by simp) fun μ f hμ _ ih => ?_
  --> h : PS f✝;  μ : ℝ;  hμ : 0 ≤ μ;  x✝ : ∀ (l : ℕ), 0 ≤ f l
  --> ih : (fun l => κ ^ (l + 1)) * f ∈ psum.topologicalClosure
  --> ⊢ ((fun l => κ ^ (l + 1)) * fun l => μ ^ (l + 1) + f l) ∈ psum.topologicalClosure
  convert add_mem (pow (mul_nonneg hκ hμ)) ih using 1
  --> ⊢ … = (fun l => (fun x => (κ * μ) ^ x) (l + 1)) + (fun l => κ ^ (l + 1)) * f
  ext; simp; /-> x✝ : ℕ  ⊢ κ ^ (x✝ + 1) * (μ ^ (x✝ + 1) + f x✝) = (κ * μ) ^ (x✝ + 1) + κ ^ (x✝ + 1) * f x✝ -/ ring

lemma nonneg (h : PS f) (hl : l ≠ 0) : 0 ≤ f l := by
  obtain _ | l := l; /-> hl : 0 ≠ 0  ⊢ 0 ≤ f 0 -/ · omega
  --> hl : l + 1 ≠ 0  ⊢ 0 ≤ f (l + 1)
  exact h.ind (0 ≤ · l) (isClosed_le (by fun_prop) (by fun_prop)) le_rfl fun μ f _ _ _ => by positivity

lemma ne_zero (hl : l ≠ 0) (hp : 1 ≤ p) (e : M = l * p) : M ≠ 0 := by
  rw [← Nat.cast_ne_zero (R := ℝ), e]; /-> ⊢ ↑l * p ≠ 0 -/ positivity

lemma le_rpow (h : PS f) (hl : l ≠ 0) (hp : 1 ≤ p) (e : M = l * p) {x : ℝ} (hx : f l ≤ x) : f M ≤ x ^ p := by
  have := ne_zero hl hp e
  --> this : M ≠ 0
  refine le_trans ?_ (rpow_le_rpow (h.nonneg hl) hx (by linarith))
  --> ⊢ f M ≤ f l ^ p
  obtain _ | l := l; /-> hl : 0 ≠ 0;  e : ↑M = ↑0 * p;  hx : f 0 ≤ x  ⊢ f M ≤ f 0 ^ p -/ · omega
  --> hl : l + 1 ≠ 0;  e : ↑M = ↑(l + 1) * p;  hx : f (l + 1) ≤ x  ⊢ f M ≤ f (l + 1) ^ p
  obtain _ | M := M; /-> this : 0 ≠ 0;  e : ↑0 = ↑(l + 1) * p  ⊢ f 0 ≤ f (l + 1) ^ p -/ · omega
  --> this : M + 1 ≠ 0;  e : ↑(M + 1) = ↑(l + 1) * p  ⊢ f (M + 1) ≤ f (l + 1) ^ p
  refine h.ind (fun f => f M ≤ f l ^ p) (isClosed_le (by fun_prop) (by fun_prop (disch := linarith)))
    (rpow_nonneg le_rfl _) fun μ f hμ hf ih => ?_
  --> h : PS f✝;  hx : f✝ (l + 1) ≤ x;  μ : ℝ;  hμ : 0 ≤ μ;  hf : ∀ (l : ℕ), 0 ≤ f l;  ih : f M ≤ f l ^ p
  --> ⊢ (fun l => μ ^ (l + 1) + f l) M ≤ (fun l => μ ^ (l + 1) + f l) l ^ p
  dsimp only
  --> ⊢ μ ^ (M + 1) + f M ≤ (μ ^ (l + 1) + f l) ^ p
  grw [ih, ← add_rpow_le_rpow_add (by positivity) (hf l) hp, ← rpow_natCast_mul hμ, ← e, rpow_natCast]

lemma le_pow (h : PS f) (hl : l ≠ 0) {k : ℕ} (hk : 1 ≤ k) {x : ℝ} (hx : f l ≤ x) : f (l * k) ≤ x ^ k := by
  simpa using h.le_rpow hl (p := k) (mod_cast hk) (by simp) hx

lemma rule_lt (h : PS f) (hl : l ≠ 0) (hp : 1 ≤ p) (e : M = l * p) {k : ℕ} (hk : k ≠ 0) {x : ℝ} (hx : 0 ≤ x) :
    ∀ a y, a ≤ x → 0 ≤ y → y = 0 ∨ a = x → f (l * k) < x ^ k → f l < a + y → f M ≤ a ^ p + y ^ p := by
  have := ne_zero hl hp e
  --> this : M ≠ 0
  obtain ⟨R, hR⟩ := Nat.exists_eq_add_one_of_ne_zero (mul_ne_zero hl hk)
  --> R : ℕ;  hR : l * k = R + 1
  obtain _ | l := l; /-> hl : 0 ≠ 0;  e : ↑M = ↑0 * p;  hR : 0 * k = R + 1  ⊢ ∀ (a y : ℝ), a ≤ x → 0 ≤ y → y = 0 ∨ a = x → f (0 * k) < x ^ k → f 0 < a + y → f M ≤ a ^ p + y ^ p -/ · omega
  --> hl : l + 1 ≠ 0;  e : ↑M = ↑(l + 1) * p;  hR : (l + 1) * k = R + 1
  --> ⊢ ∀ (a y : ℝ), a ≤ x → 0 ≤ y → y = 0 ∨ a = x → f ((l + 1) * k) < x ^ k → f (l + 1) < a + y → f M ≤ a ^ p + y ^ p
  obtain _ | M := M; /-> this : 0 ≠ 0;  e : ↑0 = ↑(l + 1) * p  ⊢ ∀ (a y : ℝ), a ≤ x → 0 ≤ y → y = 0 ∨ a = x → f ((l + 1) * k) < x ^ k → f (l + 1) < a + y → f 0 ≤ a ^ p + y ^ p -/ · omega
  --> this : M + 1 ≠ 0;  e : ↑(M + 1) = ↑(l + 1) * p
  --> ⊢ ∀ (a y : ℝ), a ≤ x → 0 ≤ y → y = 0 ∨ a = x → f ((l + 1) * k) < x ^ k → f (l + 1) < a + y → f (M + 1) ≤ a ^ p + y ^ p
  have z : (0 : ℝ) ^ p = 0 := zero_rpow (by positivity)
  rw [hR]
  --> ⊢ ∀ (a y : ℝ), a ≤ x → 0 ≤ y → y = 0 ∨ a = x → f (R + 1) < x ^ k → f (l + 1) < a + y → f (M + 1) ≤ a ^ p + y ^ p
  refine h.ind (fun f => ∀ a y, a ≤ x → 0 ≤ y → y = 0 ∨ a = x → f R < x ^ k → f l < a + y → f M ≤ a ^ p + y ^ p) ?_
    (fun a y _ _ _ _ (_ : 0 < _) => ?_) fun μ f hμ hf ih a y ha hy ho h1 h2 => ?_
  --> ⊢ IsClosed {f | ∀ (a y : ℝ), a ≤ x → 0 ≤ y → y = 0 ∨ a = x → f R < x ^ k → f l < a + y → f M ≤ a ^ p + y ^ p}
  · iterate 5 rw [Set.ofPred_forall]; refine isClosed_iInter fun _ => ?_
    --> x✝² : x✝⁴ ≤ x;  x✝¹ : 0 ≤ x✝³;  x✝ : x✝³ = 0 ∨ x✝⁴ = x
    --> ⊢ IsClosed {x_1 | x_1 R < x ^ k → x_1 l < x✝⁴ + x✝³ → x_1 M ≤ x✝⁴ ^ p + x✝³ ^ p}
    refine isClosed_imp (isOpen_lt ?_ ?_) (isClosed_imp (isOpen_lt ?_ ?_) (isClosed_le ?_ ?_)) <;> fun_prop
  --> a y : ℝ;  x✝⁴ : a ≤ x;  x✝³ : 0 ≤ y;  x✝² : y = 0 ∨ a = x;  x✝¹ : 0 R < x ^ k;  x✝ : 0 < a + y
  --> ⊢ 0 M ≤ a ^ p + y ^ p
  · exact add_nonneg (rpow_nonneg (by grind) _) (by positivity)
  --> h : PS f✝;  μ : ℝ;  hμ : 0 ≤ μ;  hf : ∀ (l : ℕ), 0 ≤ f l
  --> ih : ∀ (a y : ℝ), a ≤ x → 0 ≤ y → y = 0 ∨ a = x → f R < x ^ k → f l < a + y → f M ≤ a ^ p + y ^ p
  --> a y : ℝ;  ha : a ≤ x;  hy : 0 ≤ y;  ho : y = 0 ∨ a = x;  h1 : (fun l => μ ^ (l + 1) + f l) R < x ^ k
  --> h2 : (fun l => μ ^ (l + 1) + f l) l < a + y  ⊢ (fun l => μ ^ (l + 1) + f l) M ≤ a ^ p + y ^ p
  dsimp only at h1 h2 ⊢
  --> h1 : μ ^ (R + 1) + f R < x ^ k;  h2 : μ ^ (l + 1) + f l < a + y  ⊢ μ ^ (M + 1) + f M ≤ a ^ p + y ^ p
  rw [← rpow_natCast, e, rpow_natCast_mul hμ]
  --> ⊢ (μ ^ (l + 1)) ^ p + f M ≤ a ^ p + y ^ p
  rw [← hR, pow_mul] at h1
  --> h1 : (μ ^ (l + 1)) ^ k + f R < x ^ k
  have hν := pow_nonneg hμ (l + 1)
  --> hν : 0 ≤ μ ^ (l + 1)
  generalize μ ^ (l + 1) = ν at *
  --> ν : ℝ;  h1 : ν ^ k + f R < x ^ k;  h2 : ν + f l < a + y;  hν : 0 ≤ ν  ⊢ ν ^ p + f M ≤ a ^ p + y ^ p
  have h3 : f R < x ^ k := by linarith [pow_nonneg hν k]
  have h4 : ν < x := lt_of_pow_lt_pow_left₀ k hx (by linarith [hf R])
  have := hf l
  --> this : 0 ≤ f l
  rcases ho with rfl | rfl
  --> hy : 0 ≤ 0;  h2 : ν + f l < a + 0  ⊢ ν ^ p + f M ≤ a ^ p + 0 ^ p
  · have := add_rpow_le_rpow_add hν (b := a - ν) (by linarith) hp
    --> this : ν ^ p + (a - ν) ^ p ≤ (ν + (a - ν)) ^ p
    grw [ih (a - ν) 0] <;> grind only
  --> hx : 0 ≤ a
  --> ih : ∀ (a_1 y : ℝ), a_1 ≤ a → 0 ≤ y → y = 0 ∨ a_1 = a → f R < a ^ k → f l < a_1 + y → f M ≤ a_1 ^ p + y ^ p
  --> ha : a ≤ a;  h1 : ν ^ k + f R < a ^ k;  h3 : f R < a ^ k;  h4 : ν < a
  rcases le_total ν y with c | c
  --> c : ν ≤ y
  · have := add_rpow_le_rpow_add hν (b := y - ν) (by linarith) hp
    --> this : ν ^ p + (y - ν) ^ p ≤ (ν + (y - ν)) ^ p
    grw [ih a (y - ν)] <;> grind only
  --> c : y ≤ ν
  · have := rpow_spread hp hy h4.le (b := a + y - ν) (by linarith) (by ring)
    --> this : ν ^ p + (a + y - ν) ^ p ≤ a ^ p + y ^ p
    grw [ih (a + y - ν) 0] <;> grind only

lemma rule (h : PS f) (hl : l ≠ 0) (hp : 1 ≤ p) (e : M = l * p) {x y C : ℝ} (hx : 0 ≤ x) (hy : 0 ≤ y)
    (h1 : ∀ᶠ k in atTop, f (l * k) ≤ C * x ^ k) (h2 : f l ≤ x + y) : f M ≤ x ^ p + y ^ p := by
  have : ContinuousWithinAt (· ^ p + y ^ p) (.Ioi x) x := Continuous.continuousWithinAt (by fun_prop (disch := linarith))
  refine ge_of_tendsto this (eventually_nhdsWithin_of_forall fun a (ha : x < a) => ?_)
  --> a : ℝ;  ha : x < a  ⊢ f M ≤ a ^ p + y ^ p
  have h0 := hx.trans_lt ha
  --> h0 : 0 < a
  have := ((tendsto_pow_atTop_nhds_zero_of_lt_one (by positivity) ((div_lt_one h0).2 ha)).const_mul C).eventually_lt_const
    (u := 1) (by simp)
  --> this : ∀ᶠ (a_1 : ℕ) in atTop, C * (x / a) ^ a_1 < 1
  obtain ⟨k, k1, k2, k3⟩ := (h1.and (this.and (eventually_ne_atTop 0))).exists
  --> k : ℕ;  k1 : f (l * k) ≤ C * x ^ k;  k2 : C * (x / a) ^ k < 1;  k3 : k ≠ 0
  rw [div_pow, mul_div, div_lt_one (by positivity)] at k2
  --> k2 : C * x ^ k < a ^ k
  exact h.rule_lt hl hp e k3 h0.le a y le_rfl hy (.inr rfl) (by linarith) (by linarith)

end PS

lemma exists_raise {s : Finset ι} {E : ι → ℝ} {a b lo : ℝ} (hp : 1 ≤ p) (h0 : 0 ≤ lo) (h1 : lo ≤ b) (h2 : 2 * a ≤ b + lo)
    (ha : ∑ i ∈ s, E i = #s * a) (hE : ∀ i ∈ s, 2 * a - b ≤ E i ∧ E i ≤ b) :
    ∃ Y : ι → ℝ, (∀ i ∈ s, E i ≤ Y i ∧ lo ≤ Y i) ∧ ∑ i ∈ s, Y i ^ p ≤ #s * ((b ^ p + lo ^ p) / 2) := by
  rcases le_or_gt b a with c | c
  --> c : b ≤ a
  · obtain rfl : lo = b := by linarith
    --> ⊢ ∃ Y, (∀ i ∈ s, E i ≤ Y i ∧ lo ≤ Y i) ∧ ∑ i ∈ s, Y i ^ p ≤ ↑(#s) * ((lo ^ p + lo ^ p) / 2)
    exact ⟨fun _ => lo, by grind, by simp⟩
  --> c : a < b
  choose! t t0 t1 ht using fun i hi => exists_mix (hE i hi).1 (hE i hi).2
  --> t : ι → ℝ;  t0 : ∀ i ∈ s, 0 ≤ t i;  t1 : ∀ i ∈ s, t i ≤ 1
  --> ht : ∀ i ∈ s, E i = (1 - t i) * (2 * a - b) + t i * b
  have e (x y : ℝ) : ∑ i ∈ s, ((1 - t i) * x + t i * y) = #s * ((y + x) / 2) + (∑ i ∈ s, t i - #s / 2) * (y - x) := by
    simp [sum_add_distrib, ← sum_mul]; /-> ⊢ (↑(#s) - ∑ x ∈ s, t x) * x + (∑ x ∈ s, t x) * y = ↑(#s) * ((y + x) / 2) + (∑ x ∈ s, t x - ↑(#s) / 2) * (y - x) -/ ring
  refine ⟨fun i => (1 - t i) * lo + t i * b, fun i hi => ⟨by nlinarith [ht i hi, t1 i hi], by nlinarith [t0 i hi]⟩, ?_⟩
  --> ⊢ ∑ i ∈ s, (fun i => (1 - t i) * lo + t i * b) i ^ p ≤ ↑(#s) * ((b ^ p + lo ^ p) / 2)
  rw [sum_congr rfl ht, e] at ha
  --> ha : ↑(#s) * ((b + (2 * a - b)) / 2) + (∑ i ∈ s, t i - ↑(#s) / 2) * (b - (2 * a - b)) = ↑(#s) * a
  grw [sum_le_sum fun i hi => rpow_mix hp h0 (h0.trans h1) (t0 i hi) (t1 i hi), e,
    show ∑ i ∈ s, t i - #s / 2 = 0 by nlinarith]
  --> ⊢ ↑(#s) * ((b ^ p + lo ^ p) / 2) + 0 * (b ^ p - lo ^ p) ≤ ↑(#s) * ((b ^ p + lo ^ p) / 2)
  simp

lemma family_rule {s : Finset ι} {E : ι → ℕ → ℝ} {Y x : ι → ℝ} {C lo r W : ℝ} (hl : l ≠ 0) (hp : 1 ≤ p) (e : M = l * p)
    (h0 : 0 ≤ lo) (r0 : 0 ≤ r) (r1 : r < 1) (hE : ∀ i ∈ s, PS (E i)) (hY : ∀ i ∈ s, E i l ≤ Y i ∧ lo ≤ Y i)
    (hx : ∀ i ∈ s, ∀ X, x i ≤ X → r * lo ≤ X → ∀ᶠ k in atTop, E i (l * k) ≤ C * X ^ k)
    (hW : ∑ i ∈ s, Y i ^ p ≤ W) (hm : ∑ i ∈ s, x i ^ p ≤ W - (1 - r ^ p) * lo ^ p) :
    ∑ i ∈ s, E i M ≤ W - (1 - r ^ p - (1 - r) ^ p) * lo ^ p := by
  have r2 := sub_pos.2 r1
  --> r2 : 0 < 1 - r
  have hr : r ^ p + (1 - r) ^ p ≤ 1 := by simpa using add_rpow_le_rpow_add r0 r2.le hp
  have r3 := rpow_pos_of_pos r2 p
  --> r3 : 0 < (1 - r) ^ p
  have hM (i) (hi : i ∈ s) := (hE i hi).le_rpow hl hp e (hY i hi).1
  --> hM : ∀ i ∈ s, E i M ≤ Y i ^ p
  by_cases! c : ∃ i ∈ s, x i ≤ r * Y i
  --> c : ∃ i ∈ s, x i ≤ r * Y i
  · obtain ⟨i, hi, c⟩ := c
    --> i : ι;  hi : i ∈ s;  c : x i ≤ r * Y i
    obtain ⟨y1, y2⟩ := hY i hi
    --> y1 : E i l ≤ Y i;  y2 : lo ≤ Y i
    have y0 := h0.trans y2
    --> y0 : 0 ≤ Y i
    have h1 := (hE i hi).rule hl hp e (y := (1 - r) * Y i) (by positivity) (by positivity) (hx i hi _ c (by gcongr)) (by linarith)
    --> h1 : E i M ≤ (r * Y i) ^ p + ((1 - r) * Y i) ^ p
    have h2 := single_le_sum (fun i hi => sub_nonneg.2 (hM i hi)) hi
    --> h2 : Y i ^ p - E i M ≤ ∑ x ∈ s, (Y x ^ p - E x M)
    simp only [mul_rpow r0 y0, mul_rpow r2.le y0, sum_sub_distrib] at h1 h2
    --> h1 : E i M ≤ r ^ p * Y i ^ p + (1 - r) ^ p * Y i ^ p
    --> h2 : Y i ^ p - E i M ≤ ∑ x ∈ s, Y x ^ p - ∑ x ∈ s, E x M
    grw [y2] <;> linarith
  --> c : ∀ i ∈ s, r * Y i < x i
  obtain ⟨θ, t0, t1, ht⟩ := exists_mix r3.le (le_sub_iff_add_le'.2 hr)
  --> θ : ℝ;  t0 : 0 ≤ θ;  t1 : θ ≤ 1;  ht : (1 - r) ^ p = (1 - θ) * 0 + θ * (1 - r ^ p)
  grw [sum_le_sum (g := fun i => (1 - θ) * x i ^ p + θ * Y i ^ p), sum_add_distrib, ← mul_sum, ← mul_sum, hW, hm, ht]
  --> ⊢ (1 - θ) * (W - (1 - r ^ p) * lo ^ p) + θ * W ≤ W - (1 - r ^ p - ((1 - θ) * 0 + θ * (1 - r ^ p))) * lo ^ p
  any_goals linarith
  --> ⊢ ∀ i ∈ s, E i M ≤ (1 - θ) * x i ^ p + θ * Y i ^ p
  intro i hi
  --> i : ι;  hi : i ∈ s
  obtain ⟨y1, y2⟩ := hY i hi
  --> y1 : E i l ≤ Y i;  y2 : lo ≤ Y i
  have y0 := h0.trans y2
  --> y0 : 0 ≤ Y i
  rcases le_total (Y i) (x i) with d | d
  --> d : Y i ≤ x i
  · grw [hM i hi, show x i ^ p ≥ Y i ^ p by gcongr] <;> linarith
  --> d : x i ≤ Y i
  have c := (c i hi).le
  --> c : r * Y i ≤ x i
  obtain ⟨κ, k0, k1, hk⟩ := exists_mix c d
  --> κ : ℝ;  k0 : 0 ≤ κ;  k1 : κ ≤ 1;  hk : x i = (1 - κ) * (r * Y i) + κ * Y i
  have k2 := sub_nonneg.2 k1
  --> k2 : 0 ≤ 1 - κ
  have h1 := (hE i hi).rule hl hp e (y := (1 - κ) * ((1 - r) * Y i) + κ * 0) (le_trans (by positivity) c) (by positivity)
    (hx i hi _ le_rfl (by grw [y2, c])) (by linarith)
  --> h1 : E i M ≤ x i ^ p + ((1 - κ) * ((1 - r) * Y i) + κ * 0) ^ p
  grw [rpow_mix hp (by positivity) le_rfl k0 k1, mul_rpow r2.le y0, zero_rpow (by positivity), ht] at h1
  --> h1 : E i M ≤ x i ^ p + ((1 - κ) * (((1 - θ) * 0 + θ * (1 - r ^ p)) * Y i ^ p) + κ * 0)
  have h2 := rpow_mix hp (mul_nonneg r0 y0) y0 k0 k1
  --> h2 : ((1 - κ) * (r * Y i) + κ * Y i) ^ p ≤ (1 - κ) * (r * Y i) ^ p + κ * Y i ^ p
  rw [← hk, mul_rpow r0 y0] at h2
  --> h2 : x i ^ p ≤ (1 - κ) * (r ^ p * Y i ^ p) + κ * Y i ^ p
  linear_combination h1 + θ * h2

abbrev Z2 := ZMod 2

def sg (x : Z2) : ℝ := if x = 0 then 1 else -1

lemma z2_cases (x : Z2) : x = 0 ∨ x = 1 := by decide +revert
@[simp] lemma z2_add_self (x : Z2) : x + x = 0 := by decide +revert
lemma sum_z2 {M : Type*} [AddCommMonoid M] (f : Z2 → M) : ∑ x, f x = f 0 + f 1 := Fin.sum_univ_two f
@[simp] lemma sg_zero : sg 0 = 1 := rfl
@[simp] lemma sg_one : sg 1 = -1 := rfl
lemma sg_add (x y) : sg (x + y) = sg x * sg y := by
  rcases z2_cases x with rfl | rfl <;> rcases z2_cases y with rfl | rfl <;> simp
@[simp] lemma abs_sg (x) : |sg x| = 1 := by rcases z2_cases x with rfl | rfl <;> simp
@[simp] lemma sg_mul_self (x) : sg x * sg x = 1 := by simp [← sg_add]
@[simp] lemma sg_sq (x) : sg x ^ 2 = 1 := by simp [sq]
lemma sg_sum (s : Finset ι) (f : ι → Z2) : sg (∑ i ∈ s, f i) = ∏ i ∈ s, sg (f i) := by
  induction s using Finset.cons_induction <;> simp [sg_add, *]

variable [Fintype ι] [DecidableEq ι]

/-- The total weight of the classes that vanish on `S`, times the character `χ`. -/
def ZS (S χ : Finset ι) (z : (ι → Z2) → ℝ) : ℝ := ∑ h with ∀ s ∈ S, h s = 0, sg (∑ s ∈ χ, h s) * z h

section
variable {z : (ι → Z2) → ℝ} {S S' χ : Finset ι}

lemma sum_ZS (S C : Finset ι) (z) : ∑ χ ∈ C.powerset, ZS S χ z = 2 ^ #C * ZS (S ∪ C) ∅ z := by
  have this (x) : 1 + sg x = if x = 0 then 2 else 0 := by rcases z2_cases x with rfl | rfl <;> norm_num
  unfold ZS
  --> ⊢ ∑ χ ∈ C.powerset, ∑ h with ∀ s ∈ S, h s = 0, sg (∑ s ∈ χ, h s) * z h = 2 ^ #C * ∑ h with ∀ s ∈ S ∪ C, h s = 0, sg (∑ s ∈ ∅, h s) * z h
  rw [sum_comm]
  --> ⊢ ∑ y with ∀ s ∈ S, y s = 0, ∑ x ∈ C.powerset, sg (∑ s ∈ x, y s) * z y = …
  simp only [← sum_mul, sg_sum, ← prod_one_add, this, prod_ite_zero, sum_filter, mul_sum, forall_mem_union, ite_and]
  --> ⊢ (∑ a, if ∀ s ∈ S, a s = 0 then (if ∀ i ∈ C, a i = 0 then ∏ i ∈ C, 2 else 0) * z a else 0) = ∑ i, 2 ^ #C * if ∀ a ∈ S, i a = 0 then if ∀ a ∈ C, i a = 0 then (∏ i_1 ∈ ∅, sg (i i_1)) * z i else 0 else 0
  simp

lemma ZS_nonneg (hz : 0 ≤ z) : 0 ≤ ZS S ∅ z := sum_nonneg fun h _ => by simpa using hz h

lemma ZS_sub (hz : 0 ≤ z) (h1 : S' ⊆ S) (h2 : χ ⊆ S) : |ZS S' χ z - ZS S ∅ z| ≤ ZS S' ∅ z - ZS S ∅ z := by
  simp only [ZS, sum_filter, ← sum_sub_distrib]
  --> ⊢ |∑ x, ((if ∀ s ∈ S', x s = 0 then sg (∑ s ∈ χ, x s) * z x else 0) - if ∀ s ∈ S, x s = 0 then sg (∑ s ∈ ∅, x s) * z x else 0)| ≤ ∑ x, ((if ∀ s ∈ S', x s = 0 then sg (∑ s ∈ ∅, x s) * z x else 0) - if ∀ s ∈ S, x s = 0 then sg (∑ s ∈ ∅, x s) * z x else 0)
  refine (abs_sum_le_sum_abs _ _).trans (sum_le_sum fun h _ => ?_)
  --> h : ι → Z2;  x✝ : h ∈ univ
  --> ⊢ |(if ∀ s ∈ S', h s = 0 then sg (∑ s ∈ χ, h s) * z h else 0) - if ∀ s ∈ S, h s = 0 then sg (∑ s ∈ ∅, h s) * z h else 0| ≤ (if ∀ s ∈ S', h s = 0 then sg (∑ s ∈ ∅, h s) * z h else 0) - if ∀ s ∈ S, h s = 0 then sg (∑ s ∈ ∅, h s) * z h else 0
  by_cases c : ∀ s ∈ S, h s = 0
  --> c : ∀ s ∈ S, h s = 0
  · simp [eq_true c, eq_true fun s hs => c s (h1 hs), sum_eq_zero fun s hs => c s (h2 hs)]
  --> c : ¬∀ s ∈ S, h s = 0
  · simp only [if_neg c]; /-> ⊢ |… - 0| ≤ … - 0 -/ split_ifs <;> simp [abs_of_nonneg (hz h)]

lemma ZS_anti (hz : 0 ≤ z) (h : S' ⊆ S) : ZS S ∅ z ≤ ZS S' ∅ z :=
  sub_nonneg.1 ((abs_nonneg _).trans (ZS_sub hz h h))

lemma ZS_union (hz : 0 ≤ z) (B : Finset ι) (h : S ⊆ B) : ZS S χ z ≤ ZS B χ z + ∑ s ∈ B \ S, (ZS S ∅ z - ZS (insert s S) ∅ z) := by
  simp only [ZS, sum_filter, ← sum_sub_distrib, sum_comm (s := B \ S), ← sum_add_distrib, forall_mem_insert]
  --> ⊢ (∑ a, if ∀ s ∈ S, a s = 0 then sg (∑ s ∈ χ, a s) * z a else 0) ≤ ∑ x, ((if ∀ s ∈ B, x s = 0 then sg (∑ s ∈ χ, x s) * z x else 0) + ∑ x_1 ∈ B \ S, ((if ∀ s ∈ S, x s = 0 then sg (∑ s ∈ ∅, x s) * z x else 0) - if x x_1 = 0 ∧ ∀ x_2 ∈ S, x x_2 = 0 then sg (∑ s ∈ ∅, x s) * z x else 0))
  refine sum_le_sum fun k _ => ?_
  --> k : ι → Z2;  x✝ : k ∈ univ
  --> ⊢ (if ∀ s ∈ S, k s = 0 then sg (∑ s ∈ χ, k s) * z k else 0) ≤ (if ∀ s ∈ B, k s = 0 then sg (∑ s ∈ χ, k s) * z k else 0) + ∑ x ∈ B \ S, ((if ∀ s ∈ S, k s = 0 then sg (∑ s ∈ ∅, k s) * z k else 0) - if k x = 0 ∧ ∀ x ∈ S, k x = 0 then sg (∑ s ∈ ∅, k s) * z k else 0)
  have z0 : 0 ≤ z k := hz k
  by_cases c : ∀ s ∈ B, k s = 0
  --> c : ∀ s ∈ B, k s = 0
  · rw [if_pos c, if_pos (by grind), sum_eq_zero (s := B \ S) (by grind), add_zero]
  --> c : ¬∀ s ∈ B, k s = 0
  by_cases d : ∀ s ∈ S, k s = 0
  --> d : ∀ s ∈ S, k s = 0
  · obtain ⟨s, hs, e⟩ : ∃ s ∈ B \ S, k s ≠ 0 := by grind
    simp only [eq_true d, c, sum_empty, sg_zero, if_true, if_false, zero_add, and_true]
    --> ⊢ sg (∑ s ∈ χ, k s) * z k ≤ ∑ x ∈ B \ S, (1 * z k - if k x = 0 then 1 * z k else 0)
    refine le_trans ?_ (single_le_sum (by grind) hs)
    --> ⊢ sg (∑ s ∈ χ, k s) * z k ≤ 1 * z k - if k s = 0 then 1 * z k else 0
    unfold sg; /-> ⊢ (if ∑ s ∈ χ, k s = 0 then 1 else -1) * z k ≤ 1 * z k - if k s = 0 then 1 * z k else 0 -/ split_ifs <;> grind
  --> d : ¬∀ s ∈ S, k s = 0
  · simp only [c, d]; /-> ⊢ (if False then sg (∑ s ∈ χ, k s) * z k else 0) ≤ (if False then sg (∑ s ∈ χ, k s) * z k else 0) + ∑ x ∈ B \ S, ((if False then sg (∑ s ∈ ∅, k s) * z k else 0) - if k x = 0 ∧ False then sg (∑ s ∈ ∅, k s) * z k else 0) -/ simp
end

/-- `B` labels the blocks of a transfer matrix, and the other coordinates are resolved by its twists. -/
def IsDir (B : Finset ι) (z : ℕ → (ι → Z2) → ℝ) : Prop :=
  ∀ A : Finset (ι → Z2), (∀ h k, (∀ s ∈ B, h s = k s) → h ∈ A → k ∈ A) → ∀ χ, Disjoint χ B →
    PS fun l => ∑ h ∈ A, sg (∑ s ∈ χ, h s) * z l h

/-- The trace in the block `k|B`, with the twists `k|Bᶜ`. -/
def sect (B : Finset ι) (k : ι → Z2) (z : (ι → Z2) → ℝ) : ℝ :=
  ∑ h with ∀ s ∈ B, h s = k s, sg (∑ s ∈ Bᶜ, k s * h s) * z h

lemma sum_sect {B χ : Finset ι} {A : Finset (ι → Z2)} (hA : ∀ h k, (∀ s ∈ B, h s = k s) → h ∈ A → k ∈ A) (hχ : Disjoint χ B) (z) :
    ∑ k ∈ A with ∀ s ∉ B, k s = if s ∈ χ then 1 else 0, sect B k z = ∑ h ∈ A, sg (∑ s ∈ χ, h s) * z h := by
  unfold sect
  --> ⊢ ∑ k ∈ A with …, ∑ h with ∀ s ∈ B, h s = k s, sg (∑ s ∈ Bᶜ, k s * h s) * z h = ∑ h ∈ A, sg (∑ s ∈ χ, h s) * z h
  rw [sum_comm' (t' := A) (s' := fun h => {fun s => if s ∈ B then h s else if s ∈ χ then 1 else 0})]
  --> ⊢ ∑ y ∈ A, ∑ x ∈ {fun s => if s ∈ B then y s else if s ∈ χ then 1 else 0}, sg (∑ s ∈ Bᶜ, x s * y s) * z y = ∑ h ∈ A, sg (∑ s ∈ χ, h s) * z h
  · refine sum_congr rfl fun h _ => ?_
    --> h : ι → Z2;  x✝ : h ∈ A
    --> ⊢ ∑ x ∈ {fun s => if s ∈ B then h s else if s ∈ χ then 1 else 0}, sg (∑ s ∈ Bᶜ, x s * h s) * z h = sg (∑ s ∈ χ, h s) * z h
    rw [sum_singleton, sum_congr rfl (g := fun s => if s ∈ χ then h s else 0) (by simp +contextual), sum_ite_mem,
      inter_eq_right.2 (subset_compl_iff_disjoint_right.2 hχ)]
  --> ⊢ ∀ (x y : ι → Z2), x ∈ {k ∈ A | …} ∧ y ∈ {h | ∀ s ∈ B, h s = x s} ↔ x ∈ {fun s => if s ∈ B then y s else if s ∈ χ then 1 else 0} ∧ y ∈ A
  · intro k h
    --> k h : ι → Z2
    --> ⊢ k ∈ … ∧ h ∈ {h | ∀ s ∈ B, h s = k s} ↔ k ∈ {fun s => if s ∈ B then h s else if s ∈ χ then 1 else 0} ∧ h ∈ A
    simp only [mem_filter, mem_singleton, funext_iff, mem_univ, true_and]
    --> ⊢ ((k ∈ A ∧ …) ∧ ∀ s ∈ B, h s = k s) ↔ (∀ (x : ι), k x = if x ∈ B then h x else if x ∈ χ then 1 else 0) ∧ h ∈ A
    refine ⟨fun e => ⟨?_, hA k h ?_ e.1.1⟩, fun e => ⟨⟨hA h k ?_ e.2, ?_⟩, ?_⟩⟩ <;> clear hA <;> grind

lemma IsDir.of_sect {B : Finset ι} {z : ℕ → (ι → Z2) → ℝ} (h : ∀ k, PS fun l => sect B k (z l)) : IsDir B z :=
  fun _ hA _ hχ => (PS.sum fun k _ => h k).congr fun _ => sum_sect hA hχ _

lemma ZS_eq_sect (B S : Finset ι) (z) :
    2 ^ #(S \ B) * ZS S ∅ z = ∑ k with ∀ s, (s ∈ S ↔ s ∈ B) → k s = 0, sect B k z := by
  have := sum_ZS (S ∩ B) (S \ B) z
  --> this : ∑ χ ∈ (S \ B).powerset, ZS (S ∩ B) χ z = 2 ^ #(S \ B) * ZS (S ∩ B ∪ S \ B) ∅ z
  rw [union_comm, sdiff_union_inter] at this
  --> this : ∑ χ ∈ (S \ B).powerset, ZS (S ∩ B) χ z = 2 ^ #(S \ B) * ZS S ∅ z
  rw [← this, ← sum_fiberwise_of_maps_to (t := (S \ B).powerset) (g := fun k : ι → Z2 => univ.filter fun s : ι => s ∉ B ∧ k s ≠ 0) (by grind)]
  --> ⊢ ∑ χ ∈ (S \ B).powerset, ZS (S ∩ B) χ z = ∑ j ∈ (S \ B).powerset, ∑ i ∈ {k | …} with {s | s ∉ B ∧ i s ≠ 0} = j, sect B i z
  refine sum_congr rfl fun χ hχ => ?_
  --> χ : Finset ι;  hχ : χ ∈ (S \ B).powerset
  --> ⊢ ZS (S ∩ B) χ z = ∑ i ∈ {k | ∀ (s : ι), (s ∈ S ↔ s ∈ B) → k s = 0} with {s | s ∉ B ∧ i s ≠ 0} = χ, sect B i z
  rw [mem_powerset] at hχ
  --> hχ : χ ⊆ S \ B
  rw [ZS, ← sum_sect (B := B) (by grind) (subset_sdiff.1 hχ).2]
  --> ⊢ ∑ k ∈ {h | ∀ s ∈ S ∩ B, h s = 0} with ∀ s ∉ B, k s = if s ∈ χ then 1 else 0, sect B k z = …
  congr 1; ext k
  --> k : ι → Z2  ⊢ k ∈ {k ∈ {h | ∀ s ∈ S ∩ B, h s = 0} | …} ↔ k ∈ {i ∈ … | {s | s ∉ B ∧ i s ≠ 0} = χ}
  simp only [mem_filter, mem_univ, true_and, Finset.ext_iff, ← forall_and]
  --> ⊢ (∀ (x : ι), (x ∈ S ∩ B → k x = 0) ∧ (x ∉ B → k x = if x ∈ χ then 1 else 0)) ↔ ∀ (x : ι), ((x ∈ S ↔ x ∈ B) → k x = 0) ∧ (x ∉ B ∧ k x ≠ 0 ↔ x ∈ χ)
  refine forall_congr' fun s => ?_
  --> s : ι
  --> ⊢ (s ∈ S ∩ B → k s = 0) ∧ (s ∉ B → k s = if s ∈ χ then 1 else 0) ↔ ((s ∈ S ↔ s ∈ B) → k s = 0) ∧ (s ∉ B ∧ k s ≠ 0 ↔ s ∈ χ)
  have := @hχ s
  --> this : s ∈ χ → s ∈ S \ B
  rcases z2_cases (k s) with e | e <;> simp [e] at this ⊢ <;> grind

lemma sect_smul (B : Finset ι) (k z) (c : ℝ) : sect B k (c • z) = c * sect B k z := by simp [sect, mul_sum, mul_left_comm]
lemma ZS_smul (B : Finset ι) (k z) (c : ℝ) : ZS B k (c • z) = c * ZS B k z := by simp [ZS, mul_sum, mul_left_comm]
lemma sect_zero (B : Finset ι) (z) : sect B 0 z = ZS B ∅ z := by simp [sect, ZS]

namespace IsDir
variable {B S χ : Finset ι} {z : ℕ → (ι → Z2) → ℝ} (h : IsDir B z)
include h

lemma ps (hS : S ⊆ B) (hχ : Disjoint χ B) : PS fun l => ZS S χ (z l) := h _ (by grind) χ hχ

lemma ps_sub {S'} (hS' : S' ⊆ S) (hS : S ⊆ B) : PS fun l => ZS S' ∅ (z l) - ZS S ∅ (z l) :=
  (h _ (by grind) ∅ (by simp)).congr fun l => sum_sdiff_eq_sub (by grind)

lemma half (hl : l ≠ 0) {s} (hs : s ∉ B) (hS : s ∉ S) : ZS S ∅ (z l) ≤ 2 * ZS (insert s S) ∅ (z l) := by
  have := sum_le_sum_of_subset_of_nonneg (f := (ZS (S ∩ B) · (z l))) (powerset_mono.2 (subset_insert s (S \ B)))
    fun χ hχ _ => (h.ps (by simp) (by grind [disjoint_left])).nonneg hl
  --> this : ∑ i ∈ (S \ B).powerset, ZS (S ∩ B) i (z l) ≤ ∑ i ∈ (insert s (S \ B)).powerset, ZS (S ∩ B) i (z l)
  rw [sum_ZS, sum_ZS, union_insert, union_comm, sdiff_union_inter, card_insert_of_notMem (by simp [hS]), pow_succ, mul_assoc] at this
  --> this : 2 ^ #(S \ B) * ZS S ∅ (z l) ≤ 2 ^ #(S \ B) * (2 * ZS (insert s S) ∅ (z l))
  simpa using this

variable (hz : ∀ l, 0 ≤ z l) (hl : l ≠ 0) (hp : 1 ≤ p) (e : M = l * p) {b lo : ℝ} (h0 : 0 ≤ lo) (h1 : lo ≤ b)
  (ha : 2 * ZS S ∅ (z l) ≤ b + lo) (hb : ZS (S ∩ B) ∅ (z l) ≤ b)
include hz hl hp e h0 h1 ha hb

lemma raise : ∃ Y : Finset ι → ℝ, (∀ χ ∈ (S \ B).powerset, ZS (S ∩ B) χ (z l) ≤ Y χ ∧ lo ≤ Y χ) ∧
    ∑ χ ∈ (S \ B).powerset, Y χ ^ p ≤ 2 ^ #(S \ B) * ((b ^ p + lo ^ p) / 2) := by
  convert exists_raise (s := (S \ B).powerset) (E := (ZS (S ∩ B) · (z l))) hp h0 h1 ha ?_ fun χ hχ => ?_
  --> x✝ : Finset ι → ℝ  ⊢ 2 ^ #(S \ B) = ↑(#(S \ B).powerset)
  · simp
  --> ⊢ ∑ i ∈ (S \ B).powerset, ZS (S ∩ B) i (z l) = ↑(#(S \ B).powerset) * ZS S ∅ (z l)
  · rw [sum_ZS, union_comm, sdiff_union_inter]; /-> ⊢ 2 ^ #(S \ B) * ZS S ∅ (z l) = ↑(#(S \ B).powerset) * ZS S ∅ (z l) -/ simp
  --> χ : Finset ι;  hχ : χ ∈ (S \ B).powerset
  --> ⊢ 2 * ZS S ∅ (z l) - b ≤ ZS (S ∩ B) χ (z l) ∧ ZS (S ∩ B) χ (z l) ≤ b
  · have := abs_le.1 (ZS_sub (hz l) (inter_subset_left (s₂ := B)) ((mem_powerset.1 hχ).trans sdiff_subset))
    --> this : -(ZS (S ∩ B) ∅ (z l) - ZS S ∅ (z l)) ≤ ZS (S ∩ B) χ (z l) - ZS S ∅ (z l) ∧ ZS (S ∩ B) χ (z l) - ZS S ∅ (z l) ≤ ZS (S ∩ B) ∅ (z l) - ZS S ∅ (z l)
    constructor <;> linarith

lemma widen : ZS S ∅ (z M) ≤ (b ^ p + lo ^ p) / 2 := by
  obtain ⟨Y, hY, hW⟩ := h.raise hz hl hp e h0 h1 ha hb
  --> Y : Finset ι → ℝ;  hY : ∀ χ ∈ (S \ B).powerset, ZS (S ∩ B) χ (z l) ≤ Y χ ∧ lo ≤ Y χ
  --> hW : ∑ χ ∈ (S \ B).powerset, Y χ ^ p ≤ 2 ^ #(S \ B) * ((b ^ p + lo ^ p) / 2)
  have := (sum_le_sum fun χ hχ => (h.ps (by simp) (by grind [disjoint_left])).le_rpow hl hp e (hY χ hχ).1).trans hW
  --> this : ∑ i ∈ (S \ B).powerset, ZS (S ∩ B) i (z M) ≤ 2 ^ #(S \ B) * ((b ^ p + lo ^ p) / 2)
  rw [sum_ZS, union_comm, sdiff_union_inter] at this
  --> this : 2 ^ #(S \ B) * ZS S ∅ (z M) ≤ 2 ^ #(S \ B) * ((b ^ p + lo ^ p) / 2)
  simpa using this

lemma rule (hh : ∀ S s, s ∉ S → ZS S ∅ (z l) ≤ 2 * ZS (insert s S) ∅ (z l)) (hq : 1 ≤ q) (e' : R = M * q) {r m : ℝ}
    (r0 : 0 ≤ r) (r1 : r < 1) (r2 : b ≤ 2 * (r * lo)) (m0 : 0 ≤ m) (hc : ZS (S ∪ B) ∅ (z R) ≤ m ^ q)
    (hm : 2 ^ #(S \ B) * ((b ^ p + lo ^ p) / 2 - m) = (1 - r ^ p) * lo ^ p) :
    ZS S ∅ (z M) ≤ m + (1 - r) ^ p * lo ^ p / 2 ^ #(S \ B) := by
  obtain ⟨Y, hY, hW⟩ := h.raise hz hl hp e h0 h1 ha hb
  --> Y : Finset ι → ℝ;  hY : ∀ χ ∈ (S \ B).powerset, ZS (S ∩ B) χ (z l) ≤ Y χ ∧ lo ≤ Y χ
  --> hW : ∑ χ ∈ (S \ B).powerset, Y χ ^ p ≤ 2 ^ #(S \ B) * ((b ^ p + lo ^ p) / 2)
  have hR := PS.ne_zero (PS.ne_zero hl hp e) hq e'
  --> hR : R ≠ 0
  have P {T} (hT : T ⊆ B) (χ) (hχ : χ ∈ (S \ B).powerset) := h.ps hT (subset_sdiff.1 (mem_powerset.1 hχ)).2
  --> P : ∀ {T : Finset ι}, T ⊆ B → ∀ χ ∈ (S \ B).powerset, PS fun l => ZS T χ (z l)
  have N (χ hχ) := (P le_rfl χ hχ).nonneg hR
  --> N : ∀ χ ∈ (S \ B).powerset, 0 ≤ ZS B χ (z R)
  have := family_rule (x := fun χ => ZS B χ (z R) ^ (p * q)⁻¹) (C := 1 + #(B \ (S ∩ B))) hl hp e h0 r0 r1
    (P inter_subset_right) hY (fun χ hχ X x1 x2 => ?_) hW ?_
  --> this : ∑ i ∈ (S \ B).powerset, ZS (S ∩ B) i (z M) ≤ 2 ^ #(S \ B) * ((b ^ p + lo ^ p) / 2) - (1 - r ^ p - (1 - r) ^ p) * lo ^ p
  · rw [sum_ZS, union_comm, sdiff_union_inter] at this
    --> this : 2 ^ #(S \ B) * ZS S ∅ (z M) ≤ 2 ^ #(S \ B) * ((b ^ p + lo ^ p) / 2) - (1 - r ^ p - (1 - r) ^ p) * lo ^ p
    field_simp; /-> ⊢ ZS S ∅ (z M) * 2 ^ #(S \ B) ≤ m * 2 ^ #(S \ B) + (1 - r) ^ p * lo ^ p -/ linarith
  --> χ : Finset ι;  hχ : χ ∈ (S \ B).powerset;  X : ℝ;  x1 : ZS B χ (z R) ^ (p * q)⁻¹ ≤ X;  x2 : r * lo ≤ X
  --> ⊢ ∀ᶠ (k : ℕ) in atTop, ZS (S ∩ B) χ (z (l * k)) ≤ (1 + ↑(#(B \ (S ∩ B)))) * X ^ k
  · have x0 : 0 ≤ X := by linarith
    rw [rpow_inv_le_iff_of_pos (N χ hχ) x0 (by positivity)] at x1
    --> x1 : ZS B χ (z R) ≤ X ^ (p * q)
    filter_upwards [eventually_ge_atTop 1, tendsto_natCast_atTop_atTop.eventually_ge_atTop (p * q)] with k k1 k2
    --> k : ℕ;  k1 : 1 ≤ k;  k2 : p * q ≤ ↑k
    have := (P le_rfl χ hχ).le_rpow (M := l * k) hR ((one_le_div (by positivity)).2 k2) (by rw [e', e]; push_cast; field_simp) x1
    --> this : ZS B χ (z (l * k)) ≤ (X ^ (p * q)) ^ (↑k / (p * q))
    rw [← rpow_mul x0, mul_div_cancel₀ _ (by positivity), rpow_natCast] at this
    --> this : ZS B χ (z (l * k)) ≤ X ^ k
    grw [ZS_union (hz _) B inter_subset_right, this, sum_le_card_nsmul _ _ (X ^ k), nsmul_eq_mul, one_add_mul]
    --> ⊢ ∀ x ∈ B \ (S ∩ B), ZS (S ∩ B) ∅ (z (l * k)) - ZS (insert x (S ∩ B)) ∅ (z (l * k)) ≤ X ^ k
    intro s hs
    --> s : ι;  hs : s ∈ B \ (S ∩ B)
    --> ⊢ ZS (S ∩ B) ∅ (z (l * k)) - ZS (insert s (S ∩ B)) ∅ (z (l * k)) ≤ X ^ k
    refine (h.ps_sub (subset_insert s _) (insert_subset (mem_sdiff.1 hs).1 inter_subset_right)).le_pow hl k1 ?_
    --> ⊢ ZS (S ∩ B) ∅ (z l) - ZS (insert s (S ∩ B)) ∅ (z l) ≤ X
    linarith [hh _ _ (mem_sdiff.1 hs).2]
  --> ⊢ ∑ i ∈ (S \ B).powerset, (ZS B i (z R) ^ (p * q)⁻¹) ^ p ≤ 2 ^ #(S \ B) * ((b ^ p + lo ^ p) / 2) - (1 - r ^ p) * lo ^ p
  · have := arith_mean_le_rpow_mean (S \ B).powerset (fun _ => (2 ^ #(S \ B))⁻¹) (fun χ => ZS B χ (z R) ^ q⁻¹)
      (by simp) (by simp) (fun χ hχ => rpow_nonneg (N χ hχ) _) hq
    --> this : ∑ i ∈ (S \ B).powerset, (2 ^ #(S \ B))⁻¹ * ZS B i (z R) ^ q⁻¹ ≤ (∑ i ∈ (S \ B).powerset, (2 ^ #(S \ B))⁻¹ * (ZS B i (z R) ^ q⁻¹) ^ q) ^ (1 / q)
    rw [← mul_sum, ← mul_sum, sum_congr rfl fun χ hχ => rpow_inv_rpow (N χ hχ) (by positivity), sum_ZS,
      inv_mul_cancel_left₀ (by simp), union_sdiff_self_eq_union, union_comm, inv_mul_le_iff₀ (by simp), one_div] at this
    --> this : ∑ i ∈ (S \ B).powerset, ZS B i (z R) ^ q⁻¹ ≤ 2 ^ #(S \ B) * ZS (S ∪ B) ∅ (z R) ^ q⁻¹
    grw [(rpow_inv_le_iff_of_pos (ZS_nonneg (hz _)) m0 (by positivity)).2 hc] at this
    --> this : ∑ i ∈ (S \ B).powerset, ZS B i (z R) ^ q⁻¹ ≤ 2 ^ #(S \ B) * m
    rw [sum_congr rfl (g := fun χ => ZS B χ (z R) ^ q⁻¹) fun χ hχ => by rw [← rpow_mul (N χ hχ)]; /-> χ : Finset ι;  hχ : χ ∈ (S \ B).powerset  ⊢ ZS B χ (z R) ^ ((p * q)⁻¹ * p) = ZS B χ (z R) ^ q⁻¹ -/ field_simp]
    --> ⊢ ∑ χ ∈ (S \ B).powerset, ZS B χ (z R) ^ q⁻¹ ≤ 2 ^ #(S \ B) * ((b ^ p + lo ^ p) / 2) - (1 - r ^ p) * lo ^ p
    linarith

end IsDir
end Neel

end
end

section -- Q2.Ham


/-! The twisted Hamiltonians (`hop` is minus the Hamiltonian), their symmetries, and the class weights `zz`. -/
noncomputable section
open Matrix Finset
namespace Neel

section
variable {X Y Z : Type*} [Fintype X] [DecidableEq X] [Fintype Y] [DecidableEq Y] [Fintype Z] [DecidableEq Z]

def sperm (γ : X → Y) (s : X → Z2) : Matrix X Y ℝ := .of fun x y => if y = γ x then sg (s x) else 0

@[simp] lemma sperm_mulVec (γ : X → Y) (s v x) : (sperm γ s *ᵥ v) x = sg (s x) * v (γ x) := by
  simp [sperm, mulVec, dotProduct]

@[simp] lemma sperm_mul (γ : X → Y) (s) (A : Matrix Y Z ℝ) (x z) : (sperm γ s * A) x z = sg (s x) * A (γ x) z := by
  simp [sperm, Matrix.mul_apply]

lemma sperm_sperm (γ : X → Y) (γ' : Y → Z) (s s') : sperm γ s * sperm γ' s' = sperm (fun x => γ' (γ x)) fun x => s x + s' (γ x) := by
  ext; rw [sperm_mul]; /-> i✝ : X;  j✝ : Z  ⊢ sg (s i✝) * sperm γ' s' (γ i✝) j✝ = sperm (fun x => γ' (γ x)) (fun x => s x + s' (γ x)) i✝ j✝ -/ simp [sperm, sg_add]

@[simp] lemma sperm_id : sperm (fun x : X => x) (fun _ => 0) = 1 := by ext; /-> i✝ j✝ : X  ⊢ sperm (fun x => x) (fun x => 0) i✝ j✝ = 1 i✝ j✝ -/ simp [sperm, Matrix.one_apply, eq_comm]

lemma sperm_transpose {γ : X → Y} {γ' : Y → X} (h : ∀ x, γ' (γ x) = x) (h' : ∀ y, γ (γ' y) = y) (s) :
    (sperm γ s)ᵀ = sperm γ' fun y => s (γ' y) := by
  ext; simp only [sperm, transpose_apply, of_apply]; /-> i✝ : Y;  j✝ : X  ⊢ (if i✝ = γ j✝ then sg (s j✝) else 0) = if j✝ = γ' i✝ then sg (s (γ' i✝)) else 0 -/ grind

lemma sperm_conj {γ : X → Y} (hγ : γ.Injective) {s} {A : Matrix X X ℝ} {B : Matrix Y Y ℝ}
    (h : sperm γ s * B = A * sperm γ s) (x y) : B (γ x) (γ y) = sg (s x) * (A x y * sg (s y)) := by
  have := congr(sg (s x) * $h x (γ y))
  --> this : sg (s x) * (sperm γ s * B) x (γ y) = sg (s x) * (A * sperm γ s) x (γ y)
  rw [sperm_mul, ← mul_assoc] at this
  --> this : sg (s x) * sg (s x) * B (γ x) (γ y) = sg (s x) * (A * sperm γ s) x (γ y)
  simpa [sperm, Matrix.mul_apply, hγ.eq_iff] using this

structure IsTw (fl : Z2 → X → X) (par : X → Z2) : Prop where
  zero : fl 0 = fun x => x
  add : ∀ f f' x, fl f' (fl f x) = fl (f + f') x
  inv : ∀ f x, par (fl f x) = par x

def twm (fl : Z2 → X → X) (par : X → Z2) (f π : Z2) := sperm (fl f) (π * par ·)

def proj (fl : Z2 → X → X) (par : X → Z2) (χ w : Z2) : Matrix X X ℝ := ∑ f, ∑ π, (sg (χ * f + w * π) / 4) • twm fl par f π

variable {fl : Z2 → X → X} {par : X → Z2}

lemma trace_proj (χ w) (A : Matrix X X ℝ) :
    (proj fl par χ w * A).trace = ∑ f, ∑ π, sg (χ * f + w * π) / 4 * (twm fl par f π * A).trace := by
  simp [proj, Finset.sum_mul]

lemma proj_comm {A : Matrix X X ℝ} (h : ∀ f π, Commute (twm fl par f π) A) (χ w) : Commute (proj fl par χ w) A :=
  .sum_left _ _ _ fun f _ => .sum_left _ _ _ fun π _ => (h f π).smul_left _

namespace IsTw
variable (h : IsTw fl par)
include h

lemma symm (f π) : (twm fl par f π)ᵀ = twm fl par f π := by
  rw [twm, sperm_transpose (γ' := fl f)] <;> simp [h.add, h.zero, h.inv]

lemma apply (χ w v x) : (proj fl par χ w *ᵥ v) x = if par x = w then (v x + sg χ * v (fl 1 x)) / 2 else 0 := by
  rcases z2_cases w with rfl | rfl <;> rcases z2_cases (par x) with e | e <;>
    simp [proj, sum_z2, add_mulVec, smul_mulVec, twm, h.zero, e, sg_add] <;> ring

lemma mem {χ w v} : v ∈ fix (proj fl par χ w) ↔ (∀ x, par x ≠ w → v x = 0) ∧ ∀ x, v (fl 1 x) = sg χ * v x := by
  simp only [mem_fix, funext_iff, h.apply]
  --> ⊢ (∀ (x : X), (if par x = w then (v x + sg χ * v (fl 1 x)) / 2 else 0) = v x) ↔ …
  have := sg_sq χ
  --> this : sg χ ^ 2 = 1
  refine ⟨fun e => ⟨fun x hx => by rw [← e, if_neg hx], fun x => ?_⟩, fun e x => ?_⟩
  --> e : ∀ (x : X), (if par x = w then (v x + sg χ * v (fl 1 x)) / 2 else 0) = v x;  x : X
  · rw [← e x]; nth_rw 1 [← e (fl 1 x)]; simp only [h.inv, h.add, h.zero, z2_add_self]; clear e; /-> ⊢ (if par x = w then (v (fl 1 x) + sg χ * v x) / 2 else 0) = sg χ * if par x = w then (v x + sg χ * v (fl 1 x)) / 2 else 0 -/ grind
  --> e : (∀ (x : X), par x ≠ w → v x = 0) ∧ ∀ (x : X), v (fl 1 x) = sg χ * v x;  x : X
  --> ⊢ (if par x = w then (v x + sg χ * v (fl 1 x)) / 2 else 0) = v x
  · have := e.1 x; rw [e.2]; clear e; /-> this : par x ≠ w → v x = 0  ⊢ (if par x = w then (v x + sg χ * (sg χ * v x)) / 2 else 0) = v x -/ grind

lemma isProj (χ w) : IsProj (proj fl par χ w) where
  symm := by simp [Matrix.IsSymm, proj, transpose_sum, h.symm]
  idem := ext_iff_mulVec.2 fun v => funext fun x => by
    --> ⊢ ((proj fl par χ w * proj fl par χ w) *ᵥ v) x = (proj fl par χ w *ᵥ v) x
    have := sg_sq χ
    --> this : sg χ ^ 2 = 1
    simp only [← mulVec_mulVec, h.apply, h.inv, h.add, h.zero, z2_add_self]; /-> ⊢ (if par x = w then ((if par x = w then (v x + sg χ * v (fl 1 x)) / 2 else 0) + sg χ * if par x = w then (v (fl 1 x) + sg χ * v x) / 2 else 0) / 2 else 0) = if par x = w then (v x + sg χ * v (fl 1 x)) / 2 else 0 -/ grind

lemma comm {A : Matrix X X ℝ} (hA : A.IsSymm) (h1 : ∀ f x y, A (fl f x) (fl f y) = A x y)
    (h2 : ∀ x y, A x y ≠ 0 → par x = par y) (f π) : Commute (twm fl par f π) A := by
  ext x y
  --> x y : X  ⊢ (twm fl par f π * A) x y = (A * twm fl par f π) x y
  rw [← transpose_apply (A * _), transpose_mul, h.symm, twm, sperm_mul, sperm_mul, ← h1 f]
  --> ⊢ sg (π * par x) * A (fl f (fl f x)) (fl f y) = sg (π * par y) * Aᵀ (fl f y) x
  by_cases c : A x (fl f y) = 0
  --> c : A x (fl f y) = 0
  · simp [h.add, h.zero, c]
  --> c : ¬A x (fl f y) = 0
  · simp [h.add, h.zero, h2 _ _ c, h.inv]

end IsTw
end

section
variable {V B V' B' : Type*} [Fintype V] [DecidableEq V] [Fintype B] [Fintype V'] [DecidableEq V'] [Fintype B']

abbrev Cfg (V : Type*) := V → Z2

def cfl (f : Z2) (σ : Cfg V) : Cfg V := fun p => σ p + f
def cpar (σ : Cfg V) : Z2 := ∑ p, σ p

@[simp] lemma cfl_zero : cfl 0 = fun σ : Cfg V => σ := by ext; /-> x✝¹ : Cfg V;  x✝ : V  ⊢ cfl 0 x✝¹ x✝ = x✝¹ x✝ -/ simp [cfl]

lemma cfg_tw (h : (Fintype.card V : Z2) = 0) : IsTw cfl (cpar (V := V)) :=
  ⟨cfl_zero, fun _ _ _ => funext fun _ => add_assoc .., by simp [cfl, cpar, sum_add_distrib, h]⟩

def hop (g : ℝ) (δ : B → Cfg V) (f π : B → Z2) : Matrix (Cfg V) (Cfg V) ℝ :=
  .of fun σ τ => ∑ b, if δ b ⬝ᵥ σ = f b then (if τ = σ then 1 / 2 else 0) + if τ = σ + δ b then g * sg (π b) else 0 else 0

variable {g : ℝ} {δ : B → Cfg V} {f π : B → Z2}

lemma hop_mulVec (v σ) : (hop g δ f π *ᵥ v) σ = ∑ b, if δ b ⬝ᵥ σ = f b then v σ / 2 + g * sg (π b) * v (σ + δ b) else 0 := by
  rw [mulVec, dotProduct]
  --> ⊢ ∑ i, hop g δ f π σ i * v i = ∑ b, if δ b ⬝ᵥ σ = f b then v σ / 2 + g * sg (π b) * v (σ + δ b) else 0
  simp only [hop, of_apply, Finset.sum_mul]
  --> ⊢ ∑ i, ∑ i_1, (if δ i_1 ⬝ᵥ σ = f i_1 then (if i = σ then 1 / 2 else 0) + if i = σ + δ i_1 then g * sg (π i_1) else 0 else 0) * v i = …
  rw [sum_comm]
  --> ⊢ ∑ y, ∑ x, (if δ y ⬝ᵥ σ = f y then (if x = σ then 1 / 2 else 0) + if x = σ + δ y then g * sg (π y) else 0 else 0) * v x = …
  simp [add_mul, sum_add_distrib, inv_mul_eq_div]

@[simp] lemma cfg_add_self (σ : Cfg V) : σ + σ = 0 := by ext; /-> x✝ : V  ⊢ (σ + σ) x✝ = 0 x✝ -/ simp

lemma dot_self_z2 (σ : Cfg V) : σ ⬝ᵥ σ = cpar σ := sum_congr rfl fun p _ => by generalize σ p = x; /-> x : Z2  ⊢ x * x = x -/ decide +revert +kernel

lemma hop_symm (h : ∀ b, cpar (δ b) = 0) : (hop g δ f π).IsSymm := by
  refine .ext fun σ τ => sum_congr rfl fun b _ => ?_
  --> σ τ : Cfg V;  b : B;  x✝ : b ∈ univ
  --> ⊢ (if δ b ⬝ᵥ τ = f b then (if σ = τ then 1 / 2 else 0) + if σ = τ + δ b then g * sg (π b) else 0 else 0) = if δ b ⬝ᵥ σ = f b then (if τ = σ then 1 / 2 else 0) + if τ = σ + δ b then g * sg (π b) else 0 else 0
  by_cases c : τ = σ
  --> c : τ = σ
  · rw [c]
  --> c : ¬τ = σ
  have e : σ = τ + δ b ↔ τ = σ + δ b := by constructor <;> rintro rfl <;> simp [add_assoc]
  simp only [c, Ne.symm c, e]
  --> ⊢ (if δ b ⬝ᵥ τ = f b then (if False then 1 / 2 else 0) + … else 0) = if δ b ⬝ᵥ σ = f b then (if False then 1 / 2 else 0) + if τ = σ + δ b then g * sg (π b) else 0 else 0
  by_cases d : τ = σ + δ b <;> simp [d, dot_self_z2, h]

lemma hop_inter {δ' : B' → Cfg V'} {f' π' : B' → Z2} {γ : Cfg V → Cfg V'} {s : Cfg V → Z2} (β : B ≃ B')
    (h1 : ∀ σ b, γ (σ + δ b) = γ σ + δ' (β b)) (h2 : ∀ σ b, δ' (β b) ⬝ᵥ γ σ = f' (β b) ↔ δ b ⬝ᵥ σ = f b)
    (h3 : ∀ σ b, π b + s (σ + δ b) = s σ + π' (β b)) : sperm γ s * hop g δ' f' π' = hop g δ f π * sperm γ s := by
  refine ext_iff_mulVec.2 fun v => funext fun σ => ?_
  --> v : Cfg V' → ℝ;  σ : Cfg V
  --> ⊢ ((sperm γ s * hop g δ' f' π') *ᵥ v) σ = ((hop g δ f π * sperm γ s) *ᵥ v) σ
  simp only [← mulVec_mulVec, sperm_mulVec, hop_mulVec, ← β.sum_comp, h1, h2, Finset.mul_sum, mul_ite, mul_zero]
  --> ⊢ (∑ x, if δ x ⬝ᵥ σ = f x then sg (s σ) * (v (γ σ) / 2 + g * sg (π' (β x)) * v (γ σ + δ' (β x))) else 0) = ∑ x, if δ x ⬝ᵥ σ = f x then sg (s σ) * v (γ σ) / 2 + g * sg (π x) * (sg (s (σ + δ x)) * v (γ σ + δ' (β x))) else 0
  congr! 2 with b
  --> b : B;  a✝¹ : b ∈ univ;  a✝ : δ b ⬝ᵥ σ = f b
  --> ⊢ sg (s σ) * (v (γ σ) / 2 + g * sg (π' (β b)) * v (γ σ + δ' (β b))) = sg (s σ) * v (γ σ) / 2 + g * sg (π b) * (sg (s (σ + δ b)) * v (γ σ + δ' (β b)))
  have := congrArg sg (h3 σ b)
  --> this : sg (π b + s (σ + δ b)) = sg (s σ + π' (β b))
  rw [sg_add, sg_add] at this
  --> this : sg (π b) * sg (s (σ + δ b)) = sg (s σ) * sg (π' (β b))
  linear_combination -g * v (γ σ + δ' (β b)) * this

lemma cpar_add (σ τ : Cfg V) : cpar (σ + τ) = cpar σ + cpar τ := sum_add_distrib
lemma cfl_add (f) (σ τ : Cfg V) : cfl f (σ + τ) = cfl f σ + τ := funext fun _ => add_right_comm ..
lemma dot_cfl (f) (σ τ : Cfg V) : τ ⬝ᵥ cfl f σ = τ ⬝ᵥ σ + cpar τ * f := by
  simp [dotProduct, cfl, cpar, mul_add, sum_add_distrib, Finset.sum_mul]

lemma hop_comm (h : ∀ b, cpar (δ b) = 0) (x y) : Commute (twm cfl cpar x y) (hop g δ f π) :=
  hop_inter (.refl B) (by simp [cfl_add]) (by simp [dot_cfl, h]) (by simp [cpar_add, h, add_comm])

end

abbrev Site (a b : ℕ) := ZMod a × ZMod b
abbrev Bond (a b : ℕ) := Site a b ⊕ Site a b
abbrev Op (a b : ℕ) := Matrix (Cfg (Site a b)) (Cfg (Site a b)) ℝ
abbrev Cls := Fin 6 → Z2

variable {a b : ℕ} [NeZero a] [NeZero b]

def at0 (f : Z2) (x : ZMod a) : Z2 := if x = 0 then f else 0
@[simp] lemma at0_zero (x : ZMod a) : at0 0 x = 0 := ite_self _

def src : Bond a b → Site a b := Sum.elim id id
def tgt : Bond a b → Site a b := Sum.elim (fun p => (p.1 - 1, p.2)) fun p => (p.1, p.2 - 1)
def ends (e : Bond a b) : Cfg (Site a b) := Pi.single (src e) 1 + Pi.single (tgt e) 1
def seam (x y : Z2) : Bond a b → Z2 := Sum.elim (at0 x ·.1) (at0 y ·.2)

@[simp] lemma seam_zero (e : Bond a b) : seam 0 0 e = 0 := by cases e <;> simp [seam]
lemma cpar_ends (e : Bond a b) : cpar (ends e) = 0 := by simp [cpar, ends, sum_add_distrib]
lemma ends_dot (e : Bond a b) (σ) : ends e ⬝ᵥ σ = σ (src e) + σ (tgt e) := by simp [ends]

variable (a b) in
def KK (g : ℝ) (fx fy px py : Z2) : Op a b := hop g ends (seam fx fy) (seam px py)

variable {g t : ℝ} {fx fy px py : Z2}

lemma KK_symm : (KK a b g fx fy px py).IsSymm := hop_symm cpar_ends
lemma KK_comm (χ w) : Commute (proj cfl cpar χ w) (KK a b g fx fy px py) := proj_comm (hop_comm cpar_ends) χ w

def cswap : Cfg (Site a b) ≃ Cfg (Site b a) := ⟨(· ∘ .swap), (· ∘ .swap), fun _ => rfl, fun _ => rfl⟩

lemma heat_swap (σ τ) : heat (KK b a g fy fx py px) t (cswap σ) (cswap τ) = heat (KK a b g fx fy px py) t σ τ := by
  rw [sperm_conj (s := 0) cswap.injective (heat_inter KK_symm (K' := KK a b g fx fy px py) KK_symm
    (hop_inter (.trans (.sumComm ..) (.sumCongr (.prodComm ..) (.prodComm ..))) ?_ ?_ ?_) t)]
  --> ⊢ sg (0 σ) * (heat (KK a b g fx fy px py) t σ τ * sg (0 τ)) = heat (KK a b g fx fy px py) t σ τ
  · simp
  --> ⊢ ∀ (σ : Cfg (Site a b)) (b_1 : Bond a b), cswap (σ + ends b_1) = cswap σ + ends (((Equiv.sumComm (Site a b) (Site a b)).trans ((Equiv.prodComm (ZMod a) (ZMod b)).sumCongr (Equiv.prodComm (ZMod a) (ZMod b)))) b_1)
  · rintro σ (p | p) <;> ext q <;> simp [cswap, ends, src, tgt, Pi.single_apply, Prod.ext_iff, and_comm]
  --> ⊢ ∀ (σ : Cfg (Site a b)) (b_1 : Bond a b), ends (((Equiv.sumComm (Site a b) (Site a b)).trans ((Equiv.prodComm (ZMod a) (ZMod b)).sumCongr (Equiv.prodComm (ZMod a) (ZMod b)))) b_1) ⬝ᵥ cswap σ = seam fy fx (((Equiv.sumComm (Site a b) (Site a b)).trans ((Equiv.prodComm (ZMod a) (ZMod b)).sumCongr (Equiv.prodComm (ZMod a) (ZMod b)))) b_1) ↔ ends b_1 ⬝ᵥ σ = seam fx fy b_1
  · simp [cswap, ends_dot, src, tgt, seam]
  --> ⊢ ∀ (σ : Cfg (Site a b)) (b_1 : Bond a b), seam px py b_1 + 0 (σ + ends b_1) = 0 σ + seam py px (((Equiv.sumComm (Site a b) (Site a b)).trans ((Equiv.prodComm (ZMod a) (ZMod b)).sumCongr (Equiv.prodComm (ZMod a) (ZMod b)))) b_1)
  · simp [seam]

lemma cpar_swap (σ : Cfg (Site a b)) : cpar (cswap σ) = cpar σ := (Equiv.prodComm ..).sum_comp σ

def loc (φ : ℕ × ℕ → Z2) : Cfg (Site a b) := fun p => φ (p.1.val, p.2.val)
@[simp] lemma loc_zero : (loc 0 : Cfg (Site a b)) = 0 := rfl

/-- The twisted trace of `A²`, with spins inserted at `φ` and, half a period later, at `φ'`. -/
def ZM (A : Z2 → Z2 → Z2 → Z2 → Op a b) (φ φ' : ℕ × ℕ → Z2) (fx fy ft px py pt : Z2) : ℝ :=
  ∑ σ, ∑ τ, sg (pt * cpar σ + loc φ ⬝ᵥ σ) * A fx fy px py (cfl ft σ) τ * (sg (loc φ' ⬝ᵥ τ) * A fx fy px py τ σ)

variable (a b) in
def ZT (g t : ℝ) := ZM fun fx fy px py => heat (KK a b g fx fy px py) t

lemma ZT_swap (φ φ' ft pt) : ZT a b g t φ φ' fx fy ft px py pt = ZT b a g t (φ ∘ .swap) (φ' ∘ .swap) fy fx ft py px pt := by
  refine Fintype.sum_equiv cswap _ _ fun σ => Fintype.sum_equiv cswap _ _ fun τ => ?_
  --> σ τ : Cfg (Site a b)  ⊢ (long)
  have (φ) (σ : Cfg (Site a b)) : loc (φ ∘ .swap) ⬝ᵥ cswap σ = loc φ ⬝ᵥ σ :=
    (Equiv.prodComm ..).sum_comp fun p => loc φ p * σ p
  simp only [this, cpar_swap, show cfl ft (cswap σ) = cswap (cfl ft σ) from rfl, heat_swap]

def cw (F : Z2 → Z2 → Z2 → Z2 → Z2 → Z2 → ℝ) (h : Cls) : ℝ :=
  ∑ x, ∑ y, ∑ z, sg (x * h 3 + y * h 4 + z * h 5) / 16 * F (h 0) (h 1) (h 2) x y z

lemma sum_cls (F : Cls → ℝ) : ∑ h, F h = ∑ a, ∑ b, ∑ c, ∑ d, ∑ e, ∑ f, F ![a, b, c, d, e, f] := by
  have {n} (F : (Fin (n + 1) → Z2) → ℝ) : ∑ h, F h = ∑ a, ∑ h, F (vecCons a h) := by
    rw [← (Fin.consEquiv _).sum_comp, Fintype.sum_prod_type]; /-> ⊢ ∑ x, ∑ y, F ((Fin.consEquiv fun i => Z2) (x, y)) = ∑ a, ∑ h, F (vecCons a h) -/ rfl
  simp only [this, Fintype.sum_unique, Matrix.empty_eq]

def ifeq (x y : Z2) (r : ℝ) := if x = y then r else 0

lemma sect_eq {i j l : Fin 6} (i' j' l') (hC : ∀ h : Cls, ∑ s ∈ {i, j, l}ᶜ, h s = h i' + (h j' + h l')) (k : Cls) (z) :
    sect {i, j, l} k z = ∑ h : Cls, ifeq (h i) (k i) (ifeq (h j) (k j) (ifeq (h l) (k l)
      (sg (k i' * h i' + (k j' * h j' + k l' * h l')) * z h))) := by
  simp only [sect, hC, sum_filter, ifeq, forall_mem_insert, mem_singleton, forall_eq, ite_and]

lemma sum_ifeq (y : Z2) (F : Z2 → ℝ) : ∑ x, ifeq x y (F x) = F y := by simp [ifeq]
lemma ifeq_sum (x y : Z2) (F : Z2 → ℝ) : ∑ i, ifeq x y (F i) = ifeq x y (∑ i, F i) := by simp [ifeq]

macro "sect_simp" i:num j:num l:num : tactic => `(tactic| (
  rw [sect_eq $i $j $l (by decide +kernel), sum_cls]; dsimp only [Matrix.cons_val]; simp only [sum_ifeq, ifeq_sum]))

lemma sect_x (k : Cls) (z) : sect {1, 2, 3} k z = ∑ x, ∑ y, ∑ w, sg (k 0 * x + (k 4 * y + k 5 * w)) * z ![x, k 1, k 2, k 3, y, w] := by
  sect_simp 0 4 5

lemma sect_y (k : Cls) (z) : sect {0, 2, 4} k z = ∑ x, ∑ y, ∑ w, sg (k 1 * x + (k 3 * y + k 5 * w)) * z ![k 0, x, k 2, y, k 4, w] := by
  sect_simp 1 3 5

lemma sect_t (k : Cls) (z) : sect {0, 1, 5} k z = ∑ x, ∑ y, ∑ w, sg (k 2 * x + (k 3 * y + k 4 * w)) * z ![k 0, k 1, x, y, w, k 5] := by
  sect_simp 2 3 4

lemma sect_f (k : Cls) (z) : sect {0, 1, 2} k z = ∑ x, ∑ y, ∑ w, sg (k 3 * x + (k 4 * y + k 5 * w)) * z ![k 0, k 1, k 2, x, y, w] := by
  sect_simp 3 4 5

lemma sect_cw_f (x y z F) : 2 * sect {0, 1, 2} ![x, y, z, 0, 0, 0] (cw F) = F x y z 0 0 0 := by
  rw [sect_f]; dsimp only [cw, Matrix.cons_val]
  --> ⊢ 2 * ∑ x_1, ∑ y_1, ∑ w, sg (0 * x_1 + (0 * y_1 + 0 * w)) * ∑ x_2, ∑ y_2, ∑ z_1, sg (x_2 * x_1 + y_2 * y_1 + z_1 * w) / 16 * F x y z x_2 y_2 z_1 = F x y z 0 0 0
  simp only [↓sum_z2, sg_add, zero_mul, one_mul, sg_zero, sg_one]; ring

lemma sect_cw_x (k : Cls) (F) : sect {1, 2, 3} k (cw F) = ∑ f, ∑ π, sg (k 0 * f + k 3 * π) / 4 * F f (k 1) (k 2) π (k 4) (k 5) := by
  rw [sect_x]; dsimp only [cw, Matrix.cons_val]; simp only [↓sum_z2, sg_add, zero_mul, one_mul, mul_zero, mul_one]
  rcases z2_cases (k 4) with e | e <;> rcases z2_cases (k 5) with e' | e' <;> simp only [e, e', sg_zero, sg_one] <;> ring

lemma sect_cw_t (k : Cls) (F) : sect {0, 1, 5} k (cw F) = ∑ f, ∑ π, sg (k 2 * f + k 5 * π) / 4 * F (k 0) (k 1) f (k 3) (k 4) π := by
  rw [sect_t]; dsimp only [cw, Matrix.cons_val]; simp only [↓sum_z2, sg_add, zero_mul, one_mul, mul_zero, mul_one]
  rcases z2_cases (k 3) with e | e <;> rcases z2_cases (k 4) with e' | e' <;> simp only [e, e', sg_zero, sg_one] <;> ring

irreducible_def sz (l : ℕ) : ℕ := 2 * (l - 1) + 2
instance (l) : NeZero (sz l) := ⟨by simp [sz]⟩
instance (l) : Fact (1 < sz l) := ⟨by simp [sz]⟩
lemma sz_eq (l) : sz l = 2 * (l - 1 + 1) := by rw [sz]; /-> ⊢ 2 * (l - 1) + 2 = 2 * (l - 1 + 1) -/ rfl

/-- Class weights of the box `2a × 2b × c/4`, with two insertions, divided by `exp (e * volume)`. -/
def zo (g e : ℝ) (φ φ' : ℕ × ℕ → Z2) (a b c : ℕ) : Cls → ℝ := Real.exp (-e) ^ (a * b * c) • cw (ZT (sz a) (sz b) g (c / 8) φ φ')

abbrev zz (g e : ℝ) := zo g e 0 0

def hswap (h : Cls) : Cls := ![h 1, h 0, h 2, h 4, h 3, h 5]

lemma zo_swap (g e φ φ' a b c h) : zo g e φ φ' a b c h = zo g e (φ ∘ .swap) (φ' ∘ .swap) b a c (hswap h) := by
  simp only [zo, cw, Pi.smul_apply, ZT_swap φ]
  --> ⊢ Real.exp (-e) ^ (a * b * c) • ∑ x, ∑ x_1, ∑ x_2, sg (x * h 3 + x_1 * h 4 + x_2 * h 5) / 16 * ZT (sz b) (sz a) g (↑c / 8) (φ ∘ Prod.swap) (φ' ∘ Prod.swap) (h 1) (h 0) (h 2) x_1 x x_2 = Real.exp (-e) ^ (b * a * c) • ∑ x, ∑ y, ∑ z, sg (x * hswap h 3 + y * hswap h 4 + z * hswap h 5) / 16 * ZT (sz b) (sz a) g (↑c / 8) (φ ∘ Prod.swap) (φ' ∘ Prod.swap) (hswap h 0) (hswap h 1) (hswap h 2) x y z
  rw [sum_comm, mul_comm a]
  --> ⊢ Real.exp (-e) ^ (b * a * c) • ∑ y, ∑ x, ∑ x_1, sg (x * h 3 + y * h 4 + x_1 * h 5) / 16 * ZT (sz b) (sz a) g (↑c / 8) (φ ∘ Prod.swap) (φ' ∘ Prod.swap) (h 1) (h 0) (h 2) y x x_1 = …
  simp [hswap, add_comm (_ * h 3)]

end Neel

end
end

section -- Lib.Path

/-! Sums over (twisted) periodic sequences as traces. -/
open Matrix Finset
namespace Neel

def mprod {M : Type*} [Monoid M] (T : ℕ → M) : ℕ → M
  | 0 => 1
  | n + 1 => mprod T n * T n

lemma mprod_tail {M : Type*} [Monoid M] {T : ℕ → M} {A : M} (k n : ℕ) (h : ∀ i, k ≤ i → i < k + n → T i = A) :
    mprod T (k + n) = mprod T k * A ^ n := by
  induction n with
  --> h : ∀ (i : ℕ), k ≤ i → i < k + 0 → T i = A  ⊢ mprod T (k + 0) = mprod T k * A ^ 0
  | zero => simp
  --> ih : (∀ (i : ℕ), k ≤ i → i < k + n → T i = A) → mprod T (k + n) = mprod T k * A ^ n
  --> h : ∀ (i : ℕ), k ≤ i → i < k + (n + 1) → T i = A  ⊢ mprod T (k + (n + 1)) = mprod T k * A ^ (n + 1)
  | succ n ih => rw [← add_assoc, mprod, ih (by grind), h _ (by omega) (by omega), pow_succ, mul_assoc]

variable {R A B : Type*} [CommSemiring R] [Fintype A] [DecidableEq A] [Fintype B] [DecidableEq B]

lemma sum_path (T : ℕ → Matrix A A R) (l : ℕ) (G : Matrix A A R) :
    ∑ u : Fin (l + 1) → A, (∏ i : Fin l, T i (u i.castSucc) (u i.succ)) * G (u (.last l)) (u 0) = (mprod T l * G).trace := by
  induction l generalizing G with
  --> ⊢ ∑ u, (∏ i, T (↑i) (u i.castSucc) (u i.succ)) * G (u (Fin.last 0)) (u 0) = (mprod T 0 * G).trace
  | zero => exact Fintype.sum_equiv (.funUnique (Fin 1) A) _ _ (by simp [mprod])
  | succ l ih =>
    --> ih : ∀ (G : Matrix A A R), ∑ u, (∏ i, T (↑i) (u i.castSucc) (u i.succ)) * G (u (Fin.last l)) (u 0) = (mprod T l * G).trace
    --> ⊢ ∑ u, (∏ i, T (↑i) (u i.castSucc) (u i.succ)) * G (u (Fin.last (l + 1))) (u 0) = (mprod T (l + 1) * G).trace
    rw [mprod, mul_assoc, ← ih, ← (Fin.snocEquiv _).sum_comp, Fintype.sum_prod_type_right]
    --> ⊢ ∑ y, ∑ x, (∏ i, T (↑i) ((Fin.snocEquiv fun i => A) (x, y) i.castSucc) ((Fin.snocEquiv fun i => A) (x, y) i.succ)) * G ((Fin.snocEquiv fun i => A) (x, y) (Fin.last (l + 1))) ((Fin.snocEquiv fun i => A) (x, y) 0) = ∑ u, … * (T l * G) (u (Fin.last l)) (u 0)
    simp [Fin.prod_univ_castSucc, Matrix.mul_apply, Finset.mul_sum, mul_assoc, Fin.succ_castSucc, -Fin.castSucc_succ]

variable {N : ℕ} [NeZero N]

def twisted (l : ZMod N) (γ : A → A) : Finset (ZMod N → A) := {c | ∀ i, c (i + l) = γ (c i)}

lemma mem_twisted {l : ZMod N} {γ : A → A} {c} : c ∈ twisted l γ ↔ ∀ i, c (i + l) = γ (c i) := by simp [twisted]

lemma sum_twisted {l p : ℕ} (hN : N = l * p) {γ : A → A} (hγ : ∀ a, γ^[p] a = a) (G : (Fin l → A) → R) :
    ∑ c ∈ twisted (l : ZMod N) γ, G (fun i => c i.1) = ∑ u, G u := by
  have hl : 0 < l := Nat.pos_of_mul_pos_right (hN ▸ NeZero.pos N)
  let e (u : Fin l → A) (k : ℕ) := γ^[k / l] (u ⟨k % l, Nat.mod_lt _ hl⟩)
  have he (u) (k : ℕ) : e u (k : ZMod N).val = e u k := by
    simp only [e, ZMod.val_natCast, hN, Nat.mod_mul_right_div_self, Nat.mod_mul_right_mod]
    --> ⊢ γ^[k / l % p] (u ⟨k % l, ⋯⟩) = γ^[k / l] (u ⟨k % l, ⋯⟩)
    exact Function.IsPeriodicPt.iterate_mod_apply (hγ _) _
  refine sum_nbij' (fun c i => c i.1) (fun u i => e u i.val) (by simp) (fun u _ => mem_twisted.2 fun i => ?_)
    (fun c hc => funext fun i => ?_) (fun u _ => funext fun i => ?_) (by simp)
  --> u : Fin l → A;  x✝ : u ∈ univ;  i : ZMod N  ⊢ e u (i + ↑l).val = γ (e u i.val)
  · obtain ⟨k, rfl⟩ := ZMod.natCast_zmod_surjective i
    --> k : ℕ  ⊢ e u (↑k + ↑l).val = γ (e u (↑k).val)
    rw [← Nat.cast_add, he, he]
    --> ⊢ e u (k + l) = γ (e u k)
    simp [e, hl, Function.iterate_succ_apply', -Function.iterate_succ]
  --> c : ZMod N → A;  hc : c ∈ twisted (↑l) γ;  i : ZMod N  ⊢ e (fun i => c ↑↑i) i.val = c i
  · refine (Function.Semiconj.iterate_right (ga := (· + (l : ZMod N))) (mem_twisted.1 hc) _ _).symm.trans ?_
    --> ⊢ c ((fun x => x + ↑l)^[i.val / l] ↑↑⟨i.val % l, ⋯⟩) = c i
    rw [add_right_iterate_apply, nsmul_eq_mul, ← Nat.cast_mul, ← Nat.cast_add, Nat.mod_add_div', ZMod.natCast_zmod_val]
  --> u : Fin l → A;  x✝ : u ∈ univ;  i : Fin l  ⊢ (fun i => e u i.val) ↑↑i = u i
  · simp only [he]; /-> ⊢ e u ↑i = u i -/ simp [e, Nat.div_eq_of_lt, Nat.mod_eq_of_lt]

lemma sum_twisted_trace {l p : ℕ} (hN : N = l * p) {γ : A → A} (hγ : ∀ a, γ^[p] a = a) (T : ℕ → Matrix A A R) :
    ∑ c ∈ twisted (l : ZMod N) γ, ∏ i ∈ range l, T i (c i) (c (i + 1)) = ∑ a, mprod T l a (γ a) := by
  obtain _ | l := l
  --> hN : N = 0 * p
  --> ⊢ ∑ c ∈ twisted (↑0) γ, ∏ i ∈ range 0, T i (c ↑i) (c (↑i + 1)) = ∑ a, mprod T 0 a (γ a)
  · exact (NeZero.ne N (by omega)).elim
  --> hN : N = (l + 1) * p
  --> ⊢ ∑ c ∈ twisted (↑(l + 1)) γ, ∏ i ∈ range (l + 1), T i (c ↑i) (c (↑i + 1)) = ∑ a, mprod T (l + 1) a (γ a)
  convert (sum_twisted hN hγ _).trans (sum_path T l (.of fun a b => T l a (γ b))) using 2 with c hc
  --> c : ZMod N → A;  hc : c ∈ twisted (↑(l + 1)) γ
  --> ⊢ … = (∏ i, T (↑i) ((fun i => c ↑↑i) i.castSucc) ((fun i => c ↑↑i) i.succ)) * of (fun a b => T l a (γ b)) ((fun i => c ↑↑i) (Fin.last l)) ((fun i => c ↑↑i) 0)
  · simp [prod_range_succ, Finset.prod_range (n := l), ← mem_twisted.1 hc]
  --> ⊢ ∑ a, mprod T (l + 1) a (γ a) = (mprod T l * of fun a b => T l a (γ b)).trace
  · rfl

lemma sum_twisted_prod {l p : ℕ} (hN : N = l * p) {γ : A → A} (hγ : ∀ a, γ^[p] a = a) (G : ℕ → A → R) :
    ∑ c ∈ twisted (l : ZMod N) γ, ∏ i ∈ range l, G i (c i) = ∏ i ∈ range l, ∑ a, G i a := by
  simp only [Finset.prod_range, Fintype.prod_sum]
  --> ⊢ ∑ x ∈ twisted (↑l) γ, ∏ i, G (↑i) (x ↑↑i) = ∑ x, ∏ i, G (↑i) (x i)
  exact sum_twisted hN hγ fun u => ∏ i : Fin l, G i (u i)

@[to_additive]
lemma prod_zmod {M : Type*} [CommMonoid M] (f : ZMod N → M) : ∏ i, f i = ∏ i ∈ range N, f i :=
  prod_nbij' ZMod.val Nat.cast (by simp [ZMod.val_lt]) (by simp) (by simp) (by simp +contextual [Nat.mod_eq_of_lt]) (by simp)

@[to_additive]
lemma prod_shift {G M : Type*} [AddGroup G] [Fintype G] [CommMonoid M] (s : G) (f : G → M) : ∏ i, f (i + s) = ∏ i, f i :=
  Equiv.prod_comp (.addRight s) f

lemma sum_ring (T : ZMod N → Matrix A A R) :
    ∑ c : ZMod N → A, ∏ i, T i (c i) (c (i + 1)) = (mprod (fun i => T i) N).trace := by
  simpa [twisted, prod_zmod, Matrix.trace] using sum_twisted_trace (mul_one N).symm (γ := id) (by simp) fun i => T i

end Neel

end

section -- Q2.Tile


/-! A three-dimensional vertex model with transfer matrices `Tt = 1 + τ K + O(τ²)` in time and `Tx` in space. -/
noncomputable section
open Matrix Finset Filter Topology
namespace Neel.Tile

abbrev Lab := Option (Z2 × Z2)
def lfl (f : Z2) (l : Lab) : Lab := l.map fun s => (s.1 + f, s.2 + f)
def lpar (l : Lab) : Z2 := l.elim 0 fun s => s.1 + s.2
def lw (g τ : ℝ) (l : Lab) : ℝ := l.elim 1 fun s => τ * if s.1 = s.2 then 1 / 2 else g
def ok (l₁ l₂ l₃ l₄ : Lab) (s s' : Z2) : Bool :=
  let L := l₁.toList ++ l₂.toList ++ l₃.toList ++ l₄.toList
  L = [] ∧ s = s' ∨ L = [(s, s')]

@[simp] lemma lfl_zero : ∀ l, lfl 0 l = l := by decide +kernel
@[simp] lemma lfl_lfl : ∀ f f' l, lfl f' (lfl f l) = lfl (f + f') l := by decide +kernel
@[simp] lemma lpar_lfl : ∀ f l, lpar (lfl f l) = lpar l := by decide +kernel
@[simp] lemma lw_lfl (g τ f l) : lw g τ (lfl f l) = lw g τ l := by
  rcases l with _ | s
  --> ⊢ lw g τ (lfl f none) = lw g τ none
  · rfl
  --> s : Z2 × Z2  ⊢ lw g τ (lfl f (some s)) = lw g τ (some s)
  · by_cases h : s.1 = s.2 <;> simp [lw, lfl, h]
lemma ok_symm : ∀ a b c d s s', ok a b c d s s' = ok b a c d s s' := by decide +kernel
lemma ok_fl : ∀ f a b c d s s', ok (lfl f a) (lfl f b) (lfl f c) (lfl f d) (s + f) (s' + f) = ok a b c d s s' := by decide +kernel
lemma ok_par : ∀ a b c d s s', ok a b c d s s' → lpar a - lpar b = lpar c - lpar d + (s - s') := by decide +kernel

variable {a b c : ℕ} [NeZero a] [NeZero b] [NeZero c] (g τ : ℝ) (fx fy ft px py pt : Z2)

def layT (σ σ' : Cfg (Site a b)) (ℓ : Bond a b → Lab) : ℝ :=
  if ∀ x y, ok (lfl (at0 fx x) (ℓ (.inl (x, y)))) (ℓ (.inl (x + 1, y))) (lfl (at0 fy y) (ℓ (.inr (x, y))))
    (ℓ (.inr (x, y + 1))) (σ (x, y)) (σ' (x, y)) then ∏ e, lw g τ (ℓ e) else 0

def sgT (ℓ : Bond a b → Lab) : Z2 := ∑ e, seam px py e * lpar (ℓ e)

variable (a b) in
def Tt : Op a b := .of fun σ σ' => ∑ ℓ, sg (sgT px py ℓ) * layT g τ fx fy σ σ' ℓ

lemma layT_single [Fact (1 < a)] [Fact (1 < b)] (σ σ' : Cfg (Site a b)) (e : Bond a b) (s d : Z2) :
    layT g τ fx fy σ σ' (fun i => if i = e then some (s, s + d) else none) =
      if s = σ (tgt e) ∧ ends e ⬝ᵥ σ = seam fx fy e ∧ σ' = σ + d • ends e then lw g τ (some (s, s + d)) else 0 := by
  refine if_congr ?_ (by simp [apply_ite (lw g τ), show lw g τ none = 1 from rfl]) rfl
  --> ⊢ (∀ (x : ZMod a) (y : ZMod b), ok (lfl (at0 fx x) ((fun i => …) (Sum.inl (x, y)))) ((fun i => if i = e then some (s, s + d) else none) (Sum.inl (x + 1, y))) (lfl (at0 fy y) ((fun i => if i = e then some (s, s + d) else none) (Sum.inr (x, y)))) ((fun i => if i = e then some (s, s + d) else none) (Sum.inr (x, y + 1))) (σ (x, y)) (σ' (x, y)) = true) ↔ …
  have ne : src e ≠ tgt e := by rcases e with p | p <;> simp [src, tgt, Prod.ext_iff, eq_sub_iff_add_eq]
  trans ∀ p, if p = src e then s + seam fx fy e = σ p ∧ s + d + seam fx fy e = σ' p else
    if p = tgt e then s = σ p ∧ s + d = σ' p else σ p = σ' p
  --> ⊢ … ↔ ∀ (p : Site a b), if p = src e then s + seam fx fy e = σ p ∧ s + d + seam fx fy e = σ' p else if p = tgt e then s = σ p ∧ s + d = σ' p else σ p = σ' p
  · rw [Prod.forall]
    --> ⊢ … ↔ ∀ (a_1 : ZMod a) (b_1 : ZMod b), if (a_1, b_1) = src e then s + seam fx fy e = σ (a_1, b_1) ∧ s + d + seam fx fy e = σ' (a_1, b_1) else if (a_1, b_1) = tgt e then s = σ (a_1, b_1) ∧ s + d = σ' (a_1, b_1) else σ (a_1, b_1) = σ' (a_1, b_1)
    refine forall₂_congr fun x y => ?_
    --> x : ZMod a;  y : ZMod b
    --> ⊢ … ↔ if (x, y) = src e then s + seam fx fy e = σ (x, y) ∧ s + d + seam fx fy e = σ' (x, y) else if (x, y) = tgt e then s = σ (x, y) ∧ s + d = σ' (x, y) else σ (x, y) = σ' (x, y)
    rcases e with ⟨x', y'⟩ | ⟨x', y'⟩ <;> simp only [src, tgt, Sum.elim, id, Sum.inl.injEq, Sum.inr.injEq, reduceCtorEq,
      if_false, Prod.mk.injEq, eq_sub_iff_add_eq] <;> clear ne <;> split_ifs <;> simp_all [ok, lfl, seam]
  --> ⊢ (∀ (p : Site a b), if p = src e then s + seam fx fy e = σ p ∧ s + d + seam fx fy e = σ' p else if p = tgt e then s = σ p ∧ s + d = σ' p else σ p = σ' p) ↔ …
  simp only [ends_dot, funext_iff]
  --> ⊢ … ↔ s = σ (tgt e) ∧ σ (src e) + σ (tgt e) = seam fx fy e ∧ ∀ (x : Site a b), σ' x = (σ + d • ends e) x
  simp only [ends, Pi.add_apply, Pi.smul_apply, Pi.single_apply, smul_eq_mul]
  --> ⊢ … ↔ s = σ (tgt e) ∧ … ∧ ∀ (x : Site a b), σ' x = σ x + d * ((if x = src e then 1 else 0) + if x = tgt e then 1 else 0)
  refine ⟨fun h => ?_, fun h p => ?_⟩
  --> h : ∀ (p : Site a b), if p = src e then s + seam fx fy e = σ p ∧ s + d + seam fx fy e = σ' p else if p = tgt e then s = σ p ∧ s + d = σ' p else σ p = σ' p
  --> ⊢ s = σ (tgt e) ∧ σ (src e) + σ (tgt e) = seam fx fy e ∧ ∀ (x : Site a b), σ' x = σ x + d * ((if x = src e then 1 else 0) + if x = tgt e then 1 else 0)
  · have h1 := h (src e); have h2 := h (tgt e)
    --> h1 : if src e = src e then s + seam fx fy e = σ (src e) ∧ s + d + seam fx fy e = σ' (src e) else if src e = tgt e then s = σ (src e) ∧ s + d = σ' (src e) else σ (src e) = σ' (src e)
    --> h2 : if tgt e = src e then s + seam fx fy e = σ (tgt e) ∧ s + d + seam fx fy e = σ' (tgt e) else if tgt e = tgt e then s = σ (tgt e) ∧ s + d = σ' (tgt e) else σ (tgt e) = σ' (tgt e)
    refine ⟨by grind only, by grind only, fun p => ?_⟩
    --> p : Site a b  ⊢ σ' p = σ p + d * ((if p = src e then 1 else 0) + if p = tgt e then 1 else 0)
    have := h p; /-> this : if p = src e then s + seam fx fy e = σ p ∧ s + d + seam fx fy e = σ' p else if p = tgt e then s = σ p ∧ s + d = σ' p else σ p = σ' p -/ grind only
  --> h : s = σ (tgt e) ∧ σ (src e) + σ (tgt e) = seam fx fy e ∧ ∀ (x : Site a b), σ' x = σ x + d * ((if x = src e then 1 else 0) + if x = tgt e then 1 else 0)
  --> p : Site a b
  --> ⊢ if p = src e then s + seam fx fy e = σ p ∧ s + d + seam fx fy e = σ' p else if p = tgt e then s = σ p ∧ s + d = σ' p else σ p = σ' p
  · have := h.2.2 p; /-> this : σ' p = σ p + d * ((if p = src e then 1 else 0) + if p = tgt e then 1 else 0) -/ grind only

lemma layT_scale (σ σ' : Cfg (Site a b)) (ℓ) : layT g τ fx fy σ σ' ℓ = τ ^ #{e | ℓ e ≠ none} * layT g 1 fx fy σ σ' ℓ := by
  simp only [layT, mul_ite, mul_zero, ← prod_const, prod_filter, ← prod_mul_distrib]
  congr! 2 with _ e
  --> a✝¹ : ∀ (x : ZMod a) (y : ZMod b), ok (lfl (at0 fx x) (ℓ (Sum.inl (x, y)))) (ℓ (Sum.inl (x + 1, y))) (lfl (at0 fy y) (ℓ (Sum.inr (x, y)))) (ℓ (Sum.inr (x, y + 1))) (σ (x, y)) (σ' (x, y)) = true
  --> e : Bond a b;  a✝ : e ∈ univ  ⊢ lw g τ (ℓ e) = (if ℓ e ≠ none then τ else 1) * lw g 1 (ℓ e)
  cases ℓ e <;> simp [lw]

lemma Tt_zero : Tt a b g 0 fx fy px py = 1 := by
  ext σ σ'
  --> σ σ' : Cfg (Site a b)  ⊢ Tt a b g 0 fx fy px py σ σ' = 1 σ σ'
  rw [Tt, of_apply, Fintype.sum_eq_single fun _ => none]
  --> ⊢ (sg (sgT px py fun x => none) * layT g 0 fx fy σ σ' fun x => none) = 1 σ σ'
  · simp [sgT, layT, lpar, lfl, lw, ok, Matrix.one_apply, funext_iff]
  --> ⊢ ∀ (x : Bond a b → Option (Z2 × Z2)), (x ≠ fun x => none) → sg (sgT px py x) * layT g 0 fx fy σ σ' x = 0
  · intro ℓ h
    --> ℓ : Bond a b → Option (Z2 × Z2);  h : ℓ ≠ fun x => none
    --> ⊢ sg (sgT px py ℓ) * layT g 0 fx fy σ σ' ℓ = 0
    rw [layT_scale, zero_pow (by simpa [funext_iff] using h)]; /-> ⊢ sg (sgT px py ℓ) * (0 * layT g 1 fx fy σ σ' ℓ) = 0 -/ simp

lemma Tt_deriv [Fact (1 < a)] [Fact (1 < b)] (σ σ') : HasDerivAt (Tt a b g · fx fy px py σ σ') (KK a b g fx fy px py σ σ') 0 := by
  have h (ℓ) (_ : ℓ ∈ univ) : HasDerivAt (sg (sgT px py ℓ) * layT g · fx fy σ σ' ℓ)
      (if #{e | ℓ e ≠ none} = 1 then sg (sgT px py ℓ) * layT g 1 fx fy σ σ' ℓ else 0) 0 := by
    conv in layT _ _ _ _ _ _ _ => rw [layT_scale]
    --> ⊢ HasDerivAt (fun x => sg (sgT px py ℓ) * (x ^ #{e | ℓ e ≠ none} * layT g 1 fx fy σ σ' ℓ)) … 0
    refine (((hasDerivAt_pow _ _).mul_const _).const_mul _).congr_deriv ?_
    --> ⊢ sg (sgT px py ℓ) * (↑(#{e | ℓ e ≠ none}) * 0 ^ (#{e | ℓ e ≠ none} - 1) * layT g 1 fx fy σ σ' ℓ) = if #{e | ℓ e ≠ none} = 1 then … else 0
    obtain _ | _ | n := #{e | ℓ e ≠ none} <;> simp
  refine (HasDerivAt.fun_sum h).congr_deriv ?_
  --> ⊢ (∑ i, if #{e | i e ≠ none} = 1 then sg (sgT px py i) * layT g 1 fx fy σ σ' i else 0) = KK a b g fx fy px py σ σ'
  rw [← sum_filter, ← sum_nbij (s := univ) (fun (k : Bond a b × Z2 × Z2) i => if i = k.1 then some (k.2.2, k.2.2 + k.2.1) else none)
    (by simp [filter_eq']) ?_ ?_ fun _ _ => rfl, Fintype.sum_prod_type]
  --> ⊢ (∑ x, ∑ y, sg (sgT px py fun i => if i = (x, y).1 then some ((x, y).2.2, (x, y).2.2 + (x, y).2.1) else none) * layT g 1 fx fy σ σ' fun i => if i = (x, y).1 then some ((x, y).2.2, (x, y).2.2 + (x, y).2.1) else none) = KK a b g fx fy px py σ σ'
  · refine sum_congr rfl fun e _ => ?_
    --> e : Bond a b;  x✝ : e ∈ univ
    --> ⊢ (∑ y, sg (sgT px py fun i => if i = (e, y).1 then some ((e, y).2.2, (e, y).2.2 + (e, y).2.1) else none) * layT g 1 fx fy σ σ' fun i => if i = (e, y).1 then some ((e, y).2.2, (e, y).2.2 + (e, y).2.1) else none) = if ends e ⬝ᵥ σ = seam fx fy e then (if σ' = σ then 1 / 2 else 0) + if σ' = σ + ends e then g * sg (seam px py e) else 0 else 0
    simp only [Fintype.sum_prod_type, layT_single, ite_and, mul_ite, mul_zero, sum_ite_eq', mem_univ, if_true, sgT,
      apply_ite lpar, show lpar none = 0 from rfl]
    --> ⊢ (∑ x, if ends e ⬝ᵥ σ = seam fx fy e then if σ' = σ + x • ends e then sg (seam px py e * lpar (some (σ (tgt e), σ (tgt e) + x))) * lw g 1 (some (σ (tgt e), σ (tgt e) + x)) else 0 else 0) = …
    simp [sum_z2, lw, lpar, ← add_assoc, mul_comm g]
  --> ⊢ Set.InjOn (fun k i => if i = k.1 then some (k.2.2, k.2.2 + k.2.1) else none) ↑univ
  · rintro ⟨e, d, s⟩ - ⟨e', d', s'⟩ - h
    --> e : Bond a b;  d s : Z2;  e' : Bond a b;  d' s' : Z2
    --> h : (fun k i => if i = k.1 then some (k.2.2, k.2.2 + k.2.1) else none) (e, d, s) = (fun k i => if i = k.1 then some (k.2.2, k.2.2 + k.2.1) else none) (e', d', s')
    --> ⊢ (e, d, s) = (e', d', s')
    have := congrFun h e
    --> this : (fun k i => if i = k.1 then some (k.2.2, k.2.2 + k.2.1) else none) (e, d, s) e = (fun k i => if i = k.1 then some (k.2.2, k.2.2 + k.2.1) else none) (e', d', s') e
    grind only
  --> ⊢ Set.SurjOn (fun k i => if i = k.1 then some (k.2.2, k.2.2 + k.2.1) else none) ↑univ ↑{a_1 | #{e | a_1 e ≠ none} = 1}
  · intro ℓ h
    --> ℓ : Bond a b → Option (Z2 × Z2);  h : ℓ ∈ ↑{a_1 | #{e | a_1 e ≠ none} = 1}
    --> ⊢ ℓ ∈ (fun k i => if i = k.1 then some (k.2.2, k.2.2 + k.2.1) else none) '' ↑univ
    obtain ⟨e, he⟩ := card_eq_one.1 (mem_filter.1 h).2
    --> e : Bond a b;  he : {e | ℓ e ≠ none} = {e}
    simp only [Finset.ext_iff, mem_filter, mem_univ, true_and, mem_singleton] at he
    --> he : ∀ (a_1 : Bond a b), ℓ a_1 ≠ none ↔ a_1 = e
    obtain ⟨s, hs⟩ := Option.ne_none_iff_exists.1 ((he e).2 rfl)
    --> s : Z2 × Z2;  hs : some s = ℓ e
    refine ⟨(e, s.2 - s.1, s.1), by simp, funext fun i => ?_⟩
    --> i : Bond a b
    --> ⊢ (fun k i => if i = k.1 then some (k.2.2, k.2.2 + k.2.1) else none) (e, s.2 - s.1, s.1) i = ℓ i
    have := he i
    --> this : ℓ i ≠ none ↔ i = e
    simp only [add_sub_cancel, hs]; /-> ⊢ (if i = e then ℓ e else none) = ℓ i -/ grind only


lemma Tt_lim [Fact (1 < a)] [Fact (1 < b)] (t : ℝ) :
    Tendsto (fun n : ℕ => Tt a b g (t / n) fx fy px py ^ n) atTop (𝓝 (heat (KK a b g fx fy px py) t)) :=
  euler KK_symm (T := (Tt a b g · fx fy px py)) (Tt_zero ..) (Tt_deriv g fx fy px py) t

def ufl (f : Z2) (u : Site b c → Lab) : Site b c → Lab := fun q => lfl f (u q)
def upar (u : Site b c → Lab) : Z2 := ∑ q, lpar (u q)
def sw (u : Site b c → Lab) : ℝ := √(∏ q, lw g τ (u q))

lemma u_tw : IsTw (ufl (b := b) (c := c)) upar := by constructor <;> simp [funext_iff, ufl, upar]

def layX (u v : Site b c → Lab) (m : Site b c → Lab × Z2) : ℝ :=
  if ∀ y z, ok (u (y, z)) (v (y, z)) (lfl (at0 fy y) (m (y, z)).1) (m (y + 1, z)).1 ((m (y, z)).2 + at0 ft z) (m (y, z + 1)).2
  then sw g τ u * sw g τ v * ∏ q, lw g τ (m q).1 else 0

def sgX (J : Cfg (Site b c)) (m : Site b c → Lab × Z2) : Z2 := ∑ q, (at0 py q.1 * lpar (m q).1 + (at0 pt q.2 + J q) * (m q).2)

variable (b c) in
def Tx (J : Cfg (Site b c)) : Matrix (Site b c → Lab) (Site b c → Lab) ℝ :=
  .of fun u v => ∑ m, sg (sgX py pt J m) * layX g τ fy ft u v m

def mfl (f : Z2) (s : Site b c) : Equiv.Perm (Site b c → Lab × Z2) where
  toFun m q := (lfl f (m (q - s)).1, (m (q - s)).2 + f)
  invFun m q := (lfl f (m (q + s)).1, (m (q + s)).2 + f)
  left_inv m := by simp [add_assoc]
  right_inv m := by simp [add_assoc]

lemma layX_move (f) (s : Site b c) (h1 : ∀ y, at0 fy (y + s.1) = at0 fy y) (h2 : ∀ z, at0 ft (z + s.2) = at0 ft z) (u v m) :
    layX g τ fy ft (ufl f fun q => u (q - s)) (ufl f fun q => v (q - s)) (mfl f s m) = layX g τ fy ft u v m := by
  obtain ⟨s, s'⟩ := s
  --> s : ZMod b;  s' : ZMod c;  h1 : ∀ (y : ZMod b), at0 fy (y + (s, s').1) = at0 fy y
  --> h2 : ∀ (z : ZMod c), at0 ft (z + (s, s').2) = at0 ft z
  --> ⊢ layX g τ fy ft (ufl f fun q => u (q - (s, s'))) (ufl f fun q => v (q - (s, s'))) ((mfl f (s, s')) m) = layX g τ fy ft u v m
  refine (if_congr ?_ ?_ rfl).symm
  · refine (Equiv.addRight s).forall_congr fun y => (Equiv.addRight s').forall_congr fun z => ?_
    --> y : ZMod b;  z : ZMod c  ⊢ (long)
    rw [← ok_fl f]; simp [ufl, mfl, h1, h2, add_right_comm _ _ (1 : ZMod _), add_comm f, add_right_comm _ _ f]
  --> ⊢ sw g τ u * sw g τ v * ∏ q, lw g τ (m q).1 = sw g τ (ufl f fun q => u (q - (s, s'))) * sw g τ (ufl f fun q => v (q - (s, s'))) * ∏ q, lw g τ ((mfl f (s, s')) m q).1
  · simp only [sw]
    --> ⊢ √(∏ q, lw g τ (u q)) * √(∏ q, lw g τ (v q)) * ∏ q, lw g τ (m q).1 = √(∏ q, lw g τ (ufl f (fun q => u (q - (s, s'))) q)) * √(∏ q, lw g τ (ufl f (fun q => v (q - (s, s'))) q)) * ∏ q, lw g τ ((mfl f (s, s')) m q).1
    conv_rhs => congr; congr; (all_goals rw [← prod_shift (s, s')])
    --> ⊢ … = √(∏ i, lw g τ (ufl f (fun q => u (q - (s, s'))) (i + (s, s')))) * √(∏ i, lw g τ (ufl f (fun q => v (q - (s, s'))) (i + (s, s')))) * ∏ i, lw g τ ((mfl f (s, s')) m (i + (s, s'))).1
    simp [ufl, mfl]

lemma Tx_symm (J) : (Tx b c g τ fy ft py pt J).IsSymm := .ext fun u v => by
  --> ⊢ Tx b c g τ fy ft py pt J v u = Tx b c g τ fy ft py pt J u v
  simp only [Tx, of_apply, layX, ok_symm (u _), mul_comm (sw g τ u)]

lemma layX_par (hb : (b : Z2) = 0) {u v : Site b c → Lab} {m} (h : layX g τ fy ft u v m ≠ 0) (z) :
    ∑ y, lpar (u (y, z)) - ∑ y, lpar (v (y, z)) = ∑ y, (m (y, z)).2 - ∑ y, (m (y, z + 1)).2 := by
  have := sum_shift 1 fun y => lpar (m (y, z)).1
  --> this : ∑ i, lpar (m (i + 1, z)).1 = ∑ i, lpar (m (i, z)).1
  rw [← sum_sub_distrib, sum_congr rfl fun y _ => ok_par _ _ _ _ _ _ ((ite_ne_right_iff.1 h).1 y z)]
  --> ⊢ ∑ y, (lpar (lfl (at0 fy y) (m (y, z)).1) - lpar (m (y + 1, z)).1 + ((m (y, z)).2 + at0 ft z - (m (y, z + 1)).2)) = …
  simp [sum_add_distrib, hb, this]

lemma Tx_comm (hb : (b : Z2) = 0) : ∀ f π, Commute (twm ufl upar f π) (Tx b c g τ fy ft py pt 0) := by
  refine u_tw.comm (Tx_symm ..) (fun f u v => (Fintype.sum_equiv (mfl f 0) _ _ fun m => ?_).symm) fun u v h => ?_
  --> f : Z2;  u v : Site b c → Lab;  m : Site b c → Lab × Z2
  --> ⊢ sg (sgX py pt 0 m) * layX g τ fy ft u v m = sg (sgX py pt 0 ((mfl f 0) m)) * layX g τ fy ft (ufl f u) (ufl f v) ((mfl f 0) m)
  · rw [← layX_move g τ fy ft f 0 (by simp) (by simp)]
    --> ⊢ sg (sgX py pt 0 m) * layX g τ fy ft (ufl f fun q => u (q - 0)) (ufl f fun q => v (q - 0)) ((mfl f 0) m) = …
    simp [sgX, mfl, mul_add, sum_add_distrib, Fintype.sum_prod_type, hb]
  --> u v : Site b c → Lab;  h : Tx b c g τ fy ft py pt 0 u v ≠ 0  ⊢ upar u = upar v
  · obtain ⟨m, -, h⟩ := exists_ne_zero_of_sum_ne_zero h
    --> m : Site b c → Lab × Z2;  h : sg (sgX py pt 0 m) * layX g τ fy ft u v m ≠ 0
    rw [← sub_eq_zero, upar, upar, Fintype.sum_prod_type_right, Fintype.sum_prod_type_right, ← sum_sub_distrib]
    --> ⊢ ∑ x, (∑ x_1, lpar (u (x_1, x)) - ∑ x_1, lpar (v (x_1, x))) = 0
    simp only [layX_par g τ fy ft hb (right_ne_zero_of_mul h)]
    --> ⊢ ∑ x, (∑ y, (m (y, x)).2 - ∑ y, (m (y, x + 1)).2) = 0
    rw [sum_sub_distrib, ← sum_shift 1, sub_self]

abbrev ConfX (a b c : ℕ) := (ZMod a → Site b c → Lab) × (ZMod a → Site b c → Lab × Z2)

def turn : ConfX a b c ≃ (ZMod c → Cfg (Site a b)) × (ZMod c → Bond a b → Lab) where
  toFun ω := (fun z p => (ω.2 p.1 (p.2, z)).2, fun z => Sum.elim (fun p => ω.1 p.1 (p.2, z)) fun p => (ω.2 p.1 (p.2, z)).1)
  invFun ω := (fun x q => ω.2 q.2 (.inl (x, q.1)), fun x q => (ω.2 q.2 (.inr (x, q.1)), ω.1 q.2 (x, q.1)))
  left_inv _ := rfl
  right_inv _ := Prod.ext rfl (by funext z e; /-> z : ZMod c;  e : Bond a b  ⊢ ((fun ω => (fun z p => (ω.2 p.1 (p.2, z)).2, fun z => (fun p => ω.1 p.1 (p.2, z)) ⊕ᵥ fun p => (ω.2 p.1 (p.2, z)).1)) ((fun ω => (fun x q => ω.2 q.2 (Sum.inl (x, q.1)), fun x q => (ω.2 q.2 (Sum.inr (x, q.1)), ω.1 q.2 (x, q.1)))) x✝)).2 z e = x✝.2 z e -/ cases e <;> rfl)

variable {g τ} (hg : 0 ≤ g) (hτ : 0 ≤ τ)
include hg hτ

lemma lw_nonneg {ι : Type} [Fintype ι] (ℓ : ι → Lab) : 0 ≤ ∏ i, lw g τ (ℓ i) :=
  prod_nonneg fun i _ => by cases ℓ i <;> simp only [lw, Option.elim] <;> positivity

lemma layX_nonneg (u v : Site b c → Lab) (m) : 0 ≤ layX g τ fy ft u v m :=
  ite_nonneg (mul_nonneg (by unfold sw; positivity) (lw_nonneg hg hτ _)) le_rfl

lemma layT_nonneg (u v : Cfg (Site a b)) (m) : 0 ≤ layT g τ fx fy u v m := ite_nonneg (lw_nonneg hg hτ _) le_rfl

lemma turn_lay (ω : ConfX a b c) : ∏ x, layX g τ fy ft (ufl (at0 fx x) (ω.1 x)) (ω.1 (x + 1)) (ω.2 x) =
    ∏ z, layT g τ fx fy (cfl (at0 ft z) ((turn ω).1 z)) ((turn ω).1 (z + 1)) ((turn ω).2 z) := by
  simp only [layX, layT, Fintype.prod_ite_zero]
  refine if_congr ⟨fun h z x y => h x y z, fun h x y z => h z x y⟩ ?_ rfl
  --> ⊢ ∏ i, sw g τ (ufl (at0 fx i) (ω.1 i)) * sw g τ (ω.1 (i + 1)) * ∏ q, lw g τ (ω.2 i q).1 = ∏ i, ∏ e, lw g τ ((turn ω).2 i e)
  have := prod_shift 1 fun x => sw g τ (ω.1 x)
  --> this : ∏ i, sw g τ (ω.1 (i + 1)) = ∏ i, sw g τ (ω.1 i)
  rw [prod_mul_distrib, prod_mul_distrib, this, ← prod_mul_distrib, prod_comm (γ := ZMod c)]
  --> ⊢ (∏ x, sw g τ (ufl (at0 fx x) (ω.1 x)) * sw g τ (ω.1 x)) * ∏ x, ∏ q, lw g τ (ω.2 x q).1 = ∏ y, ∏ x, lw g τ ((turn ω).2 x y)
  simp only [sw, ufl, lw_lfl, Real.mul_self_sqrt (lw_nonneg hg hτ _)]
  --> ⊢ (∏ x, ∏ q, lw g τ (ω.1 x q)) * ∏ x, ∏ q, lw g τ (ω.2 x q).1 = ∏ y, ∏ x, lw g τ ((turn ω).2 x y)
  simp only [Fintype.prod_sum_type, Fintype.prod_prod_type]; /-> ⊢ (∏ x, ∏ x_1, ∏ y, lw g τ (ω.1 x (x_1, y))) * ∏ x, ∏ x_1, ∏ y, lw g τ (ω.2 x (x_1, y)).1 = (∏ x, ∏ y, ∏ x_1, lw g τ ((turn ω).2 x_1 (Sum.inl (x, y)))) * ∏ x, ∏ y, ∏ x_1, lw g τ ((turn ω).2 x_1 (Sum.inr (x, y))) -/ rfl

omit hg hτ in
lemma turn_sg (J : ZMod a → Cfg (Site b c)) (ω : ConfX a b c) : ∑ x, (at0 px x * upar (ω.1 x) + sgX py pt (J x) (ω.2 x)) =
    ∑ z, ((fun p => at0 pt z + J p.1 (p.2, z)) ⬝ᵥ (turn ω).1 z + sgT px py ((turn ω).2 z)) := by
  simp only [upar, sgX, sgT, dotProduct, Fintype.sum_sum_type, Finset.mul_sum, ← sum_add_distrib]
  --> ⊢ ∑ x, ∑ x_1, (at0 px x * lpar (ω.1 x x_1) + (at0 py x_1.1 * lpar (ω.2 x x_1).1 + (at0 pt x_1.2 + J x x_1) * (ω.2 x x_1).2)) = ∑ x, ∑ x_1, ((at0 pt x + J x_1.1 (x_1.2, x)) * (turn ω).1 x x_1 + (seam px py (Sum.inl x_1) * lpar ((turn ω).2 x (Sum.inl x_1)) + seam px py (Sum.inr x_1) * lpar ((turn ω).2 x (Sum.inr x_1))))
  rw [sum_comm (γ := ZMod c)]
  --> ⊢ … = ∑ y, ∑ x, ((at0 pt x + J y.1 (y.2, x)) * (turn ω).1 x y + (seam px py (Sum.inl y) * lpar ((turn ω).2 x (Sum.inl y)) + seam px py (Sum.inr y) * lpar ((turn ω).2 x (Sum.inr y))))
  simp only [Fintype.sum_prod_type]
  --> ⊢ ∑ x, ∑ x_1, ∑ x_2, (at0 px x * lpar (ω.1 x (x_1, x_2)) + (at0 py x_1 * lpar (ω.2 x (x_1, x_2)).1 + (at0 pt x_2 + J x (x_1, x_2)) * (ω.2 x (x_1, x_2)).2)) = ∑ x, ∑ x_1, ∑ x_2, ((at0 pt x_2 + J x (x_1, x_2)) * (turn ω).1 x_2 (x, x_1) + (seam px py (Sum.inl (x, x_1)) * lpar ((turn ω).2 x_2 (Sum.inl (x, x_1))) + seam px py (Sum.inr (x, x_1)) * lpar ((turn ω).2 x_2 (Sum.inr (x, x_1)))))
  congr! 3
  --> x✝² : ZMod a;  a✝² : x✝² ∈ univ;  x✝¹ : ZMod b;  a✝¹ : x✝¹ ∈ univ;  x✝ : ZMod c;  a✝ : x✝ ∈ univ
  --> ⊢ at0 px x✝² * lpar (ω.1 x✝² (x✝¹, x✝)) + (at0 py x✝¹ * lpar (ω.2 x✝² (x✝¹, x✝)).1 + (at0 pt x✝ + J x✝² (x✝¹, x✝)) * (ω.2 x✝² (x✝¹, x✝)).2) = (at0 pt x✝ + J x✝² (x✝¹, x✝)) * (turn ω).1 x✝ (x✝², x✝¹) + (seam px py (Sum.inl (x✝², x✝¹)) * lpar ((turn ω).2 x✝ (Sum.inl (x✝², x✝¹))) + seam px py (Sum.inr (x✝², x✝¹)) * lpar ((turn ω).2 x✝ (Sum.inr (x✝², x✝¹))))
  exact (add_rotate' ..).symm

omit hg hτ in
lemma trace_layers {A B : Type} [Fintype A] [DecidableEq A] [Fintype B] (γ : ZMod a → A → A) (s : ZMod a → A → Z2)
    (s' : ZMod a → B → Z2) (G : A → A → B → ℝ) :
    (mprod (fun i => sperm (γ i) (s i) * of fun u v => ∑ m, sg (s' i m) * G u v m) a).trace =
      ∑ ω : (ZMod a → A) × (ZMod a → B), sg (∑ i, (s i (ω.1 i) + s' i (ω.2 i))) * ∏ i, G (γ i (ω.1 i)) (ω.1 (i + 1)) (ω.2 i) := by
  rw [← sum_ring fun i => sperm (γ i) (s i) * of fun u v => ∑ m, sg (s' i m) * G u v m]
  --> ⊢ ∑ c, ∏ i, (sperm (γ i) (s i) * of fun u v => ∑ m, sg (s' i m) * G u v m) (c i) (c (i + 1)) = …
  simp only [sperm_mul, of_apply, Finset.mul_sum, Fintype.prod_sum, Fintype.sum_prod_type, sg_sum, sg_add, prod_mul_distrib, mul_assoc]

def Z3 (g τ : ℝ) (J : ZMod a → Cfg (Site b c)) (fx fy ft px py pt : Z2) : ℝ :=
  (mprod (fun i => twm ufl upar (at0 fx (i : ZMod a)) (at0 px (i : ZMod a)) * Tx b c g τ fy ft py pt (J i)) a).trace

omit hg hτ in
lemma Z3_eq (J : ZMod a → Cfg (Site b c)) : Z3 g τ J fx fy ft px py pt = ∑ ω : ConfX a b c,
    sg (∑ x, (at0 px x * upar (ω.1 x) + sgX py pt (J x) (ω.2 x))) * ∏ x, layX g τ fy ft (ufl (at0 fx x) (ω.1 x)) (ω.1 (x + 1)) (ω.2 x) := by
  simp only [Z3, twm, Tx]
  --> ⊢ (mprod (fun i => (sperm (ufl (at0 fx ↑i)) fun x => at0 px ↑i * upar x) * of fun u v => ∑ m, sg (sgX py pt (J ↑i) m) * layX g τ fy ft u v m) a).trace = …
  exact trace_layers (fun x : ZMod a => ufl (at0 fx x)) (at0 px · * upar ·) (fun x => sgX py pt (J x)) (layX g τ fy ft)

lemma Z3_time (J : ZMod a → Cfg (Site b c)) : Z3 g τ J fx fy ft px py pt = (mprod (fun i =>
    sperm (cfl (at0 ft (i : ZMod c))) ((fun p : Site a b => at0 pt (i : ZMod c) + J p.1 (p.2, i)) ⬝ᵥ ·) * Tt a b g τ fx fy px py) c).trace := by
  simp only [Z3_eq, turn_sg, turn_lay fx fy ft hg hτ]
  --> ⊢ ∑ x, sg (∑ z, ((fun p => at0 pt z + J p.1 (p.2, z)) ⬝ᵥ (turn x).1 z + sgT px py ((turn x).2 z))) * ∏ z, layT g τ fx fy (cfl (at0 ft z) ((turn x).1 z)) ((turn x).1 (z + 1)) ((turn x).2 z) = …
  rw [Tt, trace_layers (fun z => cfl (at0 ft z)) (fun z σ => (fun p : Site a b => at0 pt z + J p.1 (p.2, z)) ⬝ᵥ σ)
    fun _ => sgT px py, ← turn.sum_comp]

lemma cw_Z3 (J : ZMod a → Cfg (Site b c)) (h : Cls) : |cw (Z3 g τ J) h| ≤ cw (Z3 g τ (0 : ZMod a → Cfg (Site b c))) h := by
  simp only [cw, Z3_eq, Finset.mul_sum, sum_comm (α := ConfX a b c), ← mul_assoc, ← Finset.sum_mul]
  refine (abs_sum_le_sum_abs _ _).trans (sum_le_sum fun ω _ => ?_)
  --> ω : ConfX a b c;  x✝ : ω ∈ univ
  --> ⊢ |(∑ i, ∑ i_1, ∑ i_2, sg (i * h 3 + i_1 * h 4 + i_2 * h 5) / 16 * sg (∑ x, (at0 i x * upar (ω.1 x) + sgX i_1 i_2 (J x) (ω.2 x)))) * ∏ x, layX g τ (h 1) (h 2) (ufl (at0 (h 0) x) (ω.1 x)) (ω.1 (x + 1)) (ω.2 x)| ≤ (∑ i, ∑ i_1, ∑ i_2, sg (i * h 3 + i_1 * h 4 + i_2 * h 5) / 16 * sg (∑ x, (at0 i x * upar (ω.1 x) + sgX i_1 i_2 (0 x) (ω.2 x)))) * ∏ x, layX g τ (h 1) (h 2) (ufl (at0 (h 0) x) (ω.1 x)) (ω.1 (x + 1)) (ω.2 x)
  obtain ⟨u, v, w, e⟩ : ∃ u v w, ∀ px py pt (J : ZMod a → Cfg (Site b c)), ∑ x, (at0 px x * upar (ω.1 x) + sgX py pt (J x) (ω.2 x)) =
      px * u + py * v + pt * w + ∑ x, ∑ q, J x q * (ω.2 x q).2 := by
    refine ⟨∑ x, at0 1 x * upar (ω.1 x), ∑ x, sgX 1 0 0 (ω.2 x), ∑ x, sgX 0 1 0 (ω.2 x), fun px py pt J => ?_⟩
    --> px py pt : Z2
    --> ⊢ … = px * ∑ x, at0 1 x * upar (ω.1 x) + py * ∑ x, sgX 1 0 0 (ω.2 x) + pt * ∑ x, sgX 0 1 0 (ω.2 x) + ∑ x, ∑ q, J x q * (ω.2 x q).2
    simp only [sgX, Finset.mul_sum, ← sum_add_distrib, add_assoc]
    --> ⊢ ∑ x, (at0 px x * upar (ω.1 x) + ∑ q, (at0 py q.1 * lpar (ω.2 x q).1 + (at0 pt q.2 + J x q) * (ω.2 x q).2)) = ∑ x, (px * (at0 1 x * upar (ω.1 x)) + ∑ x_1, (py * (at0 1 x_1.1 * lpar (ω.2 x x_1).1 + (at0 0 x_1.2 + 0 x_1) * (ω.2 x x_1).2) + (pt * (at0 0 x_1.1 * lpar (ω.2 x x_1).1 + (at0 1 x_1.2 + 0 x_1) * (ω.2 x x_1).2) + J x x_1 * (ω.2 x x_1).2)))
    refine sum_congr rfl fun x _ => congr($(?_) + $(sum_congr rfl fun q _ => ?_)) <;> unfold at0 <;> split_ifs <;> simp [add_mul]
  have key (o) : ∑ x, ∑ y, ∑ z, sg (x * h 3 + y * h 4 + z * h 5) / 16 * sg (x * u + y * v + z * w + o) =
      sg o * (|1 + sg (h 3 + u)| * |1 + sg (h 4 + v)| * |1 + sg (h 5 + w)| / 16) := by
    have this (x) : |1 + sg x| = 1 + sg x := by rcases z2_cases x with rfl | rfl <;> norm_num
    simp only [this]
    --> ⊢ … = sg o * ((1 + sg (h 3 + u)) * (1 + sg (h 4 + v)) * (1 + sg (h 5 + w)) / 16)
    simp only [sum_z2, sg_add, zero_mul, one_mul, sg_zero]; ring
  simp only [e, key]
  --> ⊢ |sg (∑ x, ∑ q, J x q * (ω.2 x q).2) * (|1 + sg (h 3 + u)| * |1 + sg (h 4 + v)| * |1 + sg (h 5 + w)| / 16) * …| ≤ sg (∑ x, ∑ q, 0 x q * (ω.2 x q).2) * (|1 + sg (h 3 + u)| * |1 + sg (h 4 + v)| * |1 + sg (h 5 + w)| / 16) * …
  rw [abs_mul, abs_of_nonneg (prod_nonneg fun x _ => layX_nonneg _ _ hg hτ ..)]
  --> ⊢ |…| * ∏ i, layX g τ (h 1) (h 2) (ufl (at0 (h 0) i) (ω.1 i)) (ω.1 (i + 1)) (ω.2 i) ≤ …
  simp [abs_div]

end Neel.Tile

end
end

section -- Q2.Cont

/-! Consequences of the vertex model in continuous time: positivity, power sums in space, stability of an insertion. -/
noncomputable section
open Matrix Finset Filter Topology
namespace Neel

section
variable {X : Type*} [Fintype X] [DecidableEq X] {K A A' K' : Matrix X X ℝ}

def Dom (A K : Matrix X X ℝ) : Prop := ∀ i j, |A i j| ≤ K i j

lemma abs_dot_le {x y x' y' : X → ℝ} (h : ∀ i, |x i| ≤ x' i) (h' : ∀ i, |y i| ≤ y' i) : |x ⬝ᵥ y| ≤ x' ⬝ᵥ y' :=
  (abs_sum_le_sum_abs _ _).trans (sum_le_sum fun i _ => norm_mul_le_of_le (a₁ := x i) (h i) (h' i))

lemma Dom.mul (h : Dom A K) (h' : Dom A' K') : Dom (A * A') (K * K') := fun i j => abs_dot_le (h i) (h' · j)

lemma Dom.pow (h : Dom A K) : ∀ n : ℕ, Dom (A ^ n) (K ^ n)
  | 0 => fun i j => (abs_of_nonneg (zero_le_one_elem i j)).le
  | n + 1 => (h.pow n).mul h

lemma Dom.quad (h : Dom A K) (v) : |v ⬝ᵥ A *ᵥ v| ≤ |v| ⬝ᵥ K *ᵥ |v| :=
  abs_dot_le (fun _ => le_rfl) fun i => abs_dot_le (h i) fun _ => le_rfl

lemma isProj_one : IsProj (1 : Matrix X X ℝ) := ⟨isSymm_one, by simp⟩

lemma Dom.quad_pow (h : Dom A (K * K)) (hK : K.IsSymm) {v} (hv : v ⬝ᵥ v = 1) {m : ℕ} (hm : m ≠ 0) {c : ℝ} (hc : 0 ≤ c)
    (H : (K ^ (2 * m)).trace ≤ c ^ m) : |v ⬝ᵥ A *ᵥ v| ≤ c := by
  obtain ⟨s⟩ := Spec.nonempty hK (fix_inv (.one_left K))
  --> s : Spec K (fix 1)
  have hx : |v| ∈ fix 1 := one_mulVec _
  have h1 : |v| ⬝ᵥ |v| = 1 := by simpa [dotProduct] using hv
  rw [← one_mul (K ^ _), s.trace isProj_one] at H
  --> H : ∑ k, s.v k ⬝ᵥ K ^ (2 * m) *ᵥ s.v k ≤ c ^ m
  simp only [eig_pow (s.eig _), dotProduct_smul, s.orth, if_true, smul_eq_mul, mul_one] at H
  --> H : ∑ x, s.E x ^ (2 * m) ≤ c ^ m
  simp only [pow_mul] at H
  --> H : ∑ x, (s.E x ^ 2) ^ m ≤ c ^ m
  grw [h.quad, ← sq, s.quad hx fun k => eig_pow (s.eig k) 2, ← mul_one c, ← h1, s.norm hx, Finset.mul_sum]
  --> ⊢ ∑ k, s.E k ^ 2 * (s.v k ⬝ᵥ |v|) ^ 2 ≤ ∑ i, c * (s.v i ⬝ᵥ |v|) ^ 2
  gcongr with k hk
  --> k : Fin s.n;  hk : k ∈ univ  ⊢ s.E k ^ 2 ≤ c
  exact le_of_pow_le_pow_left₀ hm hc ((single_le_sum (fun _ _ => by positivity) hk).trans H)

lemma insertion_le {μ d : X → ℝ} {c : ℝ} (hc : 0 ≤ c) (h0 : ∀ i, 0 ≤ μ i) (h1 : ∀ i, μ i ≤ c) (h2 : ∀ i, |d i| ≤ c) (l r : ℕ) :
    |(∑ i, d i * μ i ^ (l + r)) * ∑ i, μ i ^ (l + 1) - (∑ i, d i * μ i ^ l) * ∑ i, μ i ^ (l + r + 1)| ≤
      c ^ (r + 2) * ((∑ i, μ i ^ l) ^ 2 - ∑ i, μ i ^ (2 * l)) := by
  simp only [sq, sum_mul_sum, ← sum_sub_distrib]
  --> ⊢ |∑ x, ∑ x_1, (d x * μ x ^ (l + r) * μ x_1 ^ (l + 1) - d x * μ x ^ l * μ x_1 ^ (l + r + 1))| ≤ c ^ (r + 2) * ∑ x, (∑ j, μ x ^ l * μ j ^ l - μ x ^ (2 * l))
  rw [Finset.mul_sum]
  --> ⊢ … ≤ ∑ i, c ^ (r + 2) * (∑ j, μ i ^ l * μ j ^ l - μ i ^ (2 * l))
  refine (abs_sum_le_sum_abs _ _).trans (sum_le_sum fun i hi => ?_)
  --> i : X;  hi : i ∈ univ
  --> ⊢ |∑ x, (d i * μ i ^ (l + r) * μ x ^ (l + 1) - d i * μ i ^ l * μ x ^ (l + r + 1))| ≤ …
  rw [two_mul, pow_add _ l l, ← sum_erase_eq_sub hi, ← sum_erase (a := i) _ (by ring), Finset.mul_sum]
  --> ⊢ |∑ x ∈ univ.erase i, …| ≤ ∑ i_1 ∈ univ.erase i, c ^ (r + 2) * (μ i ^ l * μ i_1 ^ l)
  refine (abs_sum_le_sum_abs _ _).trans (sum_le_sum fun j _ => ?_)
  --> j : X;  x✝ : j ∈ univ.erase i
  --> ⊢ |d i * μ i ^ (l + r) * μ j ^ (l + 1) - d i * μ i ^ l * μ j ^ (l + r + 1)| ≤ c ^ (r + 2) * (μ i ^ l * μ j ^ l)
  have i0 := h0 i; have j0 := h0 j
  --> i0 : 0 ≤ μ i;  j0 : 0 ≤ μ j
  have : |μ i ^ r - μ j ^ r| ≤ c ^ r := abs_sub_le_of_nonneg_of_le (by positivity) (by grw [h1]) (by positivity) (by grw [h1])
  calc _ = |d i * (μ i ^ r - μ j ^ r) * μ j * (μ i ^ l * μ j ^ l)| := by ring_nf
    _ ≤ c * c ^ r * c * (μ i ^ l * μ j ^ l) := by
      simp only [abs_mul, abs_pow, abs_of_nonneg (h0 _)]; /-> ⊢ |d i| * |μ i ^ r - μ j ^ r| * μ j * (μ i ^ l * μ j ^ l) ≤ c * c ^ r * c * (μ i ^ l * μ j ^ l) -/ gcongr <;> simp [h1, h2]
    _ = _ := by ring

lemma sect_le {z : (X → Z2) → ℝ} (hz : 0 ≤ z) (B k) : sect B k z ≤ ZS ∅ ∅ z := by
  simp only [sect, ZS, sum_filter]
  --> ⊢ (∑ a, if ∀ s ∈ B, a s = k s then sg (∑ s ∈ Bᶜ, k s * a s) * z a else 0) ≤ ∑ a, if ∀ s ∈ ∅, a s = 0 then sg (∑ s ∈ ∅, a s) * z a else 0
  refine sum_le_sum fun h _ => ?_
  --> h : X → Z2;  x✝ : h ∈ univ
  --> ⊢ (if ∀ s ∈ B, h s = k s then sg (∑ s ∈ Bᶜ, k s * h s) * z h else 0) ≤ if ∀ s ∈ ∅, h s = 0 then sg (∑ s ∈ ∅, h s) * z h else 0
  have : 0 ≤ z h := hz h
  unfold sg; /-> ⊢ (if ∀ s ∈ B, h s = k s then (if ∑ s ∈ Bᶜ, k s * h s = 0 then 1 else -1) * z h else 0) ≤ if ∀ s ∈ ∅, h s = 0 then (if ∑ s ∈ ∅, h s = 0 then 1 else -1) * z h else 0 -/ split_ifs <;> simp_all
end

def Loc (φ : ℕ × ℕ → Z2) : Prop := ∀ i j, 2 ≤ i ∨ 2 ≤ j → φ (i, j) = 0

lemma Loc.zero : Loc 0 := fun _ _ _ => rfl
lemma Loc.swap {φ} (h : Loc φ) : Loc (φ ∘ .swap) := fun i j e => h j i e.symm

@[fun_prop] lemma continuous_sect (B) (k : Cls) : Continuous (sect B k) := by unfold sect; /-> ⊢ Continuous fun z => ∑ h with ∀ s ∈ B, h s = k s, sg (∑ s ∈ Bᶜ, k s * h s) * z h -/ fun_prop
@[fun_prop] lemma continuous_ZS (B χ : Finset (Fin 6)) : Continuous (ZS B χ) := by unfold ZS; /-> ⊢ Continuous fun z => ∑ h with ∀ s ∈ B, h s = 0, sg (∑ s ∈ χ, h s) * z h -/ fun_prop

@[simp] lemma sz_z2 (l) : (sz l : Z2) = 0 := by simp [sz, show (2 : Z2) = 0 from rfl]
lemma site_tw (a b) : IsTw cfl (cpar (V := Site (sz a) (sz b))) :=
  cfg_tw (by rw [Fintype.card_prod, Nat.cast_mul, ZMod.card, sz_z2, zero_mul])

lemma zmod_cast_inj {n i j : ℕ} (hi : i < n) (hj : j < n) : (i : ZMod n) = j ↔ i = j := by
  rw [ZMod.natCast_eq_natCast_iff', Nat.mod_eq_of_lt hi, Nat.mod_eq_of_lt hj]

lemma at0_cast {n i : ℕ} (hi : i < n) (f) : at0 f (i : ZMod n) = if i = 0 then f else 0 := by
  simp [at0, ← zmod_cast_inj hi (j := 0) (by omega)]

variable {g : ℝ} (e : ℝ) {φ φ' : ℕ × ℕ → Z2}

namespace Tile

def zn (g e : ℝ) (φ φ' : ℕ × ℕ → Z2) (n a b c : ℕ) : Cls → ℝ := Real.exp (-e) ^ (a * b * c) •
  cw (ZM (fun fx fy px py => Tt (sz a) (sz b) g (c / 8 / (n + 1 : ℕ)) fx fy px py ^ (n + 1)) φ φ')

lemma zn_lim (g e φ φ' a b c) : Tendsto (zn g e φ φ' · a b c) atTop (𝓝 (zo g e φ φ' a b c)) := by
  have this (fx fy px py σ τ) := tendsto_pi_nhds.1 (tendsto_pi_nhds.1
    ((Tt_lim (a := sz a) (b := sz b) g fx fy px py (c / 8)).comp (tendsto_add_atTop_nat 1)) σ) τ
  --> this : ∀ (fx fy px py : Z2) (σ τ : Cfg (Site (sz a) (sz b))), Tendsto (fun i => ((fun n => Tt (sz a) (sz b) g (↑c / 8 / ↑n) fx fy px py ^ n) ∘ fun a => a + 1) i σ τ) atTop (𝓝 (heat (KK (sz a) (sz b) g fx fy px py) (↑c / 8) σ τ))
  refine .const_smul (tendsto_pi_nhds.2 fun h => ?_) _
  --> h : Cls
  --> ⊢ Tendsto (fun i => cw (ZM (fun fx fy px py => Tt (sz a) (sz b) g (↑c / 8 / ↑(i + 1)) fx fy px py ^ (i + 1)) φ φ') h) atTop (𝓝 (cw (ZT (sz a) (sz b) g (↑c / 8) φ φ') h))
  iterate 3 refine tendsto_finsetSum _ fun _ _ => ?_
  --> x✝⁵ : Z2;  x✝⁴ : x✝⁵ ∈ univ;  x✝³ : Z2;  x✝² : x✝³ ∈ univ;  x✝¹ : Z2;  x✝ : x✝¹ ∈ univ
  --> ⊢ Tendsto (fun i => sg (x✝⁵ * h 3 + x✝³ * h 4 + x✝¹ * h 5) / 16 * ZM … φ φ' (h 0) (h 1) (h 2) x✝⁵ x✝³ x✝¹) atTop (𝓝 (sg (x✝⁵ * h 3 + x✝³ * h 4 + x✝¹ * h 5) / 16 * ZT (sz a) (sz b) g (↑c / 8) φ φ' (h 0) (h 1) (h 2) x✝⁵ x✝³ x✝¹))
  exact .const_mul _ (tendsto_finsetSum _ fun _ _ => tendsto_finsetSum _ fun _ _ => ((this ..).const_mul _).mul ((this ..).const_mul _))

def Jf (φ φ' : ℕ × ℕ → Z2) (b n i : ℕ) : Cfg (Site b (sz (n + 1))) :=
  fun q => at0 (φ (i, q.1.val)) q.2 + if q.2 = (n + 1 : ℕ) then φ' (i, q.1.val) else 0

lemma Jf_zero (b n i) : Jf 0 0 b n i = 0 := by ext; /-> x✝ : Site b (sz (n + 1))  ⊢ Jf 0 0 b n i x✝ = 0 x✝ -/ simp [Jf]

lemma ZM_Z3 {a b : ℕ} [NeZero a] [NeZero b] {τ} (hg : 0 ≤ g) (hτ : 0 ≤ τ) (n : ℕ) :
    ZM (fun fx fy px py => Tt a b g τ fx fy px py ^ (n + 1)) φ φ' = Z3 g τ fun x : ZMod a => Jf φ φ' b n x.val := by
  ext fx fy ft px py pt
  --> fx fy ft px py pt : Z2
  --> ⊢ ZM … φ φ' fx fy ft px py pt = Z3 g τ (fun x => Jf φ φ' b n x.val) fx fy ft px py pt
  have this (T : ℕ → Op a b) (A) (h : ∀ i, i < sz (n + 1) → i ≠ 0 → i ≠ n + 1 → T i = A) :
      mprod T (sz (n + 1)) = T 0 * A ^ n * (T (n + 1) * A ^ n) := by
    simp only [sz] at *
    --> h : ∀ i < 2 * (n + 1 - 1) + 2, i ≠ 0 → i ≠ n + 1 → T i = A
    --> ⊢ mprod T (2 * (n + 1 - 1) + 2) = T 0 * A ^ n * (T (n + 1) * A ^ n)
    rw [show 2 * _ + 2 = 1 + n + 1 + n by omega, mprod_tail (A := A) _ n, mprod, mprod_tail (A := A) _ n]
    --> ⊢ mprod T 1 * A ^ n * T (1 + n) * A ^ n = T 0 * A ^ n * (T (n + 1) * A ^ n)
    · simp only [mprod, one_mul, mul_assoc, add_comm]
    --> ⊢ ∀ (i : ℕ), 1 ≤ i → i < 1 + n → T i = A
    all_goals grind
  have hn : n + 1 < sz (n + 1) := by simp only [sz]; /-> ⊢ n + 1 < 2 * (n + 1 - 1) + 2 -/ omega
  rw [Z3_time _ _ _ _ _ _ hg hτ, this _ (Tt a b g τ fx fy px py) fun i h1 h2 h3 => ?_]
  --> ⊢ … = ((sperm (cfl (at0 ft ↑0)) fun x => (fun p => at0 pt ↑0 + Jf φ φ' b n p.1.val (p.2, ↑0)) ⬝ᵥ x) * Tt a b g τ fx fy px py * Tt a b g τ fx fy px py ^ n * ((sperm (cfl (at0 ft ↑(n + 1))) fun x => (fun p => at0 pt ↑(n + 1) + Jf φ φ' b n p.1.val (p.2, ↑(n + 1))) ⬝ᵥ x) * Tt a b g τ fx fy px py * Tt a b g τ fx fy px py ^ n)).trace
  · rw [mul_assoc _ _ (_ ^ n), mul_assoc _ _ (_ ^ n), ← pow_succ']
    --> ⊢ … = (… * Tt a b g τ fx fy px py ^ (n + 1) * (… * Tt a b g τ fx fy px py ^ (n + 1))).trace
    refine sum_congr rfl fun σ _ => sum_congr rfl fun σ' _ => ?_
    --> σ : Cfg (Site a b);  x✝¹ : σ ∈ univ;  σ' : Cfg (Site a b);  x✝ : σ' ∈ univ
    --> ⊢ sg (pt * cpar σ + loc φ ⬝ᵥ σ) * … fx fy px py (cfl ft σ) σ' * (sg (loc φ' ⬝ᵥ σ') * (fun fx fy px py => Tt a b g τ fx fy px py ^ (n + 1)) fx fy px py σ' σ) = (fun j => (… * Tt a b g τ fx fy px py ^ (n + 1)) σ j) σ' * (fun j => … j σ) σ'
    have h0 : 0 < sz (n + 1) := by omega
    simp only [sperm_mul, Jf, at0_cast hn, at0_cast h0, zmod_cast_inj h0 hn]
    simp [dotProduct, loc, cpar, add_mul, sum_add_distrib, Finset.mul_sum]
  --> i : ℕ;  h1 : i < sz (n + 1);  h2 : i ≠ 0;  h3 : i ≠ n + 1
  --> ⊢ (sperm (cfl (at0 ft ↑i)) fun x => (fun p => at0 pt ↑i + Jf φ φ' b n p.1.val (p.2, ↑i)) ⬝ᵥ x) * Tt a b g τ fx fy px py = Tt a b g τ fx fy px py
  · simp only [Jf, at0_cast h1, zmod_cast_inj h1 hn]; /-> ⊢ (sperm (cfl (if i = 0 then ft else 0)) fun x => (fun p => (if i = 0 then pt else 0) + ((if i = 0 then φ (p.1.val, p.2.val) else 0) + if i = n + 1 then φ' (p.1.val, p.2.val) else 0)) ⬝ᵥ x) * Tt a b g τ fx fy px py = Tt a b g τ fx fy px py -/ simp [h2, h3]

lemma Z3_x {b c : ℕ} [NeZero b] [NeZero c] {τ} (l : ℕ) {J : ℕ → Cfg (Site b c)} (hJ : ∀ i, 2 ≤ i → J i = 0) (fx fy ft px py pt) :
    Z3 g τ (fun x : ZMod (sz (l + 1)) => J x.val) fx fy ft px py pt =
      let T := Tx b c g τ fy ft py pt; (twm ufl upar fx px * (T (J 0) * T (J 1) * T 0 ^ (2 * l))).trace := by
  have e : sz (l + 1) = 2 + 2 * l := by grind only [sz]
  rw [Z3, congrArg (mprod _) e, mprod_tail (A := Tx b c g τ fy ft py pt 0) 2 _ fun i h1 h2 => ?_]
  --> ⊢ (mprod (fun i => twm ufl upar (at0 fx ↑i) (at0 px ↑i) * Tx b c g τ fy ft py pt (J (↑i).val)) 2 * Tx b c g τ fy ft py pt 0 ^ (2 * l)).trace = …
  · simp [mprod, at0, twm, u_tw.zero, ZMod.val_one, mul_assoc]
  --> i : ℕ;  h1 : 2 ≤ i;  h2 : i < 2 + 2 * l
  --> ⊢ twm ufl upar (at0 fx ↑i) (at0 px ↑i) * Tx b c g τ fy ft py pt (J (↑i).val) = Tx b c g τ fy ft py pt 0
  · rw [← e] at h2
    --> h2 : i < sz (l + 1)
    simp [at0_cast h2, Nat.mod_eq_of_lt h2, hJ i h1, show i ≠ 0 by omega, twm, u_tw.zero]

lemma Tx_dom {b c : ℕ} [NeZero b] [NeZero c] {τ} (hg : 0 ≤ g) (hτ : 0 ≤ τ) (fy ft py pt J) :
    Dom (Tx b c g τ fy ft py pt J) (Tx b c g τ fy ft 0 0 0) := fun u v =>
  abs_dot_le (by simp [sgX]) fun _ => (abs_of_nonneg (layX_nonneg _ _ hg hτ ..)).le

lemma zn_abs (hg : 0 ≤ g) (φ φ' n a b c h) : |zn g e φ φ' n a b c h| ≤ zn g e 0 0 n a b c h := by
  have hτ : (0 : ℝ) ≤ c / 8 / (n + 1 : ℕ) := by positivity
  simp only [zn, ZM_Z3 hg hτ, Jf_zero, Pi.smul_apply, smul_eq_mul, abs_mul, abs_pow, Real.abs_exp]
  --> ⊢ Real.exp (-e) ^ (a * b * c) * |cw (Z3 g (↑c / 8 / ↑(n + 1)) fun x => Jf φ φ' (sz b) n x.val) h| ≤ Real.exp (-e) ^ (a * b * c) * cw (Z3 g (↑c / 8 / ↑(n + 1)) fun x => 0) h
  gcongr
  --> ⊢ |cw (Z3 g (↑c / 8 / ↑(n + 1)) fun x => Jf φ φ' (sz b) n x.val) h| ≤ cw (Z3 g (↑c / 8 / ↑(n + 1)) fun x => 0) h
  exact cw_Z3 hg hτ ..

lemma zn_spec (hg : 0 ≤ g) (hφ : Loc φ) (hφ' : Loc φ') (n b c k) : ∃ (N : ℕ) (μ d : Fin N → ℝ), (∀ i, 0 ≤ μ i) ∧
    (∀ l, sect {1, 2, 3} k (zn g e 0 0 n (l + 1) b c) = ∑ i, μ i ^ (l + 1)) ∧
    (∀ l, sect {1, 2, 3} k (zn g e φ φ' n (l + 1) b c) = ∑ i, d i * μ i ^ l) ∧
    ∀ l x, 0 ≤ x → 2 * ZS ∅ ∅ (zn g e 0 0 n (l + 1) b c) ≤ x ^ (l + 1) → ∀ i, μ i ≤ x ∧ |d i| ≤ x := by
  have hτ : (0 : ℝ) ≤ c / 8 / (n + 1 : ℕ) := by positivity
  let T := Tx (sz b) (sz (n + 1)) g (c / 8 / (n + 1 : ℕ)) (k 1) (k 2) (k 4) (k 5)
  obtain ⟨s⟩ : Nonempty (Spec (T 0) _) := Spec.nonempty (Tx_symm ..) (fix_inv (proj_comm (Tx_comm _ _ _ _ _ _ (sz_z2 b)) (k 0) (k 3)))
  --> s : Spec (T 0) (fix (proj ufl upar (k 0) (k 3)))
  obtain ⟨κ, κ0, hκ⟩ : ∃ κ > 0, ∀ l, Real.exp (-e) ^ (l * b * c) = κ ^ l := ⟨Real.exp (-e) ^ (b * c), by positivity, fun l => by ring⟩
  let d (φ φ') (i) := κ * (s.v i ⬝ᵥ (T (Jf φ φ' _ n 0) * T (Jf φ φ' _ n 1)) *ᵥ s.v i)
  have h0 (i) : d 0 0 i = κ * s.E i ^ 2 := by simp [d, Jf_zero, ← sq, eig_pow (s.eig i), s.orth]
  have h1 {φ φ'} (hφ : Loc φ) (hφ' : Loc φ') (l) : sect {1, 2, 3} k (zn g e φ φ' n (l + 1) b c) = ∑ i, d φ φ' i * d 0 0 i ^ l := by
    have hJ (i) (hi : 2 ≤ i) : Jf φ φ' (sz b) n i = 0 := by ext; /-> x✝ : Site (sz b) (sz (n + 1))  ⊢ Jf φ φ' (sz b) n i x✝ = 0 x✝ -/ simp [Jf, hφ i _ (.inl hi), hφ' i _ (.inl hi)]
    simp only [zn, sect_smul, ZM_Z3 hg hτ, sect_cw_x, Z3_x l hJ, hκ, h0]
    --> ⊢ κ ^ (l + 1) * ∑ x, ∑ x_1, sg (k 0 * x + k 3 * x_1) / 4 * (twm ufl upar x x_1 * (Tx (sz b) (sz (n + 1)) g (↑c / 8 / ↑(n + 1)) (k 1) (k 2) (k 4) (k 5) (Jf φ φ' (sz b) n 0) * Tx (sz b) (sz (n + 1)) g (↑c / 8 / ↑(n + 1)) (k 1) (k 2) (k 4) (k 5) (Jf φ φ' (sz b) n 1) * Tx (sz b) (sz (n + 1)) g (↑c / 8 / ↑(n + 1)) (k 1) (k 2) (k 4) (k 5) 0 ^ (2 * l))).trace = ∑ x, d φ φ' x * (κ * s.E x ^ 2) ^ l
    rw [← trace_proj, s.trace (u_tw.isProj ..), Finset.mul_sum]
    --> ⊢ ∑ i, κ ^ (l + 1) * s.v i ⬝ᵥ … *ᵥ s.v i = ∑ x, d φ φ' x * (κ * s.E x ^ 2) ^ l
    refine sum_congr rfl fun i _ => ?_
    --> i : Fin s.n;  x✝ : i ∈ univ  ⊢ … = d φ φ' i * (κ * s.E i ^ 2) ^ l
    rw [← mulVec_mulVec, eig_pow (s.eig i), mulVec_smul, dotProduct_smul, smul_eq_mul]; simp only [d, T]; /-> ⊢ κ ^ (l + 1) * (s.E i ^ (2 * l) * s.v i ⬝ᵥ (… * …) *ᵥ s.v i) = κ * s.v i ⬝ᵥ (Tx (sz b) (sz (n + 1)) g (↑c / 8 / ↑(n + 1)) (k 1) (k 2) (k 4) (k 5) (Jf φ φ' (sz b) n 0) * Tx (sz b) (sz (n + 1)) g (↑c / 8 / ↑(n + 1)) (k 1) (k 2) (k 4) (k 5) (Jf φ φ' (sz b) n 1)) *ᵥ s.v i * (κ * s.E i ^ 2) ^ l -/ ring
  refine ⟨_, d 0 0, d φ φ', fun i => by rw [h0]; positivity, by simp only [h1 .zero .zero, pow_succ', implies_true], h1 hφ hφ',
    fun l x x0 hx i => ?_⟩
  --> l : ℕ;  x : ℝ;  x0 : 0 ≤ x;  hx : 2 * ZS ∅ ∅ (zn g e 0 0 n (l + 1) b c) ≤ x ^ (l + 1);  i : Fin s.n
  --> ⊢ d 0 0 i ≤ x ∧ |d φ φ' i| ≤ x
  suffices ∀ φ φ', |d φ φ' i| ≤ x from ⟨le_of_abs_le (this ..), this ..⟩
  intro φ φ'
  --> hφ : Loc φ✝;  hφ' : Loc φ'✝
  rw [abs_mul, abs_of_pos κ0, ← le_div_iff₀' κ0]
  --> ⊢ |s.v i ⬝ᵥ (T (Jf φ φ' (sz b) n 0) * T (Jf φ φ' (sz b) n 1)) *ᵥ s.v i| ≤ x / κ
  refine (Dom.mul (Tx_dom hg hτ _ _ _ _ _) (Tx_dom hg hτ _ _ _ _ _)).quad_pow (Tx_symm ..) (by simp [s.orth]) l.add_one_ne_zero (by positivity) ?_
  --> ⊢ (Tx (sz b) (sz (n + 1)) g (↑c / 8 / ↑(n + 1)) (k 1) (k 2) 0 0 0 ^ (2 * (l + 1))).trace ≤ (x / κ) ^ (l + 1)
  grw [← sect_le (fun h => (abs_nonneg _).trans (zn_abs e hg 0 0 n (l + 1) b c h)) {0, 1, 2} ![0, k 1, k 2, 0, 0, 0]] at hx
  --> hx : (2 * sect {0, 1, 2} ![0, k 1, k 2, 0, 0, 0] fun h => zn g e 0 0 n (l + 1) b c h) ≤ x ^ (l + 1)
  rw [zn, sect_smul, mul_left_comm, sect_cw_f, ZM_Z3 hg hτ, Z3_x l fun i _ => Jf_zero _ _ i, hκ] at hx
  --> hx : (κ ^ (l + 1) * have T := Tx (sz b) (sz (n + 1)) g (↑c / 8 / ↑(n + 1)) (k 1) (k 2) 0 0; (twm ufl upar 0 0 * (T (Jf 0 0 (sz b) n 0) * T (Jf 0 0 (sz b) n 1) * T 0 ^ (2 * l))).trace) ≤ x ^ (l + 1)
  rw [div_pow, le_div_iff₀' (by positivity)]
  --> ⊢ κ ^ (l + 1) * … ≤ x ^ (l + 1)
  simpa only [Jf_zero, twm, u_tw.zero, zero_mul, sperm_id, one_mul, mul_assoc, ← pow_succ', Nat.mul_succ] using hx

end Tile
open Tile
variable (hg : 0 ≤ g)
include hg

lemma zo_abs (φ φ' a b c h) : |zo g e φ φ' a b c h| ≤ zz g e a b c h :=
  le_of_tendsto_of_tendsto' (tendsto_pi_nhds.1 (zn_lim ..) h).abs (tendsto_pi_nhds.1 (zn_lim ..) h) fun _ => zn_abs e hg ..

lemma zz_nonneg (a b c) : 0 ≤ zz g e a b c := fun _ => (abs_nonneg _).trans (zo_abs e hg 0 0 ..)

lemma ps_x (b c k) : PS fun a => sect {1, 2, 3} k (zz g e a b c) := by
  refine .lim (F := fun n a => sect {1, 2, 3} k (zn g e 0 0 n a b c)) (fun n => ?_) fun l => ((continuous_sect ..).tendsto _).comp (zn_lim ..)
  --> n : ℕ  ⊢ PS fun a => sect {1, 2, 3} k (zn g e 0 0 n a b c)
  obtain ⟨N, μ, d, h0, h1, -⟩ := zn_spec e hg .zero .zero n b c k
  --> N : ℕ;  μ d : Fin N → ℝ;  h0 : ∀ (i : Fin N), 0 ≤ μ i
  --> h1 : ∀ (l : ℕ), sect {1, 2, 3} k (zn g e 0 0 n (l + 1) b c) = ∑ i, μ i ^ (l + 1)
  exact (PS.sum fun i _ => .pow (h0 i)).congr fun l => (h1 l).symm

lemma insertion_x (hφ : Loc φ) (hφ' : Loc φ') (b c k) {l m : ℕ} (hl : 1 ≤ l) (hm : l < m) {W : ℝ} (h1 : 1 ≤ W)
    (hW : 2 * ZS ∅ ∅ (zz g e m b c) < W) :
    let D a := sect {1, 2, 3} k (zo g e φ φ' a b c); let E a := sect {1, 2, 3} k (zz g e a b c)
    |D m * E (l + 1) - D (l + 1) * E m| ≤ W * (E l ^ 2 - E (2 * l)) := by
  have T (φ φ' a) := ((continuous_sect {1, 2, 3} k).tendsto _).comp (zn_lim g e φ φ' a b c)
  --> T : ∀ (φ φ' : ℕ × ℕ → Z2) (a : ℕ), Tendsto (sect {1, 2, 3} k ∘ fun x => zn g e φ φ' x a b c) atTop (𝓝 (sect {1, 2, 3} k (zo g e φ φ' a b c)))
  refine le_of_tendsto_of_tendsto (((T ..).mul (T ..)).sub ((T ..).mul (T ..))).abs ((((T ..).pow 2).sub (T ..)).const_mul W) ?_
  --> ⊢ (fun x => |(sect {1, 2, 3} k ∘ fun x => zn g e φ φ' x m b c) x * (sect {1, 2, 3} k ∘ fun x => zn g e 0 0 x (l + 1) b c) x - (sect {1, 2, 3} k ∘ fun x => zn g e φ φ' x (l + 1) b c) x * (sect {1, 2, 3} k ∘ fun x => zn g e 0 0 x m b c) x|) ≤ᶠ[atTop] fun x => W * ((sect {1, 2, 3} k ∘ fun x => zn g e 0 0 x l b c) x ^ 2 - (sect {1, 2, 3} k ∘ fun x => zn g e 0 0 x (2 * l) b c) x)
  filter_upwards [((((continuous_ZS ..).tendsto _).comp (zn_lim ..)).const_mul 2).eventually_le_const hW] with n hn
  --> n : ℕ;  hn : 2 * (ZS ∅ ∅ ∘ fun x => zn g e 0 0 x m b c) n ≤ W
  --> ⊢ |… n * … n - … n * … n| ≤ W * (… n ^ 2 - … n)
  obtain ⟨N, μ, d, h0, hE, hD, h⟩ := zn_spec e hg hφ hφ' n b c k
  --> N : ℕ;  μ d : Fin N → ℝ;  h0 : ∀ (i : Fin N), 0 ≤ μ i
  --> hE : ∀ (l : ℕ), sect {1, 2, 3} k (zn g e 0 0 n (l + 1) b c) = ∑ i, μ i ^ (l + 1)
  --> hD : ∀ (l : ℕ), sect {1, 2, 3} k (zn g e φ φ' n (l + 1) b c) = ∑ i, d i * μ i ^ l
  --> h : ∀ (l : ℕ) (x : ℝ), 0 ≤ x → 2 * ZS ∅ ∅ (zn g e 0 0 n (l + 1) b c) ≤ x ^ (l + 1) → ∀ (i : Fin N), μ i ≤ x ∧ |d i| ≤ x
  obtain ⟨r, rfl⟩ := Nat.exists_eq_add_of_lt hm
  --> r : ℕ;  hm : l < l + r + 1;  hW : 2 * ZS ∅ ∅ (zz g e (l + r + 1) b c) < W
  --> hn : 2 * (ZS ∅ ∅ ∘ fun x => zn g e 0 0 x (l + r + 1) b c) n ≤ W
  --> ⊢ |(sect {1, 2, 3} k ∘ fun x => zn g e φ φ' x (l + r + 1) b c) n * … - … * (sect {1, 2, 3} k ∘ fun x => zn g e 0 0 x (l + r + 1) b c) n| ≤ …
  obtain ⟨x, x1, rfl⟩ : ∃ x ≥ 1, x ^ (l + r + 1) = W :=
    ⟨_, Real.one_le_rpow h1 (by positivity), Real.rpow_inv_natCast_pow (by linarith) (by omega)⟩
  --> ⊢ … ≤ x ^ (l + r + 1) * …
  replace h := h _ x (by linarith) hn
  --> h : ∀ (i : Fin N), μ i ≤ x ∧ |d i| ≤ x
  replace hE (l) (h : 0 < l) := Nat.sub_add_cancel h ▸ hE (l - 1)
  --> hE : ∀ (l : ℕ), 0 < l → sect {1, 2, 3} k (zn g e 0 0 n l b c) = ∑ i, μ i ^ l
  simp (disch := omega) only [Function.comp, hE, hD]
  --> ⊢ |(∑ i, d i * μ i ^ (l + r)) * ∑ i, μ i ^ (l + 1) - (∑ i, d i * μ i ^ l) * ∑ i, μ i ^ (l + r + 1)| ≤ x ^ (l + r + 1) * ((∑ i, μ i ^ l) ^ 2 - ∑ i, μ i ^ (2 * l))
  grw [insertion_le (by linarith) h0 (h · |>.1) (h · |>.2)]
  --> ⊢ x ^ (r + 2) * … ≤ x ^ (l + r + 1) * ((∑ i, μ i ^ l) ^ 2 - ∑ i, μ i ^ (2 * l))
  gcongr ?_ * _
  --> ⊢ 0 ≤ (∑ i, μ i ^ l) ^ 2 - ∑ i, μ i ^ (2 * l)
  · simpa only [sub_nonneg, pow_mul'] using sum_sq_le_sq_sum_of_nonneg fun i _ => pow_nonneg (h0 i) l
  --> ⊢ x ^ (r + 2) ≤ x ^ (l + r + 1)
  · exact pow_le_pow_right₀ x1 (by omega)

lemma heat_dom {t : ℝ} (ht : 0 ≤ t) (a b fx fy px py) :
    Dom (heat (KK (sz a) (sz b) g fx fy px py) t) (heat (KK (sz a) (sz b) g fx fy 0 0) t) := fun σ τ => by
  --> ⊢ |heat (KK (sz a) (sz b) g fx fy px py) t σ τ| ≤ heat (KK (sz a) (sz b) g fx fy 0 0) t σ τ
  have this (px py) := tendsto_pi_nhds.1 (tendsto_pi_nhds.1 (Tt_lim g fx fy px py t) σ) τ
  --> this : ∀ (px py : Z2), Tendsto (fun i => (Tt (sz a) (sz b) g (t / ↑i) fx fy px py ^ i) σ τ) atTop (𝓝 (heat (KK (sz a) (sz b) g fx fy px py) t σ τ))
  refine le_of_tendsto_of_tendsto' (this ..).abs (this ..) fun n => Dom.pow (fun u v => ?_) n σ τ
  --> n : ℕ;  u v : Cfg (Site (sz a) (sz b))
  --> ⊢ |Tt (sz a) (sz b) g (t / ↑n) fx fy px py u v| ≤ Tt (sz a) (sz b) g (t / ↑n) fx fy 0 0 u v
  exact abs_dot_le (by simp [sgT]) fun _ => (abs_of_nonneg (layT_nonneg _ _ hg (by positivity) ..)).le

end Neel

end
end

section -- Q2.Sys

/-! The three directions, doubling, and the normalisation by the infinite-volume energy. -/
noncomputable section
open Matrix Finset Filter Topology Real
namespace Neel
variable {g e : ℝ} {a b c : ℕ}

/-- The eigenbasis with seams `k 0, k 1, k 3, k 4`, flip character `k 2` and parity `k 5`. -/
@[irreducible] def spec (g : ℝ) (a b : ℕ) (fx fy χ px py w : Z2) : Spec (KK (sz a) (sz b) g fx fy px py) (fix (proj cfl cpar χ w)) :=
  (Spec.nonempty KK_symm (fix_inv (KK_comm ..))).some

def bw (e : ℝ) (a b : ℕ) (E : ℝ) := exp (E / 4 - a * b * e)
lemma bw_pos (e a b E) : 0 < bw e a b E := exp_pos _
lemma bw_pow (E) : exp (-e) ^ (a * b * c) * exp (c / 4 * E) = bw e a b E ^ c := by
  simp only [bw, ← exp_nat_mul, ← Real.exp_add]; push_cast; /-> ⊢ rexp (↑a * ↑b * ↑c * -e + ↑c / 4 * E) = rexp (↑c * (E / 4 - ↑a * ↑b * e)) -/ ring_nf

lemma sect_time (k : Cls) : sect {0, 1, 5} k (zz g e a b c) = ∑ i, bw e a b ((spec g a b (k 0) (k 1) (k 2) (k 3) (k 4) (k 5)).E i) ^ c := by
  have this (f x) : ZT (sz a) (sz b) g (c / 8) 0 0 (k 0) (k 1) f (k 3) (k 4) x =
      (twm cfl cpar f x * heat (KK (sz a) (sz b) g (k 0) (k 1) (k 3) (k 4)) (c / 4)).trace := by
    rw [show (c / 4 : ℝ) = c / 8 + c / 8 by ring, ← heat_mul KK_symm, ← mul_assoc]
    --> ⊢ … = (twm cfl cpar f x * heat … (↑c / 8) * heat (KK (sz a) (sz b) g (k 0) (k 1) (k 3) (k 4)) (↑c / 8)).trace
    exact sum_congr rfl fun σ _ => sum_congr rfl fun τ _ => by simp [twm]
  simp only [zz, zo, sect_smul, sect_cw_t, this]
  --> ⊢ rexp (-e) ^ (a * b * c) * ∑ x, ∑ x_1, sg (k 2 * x + k 5 * x_1) / 4 * (twm cfl cpar x x_1 * heat (KK (sz a) (sz b) g (k 0) (k 1) (k 3) (k 4)) (↑c / 4)).trace = …
  rw [← trace_proj, (spec g a b (k 0) (k 1) _ (k 3) (k 4) _).trace ((site_tw a b).isProj ..), Finset.mul_sum]
  --> ⊢ ∑ i, rexp (-e) ^ (a * b * c) * ….v i ⬝ᵥ heat (KK (sz a) (sz b) g (k 0) (k 1) (k 3) (k 4)) (↑c / 4) *ᵥ (spec g a b (k 0) (k 1) (k 2) (k 3) (k 4) (k 5)).v i = ∑ i, bw e a b ((spec g a b (k 0) (k 1) (k 2) (k 3) (k 4) (k 5)).E i) ^ c
  simp [heat_eig KK_symm (Spec.eig _ _), Spec.orth, bw_pow]

lemma dir_t (g e a b) : IsDir {0, 1, 5} (zz g e a b) :=
  .of_sect fun k => (PS.sum fun _ _ => .pow (bw_pos ..).le).congr fun _ => (sect_time k).symm

lemma spec_pos (g a b fx fy χ px py) : 0 < (spec g a b fx fy χ px py 0).n := by
  generalize spec .. = s
  --> s : Spec (KK (sz a) (sz b) g fx fy px py) (fix (proj cfl cpar χ 0))  ⊢ 0 < s.n
  have := congrFun (s.span _ (((site_tw a b).isProj ..).mem (Pi.single 0 1))) 0
  --> this : (∑ k, (s.v k ⬝ᵥ proj cfl cpar χ 0 *ᵥ Pi.single 0 1) • s.v k) 0 = (proj cfl cpar χ 0 *ᵥ Pi.single 0 1) 0
  rw [(site_tw a b).apply, Pi.single_eq_of_ne (i' := cfl 1 0) fun h => by simpa [cfl] using congrFun h 0] at this
  --> this : … = if cpar 0 = 0 then (Pi.single 0 1 0 + sg χ * 0) / 2 else 0
  by_contra h
  --> h : ¬0 < s.n  ⊢ False
  rw [sum_eq_zero fun i _ => (h i.pos).elim] at this
  --> this : 0 0 = if cpar 0 = 0 then (Pi.single 0 1 0 + sg χ * 0) / 2 else 0
  simp [cpar] at this

instance (g a b fx fy χ px py) : NeZero (spec g a b fx fy χ px py 0).n := .of_pos (spec_pos ..)

lemma dir_x (hg : 0 ≤ g) (e b c) : IsDir {1, 2, 3} (zz g e · b c) := .of_sect (ps_x e hg b c)

lemma dir_y (hg : 0 ≤ g) (e a c) : IsDir {0, 2, 4} (zz g e a · c) := .of_sect fun k => (ps_x e hg a c (hswap k)).congr fun l => by
  --> ⊢ sect {1, 2, 3} (hswap k) (zz g e (l + 1) a c) = sect {0, 2, 4} k (zz g e a (l + 1) c)
  simp only [sect_x, sect_y, zz, zo_swap g e 0 0 a]; /-> ⊢ ∑ x, ∑ y, ∑ w, sg (hswap k 0 * x + (hswap k 4 * y + hswap k 5 * w)) * zo g e 0 0 (l + 1) a c ![x, hswap k 1, hswap k 2, hswap k 3, y, w] = ∑ x, ∑ x_1, ∑ x_2, sg (k 1 * x + (k 3 * x_1 + k 5 * x_2)) * zo g e (0 ∘ Prod.swap) (0 ∘ Prod.swap) (l + 1) a c (hswap ![k 0, x, k 2, x_1, k 4, x_2]) -/ rfl

lemma zz_half (hg : 0 ≤ g) (ha : a ≠ 0) (hb : b ≠ 0) (hc : c ≠ 0) (S s) (h : s ∉ S) :
    ZS S ∅ (zz g e a b c) ≤ 2 * ZS (insert s S) ∅ (zz g e a b c) := by
  obtain H | H | H : s ∉ ({1, 2, 3} : Finset _) ∨ s ∉ ({0, 2, 4} : Finset _) ∨ s ∉ ({0, 1, 5} : Finset _) := by grind
  --> H : s ∉ {1, 2, 3}
  exacts [(dir_x hg e b c).half ha H h, (dir_y hg e a c).half hb H h, (dir_t g e a b).half hc H h]

def ZZ (g e : ℝ) (a b c : ℕ) := ZS ∅ ∅ (zz g e a b c)

lemma zz_shift (e e' : ℝ) : zz g e a b c = exp (a * b * c * (e' - e)) • zz g e' a b c := by
  simp only [zz, zo, smul_smul, ← exp_nat_mul, ← Real.exp_add]; push_cast; /-> ⊢ rexp (↑a * ↑b * ↑c * -e) • cw (ZT (sz a) (sz b) g (↑c / 8) 0 0) = rexp (↑a * ↑b * ↑c * (e' - e) + ↑a * ↑b * ↑c * -e') • cw (ZT (sz a) (sz b) g (↑c / 8) 0 0) -/ ring_nf

lemma bw_le_ZZ (hg : 0 ≤ g) (fx fy χ px py w i) : bw e a b ((spec g a b fx fy χ px py w).E i) ^ c ≤ ZZ g e a b c :=
  le_trans (single_le_sum (fun _ _ => pow_nonneg (bw_pos ..).le c) (mem_univ i))
    ((sect_time ![fx, fy, χ, px, py, w]).ge.trans (sect_le (zz_nonneg e hg a b c) ..))

lemma ZZ_pos (hg : 0 ≤ g) : 0 < ZZ g e a b c := (pow_pos (bw_pos ..) c).trans_le (bw_le_ZZ hg 0 0 0 0 0 0 0)

lemma IsDir.total {B : Finset (Fin 6)} {z} (h : IsDir B z) : PS fun l => ZS ∅ ∅ (z l) := h.ps (by simp) (by simp)

lemma PS.exp_mono {f} (h : PS f) {l m : ℕ} (hl : l ≠ 0) (hm : l ≤ m) {u v : ℝ} (H : f l ≤ exp u) (e : u * m = v * l) : f m ≤ exp v := by
  grw [h.le_rpow hl ((one_le_div (by positivity)).2 (Nat.cast_le.2 hm)) (by field_simp) H, ← exp_mul, mul_div, e]; /-> ⊢ rexp (v * ↑l / ↑l) ≤ rexp v -/ simp [hl]

lemma ZZ_mono (hg : 0 ≤ g) {a' b' c' : ℕ} (h : a ≠ 0 ∧ a ≤ a' ∧ b ≠ 0 ∧ b ≤ b' ∧ c ≠ 0 ∧ c ≤ c') {u : ℝ}
    (H : ZZ g e a b c ≤ exp (a * b * c * u)) : ZZ g e a' b' c' ≤ exp (a' * b' * c' * u) := by
  obtain ⟨a0, a1, b0, b1, c0, c1⟩ := h
  --> a0 : a ≠ 0;  a1 : a ≤ a';  b0 : b ≠ 0;  b1 : b ≤ b';  c0 : c ≠ 0;  c1 : c ≤ c'
  exact (dir_t g e a' b').total.exp_mono c0 c1 ((dir_y hg e a' c).total.exp_mono (v := a' * b' * c * u) b0 b1
    ((dir_x hg e b c).total.exp_mono (v := a' * b * c * u) a0 a1 H (by ring)) (by ring)) (by ring)

lemma exp_le_lin {u : ℝ} (h0 : 0 ≤ u) (h1 : u ≤ 1) : exp u ≤ 1 + 2 * u := by
  have := abs_exp_sub_one_le (x := u); grind only [abs_of_nonneg, le_abs_self]

lemma PS.double {f} (h : PS f) {l : ℕ} (hl : l ≠ 0) {u v : ℝ} (u0 : 0 ≤ u) (u1 : u ≤ 1) (v0 : 0 ≤ v) (h1 : f l ≤ exp u)
    (h2 : f (2 * (2 * l)) ≤ exp v) : f (2 * l) ≤ exp (v / 2 + 4 * u ^ 2) := by
  grw [h.rule hl one_le_two (M := 2 * l) (x := exp (v / 4)) (y := 2 * u) (C := 1) (by simp [mul_comm]) (by positivity) (by positivity)]
  --> ⊢ rexp (v / 4) ^ 2 + (2 * u) ^ 2 ≤ rexp (v / 2 + 4 * u ^ 2)
  · grw [Real.exp_add, ← add_one_le_exp (4 * _), ← exp_mul, rpow_two, show v / 4 * 2 = v / 2 by ring]
    --> ⊢ rexp (v / 2) + (2 * u) ^ 2 ≤ rexp (v / 2) * (4 * u ^ 2 + 1)
    nlinarith [one_le_exp (x := v / 2) (by positivity), sq_nonneg u]
  --> ⊢ ∀ᶠ (k : ℕ) in atTop, f (l * k) ≤ 1 * rexp (v / 4) ^ k
  · filter_upwards [eventually_ge_atTop 4] with k hk
    --> k : ℕ;  hk : 4 ≤ k
    rw [one_mul, ← exp_nat_mul]
    --> ⊢ f (l * k) ≤ rexp (↑k * (v / 4))
    exact h.exp_mono (by omega) (by nlinarith) h2 (by push_cast; /-> ⊢ v * (↑l * ↑k) = ↑k * (v / 4) * (2 * (2 * ↑l)) -/ ring)
  --> ⊢ f l ≤ rexp (v / 4) + 2 * u
  · linarith [exp_le_lin u0 u1, add_one_le_exp (v / 4)]

def cube (g e : ℝ) (n : ℕ) := ZZ g e n n (n * 8)

variable {n : ℕ} {η : ℝ}

lemma cube_mono (hg : 0 ≤ g) (H : cube g e n ≤ exp η) (h0 : 0 ≤ η) (k : ℕ) (h : n ≠ 0 ∧ n ≤ a ∧ n ≤ b ∧ n * 8 ≤ c)
    (hk : a * b * c ≤ k * (n * n * (n * 8))) : ZZ g e a b c ≤ exp (k * η) := by
  have := h.1
  --> this : n ≠ 0
  grw [ZZ_mono hg (u := η / (n * n * (n * 8))) (by omega) (H.trans_eq (by push_cast; field_simp)), ← Nat.cast_mul, ← Nat.cast_mul, hk]
  --> ⊢ rexp (↑(k * (n * n * (n * 8))) * (η / (↑n * ↑n * (↑n * 8)))) ≤ rexp (↑k * η)
  push_cast; field_simp; /-> ⊢ 1 ≤ 1 -/ rfl

lemma cube_double (hg : 0 ≤ g) (hn : n ≠ 0) (h0 : 0 ≤ η) (h1 : η ≤ 1 / 16) (H : cube g e n ≤ exp η) (H' : cube g e (2 * (2 * n)) ≤ exp 0) :
    cube g e (2 * n) ≤ exp (448 * η ^ 2) := by
  simp only [cube, mul_assoc] at H' ⊢
  --> H' : ZZ g e (2 * (2 * n)) (2 * (2 * n)) (2 * (2 * (n * 8))) ≤ rexp 0
  --> ⊢ ZZ g e (2 * n) (2 * n) (2 * (n * 8)) ≤ rexp (448 * η ^ 2)
  have x := (dir_x hg e _ _).total.double hn (by positivity) (by push_cast; linarith) le_rfl (cube_mono hg H h0 16 (by omega) (by linarith)) H'
  --> x : ZS ∅ ∅ (zz g e (2 * n) (2 * (2 * n)) (2 * (2 * (n * 8)))) ≤ rexp (0 / 2 + 4 * (↑16 * η) ^ 2)
  have y := (dir_y hg e _ _).total.double hn (by positivity) (by push_cast; linarith) (by positivity) (cube_mono hg H h0 8 (by omega) (by linarith)) x
  --> y : ZS ∅ ∅ (zz g e (2 * n) (2 * n) (2 * (2 * (n * 8)))) ≤ rexp ((0 / 2 + 4 * (↑16 * η) ^ 2) / 2 + 4 * (↑8 * η) ^ 2)
  have z := (dir_t g e _ _).total.double (by omega) (by positivity) (by push_cast; linarith) (by positivity) (cube_mono hg H h0 4 (by omega) (by linarith)) y
  --> z : ZS ∅ ∅ (zz g e (2 * n) (2 * n) (2 * (n * 8))) ≤ rexp (((0 / 2 + 4 * (↑16 * η) ^ 2) / 2 + 4 * (↑8 * η) ^ 2) / 2 + 4 * (↑4 * η) ^ 2)
  exact z.trans_eq (by ring_nf)

def fe (g : ℝ) (n : ℕ) := log (cube g 0 n) / (8 * n ^ 3)

lemma cube_eq (hg : 0 ≤ g) (hn : n ≠ 0) : cube g e n = exp (8 * n ^ 3 * (fe g n - e)) := by
  rw [cube, ZZ, zz_shift e 0, ZS_smul, ← ZZ, ← exp_log (ZZ_pos hg), ← Real.exp_add, fe, cube]
  --> ⊢ rexp (↑n * ↑n * ↑(n * 8) * (0 - e) + log (ZZ g 0 n n (n * 8))) = rexp (8 * ↑n ^ 3 * (log (ZZ g 0 n n (n * 8)) / (8 * ↑n ^ 3) - e))
  push_cast; field_simp; /-> ⊢ rexp (↑n ^ 3 * 8 * (0 - e) + log (ZZ g 0 n n (n * 8))) = rexp (log (ZZ g 0 n n (n * 8)) - ↑n ^ 3 * 8 * e) -/ ring_nf

lemma fe_anti (hg : 0 ≤ g) (hn : n ≠ 0) (h : n ≤ a) : fe g a ≤ fe g n := by
  have : cube g (fe g n) a ≤ _ := ZZ_mono hg (u := 0) (by omega) ((cube_eq hg hn).trans_le (by simp))
  --> this : cube g (fe g n) a ≤ rexp (↑a * ↑a * ↑(a * 8) * 0)
  have ha : a ≠ 0 := by omega
  rw [cube_eq hg ha, exp_le_exp, mul_zero] at this
  --> this : 8 * ↑a ^ 3 * (fe g a - fe g n) ≤ 0
  exact sub_nonpos.1 (nonpos_of_mul_nonpos_right this (by positivity))

lemma fe_double (hg : 0 ≤ g) (hn : n ≠ 0) (h0 : 0 < η) (h1 : η ≤ 1 / 2000) (H : 8 * n ^ 3 * (fe g n - fe g (2 * n)) ≤ η) :
    8 * (2 * n : ℕ) ^ 3 * (fe g (2 * n) - fe g (2 * (2 * n))) ≤ 1800 * η ^ 2 := by
  obtain ⟨d, hd⟩ : ∃ d, 8 * n ^ 3 * (fe g (2 * n) - d) = η := ⟨fe g (2 * n) - η / (8 * n ^ 3), by field_simp; /-> ⊢ 8 * ↑n ^ 3 * fe g (2 * n) - (8 * ↑n ^ 3 * fe g (2 * n) - η) = η -/ ring⟩
  have := cube_double (e := max (fe g (2 * (2 * n))) d) (η := 2 * η) hg hn (by linarith) (by linarith)
  --> this : cube g (max (fe g (2 * (2 * n))) d) n ≤ rexp (2 * η) → cube g (max (fe g (2 * (2 * n))) d) (2 * (2 * n)) ≤ rexp 0 → cube g (max (fe g (2 * (2 * n))) d) (2 * n) ≤ rexp (448 * (2 * η) ^ 2)
  simp (disch := omega) only [cube_eq hg, exp_le_exp] at this
  --> this : 8 * ↑n ^ 3 * (fe g n - max (fe g (2 * (2 * n))) d) ≤ 2 * η → 8 * ↑(2 * (2 * n)) ^ 3 * (fe g (2 * (2 * n)) - max (fe g (2 * (2 * n))) d) ≤ 0 → 8 * ↑(2 * n) ^ 3 * (fe g (2 * n) - max (fe g (2 * (2 * n))) d) ≤ 448 * (2 * η) ^ 2
  replace this := this (by grw [← le_max_right]; linarith) (by grw [← le_max_left]; /-> ⊢ 8 * ↑(2 * (2 * n)) ^ 3 * (fe g (2 * (2 * n)) - fe g (2 * (2 * n))) ≤ 0 -/ simp)
  --> this : 8 * ↑(2 * n) ^ 3 * (fe g (2 * n) - max (fe g (2 * (2 * n))) d) ≤ 448 * (2 * η) ^ 2
  rcases max_choice (fe g (2 * (2 * n))) d with e | e <;> push_cast [e] at this ⊢ <;> linarith [mul_le_mul_of_nonneg_left h1 h0.le, sq_nonneg η]

lemma fe_lower (hg : 0 ≤ g) (hn : n ≠ 0) (h0 : 0 < η) (h1 : η ≤ 1 / 2000) (H : 8 * n ^ 3 * (fe g n - fe g (2 * n)) ≤ η) (m : ℕ+) :
    fe g n - η / (4 * n ^ 3) ≤ fe g m := by
  obtain ⟨k, hk⟩ : ∃ k, m ≤ n + k := ⟨m, by omega⟩
  induction k generalizing n with
  --> hk : ↑m ≤ n + 0
  | zero => exact (sub_le_self _ (by positivity)).trans (fe_anti hg m.ne_zero hk)
  | succ k ih =>
    --> ih : ∀ {n : ℕ}, n ≠ 0 → 8 * ↑n ^ 3 * (fe g n - fe g (2 * n)) ≤ η → ↑m ≤ n + k → fe g n - η / (4 * ↑n ^ 3) ≤ fe g ↑m
    --> hk : ↑m ≤ n + (k + 1)
    grw [← ih (by omega) ((fe_double hg hn h0 h1 H).trans (by nlinarith)) (by omega)]
    --> ⊢ fe g n - η / (4 * ↑n ^ 3) ≤ fe g (2 * n) - η / (4 * ↑(2 * n) ^ 3)
    push_cast; field_simp; /-> ⊢ (fe g n * 4 * ↑n ^ 3 - η) * 2 ^ 3 ≤ 4 * ↑n ^ 3 * fe g (2 * n) * 2 ^ 3 - η -/ linarith

structure Bulk (g e : ℝ) : Prop where
  one_le : ∀ {a b c}, a ≠ 0 → b ≠ 0 → c ≠ 0 → 1 ≤ ZZ g e a b c
  sq : ∀ {n η}, n ≠ 0 → 0 < η → η ≤ 1 / 2000 → cube g e n ≤ exp η → cube g e (2 * n) ≤ exp (3600 * η ^ 2)

theorem exists_bulk (hg : 0 ≤ g) {eb : ℝ} (hn : n ≠ 0) (h0 : 0 < η) (h1 : η ≤ 1 / 2000)
    (H : ∀ e ≥ eb, cube g e (2 * n) ≤ exp (3600 * η ^ 2) → cube g e n ≤ exp η ∧ eb + η / (4 * n ^ 3) ≤ e) :
    ∃ e ≥ eb, Bulk g e ∧ cube g e (2 * n) ≤ exp (3600 * η ^ 2) := by
  obtain ⟨H1, H2⟩ := H _ (le_max_right (fe g (2 * n)) _) (by grw [cube_eq hg (by omega), ← le_max_left]; /-> ⊢ rexp (8 * ↑(2 * n) ^ 3 * (fe g (2 * n) - fe g (2 * n))) ≤ rexp (3600 * η ^ 2) -/ simp [sq_nonneg])
  --> H1 : cube g (max (fe g (2 * n)) eb) n ≤ rexp η;  H2 : eb + η / (4 * ↑n ^ 3) ≤ max (fe g (2 * n)) eb
  have : 0 < η / (4 * n ^ 3) := by positivity
  rw [max_eq_left (by grind only [le_max_iff])] at H1 H2
  --> H1 : cube g (fe g (2 * n)) n ≤ rexp η;  H2 : eb + η / (4 * ↑n ^ 3) ≤ fe g (2 * n)
  rw [cube_eq hg hn, exp_le_exp] at H1
  --> H1 : 8 * ↑n ^ 3 * (fe g n - fe g (2 * n)) ≤ η
  have low := fe_lower hg hn h0 h1 H1
  --> low : ∀ (m : ℕ+), fe g n - η / (4 * ↑n ^ 3) ≤ fe g ↑m
  let e := ⨅ m : ℕ+, fe g m
  have le (m) (hm : 0 < m) : e ≤ fe g m := ciInf_le ⟨_, Set.forall_mem_range.2 low⟩ ⟨m, hm⟩
  have sq {n η} (hn : n ≠ 0) (h0 : 0 < η) (h1 : η ≤ 1 / 2000) (H : 8 * n ^ 3 * (fe g n - fe g (2 * n)) ≤ η) :
      cube g e (2 * n) ≤ exp (3600 * η ^ 2) := by
    have : _ ≤ e := le_ciInf (fe_lower hg (by omega) (by positivity) (by grw [h1]; norm_num) (fe_double hg hn h0 h1 H))
    --> this : fe g (2 * n) - 1800 * η ^ 2 / (4 * ↑(2 * n) ^ 3) ≤ e
    grw [cube_eq hg (by omega), ← this, exp_le_exp]; field_simp; /-> ⊢ 8 * (↑(2 * n) ^ 3 * fe g (2 * n) * 4 - (↑(2 * n) ^ 3 * fe g (2 * n) * 4 - 1800 * η ^ 2)) ≤ η ^ 2 * 4 * 3600 -/ linarith
  refine ⟨e, le_ciInf fun m => by linarith [low m, fe_anti hg hn (a := 2 * n) (by omega)], ⟨@fun a b c ha hb hc => ?_,
    fun hn h0 h1 H => sq hn h0 h1 ?_⟩, sq hn h0 h1 H1⟩
  --> a b c : ℕ;  ha : a ≠ 0;  hb : b ≠ 0;  hc : c ≠ 0  ⊢ 1 ≤ ZZ g e a b c
  · have : cube g e (a + b + c) ≤ _ := ZZ_mono hg (a := a) (b := b) (c := c) (u := log (ZZ g e a b c) / (a * b * c)) (by omega)
      (by rw [mul_div_cancel₀ _ (by positivity), exp_log (ZZ_pos hg)])
    --> this : cube g e (a + b + c) ≤ rexp (↑(a + b + c) * ↑(a + b + c) * ↑((a + b + c) * 8) * (log (ZZ g e a b c) / (↑a * ↑b * ↑c)))
    grw [cube_eq hg (by omega), exp_le_exp, ← le _ (by omega), sub_self, mul_zero] at this
    --> this : 0 ≤ ↑(a + b + c) * ↑(a + b + c) * ↑((a + b + c) * 8) * (log (ZZ g e a b c) / (↑a * ↑b * ↑c))
    rwa [mul_nonneg_iff_of_pos_left (by positivity), le_div_iff₀ (by positivity), zero_mul, log_nonneg_iff (ZZ_pos hg)] at this
  --> hn : n✝ ≠ 0;  h0 : 0 < η✝;  h1 : η✝ ≤ 1 / 2000;  H : cube g e n✝ ≤ rexp η✝
  --> ⊢ 8 * ↑n✝ ^ 3 * (fe g n✝ - fe g (2 * n✝)) ≤ η✝
  · grw [← le (2 * _) (by omega), ← exp_le_exp, ← cube_eq hg hn, H]

lemma IsDir.one_le {i j k : Fin 6} {z} (h : IsDir {i, j, k} z) (hl : a ≠ 0) (h0 : ∀ l, 0 ≤ z l)
    (h1 : ∀ l ≠ 0, 1 ≤ ZS ∅ ∅ (z l) ∧ ∀ S s, s ∉ S → ZS S ∅ (z l) ≤ 2 * ZS (insert s S) ∅ (z l)) : 1 ≤ ZS {i, j, k} ∅ (z a) := by
  by_contra! H
  --> H : ZS {i, j, k} ∅ (z a) < 1  ⊢ False
  obtain ⟨n, hn⟩ := exists_pow_lt_of_lt_one (x := 1 / 8) (by simp) H
  --> n : ℕ;  hn : ZS {i, j, k} ∅ (z a) ^ n < 1 / 8
  obtain _ | n := n; /-> hn : ZS {i, j, k} ∅ (z a) ^ 0 < 1 / 8 -/ · norm_num at hn
  --> hn : ZS {i, j, k} ∅ (z a) ^ (n + 1) < 1 / 8
  obtain ⟨h2, h3⟩ := h1 (a * (n + 1)) (by positivity)
  --> h2 : 1 ≤ ZS ∅ ∅ (z (a * (n + 1)))
  --> h3 : ∀ (S : Finset (Fin 6)), ∀ s ∉ S, ZS S ∅ (z (a * (n + 1))) ≤ 2 * ZS (insert s S) ∅ (z (a * (n + 1)))
  have this (S s) : ZS S ∅ (z (a * (n + 1))) ≤ 2 * ZS (insert s S) ∅ (z (a * (n + 1))) := by
    by_cases c : s ∈ S
    --> c : s ∈ S
    · simp [c, two_mul, ZS_nonneg (h0 _)]
    --> c : s ∉ S
    · exact h3 _ _ c
  grw [this _ k, this _ j, this _ i, insert_empty_eq, (h.ps le_rfl (by simp)).le_pow hl (by omega) le_rfl] at h2
  --> h2 : 1 ≤ 2 * (2 * (2 * ZS {i, j, k} ∅ (z a) ^ (n + 1)))
  linarith

lemma ZS_univ (z : Cls → ℝ) : ZS univ ∅ z = z 0 := by
  simp [ZS, ← funext_iff, filter_eq']; /-> ⊢ (z fun x => 0) = z 0 -/ rfl

lemma Bulk.rest (N : Bulk g e) (hg : 0 ≤ g) (ha : a ≠ 0) (hb : b ≠ 0) (hc : c ≠ 0) : 3 - 2 * ZZ g e a b c ≤ zz g e a b c 0 := by
  have z0 := zz_nonneg e hg
  --> z0 : ∀ (a b c : ℕ), 0 ≤ zz g e a b c
  have x := (dir_x hg e b c).one_le ha (z0 · _ _) fun l h => ⟨N.one_le h hb hc, zz_half hg h hb hc⟩
  --> x : 1 ≤ ZS {1, 2, 3} ∅ (zz g e a b c)
  have y := (dir_y hg e a c).one_le hb (z0 _ · _) fun l h => ⟨N.one_le ha h hc, zz_half hg ha h hc⟩
  --> y : 1 ≤ ZS {0, 2, 4} ∅ (zz g e a b c)
  have t := (dir_t g e a b).one_le hc (z0 _ _) fun l h => ⟨N.one_le ha hb h, zz_half hg ha hb h⟩
  --> t : 1 ≤ ZS {0, 1, 5} ∅ (zz g e a b c)
  have this (z : Cls → ℝ) (hz : 0 ≤ z) : ZS {1, 2, 3} ∅ z + ZS {0, 2, 4} ∅ z + ZS {0, 1, 5} ∅ z ≤ ZS univ ∅ z + ZS ∅ ∅ z + ZS ∅ ∅ z := by
    simp only [ZS, sum_filter, ← sum_add_distrib]
    --> ⊢ ∑ x, (((if ∀ s ∈ {1, 2, 3}, x s = 0 then sg (∑ s ∈ ∅, x s) * z x else 0) + if ∀ s ∈ {0, 2, 4}, x s = 0 then sg (∑ s ∈ ∅, x s) * z x else 0) + if ∀ s ∈ {0, 1, 5}, x s = 0 then sg (∑ s ∈ ∅, x s) * z x else 0) ≤ ∑ x, (((if ∀ s ∈ univ, x s = 0 then sg (∑ s ∈ ∅, x s) * z x else 0) + if ∀ s ∈ ∅, x s = 0 then sg (∑ s ∈ ∅, x s) * z x else 0) + if ∀ s ∈ ∅, x s = 0 then sg (∑ s ∈ ∅, x s) * z x else 0)
    refine sum_le_sum fun h _ => ?_
    --> h : Fin 6 → Z2;  x✝ : h ∈ univ
    --> ⊢ (((if ∀ s ∈ {1, 2, 3}, h s = 0 then sg (∑ s ∈ ∅, h s) * z h else 0) + if ∀ s ∈ {0, 2, 4}, h s = 0 then sg (∑ s ∈ ∅, h s) * z h else 0) + if ∀ s ∈ {0, 1, 5}, h s = 0 then sg (∑ s ∈ ∅, h s) * z h else 0) ≤ ((if ∀ s ∈ univ, h s = 0 then sg (∑ s ∈ ∅, h s) * z h else 0) + if ∀ s ∈ ∅, h s = 0 then sg (∑ s ∈ ∅, h s) * z h else 0) + if ∀ s ∈ ∅, h s = 0 then sg (∑ s ∈ ∅, h s) * z h else 0
    have : 0 ≤ z h := hz h
    simp [Fin.forall_fin_succ]; /-> ⊢ (((if h 1 = 0 ∧ h 2 = 0 ∧ h 3 = 0 then z h else 0) + if h 0 = 0 ∧ h 2 = 0 ∧ h 4 = 0 then z h else 0) + if h 0 = 0 ∧ h 1 = 0 ∧ h 5 = 0 then z h else 0) ≤ (if h 0 = 0 ∧ h 1 = 0 ∧ h 2 = 0 ∧ h 3 = 0 ∧ h 4 = 0 ∧ h 5 = 0 then z h else 0) + z h + z h -/ grind only
  unfold ZZ; /-> ⊢ 3 - 2 * ZS ∅ ∅ (zz g e a b c) ≤ zz g e a b c 0 -/ linarith [this _ (z0 a b c), ZS_univ (zz g e a b c)]

end Neel

end
end

section -- Q2.Limit

/-! The matrix element `mu` of the spin between the two vacua hardly depends on the size. -/
noncomputable section
open Matrix Finset Filter Topology Real
namespace Neel
variable {g e ε : ℝ} {a b c l m t : ℕ}

/-- flip character, and the two parity twists -/
abbrev Chr := Z2 × Z2 × Z2

structure Near (ε : ℝ) (u : Chr → ℝ) (x : ℝ) : Prop where
  sum : ∑ k, u k = 8 * x
  abs : ∀ k, |u k - x| ≤ ε

lemma abs_sum_chr {u : Chr → ℝ} (h : ∀ k, |u k| ≤ ε) : |∑ k, u k| ≤ 8 * ε := by
  grw [abs_sum_le_sum_abs, sum_le_sum fun k _ => h k]; /-> ⊢ ∑ i, ε ≤ 8 * ε -/ simp

lemma Near.mul {u v x y} (h : Near ε u x) (h' : Near ε v y) : |∑ k, u k * v k - 8 * (x * y)| ≤ 8 * (ε * ε) := by
  refine le_of_eq_of_le ?_ (abs_sum_chr fun k => norm_mul_le_of_le (a₁ := u k - x) (h.abs k) (h'.abs k))
  --> ⊢ |∑ k, u k * v k - 8 * (x * y)| = |∑ k, (u k - x) * (v k - y)|
  simp [mul_sub, sub_mul, ← Finset.mul_sum, ← Finset.sum_mul, h.sum, h'.sum, mul_assoc, mul_left_comm]

lemma sect_near {y z : Cls → ℝ} (h : ∀ h, |y h| ≤ z h) {B k} (hk : ∀ s ∈ B, 0 = k s) : |sect B k y - y 0| ≤ ZS ∅ ∅ z - z 0 := by
  simp only [sect, ZS, sum_filter, ← sum_erase_add _ _ (mem_univ (0 : Cls)), Pi.zero_apply, eq_true hk]
  --> ⊢ |((∑ x ∈ univ.erase 0, if ∀ s ∈ B, x s = k s then sg (∑ s ∈ Bᶜ, k s * x s) * y x else 0) + if True then sg (∑ x ∈ Bᶜ, k x * 0) * y 0 else 0) - y 0| ≤ ((∑ x ∈ univ.erase 0, if ∀ s ∈ ∅, x s = 0 then sg (∑ s ∈ ∅, x s) * z x else 0) + if ∀ s ∈ ∅, True then sg (∑ x ∈ ∅, 0) * z 0 else 0) - z 0
  simp only [mul_zero, sum_const_zero, sg_zero, one_mul, implies_true, if_true, add_sub_cancel_right]
  --> ⊢ |∑ x ∈ univ.erase 0, …| ≤ ∑ x ∈ univ.erase 0, …
  refine (abs_sum_le_sum_abs _ _).trans (sum_le_sum fun x _ => le_trans (b := |y x|) ?_ (by simpa using h x))
  --> x : Cls;  x✝ : x ∈ univ.erase 0
  --> ⊢ |if ∀ s ∈ B, x s = k s then sg (∑ s ∈ Bᶜ, k s * x s) * y x else 0| ≤ |y x|
  split_ifs <;> simp

structure Good (g e ε : ℝ) (a b c : ℕ) : Prop where
  one : |zz g e a b c 0 - 1| ≤ ε ^ 2
  rest : ZZ g e a b c - zz g e a b c 0 ≤ ε

def sectX (z : Cls → ℝ) (k : Chr) := sect {1, 2, 3} ![k.1, 0, 0, 0, k.2.1, k.2.2] z
def sectT (z : Cls → ℝ) (k : Chr) := sect {0, 1, 5} ![0, 0, k.1, k.2.1, k.2.2, 0] z

lemma sum_sectX (z) : ∑ k, sectX z k = 8 * z 0 := by
  simp only [sectX, sect_x, show (0 : Cls) = ![0, 0, 0, 0, 0, 0] by decide]; dsimp only [Matrix.cons_val]
  --> ⊢ ∑ k, ∑ x, ∑ y, ∑ w, sg (k.1 * x + (k.2.1 * y + k.2.2 * w)) * z ![x, 0, 0, 0, y, w] = 8 * z ![0, 0, 0, 0, 0, 0]
  simp only [↓Fintype.sum_prod_type, ↓sum_z2, mul_zero, mul_one, sg_add, sg_zero, sg_one]; ring

lemma sum_sectT (z) : ∑ k, sectT z k = 8 * z 0 := by
  have := sum_sectX fun h => z ![h 1, h 2, h 0, h 4, h 5, h 3]
  --> this : ∑ k, sectX (fun h => z ![h 1, h 2, h 0, h 4, h 5, h 3]) k = 8 * z ![0 1, 0 2, 0 0, 0 4, 0 5, 0 3]
  simp only [sectX, sect_x, sectT, sect_t, show (0 : Cls) = ![0, 0, 0, 0, 0, 0] by decide] at this ⊢
  --> ⊢ ∑ k, ∑ x, ∑ y, ∑ w, sg (![0, 0, k.1, k.2.1, k.2.2, 0] 2 * x + (![0, 0, k.1, k.2.1, k.2.2, 0] 3 * y + ![0, 0, k.1, k.2.1, k.2.2, 0] 4 * w)) * z ![![0, 0, k.1, k.2.1, k.2.2, 0] 0, ![0, 0, k.1, k.2.1, k.2.2, 0] 1, x, y, w, ![0, 0, k.1, k.2.1, k.2.2, 0] 5] = 8 * z ![0, 0, 0, 0, 0, 0]
  exact this

lemma Good.x (G : Good g e ε a b c) (hg : 0 ≤ g) (φ φ') : Near ε (sectX (zo g e φ φ' a b c)) (zo g e φ φ' a b c 0) :=
  ⟨sum_sectX _, fun _ => (sect_near (zo_abs e hg φ φ' a b c) (by simp)).trans G.rest⟩

lemma Good.time (G : Good g e ε a b c) (hg : 0 ≤ g) (φ φ') : Near ε (sectT (zo g e φ φ' a b c)) (zo g e φ φ' a b c 0) :=
  ⟨sum_sectT _, fun _ => (sect_near (zo_abs e hg φ φ' a b c) (by simp)).trans G.rest⟩

lemma zo_swap0 (g e φ φ' a b c) : zo g e φ φ' a b c 0 = zo g e (φ ∘ .swap) (φ' ∘ .swap) b a c 0 := by
  rw [zo_swap, show hswap 0 = 0 by decide]

lemma step_x (hg : 0 ≤ g) {φ φ'} (hφ : Loc φ) (hφ' : Loc φ') (hl : 1 ≤ l) (hm : l < m) (h0 : 0 ≤ ε) (h1 : ε ≤ 1e-3)
    (G : ∀ a ∈ [l, l + 1, 2 * l, m], Good g e ε a b c) : |zo g e φ φ' m b c 0 - zo g e φ φ' (l + 1) b c 0| ≤ 13 * ε ^ 2 := by
  simp only [List.forall_mem_cons] at G
  --> G : Good g e ε l b c ∧ Good g e ε (l + 1) b c ∧ Good g e ε (2 * l) b c ∧ Good g e ε m b c ∧ ∀ x ∈ [], Good g e ε x b c
  obtain ⟨A, B, C, D, -⟩ := G
  --> A : Good g e ε l b c;  B : Good g e ε (l + 1) b c;  C : Good g e ε (2 * l) b c;  D : Good g e ε m b c
  have h2 : ε ^ 2 ≤ 1e-6 := by grw [h1]; /-> ⊢ 1e-3 ^ 2 ≤ 1e-6 -/ norm_num
  have I (k : Chr) := insertion_x e hg hφ hφ' b c ![k.1, 0, 0, 0, k.2.1, k.2.2] hl hm (W := 2.1) (by norm_num)
    (by have := D.rest; unfold ZZ at this; /-> k : Chr;  this : ZS ∅ ∅ (zz g e m b c) - zz g e m b c 0 ≤ ε  ⊢ 2 * ZS ∅ ∅ (zz g e m b c) < 2.1 -/ linarith [le_of_abs_le D.one])
  --> I : ∀ (k : Chr), have D := fun a => sect {1, 2, 3} ![k.1, 0, 0, 0, k.2.1, k.2.2] (zo g e φ φ' a b c); have E := fun a => sect {1, 2, 3} ![k.1, 0, 0, 0, k.2.1, k.2.2] (zz g e a b c); |D m * E (l + 1) - D (l + 1) * E m| ≤ 2.1 * (E l ^ 2 - E (2 * l))
  replace I := (abs_sum_le_sum_abs _ univ).trans (sum_le_sum fun k _ => I k)
  simp only [← sectX.eq_1, ← Finset.mul_sum, sum_sub_distrib, sq, (C.x hg 0 0).sum] at I
  --> I : |∑ x, sectX (zo g e φ φ' m b c) x * sectX (zz g e (l + 1) b c) x - ∑ x, sectX (zo g e φ φ' (l + 1) b c) x * sectX (zz g e m b c) x| ≤ 2.1 * (∑ x, sectX (zz g e l b c) x * sectX (zz g e l b c) x - 8 * zo g e 0 0 (2 * l) b c 0)
  have p1 := (D.x hg φ φ').mul (B.x hg 0 0)
  --> p1 : |∑ k, sectX (zo g e φ φ' m b c) k * sectX (zo g e 0 0 (l + 1) b c) k - 8 * (zo g e φ φ' m b c 0 * zo g e 0 0 (l + 1) b c 0)| ≤ 8 * (ε * ε)
  have p2 := (B.x hg φ φ').mul (D.x hg 0 0)
  --> p2 : |∑ k, sectX (zo g e φ φ' (l + 1) b c) k * sectX (zo g e 0 0 m b c) k - 8 * (zo g e φ φ' (l + 1) b c 0 * zo g e 0 0 m b c 0)| ≤ 8 * (ε * ε)
  have p3 := (A.x hg 0 0).mul (A.x hg 0 0)
  --> p3 : |∑ k, sectX (zo g e 0 0 l b c) k * sectX (zo g e 0 0 l b c) k - 8 * (zo g e 0 0 l b c 0 * zo g e 0 0 l b c 0)| ≤ 8 * (ε * ε)
  have q {a a'} (G : Good g e ε a b c) (G' : Good g e ε a' b c) (φ φ') : |zo g e φ φ' a b c 0 * (zz g e a' b c 0 - 1)| ≤ 1.1 * ε ^ 2 :=
    norm_mul_le_of_le (α := ℝ) ((zo_abs e hg ..).trans (by linarith [le_of_abs_le G.one])) G'.one
  have q1 := q D B φ φ'; have q2 := q B D φ φ'; have q3 := q A A 0 0; have q4 := A.one; have q5 := C.one
  --> q1 : |zo g e φ φ' m b c 0 * (zz g e (l + 1) b c 0 - 1)| ≤ 1.1 * ε ^ 2
  --> q2 : |zo g e φ φ' (l + 1) b c 0 * (zz g e m b c 0 - 1)| ≤ 1.1 * ε ^ 2
  --> q3 : |zo g e 0 0 l b c 0 * (zz g e l b c 0 - 1)| ≤ 1.1 * ε ^ 2;  q4 : |zz g e l b c 0 - 1| ≤ ε ^ 2
  --> q5 : |zz g e (2 * l) b c 0 - 1| ≤ ε ^ 2
  simp only [abs_le, zz] at I p1 p2 p3 q1 q2 q3 q4 q5 ⊢
  --> p1 : -(8 * (ε * ε)) ≤ … ∧ ∑ k, sectX (zo g e φ φ' m b c) k * sectX (zo g e 0 0 (l + 1) b c) k - 8 * (zo g e φ φ' m b c 0 * zo g e 0 0 (l + 1) b c 0) ≤ 8 * (ε * ε)
  --> p2 : -(8 * (ε * ε)) ≤ … ∧ ∑ k, sectX (zo g e φ φ' (l + 1) b c) k * sectX (zo g e 0 0 m b c) k - 8 * (zo g e φ φ' (l + 1) b c 0 * zo g e 0 0 m b c 0) ≤ 8 * (ε * ε)
  --> p3 : -(8 * (ε * ε)) ≤ … ∧ ∑ k, sectX (zo g e 0 0 l b c) k * sectX (zo g e 0 0 l b c) k - 8 * (zo g e 0 0 l b c 0 * zo g e 0 0 l b c 0) ≤ 8 * (ε * ε)
  --> q1 : -(1.1 * ε ^ 2) ≤ zo g e φ φ' m b c 0 * (zo g e 0 0 (l + 1) b c 0 - 1) ∧ zo g e φ φ' m b c 0 * (zo g e 0 0 (l + 1) b c 0 - 1) ≤ 1.1 * ε ^ 2
  --> q2 : -(1.1 * ε ^ 2) ≤ zo g e φ φ' (l + 1) b c 0 * (zo g e 0 0 m b c 0 - 1) ∧ zo g e φ φ' (l + 1) b c 0 * (zo g e 0 0 m b c 0 - 1) ≤ 1.1 * ε ^ 2
  --> q3 : -(1.1 * ε ^ 2) ≤ zo g e 0 0 l b c 0 * (zo g e 0 0 l b c 0 - 1) ∧ zo g e 0 0 l b c 0 * (zo g e 0 0 l b c 0 - 1) ≤ 1.1 * ε ^ 2
  --> q4 : -ε ^ 2 ≤ zo g e 0 0 l b c 0 - 1 ∧ zo g e 0 0 l b c 0 - 1 ≤ ε ^ 2
  --> q5 : -ε ^ 2 ≤ zo g e 0 0 (2 * l) b c 0 - 1 ∧ zo g e 0 0 (2 * l) b c 0 - 1 ≤ ε ^ 2
  --> ⊢ -(13 * ε ^ 2) ≤ … ∧ zo g e φ φ' m b c 0 - zo g e φ φ' (l + 1) b c 0 ≤ 13 * ε ^ 2
  constructor <;> linarith

def pt4 (p : Fin 2 × Fin 2) : ℕ × ℕ → Z2 := fun q => if q.1 = p.1 ∧ q.2 = p.2 then 1 else 0
lemma pt4_loc (p) : Loc (pt4 p) := fun _ _ _ => if_neg (by grind only)

def c0 (g e : ℝ) (a b c : ℕ) := (∑ p, ∑ q, zo g e (pt4 p) (pt4 q) a b c 0) / 16

lemma c0_swap : c0 g e a b c = c0 g e b a c := by
  refine congr($(Fintype.sum_equiv (.prodComm ..) _ _ fun p => Fintype.sum_equiv (.prodComm ..) _ _ fun q => ?_) / 16)
  --> p q : Fin 2 × Fin 2
  --> ⊢ zo g e (pt4 p) (pt4 q) a b c 0 = zo g e (pt4 ((Equiv.prodComm (Fin 2) (Fin 2)) p)) (pt4 ((Equiv.prodComm (Fin 2) (Fin 2)) q)) b a c 0
  rw [zo_swap0]; /-> ⊢ zo g e (pt4 p ∘ Prod.swap) (pt4 q ∘ Prod.swap) b a c 0 = … -/ congr <;> ext <;> exact if_congr and_comm rfl rfl

lemma avg16 {u v : Fin 2 × Fin 2 → Fin 2 × Fin 2 → ℝ} (h : ∀ p q, |u p q - v p q| ≤ ε) :
    |(∑ p, ∑ q, u p q) / 16 - (∑ p, ∑ q, v p q) / 16| ≤ ε := by
  grw [← sub_div, ← sum_product', ← sum_product', ← sum_sub_distrib, abs_div, abs_sum_le_sum_abs, sum_le_sum fun _ _ => h ..]
  --> ⊢ (∑ i ∈ univ ×ˢ univ, ε) / |16| ≤ ε
  simp

def sbar (σ : Cfg (Site a b)) : ℝ := (∑ p : Fin 2 × Fin 2, sg (σ (p.1.1, p.2.1))) / 4

lemma sbar_sq (σ : Cfg (Site a b)) : sbar σ ^ 2 ≤ 1 := by
  grw [sq_le_one_iff_abs_le_one, sbar, abs_div, abs_sum_le_sum_abs]; /-> ⊢ (∑ i, |sg (σ (↑↑i.1, ↑↑i.2))|) / |4| ≤ 1 -/ simp

lemma loc_pt4 (p) (σ : Cfg (Site (sz a) (sz b))) : loc (pt4 p) ⬝ᵥ σ = σ (p.1.1, p.2.1) := by
  have this {a} (x : ZMod (sz a)) (i : Fin 2) : x.val = i ↔ x = i.1 := by
    rw [← zmod_cast_inj x.val_lt (by simp only [sz]; omega), ZMod.natCast_zmod_val]
  simp [dotProduct, loc, pt4, this, Fintype.sum_prod_type, ite_and]

lemma odd_mem {d v : Cfg (Site (sz a) (sz b)) → ℝ} (hd : ∀ σ, d (cfl 1 σ) = -d σ) {χ w} (h : v ∈ fix (proj cfl cpar χ w)) :
    d * v ∈ fix (proj cfl cpar (χ + 1) w) := by
  rw [(site_tw a b).mem] at h ⊢
  --> h : (∀ (x : Cfg (Site (sz a) (sz b))), cpar x ≠ w → v x = 0) ∧ ∀ (x : Cfg (Site (sz a) (sz b))), v (cfl 1 x) = sg χ * v x
  --> ⊢ (∀ (x : Cfg (Site (sz a) (sz b))), cpar x ≠ w → (d * v) x = 0) ∧ ∀ (x : Cfg (Site (sz a) (sz b))), (d * v) (cfl 1 x) = sg (χ + 1) * (d * v) x
  simp +contextual [h.1, h.2, hd, sg_add, mul_left_comm]

abbrev spec0 (g : ℝ) (a : ℕ) (χ : Z2) (p : Z2 × Z2) := spec g a a 0 0 χ p.1 p.2 0

def mu (g : ℝ) (a : ℕ) (p : Z2 × Z2) : ℝ := (spec0 g a 1 p).v 0 ⬝ᵥ (sbar * (spec0 g a 0 p).v 0)
def mu2 (g : ℝ) (a : ℕ) : ℝ := (∑ p, mu g a p ^ 2) / 4

lemma dot_diag {X : Type*} [Fintype X] (d x y : X → ℝ) : x ⬝ᵥ (d * y) = y ⬝ᵥ (d * x) :=
  sum_congr rfl fun _ _ => by simp only [Pi.mul_apply]; /-> ⊢ x x✝¹ * (d x✝¹ * y x✝¹) = y x✝¹ * (d x✝¹ * x x✝¹) -/ ring

lemma sectT_zo (k : Chr) : (∑ p, ∑ q, sectT (zo g e (pt4 p) (pt4 q) a a (2 * t)) k) / 16 =
    ∑ i, ∑ j, bw e a a ((spec0 g a k.1 k.2).E i) ^ t * bw e a a ((spec0 g a (k.1 + 1) k.2).E j) ^ t *
      ((spec0 g a (k.1 + 1) k.2).v j ⬝ᵥ (sbar * (spec0 g a k.1 k.2).v i)) ^ 2 := by
  generalize spec0 g a k.1 k.2 = s, spec0 g a (k.1 + 1) k.2 = s'
  --> s : Spec (KK (sz a) (sz a) g 0 0 k.2.1 k.2.2) (fix (proj cfl cpar k.1 0))
  --> s' : Spec (KK (sz a) (sz a) g 0 0 k.2.1 k.2.2) (fix (proj cfl cpar (k.1 + 1) 0))
  --> ⊢ … = ∑ i, ∑ j, bw e a a (s.E i) ^ t * bw e a a (s'.E j) ^ t * (s'.v j ⬝ᵥ (sbar * s.v i)) ^ 2
  set A := heat (KK (sz a) (sz a) g 0 0 k.2.1 k.2.2) (t / 4)
  let D (p : Fin 2 × Fin 2) : Op (sz a) (sz a) := sperm id (· (p.1.1, p.2.1))
  have h1 (p q f x) : ZT (sz a) (sz a) g ((2 * t : ℕ) / 8) (pt4 p) (pt4 q) 0 0 f k.2.1 k.2.2 x =
      (twm cfl cpar f x * (A * (D q * A) * D p)).trace := by
    rw [← mul_assoc, ← mul_assoc, trace_mul_cycle, show ((2 * t : ℕ) / 8 : ℝ) = t / 4 by push_cast; /-> ⊢ 2 * ↑t / 8 = ↑t / 4 -/ ring]
    --> ⊢ ZT (sz a) (sz a) g (↑t / 4) (pt4 p) (pt4 q) 0 0 f k.2.1 k.2.2 x = (D p * (twm cfl cpar f x * A) * (D q * A)).trace
    exact sum_congr rfl fun σ _ => sum_congr rfl fun τ _ => by simp only [twm, D, sperm_mul, sg_add, loc_pt4, A, id]; ring
  have h2 (v) : (∑ p, D p) *ᵥ v = (4 : ℝ) • (sbar * v) := by
    ext σ; simp [sum_mulVec, D, sbar, ← Finset.sum_mul]; /-> σ : Cfg (Site (sz a) (sz a))  ⊢ (∑ i, sg (σ (↑↑i.1, ↑↑i.2))) * v σ = 4 * ((∑ i, sg (σ (↑↑i.1, ↑↑i.2))) / 4 * v σ) -/ ring
  simp only [sectT, zo, sect_smul, sect_cw_t, Matrix.cons_val, h1, ← trace_proj]
  --> ⊢ (∑ x, ∑ q, rexp (-e) ^ (a * a * (2 * t)) * (proj cfl cpar k.1 0 * (A * (D q * A) * D x)).trace) / 16 = …
  simp only [← trace_sum, ← Finset.mul_sum, ← Finset.sum_mul]
  --> ⊢ rexp (-e) ^ (a * a * (2 * t)) * (proj cfl cpar k.1 0 * (A * ((∑ i, D i) * A) * ∑ i, D i)).trace / 16 = …
  rw [s.trace ((site_tw a a).isProj ..), Finset.mul_sum, sum_div]
  --> ⊢ ∑ i, rexp (-e) ^ (a * a * (2 * t)) * s.v i ⬝ᵥ (A * ((∑ i, D i) * A) * ∑ i, D i) *ᵥ s.v i / 16 = …
  refine sum_congr rfl fun i _ => ?_
  --> i : Fin s.n;  x✝ : i ∈ univ
  --> ⊢ rexp (-e) ^ (a * a * (2 * t)) * s.v i ⬝ᵥ (A * ((∑ i, D i) * A) * ∑ i, D i) *ᵥ s.v i / 16 = ∑ j, bw e a a (s.E i) ^ t * bw e a a (s'.E j) ^ t * (s'.v j ⬝ᵥ (sbar * s.v i)) ^ 2
  simp only [← mulVec_mulVec, h2, mulVec_smul, dotProduct_smul, mul_smul_comm]
  --> ⊢ 4 • 4 • (rexp (-e) ^ (a * a * (2 * t)) * s.v i ⬝ᵥ A *ᵥ (sbar * A *ᵥ (sbar * s.v i))) / 16 = …
  rw [← (heat_symm ..).dot, heat_eig KK_symm (s.eig i), smul_dotProduct, dot_diag, dotProduct_comm,
    s'.quad (odd_mem (by simp [sbar, cfl, sg_add, neg_div]) (s.mem i)) fun j => heat_eig KK_symm (s'.eig j) _]
  --> ⊢ 4 • 4 • (rexp (-e) ^ (a * a * (2 * t)) * rexp (↑t / 4 * s.E i) • ∑ k_1, rexp (↑t / 4 * s'.E k_1) * (s'.v k_1 ⬝ᵥ (sbar * s.v i)) ^ 2) / 16 = …
  simp only [smul_eq_mul, Finset.mul_sum, sum_div, ← bw_pow]
  --> ⊢ ∑ i_1, 4 * (4 * (rexp (-e) ^ (a * a * (2 * t)) * (rexp (↑t / 4 * s.E i) * (rexp (↑t / 4 * s'.E i_1) * (s'.v i_1 ⬝ᵥ (sbar * s.v i)) ^ 2)))) / 16 = ∑ x, rexp (-e) ^ (a * a * t) * rexp (↑t / 4 * s.E i) * (rexp (-e) ^ (a * a * t) * rexp (↑t / 4 * s'.E x)) * (s'.v x ⬝ᵥ (sbar * s.v i)) ^ 2
  exact sum_congr rfl fun j _ => by ring

lemma sectT_zz (k : Chr) : sectT (zz g e a a t) k = ∑ i, bw e a a ((spec0 g a k.1 k.2).E i) ^ t := sect_time _

def topw (g e : ℝ) (a t : ℕ) (k : Chr) := bw e a a ((spec0 g a k.1 k.2).E 0) ^ t

lemma topw_le (g e a t k) : topw g e a t k ≤ sectT (zz g e a a t) k :=
  (single_le_sum (fun _ _ => pow_nonneg (bw_pos ..).le t) (mem_univ 0)).trans (sectT_zz k).ge

section
variable (hg : 0 ≤ g) (h0 : 0 ≤ ε) (h1 : ε ≤ 1e-3) (G : Good g e ε a a t) (G' : Good g e ε a a (2 * t))
include hg h0 h1 G

lemma Good.sect (k) : |sectT (zz g e a a t) k - 1| ≤ 1.001 * ε := by
  grw [abs_sub_le _ (zz g e a a t 0), G.one, (G.time hg 0 0).abs]; /-> ⊢ ε + ε ^ 2 ≤ 1.001 * ε -/ nlinarith

include G'
lemma Good.excited : ∑ k, (sectT (zz g e a a t) k - topw g e a t k) ≤ 33 * ε ^ 2 := by
  have this (k) (_ : k ∈ univ) : 0.99 * (sectT (zz g e a a t) k - topw g e a t k) ≤
      sectT (zz g e a a t) k * sectT (zz g e a a t) k - sectT (zz g e a a (2 * t)) k := by
    have : sectT (zz g e a a (2 * t)) k ≤ topw g e a t k * sectT (zz g e a a t) k := by
      simp only [sectT_zz, topw, Finset.mul_sum, two_mul t, pow_add, bw]
      --> ⊢ ∑ i, rexp ((spec0 g a k.1 k.2).E i / 4 - ↑a * ↑a * e) ^ t * rexp ((spec0 g a k.1 k.2).E i / 4 - ↑a * ↑a * e) ^ t ≤ ∑ i, rexp ((spec0 g a k.1 k.2).E 0 / 4 - ↑a * ↑a * e) ^ t * rexp ((spec0 g a k.1 k.2).E i / 4 - ↑a * ↑a * e) ^ t
      gcongr; /-> i : Fin (spec0 g a k.1 k.2).n;  a✝ : i ∈ univ  ⊢ (spec0 g a k.1 k.2).E i ≤ (spec0 g a k.1 k.2).E 0 -/ exact Spec.anti _ (Fin.zero_le _)
    nlinarith [topw_le g e a t k, neg_le_of_abs_le (G.sect hg h0 h1 k)]
  have := sum_le_sum this
  --> this : ∑ i, 0.99 * (sectT (zz g e a a t) i - topw g e a t i) ≤ ∑ i, (sectT (zz g e a a t) i * sectT (zz g e a a t) i - sectT (zz g e a a (2 * t)) i)
  rw [← Finset.mul_sum, sum_sub_distrib (g := sectT _), (G'.time hg 0 0).sum] at this
  --> this : 0.99 * ∑ i, … ≤ ∑ x, sectT (zz g e a a t) x * sectT (zz g e a a t) x - 8 * zo g e 0 0 a a (2 * t) 0
  have p := le_of_abs_le ((G.time hg 0 0).mul (G.time hg 0 0))
  --> p : ∑ k, sectT (zo g e 0 0 a a t) k * sectT (zo g e 0 0 a a t) k - 8 * (zo g e 0 0 a a t 0 * zo g e 0 0 a a t 0) ≤ 8 * (ε * ε)
  have q : (zz g e a a t 0 - 1) ^ 2 ≤ 1e-3 ^ 2 * ε ^ 2 := by grw [← h1, ← sq_abs, G.one, sq]
  linarith [le_of_abs_le G.one, neg_le_of_abs_le G'.one, sq_nonneg ε]

lemma Good.link : (∀ p, |mu g a p ^ 2 - c0 g e a a (2 * t)| ≤ 3.1 * ε) ∧ |mu2 g a - c0 g e a a (2 * t)| ≤ 18 * ε ^ 2 := by
  have N : Near ε (fun k => (∑ p, ∑ q, sectT (zo g e (pt4 p) (pt4 q) a a (2 * t)) k) / 16) (c0 g e a a (2 * t)) :=
    ⟨by simp only [← sum_div, sum_comm (γ := Chr), sum_sectT, ← Finset.mul_sum, c0, mul_div], fun k => avg16 fun _ _ => (G'.time hg ..).abs k⟩
  have m1 (χ χ' p i j) : ((spec0 g a χ p).v j ⬝ᵥ (sbar * (spec0 g a χ' p).v i)) ^ 2 ≤ 1 := by
    grw [dot_sq_le, Spec.orth, if_pos rfl, one_mul, ← ((spec0 g a χ' p).orth i i).trans (if_pos rfl)]
    --> ⊢ (sbar * (spec0 g a χ' p).v i) ⬝ᵥ (sbar * (spec0 g a χ' p).v i) ≤ (spec0 g a χ' p).v i ⬝ᵥ (spec0 g a χ' p).v i
    exact sum_le_sum fun σ _ => by simp only [Pi.mul_apply]; /-> σ : Cfg (Site (sz a) (sz a));  x✝ : σ ∈ univ  ⊢ sbar σ * (spec0 g a χ' p).v i σ * (sbar σ * (spec0 g a χ' p).v i σ) ≤ (spec0 g a χ' p).v i σ * (spec0 g a χ' p).v i σ -/ nlinarith only [sbar_sq σ, sq_nonneg ((spec0 g a χ' p).v i σ)]
  have ex := G.excited hg h0 h1 G'
  --> ex : ∑ k, (sectT (zz g e a a t) k - topw g e a t k) ≤ 33 * ε ^ 2
  have hE := G.sect hg h0 h1
  --> hE : ∀ (k : Chr), |sectT (zz g e a a t) k - 1| ≤ 1.001 * ε
  have hx := topw_le g e a t
  --> hx : ∀ (k : Chr), topw g e a t k ≤ sectT (zz g e a a t) k
  have sE := sum_sectT (zz g e a a t)
  --> sE : ∑ k, sectT (zz g e a a t) k = 8 * zz g e a a t 0
  generalize hC : (fun k => (∑ p, ∑ q, sectT (zo g e (pt4 p) (pt4 q) a a (2 * t)) k) / 16) = C at N
  --> C : Chr → ℝ;  hC : (fun k => (∑ p, ∑ q, sectT (zo g e (pt4 p) (pt4 q) a a (2 * t)) k) / 16) = C
  --> N : Near ε C (c0 g e a a (2 * t))
  have key (k : Chr) : |sectT (zz g e a a t) k * sectT (zz g e a a t) (k.1 + 1, k.2) * mu g a k.2 ^ 2 - C k| ≤
      sectT (zz g e a a t) k * sectT (zz g e a a t) (k.1 + 1, k.2) - topw g e a t k * topw g e a t (k.1 + 1, k.2) := by
    simp only [← hC, sectT_zo, sectT_zz, sum_mul_sum, topw]
    simp only [← Fintype.sum_prod_type']
    rw [Finset.sum_mul, ← sum_sub_distrib, ← sum_erase (a := (0, 0)) (univ : Finset (Fin (spec0 g a k.1 k.2).n × Fin (spec0 g a (k.1 + 1) k.2).n)),
      ← sum_erase_add _ _ (mem_univ (0, 0)), add_sub_cancel_right]
    · refine (abs_sum_le_sum_abs _ _).trans (sum_le_sum fun i _ => ?_)
      --> i : Fin (spec0 g a k.1 k.2).n × Fin (spec0 g a (k.1 + 1) k.2).n;  x✝ : i ∈ univ.erase (0, 0)
      --> ⊢ |bw e a a ((spec0 g a k.1 k.2).E i.1) ^ t * bw e a a ((spec0 g a (k.1 + 1) k.2).E i.2) ^ t * mu g a k.2 ^ 2 - bw e a a ((spec0 g a k.1 k.2).E i.1) ^ t * bw e a a ((spec0 g a (k.1 + 1) k.2).E i.2) ^ t * ((spec0 g a (k.1 + 1) k.2).v i.2 ⬝ᵥ (sbar * (spec0 g a k.1 k.2).v i.1)) ^ 2| ≤ bw e a a ((spec0 g a k.1 k.2).E i.1) ^ t * bw e a a ((spec0 g a (k.1 + 1) k.2).E i.2) ^ t
      grw [← mul_sub, abs_mul, mu, abs_sub_le_of_nonneg_of_le (sq_nonneg _) (m1 ..) (sq_nonneg _) (m1 ..)]
      --> ⊢ |bw e a a ((spec0 g a k.1 k.2).E i.1) ^ t * bw e a a ((spec0 g a (k.1 + 1) k.2).E i.2) ^ t| * 1 ≤ bw e a a ((spec0 g a k.1 k.2).E i.1) ^ t * bw e a a ((spec0 g a (k.1 + 1) k.2).E i.2) ^ t
      simp [bw]
    --> ⊢ bw e a a ((spec0 g a k.1 k.2).E (0, 0).1) ^ t * bw e a a ((spec0 g a (k.1 + 1) k.2).E (0, 0).2) ^ t * mu g a k.2 ^ 2 - bw e a a ((spec0 g a k.1 k.2).E (0, 0).1) ^ t * bw e a a ((spec0 g a (k.1 + 1) k.2).E (0, 0).2) ^ t * ((spec0 g a (k.1 + 1) k.2).v (0, 0).2 ⬝ᵥ (sbar * (spec0 g a k.1 k.2).v (0, 0).1)) ^ 2 = 0
    · obtain ⟨χ, p⟩ := k
      --> χ : Z2;  p : Z2 × Z2
      --> ⊢ bw e a a ((spec0 g a (χ, p).1 (χ, p).2).E (0, 0).1) ^ t * bw e a a ((spec0 g a ((χ, p).1 + 1) (χ, p).2).E (0, 0).2) ^ t * mu g a (χ, p).2 ^ 2 - bw e a a ((spec0 g a (χ, p).1 (χ, p).2).E (0, 0).1) ^ t * bw e a a ((spec0 g a ((χ, p).1 + 1) (χ, p).2).E (0, 0).2) ^ t * ((spec0 g a ((χ, p).1 + 1) (χ, p).2).v (0, 0).2 ⬝ᵥ (sbar * (spec0 g a (χ, p).1 (χ, p).2).v (0, 0).1)) ^ 2 = 0
      rw [sub_eq_zero, mu]
      --> ⊢ … * ((spec0 g a 1 (χ, p).2).v 0 ⬝ᵥ (sbar * (spec0 g a 0 (χ, p).2).v 0)) ^ 2 = …
      rcases z2_cases χ with rfl | rfl
      · rfl
      · rw [dot_diag]; rfl
  replace m1 (p) : |mu g a p ^ 2| ≤ 1 := (abs_sq _).trans_le (m1 ..)
  clear hC
  generalize sectT (zz g e a a t) = E, topw g e a t = x, c0 g e a a (2 * t) = c at *
  --> E x : Chr → ℝ;  c : ℝ;  ex : ∑ k, (E k - x k) ≤ 33 * ε ^ 2;  hE : ∀ (k : Chr), |E k - 1| ≤ 1.001 * ε
  --> hx : ∀ (k : Chr), x k ≤ E k;  sE : ∑ k, E k = 8 * zz g e a a t 0;  N : Near ε C c
  --> key : ∀ (k : Chr), |E k * E (k.1 + 1, k.2) * mu g a k.2 ^ 2 - C k| ≤ E k * E (k.1 + 1, k.2) - x k * x (k.1 + 1, k.2)
  --> ⊢ (∀ (p : Z2 × Z2), |mu g a p ^ 2 - c| ≤ 3.1 * ε) ∧ |mu2 g a - c| ≤ 18 * ε ^ 2
  have hE' (k) : E k ≤ 1.002 := by linarith [le_of_abs_le (hE k)]
  have e2 : ε ^ 2 ≤ 1e-3 * ε := by nlinarith only [h0, h1]
  replace key (k : Chr) : |(E k + E (k.1 + 1, k.2) - 1) * mu g a k.2 ^ 2 - C k| ≤
      1.002 * (E k - x k + (E (k.1 + 1, k.2) - x (k.1 + 1, k.2))) + (1.001 * ε) ^ 2 := by
    have p := key k
    --> p : |E k * E (k.1 + 1, k.2) * mu g a k.2 ^ 2 - C k| ≤ E k * E (k.1 + 1, k.2) - x k * x (k.1 + 1, k.2)
    generalize (k.1 + 1, k.2) = k' at *
    --> k' : Z2 × Z2 × Z2;  p : |E k * E k' * mu g a k.2 ^ 2 - C k| ≤ E k * E k' - x k * x k'
    --> ⊢ |(E k + E k' - 1) * mu g a k.2 ^ 2 - C k| ≤ 1.002 * (E k - x k + (E k' - x k')) + (1.001 * ε) ^ 2
    have q : |(E k - 1) * (E k' - 1) * mu g a k.2 ^ 2| ≤ (1.001 * ε) ^ 2 := by grw [abs_mul, abs_mul, m1, hE, hE, mul_one, sq]
    have r : E k * E k' - x k * x k' ≤ 1.002 * (E k - x k + (E k' - x k')) := by nlinarith only [hx k, hx k', hE' k, hE' k']
    rw [abs_le] at p q ⊢; /-> p : -(E k * E k' - x k * x k') ≤ E k * E k' * mu g a k.2 ^ 2 - C k ∧ E k * E k' * mu g a k.2 ^ 2 - C k ≤ E k * E k' - x k * x k';  q : -(1.001 * ε) ^ 2 ≤ … ∧ (E k - 1) * (E k' - 1) * mu g a k.2 ^ 2 ≤ (1.001 * ε) ^ 2  ⊢ -(1.002 * (E k - x k + (E k' - x k')) + (1.001 * ε) ^ 2) ≤ … ∧ (E k + E k' - 1) * mu g a k.2 ^ 2 - C k ≤ … -/ constructor <;> linarith only [p, q, r]
  have A (p) : |mu g a p ^ 2 - c| ≤ 3.1 * ε := by
    have r (k) := (single_le_sum (fun k _ => sub_nonneg.2 (hx k)) (mem_univ k)).trans ex
    --> r : ∀ (k : Chr), E k - x k ≤ 33 * ε ^ 2
    have q (k) : |(E k - 1) * mu g a p ^ 2| ≤ 1.001 * ε := by grw [abs_mul, m1, hE, mul_one]
    have p1 := key (0, p); have p2 := N.abs (0, p); have p3 := q (0, p); have p4 := q (1, p)
    --> p1 : |(E (0, p) + E ((0, p).1 + 1, (0, p).2) - 1) * mu g a (0, p).2 ^ 2 - C (0, p)| ≤ 1.002 * (E (0, p) - x (0, p) + (E ((0, p).1 + 1, (0, p).2) - x ((0, p).1 + 1, (0, p).2))) + (1.001 * ε) ^ 2
    --> p2 : |C (0, p) - c| ≤ ε;  p3 : |(E (0, p) - 1) * mu g a p ^ 2| ≤ 1.001 * ε
    --> p4 : |(E (1, p) - 1) * mu g a p ^ 2| ≤ 1.001 * ε
    simp only [abs_le, zero_add] at p1 p2 p3 p4 ⊢
    --> p1 : -(1.002 * (E (0, p) - x (0, p) + (E (1, p) - x (1, p))) + (1.001 * ε) ^ 2) ≤ (E (0, p) + E (1, p) - 1) * mu g a p ^ 2 - C (0, p) ∧ (E (0, p) + E (1, p) - 1) * mu g a p ^ 2 - C (0, p) ≤ 1.002 * (E (0, p) - x (0, p) + (E (1, p) - x (1, p))) + (1.001 * ε) ^ 2
    --> p2 : -ε ≤ C (0, p) - c ∧ C (0, p) - c ≤ ε
    --> p3 : -(1.001 * ε) ≤ (E (0, p) - 1) * mu g a p ^ 2 ∧ (E (0, p) - 1) * mu g a p ^ 2 ≤ 1.001 * ε
    --> p4 : -(1.001 * ε) ≤ (E (1, p) - 1) * mu g a p ^ 2 ∧ (E (1, p) - 1) * mu g a p ^ 2 ≤ 1.001 * ε
    --> ⊢ -(3.1 * ε) ≤ mu g a p ^ 2 - c ∧ mu g a p ^ 2 - c ≤ 3.1 * ε
    constructor <;> linarith only [p1, p2, p3, p4, r (0, p), r (1, p), e2, h0]
  refine ⟨A, ?_⟩
  --> ⊢ |mu2 g a - c| ≤ 18 * ε ^ 2
  have sw (F : Chr → ℝ) : ∑ k : Chr, F (k.1 + 1, k.2) = ∑ k, F k := Equiv.sum_comp (.prodCongr (.addRight 1) 1) F
  have p := (abs_sum_le_sum_abs _ univ).trans (sum_le_sum fun k _ => key k)
  --> p : |∑ i, ((E i + E (i.1 + 1, i.2) - 1) * mu g a i.2 ^ 2 - C i)| ≤ ∑ i, (1.002 * (E i - x i + (E (i.1 + 1, i.2) - x (i.1 + 1, i.2))) + (1.001 * ε) ^ 2)
  have q := abs_sum_chr fun k => norm_mul_le_of_le (α := ℝ) (hE k) (A k.2)
  --> q : |∑ k, (E k - 1) * (mu g a k.2 ^ 2 - c)| ≤ 8 * (1.001 * ε * (3.1 * ε))
  have r : |(zz g e a a t 0 - 1) * c| ≤ ε ^ 2 * 1.01 := norm_mul_le_of_le (α := ℝ) G.one
    (by grw [norm_le_insert (mu g a 0 ^ 2), norm_eq_abs, norm_eq_abs, m1, A]; /-> ⊢ 1 + 3.1 * ε ≤ 1.01 -/ linarith)
  have s : ∑ k : Chr, mu g a k.2 ^ 2 = 8 * mu2 g a := by rw [Fintype.sum_prod_type, sum_z2, mu2]; /-> ⊢ ∑ y, mu g a (0, y).2 ^ 2 + ∑ y, mu g a (1, y).2 ^ 2 = 8 * ((∑ p, mu g a p ^ 2) / 4) -/ ring
  have u (c : ℝ) : ∑ k : Chr, c = 8 * c := by simp
  simp only [↓u, sub_mul, add_mul, mul_sub, sum_add_distrib, sum_sub_distrib, ← Finset.mul_sum, ← Finset.sum_mul, sw E, sw x,
    sw fun k => E k * mu g a k.2 ^ 2, s, N.sum, sE, abs_le] at p q r ex ⊢
  --> p : -(1.002 * (8 * zz g e a a t 0 - ∑ x_1, x x_1 + (8 * zz g e a a t 0 - ∑ x_1, x x_1)) + 8 * (1.001 * ε) ^ 2) ≤ ∑ x, E x * mu g a x.2 ^ 2 + ∑ k, E k * mu g a k.2 ^ 2 - 1 * (8 * mu2 g a) - 8 * c ∧ ∑ x, E x * mu g a x.2 ^ 2 + ∑ k, E k * mu g a k.2 ^ 2 - 1 * (8 * mu2 g a) - 8 * c ≤ 1.002 * (8 * zz g e a a t 0 - ∑ x_1, x x_1 + (8 * zz g e a a t 0 - ∑ x_1, x x_1)) + 8 * (1.001 * ε) ^ 2
  --> q : -(8 * (1.001 * ε * (3.1 * ε))) ≤ ∑ x, E x * mu g a x.2 ^ 2 - 1 * (8 * mu2 g a) - (8 * zz g e a a t 0 * c - 8 * (1 * c)) ∧ ∑ x, E x * mu g a x.2 ^ 2 - 1 * (8 * mu2 g a) - (8 * zz g e a a t 0 * c - 8 * (1 * c)) ≤ 8 * (1.001 * ε * (3.1 * ε))
  --> r : -(ε ^ 2 * 1.01) ≤ zz g e a a t 0 * c - 1 * c ∧ zz g e a a t 0 * c - 1 * c ≤ ε ^ 2 * 1.01
  --> ex : 8 * zz g e a a t 0 - ∑ x_1, x x_1 ≤ 33 * ε ^ 2
  --> ⊢ -(18 * ε ^ 2) ≤ mu2 g a - c ∧ mu2 g a - c ≤ 18 * ε ^ 2
  constructor <;> linarith only [p, q, r, ex, sq_nonneg ε]
end

theorem mu2_step (hg : 0 ≤ g) (hl : 1 ≤ l) (hm : l < m) (h0 : 0 ≤ ε) (h1 : ε ≤ 1e-3)
    (G : ∀ c ∈ [t, 2 * t], ∀ b ∈ [l + 1, m], ∀ a ∈ [l, l + 1, 2 * l, m], Good g e ε a b c) : |mu2 g m - mu2 g (l + 1)| ≤ 62 * ε ^ 2 := by
  have X (b hb) : |c0 g e m b (2 * t) - c0 g e (l + 1) b (2 * t)| ≤ _ :=
    avg16 fun p q => step_x hg (pt4_loc p) (pt4_loc q) hl hm h0 h1 (G _ (by simp) b hb)
  --> X : ∀ b ∈ [l + 1, m], |c0 g e m b (2 * t) - c0 g e (l + 1) b (2 * t)| ≤ 13 * ε ^ 2
  have T (b hb) := (Good.link hg h0 h1 (G t (by simp) b hb b (by grind only [List.mem_cons])) (G _ (by simp) b hb b (by grind only [List.mem_cons]))).2
  --> T : ∀ b ∈ [l + 1, m], |mu2 g b - c0 g e b b (2 * t)| ≤ 18 * ε ^ 2
  simp only [List.forall_mem_cons, abs_le, c0_swap (a := m) (b := l + 1)] at X T ⊢
  --> X : (-(13 * ε ^ 2) ≤ c0 g e (l + 1) m (2 * t) - c0 g e (l + 1) (l + 1) (2 * t) ∧ c0 g e (l + 1) m (2 * t) - c0 g e (l + 1) (l + 1) (2 * t) ≤ 13 * ε ^ 2) ∧ (-(13 * ε ^ 2) ≤ c0 g e m m (2 * t) - c0 g e (l + 1) m (2 * t) ∧ c0 g e m m (2 * t) - c0 g e (l + 1) m (2 * t) ≤ 13 * ε ^ 2) ∧ ∀ x ∈ [], -(13 * ε ^ 2) ≤ c0 g e m x (2 * t) - c0 g e (l + 1) x (2 * t) ∧ c0 g e m x (2 * t) - c0 g e (l + 1) x (2 * t) ≤ 13 * ε ^ 2
  --> T : (-(18 * ε ^ 2) ≤ mu2 g (l + 1) - c0 g e (l + 1) (l + 1) (2 * t) ∧ mu2 g (l + 1) - c0 g e (l + 1) (l + 1) (2 * t) ≤ 18 * ε ^ 2) ∧ (-(18 * ε ^ 2) ≤ mu2 g m - c0 g e m m (2 * t) ∧ mu2 g m - c0 g e m m (2 * t) ≤ 18 * ε ^ 2) ∧ ∀ x ∈ [], -(18 * ε ^ 2) ≤ mu2 g x - c0 g e x x (2 * t) ∧ mu2 g x - c0 g e x x (2 * t) ≤ 18 * ε ^ 2
  --> ⊢ -(62 * ε ^ 2) ≤ mu2 g m - mu2 g (l + 1) ∧ mu2 g m - mu2 g (l + 1) ≤ 62 * ε ^ 2
  constructor <;> linarith

lemma Bulk.good (N : Bulk g e) (hg : 0 ≤ g) (h0 : 0 ≤ ε) (h1 : ε ≤ 1e-3) (H : cube g e l ≤ exp (ε ^ 2 / 72))
    (h : l ≠ 0 ∧ l ≤ a ∧ l ≤ b ∧ l * 8 ≤ c ∧ a ≤ 3 * l ∧ b ≤ 3 * l ∧ c ≤ 16 * l) : Good g e ε a b c := by
  have p := cube_mono (a := a) (b := b) (c := c) hg H (by positivity) 18 (by omega)
    (by obtain ⟨-, -, -, -, x, y, z⟩ := h; grw [x, y, z]; /-> x : a ≤ 3 * l;  y : b ≤ 3 * l;  z : c ≤ 16 * l  ⊢ 3 * l * (3 * l) * (16 * l) ≤ 18 * (l * l * (l * 8)) -/ linarith)
  --> p : ZZ g e a b c ≤ rexp (↑18 * (ε ^ 2 / 72))
  have e2 : ε ^ 2 ≤ 1e-3 * ε := by nlinarith only [h0, h1]
  grw [Nat.cast_ofNat, exp_le_lin (by positivity) (by linarith)] at p
  --> p : ZZ g e a b c ≤ 1 + 2 * (18 * (ε ^ 2 / 72))
  have q := N.rest (a := a) (b := b) (c := c) hg (by omega) (by omega) (by omega)
  --> q : 3 - 2 * ZZ g e a b c ≤ zz g e a b c 0
  have r : _ ≤ ZZ g e a b c := (ZS_univ _).ge.trans (ZS_anti (zz_nonneg e hg a b c) (subset_univ _))
  --> r : zz g e a b c 0 ≤ ZZ g e a b c
  exact ⟨abs_le.2 ⟨by linarith, by linarith⟩, by linarith⟩

lemma Bulk.next (N : Bulk g e) (h0 : 0 < ε) (h1 : ε ≤ 1e-3) (hl : l ≠ 0) (H : cube g e l ≤ exp (ε ^ 2 / 72)) :
    cube g e (2 * l) ≤ exp ((ε / 2) ^ 2 / 72) := by
  grw [N.sq hl (by positivity) (by nlinarith) H, exp_le_exp]; field_simp; /-> ⊢ 3600 * ε ^ 2 * 2 ^ 2 ≤ 72 -/ nlinarith

lemma Bulk.tail (N : Bulk g e) (hg : 0 ≤ g) (h0 : 0 < ε) (h1 : ε ≤ 1e-3) (hl : l ≠ 0) (H : cube g e l ≤ exp (ε ^ 2 / 72)) (hm : l < m) :
    |mu2 g m - mu2 g (l + 1)| ≤ 100 * ε ^ 2 ∧
      ∃ δ t, 0 ≤ δ ∧ δ ≤ ε ∧ δ * m ≤ 3 * l * ε ∧ t ≠ 0 ∧ t ≤ 8 * m ∧ Good g e δ m m t ∧ Good g e δ m m (2 * t) := by
  obtain ⟨k, hk⟩ : ∃ k, m ≤ l + k := ⟨m, by omega⟩
  induction k generalizing l ε with
  --> hk : m ≤ l + 0
  | zero => omega
  | succ k ih =>
    --> ih : ∀ {ε : ℝ} {l : ℕ}, 0 < ε → ε ≤ 1e-3 → l ≠ 0 → cube g e l ≤ rexp (ε ^ 2 / 72) → l < m → m ≤ l + k → |mu2 g m - mu2 g (l + 1)| ≤ 100 * ε ^ 2 ∧ ∃ δ t, 0 ≤ δ ∧ δ ≤ ε ∧ δ * ↑m ≤ 3 * ↑l * ε ∧ t ≠ 0 ∧ t ≤ 8 * m ∧ Good g e δ m m t ∧ Good g e δ m m (2 * t)
    --> hk : m ≤ l + (k + 1)
    have G {a b c} := N.good (a := a) (b := b) (c := c) hg h0.le h1 H
    --> G : ∀ {a b c : ℕ}, l ≠ 0 ∧ l ≤ a ∧ l ≤ b ∧ l * 8 ≤ c ∧ a ≤ 3 * l ∧ b ≤ 3 * l ∧ c ≤ 16 * l → Good g e ε a b c
    have S {m} (hm : l < m) (h : m ≤ 3 * l) := mu2_step (t := l * 8) hg (by omega) hm h0.le h1
      fun c hc b hb a ha => G (by simp at ha hb hc; omega)
    --> S : ∀ {m : ℕ}, l < m → m ≤ 3 * l → |mu2 g m - mu2 g (l + 1)| ≤ 62 * ε ^ 2
    by_cases c : m ≤ 3 * l
    --> c : m ≤ 3 * l
    · exact ⟨by linarith [S hm c, sq_nonneg ε], ε, l * 8, h0.le, le_rfl, by grw [c]; simp [mul_comm], by omega, by omega, G (by omega), G (by omega)⟩
    --> c : ¬m ≤ 3 * l
    obtain ⟨p, δ, t, d0, d1, d2, q⟩ := ih (half_pos h0) (by linarith) (by omega) (N.next h0 h1 hl H) (by omega) (by omega)
    --> p : |mu2 g m - mu2 g (2 * l + 1)| ≤ 100 * (ε / 2) ^ 2;  δ : ℝ;  t : ℕ;  d0 : 0 ≤ δ;  d1 : δ ≤ ε / 2
    --> d2 : δ * ↑m ≤ 3 * ↑(2 * l) * (ε / 2)
    --> q : t ≠ 0 ∧ t ≤ 8 * m ∧ Good g e δ m m t ∧ Good g e δ m m (2 * t)
    refine ⟨?_, δ, t, d0, by linarith, by push_cast at d2; linarith, q⟩
    --> ⊢ |mu2 g m - mu2 g (l + 1)| ≤ 100 * ε ^ 2
    grw [abs_sub_le _ (mu2 g (2 * l + 1)), p, S (by omega) (by omega)]; /-> ⊢ 100 * (ε / 2) ^ 2 + 62 * ε ^ 2 ≤ 100 * ε ^ 2 -/ linarith [sq_nonneg ε]

lemma IsDir.lower {B : Finset (Fin 6)} {z} (h : IsDir B z) (hz : ∀ l, 0 ≤ z l) (hl : l ≠ 0) (h0 : 0 ≤ ε) (h1 : ε ≤ 1e-3)
    (p : 1 - ε ^ 2 ≤ z (2 * l) 0) (q : ZS ∅ ∅ (z l) ≤ 1 + 0.9 * ε) (r : 3 - 2 * ZS ∅ ∅ (z l) ≤ z l 0) : 1 - ε ^ 2 ≤ z l 0 := by
  have s := (ZS_univ _).ge.trans (ZS_anti (hz l) (subset_univ ∅))
  --> s : z l 0 ≤ ZS ∅ ∅ (z l)
  have := h.widen (S := univ) (M := 2 * l) (lo := 2 * z l 0 - (1 + 0.9 * ε)) hz hl one_le_two (by simp [mul_comm]) (by linarith) (by linarith)
    (by simp [ZS_univ]) ((ZS_anti (hz l) (empty_subset _)).trans q)
  --> this : ZS univ ∅ (z (2 * l)) ≤ ((1 + 0.9 * ε) ^ 2 + (2 * z l 0 - (1 + 0.9 * ε)) ^ 2) / 2
  simp only [rpow_two, ZS_univ] at this
  --> this : z (2 * l) 0 ≤ ((1 + 0.9 * ε) ^ 2 + (2 * z l 0 - (1 + 0.9 * ε)) ^ 2) / 2
  by_contra! c
  --> c : z l 0 < 1 - ε ^ 2  ⊢ False
  nlinarith [mul_nonneg (a := 1 - z l 0) (b := z l 0 - 1.8 * ε - 0.9) (by linarith [sq_nonneg ε]) (by linarith), sq_nonneg ε]

/-- Upper bounds that make the boxes from `l + 1` to `2 (l + 1)` good. -/
def Fine (g e ε : ℝ) (l t : ℕ) : Prop := ∀ c ∈ [t, 2 * t], ∀ a ∈ [l, l + 1], ZZ g e (2 * a) (2 * (l + 1)) c ≤ 1 + ε ^ 2 / 2 ∧
  ∀ x ∈ [a, 2 * a], ∀ y ∈ [l + 1, 2 * (l + 1)], ZZ g e x y c ≤ 1 + 0.9 * ε ∧ zz g e x y c 0 ≤ 1 + ε ^ 2

lemma Fine.good (F : Fine g e ε l t) (N : Bulk g e) (hg : 0 ≤ g) (h0 : 0 ≤ ε) (h1 : ε ≤ 1e-3) (hl : l ≠ 0) (ht : t ≠ 0) :
    ∀ c ∈ [t, 2 * t], ∀ b ∈ [l + 1, 2 * (l + 1)], ∀ a ∈ [l, l + 1, 2 * l, 2 * (l + 1)], Good g e ε a b c := by
  intro c hc y hy x hx
  --> c : ℕ;  hc : c ∈ [t, 2 * t];  y : ℕ;  hy : y ∈ [l + 1, 2 * (l + 1)];  x : ℕ
  --> hx : x ∈ [l, l + 1, 2 * l, 2 * (l + 1)]  ⊢ Good g e ε x y c
  obtain ⟨a, ha, hx⟩ : ∃ a ∈ [l, l + 1], x ∈ [a, 2 * a] := by simp at hx ⊢; /-> hx : x = l ∨ x = l + 1 ∨ x = 2 * l ∨ x = 2 * (l + 1)  ⊢ (x = l ∨ x = 2 * l) ∨ x = l + 1 ∨ x = 2 * (l + 1) -/ omega
  obtain ⟨p, q⟩ := F c hc a ha
  --> p : ZZ g e (2 * a) (2 * (l + 1)) c ≤ 1 + ε ^ 2 / 2
  --> q : ∀ x ∈ [a, 2 * a], ∀ y ∈ [l + 1, 2 * (l + 1)], ZZ g e x y c ≤ 1 + 0.9 * ε ∧ zz g e x y c 0 ≤ 1 + ε ^ 2
  have a0 : a ≠ 0 := by simp at ha; /-> ha : a = l ∨ a = l + 1 -/ omega
  have c0 : c ≠ 0 := by simp at hc; /-> hc : c = t ∨ c = 2 * t -/ omega
  have r : ∀ x ∈ [a, 2 * a], 1 - ε ^ 2 ≤ zz g e x (2 * (l + 1)) c 0 := by
    have := N.rest (a := 2 * a) (b := 2 * (l + 1)) hg (by omega) (by omega) c0
    --> this : 3 - 2 * ZZ g e (2 * a) (2 * (l + 1)) c ≤ zz g e (2 * a) (2 * (l + 1)) c 0
    simp only [List.forall_mem_cons]
    --> ⊢ 1 - ε ^ 2 ≤ zz g e a (2 * (l + 1)) c 0 ∧ 1 - ε ^ 2 ≤ zz g e (2 * a) (2 * (l + 1)) c 0 ∧ ∀ x ∈ [], …
    exact ⟨(dir_x hg e _ c).lower (zz_nonneg e hg · _ _) a0 h0 h1 (by linarith) (q _ (by simp) _ (by simp)).1 (N.rest hg a0 (by omega) c0),
      by linarith, by simp⟩
  replace r : ∀ y ∈ [l + 1, 2 * (l + 1)], 1 - ε ^ 2 ≤ zz g e x y c 0 := by
    simp only [List.forall_mem_cons]
    --> ⊢ 1 - ε ^ 2 ≤ zz g e x (l + 1) c 0 ∧ 1 - ε ^ 2 ≤ zz g e x (2 * (l + 1)) c 0 ∧ ∀ x_1 ∈ [], 1 - ε ^ 2 ≤ zz g e x x_1 c 0
    exact ⟨(dir_y hg e _ c).lower (zz_nonneg e hg _ · _) (by omega) h0 h1 (r x hx) (q _ hx _ (by simp)).1
      (N.rest hg (by simp at hx; omega) (by omega) c0), r x hx, by simp⟩
  have := r y hy; have := q x hx y hy
  --> this✝ : 1 - ε ^ 2 ≤ zz g e x y c 0;  this : ZZ g e x y c ≤ 1 + 0.9 * ε ∧ zz g e x y c 0 ≤ 1 + ε ^ 2
  exact ⟨abs_le.2 ⟨by linarith, by linarith⟩, by linarith [mul_le_mul_of_nonneg_left h1 h0]⟩

end Neel

end
end

section -- Q2.Shear

/-! A trace with a shift by `1/p` of the torus is at most the partition function of a box `p` times shorter and `p` times colder. -/
noncomputable section
open Matrix Finset Filter Topology
namespace Neel

@[to_additive]
lemma prod_blocks {M : Type*} [CommMonoid M] {N l p : ℕ} [NeZero N] (h : N = l * p) (F : ZMod N → M) :
    ∏ i, F i = ∏ k ∈ range p, ∏ i ∈ range l, F (k * l + i) := by
  rw [prod_zmod, congrArg range h]; clear h
  --> ⊢ ∏ i ∈ range (l * p), F ↑i = ∏ k ∈ range p, ∏ i ∈ range l, F (↑k * ↑l + ↑i)
  induction p with
  --> ⊢ ∏ i ∈ range (l * 0), F ↑i = ∏ k ∈ range 0, ∏ i ∈ range l, F (↑k * ↑l + ↑i)
  | zero => simp
  --> ih : ∏ i ∈ range (l * p), F ↑i = ∏ k ∈ range p, ∏ i ∈ range l, F (↑k * ↑l + ↑i)
  --> ⊢ ∏ i ∈ range (l * (p + 1)), F ↑i = ∏ k ∈ range (p + 1), ∏ i ∈ range l, F (↑k * ↑l + ↑i)
  | succ p ih => simp [Nat.mul_succ, prod_range_add, ih, mul_comm (l : ZMod N)]

def cshift {a b : ℕ} (s : Site a b) (σ : Cfg (Site a b)) : Cfg (Site a b) := fun q => σ (q - s)

section
variable {X : Type} [Fintype X] [DecidableEq X]

def shtr (fl : Z2 → X → X) (par : X → Z2) (γ : X → X) (A : Matrix X X ℝ) : ℝ :=
  (∑ f, ∑ π, ∑ u, sg (π * par u) * A u (fl f (γ u))) / 4

lemma shtr_eq {fl : Z2 → X → X} {par : X → Z2} {γ : X → X} {A : Matrix X X ℝ} (hA : A.IsSymm) (h : ∀ f u, γ (fl f u) = fl f (γ u)) :
    shtr fl par γ A = (proj fl par 0 0 * (sperm γ 0 * A)).trace := by
  simp only [trace_proj, shtr, zero_mul, add_zero, sg_zero, one_div_mul_eq_div, ← sum_div]
  --> ⊢ (∑ f, ∑ π, ∑ u, sg (π * par u) * A u (fl f (γ u))) / 4 = (∑ i, ∑ i_1, (twm fl par i i_1 * (sperm γ 0 * A)).trace) / 4
  simp only [Matrix.trace, diag_apply, twm, sperm_mul, h, Pi.zero_apply, sg_zero, one_mul, hA.apply _ (fl _ _)]

lemma Spec.trace_sperm {K P : Matrix X X ℝ} (s : Spec K (fix P)) (h : IsProj P) {γ : X → X} (hγ : γ.Bijective) {l : ℕ} (hl : Even l) :
    (P * (sperm γ 0 * K ^ l)).trace ≤ (P * K ^ l).trace := by
  simp only [s.trace h, ← mulVec_mulVec, eig_pow (s.eig _), mulVec_smul, dotProduct_smul]
  --> ⊢ ∑ x, s.E x ^ l • (s.v x ⬝ᵥ sperm γ 0 *ᵥ s.v x) ≤ ∑ x, s.E x ^ l • (s.v x ⬝ᵥ s.v x)
  refine sum_le_sum fun k _ => smul_le_smul_of_nonneg_left (le_of_sq_le_sq ?_ (dot_self_nonneg _)) (hl.pow_nonneg _)
  --> k : Fin s.n;  x✝ : k ∈ univ  ⊢ (s.v k ⬝ᵥ sperm γ 0 *ᵥ s.v k) ^ 2 ≤ (s.v k ⬝ᵥ s.v k) ^ 2
  grw [dot_sq_le]
  --> ⊢ s.v k ⬝ᵥ s.v k * sperm γ 0 *ᵥ s.v k ⬝ᵥ sperm γ 0 *ᵥ s.v k ≤ (s.v k ⬝ᵥ s.v k) ^ 2
  simp [dotProduct, sq, hγ.sum_comp fun x => s.v k x * s.v k x]
end

namespace Tile
variable {a b c l n p : ℕ} [NeZero a] [NeZero b] [NeZero c]

lemma twisted_layers {A B : Type} [Fintype A] [DecidableEq A] [Fintype B] [DecidableEq B] (h : a = l * p) {γ : A → A} {γ' : B → B}
    (hγ : ∀ x, γ^[p] x = x) (hγ' : ∀ x, γ'^[p] x = x) (O : A → ℝ) {G : A → A → B → ℝ} (h0 : ∀ u v m, 0 ≤ G u v m)
    (h1 : ∀ u v m, G (γ u) (γ v) (γ' m) = G u v m) {T : Matrix A A ℝ} (hT : ∀ u v, ∑ m, G u v m = T u v) :
    ∑ u, O u * (T ^ l) u (γ u) = ∑ ω ∈ twisted (l : ZMod a) γ ×ˢ twisted (l : ZMod a) γ',
      O (ω.1 0) * (∏ i, G (ω.1 i) (ω.1 (i + 1)) (ω.2 i)) ^ (p : ℝ)⁻¹ := by
  obtain ⟨hl, hp⟩ := mul_ne_zero_iff.1 (h ▸ NeZero.ne a)
  --> hl : l ≠ 0;  hp : p ≠ 0
  let T' (i : ℕ) := of fun u v => (if i = 0 then O u else 1) * T u v
  refine .trans (sum_congr rfl fun u _ => ?_) ((sum_twisted_trace h hγ T').symm.trans ?_)
  --> u : A;  x✝ : u ∈ univ  ⊢ O u * (T ^ l) u (γ u) = mprod T' l u (γ u)
  · obtain ⟨k, rfl⟩ : ∃ k, l = 1 + k := ⟨l - 1, by omega⟩
    --> ⊢ O u * (T ^ (1 + k)) u (γ u) = mprod T' (1 + k) u (γ u)
    rw [mprod_tail (A := T) 1 k fun i hi _ => by ext; /-> i : ℕ;  hi : 1 ≤ i;  x✝ : i < 1 + k  ⊢ T' i i✝ j✝ = T i✝ j✝ -/ simp [T', show i ≠ 0 by omega]]
    --> ⊢ O u * (T ^ (1 + k)) u (γ u) = (mprod T' 1 * T ^ k) u (γ u)
    simp [mprod, T', pow_add, Matrix.mul_apply, Finset.mul_sum, mul_assoc]
  --> ⊢ ∑ c ∈ twisted (↑l) γ, ∏ i ∈ range l, T' i (c ↑i) (c (↑i + 1)) = …
  rw [sum_product]
  --> ⊢ … = ∑ x ∈ twisted (↑l) γ, ∑ y ∈ twisted (↑l) γ', O ((x, y).1 0) * (∏ i, G ((x, y).1 i) ((x, y).1 (i + 1)) ((x, y).2 i)) ^ (↑p)⁻¹
  refine sum_congr rfl fun u hu => ?_
  --> u : ZMod a → A;  hu : u ∈ twisted (↑l) γ
  --> ⊢ ∏ i ∈ range l, T' i (u ↑i) (u (↑i + 1)) = ∑ y ∈ twisted (↑l) γ', O ((u, y).1 0) * (∏ i, G ((u, y).1 i) ((u, y).1 (i + 1)) ((u, y).2 i)) ^ (↑p)⁻¹
  simp only [T', of_apply, prod_mul_distrib, ← Finset.mul_sum, ← hT]
  --> ⊢ (∏ x ∈ range l, if x = 0 then O (u ↑x) else 1) * ∏ x ∈ range l, ∑ m, G (u ↑x) (u (↑x + 1)) m = O (u 0) * ∑ i ∈ twisted (↑l) γ', (∏ x, G (u x) (u (x + 1)) (i x)) ^ (↑p)⁻¹
  rw [prod_ite_eq', if_pos (by grind only [mem_range]), ← sum_twisted_prod h hγ', Nat.cast_zero]
  --> ⊢ O (u 0) * ∑ c ∈ twisted (↑l) γ', ∏ i ∈ range l, G (u ↑i) (u (↑i + 1)) (c ↑i) = …
  refine congrArg (O (u 0) * ·) (sum_congr rfl fun m hm => ?_)
  --> m : ZMod a → B;  hm : m ∈ twisted (↑l) γ'
  --> ⊢ ∏ i ∈ range l, G (u ↑i) (u (↑i + 1)) (m ↑i) = (∏ x, G (u x) (u (x + 1)) (m x)) ^ (↑p)⁻¹
  have : Function.Periodic (fun i => G (u i) (u (i + 1)) (m i)) l := fun i => by
    --> i : ZMod a  ⊢ (fun i => G (u i) (u (i + 1)) (m i)) (i + ↑l) = (fun i => G (u i) (u (i + 1)) (m i)) i
    simp only [add_right_comm _ _ (1 : ZMod a), mem_twisted.1 hu, mem_twisted.1 hm, h1]
  simp only [prod_blocks h, add_comm (_ * _ : ZMod a), this.nat_mul _ _, prod_const, card_range]
  --> ⊢ ∏ i ∈ range l, G (u ↑i) (u (↑i + 1)) (m ↑i) = ((∏ i ∈ range l, G (u ↑i) (u (↑i + 1)) (m ↑i)) ^ p) ^ (↑p)⁻¹
  rw [Real.pow_rpow_inv_natCast (prod_nonneg fun _ _ => h0 ..) hp]

lemma flux_shear (ha : a = l * p) (hc : c = n * p) (hp : (p : Z2) = 0) (jx jt : ZMod a → ZMod c → Z2)
    (hx : ∀ x z, jx (x + l) (z + n) = jx x z) (ht : ∀ x z, jt (x + l) (z + n) = jt x z)
    (h : ∀ x z, jx x z - jx (x + 1) z = jt x z - jt x (z + 1)) : ∑ z, jx 0 z = ∑ x, jt x 0 := by
  let A (x z) := ∑ i ∈ range n, jx x (z + i)
  let B (x z) := ∑ i ∈ range l, jt (x + i) z
  have tel {N} (f : ZMod N → Z2) (x) (k : ℕ) : f x - f (x + k) = ∑ i ∈ range k, (f (x + i) - f (x + i + 1)) := by
    simpa [add_assoc] using (sum_range_sub' (fun i => f (x + i)) k).symm
  have h1 (x) : A x 0 - A (x + l) 0 = B x 0 - B x (0 + n) := by
    simp only [A, B, ← sum_sub_distrib, tel (jt _), fun z => tel (jx · z), h]; /-> ⊢ ∑ x_1 ∈ range n, ∑ x_2 ∈ range l, (jt (x + ↑x_2) (0 + ↑x_1) - jt (x + ↑x_2) (0 + ↑x_1 + 1)) = ∑ x_1 ∈ range l, ∑ i ∈ range n, (jt (x + ↑x_1) (0 + ↑i) - jt (x + ↑x_1) (0 + ↑i + 1)) -/ exact sum_comm
  have h2 (x) : B (x + l) (0 + n) = B x 0 := by simp only [B, add_right_comm x l, ht]
  have h3 (k : ℕ) : A (k * l + l) 0 = B (k * l) 0 + (A l 0 - B 0 0) := by
    induction k with
    --> ⊢ A (↑0 * ↑l + ↑l) 0 = B (↑0 * ↑l) 0 + (A (↑l) 0 - B 0 0)
    | zero => simp
    --> ih : A (↑k * ↑l + ↑l) 0 = B (↑k * ↑l) 0 + (A (↑l) 0 - B 0 0)
    --> ⊢ A (↑(k + 1) * ↑l + ↑l) 0 = B (↑(k + 1) * ↑l) 0 + (A (↑l) 0 - B 0 0)
    | succ k ih => have := h1 (k * l + l); rw [h2] at this; push_cast; rw [add_one_mul]; /-> this : A (↑k * ↑l + ↑l) 0 - A (↑k * ↑l + ↑l + ↑l) 0 = B (↑k * ↑l + ↑l) 0 - B (↑k * ↑l) 0  ⊢ A (↑k * ↑l + ↑l + ↑l) 0 = B (↑k * ↑l + ↑l) 0 + (A (↑l) 0 - B 0 0) -/ grind only
  have h4 (x) (k : ℕ) : A (x + k * l) (k * n) = A x 0 := by
    induction k with
    --> ⊢ A (x + ↑0 * ↑l) (↑0 * ↑n) = A x 0
    | zero => simp
    --> ih : A (x + ↑k * ↑l) (↑k * ↑n) = A x 0  ⊢ A (x + ↑(k + 1) * ↑l) (↑(k + 1) * ↑n) = A x 0
    | succ k ih => rw [← ih]; /-> ⊢ A (x + ↑(k + 1) * ↑l) (↑(k + 1) * ↑n) = A (x + ↑k * ↑l) (↑k * ↑n) -/ simp only [A, Nat.cast_succ, add_one_mul, ← add_assoc, add_right_comm _ (n : ZMod c), hx]
  rw [sum_blocks hc, sum_blocks ha, ← sum_range_reflect, sum_congr rfl (g := fun k : ℕ => A (k * l + l) 0) fun k hk => ?_]
  --> ⊢ ∑ k ∈ range p, A (↑k * ↑l + ↑l) 0 = ∑ k ∈ range p, ∑ i ∈ range l, jt (↑k * ↑l + ↑i) 0
  · simp [h3, sum_add_distrib, hp, B]
  --> k : ℕ;  hk : k ∈ range p  ⊢ ∑ i ∈ range n, jx 0 (↑(p - 1 - k) * ↑n + ↑i) = A (↑k * ↑l + ↑l) 0
  obtain ⟨r, rfl⟩ := Nat.exists_eq_add_of_lt (mem_range.1 hk)
  --> r : ℕ;  ha : a = l * (k + r + 1);  hc : c = n * (k + r + 1);  hp : ↑(k + r + 1) = 0
  --> hk : k ∈ range (k + r + 1)
  --> ⊢ ∑ i ∈ range n, jx 0 (↑(k + r + 1 - 1 - k) * ↑n + ↑i) = A (↑k * ↑l + ↑l) 0
  have := congr(($ha : ZMod a))
  --> this : ↑a = ↑(l * (k + r + 1))
  rw [ZMod.natCast_self] at this; push_cast at this
  --> this : 0 = ↑l * (↑k + ↑r + 1)
  rw [show k + r + 1 - 1 - k = r by omega, ← h4 _ r, show (k * l + l + r * l : ZMod a) = 0 by linear_combination -this]

lemma iterate_move {G L : Type} [AddCommGroup G] {φ : L → L} (hφ : φ.Involutive) (hp : (p : Z2) = 0) {s : G} (hs : p • s = 0) {γ : (G → L) → G → L}
    (h : γ = fun u q => φ (u (q - s))) (u) : γ^[p] u = u := by
  subst h
  --> ⊢ (fun u q => φ (u (q - s)))^[p] u = u
  have this (k : ℕ) : (fun u q => φ (u (q - s)))^[k] u = fun q => φ^[k] (u (q - k • s)) := by
    induction k with
    --> ⊢ (fun u q => φ (u (q - s)))^[0] u = fun q => φ^[0] (u (q - 0 • s))
    | zero => simp
    --> ih : (fun u q => φ (u (q - s)))^[k] u = fun q => φ^[k] (u (q - k • s))
    --> ⊢ (fun u q => φ (u (q - s)))^[k + 1] u = fun q => φ^[k + 1] (u (q - (k + 1) • s))
    | succ k ih => simp only [Function.iterate_succ_apply', ih, succ_nsmul', sub_sub]
  simp [this, hs, hφ.iterate_even (ZMod.natCast_eq_zero_iff_even.1 hp)]

variable {g τ : ℝ}

lemma shear_eq (hg : 0 ≤ g) (hτ : 0 ≤ τ) (ha : a = l * p) (hb : (b : Z2) = 0) (hc : c = n * p) (hp : (p : Z2) = 0) {y : ZMod b} (hy : p * y = 0) :
    shtr ufl upar (fun u q => u (q - (y, (n : ZMod c)))) (Tx b c g τ 0 0 0 0 0 ^ l) =
      shtr cfl cpar (cshift (l, y)) (Tt a b g τ 0 0 0 0 ^ n) := by
  refine congrArg (· / 4) (sum_congr rfl fun f _ => sum_congr rfl fun π _ => ?_)
  --> f : Z2;  x✝¹ : f ∈ univ;  π : Z2;  x✝ : π ∈ univ
  --> ⊢ ∑ u, sg (π * upar u) * (Tx b c g τ 0 0 0 0 0 ^ l) u (ufl f ((fun u q => u (q - (y, ↑n))) u)) = ∑ u, sg (π * cpar u) * (Tt a b g τ 0 0 0 0 ^ n) u (cfl f (cshift (↑l, y) u))
  have s1 : p • (y, (n : ZMod c)) = 0 := by simp [hy, ← Nat.cast_mul, mul_comm p, ← hc]
  have s2 : p • ((l : ZMod a), y) = 0 := by simp [hy, ← Nat.cast_mul, mul_comm p, ← ha]
  have i1 : (lfl f).Involutive := fun _ => by simp
  let γ (ℓ : Bond a b → Lab) (e : Bond a b) := lfl f (ℓ (e.map (· - ((l : ZMod a), y)) (· - ((l : ZMod a), y))))
  have e1 := twisted_layers ha (γ := fun u => ufl f fun q => u (q - (y, (n : ZMod c)))) (γ' := mfl f (y, (n : ZMod c))) (iterate_move i1 hp s1 rfl)
    (iterate_move (φ := fun m : Lab × Z2 => (lfl f m.1, m.2 + f)) (fun _ => by simp [add_assoc]) hp s1 rfl)
    (fun u => sg (π * upar u)) (layX_nonneg 0 0 hg hτ) (layX_move g τ 0 0 f _ (by simp) (by simp)) (T := Tx b c g τ 0 0 0 0 0) (by simp [Tx, sgX])
  --> e1 : ∑ u, sg (π * upar u) * (Tx b c g τ 0 0 0 0 0 ^ l) u (ufl f fun q => u (q - (y, ↑n))) = ∑ ω ∈ (twisted ↑l fun u => ufl f fun q => u (q - (y, ↑n))) ×ˢ twisted ↑l ⇑(mfl f (y, ↑n)), sg (π * upar (ω.1 0)) * (∏ i, layX g τ 0 0 (ω.1 i) (ω.1 (i + 1)) (ω.2 i)) ^ (↑p)⁻¹
  have e2 := twisted_layers hc (γ := fun u => cfl f (cshift ((l : ZMod a), y) u)) (γ' := γ)
    (iterate_move (φ := (· + f)) (fun _ => by simp [add_assoc]) hp s2 rfl) (fun ℓ => ?_)
    (fun u => sg (π * cpar u)) (layT_nonneg 0 0 hg hτ) (fun u v ℓ => ?_) (T := Tt a b g τ 0 0 0 0) (by simp [Tt, sgT])
  rotate_left
  --> ℓ : Bond a b → Lab  ⊢ γ^[p] ℓ = ℓ
  · funext e
    --> e : Bond a b  ⊢ γ^[p] ℓ e = ℓ e
    rcases e with q | q
    --> q : Site a b  ⊢ γ^[p] ℓ (Sum.inl q) = ℓ (Sum.inl q)
    · exact congrFun ((Function.Semiconj.iterate_right (f := (· ∘ Sum.inl)) (ga := γ) (fun _ => rfl) p ℓ).trans (iterate_move i1 hp s2 rfl _)) q
    --> q : Site a b  ⊢ γ^[p] ℓ (Sum.inr q) = ℓ (Sum.inr q)
    · exact congrFun ((Function.Semiconj.iterate_right (f := (· ∘ Sum.inr)) (ga := γ) (fun _ => rfl) p ℓ).trans (iterate_move i1 hp s2 rfl _)) q
  --> u v : Cfg (Site a b);  ℓ : Bond a b → Lab
  --> ⊢ layT g τ 0 0 (cfl f (cshift (↑l, y) u)) (cfl f (cshift (↑l, y) v)) (γ ℓ) = layT g τ 0 0 u v ℓ
  · refine (if_congr ?_ ?_ rfl).symm
    · refine (Equiv.addRight (l : ZMod a)).forall_congr fun i => (Equiv.addRight y).forall_congr fun j => ?_
      --> i : ZMod a;  j : ZMod b  ⊢ (long)
      rw [← ok_fl f]; simp [γ, cfl, cshift, add_right_comm _ _ (1 : ZMod _)]
    --> ⊢ ∏ e, lw g τ (ℓ e) = ∏ e, lw g τ (γ ℓ e)
    · exact Fintype.prod_equiv (.sumCongr (.addRight ((l : ZMod a), y)) (.addRight ((l : ZMod a), y))) _ _ (by simp [γ])
  --> e2 : ∑ u, sg (π * cpar u) * (Tt a b g τ 0 0 0 0 ^ n) u (cfl f (cshift (↑l, y) u)) = ∑ ω ∈ (twisted ↑n fun u => cfl f (cshift (↑l, y) u)) ×ˢ twisted (↑n) γ, sg (π * cpar (ω.1 0)) * (∏ i, layT g τ 0 0 (ω.1 i) (ω.1 (i + 1)) (ω.2 i)) ^ (↑p)⁻¹
  refine e1.trans (.trans ?_ e2.symm)
  --> ⊢ ∑ ω ∈ (twisted ↑l fun u => ufl f fun q => u (q - (y, ↑n))) ×ˢ twisted ↑l ⇑(mfl f (y, ↑n)), sg (π * upar (ω.1 0)) * (∏ i, layX g τ 0 0 (ω.1 i) (ω.1 (i + 1)) (ω.2 i)) ^ (↑p)⁻¹ = ∑ ω ∈ (twisted ↑n fun u => cfl f (cshift (↑l, y) u)) ×ˢ twisted (↑n) γ, sg (π * cpar (ω.1 0)) * (∏ i, layT g τ 0 0 (ω.1 i) (ω.1 (i + 1)) (ω.2 i)) ^ (↑p)⁻¹
  have mem (ω : ConfX a b c) : ω ∈ twisted (l : ZMod a) (fun u => ufl f fun q => u (q - (y, (n : ZMod c)))) ×ˢ twisted (l : ZMod a) (mfl f (y, n)) ↔
      ∀ i j k, ω.1 (i + l) (j, k + n) = lfl f (ω.1 i (j - y, k)) ∧ (ω.2 (i + l) (j, k + n)).1 = lfl f (ω.2 i (j - y, k)).1 ∧
        (ω.2 (i + l) (j, k + n)).2 = (ω.2 i (j - y, k)).2 + f := by
    simp only [mem_product, mem_twisted, funext_iff, Prod.forall, ← forall_and]
    --> ⊢ (∀ (x : ZMod a) (x_1 : ZMod b) (x_2 : ZMod c), ω.1 (x + ↑l) (x_1, x_2) = ufl f (fun q => ω.1 x (q - (y, ↑n))) (x_1, x_2) ∧ ω.2 (x + ↑l) (x_1, x_2) = (mfl f (y, ↑n)) (ω.2 x) (x_1, x_2)) ↔ …
    refine forall₂_congr fun i j => ((Equiv.addRight (n : ZMod c)).forall_congr ?_).symm
    --> i : ZMod a;  j : ZMod b
    --> ⊢ ∀ (a_1 : ZMod c), ω.1 (i + ↑l) (j, a_1 + ↑n) = lfl f (ω.1 i (j - y, a_1)) ∧ (ω.2 (i + ↑l) (j, a_1 + ↑n)).1 = lfl f (ω.2 i (j - y, a_1)).1 ∧ (ω.2 (i + ↑l) (j, a_1 + ↑n)).2 = (ω.2 i (j - y, a_1)).2 + f ↔ ω.1 (i + ↑l) (j, (Equiv.addRight ↑n) a_1) = ufl f (fun q => ω.1 i (q - (y, ↑n))) (j, (Equiv.addRight ↑n) a_1) ∧ ω.2 (i + ↑l) (j, (Equiv.addRight ↑n) a_1) = (mfl f (y, ↑n)) (ω.2 i) (j, (Equiv.addRight ↑n) a_1)
    simp [ufl, mfl, Prod.ext_iff]
  refine sum_equiv turn (fun ω => ?_) fun ω hω => ?_
  --> ω : (ZMod a → Site b c → Lab) × (ZMod a → Site b c → Lab × Z2)  ⊢ ω ∈ … ↔ turn ω ∈ …
  · rw [mem]
    --> ⊢ (∀ (i : ZMod a) (j : ZMod b) (k : ZMod c), ω.1 (i + ↑l) (j, k + ↑n) = lfl f (ω.1 i (j - y, k)) ∧ (ω.2 (i + ↑l) (j, k + ↑n)).1 = lfl f (ω.2 i (j - y, k)).1 ∧ (ω.2 (i + ↑l) (j, k + ↑n)).2 = (ω.2 i (j - y, k)).2 + f) ↔ …
    simp only [mem_product, mem_twisted, funext_iff, Prod.forall, Sum.forall, ← forall_and]
    --> ⊢ … ↔ ∀ (x : ZMod c) (x_1 : ZMod a) (x_2 : ZMod b), (turn ω).1 (x + ↑n) (x_1, x_2) = cfl f (cshift (↑l, y) ((turn ω).1 x)) (x_1, x_2) ∧ (turn ω).2 (x + ↑n) (Sum.inl (x_1, x_2)) = γ ((turn ω).2 x) (Sum.inl (x_1, x_2)) ∧ (turn ω).2 (x + ↑n) (Sum.inr (x_1, x_2)) = γ ((turn ω).2 x) (Sum.inr (x_1, x_2))
    rw [forall_comm (α := ZMod c)]
    --> ⊢ … ↔ ∀ (b_1 : ZMod a) (a_1 : ZMod c) (x : ZMod b), (turn ω).1 (a_1 + ↑n) (b_1, x) = cfl f (cshift (↑l, y) ((turn ω).1 a_1)) (b_1, x) ∧ (turn ω).2 (a_1 + ↑n) (Sum.inl (b_1, x)) = γ ((turn ω).2 a_1) (Sum.inl (b_1, x)) ∧ (turn ω).2 (a_1 + ↑n) (Sum.inr (b_1, x)) = γ ((turn ω).2 a_1) (Sum.inr (b_1, x))
    refine (Equiv.addRight (l : ZMod a)).forall_congr fun i => forall_comm.trans (forall₂_congr fun k j => ?_)
    --> i : ZMod a;  k : ZMod c;  j : ZMod b
    --> ⊢ … ↔ (turn ω).1 (k + ↑n) ((Equiv.addRight ↑l) i, j) = cfl f (cshift (↑l, y) ((turn ω).1 k)) ((Equiv.addRight ↑l) i, j) ∧ (turn ω).2 (k + ↑n) (Sum.inl ((Equiv.addRight ↑l) i, j)) = γ ((turn ω).2 k) (Sum.inl ((Equiv.addRight ↑l) i, j)) ∧ (turn ω).2 (k + ↑n) (Sum.inr ((Equiv.addRight ↑l) i, j)) = γ ((turn ω).2 k) (Sum.inr ((Equiv.addRight ↑l) i, j))
    simp only [γ, cfl, cshift, Equiv.coe_addRight, Sum.map_inl, Sum.map_inr, Prod.mk_sub_mk, add_sub_cancel_right]
    --> ⊢ … ↔ (turn ω).1 (k + ↑n) (i + ↑l, j) = (turn ω).1 k (i, j - y) + f ∧ (turn ω).2 (k + ↑n) (Sum.inl (i + ↑l, j)) = lfl f ((turn ω).2 k (Sum.inl (i, j - y))) ∧ (turn ω).2 (k + ↑n) (Sum.inr (i + ↑l, j)) = lfl f ((turn ω).2 k (Sum.inr (i, j - y)))
    exact and_rotate.symm
  --> ω : (ZMod a → Site b c → Lab) × (ZMod a → Site b c → Lab × Z2)
  --> hω : ω ∈ (twisted ↑l fun u => ufl f fun q => u (q - (y, ↑n))) ×ˢ twisted ↑l ⇑(mfl f (y, ↑n))
  --> ⊢ … = sg (π * cpar ((turn ω).1 0)) * (∏ i, layT g τ 0 0 ((turn ω).1 i) ((turn ω).1 (i + 1)) ((turn ω).2 i)) ^ (↑p)⁻¹
  have := turn_lay 0 0 0 hg hτ ω
  --> this : ∏ x, layX g τ 0 0 (ufl (at0 0 x) (ω.1 x)) (ω.1 (x + 1)) (ω.2 x) = ∏ z, layT g τ 0 0 (cfl (at0 0 z) ((turn ω).1 z)) ((turn ω).1 (z + 1)) ((turn ω).2 z)
  simp only [at0_zero, u_tw.zero, cfl_zero] at this
  --> this : ∏ x, layX g τ 0 0 (ω.1 x) (ω.1 (x + 1)) (ω.2 x) = ∏ x, layT g τ 0 0 ((turn ω).1 x) ((turn ω).1 (x + 1)) ((turn ω).2 x)
  rw [← this]
  --> ⊢ … = sg (π * cpar ((turn ω).1 0)) * (∏ x, layX g τ 0 0 (ω.1 x) (ω.1 (x + 1)) (ω.2 x)) ^ (↑p)⁻¹
  by_cases h : ∏ x, layX g τ 0 0 (ω.1 x) (ω.1 (x + 1)) (ω.2 x) = 0
  --> h : ∏ x, layX g τ 0 0 (ω.1 x) (ω.1 (x + 1)) (ω.2 x) = 0
  · simp [h, (mul_ne_zero_iff.1 (ha ▸ NeZero.ne a)).2]
  --> h : ¬∏ x, layX g τ 0 0 (ω.1 x) (ω.1 (x + 1)) (ω.2 x) = 0
  rw [mem] at hω
  --> hω : ∀ (i : ZMod a) (j : ZMod b) (k : ZMod c), ω.1 (i + ↑l) (j, k + ↑n) = lfl f (ω.1 i (j - y, k)) ∧ (ω.2 (i + ↑l) (j, k + ↑n)).1 = lfl f (ω.2 i (j - y, k)).1 ∧ (ω.2 (i + ↑l) (j, k + ↑n)).2 = (ω.2 i (j - y, k)).2 + f
  rw [upar, cpar, Fintype.sum_prod_type_right, Fintype.sum_prod_type,
    flux_shear ha hc hp (fun i k => ∑ j, lpar (ω.1 i (j, k))) (fun i k => ∑ j, (ω.2 i (j, k)).2) (fun i k => ?_) (fun i k => ?_)
      fun i => layX_par g τ 0 0 hb (prod_ne_zero_iff.1 h i (mem_univ _))]
  --> ⊢ sg (π * ∑ x, ∑ j, (ω.2 x (j, 0)).2) * … = sg (π * ∑ x, ∑ y, (turn ω).1 0 (x, y)) * …
  · rfl
  --> i : ZMod a;  k : ZMod c  ⊢ ∑ j, lpar (ω.1 (i + ↑l) (j, k + ↑n)) = ∑ j, lpar (ω.1 i (j, k))
  all_goals rw [← sum_shift y]; simp [hω, sum_add_distrib, hb]

end Tile
open Tile

lemma sz_of {l} (h : l ≠ 0) : sz l = 2 * l := by simp only [sz]; /-> ⊢ 2 * (l - 1) + 2 = 2 * l -/ omega

lemma shear_le {g : ℝ} (hg : 0 ≤ g) (e : ℝ) {a l p : ℕ} (hl : l ≠ 0) (p0 : p ≠ 0) (hp : (p : Z2) = 0) (ha : a = l * p) (b c : ℕ)
    {y : ZMod (sz b)} (hy : p * y = 0) : Real.exp (-e) ^ (a * b * c) *
      shtr cfl cpar (cshift (sz l, y)) (heat (KK (sz a) (sz b) g 0 0 0 0) (c / 4)) ≤ ZS {1, 2, 3} ∅ (zz g e l b (p * c)) := by
  obtain _ | l := l; /-> hl : 0 ≠ 0;  ha : a = 0 * p  ⊢ Real.exp (-e) ^ (a * b * c) * shtr cfl cpar (cshift (↑(sz 0), y)) … ≤ ZS {1, 2, 3} ∅ (zz g e 0 b (p * c)) -/ · omega
  --> hl : l + 1 ≠ 0;  ha : a = (l + 1) * p
  --> ⊢ Real.exp (-e) ^ (a * b * c) * shtr cfl cpar (cshift (↑(sz (l + 1)), y)) … ≤ ZS {1, 2, 3} ∅ (zz g e (l + 1) b (p * c))
  obtain _ | p := p; /-> p0 : 0 ≠ 0;  hp : ↑0 = 0;  hy : ↑0 * y = 0;  ha : a = (l + 1) * 0  ⊢ … ≤ ZS {1, 2, 3} ∅ (zz g e (l + 1) b (0 * c)) -/ · omega
  --> p0 : p + 1 ≠ 0;  hp : ↑(p + 1) = 0;  hy : ↑(p + 1) * y = 0;  ha : a = (l + 1) * (p + 1)
  --> ⊢ … ≤ ZS {1, 2, 3} ∅ (zz g e (l + 1) b ((p + 1) * c))
  have h1 := (Tt_lim (a := sz a) (b := sz b) g 0 0 0 0 (c / 8)).comp (tendsto_add_atTop_nat 1)
  --> h1 : Tendsto ((fun n => Tt (sz a) (sz b) g (↑c / 8 / ↑n) 0 0 0 0 ^ n) ∘ fun a => a + 1) atTop (𝓝 (heat (KK (sz a) (sz b) g 0 0 0 0) (↑c / 8)))
  have h2 : Continuous (shtr cfl cpar (cshift ((sz (l + 1) : ZMod (sz a)), y))) := by unfold shtr; /-> ⊢ Continuous fun A => (∑ f, ∑ π, ∑ u, sg (π * cpar u) * A u (cfl f (cshift (↑(sz (l + 1)), y) u))) / 4 -/ fun_prop
  rw [show (c / 4 : ℝ) = c / 8 + c / 8 by ring, ← heat_mul KK_symm]
  --> ⊢ Real.exp (-e) ^ (a * b * c) * shtr cfl cpar (cshift (↑(sz (l + 1)), y)) (heat (KK (sz a) (sz b) g 0 0 0 0) (↑c / 8) * heat (KK (sz a) (sz b) g 0 0 0 0) (↑c / 8)) ≤ …
  refine le_of_tendsto_of_tendsto' (((h2.tendsto _).comp (h1.mul h1)).const_mul _) (((continuous_ZS ..).tendsto _).comp
    ((zn_lim ..).comp (tendsto_atTop_mono (fun n => Nat.le_add_left n ((n + 1) * p)) tendsto_id))) fun n => ?_
  --> n : ℕ
  --> ⊢ Real.exp (-e) ^ (a * b * c) * (shtr cfl cpar (cshift (↑(sz (l + 1)), y)) ∘ fun x => ((fun n => Tt (sz a) (sz b) g (↑c / 8 / ↑n) 0 0 0 0 ^ n) ∘ fun a => a + 1) x * ((fun n => Tt (sz a) (sz b) g (↑c / 8 / ↑n) 0 0 0 0 ^ n) ∘ fun a => a + 1) x) n ≤ (ZS {1, 2, 3} ∅ ∘ (fun x => zn g e 0 0 x (l + 1) b ((p + 1) * c)) ∘ fun n => (n + 1) * p + n) n
  have hτ : (0 : ℝ) ≤ c / 8 / (n + 1 : ℕ) := by positivity
  have : ((p + 1) * c : ℕ) / (8 : ℝ) / ((n + 1) * p + n + 1 : ℕ) = c / 8 / (n + 1 : ℕ) := by push_cast; field_simp; /-> ⊢ (↑p + 1) * ↑c * (↑n + 1) = ↑c * (↑p * (↑n + 1) + ↑n + 1) -/ ring
  simp only [Function.comp, zn, ← sect_zero, sect_smul, this, ZM_Z3 hg hτ, sect_cw_x, Z3_x l fun i _ => Jf_zero _ _ i]
  simp only [Pi.zero_apply, ← trace_proj, Jf_zero, ← pow_add]
  rw [← shear_eq (c := sz ((n + 1) * p + n + 1)) hg hτ (by rw [sz_of, sz_of, ha] <;> grind only) (sz_z2 b) (by rw [sz_of, ] <;> grind only) hp hy,
    shtr_eq ((Tx_symm ..).pow _) (by intros; rfl), ← sq, ← pow_add, show 2 + 2 * l = sz (l + 1) by grind only [sz], show a * b * c = (l + 1) * b * ((p + 1) * c) by rw [ha]; /-> ⊢ (l + 1) * (p + 1) * b * c = (l + 1) * b * ((p + 1) * c) -/ ring]
  --> ⊢ Real.exp (-e) ^ ((l + 1) * b * ((p + 1) * c)) * (proj ufl upar 0 0 * (sperm (fun u q => u (q - (y, ↑(n + 1 + (n + 1))))) 0 * Tx (sz b) (sz ((n + 1) * p + n + 1)) g (↑c / 8 / ↑(n + 1)) 0 0 0 0 0 ^ sz (l + 1))).trace ≤ Real.exp (-e) ^ ((l + 1) * b * ((p + 1) * c)) * (proj ufl upar 0 0 * Tx (sz b) (sz ((n + 1) * p + n + 1)) g (↑c / 8 / ↑(n + 1)) 0 0 0 0 0 ^ sz (l + 1)).trace
  gcongr
  --> ⊢ (proj ufl upar 0 0 * (sperm (fun u q => u (q - (y, ↑(n + 1 + (n + 1))))) 0 * Tx (sz b) (sz ((n + 1) * p + n + 1)) g (↑c / 8 / ↑(n + 1)) 0 0 0 0 0 ^ sz (l + 1))).trace ≤ (proj ufl upar 0 0 * Tx (sz b) (sz ((n + 1) * p + n + 1)) g (↑c / 8 / ↑(n + 1)) 0 0 0 0 0 ^ sz (l + 1)).trace
  exact (Spec.nonempty (Tx_symm ..) (fix_inv (proj_comm (Tx_comm _ _ _ _ _ _ (sz_z2 b)) 0 0))).some.trace_sperm (u_tw.isProj ..)
    (Equiv.subRight _).bijective.comp_right (ZMod.natCast_eq_zero_iff_even.1 (sz_z2 _))

end Neel

end
end

section -- Q2.Gap


/-! The two vacua, a weak gap on the whole space, and a strong gap on translation-invariant states. -/
noncomputable section
open Matrix Finset Real
namespace Neel

section
variable {a b : ℕ} [NeZero a] [NeZero b] {g : ℝ} {p : Z2 × Z2}

def bshift (s : Site a b) : Bond a b ≃ Bond a b := .sumCongr (.addRight s) (.addRight s)

structure IsGauge (p : Z2 × Z2) (s : Site a b) (φ : Cfg (Site a b)) : Prop where
  par : cpar φ = 0
  seam : ∀ e, seam p.1 p.2 (bshift s e) = seam p.1 p.2 e + (φ (src e) + φ (tgt e))

lemma isGauge_zero (s : Site a b) : IsGauge 0 s 0 := ⟨by simp [cpar], by simp⟩

lemma cpar_shift (s) (σ : Cfg (Site a b)) : cpar (cshift s σ) = cpar σ := Equiv.sum_comp (.subRight s) σ
@[simp] lemma cshift_cshift (s s') (σ : Cfg (Site a b)) : cshift s (cshift s' σ) = cshift (s + s') σ := by ext; /-> ⊢ cshift s (cshift s' σ) x✝ = cshift (s + s') σ x✝ -/ simp [cshift, sub_sub]
@[simp] lemma cshift_zero (σ : Cfg (Site a b)) : cshift 0 σ = σ := by ext; /-> x✝ : Site a b  ⊢ cshift 0 σ x✝ = σ x✝ -/ simp [cshift]
lemma cshift_bij (s : Site a b) : (cshift s).Bijective := (Equiv.subRight s).bijective.comp_right

variable {s : Site a b} {φ : Cfg (Site a b)}

lemma IsGauge.comm (h : IsGauge p s φ) : Commute (sperm (cshift s) (φ ⬝ᵥ ·)) (KK a b g 0 0 p.1 p.2) := by
  have this : ∀ e, src (bshift s e) = src e + s ∧ tgt (bshift s e) = tgt e + s := by
    simp [src, tgt, bshift, Prod.ext_iff, sub_add_eq_add_sub]
  refine hop_inter (bshift s) (fun σ e => ?_) (fun σ e => ?_) fun σ e => ?_
  --> σ : Cfg (Site a b);  e : Bond a b  ⊢ cshift s (σ + ends e) = cshift s σ + ends ((bshift s) e)
  · ext; /-> ⊢ cshift s (σ + ends e) x✝ = (cshift s σ + ends ((bshift s) e)) x✝ -/ simp [cshift, ends, this, Pi.single_apply, sub_eq_iff_eq_add]
  --> σ : Cfg (Site a b);  e : Bond a b
  --> ⊢ ends ((bshift s) e) ⬝ᵥ cshift s σ = Neel.seam 0 0 ((bshift s) e) ↔ ends e ⬝ᵥ σ = Neel.seam 0 0 e
  · simp [ends_dot, this, cshift]
  --> σ : Cfg (Site a b);  e : Bond a b
  --> ⊢ Neel.seam p.1 p.2 e + φ ⬝ᵥ (σ + ends e) = φ ⬝ᵥ σ + Neel.seam p.1 p.2 ((bshift s) e)
  · rw [h.seam, dotProduct_add, ← ends_dot, dotProduct_comm (ends e), add_left_comm]

lemma IsGauge.proj (h : IsGauge p s φ) (χ w) : Commute (proj cfl cpar χ w) (sperm (cshift s) (φ ⬝ᵥ ·)) :=
  proj_comm (fun f x => by simp only [commute_iff_eq, twm, sperm_sperm, cpar_shift, dot_cfl, h.par, zero_mul, add_zero, add_comm]; rfl) χ w

lemma shift_dot (x y) : sperm (cshift s) (φ ⬝ᵥ ·) *ᵥ x ⬝ᵥ sperm (cshift s) (φ ⬝ᵥ ·) *ᵥ y = x ⬝ᵥ y :=
  Fintype.sum_bijective _ (cshift_bij s) _ _ fun σ => by simp [mul_mul_mul_comm (sg _) _ (sg _)]

def mag (σ : Cfg (Site a b)) : ℝ := (∑ q, sg (σ q)) / (a * b)

lemma mag_cfl (σ : Cfg (Site a b)) : mag (cfl 1 σ) = -mag σ := by simp [mag, cfl, sg_add, neg_div]
end

variable {g e ε : ℝ} {a t : ℕ} {p : Z2 × Z2}

abbrev Vec (a : ℕ) := Cfg (Site (sz a) (sz a)) → ℝ
abbrev K0 (g : ℝ) (a : ℕ) (p : Z2 × Z2) := KK (sz a) (sz a) g 0 0 p.1 p.2
abbrev vac (g : ℝ) (a : ℕ) (p : Z2 × Z2) (χ : Z2) : Vec a := (spec0 g a χ p).v 0
abbrev evac (g : ℝ) (a : ℕ) (p : Z2 × Z2) (χ : Z2) : ℝ := (spec0 g a χ p).E 0

lemma exists_gauge (p) (s : Site (sz a) (sz a)) : ∃ φ, IsGauge p s φ := by
  have this (f) (s : ZMod (sz a)) : ∃ φ : ZMod (sz a) → Z2, ∀ x, at0 f (x + s) = at0 f x + (φ x + φ (x - 1)) := by
    obtain ⟨k, rfl⟩ := ZMod.natCast_zmod_surjective s
    --> s : Site (sz a) (sz a);  k : ℕ
    --> ⊢ ∃ φ, ∀ (x : ZMod (sz a)), at0 f (x + ↑k) = at0 f x + (φ x + φ (x - 1))
    induction k with
    --> ⊢ ∃ φ, ∀ (x : ZMod (sz a)), at0 f (x + ↑0) = at0 f x + (φ x + φ (x - 1))
    | zero => exact ⟨0, by simp⟩
    | succ k ih =>
      --> ih : ∃ φ, ∀ (x : ZMod (sz a)), at0 f (x + ↑k) = at0 f x + (φ x + φ (x - 1))
      --> ⊢ ∃ φ, ∀ (x : ZMod (sz a)), at0 f (x + ↑(k + 1)) = at0 f x + (φ x + φ (x - 1))
      obtain ⟨φ, h⟩ := ih
      --> φ : ZMod (sz a) → Z2;  h : ∀ (x : ZMod (sz a)), at0 f (x + ↑k) = at0 f x + (φ x + φ (x - 1))
      refine ⟨fun x => φ x + at0 f (x + (k + 1 : ZMod (sz a))), fun x => ?_⟩
      --> x : ZMod (sz a)
      --> ⊢ at0 f (x + ↑(k + 1)) = at0 f x + ((fun x => φ x + at0 f (x + (↑k + 1))) x + (fun x => φ x + at0 f (x + (↑k + 1))) (x - 1))
      simp only [sub_add_add_cancel, h, Nat.cast_succ]; clear h; /-> ⊢ at0 f (x + (↑k + 1)) = at0 f x + (φ x + at0 f (x + (↑k + 1)) + (φ (x - 1) + (at0 f x + (φ x + φ (x - 1))))) -/ grind only
  obtain ⟨u, hu⟩ := this p.1 s.1
  --> u : ZMod (sz a) → Z2;  hu : ∀ (x : ZMod (sz a)), at0 p.1 (x + s.1) = at0 p.1 x + (u x + u (x - 1))
  obtain ⟨v, hv⟩ := this p.2 s.2
  --> v : ZMod (sz a) → Z2;  hv : ∀ (x : ZMod (sz a)), at0 p.2 (x + s.2) = at0 p.2 x + (v x + v (x - 1))
  refine ⟨fun q => u q.1 + v q.2, ?_, ?_⟩
  --> ⊢ (cpar fun q => u q.1 + v q.2) = 0
  · simp only [cpar, sum_add_distrib, Fintype.sum_prod_type, sum_const, card_univ, ZMod.card, nsmul_eq_mul, sz_z2, zero_mul, add_zero]
  --> ⊢ ∀ (e : Bond (sz a) (sz a)), seam p.1 p.2 ((bshift s) e) = seam p.1 p.2 e + (u (src e).1 + v (src e).2 + (u (tgt e).1 + v (tgt e).2))
  · rintro (q | q) <;> simp [seam, bshift, src, tgt, hu, hv] <;> clear hu hv this <;> grind only

def TInv (a : ℕ) (p : Z2 × Z2) : Submodule ℝ (Vec a) where
  carrier := {v | (∀ σ, cpar σ ≠ 0 → v σ = 0) ∧ ∀ s φ, IsGauge p s φ → v ∈ fix (sperm (cshift s) (φ ⬝ᵥ ·))}
  zero_mem' := by simp
  add_mem' h k := ⟨by simp +contextual [h.1, k.1], fun s φ e => add_mem (h.2 s φ e) (k.2 s φ e)⟩
  smul_mem' c _ h := ⟨by simp +contextual [h.1], fun s φ e => Submodule.smul_mem _ c (h.2 s φ e)⟩

variable {x y : Vec a}

lemma TInv.hop (h : x ∈ TInv a p) (g) : K0 g a p *ᵥ x ∈ TInv a p :=
  ⟨fun σ e => by simp [KK, hop_mulVec, h.1, cpar_add, cpar_ends, e], fun s φ e => fix_inv e.comm _ (h.2 s φ e)⟩

lemma TInv.mul (h : x ∈ TInv a p) (f : ℝ → ℝ) : (fun σ => f (mag σ)) * x ∈ TInv a p :=
  ⟨by simp +contextual [h.1], fun s φ e => mem_fix.2 (funext fun σ => by
    --> ⊢ ((sperm (cshift s) fun x => φ ⬝ᵥ x) *ᵥ ((fun σ => f (mag σ)) * x)) σ = ((fun σ => f (mag σ)) * x) σ
    have : mag (cshift s σ) = mag σ := congr($(Equiv.sum_comp (.subRight s) (sg <| σ ·)) / _)
    simp [this, ← congrFun (mem_fix.1 (h.2 s φ e)) σ, mul_left_comm])⟩

lemma TInv.shift (h : x ∈ TInv a p) (k : y ∈ TInv a p) (s σ) : x (cshift s σ) * y (cshift s σ) = x σ * y σ := by
  obtain ⟨φ, e⟩ := exists_gauge p s
  --> φ : Cfg (Site (sz a) (sz a));  e : IsGauge p s φ
  simp [← congrFun (mem_fix.1 (h.2 s φ e)) σ, ← congrFun (mem_fix.1 (k.2 s φ e)) σ, mul_mul_mul_comm (sg _) _ (sg _)]

lemma sbar_mag (h : ∀ s σ, x (cshift (s + s) σ) * y (cshift (s + s) σ) = x σ * y σ) : x ⬝ᵥ (sbar * y) = x ⬝ᵥ (mag * y) := by
  simp only [dotProduct, Pi.mul_apply, mul_left_comm (x _), sbar, mag]
  --> ⊢ ∑ i, (∑ p, sg (i (↑↑p.1, ↑↑p.2))) / 4 * (x i * y i) = ∑ i, (∑ q, sg (i q)) / (↑(sz a) * ↑(sz a)) * (x i * y i)
  simp only [div_mul_eq_mul_div, ← sum_div, Finset.sum_mul, sum_comm (γ := Cfg _)]
  --> ⊢ (∑ y_1, ∑ x_1, sg (x_1 (↑↑y_1.1, ↑↑y_1.2)) * (x x_1 * y x_1)) / 4 = (∑ y_1, ∑ x_1, sg (x_1 y_1) * (x x_1 * y x_1)) / (↑(sz a) * ↑(sz a))
  have this (i j u v) : ∑ σ, sg (σ (u * 2 + i, v * 2 + j)) * (x σ * y σ) = ∑ σ, sg (σ (i, j)) * (x σ * y σ) :=
    (Fintype.sum_bijective _ (cshift_bij ((u, v) + (u, v))) _ _ fun σ => by rw [h]; simp [cshift, mul_two]).symm
  simp only [Fintype.sum_prod_type, sum_blocks (N := sz a) (sz_eq a), Nat.cast_ofNat, this,
    sum_const, card_range, ← Finset.smul_sum]
  --> ⊢ (∑ x_1, ∑ x_2, ∑ x_3, sg (x_3 (↑↑x_1, ↑↑x_2)) * (x x_3 * y x_3)) / 4 = ((a - 1 + 1) • (a - 1 + 1) • ∑ x_1 ∈ range 2, ∑ x_2 ∈ range 2, ∑ σ, sg (σ (↑x_1, ↑x_2)) * (x σ * y σ)) / (↑(sz a) * ↑(sz a))
  simp only [↓Fin.sum_univ_two, ↓Finset.sum_range, nsmul_eq_mul, sz]
  push_cast; field_simp; /-> ⊢ (∑ x_1, sg (x_1 (↑↑0, ↑↑0)) * x x_1 * y x_1 + ∑ x_1, sg (x_1 (↑↑0, ↑↑1)) * x x_1 * y x_1 + (∑ x_1, sg (x_1 (↑↑1, ↑↑0)) * x x_1 * y x_1 + ∑ x_1, sg (x_1 (↑↑1, ↑↑1)) * x x_1 * y x_1)) * 2 ^ 2 = (∑ x_1, sg (x_1 (↑↑0, ↑↑0)) * x x_1 * y x_1 + ∑ x_1, sg (x_1 (↑↑0, ↑↑1)) * x x_1 * y x_1 + (∑ x_1, sg (x_1 (↑↑1, ↑↑0)) * x x_1 * y x_1 + ∑ x_1, sg (x_1 (↑↑1, ↑↑1)) * x x_1 * y x_1)) * 4 -/ ring

lemma dot_sectors (g p) (x y : Vec a) : x ⬝ᵥ y = ∑ χ, ∑ w, ∑ i,
    ((spec g a a 0 0 χ (Prod.fst p) p.2 w).v i ⬝ᵥ x) * ((spec g a a 0 0 χ p.1 p.2 w).v i ⬝ᵥ y) := by
  have : x = ∑ χ, ∑ w, proj cfl cpar χ w *ᵥ x := by
    ext σ; /-> σ : Cfg (Site (sz a) (sz a))  ⊢ x σ = (∑ χ, ∑ w, proj cfl cpar χ w *ᵥ x) σ -/ rcases z2_cases (cpar σ) with e | e <;> simp [↓sum_z2, (site_tw a a).apply, e] <;> ring
  conv_lhs => rw [this]; simp only [sum_dotProduct]
  --> ⊢ ∑ x_1, ∑ i, proj cfl cpar x_1 i *ᵥ x ⬝ᵥ y = …
  refine sum_congr rfl fun χ _ => sum_congr rfl fun w _ => ?_
  --> χ : Z2;  x✝¹ : χ ∈ univ;  w : Z2;  x✝ : w ∈ univ  ⊢ proj cfl cpar χ w *ᵥ x ⬝ᵥ y = …
  have P := (site_tw a a).isProj χ w
  --> P : IsProj (proj cfl cpar χ w)
  rw [(spec g a a 0 0 χ p.1 p.2 w).dot (P.mem x)]
  --> ⊢ ∑ k, (spec g a a 0 0 χ p.1 p.2 w).v k ⬝ᵥ proj cfl cpar χ w *ᵥ x * (spec g a a 0 0 χ p.1 p.2 w).v k ⬝ᵥ y = …
  simp only [← P.symm.dot, mem_fix.1 (Spec.mem ..)]

lemma sect_far {z : Cls → ℝ} (hz : 0 ≤ z) {B k s} (hs : s ∈ B) (hk : 0 ≠ k s) : sect B k z ≤ ZS ∅ ∅ z - z 0 := by
  simp only [sect, ZS, sum_filter, ← sum_erase_add _ _ (mem_univ (0 : Cls))]
  --> ⊢ ((∑ x ∈ univ.erase 0, if ∀ s ∈ B, x s = k s then sg (∑ s ∈ Bᶜ, k s * x s) * z x else 0) + if ∀ s ∈ B, 0 s = k s then sg (∑ s ∈ Bᶜ, k s * 0 s) * z 0 else 0) ≤ ((∑ x ∈ univ.erase 0, if ∀ s ∈ ∅, x s = 0 then sg (∑ s ∈ ∅, x s) * z x else 0) + if ∀ s ∈ ∅, 0 s = 0 then sg (∑ s ∈ ∅, 0 s) * z 0 else 0) - z 0
  rw [if_neg fun h => hk (h s hs), add_zero]
  --> ⊢ (∑ x ∈ univ.erase 0, if ∀ s ∈ B, x s = k s then sg (∑ s ∈ Bᶜ, k s * x s) * z x else 0) ≤ ((∑ x ∈ univ.erase 0, if ∀ s ∈ ∅, x s = 0 then sg (∑ s ∈ ∅, x s) * z x else 0) + if ∀ s ∈ ∅, 0 s = 0 then sg (∑ s ∈ ∅, 0 s) * z 0 else 0) - z 0
  simp only [notMem_empty, false_imp_iff, implies_true, if_true, sum_empty, sg_zero, one_mul, add_sub_cancel_right]
  --> ⊢ … ≤ ∑ x ∈ univ.erase 0, z x
  refine sum_le_sum fun h _ => ?_
  --> h : Cls;  x✝ : h ∈ univ.erase 0
  --> ⊢ (if ∀ s ∈ B, h s = k s then sg (∑ s ∈ Bᶜ, k s * h s) * z h else 0) ≤ z h
  have : 0 ≤ z h := hz h
  unfold sg; /-> ⊢ (if ∀ s ∈ B, h s = k s then (if ∑ s ∈ Bᶜ, k s * h s = 0 then 1 else -1) * z h else 0) ≤ z h -/ split_ifs <;> linarith

lemma bw_eq (E) : bw e a a E ^ t = exp (t / 4 * (E - 4 * a ^ 2 * e)) := by rw [bw, ← exp_nat_mul]; /-> ⊢ rexp (↑t * (E / 4 - ↑a * ↑a * e)) = rexp (↑t / 4 * (E - 4 * ↑a ^ 2 * e)) -/ ring_nf

/-- Two vacua within `δ` of `E`, and everything else below `E - γ`. -/
structure Weak (g : ℝ) (a : ℕ) (p : Z2 × Z2) (E δ γ : ℝ) : Prop where
  lt : δ < γ
  near : ∀ χ, |evac g a p χ - E| ≤ δ
  gap : ∀ x, x ⬝ᵥ K0 g a p *ᵥ x - (E - γ) * (x ⬝ᵥ x) ≤ ∑ χ, (evac g a p χ - (E - γ)) * (vac g a p χ ⬝ᵥ x) ^ 2

lemma Good.weak (G : Good g e ε a a t) (G' : Good g e ε a a (2 * t)) (hg : 0 ≤ g) (h0 : 0 ≤ ε) (h1 : ε ≤ 1e-3) (ht : t ≠ 0) (p) :
    Weak g a p (4 * a ^ 2 * e) (4.2 * ε / t) (20 / t) := by
  have r (k) := (single_le_sum (fun k _ => sub_nonneg.2 (topw_le ..)) (mem_univ k)).trans (G.excited hg h0 h1 G')
  --> r : ∀ (k : Chr), sectT (zz g e a a t) k - topw g e a t k ≤ 33 * ε ^ 2
  have e2 := mul_le_mul_of_nonneg_left h1 h0
  --> e2 : ε * ε ≤ ε * 1e-3
  refine ⟨by gcongr; linarith, fun χ => ?_, fun x => ?_⟩
  --> χ : Z2  ⊢ |evac g a p χ - 4 * ↑a ^ 2 * e| ≤ 4.2 * ε / ↑t
  · have p1 := r (χ, p); have p2 := topw_le g e a t (χ, p); have p3 := abs_le.1 (G.sect hg h0 h1 (χ, p))
    --> p1 : sectT (zz g e a a t) (χ, p) - topw g e a t (χ, p) ≤ 33 * ε ^ 2
    --> p2 : topw g e a t (χ, p) ≤ sectT (zz g e a a t) (χ, p)
    --> p3 : -(1.001 * ε) ≤ sectT (zz g e a a t) (χ, p) - 1 ∧ sectT (zz g e a a t) (χ, p) - 1 ≤ 1.001 * ε
    simp only [topw, bw_eq] at p1 p2
    --> p1 : sectT (zz g e a a t) (χ, p) - rexp (↑t / 4 * ((spec0 g a χ p).E 0 - 4 * ↑a ^ 2 * e)) ≤ 33 * ε ^ 2
    --> p2 : rexp (↑t / 4 * ((spec0 g a χ p).E 0 - 4 * ↑a ^ 2 * e)) ≤ sectT (zz g e a a t) (χ, p)
    have this (u) (h : |exp u - 1| ≤ 1.04 * ε) : |u| ≤ 1.05 * ε := by
      have := mul_le_mul_of_nonneg_left (add_one_le_exp (-u)) (exp_pos u).le
      --> this : rexp u * (-u + 1) ≤ rexp u * rexp (-u)
      simp only [← Real.exp_add, add_neg_cancel, Real.exp_zero, abs_le] at this h ⊢
      --> this : rexp u * (-u + 1) ≤ 1;  h : -(1.04 * ε) ≤ rexp u - 1 ∧ rexp u - 1 ≤ 1.04 * ε
      --> ⊢ -(1.05 * ε) ≤ u ∧ u ≤ 1.05 * ε
      exact ⟨by nlinarith only [this, h.1, h0, h1], by linarith [add_one_le_exp u]⟩
    have := this (t / 4 * (evac g a p χ - 4 * a ^ 2 * e)) (abs_le.2 ⟨by linarith, by linarith⟩)
    --> this : |↑t / 4 * (evac g a p χ - 4 * ↑a ^ 2 * e)| ≤ 1.05 * ε
    rw [abs_mul, abs_of_nonneg (by positivity)] at this
    --> this : ↑t / 4 * |evac g a p χ - 4 * ↑a ^ 2 * e| ≤ 1.05 * ε
    rw [le_div_iff₀ (by positivity)]; /-> ⊢ |evac g a p χ - 4 * ↑a ^ 2 * e| * ↑t ≤ 4.2 * ε -/ linarith
  --> x : Cfg (Site (sz a) (sz a)) → ℝ
  --> ⊢ x ⬝ᵥ K0 g a p *ᵥ x - (4 * ↑a ^ 2 * e - 20 / ↑t) * x ⬝ᵥ x ≤ ∑ χ, (evac g a p χ - (4 * ↑a ^ 2 * e - 20 / ↑t)) * (vac g a p χ ⬝ᵥ x) ^ 2
  have low {E} (h : bw e a a E ^ t ≤ 1e-3) (c : ℝ) : (E - (4 * a ^ 2 * e - 20 / t)) * c ^ 2 ≤ 0 := by
    grw [show 1e-3 ≤ exp (-1) ^ 5 by grw [← exp_neg_one_gt_d9]; norm_num, bw_eq, ← exp_nat_mul, exp_le_exp] at h
    --> h : ↑t / 4 * (E - 4 * ↑a ^ 2 * e) ≤ ↑5 * -1
    exact mul_nonpos_of_nonpos_of_nonneg (by field_simp; linarith) (sq_nonneg c)
  have this (χ w i) (c : ℝ) : let s := spec g a a 0 0 χ p.1 p.2 w
      (s.v i ⬝ᵥ x) * (s.v i ⬝ᵥ K0 g a p *ᵥ x) - c * ((s.v i ⬝ᵥ x) * (s.v i ⬝ᵥ x)) = (s.E i - c) * (s.v i ⬝ᵥ x) ^ 2 := by
    intro s; rw [← KK_symm.dot, s.eig, smul_dotProduct, smul_eq_mul]; /-> s : Spec (KK (sz a) (sz a) g 0 0 p.1 p.2) (fix (proj cfl cpar χ w))  ⊢ s.v i ⬝ᵥ x * (s.E i * s.v i ⬝ᵥ x) - c * (s.v i ⬝ᵥ x * s.v i ⬝ᵥ x) = (s.E i - c) * (s.v i ⬝ᵥ x) ^ 2 -/ ring
  simp only [dot_sectors g p x, Finset.mul_sum, ← sum_sub_distrib, this]
  --> ⊢ ∑ x_1, ∑ x_2, ∑ x_3, ((spec g a a 0 0 x_1 p.1 p.2 x_2).E x_3 - (4 * ↑a ^ 2 * e - 20 / ↑t)) * ((spec g a a 0 0 x_1 p.1 p.2 x_2).v x_3 ⬝ᵥ x) ^ 2 ≤ …
  refine sum_le_sum fun χ _ => ?_
  --> χ : Z2;  x✝ : χ ∈ univ
  --> ⊢ ∑ x_1, ∑ x_2, ((spec g a a 0 0 χ p.1 p.2 x_1).E x_2 - (4 * ↑a ^ 2 * e - 20 / ↑t)) * ((spec g a a 0 0 χ p.1 p.2 x_1).v x_2 ⬝ᵥ x) ^ 2 ≤ …
  rw [sum_z2, ← sum_erase_add _ _ (mem_univ 0)]
  --> ⊢ ∑ x_1 ∈ univ.erase 0, ((spec g a a 0 0 χ p.1 p.2 0).E x_1 - (4 * ↑a ^ 2 * e - 20 / ↑t)) * ((spec g a a 0 0 χ p.1 p.2 0).v x_1 ⬝ᵥ x) ^ 2 + ((spec g a a 0 0 χ p.1 p.2 0).E 0 - (4 * ↑a ^ 2 * e - 20 / ↑t)) * ((spec g a a 0 0 χ p.1 p.2 0).v 0 ⬝ᵥ x) ^ 2 + ∑ x_1, ((spec g a a 0 0 χ p.1 p.2 1).E x_1 - (4 * ↑a ^ 2 * e - 20 / ↑t)) * ((spec g a a 0 0 χ p.1 p.2 1).v x_1 ⬝ᵥ x) ^ 2 ≤ …
  refine add_le_of_le_of_nonpos (add_le_of_nonpos_left (sum_nonpos fun i hi => low ?_ _)) (sum_nonpos fun i hi => low ?_ _) <;>
    refine (single_le_sum (f := fun i => bw e a a (Spec.E _ i) ^ t) (fun _ _ => pow_nonneg (bw_pos ..).le _) hi).trans ?_
  --> i : Fin (spec g a a 0 0 χ p.1 p.2 0).n;  hi : i ∈ univ.erase 0
  --> ⊢ ∑ x ∈ univ.erase 0, bw e a a ((spec g a a 0 0 χ p.1 p.2 0).E x) ^ t ≤ 1e-3
  · have := r (χ, p)
    --> this : sectT (zz g e a a t) (χ, p) - topw g e a t (χ, p) ≤ 33 * ε ^ 2
    rw [sectT_zz, topw] at this; rw [sum_erase_eq_sub (mem_univ _)]; /-> this : ∑ i, bw e a a ((spec0 g a (χ, p).1 (χ, p).2).E i) ^ t - bw e a a ((spec0 g a (χ, p).1 (χ, p).2).E 0) ^ t ≤ 33 * ε ^ 2  ⊢ ∑ x, bw e a a ((spec g a a 0 0 χ p.1 p.2 0).E x) ^ t - bw e a a ((spec g a a 0 0 χ p.1 p.2 0).E 0) ^ t ≤ 1e-3 -/ linarith
  --> i : Fin (spec g a a 0 0 χ p.1 p.2 1).n;  hi : i ∈ univ
  --> ⊢ ∑ x, bw e a a ((spec g a a 0 0 χ p.1 p.2 1).E x) ^ t ≤ 1e-3
  · exact (sect_time ![0, 0, χ, p.1, p.2, 1]).ge.trans ((sect_far (zz_nonneg e hg a a t) (s := 5) (by simp) (by simp)).trans (G.rest.trans h1))

lemma Good.even (G : Good g e ε a a t) (G' : Good g e ε a a (2 * t)) (hg : 0 ≤ g) (h0 : 0 ≤ ε) (h1 : ε ≤ 1e-3) (ht : t ≠ 0) {γ}
    (hγ : 33 * ε ^ 2 ≤ exp (t / 4 * -γ)) (p x) (hx : ∀ σ, cpar σ ≠ 0 → x σ = 0) (z : ∀ χ, vac g a p χ ⬝ᵥ x = 0) : x ⬝ᵥ K0 g a p *ᵥ x ≤ (4 * a ^ 2 * e - γ) * (x ⬝ᵥ x) := by
  simp only [dot_sectors g p x, Finset.mul_sum]
  --> ⊢ ∑ χ, ∑ w, ∑ i, (spec g a a 0 0 χ p.1 p.2 w).v i ⬝ᵥ x * (spec g a a 0 0 χ p.1 p.2 w).v i ⬝ᵥ K0 g a p *ᵥ x ≤ ∑ x_1, ∑ x_2, ∑ i, (4 * ↑a ^ 2 * e - γ) * ((spec g a a 0 0 x_1 p.1 p.2 x_2).v i ⬝ᵥ x * (spec g a a 0 0 x_1 p.1 p.2 x_2).v i ⬝ᵥ x)
  refine sum_le_sum fun χ _ => sum_le_sum fun w _ => sum_le_sum fun i _ => ?_
  --> χ : Z2;  x✝² : χ ∈ univ;  w : Z2;  x✝¹ : w ∈ univ;  i : Fin (spec g a a 0 0 χ p.1 p.2 w).n
  --> x✝ : i ∈ univ
  --> ⊢ … ≤ (4 * ↑a ^ 2 * e - γ) * ((spec g a a 0 0 χ p.1 p.2 w).v i ⬝ᵥ x * (spec g a a 0 0 χ p.1 p.2 w).v i ⬝ᵥ x)
  rw [← KK_symm.dot, Spec.eig, smul_dotProduct, mul_smul_comm, ← sq, smul_eq_mul]
  --> ⊢ (spec g a a 0 0 χ p.1 p.2 w).E i * ((spec g a a 0 0 χ p.1 p.2 w).v i ⬝ᵥ x) ^ 2 ≤ (4 * ↑a ^ 2 * e - γ) * ((spec g a a 0 0 χ p.1 p.2 w).v i ⬝ᵥ x) ^ 2
  obtain rfl | rfl := z2_cases w
  --> x✝¹ : 0 ∈ univ;  i : Fin (spec g a a 0 0 χ p.1 p.2 0).n
  --> ⊢ (spec g a a 0 0 χ p.1 p.2 0).E i * ((spec g a a 0 0 χ p.1 p.2 0).v i ⬝ᵥ x) ^ 2 ≤ (4 * ↑a ^ 2 * e - γ) * ((spec g a a 0 0 χ p.1 p.2 0).v i ⬝ᵥ x) ^ 2
  · obtain rfl | hi := eq_or_ne i 0; /-> ⊢ (spec g a a 0 0 χ p.1 p.2 0).E 0 * ((spec g a a 0 0 χ p.1 p.2 0).v 0 ⬝ᵥ x) ^ 2 ≤ (4 * ↑a ^ 2 * e - γ) * ((spec g a a 0 0 χ p.1 p.2 0).v 0 ⬝ᵥ x) ^ 2 -/ · simp [z]
    --> hi : i ≠ 0
    have r := (single_le_sum (fun k _ => sub_nonneg.2 (topw_le ..)) (mem_univ (χ, p))).trans (G.excited hg h0 h1 G')
    --> r : sectT (zz g e a a t) (χ, p) - topw g e a t (χ, p) ≤ 33 * ε ^ 2
    rw [sectT_zz, topw, ← sum_erase_eq_sub (mem_univ _)] at r
    --> r : ∑ x ∈ univ.erase 0, bw e a a ((spec0 g a (χ, p).1 (χ, p).2).E x) ^ t ≤ 33 * ε ^ 2
    grw [← single_le_sum (a := i) (fun _ _ => pow_nonneg (bw_pos ..).le _) (by simpa), hγ, bw_eq, exp_le_exp] at r
    --> r : ↑t / 4 * ((spec0 g a (χ, p).1 (χ, p).2).E i - 4 * ↑a ^ 2 * e) ≤ ↑t / 4 * -γ
    gcongr; /-> ⊢ (spec g a a 0 0 χ p.1 p.2 0).E i ≤ 4 * ↑a ^ 2 * e - γ -/ linarith only [le_of_mul_le_mul_left r (by positivity)]
  --> x✝¹ : 1 ∈ univ;  i : Fin (spec g a a 0 0 χ p.1 p.2 1).n
  --> ⊢ (spec g a a 0 0 χ p.1 p.2 1).E i * ((spec g a a 0 0 χ p.1 p.2 1).v i ⬝ᵥ x) ^ 2 ≤ (4 * ↑a ^ 2 * e - γ) * ((spec g a a 0 0 χ p.1 p.2 1).v i ⬝ᵥ x) ^ 2
  · rw [show _ ⬝ᵥ x = 0 from sum_eq_zero fun σ _ => ?_]; /-> ⊢ (spec g a a 0 0 χ p.1 p.2 1).E i * 0 ^ 2 ≤ (4 * ↑a ^ 2 * e - γ) * 0 ^ 2 -/ · simp
    --> σ : Cfg (Site (sz a) (sz a));  x✝ : σ ∈ univ  ⊢ (spec g a a 0 0 χ p.1 p.2 1).v i σ * x σ = 0
    by_cases z : cpar σ = 0
    --> z : cpar σ = 0
    exacts [mul_eq_zero_of_left (((site_tw a a).mem.1 (Spec.mem ..)).1 σ (by simp [z])) _, by simp [hx σ z]]

lemma sector_orth {χ χ' w} (hx : x ∈ fix (proj cfl cpar χ w)) (hy : y ∈ fix (proj cfl cpar χ' w)) (h : χ ≠ χ') : x ⬝ᵥ y = 0 := by
  rw [← mem_fix.1 hx, ((site_tw a a).isProj ..).symm.dot]
  --> ⊢ x ⬝ᵥ proj cfl cpar χ w *ᵥ y = 0
  simp [dotProduct, (site_tw a a).apply, ((site_tw a a).mem.1 hy).2, ← mul_assoc, ← sg_add, show χ + χ' = 1 by clear hx hy; decide +revert]

lemma vac_orth (χ χ') : vac g a p χ ⬝ᵥ vac g a p χ' = if χ = χ' then 1 else 0 := by
  split_ifs with h
  --> h : χ = χ'  ⊢ vac g a p χ ⬝ᵥ vac g a p χ' = 1
  · subst h; /-> ⊢ vac g a p χ ⬝ᵥ vac g a p χ = 1 -/ simp [Spec.orth]
  --> h : ¬χ = χ'  ⊢ vac g a p χ ⬝ᵥ vac g a p χ' = 0
  · exact sector_orth (Spec.mem ..) (Spec.mem ..) h

lemma vac_mag (χ) : vac g a p χ ⬝ᵥ (mag * vac g a p χ) = 0 := sector_orth (Spec.mem ..) (odd_mem mag_cfl (Spec.mem ..)) (by simp)

def exc (g : ℝ) (p : Z2 × Z2) (x : Vec a) := x - ∑ χ, (vac g a p χ ⬝ᵥ x) • vac g a p χ

lemma vac_exc (χ) : vac g a p χ ⬝ᵥ exc g p x = 0 := by simp [exc, dotProduct_sum, vac_orth]

lemma exc_dot : exc g p x ⬝ᵥ y = x ⬝ᵥ y - ∑ χ, (vac g a p χ ⬝ᵥ x) * (vac g a p χ ⬝ᵥ y) := by simp [exc, sum_dotProduct]

lemma exc_sq : exc g p x ⬝ᵥ exc g p x = x ⬝ᵥ x - ∑ χ, (vac g a p χ ⬝ᵥ x) ^ 2 := by
  rw [exc_dot, dotProduct_comm, exc_dot]; /-> ⊢ x ⬝ᵥ x - ∑ χ, vac g a p χ ⬝ᵥ x * vac g a p χ ⬝ᵥ x - ∑ χ, vac g a p χ ⬝ᵥ x * vac g a p χ ⬝ᵥ exc g p x = … -/ simp [vac_exc, sq]

variable {E δ γ : ℝ}

lemma Weak.shift (W : Weak g a p E δ γ) {s φ} (h : IsGauge p s φ) (χ) :
    ∃ c : ℝ, c * c = 1 ∧ sperm (cshift s) (φ ⬝ᵥ ·) *ᵥ vac g a p χ = c • vac g a p χ := by
  have h1 := fix_inv (h.proj χ 0) (vac g a p χ) (Spec.mem ..)
  --> h1 : (sperm (cshift s) fun x => φ ⬝ᵥ x) *ᵥ vac g a p χ ∈ fix (proj cfl cpar χ 0)
  have h2 := congr($((h.comm (g := g)).eq) *ᵥ vac g a p χ)
  --> h2 : ((sperm (cshift s) fun x => φ ⬝ᵥ x) * KK (sz a) (sz a) g 0 0 p.1 p.2) *ᵥ vac g a p χ = (KK (sz a) (sz a) g 0 0 p.1 p.2 * sperm (cshift s) fun x => φ ⬝ᵥ x) *ᵥ vac g a p χ
  have h3 := shift_dot (s := s) (φ := φ) (vac g a p χ) (vac g a p χ)
  --> h3 : (sperm (cshift s) fun x => φ ⬝ᵥ x) *ᵥ vac g a p χ ⬝ᵥ (sperm (cshift s) fun x => φ ⬝ᵥ x) *ᵥ vac g a p χ = vac g a p χ ⬝ᵥ vac g a p χ
  simp only [← mulVec_mulVec, Spec.eig, mulVec_smul] at h2
  --> h2 : (spec0 g a χ p).E 0 • (sperm (cshift s) fun x => φ ⬝ᵥ x) *ᵥ (spec0 g a χ p).v 0 = KK (sz a) (sz a) g 0 0 p.1 p.2 *ᵥ (sperm (cshift s) fun x => φ ⬝ᵥ x) *ᵥ vac g a p χ
  generalize sperm (cshift s) (φ ⬝ᵥ ·) *ᵥ vac g a p χ = x at *
  --> x : Cfg (Site (sz a) (sz a)) → ℝ;  h1 : x ∈ fix (proj cfl cpar χ 0)
  --> h3 : x ⬝ᵥ x = vac g a p χ ⬝ᵥ vac g a p χ
  --> h2 : (spec0 g a χ p).E 0 • x = KK (sz a) (sz a) g 0 0 p.1 p.2 *ᵥ x
  --> ⊢ ∃ c, c * c = 1 ∧ x = c • vac g a p χ
  have h4 : exc g p x = x - (vac g a p χ ⬝ᵥ x) • vac g a p χ := by
    rw [exc, Fintype.sum_eq_single χ fun _ e => by rw [sector_orth (Spec.mem ..) h1 e, zero_smul]]
  have h5 : K0 g a p *ᵥ exc g p x = evac g a p χ • exc g p x := by rw [h4, mulVec_sub, mulVec_smul, ← h2, Spec.eig]; /-> ⊢ (spec0 g a χ p).E 0 • x - (vac g a p χ ⬝ᵥ x) • (spec0 g a χ p).E 0 • (spec0 g a χ p).v 0 = evac g a p χ • (x - (vac g a p χ ⬝ᵥ x) • vac g a p χ) -/ module
  have h6 := W.gap (exc g p x)
  --> h6 : exc g p x ⬝ᵥ K0 g a p *ᵥ exc g p x - (E - γ) * exc g p x ⬝ᵥ exc g p x ≤ ∑ χ, (evac g a p χ - (E - γ)) * (vac g a p χ ⬝ᵥ exc g p x) ^ 2
  simp only [h5, vac_exc, sum_z2, dotProduct_smul, smul_eq_mul] at h6
  --> h6 : evac g a p χ * exc g p x ⬝ᵥ exc g p x - (E - γ) * exc g p x ⬝ᵥ exc g p x ≤ (evac g a p 0 - (E - γ)) * 0 ^ 2 + (evac g a p 1 - (E - γ)) * 0 ^ 2
  have h7 : exc g p x ⬝ᵥ exc g p x = 0 := by nlinarith only [h6, dot_self_nonneg (exc g p x), W.lt, neg_le_of_abs_le (W.near χ)]
  rw [dotProduct_self_eq_zero, h4, sub_eq_zero] at h7
  --> h7 : x = (vac g a p χ ⬝ᵥ x) • vac g a p χ
  exact ⟨_, by rw [h7] at h3; simpa [vac_orth] using h3, h7⟩

lemma Weak.mem (W : Weak g a p E δ γ) {χ} (hx : x ∈ TInv a p) (h : vac g a p χ ⬝ᵥ x ≠ 0) : vac g a p χ ∈ TInv a p := by
  refine ⟨((site_tw a a).mem.1 (Spec.mem ..)).1, fun s φ e => ?_⟩
  --> s : Site (sz a) (sz a);  φ : Cfg (Site (sz a) (sz a));  e : IsGauge p s φ
  --> ⊢ vac g a p χ ∈ fix (sperm (cshift s) fun x => φ ⬝ᵥ x)
  obtain ⟨c, -, hc⟩ := W.shift e χ
  --> c : ℝ;  hc : (sperm (cshift s) fun x => φ ⬝ᵥ x) *ᵥ vac g a p χ = c • vac g a p χ
  have := shift_dot (s := s) (φ := φ) (vac g a p χ) x
  --> this : (sperm (cshift s) fun x => φ ⬝ᵥ x) *ᵥ vac g a p χ ⬝ᵥ (sperm (cshift s) fun x => φ ⬝ᵥ x) *ᵥ x = vac g a p χ ⬝ᵥ x
  rw [hc, mem_fix.1 (hx.2 s φ e), smul_dotProduct, smul_eq_mul, mul_eq_right₀ h] at this
  --> this : c = 1
  rw [mem_fix, hc, this, one_smul]

lemma Weak.mu_eq (W : Weak g a 0 E δ γ) : mu g a 0 = vac g a 0 1 ⬝ᵥ (mag * vac g a 0 0) := by
  suffices ∀ χ s σ, vac g a 0 χ (cshift (s + s) σ) = vac g a 0 χ σ from sbar_mag fun s σ => congr($(this ..) * $(this ..))
  intro χ s σ
  --> χ : Z2;  s : Site (sz a) (sz a);  σ : Cfg (Site (sz a) (sz a))
  obtain ⟨c, h1, h2⟩ := W.shift (isGauge_zero s) χ
  --> c : ℝ;  h1 : c * c = 1;  h2 : (sperm (cshift s) fun x => 0 ⬝ᵥ x) *ᵥ vac g a 0 χ = c • vac g a 0 χ
  simp only [funext_iff, sperm_mulVec, zero_dotProduct, sg_zero, one_mul, Pi.smul_apply] at h2
  --> h2 : ∀ (x : Cfg (Site (sz a) (sz a))), vac g a 0 χ (cshift s x) = c • vac g a 0 χ x
  rw [← cshift_cshift, h2, h2, smul_smul, h1, one_smul]

lemma Dom.bessel {X : Type*} [Fintype X] [DecidableEq X] {A B Q : Matrix X X ℝ} (h : Dom A B) (hQ : IsProj Q) {u v : X → ℝ}
    (hu : u ⬝ᵥ u = 1) (hv : v ⬝ᵥ v = 1) (huv : u ⬝ᵥ v = 0) (H : ∀ α β : ℝ, Q *ᵥ |α • u + β • v| = |α • u + β • v|) :
    A *ᵥ u ⬝ᵥ A *ᵥ u + A *ᵥ v ⬝ᵥ A *ᵥ v ≤ (B * (Q * Bᵀ)).trace := by
  refine sum_add_distrib.ge.trans (sum_le_sum fun i _ => ?_)
  --> i : X;  x✝ : i ∈ univ  ⊢ (A *ᵥ u) i * (A *ᵥ u) i + (A *ᵥ v) i * (A *ᵥ v) i ≤ (B * (Q * Bᵀ)).diag i
  change (A i ⬝ᵥ u) * (A i ⬝ᵥ u) + (A i ⬝ᵥ v) * (A i ⬝ᵥ v) ≤ B i ⬝ᵥ Q *ᵥ B i
  let w := (A i ⬝ᵥ u) • u + (A i ⬝ᵥ v) • v
  have h1 := pow_le_pow_left₀ (abs_nonneg _) (abs_dot_le (h i) (y := w) (y' := |w|) fun _ => le_rfl) 2
  --> h1 : |A i ⬝ᵥ w| ^ 2 ≤ (B i ⬝ᵥ |w|) ^ 2
  grw [← H, ← hQ.symm.dot, dot_sq_le, show |w| ⬝ᵥ |w| = w ⬝ᵥ w by simp [dotProduct], sq_abs] at h1
  --> h1 : (A i ⬝ᵥ w) ^ 2 ≤ Q *ᵥ B i ⬝ᵥ Q *ᵥ B i * w ⬝ᵥ w
  simp only [w, dotProduct_add, add_dotProduct, dotProduct_smul, smul_dotProduct, dotProduct_comm v u, hu, hv, huv, smul_eq_mul] at h1
  --> h1 : (A i ⬝ᵥ u * A i ⬝ᵥ u + A i ⬝ᵥ v * A i ⬝ᵥ v) ^ 2 ≤ Q *ᵥ B i ⬝ᵥ Q *ᵥ B i * (A i ⬝ᵥ u * (A i ⬝ᵥ u * 1 + A i ⬝ᵥ v * 0) + A i ⬝ᵥ v * (A i ⬝ᵥ u * 0 + A i ⬝ᵥ v * 1))
  rw [← hQ.idem, ← mulVec_mulVec, ← hQ.symm.dot]
  --> ⊢ A i ⬝ᵥ u * A i ⬝ᵥ u + A i ⬝ᵥ v * A i ⬝ᵥ v ≤ Q *ᵥ B i ⬝ᵥ Q *ᵥ B i
  nlinarith [dot_self_nonneg (Q *ᵥ B i)]

theorem shear_gap (hg : 0 ≤ g) {l : ℕ} (hl : l ≠ 0) (ha : a = l * 4) (c : ℕ) (hx : x ∈ TInv a p) (hy : y ∈ TInv a p)
    {χ} (fx : x ∈ fix (proj cfl cpar χ 0)) (fy : y ∈ fix (proj cfl cpar χ 0))
    (xx : x ⬝ᵥ x = 1) (yy : y ⬝ᵥ y = 1) (xy : x ⬝ᵥ y = 0) {E E' : ℝ} (ex : K0 g a p *ᵥ x = E • x) (ey : K0 g a p *ᵥ y = E' • y) :
    16 * (bw e a a E ^ c + bw e a a E' ^ c) ≤ ZS {0, 1, 5} ∅ (zz g e a a c) + 3 * ZS {1, 2, 3} ∅ (zz g e (l * 2) a (2 * c)) +
      12 * ZS {1, 2, 3} ∅ (zz g e l a (4 * c)) := by
  have S4 (y) := shear_le hg e hl (p := 4) (by simp) rfl ha a c (y := y)
  --> S4 : ∀ (y : ZMod (sz a)), ↑4 * y = 0 → rexp (-e) ^ (a * a * c) * shtr cfl cpar (cshift (↑(sz l), y)) (heat (KK (sz a) (sz a) g 0 0 0 0) (↑c / 4)) ≤ ZS {1, 2, 3} ∅ (zz g e l a (4 * c))
  have S2 (y) := shear_le hg e (a := a) (l := l * 2) (p := 2) (by omega) (by simp) rfl (by omega) a c (y := y)
  --> S2 : ∀ (y : ZMod (sz a)), ↑2 * y = 0 → rexp (-e) ^ (a * a * c) * shtr cfl cpar (cshift (↑(sz (l * 2)), y)) (heat (KK (sz a) (sz a) g 0 0 0 0) (↑c / 4)) ≤ ZS {1, 2, 3} ∅ (zz g e (l * 2) a (2 * c))
  have u4 := congr(($(show 4 * sz l = sz a by simp only [sz]; omega) : ZMod (sz a)))
  --> u4 : ↑(4 * sz l) = ↑(sz a)
  rw [ZMod.natCast_self, Nat.cast_mul] at u4
  --> u4 : ↑4 * ↑(sz l) = 0
  rw [show sz (l * 2) = 2 * sz l by simp only [sz]; omega, Nat.cast_mul] at S2
  --> S2 : ∀ (y : ZMod (sz a)), ↑2 * y = 0 → rexp (-e) ^ (a * a * c) * shtr cfl cpar (cshift (↑2 * ↑(sz l), y)) … ≤ …
  generalize (sz l : ZMod (sz a)) = u at *
  --> u : ZMod (sz a)
  --> S4 : ∀ (y : ZMod (sz a)), ↑4 * y = 0 → rexp (-e) ^ (a * a * c) * shtr cfl cpar (cshift (u, y)) … ≤ ZS {1, 2, 3} ∅ (zz g e l a (4 * c))
  --> S2 : ∀ (y : ZMod (sz a)), ↑2 * y = 0 → rexp (-e) ^ (a * a * c) * shtr cfl cpar (cshift (↑2 * u, y)) … ≤ …
  --> u4 : ↑4 * u = 0
  let ι₁ : ZMod 4 →+ ZMod (sz a) := ZMod.lift 4 ⟨zmultiplesHom _ u, by simpa using u4⟩
  let U (s : Site (sz a) (sz a)) := sperm (cshift s) 0
  have UU (s s') : U s * U s' = U (s' + s) := by simp [U, sperm_sperm]; /-> ⊢ (sperm (fun x => cshift (s' + s) x) fun x => 0) = sperm (cshift (s' + s)) 0 -/ rfl
  have UT (s) : (U s)ᵀ = U (-s) := sperm_transpose (by simp) (by simp) _
  have UP (s) : Commute (proj cfl cpar 0 0) (U s) := by simpa [U, Pi.zero_def] using (isGauge_zero s).proj 0 0
  let G := (16⁻¹ : ℝ) • ∑ i, U (ι₁.prodMap ι₁ i)
  have GG : G * G = G := by
    simp only [G, smul_mul_smul_comm, sum_mul_sum, UU, ← map_add, sum_shift _ fun i => U (ι₁.prodMap ι₁ i)]
    --> ⊢ (16⁻¹ * 16⁻¹) • ∑ x, ∑ i, U ((ι₁.prodMap ι₁) i) = 16⁻¹ • ∑ i, U ((ι₁.prodMap ι₁) i)
    rw [sum_const, show #univ = 16 from rfl]; /-> ⊢ (16⁻¹ * 16⁻¹) • 16 • ∑ i, U ((ι₁.prodMap ι₁) i) = 16⁻¹ • ∑ i, U ((ι₁.prodMap ι₁) i) -/ module
  have GT : Gᵀ = G := by
    simp only [G, transpose_smul, transpose_sum, UT, ← map_neg]
    --> ⊢ 16⁻¹ • ∑ x, U ((ι₁.prodMap ι₁) (-x)) = 16⁻¹ • ∑ i, U ((ι₁.prodMap ι₁) i)
    exact congrArg _ (Equiv.sum_comp (.neg _) fun i => U (ι₁.prodMap ι₁ i))
  have GP : Commute (proj cfl cpar 0 0) G := .smul_right (.sum_right _ _ _ fun _ _ => UP _) _
  have P := (site_tw a a).isProj 0 0
  --> P : IsProj (proj cfl cpar 0 0)
  have c0 : (0 : ℝ) ≤ c / 8 := by positivity
  have B := Dom.bessel (heat_dom hg c0 a a 0 0 p.1 p.2) (Q := proj cfl cpar 0 0 * G)
    ⟨by rw [Matrix.IsSymm, transpose_mul, GT, P.symm, GP], by rw [GP.symm.mul_mul_mul_comm, GG, P.idem]⟩ xx yy xy fun α β => ?_
  swap
  --> α β : ℝ  ⊢ (proj cfl cpar 0 0 * G) *ᵥ |α • x + β • y| = |α • x + β • y|
  · have h1 := add_mem (Submodule.smul_mem _ α hx) (Submodule.smul_mem _ β hy)
    --> h1 : α • x + β • y ∈ TInv a p
    have h2 := (site_tw a a).mem.1 (add_mem (Submodule.smul_mem _ α fx) (Submodule.smul_mem _ β fy))
    --> h2 : (∀ (x_1 : Cfg (Site (sz a) (sz a))), cpar x_1 ≠ 0 → (α • x + β • y) x_1 = 0) ∧ ∀ (x_1 : Cfg (Site (sz a) (sz a))), (α • x + β • y) (cfl 1 x_1) = sg χ * (α • x + β • y) x_1
    generalize α • x + β • y = w at h1 h2
    --> w : Vec a;  h1 : w ∈ TInv a p
    --> h2 : (∀ (x : Cfg (Site (sz a) (sz a))), cpar x ≠ 0 → w x = 0) ∧ ∀ (x : Cfg (Site (sz a) (sz a))), w (cfl 1 x) = sg χ * w x
    --> ⊢ (proj cfl cpar 0 0 * G) *ᵥ |w| = |w|
    have h3 (s) : U s *ᵥ |w| = |w| := funext fun σ => by simpa [U, abs_eq_iff_mul_self_eq] using TInv.shift h1 h1 s σ
    have : G *ᵥ |w| = |w| := by simp only [G, smul_mulVec, sum_mulVec, h3]; rw [sum_const, show #univ = 16 from rfl]; /-> ⊢ 16⁻¹ • 16 • |w| = |w| -/ module
    rw [← mulVec_mulVec, this, ← mem_fix, (site_tw a a).mem]
    --> ⊢ (∀ (x : Cfg (Site (sz a) (sz a))), cpar x ≠ 0 → |w| x = 0) ∧ ∀ (x : Cfg (Site (sz a) (sz a))), |w| (cfl 1 x) = sg 0 * |w| x
    simp +contextual [h2.1, h2.2]
  --> B : heat (KK (sz a) (sz a) g 0 0 p.1 p.2) (↑c / 8) *ᵥ x ⬝ᵥ heat (KK (sz a) (sz a) g 0 0 p.1 p.2) (↑c / 8) *ᵥ x + heat (KK (sz a) (sz a) g 0 0 p.1 p.2) (↑c / 8) *ᵥ y ⬝ᵥ heat (KK (sz a) (sz a) g 0 0 p.1 p.2) (↑c / 8) *ᵥ y ≤ (heat (KK (sz a) (sz a) g 0 0 0 0) (↑c / 8) * (proj cfl cpar 0 0 * G * (heat (KK (sz a) (sz a) g 0 0 0 0) (↑c / 8))ᵀ)).trace
  rw [heat_symm, trace_mul_comm, mul_assoc, heat_mul KK_symm, mul_assoc, show (c / 8 + c / 8 : ℝ) = c / 4 by ring] at B
  --> B : … ≤ (proj cfl cpar 0 0 * (G * heat (KK (sz a) (sz a) g 0 0 0 0) (↑c / 4))).trace
  let S (s) := exp (-e) ^ (a * a * c) * shtr cfl cpar (cshift s) (heat (KK (sz a) (sz a) g 0 0 0 0) (c / 4))
  have hS (s) : S s = exp (-e) ^ (a * a * c) * (proj cfl cpar 0 0 * (U s * heat (KK (sz a) (sz a) g 0 0 0 0) (c / 4))).trace := by
    rw [← shtr_eq (fl := cfl) (γ := cshift s) (heat_symm ..) fun _ _ => rfl]
  have Sn (s) : S (-s) = S s := by
    rw [hS, hS, ← trace_transpose, transpose_mul, transpose_mul, heat_symm, UT, P.symm, neg_neg, ← trace_mul_cycle, ← UP, Matrix.mul_assoc]
  have Sw (i j) : S (i, j) = S (j, i) := by
    simp only [S, shtr]; congr! 4 with f
    --> f : Z2;  a✝¹ : f ∈ univ;  a✝ : x✝ ∈ univ
    --> ⊢ ∑ u, sg (x✝ * cpar u) * heat (KK (sz a) (sz a) g 0 0 0 0) (↑c / 4) u (cfl f (cshift (i, j) u)) = ∑ u, sg (x✝ * cpar u) * heat (KK (sz a) (sz a) g 0 0 0 0) (↑c / 4) u (cfl f (cshift (j, i) u))
    exact Fintype.sum_equiv cswap _ _ fun σ => by rw [← heat_swap, cpar_swap]; /-> σ : Cfg (Site (sz a) (sz a))  ⊢ sg (x✝ * cpar σ) * heat (KK (sz a) (sz a) g 0 0 0 0) (↑c / 4) (cswap σ) (cswap (cfl f (cshift (i, j) σ))) = sg (x✝ * cpar σ) * heat (KK (sz a) (sz a) g 0 0 0 0) (↑c / 4) (cswap σ) (cfl f (cshift (j, i) (cswap σ))) -/ rfl
  have S1 : S (0, 0) = ZS {0, 1, 5} ∅ (zz g e a a c) := by
    rw [hS, ← sect_zero, sect_time, (spec g a a 0 0 0 0 0 0).trace P, Finset.mul_sum, show U (0, 0) = 1 from
      congr(sperm $(funext cshift_zero) 0).trans sperm_id]
    --> ⊢ ∑ i, rexp (-e) ^ (a * a * c) * (spec g a a 0 0 0 0 0 0).v i ⬝ᵥ (1 * heat (KK (sz a) (sz a) g 0 0 0 0) (↑c / 4)) *ᵥ (spec g a a 0 0 0 0 0 0).v i = ∑ i, bw e a a ((spec g a a (0 0) (0 1) (0 2) (0 3) (0 4) (0 5)).E i) ^ c
    exact sum_congr rfl fun i _ => .trans (by simp [heat_eig KK_symm (Spec.eig _ _), Spec.orth]) (bw_pow _)
  trans ∑ i, ∑ j, S (ι₁ i, ι₁ j)
  --> ⊢ 16 * (bw e a a E ^ c + bw e a a E' ^ c) ≤ ∑ i, ∑ j, S (ι₁ i, ι₁ j)
  · simp only [G, heat_eig KK_symm ex, heat_eig KK_symm ey, smul_dotProduct, dotProduct_smul, xx, yy, smul_mul_assoc, mul_smul_comm,
      trace_smul, Finset.sum_mul, Finset.mul_sum, trace_sum, Fintype.sum_prod_type, AddMonoidHom.coe_prodMap, Prod.map_apply] at B
    --> B : rexp (↑c / 8 * E) • rexp (↑c / 8 * E) • 1 + rexp (↑c / 8 * E') • rexp (↑c / 8 * E') • 1 ≤ 16⁻¹ • ∑ x, ∑ i, (proj cfl cpar 0 0 * (U (ι₁ x, ι₁ i) * …)).trace
    simp only [smul_eq_mul] at B
    --> B : rexp (↑c / 8 * E) * (rexp (↑c / 8 * E) * 1) + rexp (↑c / 8 * E') * (rexp (↑c / 8 * E') * 1) ≤ 16⁻¹ * …
    simp only [hS, ← Finset.mul_sum, ← bw_pow]
    --> ⊢ 16 * (rexp (-e) ^ (a * a * c) * rexp (↑c / 4 * E) + rexp (-e) ^ (a * a * c) * rexp (↑c / 4 * E')) ≤ rexp (-e) ^ (a * a * c) * ∑ i, ∑ i_1, (proj cfl cpar 0 0 * (U (ι₁ i, ι₁ i_1) * heat (KK (sz a) (sz a) g 0 0 0 0) (↑c / 4))).trace
    grw [← (le_inv_mul_iff₀ (by simp)).1 B]
    --> ⊢ … ≤ rexp (-e) ^ (a * a * c) * (16 * (rexp (↑c / 8 * E) * (rexp (↑c / 8 * E) * 1) + rexp (↑c / 8 * E') * (rexp (↑c / 8 * E') * 1)))
    simp only [mul_one, ← Real.exp_add]; apply le_of_eq; /-> ⊢ … = rexp (-e) ^ (a * a * c) * (16 * (rexp (↑c / 8 * E + ↑c / 8 * E) + rexp (↑c / 8 * E' + ↑c / 8 * E'))) -/ ring_nf
  --> ⊢ ∑ i, ∑ j, S (ι₁ i, ι₁ j) ≤ …
  have n (k : ℤ) : ι₁ k = k * u := by simp [ι₁]
  have sum (F : _ → ℝ) : ∑ i, F (ι₁ i) = F (ι₁ (0 : ℤ)) + F (ι₁ (1 : ℤ)) + F (ι₁ (2 : ℤ)) + F (ι₁ (-1 : ℤ)) := Fin.sum_univ_four _
  rw [sum fun i => ∑ j, S (i, ι₁ j)]
  --> ⊢ ∑ j, S (ι₁ ↑0, ι₁ j) + ∑ j, S (ι₁ ↑1, ι₁ j) + ∑ j, S (ι₁ ↑2, ι₁ j) + ∑ j, S (ι₁ ↑(-1), ι₁ j) ≤ …
  simp only [fun i => sum fun j => S (i, j), n]
  --> ⊢ S (↑0 * u, ↑0 * u) + S (↑0 * u, ↑1 * u) + S (↑0 * u, ↑2 * u) + S (↑0 * u, ↑(-1) * u) + (S (↑1 * u, ↑0 * u) + S (↑1 * u, ↑1 * u) + S (↑1 * u, ↑2 * u) + S (↑1 * u, ↑(-1) * u)) + (S (↑2 * u, ↑0 * u) + S (↑2 * u, ↑1 * u) + S (↑2 * u, ↑2 * u) + S (↑2 * u, ↑(-1) * u)) + (S (↑(-1) * u, ↑0 * u) + S (↑(-1) * u, ↑1 * u) + S (↑(-1) * u, ↑2 * u) + S (↑(-1) * u, ↑(-1) * u)) ≤ …
  push_cast [zero_mul, one_mul, neg_one_mul] at u4 ⊢
  --> u4 : 4 * u = 0
  --> ⊢ S (0, 0) + S (0, u) + S (0, 2 * u) + S (0, -u) + (S (u, 0) + S (u, u) + S (u, 2 * u) + S (u, -u)) + (S (2 * u, 0) + S (2 * u, u) + S (2 * u, 2 * u) + S (2 * u, -u)) + (S (-u, 0) + S (-u, u) + S (-u, 2 * u) + S (-u, -u)) ≤ …
  replace S2 (y) (h : 2 * y = 0) : S (2 * u, y) ≤ _ := S2 y h
  --> S2 : ∀ (y : ZMod (sz a)), 2 * y = 0 → S (2 * u, y) ≤ ZS {1, 2, 3} ∅ (zz g e (l * 2) a (2 * c))
  replace S4 (y) (h : 4 * y = 0) : S (u, y) ≤ _ ∧ S (u, -y) ≤ _ := ⟨S4 y h, S4 _ (by simp [h])⟩
  --> S4 : ∀ (y : ZMod (sz a)), 4 * y = 0 → S (u, y) ≤ ZS {1, 2, 3} ∅ (zz g e l a (4 * c)) ∧ S (u, -y) ≤ ZS {1, 2, 3} ∅ (zz g e l a (4 * c))
  simp only [← Sn (u, -_), Prod.neg_mk, neg_neg] at S4
  --> S4 : ∀ (y : ZMod (sz a)), 4 * y = 0 → … ∧ S (-u, y) ≤ ZS {1, 2, 3} ∅ (zz g e l a (4 * c))
  have := S4 0 (by simp); have := S4 u u4; have := S4 (-u) (by simp [u4]); have := S4 (2 * u) (by linear_combination 2 * u4)
  --> this✝² : S (u, 0) ≤ ZS {1, 2, 3} ∅ (zz g e l a (4 * c)) ∧ S (-u, 0) ≤ ZS {1, 2, 3} ∅ (zz g e l a (4 * c))
  --> this✝¹ : S (u, u) ≤ ZS {1, 2, 3} ∅ (zz g e l a (4 * c)) ∧ S (-u, u) ≤ ZS {1, 2, 3} ∅ (zz g e l a (4 * c))
  --> this✝ : S (u, -u) ≤ ZS {1, 2, 3} ∅ (zz g e l a (4 * c)) ∧ S (-u, -u) ≤ ZS {1, 2, 3} ∅ (zz g e l a (4 * c))
  --> this : S (u, 2 * u) ≤ ZS {1, 2, 3} ∅ (zz g e l a (4 * c)) ∧ S (-u, 2 * u) ≤ ZS {1, 2, 3} ∅ (zz g e l a (4 * c))
  clear_value S
  linarith [S2 0 (by simp), S2 (2 * u) (by linear_combination u4), Sw 0 u, Sw 0 (-u), Sw 0 (2 * u), Sw (2 * u) u, Sw (2 * u) (-u)]

def Strong (g : ℝ) (a : ℕ) (p : Z2 × Z2) (θ : ℝ) : Prop := (∀ χ, vac g a p χ ∈ TInv a p) →
  ∀ x ∈ TInv a p, (∀ χ, vac g a p χ ⬝ᵥ x = 0) → x ⬝ᵥ K0 g a p *ᵥ x ≤ θ * (x ⬝ᵥ x)

theorem Weak.strong (W : Weak g a p (4 * a ^ 2 * e) δ γ) (hg : 0 ≤ g) {l c : ℕ} (hl : l ≠ 0) (hc : c ≠ 0) (ha : a = l * 4) {Δ : ℝ}
    (H : ZS {0, 1, 5} ∅ (zz g e a a c) + 3 * ZS {1, 2, 3} ∅ (zz g e (l * 2) a (2 * c)) + 12 * ZS {1, 2, 3} ∅ (zz g e l a (4 * c)) ≤
      16 * (exp (c / 4 * -δ) + exp (c / 4 * -Δ))) : Strong g a p (4 * a ^ 2 * e - Δ) := by
  intro hV x hx h0
  --> hV : ∀ (χ : Z2), vac g a p χ ∈ TInv a p;  x : Vec a;  hx : x ∈ TInv a p
  --> h0 : ∀ (χ : Z2), vac g a p χ ⬝ᵥ x = 0  ⊢ x ⬝ᵥ K0 g a p *ᵥ x ≤ (4 * ↑a ^ 2 * e - Δ) * x ⬝ᵥ x
  let U := TInv a p ⊓ ⨅ χ, LinearMap.ker (dotProductBilin ℝ ℝ (vac g a p χ))
  have hU {x} : x ∈ U ↔ x ∈ TInv a p ∧ ∀ χ, vac g a p χ ⬝ᵥ x = 0 := by simp [U]
  obtain ⟨s⟩ : Nonempty (Spec (K0 g a p) U) := Spec.nonempty KK_symm fun x h =>
    hU.2 ⟨TInv.hop (hU.1 h).1 g, by simp [← KK_symm.dot, Spec.eig, (hU.1 h).2]⟩
  refine s.quad_le (hU.2 ⟨hx, h0⟩) fun k hk => ?_
  --> k : Fin s.n;  hk : 4 * ↑a ^ 2 * e - Δ < s.E k  ⊢ s.v k ⬝ᵥ x = 0
  obtain ⟨v1, v2⟩ := hU.1 (s.mem k)
  --> v1 : s.v k ∈ TInv a p;  v2 : ∀ (χ : Z2), vac g a p χ ⬝ᵥ s.v k = 0
  suffices ∀ χ, proj cfl cpar χ 0 *ᵥ s.v k = 0 by
    --> this : ∀ (χ : Z2), proj cfl cpar χ 0 *ᵥ s.v k = 0
    refine sum_eq_zero fun σ _ => mul_eq_zero_of_left (by_contra fun h => h (v1.1 σ fun e => h ?_)) _
    --> W : Weak g a p (4 * ↑a ^ 2 * e✝) δ γ
    --> H : ZS {0, 1, 5} ∅ (zz g e✝ a a c) + 3 * ZS {1, 2, 3} ∅ (zz g e✝ (l * 2) a (2 * c)) + 12 * ZS {1, 2, 3} ∅ (zz g e✝ l a (4 * c)) ≤ …
    --> hk : 4 * ↑a ^ 2 * e✝ - Δ < s.E k;  σ : Cfg (Site (sz a) (sz a));  x✝ : σ ∈ univ;  h : ¬s.v k σ = 0
    --> e : cpar σ = 0  ⊢ s.v k σ = 0
    replace this (χ) := congrFun (this χ) σ
    --> this : ∀ (χ : Z2), (proj cfl cpar χ 0 *ᵥ s.v k) σ = 0 σ
    simp only [(site_tw a a).apply, if_pos e] at this
    --> this : ∀ (χ : Z2), (s.v k σ + sg χ * s.v k (cfl 1 σ)) / 2 = 0 σ
    linear_combination (norm := (simp; ring)) this 0 + this 1
  intro χ
  --> χ : Z2
  by_contra h
  --> h : ¬proj cfl cpar χ 0 *ᵥ s.v k = 0  ⊢ False
  have P := (site_tw a a).isProj χ 0
  --> P : IsProj (proj cfl cpar χ 0)
  obtain ⟨r, hr⟩ : ∃ r : ℝ, r • (proj cfl cpar χ 0 *ᵥ s.v k) ⬝ᵥ r • (proj cfl cpar χ 0 *ᵥ s.v k) = 1 := by
    generalize _ *ᵥ s.v k = y at h
    --> y : Cfg (Site (sz a) (sz a)) → ℝ;  h : ¬y = 0  ⊢ ∃ r, r • y ⬝ᵥ r • y = 1
    exact ⟨(√(y ⬝ᵥ y))⁻¹, by simp [← mul_assoc, ← mul_inv, dot_self_nonneg, h, -_root_.mul_inv_rev]⟩
  have := (shear_gap (E' := s.E k) hg hl ha c (hV χ) (Submodule.smul_mem _ r ⟨((site_tw a a).mem.1 (P.mem _)).1,
    fun _ _ e => fix_inv (e.proj χ 0).symm _ (v1.2 _ _ e)⟩) (Spec.mem ..) (Submodule.smul_mem _ r (P.mem _)) (by simp [vac_orth]) hr
    (by simp [← P.symm.dot, mem_fix.1 (Spec.mem ..), v2]) (Spec.eig ..) ?_).trans H
  --> this : 16 * (bw e a a ((spec0 g a χ p).E 0) ^ c + bw e a a (s.E k) ^ c) ≤ 16 * (rexp (↑c / 4 * -δ) + rexp (↑c / 4 * -Δ))
  · grw [bw_eq, bw_eq, ← neg_le_of_abs_le (W.near χ), mul_le_mul_iff_right₀ (by simp), add_le_add_iff_left, exp_le_exp] at this
    --> this : ↑c / 4 * (s.E k - 4 * ↑a ^ 2 * e) ≤ ↑c / 4 * -Δ
    linarith [le_of_mul_le_mul_left this (by positivity)]
  --> ⊢ K0 g a p *ᵥ r • proj cfl cpar χ 0 *ᵥ s.v k = s.E k • r • proj cfl cpar χ 0 *ᵥ s.v k
  · rw [mulVec_smul, mulVec_mulVec, ← KK_comm, ← mulVec_mulVec, s.eig, mulVec_smul, smul_comm]

end Neel

end
end

section -- Q2.Order


/-! The f-sum rule, and `value` as the limit of `mu2 / 4`. -/
noncomputable section
open Matrix Finset Filter Topology Real
namespace Neel
variable {g e ε E δ γ : ℝ} {a l t : ℕ} {p : Z2 × Z2}

abbrev g0 : ℝ := 13 / 40
lemma g0_nonneg : 0 ≤ g0 := by norm_num

lemma src_ne_tgt (b : Bond (sz a) (sz l)) : src b ≠ tgt b := by
  rcases b with p | p <;> simp [src, tgt, Prod.ext_iff, eq_sub_iff_add_eq]

lemma sz_cast (h : a ≠ 0) : (sz a : ℝ) = 2 * a := by norm_cast; simp only [sz]; /-> ⊢ 2 * (a - 1) + 2 = 2 * a -/ omega

lemma mag_flip {b} {σ : Cfg (Site (sz a) (sz a))} (h : ends b ⬝ᵥ σ = 0) : (mag (σ + ends b) - mag σ) ^ 2 = 16 / sz a ^ 4 := by
  rw [ends_dot, CharTwo.add_eq_zero] at h
  --> h : σ (src b) = σ (tgt b)
  rw [mag, mag, ← sub_div, ← sum_sub_distrib, Fintype.sum_eq_add _ _ (src_ne_tgt b) fun q e => by simp [ends, e]]
  --> ⊢ ((sg ((σ + ends b) (src b)) - sg (σ (src b)) + (sg ((σ + ends b) (tgt b)) - sg (σ (tgt b)))) / (↑(sz a) * ↑(sz a))) ^ 2 = 16 / ↑(sz a) ^ 4
  simp only [ends, Pi.add_apply, Pi.single_eq_same, Pi.single_eq_of_ne (src_ne_tgt b), Pi.single_eq_of_ne' (src_ne_tgt b), h, sg_add, sg_one, sg_zero]
  --> ⊢ ((sg (σ (tgt b)) * (-1 * 1) - sg (σ (tgt b)) + (sg (σ (tgt b)) * (1 * -1) - sg (σ (tgt b)))) / (↑(sz a) * ↑(sz a))) ^ 2 = 16 / ↑(sz a) ^ 4
  linear_combination 16 / (sz a : ℝ) ^ 4 * sg_sq (σ (tgt b))

lemma fsum_vec (x : Vec a) : K0 g a p *ᵥ (mag * (mag * x)) - (2 : ℝ) • (mag * K0 g a p *ᵥ (mag * x)) + mag * (mag * K0 g a p *ᵥ x) =
    (16 / sz a ^ 4 : ℝ) • (K0 g a p *ᵥ x - K0 0 a p *ᵥ x) := by
  ext σ
  --> σ : Cfg (Site (sz a) (sz a))
  --> ⊢ (… + mag * (mag * K0 g a p *ᵥ x)) σ = ((16 / ↑(sz a) ^ 4) • (K0 g a p *ᵥ x - K0 0 a p *ᵥ x)) σ
  simp only [Pi.add_apply, Pi.sub_apply, Pi.mul_apply, Pi.smul_apply, smul_eq_mul, KK, hop_mulVec, Finset.mul_sum,
    ← sum_sub_distrib, ← sum_add_distrib, seam_zero]
  refine sum_congr rfl fun b _ => ?_
  --> b : Bond (sz a) (sz a);  x✝ : b ∈ univ  ⊢ (long)
  split_ifs with h
  --> h : ends b ⬝ᵥ σ = 0
  --> ⊢ mag σ * (mag σ * x σ) / 2 + g * sg (seam p.1 p.2 b) * (mag (σ + ends b) * (mag (σ + ends b) * x (σ + ends b))) - 2 * (mag σ * (mag σ * x σ / 2 + g * sg (seam p.1 p.2 b) * (mag (σ + ends b) * x (σ + ends b)))) + mag σ * (mag σ * (x σ / 2 + g * sg (seam p.1 p.2 b) * x (σ + ends b))) = 16 / ↑(sz a) ^ 4 * (x σ / 2 + g * sg (seam p.1 p.2 b) * x (σ + ends b) - (x σ / 2 + 0 * sg (seam p.1 p.2 b) * x (σ + ends b)))
  · rw [← mag_flip h]; /-> ⊢ … = (mag (σ + ends b) - mag σ) ^ 2 * … -/ ring
  --> h : ¬ends b ⬝ᵥ σ = 0  ⊢ 0 - 2 * (mag σ * 0) + mag σ * (mag σ * 0) = 16 / ↑(sz a) ^ 4 * (0 - 0)
  · ring

lemma diag_dot {X : Type*} [Fintype X] (d x y : X → ℝ) : x ⬝ᵥ (d * y) = (d * x) ⬝ᵥ y := by rw [dot_diag, dotProduct_comm]

lemma fsum (g p) (ha : a ≠ 0) (x : Vec a) : (mag * x) ⬝ᵥ (mag * K0 g a p *ᵥ x) - (mag * x) ⬝ᵥ K0 g a p *ᵥ (mag * x) =
    (x ⬝ᵥ K0 g a p *ᵥ x - x ⬝ᵥ K0 0 a p *ᵥ x) / (2 * a ^ 4) := by
  have := congr(x ⬝ᵥ $(fsum_vec (g := g) (p := p) x))
  --> this : x ⬝ᵥ (K0 g a p *ᵥ (mag * (mag * x)) - 2 • (mag * K0 g a p *ᵥ (mag * x)) + mag * (mag * K0 g a p *ᵥ x)) = x ⬝ᵥ (16 / ↑(sz a) ^ 4) • (K0 g a p *ᵥ x - K0 0 a p *ᵥ x)
  simp only [dotProduct_add, dotProduct_sub, dotProduct_smul, smul_eq_mul, diag_dot mag x, sz_cast ha] at this
  --> this : x ⬝ᵥ K0 g a p *ᵥ (mag * (mag * x)) - 2 * (mag * x) ⬝ᵥ K0 g a p *ᵥ (mag * x) + (mag * x) ⬝ᵥ (mag * K0 g a p *ᵥ x) = 16 / (2 * ↑a) ^ 4 * (x ⬝ᵥ K0 g a p *ᵥ x - x ⬝ᵥ K0 0 a p *ᵥ x)
  rw [← KK_symm.dot, dot_diag] at this
  --> this : (mag * x) ⬝ᵥ (mag * KK (sz a) (sz a) g 0 0 p.1 p.2 *ᵥ x) - … + (mag * x) ⬝ᵥ (mag * K0 g a p *ᵥ x) = …
  linear_combination this / 2

lemma K00_nonneg (x : Vec a) : 0 ≤ x ⬝ᵥ K0 0 a p *ᵥ x := sum_nonneg fun σ _ => by
  --> ⊢ 0 ≤ x σ * (K0 0 a p *ᵥ x) σ
  simp only [KK, hop_mulVec, Finset.mul_sum]
  --> ⊢ 0 ≤ ∑ i, x σ * if ends i ⬝ᵥ σ = seam 0 0 i then x σ / 2 + 0 * sg (seam p.1 p.2 i) * x (σ + ends i) else 0
  exact sum_nonneg fun b _ => by split_ifs <;> linarith [sq_nonneg (x σ)]

def IsTopVec (g : ℝ) (v : Vec a) : Prop := v ⬝ᵥ v = 1 ∧ ∀ w, w ⬝ᵥ w = 1 → w ⬝ᵥ K0 g a 0 *ᵥ w ≤ v ⬝ᵥ K0 g a 0 *ᵥ v

lemma Weak.le (W : Weak g a p E δ γ) (h : ∀ χ, evac g a p χ ≤ e) (x) :
    (γ - δ) * (exc g p x ⬝ᵥ exc g p x) ≤ e * (x ⬝ᵥ x) - x ⬝ᵥ K0 g a p *ᵥ x := by
  have := W.gap x
  --> this : x ⬝ᵥ K0 g a p *ᵥ x - (E - γ) * x ⬝ᵥ x ≤ ∑ χ, (evac g a p χ - (E - γ)) * (vac g a p χ ⬝ᵥ x) ^ 2
  grw [show γ - δ ≤ e - (E - γ) by linarith [h 0, neg_le_of_abs_le (W.near 0)]]
  --> ⊢ (e - (E - γ)) * exc g p x ⬝ᵥ exc g p x ≤ e * x ⬝ᵥ x - x ⬝ᵥ K0 g a p *ᵥ x
  · grw [sum_z2, h, h] at this; rw [exc_sq, sum_z2]; /-> this : … ≤ (e - (E - γ)) * (vac g a p 0 ⬝ᵥ x) ^ 2 + (e - (E - γ)) * (vac g a p 1 ⬝ᵥ x) ^ 2  ⊢ (e - (E - γ)) * (x ⬝ᵥ x - ((vac g a p 0 ⬝ᵥ x) ^ 2 + (vac g a p 1 ⬝ᵥ x) ^ 2)) ≤ e * x ⬝ᵥ x - x ⬝ᵥ K0 g a p *ᵥ x -/ linarith
  --> ⊢ 0 ≤ exc g p x ⬝ᵥ exc g p x
  · exact dot_self_nonneg _

lemma Weak.le' (W : Weak g a p E δ γ) (h : ∀ χ, evac g a p χ ≤ e) (x) : x ⬝ᵥ K0 g a p *ᵥ x ≤ e * (x ⬝ᵥ x) :=
  sub_nonneg.1 ((mul_nonneg (sub_pos.2 W.lt).le (dot_self_nonneg _)).trans (W.le h x))

lemma Weak.top (W : Weak g a 0 E δ γ) (ha : a ≠ 0) {v : Vec a} (hv : IsTopVec g v) :
    |(mag * v) ⬝ᵥ (mag * v) - mu g a 0 ^ 2| ≤ (E + δ) / (2 * a ^ 4) / (γ - δ) := by
  have pos := sub_pos.2 W.lt
  --> pos : 0 < γ - δ
  have h1 (χ) : evac g a 0 χ ≤ v ⬝ᵥ K0 g a 0 *ᵥ v := by simpa only [Spec.eig, vac_orth, dotProduct_smul, if_true, smul_eq_mul, mul_one, true_imp_iff] using hv.2 (vac g a 0 χ)
  have h2 := W.le' (e := E + δ) (fun χ => by linarith [le_of_abs_le (W.near χ)]) v
  --> h2 : v ⬝ᵥ K0 g a 0 *ᵥ v ≤ (E + δ) * v ⬝ᵥ v
  have h3 : K0 g a 0 *ᵥ v = (v ⬝ᵥ K0 g a 0 *ᵥ v) • v := by
    have : ((v ⬝ᵥ K0 g a 0 *ᵥ v) • 1 - K0 g a 0).PosSemidef := .of_dotProduct_mulVec_nonneg ((isSymm_one.smul _).sub KK_symm)
      fun x => by simpa [sub_mulVec, smul_mulVec] using W.le' h1 x
    simpa [sub_mulVec, smul_mulVec, hv.1, sub_eq_zero, eq_comm (a := _ • v)] using this.dotProduct_mulVec_zero_iff v
  have h4 := W.le h1 v
  --> h4 : (γ - δ) * exc g 0 v ⬝ᵥ exc g 0 v ≤ v ⬝ᵥ K0 g a 0 *ᵥ v * v ⬝ᵥ v - v ⬝ᵥ K0 g a 0 *ᵥ v
  rw [hv.1, mul_one] at h2 h4
  --> h2 : v ⬝ᵥ K0 g a 0 *ᵥ v ≤ E + δ
  --> h4 : (γ - δ) * exc g 0 v ⬝ᵥ exc g 0 v ≤ v ⬝ᵥ K0 g a 0 *ᵥ v - v ⬝ᵥ K0 g a 0 *ᵥ v
  replace h4 : exc g 0 v ⬝ᵥ exc g 0 v = 0 := by nlinarith only [h4, pos, dot_self_nonneg (exc g 0 v)]
  have h5 (χ) : vac g a 0 χ ⬝ᵥ (mag * v) = ∑ k, (vac g a 0 k ⬝ᵥ v) * (vac g a 0 k ⬝ᵥ (mag * vac g a 0 χ)) := by
    rw [dot_diag, ← sub_eq_zero, ← exc_dot, dotProduct_self_eq_zero.1 h4, zero_dotProduct]
  have h6 : (mag * v) ⬝ᵥ (mag * v) - mu g a 0 ^ 2 = exc g 0 (mag * v) ⬝ᵥ exc g 0 (mag * v) := by
    simp only [exc_sq, h5, sum_z2, vac_mag, W.mu_eq, dot_diag mag (vac g a 0 0) (vac g a 0 1), hv.1] at h4 ⊢
    --> h4 : 1 - ((vac g a 0 0 ⬝ᵥ v) ^ 2 + (vac g a 0 1 ⬝ᵥ v) ^ 2) = 0
    --> ⊢ (mag * v) ⬝ᵥ (mag * v) - (vac g a 0 1 ⬝ᵥ (mag * vac g a 0 0)) ^ 2 = (mag * v) ⬝ᵥ (mag * v) - ((vac g a 0 0 ⬝ᵥ v * 0 + vac g a 0 1 ⬝ᵥ v * vac g a 0 1 ⬝ᵥ (mag * vac g a 0 0)) ^ 2 + (vac g a 0 0 ⬝ᵥ v * vac g a 0 1 ⬝ᵥ (mag * vac g a 0 0) + vac g a 0 1 ⬝ᵥ v * 0) ^ 2)
    linear_combination -(vac g a 0 1 ⬝ᵥ (mag * vac g a 0 0)) ^ 2 * h4
  have h7 := (fsum g 0 ha v).le
  --> h7 : (mag * v) ⬝ᵥ (mag * K0 g a 0 *ᵥ v) - (mag * v) ⬝ᵥ K0 g a 0 *ᵥ (mag * v) ≤ (v ⬝ᵥ K0 g a 0 *ᵥ v - v ⬝ᵥ K0 0 a 0 *ᵥ v) / (2 * ↑a ^ 4)
  grw [← K00_nonneg, sub_zero, h2, h3, mul_smul_comm, dotProduct_smul] at h7
  --> h7 : (v ⬝ᵥ K0 g a 0 *ᵥ v) • ((mag * v) ⬝ᵥ (mag * v)) - (mag * v) ⬝ᵥ K0 g a 0 *ᵥ (mag * v) ≤ (E + δ) / (2 * ↑a ^ 4)
  rw [h6, abs_of_nonneg (dot_self_nonneg _), le_div_iff₀' pos]
  --> ⊢ (γ - δ) * exc g 0 (mag * v) ⬝ᵥ exc g 0 (mag * v) ≤ (E + δ) / (2 * ↑a ^ 4)
  exact (W.le h1 _).trans h7

def sub2 : Cfg (Site (sz a) (sz a)) := fun q => (q.1.val + q.2.val : ℕ)

lemma sub2_ends (b : Bond (sz a) (sz a)) : sub2 (src b) = sub2 (tgt b) + 1 := by
  have this (x : ZMod (sz a)) : (x.val : Z2) = ZMod.castHom (m := 2) ⟨_, sz_eq a⟩ Z2 x := by simp
  rcases b with q | q <;> simp only [sub2, src, tgt, Sum.elim, id, Nat.cast_add, this, map_sub, map_one] <;> ring

def ups : Cfg (Site (sz a) (sz a)) ≃ Finset (Site (sz a) (sz a)) where
  toFun σ := univ.filter fun q => σ q = sub2 q
  invFun S q := if q ∈ S then sub2 q else sub2 q + 1
  left_inv σ := funext fun q => by rcases z2_cases (σ q) with e | e <;> rcases z2_cases (sub2 q) with f | f <;> simp [e, f]
  right_inv S := by ext; /-> a✝ : Site (sz a) (sz a)  ⊢ a✝ ∈ (fun σ => {q | σ q = sub2 q}) ((fun S q => if q ∈ S then sub2 q else sub2 q + 1) S) ↔ a✝ ∈ S -/ simp

lemma mem_ups {σ : Cfg (Site (sz a) (sz a))} {q} : q ∈ ups σ ↔ σ q = sub2 q := mem_filter_univ _

def marshall (ψ : Problem.State (sz a)) : Vec a := fun σ => sg (σ ⬝ᵥ sub2) * ψ (ups σ)

lemma marshall_surj : (marshall (a := a)).Surjective := fun v =>
  ⟨fun S => sg (ups.symm S ⬝ᵥ sub2) * v (ups.symm S), by ext; /-> x✝ : Cfg (Site (sz a) (sz a))  ⊢ marshall (fun S => sg (ups.symm S ⬝ᵥ sub2) * v (ups.symm S)) x✝ = v x✝ -/ simp [marshall, ← mul_assoc]⟩

lemma marshall_norm (ψ : Problem.State (sz a)) : ∑ S, ψ S ^ 2 = marshall ψ ⬝ᵥ marshall ψ := by
  simp only [← ups.sum_comp, dotProduct, ← sq, marshall, mul_pow, sg_sq, one_mul]

lemma marshall_mag (ψ : Problem.State (sz a)) :
    4 * ∑ S, ψ S ^ 2 * Problem.staggered _ S ^ 2 = (mag * marshall ψ) ⬝ᵥ (mag * marshall ψ) := by
  have h (n : ℕ) : (-1) ^ n = sg n := by induction n <;> simp [pow_succ, sg_add, *]
  have this (σ) : Problem.staggered (sz a) (ups σ) = mag σ / 2 := by
    rw [Problem.staggered, mag, div_right_comm, sq, sum_div _ _ 2]
    --> ⊢ (∑ x, (-1) ^ (x.1.val + x.2.val) * if x ∈ ups σ then 1 / 2 else -1 / 2) / (↑(sz a) * ↑(sz a)) = (∑ i, sg (σ i) / 2) / (↑(sz a) * ↑(sz a))
    congr! 2 with q
    --> q : Problem.Site (sz a);  a✝ : q ∈ univ
    --> ⊢ ((-1) ^ (q.1.val + q.2.val) * if q ∈ ups σ then 1 / 2 else -1 / 2) = sg (σ q) / 2
    simp only [h, ← sub2.eq_1, mem_ups]
    --> ⊢ (sg (sub2 q) * if σ q = sub2 q then 1 / 2 else -1 / 2) = sg (σ q) / 2
    rcases z2_cases (σ q) with e | e <;> rcases z2_cases (sub2 q) with f | f <;> norm_num [e, f]
  simp only [← ups.sum_comp, dotProduct, ← sq, marshall, Pi.mul_apply, mul_pow, sg_sq, this, Finset.mul_sum]
  --> ⊢ ∑ i, 4 * (ψ (ups i) ^ 2 * (mag i / 2) ^ 2) = ∑ i, mag i ^ 2 * (1 * ψ (ups i) ^ 2)
  exact sum_congr rfl fun _ _ => by ring

lemma marshall_energy (ψ : Problem.State (sz a)) :
    Problem.energy _ ψ = ∑ _ : Bond (sz a) (sz a), (∑ S, ψ S ^ 2) / 4 - marshall ψ ⬝ᵥ K0 g0 a 0 *ᵥ marshall ψ := by
  trans ∑ b, Problem.bond _ ψ (tgt b) (src b)
  --> ⊢ Problem.energy (sz a) ψ = ∑ b, Problem.bond (sz a) ψ (tgt b) (src b)
  · rw [Problem.energy, sum_add_distrib, Fintype.sum_sum_type]
    --> ⊢ ∑ x, Problem.bond (sz a) ψ x (x + (1, 0)) + ∑ x, Problem.bond (sz a) ψ x (x + (0, 1)) = ∑ a₁, Problem.bond (sz a) ψ (tgt (Sum.inl a₁)) (src (Sum.inl a₁)) + ∑ a₂, Problem.bond (sz a) ψ (tgt (Sum.inr a₂)) (src (Sum.inr a₂))
    congr 1
    --> ⊢ ∑ x, Problem.bond (sz a) ψ x (x + (1, 0)) = ∑ a₁, Problem.bond (sz a) ψ (tgt (Sum.inl a₁)) (src (Sum.inl a₁))
    · exact Fintype.sum_equiv (.addRight (1, 0)) _ _ (by simp [src, tgt])
    --> ⊢ ∑ x, Problem.bond (sz a) ψ x (x + (0, 1)) = ∑ a₂, Problem.bond (sz a) ψ (tgt (Sum.inr a₂)) (src (Sum.inr a₂))
    · exact Fintype.sum_equiv (.addRight (0, 1)) _ _ (by simp [src, tgt])
  --> ⊢ ∑ b, Problem.bond (sz a) ψ (tgt b) (src b) = ∑ x, (∑ S, ψ S ^ 2) / 4 - marshall ψ ⬝ᵥ K0 g0 a 0 *ᵥ marshall ψ
  rw [dotProduct]
  --> ⊢ … = ∑ x, (∑ S, ψ S ^ 2) / 4 - ∑ i, marshall ψ i * (K0 g0 a 0 *ᵥ marshall ψ) i
  simp only [KK, hop_mulVec, Finset.mul_sum, sum_comm (γ := Cfg _), Problem.bond, ← ups.sum_comp, sum_div, ← sum_sub_distrib]
  --> ⊢ (∑ b, ∑ i, ψ (ups i) * if tgt b ∈ ups i ↔ src b ∈ ups i then ψ (ups i) / 4 else 13 / 40 * ψ (symmDiff (ups i) {tgt b, src b}) - ψ (ups i) / 4) = ∑ x, ∑ x_1, (ψ (ups x_1) ^ 2 / 4 - marshall ψ x_1 * if ends x ⬝ᵥ x_1 = seam 0 0 x then marshall ψ x_1 / 2 + g0 * sg (seam 0.1 0.2 x) * marshall ψ (x_1 + ends x) else 0)
  congr! 2 with b _ σ
  --> b : Bond (sz a) (sz a);  a✝¹ : b ∈ univ;  σ : Cfg (Site (sz a) (sz a));  a✝ : σ ∈ univ
  --> ⊢ (ψ (ups σ) * if tgt b ∈ ups σ ↔ src b ∈ ups σ then ψ (ups σ) / 4 else 13 / 40 * ψ (symmDiff (ups σ) {tgt b, src b}) - ψ (ups σ) / 4) = ψ (ups σ) ^ 2 / 4 - marshall ψ σ * if ends b ⬝ᵥ σ = seam 0 0 b then marshall ψ σ / 2 + g0 * sg (seam 0.1 0.2 b) * marshall ψ (σ + ends b) else 0
  have : symmDiff (ups σ) {tgt b, src b} = ups (σ + ends b) := by
    ext q
    --> q : Site (sz a) (sz a)  ⊢ q ∈ symmDiff (ups σ) {tgt b, src b} ↔ q ∈ ups (σ + ends b)
    have := src_ne_tgt b; have := z2_cases (σ q); have := z2_cases (sub2 q)
    --> this✝¹ : src b ≠ tgt b;  this✝ : σ q = 0 ∨ σ q = 1;  this : sub2 q = 0 ∨ sub2 q = 1
    simp only [mem_symmDiff, mem_ups, ends, Pi.add_apply, Pi.single_apply, mem_insert, mem_singleton]; /-> ⊢ σ q = sub2 q ∧ ¬(q = tgt b ∨ q = src b) ∨ (q = tgt b ∨ q = src b) ∧ ¬σ q = sub2 q ↔ σ q + ((if q = src b then 1 else 0) + if q = tgt b then 1 else 0) = sub2 q -/ grind only
  simp only [this, marshall, add_dotProduct, ends_dot, sub2_ends, mem_ups, sg_add, Prod.fst_zero, Prod.snd_zero, seam_zero]
  --> ⊢ (ψ (ups σ) * if σ (tgt b) = sub2 (tgt b) ↔ σ (src b) = sub2 (tgt b) + 1 then ψ (ups σ) / 4 else 13 / 40 * ψ (ups (σ + ends b)) - ψ (ups σ) / 4) = ψ (ups σ) ^ 2 / 4 - sg (σ ⬝ᵥ sub2) * ψ (ups σ) * if σ (src b) + σ (tgt b) = 0 then sg (σ ⬝ᵥ sub2) * ψ (ups σ) / 2 + g0 * sg 0 * (sg (σ ⬝ᵥ sub2) * (sg (sub2 (tgt b)) * sg 1 * sg (sub2 (tgt b))) * ψ (ups (σ + ends b))) else 0
  have : ∀ x y s : Z2, (y = s ↔ x = s + 1) ↔ ¬x + y = 0 := by decide
  simp only [this, sg_one, sg_zero]
  --> ⊢ (ψ (ups σ) * if ¬σ (src b) + σ (tgt b) = 0 then ψ (ups σ) / 4 else …) = ψ (ups σ) ^ 2 / 4 - sg (σ ⬝ᵥ sub2) * ψ (ups σ) * if σ (src b) + σ (tgt b) = 0 then sg (σ ⬝ᵥ sub2) * ψ (ups σ) / 2 + g0 * 1 * (sg (σ ⬝ᵥ sub2) * (sg (sub2 (tgt b)) * -1 * sg (sub2 (tgt b))) * ψ (ups (σ + ends b))) else 0
  have := sg_sq (sub2 (tgt b)); have := sg_sq (σ ⬝ᵥ sub2)
  --> this✝ : sg (sub2 (tgt b)) ^ 2 = 1;  this : sg (σ ⬝ᵥ sub2) ^ 2 = 1
  split_ifs <;> grobner

lemma mem_ground {ψ} : ψ ∈ Problem.groundStates (sz a) ↔ IsTopVec g0 (marshall ψ) := by
  simp only [Problem.groundStates, IsTopVec, marshall_surj.forall, marshall_energy, marshall_norm]
  exact and_congr_right fun h => forall₂_congr fun φ k => by rw [h, k, sub_le_sub_iff_left]

lemma Weak.order (W : Weak g0 a 0 E δ γ) (ha : a ≠ 0) : |4 * Problem.order (sz a) - mu g0 a 0 ^ 2| ≤ (E + δ) / (2 * a ^ 4) / (γ - δ) := by
  obtain ⟨χ, h⟩ := Finite.exists_max (evac g0 a 0)
  --> χ : Z2;  h : ∀ (x : Z2), evac g0 a 0 x ≤ evac g0 a 0 χ
  obtain ⟨ψ, e⟩ := marshall_surj (vac g0 a 0 χ)
  --> ψ : Problem.State (sz a);  e : marshall ψ = vac g0 a 0 χ
  have h0 : ψ ∈ Problem.groundStates _ := mem_ground.2 (e ▸ ⟨by simp [vac_orth], fun w k => by
    --> w : Cfg (Site (sz a) (sz a)) → ℝ;  k : w ⬝ᵥ w = 1
    --> ⊢ w ⬝ᵥ K0 g0 a 0 *ᵥ w ≤ vac g0 a 0 χ ⬝ᵥ K0 g0 a 0 *ᵥ vac g0 a 0 χ
    grw [W.le' h, k, Spec.eig]; /-> ⊢ evac g0 a 0 χ * 1 ≤ vac g0 a 0 χ ⬝ᵥ (spec0 g0 a χ 0).E 0 • (spec0 g0 a χ 0).v 0 -/ simp [vac_orth]⟩)
  --> h0 : ψ ∈ Problem.groundStates (sz a)
  have h1 {ψ} (h) := abs_le.1 (marshall_mag ψ ▸ W.top ha (mem_ground.1 h))
  --> h1 : ∀ {ψ : Problem.State (sz a)}, ψ ∈ Problem.groundStates (sz a) → -((E + δ) / (2 * ↑a ^ 4) / (γ - δ)) ≤ 4 * ∑ S, ψ S ^ 2 * Problem.staggered (sz a) S ^ 2 - mu g0 a 0 ^ 2 ∧ 4 * ∑ S, ψ S ^ 2 * Problem.staggered (sz a) S ^ 2 - mu g0 a 0 ^ 2 ≤ (E + δ) / (2 * ↑a ^ 4) / (γ - δ)
  generalize (E + δ) / _ / _ = r at *
  --> r : ℝ;  h1 : ∀ {ψ : Problem.State (sz a)}, ψ ∈ Problem.groundStates (sz a) → -r ≤ … ∧ … ≤ r
  --> ⊢ |4 * Problem.order (sz a) - mu g0 a 0 ^ 2| ≤ r
  have : Problem.order (sz a) ∈ Set.Icc ((mu g0 a 0 ^ 2 - r) / 4) ((mu g0 a 0 ^ 2 + r) / 4) := by
    refine (fun h => closure_minimal h isClosed_Icc (csSup_mem_closure (.image _ ⟨ψ, h0⟩) (bddAbove_Icc.mono h))) ?_
    --> ⊢ (fun ψ => ∑ S, ψ S ^ 2 * Problem.staggered (sz a) S ^ 2) '' Problem.groundStates (sz a) ⊆ …
    rintro _ ⟨φ, k, rfl⟩
    --> φ : Problem.State (sz a);  k : φ ∈ Problem.groundStates (sz a)
    --> ⊢ (fun ψ => ∑ S, ψ S ^ 2 * Problem.staggered (sz a) S ^ 2) φ ∈ Set.Icc ((mu g0 a 0 ^ 2 - r) / 4) ((mu g0 a 0 ^ 2 + r) / 4)
    have := h1 k
    --> this : -r ≤ 4 * ∑ S, φ S ^ 2 * Problem.staggered (sz a) S ^ 2 - mu g0 a 0 ^ 2 ∧ 4 * ∑ S, φ S ^ 2 * Problem.staggered (sz a) S ^ 2 - mu g0 a 0 ^ 2 ≤ r
    constructor <;> linarith
  exact abs_le.2 ⟨by linarith [this.1], by linarith [this.2]⟩

theorem Bulk.value (N : Bulk g0 e) (h0 : 0 < ε) (h1 : ε ≤ 1e-3) (hl : l ≠ 0) (H : cube g0 e l ≤ exp (ε ^ 2 / 72)) :
    |4 * value - mu2 g0 (l + 1)| ≤ 100 * ε ^ 2 := by
  have key (m) (hm : l < m) : |4 * Problem.order (sz m) - mu2 g0 (l + 1)| ≤ 100 * ε ^ 2 + (12 * l * ε + (4 * |e| + 1)) / m := by
    obtain ⟨p, δ, t, d0, d1, d2, t0, t1, G, G'⟩ := N.tail g0_nonneg h0 h1 hl H hm
    --> p : |mu2 g0 m - mu2 g0 (l + 1)| ≤ 100 * ε ^ 2;  δ : ℝ;  t : ℕ;  d0 : 0 ≤ δ;  d1 : δ ≤ ε
    --> d2 : δ * ↑m ≤ 3 * ↑l * ε;  t0 : t ≠ 0;  t1 : t ≤ 8 * m;  G : Good g0 e δ m m t
    --> G' : Good g0 e δ m m (2 * t)
    replace d1 := d1.trans h1
    --> d1 : δ ≤ 1e-3
    obtain ⟨q, r⟩ := G.link g0_nonneg d0 d1 G'
    --> q : ∀ (p : Z2 × Z2), |mu g0 m p ^ 2 - c0 g0 e m m (2 * t)| ≤ 3.1 * δ
    --> r : |mu2 g0 m - c0 g0 e m m (2 * t)| ≤ 18 * δ ^ 2
    have m1 : (1 : ℝ) ≤ m := by norm_cast; /-> ⊢ 1 ≤ m -/ omega
    have t2 : (1 : ℝ) ≤ t := by norm_cast; /-> ⊢ 1 ≤ t -/ omega
    have s : |4 * Problem.order (sz m) - mu g0 m 0 ^ 2| ≤ (4 * |e| + 1) / m := by
      grw [(G.weak G' g0_nonneg d0 d1 t0 0).order (by omega)]
      --> ⊢ (4 * ↑m ^ 2 * e + 4.2 * δ / ↑t) / (2 * ↑m ^ 4) / (20 / ↑t - 4.2 * δ / ↑t) ≤ (4 * |e| + 1) / ↑m
      calc _ ≤ (4 * m ^ 2 * |e| + m ^ 2) / (2 * m ^ 4) / (16 / t) := by
            gcongr
            --> ⊢ e ≤ |e|
            exacts [le_abs_self e, by grw [← m1, ← t2]; linarith, by field_simp; /-> ⊢ 16 ≤ 20 - 4.2 * δ -/ linarith]
        _ ≤ _ := by grw [div_div_eq_mul_div, t1]; push_cast; field_simp; /-> ⊢ 8 ≤ 2 * 16 -/ norm_num
    rw [← le_div_iff₀ (by positivity)] at d2
    --> d2 : δ ≤ 3 * ↑l * ε / ↑m
    replace q := q 0
    --> q : |mu g0 m 0 ^ 2 - c0 g0 e m m (2 * t)| ≤ 3.1 * δ
    rw [abs_le] at *; rw [add_div]
    --> p : -(100 * ε ^ 2) ≤ mu2 g0 m - mu2 g0 (l + 1) ∧ mu2 g0 m - mu2 g0 (l + 1) ≤ 100 * ε ^ 2
    --> r : -(18 * δ ^ 2) ≤ mu2 g0 m - c0 g0 e m m (2 * t) ∧ mu2 g0 m - c0 g0 e m m (2 * t) ≤ 18 * δ ^ 2
    --> s : -((4 * |e| + 1) / ↑m) ≤ … ∧ 4 * Problem.order (sz m) - mu g0 m 0 ^ 2 ≤ (4 * |e| + 1) / ↑m
    --> q : -(3.1 * δ) ≤ mu g0 m 0 ^ 2 - c0 g0 e m m (2 * t) ∧ mu g0 m 0 ^ 2 - c0 g0 e m m (2 * t) ≤ 3.1 * δ
    --> ⊢ -(100 * ε ^ 2 + (12 * ↑l * ε / ↑m + (4 * |e| + 1) / ↑m)) ≤ … ∧ 4 * Problem.order (sz m) - mu2 g0 (l + 1) ≤ 100 * ε ^ 2 + (12 * ↑l * ε / ↑m + (4 * |e| + 1) / ↑m)
    have := mul_le_mul_of_nonneg_left d1 d0
    --> this : δ * δ ≤ δ * 1e-3
    simp only [div_eq_mul_inv] at d2 s ⊢
    --> d2 : δ ≤ 3 * ↑l * ε * (↑m)⁻¹
    --> s : -((4 * |e| + 1) * (↑m)⁻¹) ≤ 4 * Problem.order (sz m) - mu (13 * 40⁻¹) m 0 ^ 2 ∧ 4 * Problem.order (sz m) - mu (13 * 40⁻¹) m 0 ^ 2 ≤ (4 * |e| + 1) * (↑m)⁻¹
    --> ⊢ -(100 * ε ^ 2 + (12 * ↑l * ε * (↑m)⁻¹ + (4 * |e| + 1) * (↑m)⁻¹)) ≤ 4 * Problem.order (sz m) - mu2 (13 * 40⁻¹) (l + 1) ∧ 4 * Problem.order (sz m) - mu2 (13 * 40⁻¹) (l + 1) ≤ 100 * ε ^ 2 + (12 * ↑l * ε * (↑m)⁻¹ + (4 * |e| + 1) * (↑m)⁻¹)
    constructor <;> linarith
  refine le_of_forall_pos_le_add fun r hr => ?_
  --> r : ℝ;  hr : 0 < r  ⊢ |4 * _root_.value - mu2 g0 (l + 1)| ≤ 100 * ε ^ 2 + r
  have : ∀ᶠ n in atTop, (mu2 g0 (l + 1) - (100 * ε ^ 2 + r)) / 4 ≤ Problem.order (2 * n + 2) ∧
      Problem.order (2 * n + 2) ≤ (mu2 g0 (l + 1) + (100 * ε ^ 2 + r)) / 4 := by
    filter_upwards [eventually_ge_atTop l, ((tendsto_const_div_atTop_nhds_zero_nat _).comp (tendsto_add_atTop_nat 1)).eventually_le_const hr] with n p q
    --> n : ℕ;  p : l ≤ n;  q : ((fun n => ?m.1106 / ↑n) ∘ fun a => a + 1) n ≤ r
    have := (key (n + 1) (by omega)).trans (add_le_add le_rfl q)
    --> q : ((fun n => (12 * ↑l * ε + (4 * |e| + 1)) / ↑n) ∘ fun a => a + 1) n ≤ r
    --> this : |4 * Problem.order (sz (n + 1)) - mu2 g0 (l + 1)| ≤ 100 * ε ^ 2 + r
    simp only [abs_le, show sz (n + 1) = 2 * n + 2 by rw [sz]; rfl] at this; /-> this : -(100 * ε ^ 2 + r) ≤ 4 * Problem.order (2 * n + 2) - mu2 g0 (l + 1) ∧ 4 * Problem.order (2 * n + 2) - mu2 g0 (l + 1) ≤ 100 * ε ^ 2 + r -/ constructor <;> linarith
  obtain ⟨p, q⟩ := eventually_and.1 this
  --> p : ∀ᶠ (x : ℕ) in atTop, (mu2 g0 (l + 1) - (100 * ε ^ 2 + r)) / 4 ≤ Problem.order (2 * x + 2)
  --> q : ∀ᶠ (x : ℕ) in atTop, Problem.order (2 * x + 2) ≤ (mu2 g0 (l + 1) + (100 * ε ^ 2 + r)) / 4
  have : _root_.value ≤ _ := limsup_le_of_le (isCoboundedUnder_le_of_eventually_le _ p) q
  --> this : _root_.value ≤ (mu2 g0 (l + 1) + (100 * ε ^ 2 + r)) / 4
  have : _ ≤ _root_.value := le_limsup_of_frequently_le p.frequently ⟨_, q⟩
  --> this : (mu2 g0 (l + 1) - (100 * ε ^ 2 + r)) / 4 ≤ _root_.value
  rw [abs_le]; /-> ⊢ -(100 * ε ^ 2 + r) ≤ 4 * _root_.value - mu2 g0 (l + 1) ∧ 4 * _root_.value - mu2 g0 (l + 1) ≤ 100 * ε ^ 2 + r -/ constructor <;> linarith

theorem Fine.value (F : Fine g0 e ε l t) (N : Bulk g0 e) (h0 : 0 ≤ ε) (h1 : ε ≤ 1e-3) (hl : l ≠ 0) (ht : t ≠ 0)
    (H : |4 * value - mu2 g0 (2 * (l + 1))| ≤ δ) : |4 * value - mu2 g0 (l + 1)| ≤ δ + 62 * ε ^ 2 := by
  grw [abs_sub_le, H, mu2_step g0_nonneg (by omega) (by omega) h0 h1 (F.good N g0_nonneg h0 h1 hl ht)]

end Neel

end
end

section -- Lib.Meta

/-! Support for the lemmas that undo the performance rewrites in the numerics program. -/
def sealed {α : Type} (v : α) : {x // x = v} := ⟨v, rfl⟩

section
open Lean Meta Elab Tactic
/-- Define `n`, which even the kernel cannot unfold, and prove `n.raw : n = v`. -/
def sealDef (n : Name) (v : Expr) : MetaM Unit := do
  let t ← inferType v; let w := mkApp2 (mkConst ``sealed) t v
  let p i := Expr.proj ``Subtype i (mkConst (n ++ `box))
  addDecl <| .opaqueDecl ⟨⟨n ++ `box, [], ← inferType w⟩, w, false, [n ++ `box]⟩
  addDecl <| .defnDecl ⟨⟨n, [], t⟩, p 0, .regular 1, .safe, [n]⟩
  addDecl <| .thmDecl ⟨⟨n ++ `raw, [], ← mkEq (mkConst n) v⟩, p 1, [n ++ `raw]⟩
  setIrreducibleAttribute n; modifyEnv (addNoncomputable · n); enableRealizationsForConst n

def liftLets (ps xs cs es : Array Expr) (b : Expr) (fuel : ℕ) : MetaM (Expr × Expr) := do
  let cong (v : Expr) : MetaM Expr := do
    let (ys, hs) := ((xs.zip es).filter (·.1.occurs v)).unzip
    hs.foldlM Meta.mkCongr (← mkEqRefl (← ys.foldrM (fun y e => return .lam `x (← inferType y) e .default) (v.abstract ys)))
  match fuel, b.consumeMData with
  | fuel + 1, .letE m t v b _ =>
    let n := `Numerics ++ m; let w := v.replaceFVars xs cs; let us := ps.filter (·.occurs w); let c := mkAppN (mkConst n) us
    sealDef n (← mkLambdaFVars us w)
    let h ← mkEqTrans (← cong v) (← mkEqSymm (← us.foldlM Meta.mkCongrFun (mkConst (n ++ `raw))))
    withLetDecl m t v fun x => do withLetDecl `e (← mkEq x c) h fun e => do
      let (r, p) ← liftLets ps (xs.push x) (cs.push c) (es.push e) (b.instantiate1 x) fuel
      return (r, ← mkLetFVars #[x, e] p)
  | _, b => return (b.replaceFVars xs cs, ← cong b)

/-- Make constants of the outer `let`s of a definition, and prove `n.lift`, which gives `n` in terms of them. -/
elab "lift_scope" n:ident : command => Command.liftTermElabM <| show MetaM _ from do
  let n := n.getId; let c := mkConst n
  let h ← if (← getEnv).contains (n ++ `raw) then pure (mkConst (n ++ `raw)) else mkExpectedTypeHint (← mkEqRefl c) (← mkEq c (← getConstInfo n).value!)
  lambdaTelescope (← inferType h).appArg! fun ps b => do
    let (r, p) ← liftLets ps #[] #[] #[] b 10000
    let p := mkAppN (mkConst ``Eq.trans [1]) #[← inferType r, mkAppN c ps, b, r, ← ps.foldlM Meta.mkCongrFun h, p]
    let (_, r, p) ← ps.foldrM (init := (mkAppN c ps, r, p)) fun x (l, r, p) => do
      let f := (mkLambdaFVars #[x] ·)
      return (l.appFn!, ← f r, mkAppN (mkConst ``funext [1, 1]) #[← inferType x, ← f (← inferType l), l.appFn!, ← f r, ← f p])
    addDecl <| .thmDecl ⟨⟨n ++ `lift, [], ← mkEq c r⟩, p, [n ++ `lift]⟩

/-- Unfold the given constants everywhere, and beta and zeta reduce. -/
elab "expand" ns:(colGt ident)* : tactic => withMainContext do
  let mut g ← getMainGoal
  for _ in ns do for n in ns do for s in [`lift, `raw] do
    let n := n.getId.eraseMacroScopes; let c := mkConst n; let t ← instantiateMVars (← g.getType)
    if (← getEnv).contains (n ++ s) && c.occurs t then
      let h := mkConst (n ++ s)
      let f ← withLocalDeclD `x (← inferType c) fun x => mkLambdaFVars #[x] (t.replace fun e => if e == c then x else none)
      g ← g.replaceTargetEq (f.beta #[(← inferType h).appArg!]) (← mkCongrArg f h)
  let e ← Core.transform (← instantiateMVars (← g.getType)) fun e => do
    if let .letE _ _ v b _ := e then return .visit (b.instantiate1 v)
    if e.isHeadBetaTarget then return .visit e.headBeta
    if let some e ← Meta.delta? e fun n => ns.any (·.getId.eraseMacroScopes == n) then return .visit e
    return .continue
  replaceMainGoal [← g.replaceTargetDefEq e]
end

lemma dead_guard {p : Prop} {d} (a b : ℕ) : @ite ℕ ((0 : ℕ) = 1 ∧ p) d a b = b := if_neg (by simp)
lemma unroll1 {M : Type} [AddCommMonoid M] (f : ℕ → M) : ∑ i ∈ Finset.range 1, f i = 0 + f 0 := by simp [Finset.sum_range_succ]
lemma unroll2 {M : Type} [AddCommMonoid M] (f : ℕ → M) : ∑ i ∈ Finset.range 2, f i = 0 + f 0 + f 1 := by simp [Finset.sum_range_succ]
lemma unroll3 {M : Type} [AddCommMonoid M] (f : ℕ → M) : ∑ i ∈ Finset.range 3, f i = 0 + f 0 + f 1 + f 2 := by simp [Finset.sum_range_succ]
lemma unroll4 {M : Type} [AddCommMonoid M] (f : ℕ → M) : ∑ i ∈ Finset.range 4, f i = 0 + f 0 + f 1 + f 2 + f 3 := by simp [Finset.sum_range_succ]
lemma unroll5 {M : Type} [AddCommMonoid M] (f : ℕ → M) : ∑ i ∈ Finset.range 5, f i = 0 + f 0 + f 1 + f 2 + f 3 + f 4 := by simp [Finset.sum_range_succ]
lemma unroll6 {M : Type} [AddCommMonoid M] (f : ℕ → M) : ∑ i ∈ Finset.range 6, f i = 0 + f 0 + f 1 + f 2 + f 3 + f 4 + f 5 := by simp [Finset.sum_range_succ]
lemma unroll7 {M : Type} [AddCommMonoid M] (f : ℕ → M) : ∑ i ∈ Finset.range 7, f i = 0 + f 0 + f 1 + f 2 + f 3 + f 4 + f 5 + f 6 := by simp [Finset.sum_range_succ]

lemma mul_add_div_lt {a b n : ℕ} (h : b < n) : (a * n + b) / n = a := Nat.div_eq_of_lt_le (by simp) (by linarith)

lemma flat2 {α : Type} (F : ℕ → ℕ → α) (a) {b n : ℕ} (h : b < n) : F ((a * n + b) / n) ((a * n + b) % n) = F a b := by
  rw [mul_add_div_lt h, Nat.mul_add_mod_of_lt h]

lemma flat3 {α : Type} (F : ℕ → ℕ → ℕ → α) (a) {b c n m : ℕ} (h : b < n) (k : c < m) :
    letI z := (a * n + b) * m + c; F (z / m / n) (z / m % n) (z % m) = F a b c := by
  rw [mul_add_div_lt k, Nat.mul_add_mod_of_lt k, flat2 F a h]

lemma flat4 {α : Type} (F : ℕ → ℕ → ℕ → ℕ → α) (a) {b c d n m l : ℕ} (h : b < n) (k : c < m) (j : d < l) :
    letI z := ((a * n + b) * m + c) * l + d; F (z / l / m / n) (z / l / m % n) (z / l % m) (z % l) = F a b c d := by
  rw [mul_add_div_lt j, Nat.mul_add_mod_of_lt j, flat3 F a h k]

section
variable {α : Type} (p : Prop) [Decidable p]
def ite1 (f g : ℕ → α) (a) := ite p (f a) (g a)
@[simp] lemma ite1_eq (f g : ℕ → α) : ite1 p f g = ite p f g := by ext1; /-> x✝ : ℕ  ⊢ ite1 p f g x✝ = (if p then f else g) x✝ -/ simp [ite1, ite_apply]
def ite2 (f g : ℕ → ℕ → α) (a) := ite1 p (f a) (g a)
@[simp] lemma ite2_eq (f g : ℕ → ℕ → α) : ite2 p f g = ite p f g := by ext1; /-> x✝ : ℕ  ⊢ ite2 p f g x✝ = (if p then f else g) x✝ -/ simp [ite2, ite_apply]
def ite3 (f g : ℕ → ℕ → ℕ → α) (a) := ite2 p (f a) (g a)
@[simp] lemma ite3_eq (f g : ℕ → ℕ → ℕ → α) : ite3 p f g = ite p f g := by ext1; /-> x✝ : ℕ  ⊢ ite3 p f g x✝ = (if p then f else g) x✝ -/ simp [ite3, ite_apply]
def ite4 (f g : ℕ → ℕ → ℕ → ℕ → α) (a) := ite3 p (f a) (g a)
@[simp] lemma ite4_eq (f g : ℕ → ℕ → ℕ → ℕ → α) : ite4 p f g = ite p f g := by ext1; /-> x✝ : ℕ  ⊢ ite4 p f g x✝ = (if p then f else g) x✝ -/ simp [ite4, ite_apply]

-- Left out here: 17 repetitive declarations (eqn, eqn, eqn, …, Geo).
end
noncomputable section
open Matrix Finset Numerics
namespace Neel

def Enum {X : Type*} (n : ℕ) (e : ℕ → X) : Prop := Function.Bijective fun i : Fin n => e i

namespace Enum
variable {X M : Type*} [Fintype X] [AddCommMonoid M] {n i j : ℕ} {e : ℕ → X}
lemma mk (c : n = Fintype.card X) (h : ∀ i < n, ∀ j < n, e i = e j → i = j) : Enum n e :=
  (Fintype.bijective_iff_injective_and_card _).2 ⟨fun i j k => Fin.ext (h i i.2 j j.2 k), by simpa⟩
variable (h : Enum n e)
include h
lemma sum (F : X → M) : ∑ x, F x = ∑ i ∈ range n, F (e i) := by rw [← h.sum_comp, sum_range]
lemma surj (x) : ∃ i < n, e i = x := let ⟨i, k⟩ := h.2 x; ⟨i, i.2, k⟩
lemma inj (hi : i < n) (hj : j < n) : e i = e j ↔ i = j := (h.1.eq_iff (a := ⟨i, hi⟩) (b := ⟨j, hj⟩)).trans Fin.ext_iff
lemma comp {f : ℕ → ℕ} (k : ∀ i < n, f i < n ∧ ∀ j < i, f i ≠ f j) : Enum n fun i => e (f i) :=
  mk (by simpa using Fintype.card_of_bijective h) fun i hi j hj c => by rw [h.inj (k i hi).1 (k j hj).1] at c; /-> c : f i = f j  ⊢ i = j -/ grind only
lemma ext {u v : X → M} (k : ∀ i < n, u (e i) = v (e i)) : u = v := funext (h.2.forall.2 fun i => k i i.2)
end Enum

lemma sum_lt_congr {M : Type*} [AddCommMonoid M] {n} {u v : ℕ → M} (h : ∀ i < n, u i = v i) : ∑ i ∈ range n, u i = ∑ i ∈ range n, v i :=
  sum_congr rfl fun i k => h i (mem_range.1 k)

namespace Lt
@[scoped congr high] lemma sum {M : Type*} [AddCommMonoid M] {n m} {u v : ℕ → M} (e : n = m) (h : ∀ i < m, u i = v i) :
    (range n).sum u = (range m).sum v := e ▸ sum_lt_congr (e ▸ h)
set_option allowUnsafeReducibility true in attribute [scoped irreducible] Finset.range
end Lt
open scoped Lt

lemma sum_range_mul {M : Type*} [AddCommMonoid M] (m n) (u : ℕ → M) : ∑ i ∈ range (m * n), u i = ∑ i ∈ range m, ∑ j ∈ range n, u (i * n + j) := by
  induction m <;> simp [add_mul, sum_range_add, *]

lemma z2_eq {a b : ℕ} : (a : Z2) = b ↔ a % 2 = b % 2 := ZMod.natCast_eq_natCast_iff' ..

lemma ndist_cast (a b) : (ndist a b : ℝ) = |(a - b : ℝ)| := by simp [ndist.eqn, max_sub_min_eq_abs']

class Tiny (h : ℕ) : Prop where
  le : 2 ≤ h
  lt : h < 4
instance : Tiny 2 := ⟨by omega, by omega⟩
instance : Tiny 3 := ⟨by omega, by omega⟩

abbrev Conf (h : ℕ) := Cfg (Site (sz h) (sz h))

def site (h i : ℕ) : Site (sz h) (sz h) := (gxy h 0 i, gxy h 1 i)
def bond (h b : ℕ) : Bond (sz h) (sz h) := if b % 2 = 0 then .inl (site h (b / 2)) else .inr (site h (b / 2))
abbrev edge (h b : ℕ) : Conf h := ends (bond h b)

variable [G : N.Geo] {h i b f p g k s : ℕ} [T : Tiny h] {σ τ : Conf h}

lemma sz_tiny : sz h = 2 * h := by have := T.le; simp only [sz]; /-> this : 2 ≤ h  ⊢ 2 * (h - 1) + 2 = 2 * h -/ omega
lemma cast_tiny : (i : ZMod (sz h)) = b ↔ i % (2 * h) = b % (2 * h) := by rw [ZMod.natCast_eq_natCast_iff', sz_tiny]
lemma card_tiny : Fintype.card (Site (sz h) (sz h)) = 4 * h * h := by simp [sz_tiny]; /-> ⊢ 2 * h * (2 * h) = 4 * h * h -/ ring
lemma tiny_lt (k : i < b) : i < if 2 ≤ h then b else 0 := by rwa [if_pos T.le]

lemma site_enum : Enum (4 * h * h) (site h) := .mk card_tiny.symm fun i hi j hj e => by
  --> ⊢ i = j
  have := G.pos h T.lt i (tiny_lt (by omega)); have := G.pos h T.lt j (tiny_lt (by omega))
  --> this✝ : i ≥ 4 * h * h ∨ gpos h (gxy h 0 i % (2 * h)) (gxy h 1 i % (2 * h)) = i
  --> this : j ≥ 4 * h * h ∨ gpos h (gxy h 0 j % (2 * h)) (gxy h 1 j % (2 * h)) = j
  simp only [site, Prod.mk.injEq, cast_tiny] at e; /-> e : gxy h 0 i % (2 * h) = gxy h 0 j % (2 * h) ∧ gxy h 1 i % (2 * h) = gxy h 1 j % (2 * h) -/ grind only

lemma src_bond : src (bond h b) = site h (b / 2) := by unfold bond; /-> ⊢ src (if b % 2 = 0 then Sum.inl (site h (b / 2)) else Sum.inr (site h (b / 2))) = site h (b / 2) -/ split_ifs <;> rfl

lemma bond_enum : Enum (2 * (4 * h * h)) (bond h) := .mk (by rw [Fintype.card_sum, card_tiny, two_mul]) fun i hi j hj e => by
  --> ⊢ i = j
  have := congrArg src e
  --> this : src (bond h i) = src (bond h j)
  rw [src_bond, src_bond, site_enum.inj (by omega) (by omega)] at this
  --> this : i / 2 = j / 2
  unfold bond at e; /-> e : (if i % 2 = 0 then Sum.inl (site h (i / 2)) else Sum.inr (site h (i / 2))) = if j % 2 = 0 then Sum.inl (site h (j / 2)) else Sum.inr (site h (j / 2)) -/ split_ifs at e <;> omega

lemma btgt_lt (hb : b < 2 * (4 * h * h)) : btgt h b < 4 * h * h := (G.tgt h T.lt b (tiny_lt hb)).1

lemma edge_eq (hb : b < 2 * (4 * h * h)) : edge h b = Pi.single (site h (b / 2)) 1 + Pi.single (site h (btgt h b)) 1 := by
  obtain ⟨-, -, -, x, y⟩ := G.tgt h T.lt b (tiny_lt hb)
  --> x : (gxy h 0 (btgt h b) + (1 - b % 2)) % (2 * h) = gxy h 0 (b / 2) % (2 * h)
  --> y : (gxy h 1 (btgt h b) + b % 2) % (2 * h) = gxy h 1 (b / 2) % (2 * h)
  rw [edge, ends, src_bond]; congr 2
  --> ⊢ tgt (bond h b) = site h (btgt h b)
  rcases b.mod_two_eq_zero_or_one with e | e <;> simp [bond, site, ← cast_tiny.2 x, ← cast_tiny.2 y, tgt, e]

lemma bit_eq : bit s i = s / 2 ^ i % 2 := by rw [bit.eqn, pw.eqn]

lemma seam_bond (hf : f < 4) (hb : b < 2 * (4 * h * h)) : seam f (f / 2 : ℕ) (bond h b) = bseam h f b := by
  have := cast_tiny (h := h) (i := gxy h (b % 2) (b / 2)) (b := 0)
  --> this : ↑(gxy h (b % 2) (b / 2)) = ↑0 ↔ gxy h (b % 2) (b / 2) % (2 * h) = 0 % (2 * h)
  rw [Nat.mod_eq_of_lt (G.tgt h T.lt b (tiny_lt hb)).2.2.1, Nat.cast_zero] at this
  --> this : ↑(gxy h (b % 2) (b / 2)) = 0 ↔ gxy h (b % 2) (b / 2) = 0 % (2 * h)
  rw [bseam.eqn _ _ _ hf (by have := T.lt; /-> this : h < 4  ⊢ b < 72 -/ interval_cases h <;> omega)]
  --> ⊢ seam (↑f) (↑(f / 2)) (bond h b) = ↑(if gxy h (b % 2) (b / 2) = 0 then bit f (b % 2) else 0)
  rcases b.mod_two_eq_zero_or_one with e | e <;> rw [e] at this <;> simp [bond, site, seam, at0, this, bit_eq, e]

irreducible_def enc (σ : Conf h) : ℕ := ∑ i ∈ range (4 * h * h), (σ (site h i)).val * 2 ^ i

lemma enc_eq (σ : Conf h) : enc σ = finFunctionFinEquiv (m := 2) fun i : Fin (4 * h * h) => σ (site h i) := (enc_def σ).trans (sum_range _)
lemma enc_lt (σ : Conf h) : enc σ < 2 ^ (4 * h * h) := enc_eq σ ▸ Fin.is_lt _

lemma bit_enc (hi : i < 4 * h * h) : bit (enc σ) i = (σ (site h i)).val := by
  rw [bit_eq, enc_eq, ← finFunctionFinEquiv_symm_apply_val _ ⟨i, hi⟩]; /-> ⊢ ↑(finFunctionFinEquiv.symm (finFunctionFinEquiv fun i => σ (site h ↑i)) ⟨i, hi⟩) = ZMod.val (σ (site h i)) -/ exact congrArg Fin.val (congrFun (finFunctionFinEquiv.symm_apply_apply _) _)

lemma enc_inj : (enc (h := h)).Injective := fun σ τ e =>
  site_enum.ext fun i hi => ZMod.val_injective _ (by rw [← bit_enc hi, e, bit_enc hi])

def dec (h : ℕ) : ℕ → Conf h := enc.invFun
lemma dec_enc : dec h (enc σ) = σ := Function.leftInverse_invFun enc_inj σ
lemma card_conf : Fintype.card (Conf h) = 2 ^ (4 * h * h) := by rw [Fintype.card_fun, card_tiny, ZMod.card]

lemma enc_dec (hs : s < 2 ^ (4 * h * h)) : enc (dec h s) = s :=
  let ⟨σ, _, e⟩ := surjOn_of_injOn_of_card_le (s := univ) (enc (h := h)) (fun σ _ => mem_range.2 (enc_lt σ)) enc_inj.injOn
    (by rw [card_range, card_univ, card_conf]) (mem_range.2 hs)
  Function.invFun_eq ⟨σ, e⟩

lemma dec_enum : Enum (2 ^ (4 * h * h)) (dec h) := .mk card_conf.symm fun i hi j hj e => by rw [← enc_dec hi, e, enc_dec hj]

lemma enc_single (hi : i < 4 * h * h) (σ : Conf h) : enc (σ + Pi.single (site h i) 1) + 2 * ((σ (site h i)).val * 2 ^ i) = enc σ + 2 ^ i := by
  simp only [enc, ← sum_erase_add _ _ (mem_range.2 hi), add_assoc]
  --> ⊢ ∑ i_1 ∈ (range (4 * h * h)).erase i, ZMod.val ((σ + Pi.single (site h i) 1) (site h i_1)) * 2 ^ i_1 + (ZMod.val ((σ + Pi.single (site h i) 1) (site h i)) * 2 ^ i + …) = ∑ i ∈ (range (4 * h * h)).erase i, ZMod.val (σ (site h i)) * 2 ^ i + (ZMod.val (σ (site h i)) * 2 ^ i + 2 ^ i)
  congr 1
  --> ⊢ ∑ i_1 ∈ (range (4 * h * h)).erase i, ZMod.val ((σ + Pi.single (site h i) 1) (site h i_1)) * 2 ^ i_1 = ∑ i ∈ (range (4 * h * h)).erase i, ZMod.val (σ (site h i)) * 2 ^ i
  · exact sum_congr rfl (by simp +contextual [site_enum.inj, hi])
  --> ⊢ … + … = ZMod.val (σ (site h i)) * 2 ^ i + 2 ^ i
  · rcases z2_cases (σ (site h i)) with e | e <;> simp [e, ZMod.val_one, two_mul]

lemma enc_edge (hb : b < 2 * (4 * h * h)) (σ : Conf h) : flp h (enc σ) b = enc (σ + edge h b) := by
  have p := Nat.div_lt_of_lt_mul hb
  --> p : b / 2 < 4 * h * h
  obtain ⟨q, r, -⟩ := G.tgt h T.lt b (tiny_lt hb)
  --> q : btgt h b < 4 * h * h;  r : btgt h b ≠ b / 2
  have := enc_single p σ; have := enc_single q (σ + Pi.single (site h (b / 2)) 1)
  --> this✝ : enc (σ + Pi.single (site h (b / 2)) 1) + 2 * (ZMod.val (σ (site h (b / 2))) * 2 ^ (b / 2)) = enc σ + 2 ^ (b / 2)
  --> this : enc (σ + Pi.single (site h (b / 2)) 1 + Pi.single (site h (btgt h b)) 1) + 2 * (ZMod.val ((σ + Pi.single (site h (b / 2)) 1) (site h (btgt h b))) * 2 ^ btgt h b) = enc (σ + Pi.single (site h (b / 2)) 1) + 2 ^ btgt h b
  rw [Pi.add_apply, Pi.single_eq_of_ne (mt (site_enum.inj q p).1 r), add_zero, add_assoc, ← edge_eq hb] at this
  --> this : enc (σ + edge h b) + 2 * (ZMod.val (σ (site h (btgt h b))) * 2 ^ btgt h b) = …
  simp only [flp.eqn, pw.eqn, bit_enc p, bit_enc q]; /-> ⊢ enc σ + 2 ^ (b / 2) + 2 ^ btgt h b - 2 * (ZMod.val (σ (site h (b / 2))) * 2 ^ (b / 2) + ZMod.val (σ (site h (btgt h b))) * 2 ^ btgt h b) = enc (σ + edge h b) -/ omega

lemma enc_cfl (σ : Conf h) : enc (cfl 1 σ) + enc σ + 1 = 2 ^ (4 * h * h) := by
  have : ∀ x : Z2, (x + 1).val + x.val = 1 := by decide
  simpa [enc, cfl, ← sum_add_distrib, ← add_mul, this] using geom_sum_mul_add (1 : ℕ) (4 * h * h)

lemma pop_enc (σ : Conf h) : (pop (4 * h * h) (enc σ) : Z2) = cpar σ := by
  simp +contextual [pop.eqn, cpar, site_enum.sum, bit_enc]

lemma brk_enc (hb : b < 2 * (4 * h * h)) (σ : Conf h) : brk h f (enc σ) b = (edge h b ⬝ᵥ σ + bseam h f b).val := by
  rw [brk.eqn, ← ZMod.val_natCast, bit_enc (btgt_lt hb), bit_enc (by omega), edge_eq hb]; /-> ⊢ (↑(ZMod.val (σ (site h (b / 2))) + ZMod.val (σ (site h (btgt h b))) + bseam h f b)).val = ZMod.val ((Pi.single (site h (b / 2)) 1 + Pi.single (site h (btgt h b)) 1) ⬝ᵥ σ + ↑(bseam h f b)) -/ simp

abbrev Kh (γ : ℝ) (h f p : ℕ) := KK (sz h) (sz h) γ f (f / 2 : ℕ) p (p / 2 : ℕ)

/-- A sum over the bonds that can flip. -/
def bsum (f : ℕ) (σ : Conf h) (F : ℕ → ℝ) : ℝ := ∑ b ∈ range (2 * (4 * h * h)) with brk h f (enc σ) b = 0, F b

lemma Kh_mulVec (hf : f < 4) (hp : p < 4) (γ v σ) :
    (Kh γ h f p *ᵥ v) σ = bsum f σ fun b => v σ / 2 + γ * sg (bseam h p b) * v (σ + edge h b) := by
  rw [Kh, KK, hop_mulVec, bond_enum.sum, bsum, sum_filter]
  --> ⊢ (∑ i ∈ range (2 * (4 * h * h)), if ends (bond h i) ⬝ᵥ σ = seam (↑f) (↑(f / 2)) (bond h i) then v σ / 2 + γ * sg (seam (↑p) (↑(p / 2)) (bond h i)) * v (σ + ends (bond h i)) else 0) = ∑ a ∈ range (2 * (4 * h * h)), if brk h f (enc σ) a = 0 then v σ / 2 + γ * sg ↑(bseam h p a) * v (σ + edge h a) else 0
  exact sum_lt_congr fun b hb => by simp only [seam_bond hf hb, seam_bond hp hb, brk_enc hb, ZMod.val_eq_zero, CharTwo.add_eq_zero]

lemma bsum_congr {F F' : ℕ → ℝ} (e : ∀ b < 2 * (4 * h * h), brk h f (enc σ) b = 0 → F b = F' b) : bsum f σ F = bsum f σ F' :=
  sum_congr rfl (by simpa)

def gact (f g : ℕ) (σ : Conf h) : Conf h := dec h (act h f g (enc σ))
def gsg (g k : ℕ) (σ : Conf h) : Z2 := k * g + gdot h (k / 2) g (enc σ)
def ktw (t k : ℕ) := k % 2 + 2 * gtw t (k / 2)

lemma gsg_eq : gsg g k σ = k * g + ∑ i ∈ range (4 * h * h), ggauge h (k / 2) g i * σ (site h i) := by
  simp +contextual [gsg, gdot.eqn, bit_enc]

lemma ktw_lt (hk : k < 8) : ktw i k < 8 := by rw [ktw, gtw.eqn]; /-> ⊢ (k % 2 + 2 * if i = 0 then k / 2 else k / 2 / 2 + k / 2 % 2 * 2) < 8 -/ split_ifs <;> omega
lemma ktw_div : ktw i k / 2 = gtw i (k / 2) := by unfold ktw; /-> ⊢ (k % 2 + 2 * gtw i (k / 2)) / 2 = gtw i (k / 2) -/ omega
lemma ktw_cast : (ktw i k : Z2) = k := z2_eq.2 (by unfold ktw; /-> ⊢ (k % 2 + 2 * gtw i (k / 2)) % 2 = k % 2 -/ omega)

lemma ngrp_lt (hg : g < ngrp h f) : g < 64 * h * h := by rw [ngrp.eqn] at hg; /-> hg : g < if f % 3 = 0 then 64 * h * h else 32 * h * h -/ split_ifs at hg <;> linarith

lemma ngrp_tw (hf : f < 4) (hg : g < ngrp h f) : gtw (gtr h g) f = f := by
  rw [ngrp.eqn] at hg; rw [gtw.eqn]; split_ifs at hg
  --> h✝ : f % 3 = 0;  hg : g < 64 * h * h  ⊢ (if gtr h g = 0 then f else f / 2 + f % 2 * 2) = f
  · split_ifs <;> omega
  --> h✝ : ¬f % 3 = 0;  hg : g < 32 * h * h  ⊢ (if gtr h g = 0 then f else f / 2 + f % 2 * 2) = f
  · simp [gtr.eqn, Nat.div_eq_of_lt hg]

section
variable (hg : g < 64 * h * h)
include hg

lemma gsite_lt (hi : i < 4 * h * h) : gsite h g i < 4 * h * h := (G.site h T.lt g (tiny_lt hg) i hi).1
lemma gbond_lt (hi : i < 2 * (4 * h * h)) : gbond h g i < 2 * (4 * h * h) := (G.bond h T.lt g (tiny_lt hg) i hi).1
lemma gsite_enum : Enum (4 * h * h) fun i => site h (gsite h g i) := site_enum.comp (G.site h T.lt g (tiny_lt hg))

omit hg in
lemma sum_perm {M : Type*} [AddCommMonoid M] {n} {e : ℕ → ℕ} (k : ∀ i < n, e i < n ∧ ∀ j < i, e i ≠ e j) (F : ℕ → M) :
    ∑ i ∈ range n, F (e i) = ∑ i ∈ range n, F i := by
  have p : Set.MapsTo e (range n) (range n) := fun i hi => by grind
  have q : Set.InjOn e (range n) := fun i hi j hj => by grind
  exact sum_nbij e p q (surjOn_of_injOn_of_card_le e p q le_rfl) fun _ _ => rfl

lemma gact_spec (f) (σ : Conf h) : enc (gact f g σ) = act h f g (enc σ) ∧
    ∀ i < 4 * h * h, gact f g σ (site h (gsite h g i)) = σ (site h i) + gmask h f g i := by
  obtain ⟨τ, e⟩ := (gsite_enum hg).1.surjective_comp_right fun i => σ (site h i) + gmask h f g i
  --> τ : Site (sz h) (sz h) → Z2
  --> e : (fun g_1 => g_1 ∘ fun i => (fun i => site h (gsite h g i)) ↑i) τ = fun i => σ (site h ↑i) + ↑(gmask h f g ↑i)
  replace e (i) (hi : i < 4 * h * h) : τ (site h (gsite h g i)) = σ (site h i) + gmask h f g i := congrFun e ⟨i, hi⟩
  have : act h f g (enc σ) = enc τ := by
    rw [act.eqn, enc_def τ, eq_comm, ← sum_perm (G.site h T.lt g (tiny_lt hg))]
    --> ⊢ ∑ i ∈ range (4 * h * h), ZMod.val (τ (site h (gsite h g i))) * 2 ^ gsite h g i = ∑ i ∈ range (4 * h * h), gmove h f g i (bit (enc σ) i)
    exact sum_lt_congr fun i hi => by rw [e i hi, gmove.eqn, ← ZMod.val_natCast]; /-> i : ℕ;  hi : i < 4 * h * h  ⊢ ZMod.val (σ (site h i) + ↑(gmask h f g i)) * 2 ^ gsite h g i = (↑(bit (enc σ) i + gmask h f g i)).val * pw (gsite h g i) -/ simp [bit_enc hi, pw.eqn]
  rw [gact, this, dec_enc]; /-> ⊢ enc τ = enc τ ∧ ∀ i < 4 * h * h, τ (site h (gsite h g i)) = σ (site h i) + ↑(gmask h f g i) -/ exact ⟨rfl, e⟩

lemma gact_inj : (gact (h := h) f g).Injective := fun σ τ e => site_enum.ext fun i hi => by
  --> ⊢ σ (site h i) = τ (site h i)
  simpa [(gact_spec hg ..).2 i hi] using congrFun e (site h (gsite h g i))

lemma edge_gbond (hb : b < 2 * (4 * h * h)) :
    edge h (gbond h g b) = Pi.single (site h (gsite h g (b / 2))) 1 + Pi.single (site h (gsite h g (btgt h b))) 1 := by
  rcases G.ends h T.lt g (tiny_lt hg) b hb with e | e <;> simp only [edge_eq (gbond_lt hg hb), e, add_comm]

lemma gact_edge (hb : b < 2 * (4 * h * h)) : gact f g σ + edge h (gbond h g b) = gact f g (σ + edge h b) := (gsite_enum hg).ext fun i hi => by
  --> ⊢ (gact f g σ + edge h (gbond h g b)) (site h (gsite h g i)) = gact f g (σ + edge h b) (site h (gsite h g i))
  simp only [Pi.add_apply, (gact_spec hg ..).2 i hi, edge_gbond hg hb, edge_eq hb, Pi.single_apply,
    (gsite_enum hg).inj hi, site_enum.inj hi, btgt_lt hb, Nat.div_lt_of_lt_mul hb, add_right_comm]

lemma sum_gauge (hf : f < 4) : ∑ i ∈ range (4 * h * h), (ggauge h f g i : Z2) = 0 := by
  rw [← Nat.cast_sum]; /-> ⊢ ↑(∑ x ∈ range (4 * h * h), ggauge h f g x) = 0 -/ exact (z2_eq (b := 0)).2 (G.par h T.lt g (tiny_lt hg) f hf)

lemma cpar_gact (hf : f < 4) : cpar (gact f g σ) = cpar σ := by
  rw [cpar, (gsite_enum hg).sum, cpar, site_enum.sum, sum_lt_congr (gact_spec hg ..).2]
  --> ⊢ ∑ i ∈ range (4 * h * h), (σ (site h i) + ↑(gmask h f g i)) = ∑ i ∈ range (4 * h * h), σ (site h i)
  simp [gmask.eqn, sum_add_distrib, sum_gauge hg hf, show (4 : Z2) = 0 from rfl]

lemma gact_cfl (x) : gact f g (cfl x σ) = cfl x (gact f g σ) := (gsite_enum hg).ext fun i hi => by
  --> ⊢ gact f g (cfl x σ) (site h (gsite h g i)) = cfl x (gact f g σ) (site h (gsite h g i))
  simp only [cfl, (gact_spec hg ..).2 i hi, add_right_comm]

lemma gsg_cfl (hk : k < 8) (x) : gsg g k (cfl x σ) = gsg g k σ := by
  simp [gsg_eq, cfl, mul_add, sum_add_distrib, ← Finset.sum_mul, sum_gauge hg (f := k / 2) (by omega)]
end

lemma gact_one (hg : g < 2) (hf : f < 4) (hk : k < 8) (σ : Conf h) : gact f g σ = cfl g σ ∧ gsg g k σ = k * g ∧ ktw (gtr h g) k = k := by
  have l : g < 32 * h * h := by nlinarith [T.le]
  have l' : g < 64 * h * h := by linarith
  have e (f hf i hi) := (G.one h T.lt g (tiny_lt l') f hf i hi).resolve_left hg.not_ge
  --> e : ∀ f < 4, ∀ i < 4 * h * h, gsite h g i = i ∧ ggauge h f g i = 0
  refine ⟨site_enum.ext fun i hi => ?_, ?_, ?_⟩
  --> i : ℕ;  hi : i < 4 * h * h  ⊢ gact f g σ (site h i) = cfl (↑g) σ (site h i)
  · simpa [gmask.eqn, e f hf i hi, cfl] using (gact_spec l' f σ).2 i hi
  --> ⊢ gsg g k σ = ↑k * ↑g
  · simp +contextual [gsg_eq, e (k / 2) (by omega)]
  --> ⊢ ktw (gtr h g) k = k
  · simp [ktw, gtw.eqn, gtr.eqn, Nat.div_eq_of_lt l, Nat.mod_add_div]

lemma bsum_gact (hf : f < 4) (hg : g < ngrp h f) (F) : bsum f (gact f g σ) F = bsum f σ fun b => F (gbond h g b) := by
  have l := ngrp_lt hg
  --> l : g < 64 * h * h
  rw [bsum, bsum, sum_filter, sum_filter, ← sum_perm (G.bond h T.lt g (tiny_lt l))]
  --> ⊢ (∑ i ∈ range (2 * (4 * h * h)), if brk h f (enc (gact f g σ)) (gbond h g i) = 0 then F (gbond h g i) else 0) = ∑ a ∈ range (2 * (4 * h * h)), if brk h f (enc σ) a = 0 then F (gbond h g a) else 0
  refine sum_lt_congr fun b hb => ?_
  --> b : ℕ;  hb : b < 2 * (4 * h * h)
  --> ⊢ (if brk h f (enc (gact f g σ)) (gbond h g b) = 0 then F (gbond h g b) else 0) = if brk h f (enc σ) b = 0 then F (gbond h g b) else 0
  have := G.seam h T.lt g (tiny_lt l) f hf b hb
  --> this : bseam h (gtw (gtr h g) f) (gbond h g b) = (bseam h f b + ggauge h f g (b / 2) + ggauge h f g (btgt h b)) % 2
  rw [ngrp_tw hf hg] at this
  --> this : bseam h f (gbond h g b) = (bseam h f b + ggauge h f g (b / 2) + ggauge h f g (btgt h b)) % 2
  simp only [brk_enc (gbond_lt l hb), brk_enc hb, this, edge_gbond l hb, edge_eq hb, add_dotProduct, single_one_dotProduct,
    (gact_spec l ..).2 _ (btgt_lt hb), (gact_spec l ..).2 _ (Nat.div_lt_of_lt_mul hb), gmask.eqn, ZMod.natCast_mod, Nat.cast_add]
  --> ⊢ (if ZMod.val (σ (site h (b / 2)) + (↑(ggauge h f g (b / 2)) + ↑g) + (σ (site h (btgt h b)) + (↑(ggauge h f g (btgt h b)) + ↑g)) + (↑(bseam h f b) + ↑(ggauge h f g (b / 2)) + ↑(ggauge h f g (btgt h b)))) = 0 then F (gbond h g b) else 0) = if ZMod.val (σ (site h (b / 2)) + σ (site h (btgt h b)) + ↑(bseam h f b)) = 0 then F (gbond h g b) else 0
  congr 3; clear this; /-> ⊢ … + … = … + ↑(bseam h f b) -/ grind only

def gop (h f g k : ℕ) : Op (sz h) (sz h) := sperm (gact f g) (gsg g k)

lemma gop_comm (hf : f < 4) (hg : g < ngrp h f) (hk : k < 8) (γ) :
    gop h f g k * Kh γ h f (ktw (gtr h g) k / 2) = Kh γ h f (k / 2) * gop h f g k := by
  have l := ngrp_lt hg
  --> l : g < 64 * h * h
  have hp : k / 2 < 4 := by omega
  refine ext_iff_mulVec.2 fun v => funext fun σ => ?_
  --> v : Cfg (Site (sz h) (sz h)) → ℝ;  σ : Cfg (Site (sz h) (sz h))
  --> ⊢ ((gop h f g k * Kh γ h f (ktw (gtr h g) k / 2)) *ᵥ v) σ = ((Kh γ h f (k / 2) * gop h f g k) *ᵥ v) σ
  simp only [← mulVec_mulVec, gop, sperm_mulVec, Kh_mulVec hf hp, Kh_mulVec hf (Nat.div_lt_of_lt_mul (n := 2) (ktw_lt hk)), bsum_gact hf hg]
  --> ⊢ (sg (gsg g k σ) * bsum f σ fun b => v (gact f g σ) / 2 + γ * sg ↑(bseam h (ktw (gtr h g) k / 2) (gbond h g b)) * v (gact f g σ + edge h (gbond h g b))) = bsum f σ fun b => sg (gsg g k σ) * v (gact f g σ) / 2 + γ * sg ↑(bseam h (k / 2) b) * (sg (gsg g k (σ + edge h b)) * v (gact f g (σ + edge h b)))
  refine (Finset.mul_sum ..).trans (bsum_congr fun b hb _ => ?_)
  --> b : ℕ;  hb : b < 2 * (4 * h * h);  x✝ : brk h f (enc σ) b = 0
  --> ⊢ sg (gsg g k σ) * (v (gact f g σ) / 2 + …) = …
  have : gsg g k (σ + edge h b) = gsg g k σ + (ggauge h (k / 2) g (b / 2) + ggauge h (k / 2) g (btgt h b)) := by
    simp +contextual [gsg_eq, mul_add, sum_add_distrib, edge_eq hb, Pi.single_apply, site_enum.inj, btgt_lt hb, Nat.div_lt_of_lt_mul hb, add_assoc]
  simp only [gact_edge l hb, this, ktw_div, G.seam h T.lt g (tiny_lt l) _ hp b hb, ZMod.natCast_mod, Nat.cast_add, sg_add]; /-> ⊢ sg (gsg g k σ) * (v (gact f g σ) / 2 + γ * (sg ↑(bseam h (k / 2) b) * sg ↑(ggauge h (k / 2) g (b / 2)) * sg ↑(ggauge h (k / 2) g (btgt h b))) * v (gact f g (σ + edge h b))) = sg (gsg g k σ) * v (gact f g σ) / 2 + γ * sg ↑(bseam h (k / 2) b) * (sg (gsg g k σ) * (sg ↑(ggauge h (k / 2) g (b / 2)) * sg ↑(ggauge h (k / 2) g (btgt h b))) * v (gact f g (σ + edge h b))) -/ ring

lemma gop_proj (hf : f < 4) (hg : g < 64 * h * h) (hk : k < 8) (χ w) : Commute (proj cfl cpar χ w) (gop h f g k) :=
  proj_comm (fun x y => by simp only [commute_iff_eq, twm, gop, sperm_sperm, gact_cfl hg, gsg_cfl hg hk, cpar_gact hg hf, add_comm]) χ w

lemma ktw_ktw (hk : k < 8) : ktw 1 (ktw 1 k) = k := by simp only [ktw, gtw.eqn]; clear G; /-> ⊢ ((k % 2 + 2 * if 1 = 0 then k / 2 else k / 2 / 2 + k / 2 % 2 * 2) % 2 + 2 * if 1 = 0 then (k % 2 + 2 * if 1 = 0 then k / 2 else k / 2 / 2 + k / 2 % 2 * 2) / 2 else (k % 2 + 2 * if 1 = 0 then k / 2 else k / 2 / 2 + k / 2 % 2 * 2) / 2 / 2 + (k % 2 + 2 * if 1 = 0 then k / 2 else k / 2 / 2 + k / 2 % 2 * 2) / 2 % 2 * 2) = k -/ decide +revert

lemma ktw_sum (hk : k < 8) (F : ℕ → ℝ) : F (ktw i k) + F (ktw i (ktw 1 k)) = F k + F (ktw 1 k) := by
  cases i
  --> ⊢ F (ktw 0 k) + F (ktw 0 (ktw 1 k)) = F k + F (ktw 1 k)
  · simp [ktw.eq_1 0, gtw.eqn, Nat.mod_add_div]
  --> ⊢ F (ktw (n✝ + 1) k) + F (ktw (n✝ + 1) (ktw 1 k)) = F k + F (ktw 1 k)
  · rw [show ktw (_ + 1) = ktw 1 by ext; simp [ktw, gtw.eqn], ktw_ktw hk, add_comm]

attribute [irreducible] dec gact site bond

end Neel

end
end

section -- Base.Count

/-! Barta's inequality, and counting eigenvalues. -/
noncomputable section
open Matrix Finset Numerics
namespace Neel

namespace Spec
variable {X : Type*} [Fintype X] [DecidableEq X] {K : Matrix X X ℝ} {U : Submodule ℝ (X → ℝ)} (s : Spec K U)

lemma temple {v} (hv : v ∈ U) {c d : ℝ} (hd : 0 ≤ d) (H : (K *ᵥ v - c • v) ⬝ᵥ (K *ᵥ v - c • v) < d ^ 2 * (v ⬝ᵥ v)) (C : s.Count 1 (c - d)) :
    s.Count 0 (c + d) := by
  intro i _
  --> i : Fin s.n;  a✝ : 0 ≤ ↑i  ⊢ s.E i ≤ c + d
  by_contra! h
  --> h : c + d < s.E i  ⊢ False
  have e : K *ᵥ v - c • v = ∑ k, ((s.E k - c) * (s.v k ⬝ᵥ v)) • s.v k := by
    rw [← s.mulVec hv (A := K - c • 1)] <;> simp [sub_mulVec, smul_mulVec, s.eig, sub_smul]
  simp [e, s.norm hv, dotProduct_sum, sum_dotProduct, s.orth, Finset.mul_sum, ← sq, mul_pow] at H
  --> H : ∑ x, (s.E x - c) ^ 2 * (s.v x ⬝ᵥ v) ^ 2 < ∑ i, d ^ 2 * (s.v i ⬝ᵥ v) ^ 2
  refine H.not_ge (sum_le_sum fun k _ => mul_le_mul_of_nonneg_right ?_ (sq_nonneg _))
  --> k : Fin s.n;  x✝ : k ∈ univ  ⊢ d ^ 2 ≤ (s.E k - c) ^ 2
  rcases le_or_gt k i with l | l
  --> l : k ≤ i
  exacts [by nlinarith only [s.anti l, h, hd], by nlinarith only [C k (by omega), hd]]

lemma Count.map {s : Spec K U} {K' A : Matrix X X ℝ} {U'} (s' : Spec K' U') {r θ} (h : s.Count r θ) (e : A * K' = K * A) (m : ∀ x ∈ U', A *ᵥ x ∈ U)
    (o : ∀ x y, A *ᵥ x ⬝ᵥ A *ᵥ y = x ⬝ᵥ y) : s'.Count r θ := s'.count (fun l => if h : l < s.n then s.v ⟨l, h⟩ ᵥ* A else 0) fun v hv H => by
  --> ⊢ v ⬝ᵥ K' *ᵥ v ≤ θ * v ⬝ᵥ v
  rw [← o, ← o v, mulVec_mulVec, e, ← mulVec_mulVec]
  --> ⊢ A *ᵥ v ⬝ᵥ K *ᵥ A *ᵥ v ≤ θ * A *ᵥ v ⬝ᵥ A *ᵥ v
  exact s.quad_le (m v hv) fun k hk => by simpa [dotProduct_mulVec] using H k (not_le.1 (mt (h k) hk.not_ge))

end Spec

variable [G : N.Geo] {h b f p : ℕ} [T : Tiny h] {γ : ℝ}

abbrev sector (h f k : ℕ) (w : Z2) := spec g0 h h f (f / 2 : ℕ) k (k / 2 : ℕ) (k / 2 / 2 : ℕ) w

lemma count_swap {k r w θ} (hk : k < 8) : (sector 3 0 (ktw 1 k) w).Count r θ ↔ (sector 3 0 k w).Count r θ := by
  suffices ∀ k < 8, (sector 3 0 k w).Count r θ → (sector 3 0 (ktw 1 k) w).Count r θ from ⟨fun h => ktw_ktw hk ▸ this _ (ktw_lt hk) h, this k hk⟩
  --> ⊢ ∀ k < 8, (sector 3 0 k w).Count r θ → (sector 3 0 (ktw 1 k) w).Count r θ
  have l : 288 < 64 * 3 * 3 := by omega
  intro k hk h
  --> hk✝ : k✝ < 8;  h : (sector 3 0 k w).Count r θ
  have := gop_comm (h := 3) (g := 288) four_pos (by simp [ngrp.eqn]) hk g0
  --> this : gop 3 0 288 k * Kh g0 3 0 (ktw (gtr 3 288) k / 2) = Kh g0 3 0 (k / 2) * gop 3 0 288 k
  rw [gtr.eqn] at this
  --> this : gop 3 0 288 k * Kh g0 3 0 (ktw (288 / (32 * 3 * 3) % 2) k / 2) = Kh g0 3 0 (k / 2) * gop 3 0 288 k
  refine h.map _ this (fun x hx => fix_inv (gop_proj four_pos l hk ..) x (by rwa [ktw_cast] at hx)) fun x y => ?_
  --> x y : Cfg (Site (sz 3) (sz 3)) → ℝ  ⊢ gop 3 0 288 k *ᵥ x ⬝ᵥ gop 3 0 288 k *ᵥ y = x ⬝ᵥ y
  exact Fintype.sum_bijective _ (gact_inj (f := 0) l).bijective_of_finite _ _ fun σ => by simp [gop, mul_mul_mul_comm (sg _) _ (sg _)]

def cls (f k : ℕ) (w : Z2) : Cls := ![f, (f / 2 : ℕ), k, (k / 2 : ℕ), (k / 2 / 2 : ℕ), w]
def sectr (e : ℝ) (h c f k : ℕ) (w : Z2) := sect {0, 1, 5} (cls f k w) (zz g0 e h h c)

omit G T in
lemma sectr_eq {e c k w} : sectr e h c f k w = ∑ i, bw e h h ((sector h f k w).E i) ^ c := sect_time _

lemma sectr_swap {e c k w} (hf : f < 4) (hk : k < 8) : sectr e h c (gtw 1 f) (ktw 1 k) w = sectr e h c f k w := by
  have : cls (gtw 1 f) (ktw 1 k) w = hswap (cls f k w) := by simp [cls, hswap, z2_eq, ktw, gtw.eqn, -Nat.cast_add]; /-> ⊢ (f / 2 + f % 2 * 2) / 2 % 2 = f % 2 ∧ (k % 2 + 2 * (k / 2 / 2 + k / 2 % 2 * 2)) / 2 % 2 = k / 2 / 2 % 2 ∧ (k % 2 + 2 * (k / 2 / 2 + k / 2 % 2 * 2)) / 2 / 2 % 2 = k / 2 % 2 -/ interval_cases f <;> interval_cases k <;> decide
  simp +singlePass only [sectr, this, zz]
  --> ⊢ sect {0, 1, 5} (hswap (cls f k w)) (zo g0 e 0 0 h h c) = sect {0, 1, 5} (cls f k w) (zo g0 e 0 0 h h c)
  conv_lhs => simp +singlePass only [sect_t, funext (zo_swap g0 e 0 0 h h c)]
  --> ⊢ ∑ x, ∑ y, ∑ w_1, sg (hswap (cls f k w) 2 * x + (hswap (cls f k w) 3 * y + hswap (cls f k w) 4 * w_1)) * zo g0 e (0 ∘ Prod.swap) (0 ∘ Prod.swap) h h c (hswap ![hswap (cls f k w) 0, hswap (cls f k w) 1, x, y, w_1, hswap (cls f k w) 5]) = …
  rw [sect_t]
  --> ⊢ … = ∑ x, ∑ y, ∑ w_1, sg (cls f k w 2 * x + (cls f k w 3 * y + cls f k w 4 * w_1)) * zo g0 e 0 0 h h c ![cls f k w 0, cls f k w 1, x, y, w_1, cls f k w 5]
  exact sum_congr rfl fun x _ => sum_comm.trans (by congr! 4; /-> x : Z2;  x✝² : x ∈ univ;  a✝¹ : x✝¹ ∈ univ;  a✝ : x✝ ∈ univ  ⊢ hswap (cls f k w) 2 * x + (hswap (cls f k w) 3 * x✝ + hswap (cls f k w) 4 * x✝¹) = cls f k w 2 * x + (cls f k w 3 * x✝¹ + cls f k w 4 * x✝) -/ simp [hswap, add_comm])

lemma sectr_le {e c k w} : sectr e h c f k w ≤ sectr e h c f 0 w := by
  simp only [sectr, sect_t, cls, Matrix.cons_val]
  --> ⊢ ∑ x, ∑ y, ∑ w_1, sg (↑k * x + (↑(k / 2) * y + ↑(k / 2 / 2) * w_1)) * zz g0 e h h c ![↑f, ↑(f / 2), x, y, w_1, w] ≤ ∑ x, ∑ y, ∑ w_1, sg (↑0 * x + (↑(0 / 2) * y + ↑(0 / 2 / 2) * w_1)) * zz g0 e h h c ![↑f, ↑(f / 2), x, y, w_1, w]
  gcongr
  --> x : Z2;  a✝² : x ∈ univ;  y : Z2;  a✝¹ : y ∈ univ;  a✝ : w ∈ univ
  --> ⊢ 0 ≤ zz g0 e h h c ![↑f, ↑(f / 2), x, y, w, w✝]
  exacts [zz_nonneg e g0_nonneg _ _ _ _, le_of_abs_le (by simp)]

lemma barta (hf : f < 4) (hp : p < 4) (ρ : Conf h → Conf h → ℝ) (h0 : ∀ σ τ, 0 ≤ ρ σ τ)
    (H : ∀ σ, ∀ b < 2 * (4 * h * h), γ ^ 2 ≤ ρ σ (σ + edge h b) * ρ (σ + edge h b) σ) (v : Vec h) :
    v ⬝ᵥ Kh γ h f p *ᵥ v ≤ ∑ σ, (bsum f σ fun b => 1 / 2 + ρ σ (σ + edge h b)) * v σ ^ 2 := by
  simp only [dotProduct, Kh_mulVec hf hp, bsum, sum_filter, Finset.sum_mul, Finset.mul_sum, sum_comm (γ := Conf h)]
  --> ⊢ (∑ y ∈ range (2 * (4 * h * h)), ∑ x, v x * if brk h f (enc x) y = 0 then v x / 2 + γ * sg ↑(bseam h p y) * v (x + edge h y) else 0) ≤ ∑ y ∈ range (2 * (4 * h * h)), ∑ x, (if brk h f (enc x) y = 0 then 1 / 2 + ρ x (x + edge h y) else 0) * v x ^ 2
  refine sum_le_sum fun b hb => le_of_mul_le_mul_left ?_ two_pos
  --> b : ℕ;  hb : b ∈ range (2 * (4 * h * h))
  --> ⊢ (2 * ∑ x, v x * if brk h f (enc x) b = 0 then v x / 2 + γ * sg ↑(bseam h p b) * v (x + edge h b) else 0) ≤ 2 * ∑ x, (if brk h f (enc x) b = 0 then 1 / 2 + ρ x (x + edge h b) else 0) * v x ^ 2
  rw [mem_range] at hb
  --> hb : b < 2 * (4 * h * h)
  have this (F : Vec h) : 2 * ∑ σ, F σ = ∑ σ, (F σ + F (σ + edge h b)) := by rw [sum_add_distrib, sum_shift, two_mul]
  rw [this, this]
  refine sum_le_sum fun σ _ => ?_
  --> σ : Cfg (Site (sz h) (sz h));  x✝ : σ ∈ univ  ⊢ (long)
  simp only [brk_enc hb, dotProduct_add, dot_self_z2, cpar_ends, add_zero, add_assoc, cfg_add_self]
  split_ifs; swap; /-> h✝ : ¬ZMod.val (edge h b ⬝ᵥ σ + ↑(bseam h f b)) = 0  ⊢ v σ * 0 + v (σ + edge h b) * 0 ≤ 0 * v σ ^ 2 + 0 * v (σ + edge h b) ^ 2 -/ · simp
  --> h✝ : ZMod.val (edge h b ⬝ᵥ σ + ↑(bseam h f b)) = 0
  --> ⊢ v σ * (v σ / 2 + γ * sg ↑(bseam h p b) * v (σ + edge h b)) + v (σ + edge h b) * (v (σ + edge h b) / 2 + γ * sg ↑(bseam h p b) * v σ) ≤ (1 / 2 + ρ σ (σ + edge h b)) * v σ ^ 2 + (1 / 2 + ρ (σ + edge h b) σ) * v (σ + edge h b) ^ 2
  replace H := H σ b hb
  --> H : γ ^ 2 ≤ ρ σ (σ + edge h b) * ρ (σ + edge h b) σ
  generalize σ + edge h b = τ at *
  --> τ : Cfg (Site (sz h) (sz h));  H : γ ^ 2 ≤ ρ σ τ * ρ τ σ
  --> ⊢ v σ * (v σ / 2 + γ * sg ↑(bseam h p b) * v τ) + v τ * (v τ / 2 + γ * sg ↑(bseam h p b) * v σ) ≤ (1 / 2 + ρ σ τ) * v σ ^ 2 + (1 / 2 + ρ τ σ) * v τ ^ 2
  have := h0 σ τ; have := h0 τ σ
  --> this✝ : 0 ≤ ρ σ τ;  this : 0 ≤ ρ τ σ
  have : 2 * γ * sg (bseam h p b) * v σ * v τ ≤ ρ σ τ * v σ ^ 2 + ρ τ σ * v τ ^ 2 := le_of_sq_le_sq (by
    --> ⊢ (2 * γ * sg ↑(bseam h p b) * v σ * v τ) ^ 2 ≤ (ρ σ τ * v σ ^ 2 + ρ τ σ * v τ ^ 2) ^ 2
    simp only [mul_pow, sg_sq]; grw [H]; linarith [sq_nonneg (ρ σ τ * v σ ^ 2 - ρ τ σ * v τ ^ 2)]) (by positivity)
  linarith

-- Left out here: 49 repetitive declarations (eqn, eqn, eqn, …, Four).
end Neel
namespace Neel
open scoped Lt
variable [G : N.Geo] [F : N.Four] {i b f g k n p c x z : ℕ} {σ τ : Conf 2} {Y D Y' : ℕ → ℕ} {w : Z2}

lemma top_four {γ} (h : γ ^ 2 ≤ gkin ^ 2) (fx fy χ px py w) : (spec γ 2 2 fx fy χ px py w).Count 0 top4 := Spec.count _ 0 fun v _ _ => by
  --> ⊢ v ⬝ᵥ KK (sz 2) (sz 2) γ fx fy px py *ᵥ v ≤ top4 * v ⬝ᵥ v
  have : ∀ x y : Z2, ∃ f < 4, (f : ℕ) = x ∧ (f / 2 : ℕ) = y := by decide
  obtain ⟨f, hf, rfl, rfl⟩ := this fx fy
  --> f : ℕ;  hf : f < 4  ⊢ v ⬝ᵥ KK (sz 2) (sz 2) γ (↑f) (↑(f / 2)) px py *ᵥ v ≤ top4 * v ⬝ᵥ v
  obtain ⟨p, hp, rfl, rfl⟩ := this px py
  --> p : ℕ;  hp : p < 4  ⊢ v ⬝ᵥ KK (sz 2) (sz 2) γ ↑f ↑(f / 2) ↑p ↑(p / 2) *ᵥ v ≤ top4 * v ⬝ᵥ v
  grw [barta hf hp fun σ τ => gkin * (pos4 f (enc τ) / pos4 f (enc σ)), dotProduct, Finset.mul_sum]
  --> ⊢ ∑ σ, (bsum f σ fun b => 1 / 2 + gkin * (pos4 f (enc (σ + edge 2 b)) / pos4 f (enc σ))) * v σ ^ 2 ≤ ∑ i, top4 * (v i * v i)
  · refine sum_le_sum fun σ _ => ?_
    --> σ : Conf 2;  x✝ : σ ∈ univ  ⊢ … ≤ top4 * (v σ * v σ)
    grw [← sq, ← F.top.2 f hf _ (enc_lt σ), bsum, sum_filter]
    --> ⊢ (∑ a ∈ range (2 * (4 * 2 * 2)), if brk 2 f (enc σ) a = 0 then 1 / 2 + gkin * (pos4 f (enc (σ + edge 2 a)) / pos4 f (enc σ)) else 0) * v σ ^ 2 ≤ (∑ b ∈ range 32, if brk 2 f (enc σ) b = 0 then 1 / 2 + gkin * (pos4 f (flp 2 (enc σ) b) / pos4 f (enc σ)) else 0) * v σ ^ 2
    simp +contextual [enc_edge]
  --> ⊢ ∀ (σ τ : Conf 2), 0 ≤ gkin * (pos4 f (enc τ) / pos4 f (enc σ))
  · have := g0_nonneg.trans F.top.1.le; intros; simp only [pos4.eqn]; /-> this : 0 ≤ gkin;  σ✝ τ✝ : Conf 2  ⊢ 0 ≤ gkin * (Real.exp (-↑(perron f (rep4 f (enc τ✝))) / 100000.0) / Real.exp (-↑(perron f (rep4 f (enc σ✝))) / 100000.0)) -/ positivity
  --> ⊢ ∀ (σ : Conf 2), ∀ b < 2 * (4 * 2 * 2), γ ^ 2 ≤ gkin * (pos4 f (enc (σ + edge 2 b)) / pos4 f (enc σ)) * (gkin * (pos4 f (enc σ) / pos4 f (enc (σ + edge 2 b))))
  · intros; simp only [pos4.eqn]; field_simp; /-> σ✝ : Conf 2;  a✝ : b✝ < 2 * (4 * 2 * 2)  ⊢ γ ^ 2 ≤ gkin ^ 2 -/ exact h

def horn {R : Type*} [Ring R] [Algebra ℝ R] (K : R) : ℕ → R
  | 0 => 0
  | n + 1 => (5 / 92 : ℝ) • (K * horn K n - (8 : ℝ) • horn K n) + coef4 n • 1

lemma horn_ge {E : ℝ} (h : E ≤ top4) : bw ebase 2 2 E ^ 11 ≤ horn E 15 ^ 2 / 1e18 + eps4 := by
  obtain ⟨-, a, b, c⟩ := F.grid
  --> a : 8 < top4;  b : boltz4 0 ≤ eps4
  --> c : ∀ i < 200001, boltz4 (grid4 (i + 1)) ≤ (max 0 (low4 (grid4 i) (grid4 (i + 1)) 14) / 1000000000.0) ^ 2 + eps4
  obtain ⟨t, rfl⟩ : ∃ t, E = 8 + 18.4 * t := ⟨(E - 8) / 18.4, by ring⟩
  --> ⊢ bw ebase 2 2 (8 + 18.4 * t) ^ 11 ≤ horn (8 + 18.4 * t) 15 ^ 2 / 1e18 + eps4
  have B {y} (h : t ≤ y) : bw ebase 2 2 (8 + 18.4 * t) ^ 11 ≤ boltz4 y := by grw [boltz4.eqn, bw, h]; /-> ⊢ Real.exp ((8 + 18.4 * y) / 4 - ↑2 * ↑2 * ebase) ^ 11 ≤ Real.exp ((8 + 18.4 * y) / 4 - 4 * ebase) ^ 11 -/ norm_num
  rcases le_total t 0 with t0 | t0
  --> t0 : t ≤ 0
  · grw [B t0, b, ← sq_nonneg]; /-> ⊢ eps4 ≤ 0 / 1e18 + eps4 -/ simp
  --> t0 : 0 ≤ t
  rw [← sub_pos] at a
  --> a : 0 < top4 - 8
  obtain ⟨u, e⟩ : ∃ u, t = (top4 - 8) / 18.4 * u / 200000 := ⟨t * 200000 * 18.4 / (top4 - 8), by field_simp⟩
  have u0 : 0 ≤ u := by norm_num at e; /-> e : t = (top4 - 8) / (92 / 5) * u / 200000 -/ nlinarith only [e, t0, a]
  have p : grid4 ⌊u⌋₊ ≤ t := by grw [grid4.eqn, e, Nat.floor_le u0]
  have q : t ≤ grid4 (⌊u⌋₊ + 1) := by grw [grid4.eqn, e, Nat.cast_succ, ← Nat.lt_floor_add_one]
  grw [B q, c _ (Nat.lt_succ_of_le (Nat.floor_le_of_le (by norm_num at e ⊢; /-> e : t = (top4 - 8) / (92 / 5) * u / 200000  ⊢ u ≤ 200000 -/ nlinarith only [e, h, a])))]
  --> ⊢ (max 0 (low4 (grid4 ⌊u⌋₊) (grid4 (⌊u⌋₊ + 1)) 14) / 1000000000.0) ^ 2 + eps4 ≤ …
  generalize grid4 ⌊u⌋₊ = x, grid4 (_ + 1) = y at p q
  --> x y : ℝ;  p : x ≤ t;  q : t ≤ y
  --> ⊢ (max 0 (low4 x y 14) / 1000000000.0) ^ 2 + eps4 ≤ horn (8 + 18.4 * t) 15 ^ 2 / 1e18 + eps4
  have m (u) : min (x * u) (y * u) ≤ t * u := min_le_iff.2 ((le_total 0 u).imp (mul_le_mul_of_nonneg_right p) (mul_le_mul_of_nonpos_right q))
  have this (n) : low4 x y n ≤ horn (8 + 18.4 * t) (n + 1) := by
    induction n with rw [low4, horn]
    --> ⊢ min (x * if 0 = 0 then 0 else low4 x y (0 - 1)) (y * if 0 = 0 then 0 else low4 x y (0 - 1)) + coef4 0 ≤ (5 / 92) • ((8 + 18.4 * t) * horn (8 + 18.4 * t) 0 - 8 • horn (8 + 18.4 * t) 0) + coef4 0 • 1
    | zero => simp [horn]
    --> ih : low4 x y n ≤ horn (8 + 18.4 * t) (n + 1)
    --> ⊢ min (x * if n + 1 = 0 then 0 else low4 x y (n + 1 - 1)) (y * if n + 1 = 0 then 0 else low4 x y (n + 1 - 1)) + coef4 (n + 1) ≤ (5 / 92) • ((8 + 18.4 * t) * horn (8 + 18.4 * t) (n + 1) - 8 • horn (8 + 18.4 * t) (n + 1)) + coef4 (n + 1) • 1
    | succ n ih => simp [-inf_le_iff]; grw [m, ih]; /-> ⊢ t * horn (8 + 18.4 * t) (n + 1) ≤ 5 / 92 * (… - 8 * horn (8 + 18.4 * t) (n + 1)) -/ linarith only
  grw [max_le (abs_nonneg _) ((this _).trans (le_abs_self _))]; /-> ⊢ (|horn (8 + 18.4 * t) (14 + 1)| / 1000000000.0) ^ 2 + eps4 ≤ horn (8 + 18.4 * t) 15 ^ 2 / 1e18 + eps4 -/ norm_num [div_pow]

def hmat (f k n : ℕ) (w : Z2) := horn (Kh g0 2 f (k / 2)) n * proj cfl cpar k w
def hcol (f k n : ℕ) (τ : Conf 2) : Vec 2 := fun σ => 2 * hmat f k n (cpar τ) σ τ
def hsrc (k : ℕ) (τ σ : Conf 2) : ℝ := (if σ = τ then 1 else 0) + if cfl 1 σ = τ then sg k else 0

lemma hcol_succ : hcol f k (n + 1) τ σ = 5 / 92 * ((Kh g0 2 f (k / 2) *ᵥ hcol f k n τ) σ - 8 * hcol f k n τ σ) + coef4 n * hsrc k τ σ := by
  have : hsrc k τ σ = 2 * (proj cfl cpar k (cpar τ) *ᵥ Pi.single τ 1) σ := by
    have := (site_tw 2 2).inv 1 σ
    --> this : cpar (cfl 1 σ) = cpar σ
    simp only [(site_tw 2 2).apply, hsrc, Pi.single_apply]; /-> ⊢ ((if σ = τ then 1 else 0) + if cfl 1 σ = τ then sg ↑k else 0) = 2 * if cpar σ = cpar τ then ((if σ = τ then 1 else 0) + sg ↑k * if cfl 1 σ = τ then 1 else 0) / 2 else 0 -/ grind only
  rw [hcol, hmat, horn, this, mulVec_single_one]
  --> ⊢ 2 * (((5 / 92) • (Kh g0 2 f (k / 2) * horn (Kh g0 2 f (k / 2)) n - 8 • horn (Kh g0 2 f (k / 2)) n) + coef4 n • 1) * proj cfl cpar (↑k) (cpar τ)) σ τ = … + coef4 n * (2 * (proj cfl cpar (↑k) (cpar τ)).col τ σ)
  simp only [add_mul, smul_mul_assoc, sub_mul, one_mul, mul_assoc, ← hmat.eq_1]
  --> ⊢ 2 * ((5 / 92) • (Kh g0 2 f (k / 2) * hmat f k n (cpar τ) - 8 • hmat f k n (cpar τ)) + coef4 n • proj cfl cpar (↑k) (cpar τ)) σ τ = …
  simp [hcol, mulVec, dotProduct, Matrix.mul_apply, mul_left_comm _ (2 : ℝ), ← Finset.mul_sum]; /-> ⊢ 2 * (5 / 92 * (∑ j, Kh g0 2 f (k / 2) σ j * hmat f k n (cpar τ) j τ - 8 * hmat f k n (cpar τ) σ τ) + coef4 n * proj cfl cpar (↑k) (cpar τ) σ τ) = 5 / 92 * (2 * ∑ i, Kh g0 2 f (k / 2) σ i * hmat f k n (cpar τ) i τ - 2 * (8 * hmat f k n (cpar τ) σ τ)) + 2 * (coef4 n * proj cfl cpar (↑k) (cpar τ) σ τ) -/ ring

lemma cfl_cfl : cfl 1 (cfl 1 σ) = σ := by simp [(site_tw 2 2).add]
lemma enc_cfl4 (σ : Conf 2) : enc (cfl 1 σ) = 65535 - enc σ := by have := enc_cfl σ; /-> this : enc (cfl 1 σ) + enc σ + 1 = 2 ^ (4 * 2 * 2) -/ omega

lemma signed_eq (h : x ≤ 2 ^ 53) (z) : signed4 z x = 2 ^ 52 + sg z * (x - 2 ^ 52) := by
  rw [signed4.eqn, ← ZMod.natCast_mod z]
  --> ⊢ ↑(if z % 2 = 0 then x else 9007199254740992 - x) = 2 ^ 52 + sg ↑(z % 2) * (↑x - 2 ^ 52)
  rcases z.mod_two_eq_zero_or_one with e | e <;> simp [e]
  --> e : z % 2 = 1  ⊢ ↑(9007199254740992 - x) = 2 ^ 52 + (2 ^ 52 - ↑x)
  rw [Nat.cast_sub (by omega)]; /-> ⊢ ↑9007199254740992 - ↑x = 2 ^ 52 + (2 ^ 52 - ↑x) -/ ring

def Fixed (f k : ℕ) (τ : Conf 2) (n : ℕ) (Y : ℕ → ℕ) : Prop :=
  ∀ σ, cls4 f (enc σ) = cls4 f (enc τ) → enc σ < 32768 → |Y (red4 f (enc σ)) - 2 ^ 52 - hcol f k n τ σ| ≤ (n : ℝ)

lemma row_le {u : ℕ → ℝ} {v r : ℝ} (h : |v| ≤ r) (H : ∀ b < 32, brk 2 f (enc σ) b = 0 → |u b| ≤ r) :
    |5 / 92 * ((bsum f σ fun b => v / 2 + g0 * u b) - 8 * v)| ≤ r := by
  have a := (abs_sum_le_sum_abs u {b ∈ range 32 | brk 2 f (enc σ) b = 0}).trans (sum_le_card_nsmul _ _ r (by simpa using H))
  --> a : |∑ i ∈ range 32 with brk 2 f (enc σ) i = 0, u i| ≤ #({b ∈ range 32 | brk 2 f (enc σ) b = 0}) • r
  have b := Nat.cast_le (α := ℝ) |>.2 (card_filter_le (range 32) (brk 2 f (enc σ) · = 0))
  --> b : ↑(#({x ∈ range 32 | brk 2 f (enc σ) x = 0})) ≤ ↑(#(range 32))
  simp only [bsum, Nat.reduceMul, sum_add_distrib, sum_const, ← Finset.mul_sum, nsmul_eq_mul, card_range, Nat.cast_ofNat, abs_le] at a b h ⊢
  --> a : -(↑(#…) * r) ≤ ∑ i ∈ range 32 with brk 2 f (enc σ) i = 0, u i ∧ ∑ i ∈ range 32 with brk 2 f (enc σ) i = 0, u i ≤ ↑(#({b ∈ range 32 | brk 2 f (enc σ) b = 0})) * r
  --> b : ↑(#({x ∈ range 32 | brk 2 f (enc σ) x = 0})) ≤ 32;  h : -r ≤ v ∧ v ≤ r
  --> ⊢ -r ≤ 5 / 92 * (↑(#({b ∈ range 32 | brk 2 f (enc σ) b = 0})) * (v / 2) + g0 * ∑ i ∈ range 32 with brk 2 f (enc σ) i = 0, u i - 8 * v) ∧ 5 / 92 * (↑(#({b ∈ range 32 | brk 2 f (enc σ) b = 0})) * (v / 2) + g0 * ∑ i ∈ range 32 with brk 2 f (enc σ) i = 0, u i - 8 * v) ≤ r
  generalize Finset.card _ = n at a b
  --> n : ℕ;  a : -(↑n * r) ≤ … ∧ … ≤ ↑n * r;  b : ↑n ≤ 32
  --> ⊢ -r ≤ 5 / 92 * (↑n * (v / 2) + … - 8 * v) ∧ 5 / 92 * (↑n * (v / 2) + … - 8 * v) ≤ r
  have := n.cast_nonneg (α := ℝ)
  --> this : 0 ≤ ↑n
  rcases le_total (n : ℝ) 16 with c | c <;> constructor <;> nlinarith only [a, b, c, h, this]

lemma mod_ngrp (f n) : n % ngrp 2 f < ngrp 2 f := Nat.mod_lt _ (by rw [ngrp.eqn]; /-> ⊢ 0 < if f % 3 = 0 then 64 * 2 * 2 else 32 * 2 * 2 -/ split_ifs <;> omega)

variable (hf : f < 4) (hk : k < 8)
include hf hk

lemma hcol_ok (τ σ) (hn : n ≤ 15) : |hcol f k n τ σ| ≤ n * 2 ^ 48 ∧ (cls4 f (enc σ) ≠ cls4 f (enc τ) → hcol f k n τ σ = 0) := by
  induction n generalizing σ with
  --> hn : 0 ≤ 15
  --> ⊢ |hcol f k 0 τ σ| ≤ ↑0 * 2 ^ 48 ∧ (cls4 f (enc σ) ≠ cls4 f (enc τ) → hcol f k 0 τ σ = 0)
  | zero => simp [hcol, hmat, horn]
  | succ n ih =>
    --> ih : ∀ (σ : Cfg (Site (sz 2) (sz 2))), n ≤ 15 → |hcol f k n τ σ| ≤ ↑n * 2 ^ 48 ∧ (cls4 f (enc σ) ≠ cls4 f (enc τ) → hcol f k n τ σ = 0)
    --> hn : n + 1 ≤ 15
    --> ⊢ |hcol f k (n + 1) τ σ| ≤ ↑(n + 1) * 2 ^ 48 ∧ (cls4 f (enc σ) ≠ cls4 f (enc τ) → hcol f k (n + 1) τ σ = 0)
    replace ih (σ) := ih σ (by omega)
    --> ih : ∀ (σ : Cfg (Site (sz 2) (sz 2))), …
    obtain ⟨-, x, y⟩ := F.cls f hf _ (enc_lt σ)
    --> x : cls4 f (65535 - enc σ) = cls4 f (enc σ)
    --> y : ∀ b < 32, brk 2 f (enc σ) b ≠ 0 ∨ cls4 f (flp 2 (enc σ) b) = cls4 f (enc σ)
    rw [hcol_succ, Kh_mulVec hf (by omega)]
    --> ⊢ |5 / 92 * ((bsum f σ fun b => hcol f k n τ σ / 2 + g0 * sg ↑(bseam 2 (k / 2) b) * hcol f k n τ (σ + edge 2 b)) - 8 * hcol f k n τ σ) + coef4 n * hsrc k τ σ| ≤ ↑(n + 1) * 2 ^ 48 ∧ (cls4 f (enc σ) ≠ cls4 f (enc τ) → 5 / 92 * ((bsum f σ fun b => hcol f k n τ σ / 2 + g0 * sg ↑(bseam 2 (k / 2) b) * hcol f k n τ (σ + edge 2 b)) - 8 * hcol f k n τ σ) + coef4 n * hsrc k τ σ = 0)
    refine ⟨?_, fun h => ?_⟩
    --> ⊢ |5 / 92 * ((bsum f σ fun b => hcol f k n τ σ / 2 + g0 * sg ↑(bseam 2 (k / 2) b) * hcol f k n τ (σ + edge 2 b)) - 8 * hcol f k n τ σ) + coef4 n * hsrc k τ σ| ≤ ↑(n + 1) * 2 ^ 48
    · have : |hsrc k τ σ| ≤ 1 := by have := enc_cfl σ; unfold hsrc; split_ifs <;> simp; /-> this : enc (cfl 1 σ) + enc σ + 1 = 2 ^ (4 * 2 * 2);  h✝¹ : σ = τ;  h✝ : cfl 1 σ = τ  ⊢ |1 + sg ↑k| ≤ 1 -/ grind only
      simp only [mul_assoc]
      --> ⊢ |5 / 92 * ((bsum f σ fun b => hcol f k n τ σ / 2 + g0 * (sg ↑(bseam 2 (k / 2) b) * hcol f k n τ (σ + edge 2 b))) - 8 * hcol f k n τ σ) + coef4 n * hsrc k τ σ| ≤ ↑(n + 1) * 2 ^ 48
      grw [abs_add_le, row_le (ih σ).1 (by simp [ih]), abs_mul, this, F.grid.1 n hn]
      --> ⊢ ↑n * 2 ^ 48 + 281474976710656 * 1 ≤ ↑(n + 1) * 2 ^ 48
      norm_num [add_mul]
    --> h : cls4 f (enc σ) ≠ cls4 f (enc τ)
    --> ⊢ 5 / 92 * ((bsum f σ fun b => hcol f k n τ σ / 2 + g0 * sg ↑(bseam 2 (k / 2) b) * hcol f k n τ (σ + edge 2 b)) - 8 * hcol f k n τ σ) + coef4 n * hsrc k τ σ = 0
    rw [bsum_congr (F' := 0) fun b hb e => by simp [(ih σ).2 h, (ih (σ + edge 2 b)).2 (by have := y b hb; rw [← enc_edge hb]; /-> b : ℕ;  hb : b < 2 * (4 * 2 * 2);  e : brk 2 f (enc σ) b = 0;  this : brk 2 f (enc σ) b ≠ 0 ∨ cls4 f (flp 2 (enc σ) b) = cls4 f (enc σ)  ⊢ cls4 f (flp 2 (enc σ) b) ≠ cls4 f (enc τ) -/ omega)]]
    --> ⊢ 5 / 92 * (bsum f σ 0 - 8 * hcol f k n τ σ) + coef4 n * hsrc k τ σ = 0
    simp [bsum, (ih σ).2 h, hsrc, ne_of_apply_ne (cls4 f <| enc ·) h, ne_of_apply_ne (cls4 f <| enc ·) (enc_cfl4 σ ▸ x.trans_ne h)]

omit hf hk in
lemma horn_conj {A K K' : Op (sz 2) (sz 2)} (h : SemiconjBy A K K') : ∀ n, SemiconjBy A (horn K n) (horn K' n)
  | 0 => .zero_right _
  | n + 1 => (((h.mul_right (horn_conj h n)).sub_right ((horn_conj h n).smul_right _)).smul_right _).add_right (.smul_right (.one_right _) _)

lemma hcol_cfl : hcol f k n τ (cfl 1 σ) = sg k * hcol f k n τ σ := by
  have := ((site_tw 2 2).mem.1 (fix_inv (horn_conj (K := Kh g0 2 f (k / 2)) (KK_comm ..) n) _ (((site_tw 2 2).isProj k (cpar τ)).mem (Pi.single τ 1)))).2 σ
  --> this : (horn (Kh g0 2 f (k / 2)) n *ᵥ proj cfl cpar (↑k) (cpar τ) *ᵥ Pi.single τ 1) (cfl 1 σ) = sg ↑k * (horn (Kh g0 2 f (k / 2)) n *ᵥ proj cfl cpar (↑k) (cpar τ) *ᵥ Pi.single τ 1) σ
  rw [mulVec_mulVec, mulVec_single_one] at this
  --> this : (horn (Kh g0 2 f (k / 2)) n * proj cfl cpar (↑k) (cpar τ)).col τ (cfl 1 σ) = sg ↑k * (horn (Kh g0 2 f (k / 2)) n * proj cfl cpar (↑k) (cpar τ)).col τ σ
  exact congr(2 * $this).trans (mul_left_comm ..)

lemma slot_eq (hx : x < 2) (σ : Conf 2) : ∃ y < 2, enc (cfl (y : ℕ) σ) < 32768 ∧ cls4 f (enc (cfl y σ)) = cls4 f (enc σ) ∧
    slot4 (f * 8 + k) x (enc σ) / 2 = red4 f (enc (cfl y σ)) + 1 ∧ (slot4 (f * 8 + k) x (enc σ) : Z2) = x + y * k := by
  have l := enc_lt σ; have := (F.cls f hf _ l).2.1
  --> l : enc σ < 2 ^ (4 * 2 * 2);  this : cls4 f (65535 - enc σ) = cls4 f (enc σ)
  simp only [slot4.eqn _ _ _ hx l, mul_add_div_lt hk, ← Nat.cast_mul, ← Nat.cast_add, z2_eq]
  --> ⊢ ∃ y < 2, enc (cfl (↑y) σ) < 32768 ∧ … ∧ (2 + 2 * red4 f (min (enc σ) (65535 - enc σ)) + (x + enc σ / 32768 * (f * 8 + k)) % 2) / 2 = red4 f (enc (cfl (↑y) σ)) + 1 ∧ (2 + 2 * red4 f (min (enc σ) (65535 - enc σ)) + (x + enc σ / 32768 * (f * 8 + k)) % 2) % 2 = (x + y * k) % 2
  by_cases h : enc σ < 32768
  --> h : enc σ < 32768
  · use 0; rw [min_eq_left (by omega), Nat.div_eq_of_lt h]; simp; /-> ⊢ enc σ < 32768 ∧ (2 + 2 * red4 f (enc σ) + x % 2) / 2 = red4 f (enc σ) + 1 ∧ (2 + 2 * red4 f (enc σ) + x) % 2 = x % 2 -/ omega
  --> h : ¬enc σ < 32768
  · use 1; rw [min_eq_right (by omega), show enc σ / 32768 = 1 by omega, Nat.cast_one, enc_cfl4]; /-> ⊢ 1 < 2 ∧ 65535 - enc σ < 32768 ∧ cls4 f (65535 - enc σ) = cls4 f (enc σ) ∧ (2 + 2 * red4 f (65535 - enc σ) + (x + 1 * (f * 8 + k)) % 2) / 2 = red4 f (65535 - enc σ) + 1 ∧ (2 + 2 * red4 f (65535 - enc σ) + (x + 1 * (f * 8 + k)) % 2) % 2 = (x + 1 * k) % 2 -/ omega

lemma kick_eq (hn : n < 15) (c : cls4 f (enc σ) = cls4 f (enc τ)) (l : enc σ < 32768) :
    kick4 n (slot4 (f * 8 + k) 0 (enc τ)) (red4 f (enc σ)) = 2 ^ 52 + coef4 n * hsrc k τ σ := by
  obtain ⟨y, hy, a, b, d, e⟩ := slot_eq hf hk two_pos τ
  --> y : ℕ;  hy : y < 2;  a : enc (cfl (↑y) τ) < 32768;  b : cls4 f (enc (cfl (↑y) τ)) = cls4 f (enc τ)
  --> d : slot4 (f * 8 + k) 0 (enc τ) / 2 = red4 f (enc (cfl (↑y) τ)) + 1
  --> e : ↑(slot4 (f * 8 + k) 0 (enc τ)) = ↑0 + ↑y * ↑k
  have p := le_of_abs_le (coef4.eqn n ▸ F.grid.1 n hn)
  --> p : ↑(poly4 n) - 4503599627370496 ≤ 281474976710656
  have : red4 f (enc σ) = red4 f (enc (cfl y τ)) ↔ enc σ = enc (cfl y τ) :=
    ⟨fun h => by rw [← (F.red f hf _ l).2, h, c, ← b, (F.red f hf _ a).2], congrArg _⟩
  simp only [kick4.eqn, d, add_left_inj, this, Nat.cast_ite, signed_eq (x := poly4 n) (by rify; linarith only [p]), e, hsrc, ← enc_inj.eq_iff, coef4.eqn]
  --> ⊢ (if enc σ = enc (cfl (↑y) τ) then 2 ^ 52 + sg (↑0 + ↑y * ↑k) * (↑(poly4 n) - 2 ^ 52) else ↑4503599627370496) = 2 ^ 52 + (↑(poly4 n) - 4503599627370496) * ((if enc σ = enc τ then 1 else 0) + if enc (cfl 1 σ) = enc τ then sg ↑k else 0)
  have := enc_lt τ
  --> this : enc τ < 2 ^ (4 * 2 * 2)
  interval_cases y <;> norm_num [enc_cfl4] at a ⊢ <;> split_ifs <;> first | omega | ring

lemma fixed_one (e : ∀ i, Y i = kick4 0 (slot4 (f * 8 + k) 0 (enc τ)) i) : Fixed f k τ 1 Y := fun σ c l => by
  --> ⊢ |↑(Y (red4 f (enc σ))) - 2 ^ 52 - hcol f k 1 τ σ| ≤ ↑1
  simp [e, kick_eq hf hk _ c l, hcol_succ, show hcol f k 0 τ = 0 by ext; /-> x✝ : Cfg (Site (sz 2) (sz 2))  ⊢ hcol f k 0 τ x✝ = 0 x✝ -/ simp [hcol, hmat, horn]]

lemma Fixed.both (H : Fixed f k τ n Y) (hD : ∀ z, D z = if z < 2 then 4503599627370496 else signed4 z (Y (z / 2 - 1))) (hn : n ≤ 15) (hx : x < 2)
    (c : cls4 f (enc σ) = cls4 f (enc τ)) : |D (slot4 (f * 8 + k) x (enc σ)) - 2 ^ 52 - sg x * hcol f k n τ σ| ≤ (n : ℝ) := by
  obtain ⟨y, hy, a, b, d, e⟩ := slot_eq hf hk hx σ
  --> y : ℕ;  hy : y < 2;  a : enc (cfl (↑y) σ) < 32768;  b : cls4 f (enc (cfl (↑y) σ)) = cls4 f (enc σ)
  --> d : slot4 (f * 8 + k) x (enc σ) / 2 = red4 f (enc (cfl (↑y) σ)) + 1
  --> e : ↑(slot4 (f * 8 + k) x (enc σ)) = ↑x + ↑y * ↑k
  replace H := H _ (b.trans c) a
  --> H : |↑(Y (red4 f (enc (cfl (↑y) σ)))) - 2 ^ 52 - hcol f k n τ (cfl (↑y) σ)| ≤ ↑n
  grw [hD, if_neg (by omega), d, Nat.add_sub_cancel, signed_eq, e, ← H]
  --> ⊢ |2 ^ 52 + sg (↑x + ↑y * ↑k) * (↑(Y (red4 f (enc (cfl (↑y) σ)))) - 2 ^ 52) - 2 ^ 52 - sg ↑x * hcol f k n τ σ| ≤ |↑(Y (red4 f (enc (cfl (↑y) σ)))) - 2 ^ 52 - hcol f k n τ (cfl (↑y) σ)|
  · interval_cases x <;> interval_cases y <;> rcases z2_cases k with e | e <;> simp [hcol_cfl hf hk, e] <;> rw [← abs_neg] <;> ring_nf <;> rfl
  --> ⊢ Y (red4 f (enc (cfl (↑y) σ))) ≤ 2 ^ 53
  · rify at hn ⊢; /-> hn : ↑n ≤ 15  ⊢ ↑(Y (red4 f (enc (cfl (↑y) σ)))) ≤ 2 ^ 53 -/ linarith only [le_of_abs_le H, le_of_abs_le (hcol_ok hf hk τ (cfl y σ) (mod_cast hn : n ≤ 15)).1, hn]

lemma Fixed.step (H : Fixed f k τ n Y) (U : used4 (f * 8 + k) 0 = f * 8 + k) (hD : ∀ z, D z = if z < 2 then 4503599627370496 else signed4 z (Y (z / 2 - 1)))
    (hY : ∀ i, letI r := start4 f (cls4 f (enc τ)) + i; Y' i = horner4 (nflip4 ((f * 8 + k) / 8) r) (∑ t ∈ range ((nflip4 ((f * 8 + k) / 8) r + 3) / 4),
      ∑ d ∈ range 4, D (quarter (pack4 ((f * 8 + k) % 32) (r % 32768 % 32768) (t % 8)) d)) (Y i) (kick4 n (slot4 (f * 8 + k) 0 (enc τ)) i))
    (hn : n < 15 := by decide) : Fixed f k τ (n + 1) Y' := by
  intro σ c l
  --> σ : Conf 2;  c : cls4 f (enc σ) = cls4 f (enc τ);  l : enc σ < 32768
  --> ⊢ |↑(Y' (red4 f (enc σ))) - 2 ^ 52 - hcol f k (n + 1) τ σ| ≤ ↑(n + 1)
  obtain ⟨r1, r2⟩ := c ▸ F.red f hf _ l
  --> r1 : start4 f (cls4 f (enc τ)) + red4 f (enc σ) < 32768
  --> r2 : unred f (start4 f (cls4 f (enc τ)) + red4 f (enc σ)) = enc σ
  have K := kick_eq hf hk hn c l
  --> K : ↑(kick4 n (slot4 (f * 8 + k) 0 (enc τ)) (red4 f (enc σ))) = 2 ^ 52 + coef4 n * hsrc k τ σ
  have h := H σ c l
  --> h : |↑(Y (red4 f (enc σ))) - 2 ^ 52 - hcol f k n τ σ| ≤ ↑n
  simp only [hY, mul_add_div_lt hk, Nat.mod_eq_of_lt r1, Nat.mod_eq_of_lt (by omega : f * 8 + k < 32)]
  --> ⊢ |↑(horner4 (nflip4 f (start4 f (cls4 f (enc τ)) + red4 f (enc σ))) (∑ i ∈ range ((nflip4 f (start4 f (cls4 f (enc τ)) + red4 f (enc σ)) + 3) / 4), ∑ i_1 ∈ range 4, D (quarter (pack4 (f * 8 + k) (start4 f (cls4 f (enc τ)) + red4 f (enc σ)) (i % 8)) i_1)) (Y (red4 f (enc σ))) (kick4 n (slot4 (f * 8 + k) 0 (enc τ)) (red4 f (enc σ)))) - 2 ^ 52 - hcol f k (n + 1) τ σ| ≤ ↑(n + 1)
  clear hY
  generalize start4 .. + _ = r at r1 r2
  --> r : ℕ;  r1 : r < 32768;  r2 : unred f r = enc σ
  --> ⊢ |↑(horner4 (nflip4 f r) (∑ i ∈ range ((nflip4 f r + 3) / 4), ∑ i_1 ∈ range 4, D (quarter (pack4 (f * 8 + k) r (i % 8)) i_1)) (Y (red4 f (enc σ))) …) - 2 ^ 52 - hcol f k (n + 1) τ σ| ≤ ↑(n + 1)
  have N : nflip4 f r = #{b ∈ range 32 | brk 2 f (enc σ) b = 0} := by rw [nflip4.eqn _ _ r1, r2, card_filter]
  have N' := N.trans_le ((card_filter_le ..).trans_eq (card_range _))
  --> N' : nflip4 f r ≤ 32
  have S := sum_perm (F.rank _ l f hf) fun t => (D (unpack4 (f * 8 + k) r t) - 2 ^ 52 : ℝ)
  --> S : ∑ i ∈ range 32, (↑(D (unpack4 (f * 8 + k) r (rank4 f (enc σ) i))) - 2 ^ 52) = ∑ i ∈ range 32, (↑(D (unpack4 (f * 8 + k) r i)) - 2 ^ 52)
  have P := (F.pack (f * 8 + k) (by omega)).resolve_left (· U) r r1
  --> P : ∀ b < 32, unpack4 (f * 8 + k) r (rank4 ((f * 8 + k) / 8) (unred ((f * 8 + k) / 8) r) b) = next4 (f * 8 + k) (unred ((f * 8 + k) / 8) r) b
  rw [mul_add_div_lt hk, r2] at P
  --> P : ∀ b < 32, unpack4 (f * 8 + k) r (rank4 f (enc σ) b) = next4 (f * 8 + k) (enc σ) b
  have E (p : Prop) [Decidable p] (z) : (D (if p then z else 0) - 2 ^ 52 : ℝ) = if p then (D z - 2 ^ 52 : ℝ) else 0 := by split_ifs <;> norm_num [hD 0]
  simp +contextual only [P] at S
  --> S : ∑ i ∈ range 32, (↑(D (next4 (f * 8 + k) (enc σ) i)) - 2 ^ 52) = …
  simp only [next4.eqn, unpack4.eqn, E, ← sum_filter, mul_add_div_lt hk, Nat.mul_add_mod_of_lt hk] at S
  --> S : ∑ a ∈ range 32 with brk 2 f (enc σ) a = 0, (↑(D (slot4 (f * 8 + k) (bseam 2 (k / 2) a % 2) (flp 2 (enc σ) a))) - 2 ^ 52) = ∑ a ∈ range 32 with a < (nflip4 f r + 3) / 4 * 4, (↑(D (quarter (pack4 (f * 8 + k) r (a / 4)) (a % 4))) - 2 ^ 52)
  rw [show filter (· < (nflip4 f r + 3) / 4 * 4) (range 32) = range ((nflip4 f r + 3) / 4 * 4) by ext; simp; omega, sum_range_mul] at S
  --> S : … = ∑ i ∈ range ((nflip4 f r + 3) / 4), ∑ j ∈ range 4, (↑(D (quarter (pack4 (f * 8 + k) r ((i * 4 + j) / 4)) ((i * 4 + j) % 4))) - 2 ^ 52)
  simp +contextual only [mul_add_div_lt, Nat.mul_add_mod_of_lt, fun t (_ : t < (nflip4 f r + 3) / 4) => show t % 8 = t by omega] at S ⊢
  --> S : … = ∑ i ∈ range ((nflip4 f r + 3) / 4), ∑ i_1 ∈ range 4, (↑(D (quarter (pack4 (f * 8 + k) r i) i_1)) - 2 ^ 52)
  --> ⊢ |↑(horner4 (nflip4 f r) (∑ i ∈ range ((nflip4 f r + 3) / 4), ∑ i_1 ∈ range 4, D (quarter (pack4 (f * 8 + k) r i) i_1)) (Y (red4 f (enc σ))) …) - 2 ^ 52 - hcol f k (n + 1) τ σ| ≤ ↑(n + 1)
  have R := row_le (f := f) (σ := σ) h fun b hb e => H.both (x := bseam 2 (k / 2) b % 2) (σ := σ + edge 2 b) hf hk hD hn.le (by omega)
    (by have := (F.cls f hf _ (enc_lt σ)).2.2 b hb; rw [← enc_edge hb]; /-> b : ℕ;  hb : b < 32;  e : brk 2 f (enc σ) b = 0;  this : brk 2 f (enc σ) b ≠ 0 ∨ cls4 f (flp 2 (enc σ) b) = cls4 f (enc σ)  ⊢ cls4 f (flp 2 (enc σ) b) = cls4 f (enc τ) -/ omega)
  --> R : |5 / 92 * ((bsum f σ fun b => (↑(Y (red4 f (enc σ))) - 2 ^ 52 - hcol f k n τ σ) / 2 + g0 * (↑(D (slot4 (f * 8 + k) (bseam 2 (k / 2) b % 2) (enc (σ + edge 2 b)))) - 2 ^ 52 - sg ↑(bseam 2 (k / 2) b % 2) * hcol f k n τ (σ + edge 2 b))) - 8 * (↑(Y (red4 f (enc σ))) - 2 ^ 52 - hcol f k n τ σ))| ≤ ↑n
  have this {a b : ℕ} {v : ℝ} (h : |v| ≤ (n + 1 : ℕ) * 2 ^ 48) (k : |(a - b) / 736 - 2 ^ 52 - v| ≤ (n : ℝ)) : |((a - b) / 736 : ℕ) - 2 ^ 52 - v| ≤ ((n + 1 : ℕ) : ℝ) := by
    have := Nat.cast_le (α := ℝ) |>.2 (Nat.le_of_lt_succ hn)
    --> this : ↑n ≤ ↑14
    push_cast [abs_le] at h k this ⊢
    --> this : ↑n ≤ 14;  h : -((↑n + 1) * 2 ^ 48) ≤ v ∧ v ≤ (↑n + 1) * 2 ^ 48
    --> k : -↑n ≤ (↑a - ↑b) / 736 - 2 ^ 52 - v ∧ (↑a - ↑b) / 736 - 2 ^ 52 - v ≤ ↑n
    --> ⊢ -(↑n + 1) ≤ ↑((a - b) / 736) - 2 ^ 52 - v ∧ ↑((a - b) / 736) - 2 ^ 52 - v ≤ ↑n + 1
    have l : b ≤ a := by rify; /-> ⊢ ↑b ≤ ↑a -/ linarith only [h, k, this]
    have : b + 736 * ((a - b) / 736) ≤ a ∧ a ≤ b + 736 * ((a - b) / 736) + 736 := by omega
    generalize (a - b) / 736 = q at this
    --> q : ℕ;  this : b + 736 * q ≤ a ∧ a ≤ b + 736 * q + 736
    --> ⊢ -(↑n + 1) ≤ ↑q - 2 ^ 52 - v ∧ ↑q - 2 ^ 52 - v ≤ ↑n + 1
    rify at this; /-> this : ↑b + 736 * ↑q ≤ ↑a ∧ ↑a ≤ ↑b + 736 * ↑q + 736 -/ constructor <;> linarith only [k, this]
  rw [horner4.eqn]
  --> ⊢ |↑((13 * ∑ i ∈ range ((nflip4 f r + 3) / 4), … + 20 * nflip4 f r * Y (red4 f (enc σ)) + 736 * kick4 n (slot4 (f * 8 + k) 0 (enc τ)) (red4 f (enc σ)) + 1441151880758558720 - (320 * Y (red4 f (enc σ)) + (52 * ((nflip4 f r + 3) / 4) + 20 * nflip4 f r) * 4503599627370496)) / 736) - 2 ^ 52 - hcol f k (n + 1) τ σ| ≤ ↑(n + 1)
  refine this (hcol_ok hf hk _ _ hn).1 (le_of_eq_of_le (congrArg abs ?_) R)
  --> ⊢ (↑(… + 1441151880758558720) - ↑…) / 736 - 2 ^ 52 - hcol f k (n + 1) τ σ = 5 / 92 * ((bsum f σ fun b => (↑(Y (red4 f (enc σ))) - 2 ^ 52 - hcol f k n τ σ) / 2 + g0 * (↑(D (slot4 (f * 8 + k) (bseam 2 (k / 2) b % 2) (enc (σ + edge 2 b)))) - 2 ^ 52 - sg ↑(bseam 2 (k / 2) b % 2) * hcol f k n τ (σ + edge 2 b))) - 8 * (↑(Y (red4 f (enc σ))) - 2 ^ 52 - hcol f k n τ σ))
  rw [hcol_succ, Kh_mulVec hf (by omega)]
  --> ⊢ … - (5 / 92 * ((bsum f σ fun b => hcol f k n τ σ / 2 + g0 * sg ↑(bseam 2 (k / 2) b) * hcol f k n τ (σ + edge 2 b)) - 8 * hcol f k n τ σ) + coef4 n * hsrc k τ σ) = …
  rw [sum_congr rfl fun b hb => by rw [enc_edge (mem_range.1 (mem_filter.1 hb).1)]] at S
  --> S : ∑ b ∈ range 32 with brk 2 f (enc σ) b = 0, (↑(D (slot4 (f * 8 + k) (bseam 2 (k / 2) b % 2) (enc (σ + edge 2 b)))) - 2 ^ 52) = …
  push_cast [K, bsum, sum_add_distrib, sum_sub_distrib, mul_assoc g0, ← Finset.mul_sum, sum_const, nsmul_eq_mul, card_range, ZMod.natCast_mod, ← N] at S ⊢
  --> S : ∑ x ∈ range 32 with brk 2 f (enc σ) x = 0, ↑(D (slot4 (f * 8 + k) (bseam 2 (k / 2) x % 2) (enc (σ + edge 2 x)))) - ↑(nflip4 f r) * 2 ^ 52 = ∑ x ∈ range ((nflip4 f r + 3) / 4), ∑ x_1 ∈ range 4, ↑(D (quarter (pack4 (f * 8 + k) r x) x_1)) - 4 * (↑((nflip4 f r + 3) / 4) * 2 ^ 52)
  --> ⊢ (long)
  linear_combination -13 / 736 * S

lemma column_ge (U : used4 (f * 8 + k) 0 = f * 8 + k) (τ : Conf 2) (z) : letI c := cls4 f (enc τ); ∑ σ, hcol f k 15 τ σ ^ 2 ≤ column4 (f * 8 + k) c (slot4 (f * 8 + k) 0 (enc τ)) (start4 f c) z := by
  have H := fixed_one (τ := τ) hf hk (half1.eqn _)
  --> H : Fixed f k τ 1 (half1 (slot4 (f * 8 + k) 0 (enc τ)))
  replace H := H.step hf hk U (both1.eqn _) (half2.eqn _ _ _)
  --> H : Fixed f k τ (1 + 1) (half2 (f * 8 + k) (slot4 (f * 8 + k) 0 (enc τ)) (start4 f (cls4 f (enc τ))))
  replace H := H.step hf hk U (both2.eqn _ _ _) (half3.eqn _ _ _)
  --> H : Fixed f k τ (1 + 1 + 1) (half3 (f * 8 + k) (slot4 (f * 8 + k) 0 (enc τ)) (start4 f (cls4 f (enc τ))))
  replace H := H.step hf hk U (both3.eqn _ _ _) (half4.eqn _ _ _)
  --> H : Fixed f k τ (1 + 1 + 1 + 1) (half4 (f * 8 + k) (slot4 (f * 8 + k) 0 (enc τ)) (start4 f (cls4 f (enc τ))))
  replace H := H.step hf hk U (both4.eqn _ _ _) (half5.eqn _ _ _)
  --> H : Fixed f k τ (1 + 1 + 1 + 1 + 1) (half5 (f * 8 + k) (slot4 (f * 8 + k) 0 (enc τ)) (start4 f (cls4 f (enc τ))))
  replace H := H.step hf hk U (both5.eqn _ _ _) (half6.eqn _ _ _)
  --> H : Fixed f k τ (1 + 1 + 1 + 1 + 1 + 1) (half6 (f * 8 + k) (slot4 (f * 8 + k) 0 (enc τ)) (start4 f (cls4 f (enc τ))))
  replace H := H.step hf hk U (both6.eqn _ _ _) (half7.eqn _ _ _)
  --> H : Fixed f k τ (1 + 1 + 1 + 1 + 1 + 1 + 1) (half7 (f * 8 + k) (slot4 (f * 8 + k) 0 (enc τ)) (start4 f (cls4 f (enc τ))))
  replace H := H.step hf hk U (both7.eqn _ _ _) (half8.eqn _ _ _)
  --> H : Fixed f k τ (1 + 1 + 1 + 1 + 1 + 1 + 1 + 1) (half8 (f * 8 + k) (slot4 (f * 8 + k) 0 (enc τ)) (start4 f (cls4 f (enc τ))))
  replace H := H.step hf hk U (both8.eqn _ _ _) (half9.eqn _ _ _)
  --> H : Fixed f k τ (1 + 1 + 1 + 1 + 1 + 1 + 1 + 1 + 1) (half9 (f * 8 + k) (slot4 (f * 8 + k) 0 (enc τ)) (start4 f (cls4 f (enc τ))))
  replace H := H.step hf hk U (both9.eqn _ _ _) (half10.eqn _ _ _)
  --> H : Fixed f k τ (1 + 1 + 1 + 1 + 1 + 1 + 1 + 1 + 1 + 1) (half10 (f * 8 + k) (slot4 (f * 8 + k) 0 (enc τ)) (start4 f (cls4 f (enc τ))))
  replace H := H.step hf hk U (both10.eqn _ _ _) (half11.eqn _ _ _)
  --> H : Fixed f k τ (1 + 1 + 1 + 1 + 1 + 1 + 1 + 1 + 1 + 1 + 1) (half11 (f * 8 + k) (slot4 (f * 8 + k) 0 (enc τ)) (start4 f (cls4 f (enc τ))))
  replace H := H.step hf hk U (both11.eqn _ _ _) (half12.eqn _ _ _)
  --> H : Fixed f k τ (… + 1 + 1) (half12 (f * 8 + k) (slot4 (f * 8 + k) 0 (enc τ)) (start4 f (cls4 f (enc τ))))
  replace H := H.step hf hk U (both12.eqn _ _ _) (half13.eqn _ _ _)
  --> H : Fixed f k τ (… + 1 + 1) (half13 (f * 8 + k) (slot4 (f * 8 + k) 0 (enc τ)) (start4 f (cls4 f (enc τ))))
  replace H := H.step hf hk U (both13.eqn _ _ _) (half14.eqn _ _ _)
  --> H : Fixed f k τ (… + 1 + 1) (half14 (f * 8 + k) (slot4 (f * 8 + k) 0 (enc τ)) (start4 f (cls4 f (enc τ))))
  replace H := H.step hf hk U (both14.eqn _ _ _) (half15.eqn _ _ _)
  --> H : Fixed f k τ (… + 1 + 1) (half15 (f * 8 + k) (slot4 (f * 8 + k) 0 (enc τ)) (start4 f (cls4 f (enc τ))))
  push_cast [column4.eqn, norm4.eqn, dec_enum.sum, mul_add_div_lt hk]
  --> ⊢ ∑ i ∈ range 65536, hcol f k 15 τ (dec 2 i) ^ 2 ≤ ∑ i ∈ range 65536, if cls4 f i = cls4 f (enc τ) then (↑(ndist (both15 (f * 8 + k) (slot4 (f * 8 + k) 0 (enc τ)) (start4 f (cls4 f (enc τ))) (slot4 (f * 8 + k) 0 i)) 4503599627370496) + 15) * (↑(ndist (both15 (f * 8 + k) (slot4 (f * 8 + k) 0 (enc τ)) (start4 f (cls4 f (enc τ))) (slot4 (f * 8 + k) 0 i)) 4503599627370496) + 15) else 0
  refine sum_le_sum fun s hs => ?_
  --> s : ℕ;  hs : s ∈ range 65536
  --> ⊢ hcol f k 15 τ (dec 2 s) ^ 2 ≤ if cls4 f s = cls4 f (enc τ) then (↑(ndist (both15 (f * 8 + k) (slot4 (f * 8 + k) 0 (enc τ)) (start4 f (cls4 f (enc τ))) (slot4 (f * 8 + k) 0 s)) 4503599627370496) + 15) * (↑(ndist (both15 (f * 8 + k) (slot4 (f * 8 + k) 0 (enc τ)) (start4 f (cls4 f (enc τ))) (slot4 (f * 8 + k) 0 s)) 4503599627370496) + 15) else 0
  obtain ⟨σ, rfl⟩ : ∃ σ : Conf 2, enc σ = s := ⟨_, enc_dec (mem_range.1 hs)⟩
  --> ⊢ hcol f k 15 τ (dec 2 (enc σ)) ^ 2 ≤ if cls4 f (enc σ) = cls4 f (enc τ) then (↑(ndist (both15 (f * 8 + k) (slot4 (f * 8 + k) 0 (enc τ)) (start4 f (cls4 f (enc τ))) (slot4 (f * 8 + k) 0 (enc σ))) 4503599627370496) + 15) * (↑(ndist (both15 (f * 8 + k) (slot4 (f * 8 + k) 0 (enc τ)) (start4 f (cls4 f (enc τ))) (slot4 (f * 8 + k) 0 (enc σ))) 4503599627370496) + 15) else 0
  rw [dec_enc]; split_ifs with c; swap
  --> c : ¬cls4 f (enc σ) = cls4 f (enc τ)  ⊢ hcol f k 15 τ σ ^ 2 ≤ 0
  · simp [(hcol_ok hf hk _ _ le_rfl).2 c]
  --> c : cls4 f (enc σ) = cls4 f (enc τ)  ⊢ hcol f k 15 τ σ ^ 2 ≤ …
  replace H := H.both hf hk (both15.eqn _ _ _) le_rfl two_pos c
  --> H : |↑(both15 (f * 8 + k) (slot4 (f * 8 + k) 0 (enc τ)) (start4 f (cls4 f (enc τ))) (slot4 (f * 8 + k) 0 (enc σ))) - 2 ^ 52 - sg ↑0 * hcol f k … τ σ| ≤ ↑(1 + 1 + 1 + 1 + 1 + 1 + 1 + 1 + 1 + 1 + 1 + 1 + 1 + 1 + 1)
  push_cast [ndist_cast, show (2 : ℝ) ^ 52 = 4503599627370496 by norm_num] at H ⊢
  --> H : |… - 4503599627370496 - sg 0 * hcol f k 15 τ σ| ≤ 15
  --> ⊢ hcol f k 15 τ σ ^ 2 ≤ (|↑… - 4503599627370496| + 15) * (|↑… - 4503599627370496| + 15)
  grw [← sq, ← H, ← abs_sub, sub_sub_cancel, sq_abs, sg_zero, one_mul]

theorem trace_four {w} (hw : w < 2) (U : k = 0 ∧ f ≠ 2 ∨ f = 0 ∧ w = 0) : sectr ebase 2 11 f k (w : ℕ) ≤ trace4 (f * 8 + k) w := by
  obtain ⟨q, hq⟩ : ∃ q : ℕ → Vec 2, ∀ k τ, q k τ = ∑ σ, hmat f k 15 w σ τ ^ 2 := ⟨_, fun _ _ => rfl⟩
  have A (k : ℕ) : sectr ebase 2 11 f k w ≤ (∑ τ, q k τ) / 1e18 + 32768 * eps4 := by
    have t : (sector 2 f k w).Count 0 _ := top_four (pow_le_pow_left₀ g0_nonneg F.top.1.le 2) _ _ _ _ _ _
    --> t : (sector 2 f k ↑w).Count 0 top4
    rw [sectr_eq]; generalize sector .. = s at t
    --> s : Spec (KK (sz 2) (sz 2) g0 ↑f ↑(f / 2) ↑(k / 2) ↑(k / 2 / 2)) (fix (proj cfl cpar ↑k ↑w))
    --> t : s.Count 0 top4  ⊢ ∑ i, bw ebase 2 2 (s.E i) ^ 11 ≤ (∑ τ, q k τ) / 1e18 + 32768 * eps4
    grw [sum_le_sum fun i _ => horn_ge (t i bot_le), sum_add_distrib, ← sum_div]
    --> ⊢ (∑ i, horn (s.E i) 15 ^ 2) / 1e18 + ∑ x, eps4 ≤ (∑ τ, q k τ) / 1e18 + 32768 * eps4
    have P := (site_tw 2 2).isProj k w
    --> P : IsProj (proj cfl cpar ↑k ↑w)
    have e (i n) : horn (Kh g0 2 f (k / 2)) n *ᵥ s.v i = horn (s.E i) n • s.v i := by
      induction n with
      --> ⊢ horn (Kh g0 2 f (k / 2)) 0 *ᵥ s.v i = horn (s.E i) 0 • s.v i
      | zero => simp [horn]
      --> ih : horn (Kh g0 2 f (k / 2)) n *ᵥ s.v i = horn (s.E i) n • s.v i
      --> ⊢ horn (Kh g0 2 f (k / 2)) (n + 1) *ᵥ s.v i = horn (s.E i) (n + 1) • s.v i
      | succ n ih => simp only [horn, add_mulVec, smul_mulVec, sub_mulVec, ← mulVec_mulVec, ih, mulVec_smul, s.eig, one_mulVec, smul_eq_mul]; /-> ⊢ (5 / 92) • (horn (s.E i) n • s.E i • s.v i - 8 • horn (s.E i) n • s.v i) + coef4 n • s.v i = (5 / 92 * (s.E i * horn (s.E i) n - 8 * horn (s.E i) n) + coef4 n * 1) • s.v i -/ module
    have a := s.trace P ((hmat f k 15 w)ᵀ * horn (Kh g0 2 f (k / 2)) 15)
    --> a : (proj cfl cpar ↑k ↑w * ((hmat f k 15 ↑w)ᵀ * horn (Kh g0 2 f (k / 2)) 15)).trace = ∑ k_1, s.v k_1 ⬝ᵥ ((hmat f k 15 ↑w)ᵀ * horn (Kh g0 2 f (k / 2)) 15) *ᵥ s.v k_1
    have b := s.trace P (eps4 • 1)
    --> b : (proj cfl cpar ↑k ↑w * eps4 • 1).trace = ∑ k_1, s.v k_1 ⬝ᵥ (eps4 • 1) *ᵥ s.v k_1
    rw [trace_mul_comm, mul_assoc, ← hmat] at a
    --> a : ((hmat f k 15 ↑w)ᵀ * hmat f k 15 ↑w).trace = …
    conv_rhs at a => simp only [hmat, ← mulVec_mulVec, dotProduct_mulVec _ _ᵀ, vecMul_transpose, mem_fix.1 (s.mem _), e]
    --> a : ((hmat f k 15 ↑w)ᵀ * hmat f k 15 ↑w).trace = ∑ x, horn (s.E x) 15 • s.v x ⬝ᵥ horn (s.E x) 15 • s.v x
    have this (σ : Conf 2) : proj cfl cpar k w σ σ ≤ 1 / 2 := by
      have := (site_tw 2 2).apply k w (Pi.single σ 1) σ; have := enc_cfl σ
      --> this✝ : (proj cfl cpar ↑k ↑w *ᵥ Pi.single σ 1) σ = if cpar σ = ↑w then (Pi.single σ 1 σ + sg ↑k * Pi.single σ 1 (cfl 1 σ)) / 2 else 0
      --> this : enc (cfl 1 σ) + enc σ + 1 = 2 ^ (4 * 2 * 2)
      simp only [mulVec_single_one, Pi.single_apply, col_apply] at *; /-> this : proj cfl cpar (↑k) (↑w) σ σ = if cpar σ = ↑w then ((if True then 1 else 0) + sg ↑k * if cfl 1 σ = σ then 1 else 0) / 2 else 0 -/ grind only
    simp [s.orth, smul_mulVec, Matrix.trace, Matrix.mul_apply, ← sq, ← hq, ← Finset.mul_sum] at a b ⊢
    --> a : ∑ i, q k i = ∑ x, horn (s.E x) 15 ^ 2;  b : eps4 * ∑ i, proj cfl cpar (↑k) (↑w) i i = ↑s.n * eps4
    --> ⊢ (∑ i, horn (s.E i) 15 ^ 2) / 1e18 + ↑s.n * eps4 ≤ (∑ τ, q k τ) / 1e18 + 32768 * eps4
    have e0 : 0 ≤ eps4 := le_trans (by rw [boltz4.eqn]; positivity) F.grid.2.2.1
    grw [a, ← b, sum_le_sum fun σ _ => this σ, sum_const, card_univ, card_conf]; /-> ⊢ (∑ i, horn (s.E i) 15 ^ 2) / 1e18 + eps4 * 2 ^ (4 * 2 * 2) • (1 / 2) ≤ (∑ x, horn (s.E x) 15 ^ 2) / 1e18 + 32768 * eps4 -/ norm_num [mul_comm]
  have B (k) (hk : k < 8) (U : k = 0 ∧ f ≠ 2 ∨ f = 0 ∧ w = 0) : 4 * ∑ τ, q k (gact f (min4 f (enc τ) (ngrp 2 f) % ngrp 2 f) τ) ≤ total4 (f * 8 + k) w := by
    rw [total4.eqn, dec_enum.sum, mul_add_div_lt hk, Finset.mul_sum]
    --> ⊢ ∑ i ∈ range (2 ^ (4 * 2 * 2)), 4 * q k (gact f (min4 f (enc (dec 2 i)) (ngrp 2 f) % ngrp 2 f) (dec 2 i)) ≤ ∑ s ∈ range 65536, if cls4 f s % 2 = w then ↑(diag4 (rep4 f s) (f * 8 + k)) else 0
    refine sum_le_sum fun s hs => ?_
    --> s : ℕ;  hs : s ∈ range (2 ^ (4 * 2 * 2))
    --> ⊢ 4 * q k (gact f (min4 f (enc (dec 2 s)) (ngrp 2 f) % ngrp 2 f) (dec 2 s)) ≤ …
    obtain ⟨σ, rfl⟩ : ∃ σ : Conf 2, enc σ = s := ⟨_, enc_dec (mem_range.1 hs)⟩
    --> ⊢ 4 * q k (gact f (min4 f (enc (dec 2 (enc σ))) (ngrp 2 f) % ngrp 2 f) (dec 2 (enc σ))) ≤ if cls4 f (enc σ) % 2 = w then ↑(diag4 (rep4 f (enc σ)) (f * 8 + k)) else 0
    have hg := ngrp_lt (mod_ngrp f (min4 f (enc σ) (ngrp 2 f)))
    --> hg : min4 f (enc σ) (ngrp 2 f) % ngrp 2 f < 64 * 2 * 2
    have a := F.idem f hf _ (enc_lt σ); have b := cpar_gact (σ := σ) hg hf
    --> a : rep4 f (rep4 f (enc σ)) = rep4 f (enc σ)
    --> b : cpar (gact f (min4 f (enc σ) (ngrp 2 f) % ngrp 2 f) σ) = cpar σ
    simp only [rep4.eqn f (enc σ), ← (gact_spec hg f σ).1, dec_enc] at a ⊢
    --> a : rep4 f (enc (gact f (min4 f (enc σ) (ngrp 2 f) % ngrp 2 f) σ)) = enc (gact f (min4 f (enc σ) (ngrp 2 f) % ngrp 2 f) σ)
    --> ⊢ 4 * q k (gact f (min4 f (enc σ) (ngrp 2 f) % ngrp 2 f) σ) ≤ if cls4 f (enc σ) % 2 = w then ↑(diag4 (enc (gact f (min4 f (enc σ) (ngrp 2 f) % ngrp 2 f) σ)) (f * 8 + k)) else 0
    generalize gact _ _ σ = τ at a b
    --> τ : Conf 2;  a : rep4 f (enc τ) = enc τ;  b : cpar τ = cpar σ
    --> ⊢ 4 * q k τ ≤ if cls4 f (enc σ) % 2 = w then ↑(diag4 (enc τ) (f * 8 + k)) else 0
    have c (σ : Conf 2) : cls4 f (enc σ) % 2 = w ↔ cpar σ = w := by rw [(F.cls f hf _ (enc_lt σ)).1, ← pop_enc, z2_eq, Nat.mod_eq_of_lt hw]
    simp only [c, ← b, hq]; split_ifs with e
    --> e : cpar τ = ↑w  ⊢ 4 * ∑ σ, hmat f k 15 (↑w) σ τ ^ 2 ≤ ↑(diag4 (enc τ) (f * 8 + k))
    · have u (x) (_ : x ≤ w) : used4 (f * 8 + k) x = f * 8 + k := by rw [used4.eqn]; /-> ⊢ (if f * 8 + k < 8 ∧ x = 0 then f * 8 + k else if (f * 8 + k) / 8 = 2 then 8 else (f * 8 + k) / 8 * 8) = f * 8 + k -/ split_ifs <;> omega
      simp only [diag4.eqn, mul_add_div_lt hk, a, (c τ).2 e, u w le_rfl, and_self, if_true]
      --> ⊢ 4 * ∑ σ, hmat f k 15 (↑w) σ τ ^ 2 ≤ ↑(column4 (f * 8 + k) (cls4 f (enc τ)) (slot4 (f * 8 + k) 0 (enc τ)) (start4 f (cls4 f (enc τ))) (start4 f (cls4 f (enc τ) + 1) - start4 f (cls4 f (enc τ))))
      grw [← column_ge hf hk (u 0 bot_le)]; /-> ⊢ 4 * ∑ σ, hmat f k 15 (↑w) σ τ ^ 2 ≤ ∑ σ, hcol f k 15 τ σ ^ 2 -/ norm_num [hcol, e, mul_pow, Finset.mul_sum]
    --> e : ¬cpar τ = ↑w  ⊢ 4 * ∑ σ, hmat f k 15 (↑w) σ τ ^ 2 ≤ 0
    · have this (σ) : proj cfl cpar k w σ τ = 0 := by
        simpa [e, ((site_tw 2 2).isProj k w).symm.apply σ] using (site_tw 2 2).apply k w (Pi.single σ 1) τ
      simp [hmat, Matrix.mul_apply, this]
  have C {g k} (hg : g < ngrp 2 f) (hk : k < 8) (τ) : q k τ = q (ktw (gtr 2 g) k) (gact f g τ) := by
    have i := gact_inj (f := f) (ngrp_lt hg)
    --> i : Function.Injective (gact f g)
    rw [hq, hq]
    --> ⊢ ∑ σ, hmat f k 15 (↑w) σ τ ^ 2 = ∑ σ, hmat f (ktw (gtr 2 g) k) 15 (↑w) σ (gact f g τ) ^ 2
    refine Fintype.sum_bijective _ i.bijective_of_finite _ _ fun σ => ?_
    --> σ : Conf 2
    --> ⊢ hmat f k 15 (↑w) σ τ ^ 2 = hmat f (ktw (gtr 2 g) k) 15 (↑w) (gact f g σ) (gact f g τ) ^ 2
    rw [hmat, hmat, ktw_cast, sperm_conj i ((horn_conj (gop_comm hf hg hk g0) 15).mul_right (gop_proj hf (ngrp_lt hg) hk ..).symm)]
    --> ⊢ (horn (Kh g0 2 f (k / 2)) 15 * proj cfl cpar ↑k ↑w) σ τ ^ 2 = (sg (gsg g k σ) * ((horn (Kh g0 2 f (k / 2)) 15 * proj cfl cpar ↑k ↑w) σ τ * sg (gsg g k τ))) ^ 2
    simp only [mul_pow, sg_sq, mul_one, one_mul]
  have S := sectr_swap (e := ebase) (h := 2) (c := 11) (w := w) hf hk
  --> S : sectr ebase 2 11 (gtw 1 f) (ktw 1 k) ↑w = sectr ebase 2 11 f k ↑w
  have k0 : ktw 1 0 = 0 ∧ gtw 1 0 = 0 := by simp [ktw, gtw.eqn]
  replace B := add_le_add (B k hk U) (B (ktw 1 k) (ktw_lt hk) (by clear * - U k0; /-> ⊢ ktw 1 k = 0 ∧ f ≠ 2 ∨ f = 0 ∧ w = 0 -/ grind only))
  --> B : … + 4 * ∑ τ, q (ktw 1 k) (gact f (min4 f (enc τ) (ngrp 2 f) % ngrp 2 f) τ) ≤ total4 (f * 8 + k) w + total4 (f * 8 + ktw 1 k) w
  rw [← mul_add, ← sum_add_distrib, sum_congr rfl fun τ _ => by rw [← ktw_sum hk (q · _), ← C (mod_ngrp ..) hk, ← C (mod_ngrp ..) (ktw_lt hk)], sum_add_distrib] at B
  --> B : 4 * (∑ x, q k x + ∑ x, q (ktw 1 k) x) ≤ total4 (f * 8 + k) w + total4 (f * 8 + ktw 1 k) w
  rw [trace4.eqn, mul_add_div_lt hk, Nat.mul_add_mod_of_lt hk, ← ktw]
  --> ⊢ sectr ebase 2 11 f k ↑w ≤ (total4 (f * 8 + k) w + total4 (f * 8 + ktw 1 k) w) / 8000000000000000000 + 32768 * eps4
  linarith only [B, A k, A (ktw 1 k), show sectr ebase 2 11 f (ktw 1 k) w = sectr ebase 2 11 f k w by clear * - U k0 S; grind only]

-- Left out here: 37 repetitive declarations (eqn, eqn, eqn, …, List).
end Neel
namespace Neel
open scoped Lt
variable [G : N.Geo] [O : N.Orb] {i j b f p g e k s w : ℕ} {σ τ : Conf 3}

lemma bit_part (s c) {n} (hi : i < n) : bit (s / 2 ^ c % 2 ^ n) i = bit s (c + i) := by
  simp [bit_eq, ← Nat.toNat_testBit, Nat.testBit_div_two_pow, hi, add_comm]

lemma actp_eq (hg : g < 576) : actp f g s = 4096 * act 3 f g s + 64 * gdot 3 2 g s + gdot 3 1 g s := by
  trans ∑ c ∈ range 6, gchunk (f * 576 + g) c (s / 2 ^ (c * 6) % 2 ^ 6)
  --> ⊢ actp f g s = ∑ c ∈ range 6, gchunk (f * 576 + g) c (s / 2 ^ (c * 6) % 2 ^ 6)
  · simp only [actp.eqn, acth.eqn, unroll6, zero_add, ← add_assoc]
    congrm gchunk _ _ ?_ + gchunk _ _ ?_ + gchunk _ _ ?_ + gchunk _ _ ?_ + gchunk _ _ ?_ + gchunk _ _ ?_ <;> omega
  --> ⊢ ∑ c ∈ range 6, gchunk (f * 576 + g) c (s / 2 ^ (c * 6) % 2 ^ 6) = …
  simp only [act.eqn, gdot.eqn, Finset.mul_sum, ← sum_add_distrib, ← gpack.eqn]
  --> ⊢ … = ∑ i ∈ range (4 * 3 * 3), gpack f g i (bit s i)
  refine .trans (sum_lt_congr fun c hc => ?_) (sum_range_mul 6 6 _).symm
  --> c : ℕ;  hc : c < 6
  --> ⊢ gchunk (f * 576 + g) c (s / 2 ^ (c * 6) % 2 ^ 6) = ∑ j ∈ range 6, gpack f g (c * 6 + j) (bit s (c * 6 + j))
  rw [gchunk.eqn _ _ _ hc (by omega), mul_add_div_lt hg, Nat.mul_add_mod_of_lt hg]
  --> ⊢ ∑ i ∈ range 6, gpack f g (c * 6 + i) (bit (s / 2 ^ (c * 6) % 2 ^ 6) i) = …
  simp +contextual only [bit_part]

lemma gdot_le (hp : p < 4) (hg : g < 576) (s) : gdot 3 p g s ≤ 36 := by
  grw [gdot.eqn, sum_le_card_nsmul _ _ 1 fun i hi => ?_]; /-> ⊢ #(range (4 * 3 * 3)) • 1 ≤ 36 -/ · simp
  --> i : ℕ;  hi : i ∈ range (4 * 3 * 3)  ⊢ ggauge 3 p g i * bit s i ≤ 1
  rw [ggauge.eqn _ _ _ _ hp hg (mem_range.1 hi), bit_eq]
  --> ⊢ (p * (glift 3 0 g i / (2 * 3)) + p / 2 * (glift 3 1 g i / (2 * 3))) % 2 * (s / 2 ^ i % 2) ≤ 1
  exact mul_le_one' (by omega) (by omega)

lemma enc_lt3 (σ : Conf 3) : enc σ < 68719476736 := enc_lt σ
lemma ngrp0 : ngrp 3 0 = 576 := by simp [ngrp.eqn]
lemma jtw_ok (hj : j < 4) : jtw j < 4 ∧ jtw j ≠ 2 := by rw [jtw.eqn]; /-> ⊢ j / 2 * (1 + j % 2 * 2) < 4 ∧ j / 2 * (1 + j % 2 * 2) ≠ 2 -/ interval_cases j <;> simp
lemma jtw0 (hj : j < 2) : jtw j = 0 := by simp [jtw.eqn, hj]

lemma gact_half (hf : f < 4 ∧ f ≠ 2) (hg : g < ngrp 3 f) (σ : Conf 3) : letI s := enc σ; letI t := enc (gact f g σ)
    ghalf g = 0 ∧ t / 262144 = gimg f g 0 (s % 262144) ∧ oix f 1 (t / 262144) = oix f 0 (s % 262144) ∧ oix f 0 (t % 262144) = oix f 1 (s / 262144) ∨
    ghalf g = 1 ∧ t / 262144 = gimg f g 1 (s / 262144) ∧ oix f 1 (t / 262144) = oix f 1 (s / 262144) ∧ oix f 0 (t % 262144) = oix f 0 (s % 262144) := by
  have l := enc_lt3 σ
  --> l : enc σ < 68719476736
  have A := O.half f hf.1 0 (by simp [hf]) (enc σ % 262144) (by omega) g hg
  --> A : ohalf f g 0 (enc σ % 262144) = 1
  have B := O.half f hf.1 1 (by simp [hf]) (enc σ / 262144) (by omega) g hg
  --> B : ohalf f g 1 (enc σ / 262144) = 1
  have C := actp_eq (f := f) (s := enc σ) (ngrp_lt hg)
  --> C : actp f g (enc σ) = 4096 * act 3 f g (enc σ) + 64 * gdot 3 2 g (enc σ) + gdot 3 1 g (enc σ)
  have d1 := gdot_le (p := 1) (by omega) (ngrp_lt hg) (enc σ); have d2 := gdot_le (p := 2) (by omega) (ngrp_lt hg) (enc σ)
  --> d1 : gdot 3 1 g (enc σ) ≤ 36;  d2 : gdot 3 2 g (enc σ) ≤ 36
  rw [← (gact_spec (ngrp_lt hg) f σ).1, actp.eqn] at C
  --> C : acth f g 0 (enc σ % 262144) + acth f g 1 (enc σ / 262144) = 4096 * enc (gact f g σ) + 64 * gdot 3 2 g (enc σ) + gdot 3 1 g (enc σ)
  generalize enc σ % 262144 = y, enc σ / 262144 = x, enc (gact f g σ) = t at *
  --> y x t : ℕ;  A : ohalf f g 0 y = 1;  B : ohalf f g 1 x = 1
  --> C : acth f g 0 y + acth f g 1 x = 4096 * t + 64 * gdot 3 2 g (enc σ) + gdot 3 1 g (enc σ)
  --> ⊢ ghalf g = 0 ∧ t / 262144 = gimg f g 0 y ∧ oix f 1 (t / 262144) = oix f 0 y ∧ oix f 0 (t % 262144) = oix f 1 x ∨ ghalf g = 1 ∧ t / 262144 = gimg f g 1 x ∧ oix f 1 (t / 262144) = oix f 1 x ∧ oix f 0 (t % 262144) = oix f 0 y
  refine (show ghalf g = 0 ∨ ghalf g = 1 by rw [ghalf.eqn]; omega).imp (fun e => ⟨e, ?_⟩) fun e => ⟨e, ?_⟩ <;>
  · simp [ohalf.eqn, gimg.eqn, e] at A B ⊢
    rw [← A.2.2, ← B.2.2]
    exact ⟨by omega, congrArg (oix f 1) (by omega), congrArg (oix f 0) (by omega)⟩

def InDom (f s : ℕ) : Prop := ∃ a < nrep f, ∃ y < 262144, oix f 0 y ≤ a ∧ s = orep f a * 262144 + y
def canon (f : ℕ) (σ : Conf 3) := gact f (ocan f (enc σ)) σ

lemma canon_dom (hf : f < 4 ∧ f ≠ 2) (σ : Conf 3) : ocan f (enc σ) < ngrp 3 f ∧ InDom f (enc (canon f σ)) := by
  have l := enc_lt3 σ
  --> l : enc σ < 68719476736
  have A := O.can f hf.1 0 (by simp [hf]) (enc σ % 262144) (by omega)
  --> A : oix f 0 (enc σ % 262144) < nrep f ∧ orb f 0 (enc σ % 262144) % 1024 < ngrp 3 f ∧ ghalf (orb f 0 (enc σ % 262144) % 1024) = 0 ∧ gimg f (orb f 0 (enc σ % 262144) % 1024) 0 (enc σ % 262144) = orep f (oix f 0 (enc σ % 262144))
  have B := O.can f hf.1 1 (by simp [hf]) (enc σ / 262144) (by omega)
  --> B : oix f 1 (enc σ / 262144) < nrep f ∧ orb f 1 (enc σ / 262144) % 1024 < ngrp 3 f ∧ ghalf (orb f 1 (enc σ / 262144) % 1024) = 1 ∧ gimg f (orb f 1 (enc σ / 262144) % 1024) 1 (enc σ / 262144) = orep f (oix f 1 (enc σ / 262144))
  have hg : ocan f (enc σ) < ngrp 3 f := by rw [ocan.eqn]; /-> ⊢ max (orb f 0 (enc σ % 262144)) (orb f 1 (enc σ / 262144)) % 1024 < ngrp 3 f -/ omega
  have C := gact_half hf hg σ
  rw [← canon, ocan.eqn] at C
  generalize enc (canon f σ) = t at *
  --> t : ℕ  ⊢ ocan f (enc σ) < ngrp 3 f ∧ InDom f t
  suffices oix f 1 (t / 262144) < nrep f ∧ oix f 0 (t % 262144) ≤ oix f 1 (t / 262144) ∧ orep f (oix f 1 (t / 262144)) = t / 262144 from
    ⟨hg, _, this.1, _, by omega, this.2.1, by omega⟩
  --> ⊢ oix f 1 (t / 262144) < nrep f ∧ oix f 0 (t % 262144) ≤ oix f 1 (t / 262144) ∧ orep f (oix f 1 (t / 262144)) = t / 262144
  generalize enc σ % 262144 = y, enc σ / 262144 = x, t / 262144 = x', t % 262144 = y' at *
  --> y x x' y' : ℕ
  --> A : oix f 0 y < nrep f ∧ orb f 0 y % 1024 < ngrp 3 f ∧ ghalf (orb f 0 y % 1024) = 0 ∧ gimg f (orb f 0 y % 1024) 0 y = orep f (oix f 0 y)
  --> B : oix f 1 x < nrep f ∧ orb f 1 x % 1024 < ngrp 3 f ∧ ghalf (orb f 1 x % 1024) = 1 ∧ gimg f (orb f 1 x % 1024) 1 x = orep f (oix f 1 x)
  --> C : ghalf (max (orb f 0 y) (orb f 1 x) % 1024) = 0 ∧ x' = gimg f (max (orb f 0 y) (orb f 1 x) % 1024) 0 y ∧ oix f 1 x' = oix f 0 y ∧ oix f 0 y' = oix f 1 x ∨ ghalf (max (orb f 0 y) (orb f 1 x) % 1024) = 1 ∧ x' = gimg f (max (orb f 0 y) (orb f 1 x) % 1024) 1 x ∧ oix f 1 x' = oix f 1 x ∧ oix f 0 y' = oix f 0 y
  --> ⊢ oix f 1 x' < nrep f ∧ oix f 0 y' ≤ oix f 1 x' ∧ orep f (oix f 1 x') = x'
  rcases le_total (orb f 0 y) (orb f 1 x) with e | e <;> have := Nat.div_le_div_right (c := 1024) e <;>
    simp only [← oix.eqn, e, sup_of_le_left, sup_of_le_right] at this C <;> grind only

lemma gact_mul (hf : f < 4) (hg : g < ngrp 3 f) (he : e < ngrp 3 f) (σ : Conf 3) : gact f (gmul f g e) σ = gact f g (gact f e σ) := by
  have l := ngrp_lt (O.div f hf g hg e he).1
  --> l : gmul f g e < 64 * 3 * 3
  refine (gsite_enum l).ext fun i hi => ?_
  --> i : ℕ;  hi : i < 4 * 3 * 3
  --> ⊢ gact f (gmul f g e) σ (site 3 (gsite 3 (gmul f g e) i)) = gact f g (gact f e σ) (site 3 (gsite 3 (gmul f g e) i))
  obtain ⟨x, y⟩ := O.mul f hf g hg e he i hi
  --> x : gsite 3 (gmul f g e) i = gsite 3 g (gsite 3 e i)
  --> y : gmask 3 f (gmul f g e) i % 2 = (gmask 3 f e i + gmask 3 f g (gsite 3 e i)) % 2
  rw [(gact_spec l ..).2 i hi, x, z2_eq.2 y, (gact_spec (ngrp_lt hg) ..).2 _ (gsite_lt (ngrp_lt he) hi),
    (gact_spec (ngrp_lt he) ..).2 i hi, Nat.cast_add, add_assoc]

lemma exists_div (hf : f < 4) (hg : g < ngrp 3 f) (he : e < ngrp 3 f) : ∃ k < ngrp 3 f, gmul f k e = g :=
  let ⟨_, x, y⟩ := O.div f hf g hg e he; ⟨_, (O.div f hf g hg _ x).1, y⟩

lemma ngrp_two (hg : g < 2) : g < ngrp 3 f := by rw [ngrp.eqn]; /-> ⊢ g < if f % 3 = 0 then 64 * 3 * 3 else 32 * 3 * 3 -/ split_ifs <;> omega

lemma exists_inv (hf : f < 4) (he : e < ngrp 3 f) (σ : Conf 3) : ∃ k < ngrp 3 f, gact f k (gact f e σ) = σ :=
  let ⟨k, x, y⟩ := exists_div hf (ngrp_two two_pos) he
  ⟨k, x, by simp [← gact_mul hf x he, y, (gact_one (k := 0) two_pos hf (by omega) σ).1]⟩

lemma gsg_zero (hg : g < 576) : gsg g 0 σ = 0 := by simp +contextual [gsg_eq, ggauge.eqn, hg]
@[simp] lemma ktw_zero : ktw i 0 = 0 := by simp [ktw, gtw.eqn]

/-- The transform of a family of vectors, one for each character. -/
def pull (f g : ℕ) (V : ℕ → Vec 3) (k : ℕ) : Vec 3 := gop 3 f g k *ᵥ V (ktw (gtr 3 g) k)
def Adm (f k : ℕ) (σ : Conf 3) : Prop := k = 0 ∨ k < 8 ∧ f = 0 ∧ cpar σ = 0

lemma pull_apply (V) : pull f g V k σ = sg (gsg g k σ) * V (ktw (gtr 3 g) k) (gact f g σ) := sperm_mulVec ..

lemma pull_mul (hf : f < 4) (hg : g < ngrp 3 f) (he : e < ngrp 3 f) (A : Adm f k σ) (V) : pull f (gmul f g e) V k σ = pull f e (pull f g V) k σ := by
  simp only [pull_apply, gact_mul hf hg he, ← mul_assoc, ← sg_add]
  --> ⊢ sg (gsg (gmul f g e) k σ) * V (ktw (gtr 3 (gmul f g e)) k) (gact f g (gact f e σ)) = sg (gsg e k σ + gsg g (ktw (gtr 3 e) k) (gact f e σ)) * V (ktw (gtr 3 g) (ktw (gtr 3 e) k)) (gact f g (gact f e σ))
  have l := ngrp_lt (O.div f hf g hg e he).1
  --> l : gmul f g e < 64 * 3 * 3
  replace hg := ngrp_lt hg; replace he := ngrp_lt he
  --> hg : g < 64 * 3 * 3;  he : e < 64 * 3 * 3
  obtain rfl | ⟨hk, rfl, A⟩ := A
  --> ⊢ sg (gsg (gmul f g e) 0 σ) * V (ktw (gtr 3 (gmul f g e)) 0) (gact f g (gact f e σ)) = sg (gsg e 0 σ + gsg g (ktw (gtr 3 e) 0) (gact f e σ)) * V (ktw (gtr 3 g) (ktw (gtr 3 e) 0)) (gact f g (gact f e σ))
  · simp [gsg_zero l, gsg_zero hg, gsg_zero he]
  --> hk : k < 8;  A : cpar σ = 0;  hf : 0 < 4;  l : gmul 0 g e < 64 * 3 * 3
  --> ⊢ sg (gsg (gmul 0 g e) k σ) * V (ktw (gtr 3 (gmul 0 g e)) k) (gact 0 g (gact 0 e σ)) = sg (gsg e k σ + gsg g (ktw (gtr 3 e) k) (gact 0 e σ)) * V (ktw (gtr 3 g) (ktw (gtr 3 e) k)) (gact 0 g (gact 0 e σ))
  have C := O.coc g hg e he (k / 2) (by omega)
  --> C : ∀ i < 36, gmul 0 g e % 2 = (g + e) % 2 ∧ gtw (gtr 3 (gmul 0 g e)) (k / 2) = gtw (gtr 3 g) (gtw (gtr 3 e) (k / 2)) ∧ gcoc (k / 2) g e i = gcoc (k / 2) g e 0
  obtain ⟨x, y, -⟩ := C 0 (by omega)
  --> x : gmul 0 g e % 2 = (g + e) % 2
  --> y : gtw (gtr 3 (gmul 0 g e)) (k / 2) = gtw (gtr 3 g) (gtw (gtr 3 e) (k / 2))
  refine congrArg₂ (sg · * V · _) ?_ (by rw [ktw, y]; simp only [ktw_div, ktw.eq_1 (gtr 3 g)]; unfold ktw; /-> ⊢ k % 2 + 2 * gtw (gtr 3 g) (gtw (gtr 3 e) (k / 2)) = (k % 2 + 2 * gtw (gtr 3 e) (k / 2)) % 2 + 2 * gtw (gtr 3 g) (gtw (gtr 3 e) (k / 2)) -/ omega)
  --> ⊢ gsg (gmul 0 g e) k σ = gsg e k σ + gsg g (ktw (gtr 3 e) k) (gact 0 e σ)
  have p := sum_gauge hg (Nat.div_lt_of_lt_mul (n := 2) (ktw_lt (i := gtr 3 e) hk))
  --> p : ∑ i ∈ range (4 * 3 * 3), ↑(ggauge 3 (ktw (gtr 3 e) k / 2) g i) = 0
  have q := gsg_eq (g := g) (k := ktw (gtr 3 e) k) (σ := gact 0 e σ)
  --> q : gsg g (ktw (gtr 3 e) k) (gact 0 e σ) = ↑(ktw (gtr 3 e) k) * ↑g + ∑ i ∈ range (4 * 3 * 3), ↑(ggauge 3 (ktw (gtr 3 e) k / 2) g i) * gact 0 e σ (site 3 i)
  rw [← sum_perm (G.site 3 Tiny.lt e he)] at p q
  --> p : ∑ i ∈ range (4 * 3 * 3), ↑(ggauge 3 (ktw (gtr 3 e) k / 2) g (gsite 3 e i)) = 0
  --> q : … = ↑(ktw (gtr 3 e) k) * ↑g + ∑ i ∈ range (4 * 3 * 3), ↑(ggauge 3 (ktw (gtr 3 e) k / 2) g (gsite 3 e i)) * gact 0 e σ (site 3 (gsite 3 e i))
  rw [cpar, site_enum.sum] at A
  --> A : ∑ i ∈ range (4 * 3 * 3), σ (site 3 i) = 0
  have r := sum_lt_congr (n := 4 * 3 * 3) fun i hi => congrArg (fun x : ℕ => x * σ (site 3 i)) (C i hi).2.2
  --> r : ∑ i ∈ range (4 * 3 * 3), ↑(gcoc (k / 2) g e i) * σ (site 3 i) = ∑ i ∈ range (4 * 3 * 3), ↑(gcoc (k / 2) g e 0) * σ (site 3 i)
  rw [gsg_eq, gsg_eq, q, z2_eq.2 x]
  --> ⊢ ↑k * ↑(g + e) + ∑ i ∈ range (4 * 3 * 3), ↑(ggauge 3 (k / 2) (gmul 0 g e) i) * σ (site 3 i) = ↑k * ↑e + ∑ i ∈ range (4 * 3 * 3), ↑(ggauge 3 (k / 2) e i) * σ (site 3 i) + (↑(ktw (gtr 3 e) k) * ↑g + ∑ i ∈ range (4 * 3 * 3), ↑(ggauge 3 (ktw (gtr 3 e) k / 2) g (gsite 3 e i)) * gact 0 e σ (site 3 (gsite 3 e i)))
  generalize gcoc _ g e 0 = c at r
  --> c : ℕ
  --> r : ∑ i ∈ range (4 * 3 * 3), ↑(gcoc (k / 2) g e i) * σ (site 3 i) = ∑ i ∈ range (4 * 3 * 3), ↑c * σ (site 3 i)
  simp +contextual only [(gact_spec he ..).2, gmask.eqn, ggauge.eqn 3 0 e _ (by omega) he, gcoc.eqn, ZMod.natCast_mod, Nat.cast_add, Nat.zero_div,
    zero_mul, Nat.cast_zero, zero_add, mul_add, add_mul, sum_add_distrib, ← Finset.sum_mul, ← Finset.mul_sum, ktw_div, ktw_cast] at p r ⊢
  --> p : ∑ i ∈ range (4 * 3 * 3), ↑(ggauge 3 (gtw (gtr 3 e) (k / 2)) g (gsite 3 e i)) = 0
  --> r : ∑ x ∈ range (4 * 3 * 3), ↑(ggauge 3 (k / 2) (gmul 0 g e) x) * σ (site 3 x) + ∑ x ∈ range (4 * 3 * 3), ↑(ggauge 3 (k / 2) e x) * σ (site 3 x) + ∑ x ∈ range (4 * 3 * 3), ↑(ggauge 3 (gtw (gtr 3 e) (k / 2)) g (gsite 3 e x)) * σ (site 3 x) = ↑c * ∑ i ∈ range (4 * 3 * 3), σ (site 3 i)
  --> ⊢ ↑k * ↑g + ↑k * ↑e + … = … + (↑k * ↑g + (∑ x ∈ range (4 * 3 * 3), ↑(ggauge 3 (gtw (gtr 3 e) (k / 2)) g (gsite 3 e x)) * σ (site 3 x) + (∑ i ∈ range (4 * 3 * 3), ↑(ggauge 3 (gtw (gtr 3 e) (k / 2)) g (gsite 3 e i))) * ↑e))
  clear C q; grind only

/-- Values on the domain that agree on equivalent configurations extend to an invariant family. -/
lemma pull_canon (hf : f < 4 ∧ f ≠ 2) (hg : g < ngrp 3 f) (A : Adm f k σ) {V}
    (H : ∀ e < ngrp 3 f, e ≠ 0 → InDom f (enc (gact f e (canon f σ))) →
      V (ktw (gtr 3 (ocan f (enc σ))) k) (canon f σ) = pull f e V (ktw (gtr 3 (ocan f (enc σ))) k) (canon f σ)) :
    pull f g (fun k σ => pull f (ocan f (enc σ)) V k σ) k σ = pull f (ocan f (enc σ)) V k σ := by
  obtain ⟨a, -⟩ := canon_dom hf σ
  --> a : ocan f (enc σ) < ngrp 3 f
  obtain ⟨b, c⟩ := canon_dom hf (gact f g σ)
  --> b : ocan f (enc (gact f g σ)) < ngrp 3 f;  c : InDom f (enc (canon f (gact f g σ)))
  obtain ⟨e, x, y⟩ := exists_div hf.1 (O.div f hf.1 _ b g hg).1 a
  --> e : ℕ;  x : e < ngrp 3 f;  y : gmul f e (ocan f (enc σ)) = gmul f (ocan f (enc (gact f g σ))) g
  rw [canon, ← gact_mul hf.1 b hg, ← y, gact_mul hf.1 x a] at c
  --> c : InDom f (enc (gact f e (gact f (ocan f (enc σ)) σ)))
  rw [pull_apply, ← pull_apply, ← pull_mul hf.1 b hg A, ← y, pull_mul hf.1 x a A, pull_apply, eq_comm, pull_apply, ← canon]
  --> ⊢ sg (gsg (ocan f (enc σ)) k σ) * V (ktw (gtr 3 (ocan f (enc σ))) k) (canon f σ) = sg (gsg (ocan f (enc σ)) k σ) * pull f e V (ktw (gtr 3 (ocan f (enc σ))) k) (canon f σ)
  rcases eq_or_ne e 0 with rfl | n
  --> c : InDom f (enc (gact f 0 (gact f (ocan f (enc σ)) σ)));  x : 0 < ngrp 3 f
  --> y : gmul f 0 (ocan f (enc σ)) = gmul f (ocan f (enc (gact f g σ))) g
  --> ⊢ … = sg (gsg (ocan f (enc σ)) k σ) * pull f 0 V (ktw (gtr 3 (ocan f (enc σ))) k) (canon f σ)
  · simp [pull_apply, gact_one two_pos hf.1 (ktw_lt (i := gtr 3 (ocan f (enc σ))) (k := k) (by unfold Adm at A; omega)) (canon f σ)]
  --> n : e ≠ 0
  · rw [H e x n c]

lemma sum_twice {X : Type*} (s : Finset X) (u v : X → ℕ) {q : X → ℝ} (h : ∑ x ∈ s, twice (v x) (u x) * q x = ∑ x ∈ s, twice (u x) (v x) * q x) :
    ∑ x ∈ s, q x = ∑ x ∈ s, twice (u x) (v x) * q x := by
  have this (x) (_ : x ∈ s) : twice (v x) (u x) * q x + twice (u x) (v x) * q x = 2 * q x := by
    rw [← add_mul]; congr 1; norm_cast; simp only [twice.eqn]; /-> ⊢ min 2 (v x + 1 - u x) + min 2 (u x + 1 - v x) = 2 -/ omega
  have := sum_congr rfl this
  --> this : ∑ x ∈ s, (↑(twice (v x) (u x)) * q x + ↑(twice (u x) (v x)) * q x) = ∑ x ∈ s, 2 * q x
  rw [sum_add_distrib, ← Finset.mul_sum] at this; /-> this : ∑ x ∈ s, ↑(twice (v x) (u x)) * q x + ∑ x ∈ s, ↑(twice (u x) (v x)) * q x = 2 * ∑ i ∈ s, q i -/ linarith

lemma sum_slice {x} (hx : x < 262144) (q : Conf 3 → ℝ) : ∑ σ with enc σ / 262144 = x, q σ = ∑ y ∈ range 262144, q (dec 3 (x * 262144 + y)) := by
  have a (y) (hy : y < 262144) : enc (dec 3 (x * 262144 + y)) = _ := enc_dec (by omega)
  --> a : ∀ y < 262144, enc (dec 3 (x * 262144 + y)) = x * 262144 + y
  have b (σ : Conf 3) (e : enc σ / 262144 = x) : dec 3 (x * 262144 + enc σ % 262144) = σ := by rw [← e, Nat.div_add_mod', dec_enc]
  refine sum_nbij' (enc · % 262144) (fun y => dec 3 (x * 262144 + y)) ?_ ?_ ?_ ?_ ?_ <;> simp +contextual [a, b] <;> omega

lemma sum_dom {q : Conf 3 → ℝ} (H : ∀ g < 576, ∀ σ, q (gact 0 g σ) = q σ) :
    ∑ σ, q σ = ∑ σ, (∑ x ∈ range 262144, if orep 0 (oix 0 1 x) = enc σ / 262144 then 1 else 0) * (twice (oix 0 1 (enc σ / 262144)) (oix 0 0 (enc σ % 262144)) * q σ) := by
  have A (h hh x hx) := O.can 0 (by omega) h hh x hx
  --> A : ∀ h < if 0 = 2 then 0 else 2, ∀ x < 262144, oix 0 h x < nrep 0 ∧ orb 0 h x % 1024 < ngrp 3 0 ∧ ghalf (orb 0 h x % 1024) = h ∧ gimg 0 (orb 0 h x % 1024) h x = orep 0 (oix 0 h x)
  have B {g} := gact_half (f := 0) (g := g) (by omega)
  obtain ⟨-, a, b, -⟩ := A 0 (by simp) 0 (by omega)
  --> a : orb 0 0 0 % 1024 < ngrp 3 0;  b : ghalf (orb 0 0 0 % 1024) = 0
  rw [sum_twice _ (fun σ => oix 0 1 (enc σ / 262144)) (fun σ => oix 0 0 (enc σ % 262144))
    (Fintype.sum_bijective _ (gact_inj (f := 0) (ngrp_lt a)).bijective_of_finite _ _ fun σ => by rw [H _ (ngrp_lt a)]; have := B a σ; /-> σ : Conf 3  ⊢ ↑(twice (oix 0 0 (enc σ % 262144)) (oix 0 1 (enc σ / 262144))) * q σ = ↑(twice (oix 0 1 (enc (gact 0 (orb 0 0 0 % 1024) σ) / 262144)) (oix 0 0 (enc (gact 0 (orb 0 0 0 % 1024) σ) % 262144))) * q σ -/ congr 3 <;> omega),
    ← sum_fiberwise_of_maps_to (g := (enc · / 262144)) (t := range 262144) fun σ _ => mem_range.2 (by have := enc_lt3 σ; /-> σ : Conf 3;  x✝ : σ ∈ univ;  this : enc σ < 68719476736  ⊢ enc σ / 262144 < 262144 -/ omega)]
  --> ⊢ ∑ j ∈ range 262144, ∑ i with enc i / 262144 = j, ↑(twice (oix 0 1 (enc i / 262144)) (oix 0 0 (enc i % 262144))) * q i = …
  simp only [Finset.sum_mul, sum_filter]
  --> ⊢ (∑ i ∈ range 262144, ∑ a, if enc a / 262144 = i then ↑(twice (oix 0 1 (enc a / 262144)) (oix 0 0 (enc a % 262144))) * q a else 0) = ∑ x, ∑ i ∈ range 262144, (if orep 0 (oix 0 1 i) = enc x / 262144 then 1 else 0) * (↑(twice (oix 0 1 (enc x / 262144)) (oix 0 0 (enc x % 262144))) * q x)
  refine .trans (sum_lt_congr fun x hx => ?_) sum_comm
  --> x : ℕ;  hx : x < 262144
  --> ⊢ (∑ a, if enc a / 262144 = x then … else 0) = ∑ y, (if orep 0 (oix 0 1 x) = enc y / 262144 then 1 else 0) * (↑(twice (oix 0 1 (enc y / 262144)) (oix 0 0 (enc y % 262144))) * q y)
  obtain ⟨-, a, b, c⟩ := A 1 (by simp) x hx
  --> a : orb 0 1 x % 1024 < ngrp 3 0;  b : ghalf (orb 0 1 x % 1024) = 1
  --> c : gimg 0 (orb 0 1 x % 1024) 1 x = orep 0 (oix 0 1 x)
  generalize orb 0 1 x % 1024 = g at a b c
  --> g : ℕ;  a : g < ngrp 3 0;  b : ghalf g = 1;  c : gimg 0 g 1 x = orep 0 (oix 0 1 x)
  replace B (σ) := (B a σ).resolve_left (by omega)
  --> B : ∀ (σ : Conf 3), ghalf g = 1 ∧ enc (gact 0 g σ) / 262144 = gimg 0 g 1 (enc σ / 262144) ∧ oix 0 1 (enc (gact 0 g σ) / 262144) = oix 0 1 (enc σ / 262144) ∧ oix 0 0 (enc (gact 0 g σ) % 262144) = oix 0 0 (enc σ % 262144)
  simp only [ite_mul, zero_mul, one_mul, ← sum_filter, ← c, eq_comm (a := gimg ..)]
  --> ⊢ ∑ a with enc a / 262144 = x, … = ∑ a with enc a / 262144 = gimg 0 g 1 x, ↑(twice (oix 0 1 (enc a / 262144)) (oix 0 0 (enc a % 262144))) * q a
  have p : Set.MapsTo (gact (h := 3) 0 g) (univ.filter fun σ : Conf 3 => enc σ / 262144 = x) (univ.filter fun σ : Conf 3 => enc σ / 262144 = gimg 0 g 1 x) := by
    simp +contextual [Set.MapsTo, B]
  have i := gact_inj (f := 0) (ngrp_lt a)
  --> i : Function.Injective (gact 0 g)
  refine sum_nbij _ p i.injOn (surjOn_of_injOn_of_card_le _ p i.injOn ?_) fun σ _ => by rw [H _ (ngrp_lt a), (B σ).2.2.1, (B σ).2.2.2]
  --> ⊢ #{a | enc a / 262144 = gimg 0 g 1 x} ≤ #{a | enc a / 262144 = x}
  have l := (B (dec 3 (x * 262144))).2.1 ▸ Nat.div_lt_of_lt_mul (k := 262144) (n := 262144) (enc_lt3 _)
  --> l : gimg 0 g 1 (enc (dec 3 (x * 262144)) / 262144) < 262144
  rw [enc_dec (by omega), Nat.mul_div_cancel _ (by omega)] at l
  --> l : gimg 0 g 1 x < 262144
  rw [← Nat.cast_le (α := ℝ), cast_card, cast_card, sum_slice hx, sum_slice l]

lemma lev_enc (σ : Conf 3) : lev (enc σ % 262144) = ∑ i ∈ range 18, (σ (site 3 i)).val ∧ lev (enc σ / 262144) = ∑ i ∈ range 18, (σ (site 3 (18 + i))).val := by
  have := enc_lt3 σ
  --> this : enc σ < 68719476736
  simp only [lev.eqn, pop.eqn]
  --> ⊢ ∑ i ∈ range 18, bit (enc σ % 262144) i = … ∧ ∑ i ∈ range 18, bit (enc σ / 262144) i = …
  constructor <;> refine sum_lt_congr fun i hi => ?_ <;> rw [← bit_enc (by omega)]
  --> i : ℕ;  hi : i < 18  ⊢ bit (enc σ % 262144) i = bit (enc σ) i
  · simpa using bit_part (enc σ) 0 hi
  --> i : ℕ;  hi : i < 18  ⊢ bit (enc σ / 262144) i = bit (enc σ) (18 + i)
  · rw [← bit_part _ _ hi, Nat.mod_eq_of_lt (by omega)]; /-> ⊢ bit (enc σ / 262144) i = bit (enc σ / 2 ^ 18) i -/ simp

def index (j : ℕ) (σ : Conf 3) := idx j (enc (canon (jtw j) σ))

lemma move_eq (hg : g < 576) (σ : Conf 3) (w) : letI m := move j g (enc σ) w; m / 16 = idx j (enc (gact (jtw j) g σ)) ∧
    m % 2 = g % 2 ∧ m % 16 / 8 = gtr 3 g ∧ m / 2 % 2 = (gdot 3 1 g (enc σ) + w) % 2 ∧ (w % 64 < 2 → m / 4 % 2 = (gdot 3 2 g (enc σ) + w / 64) % 2) := by
  have := gdot_le (p := 1) (by omega) hg (enc σ); have := gdot_le (p := 2) (by omega) hg (enc σ)
  --> this✝ : gdot 3 1 g (enc σ) ≤ 36;  this : gdot 3 2 g (enc σ) ≤ 36
  simp only [move.eqn, gclass.eqn, (gact_spec (h := 3) hg ..).1, gtr.eqn]
  rw [show actp .. / 4096 = act 3 (jtw j) g (enc σ) by rw [actp_eq hg]; omega, actp_eq hg]
  omega

lemma look_eq (hj : j < 4) : look j s w = move j (ocan (jtw j) s) s w := by rw [look.eqn, Nat.mod_eq_of_lt hj]
lemma look_div (hj : j < 4) (σ : Conf 3) (w) : look j (enc σ) w / 16 = index j σ :=
  look_eq hj ▸ (move_eq (ngrp_lt (canon_dom (jtw_ok hj) σ).1) σ w).1
lemma index_lt (j) (σ : Conf 3) : index j σ ≠ 0 ∧ index j σ < 2 ^ 28 := by rw [index, idx.eqn]; /-> ⊢ (if j = 0 then idx0 (xpos (enc (canon (jtw j) σ) / 262144) + ypos (enc (canon (jtw j) σ) % 262144)) else idxb j (enc (canon (jtw j) σ))) % 134217728 + 1 ≠ 0 ∧ (if j = 0 then idx0 (xpos (enc (canon (jtw j) σ) / 262144) + ypos (enc (canon (jtw j) σ) % 262144)) else idxb j (enc (canon (jtw j) σ))) % 134217728 + 1 < 2 ^ 28 -/ omega

lemma step_eq (hj : j < 4) (hb : b < 72) (σ : Conf 3) : step (enc σ * 4 + j) b =
    if brk 3 (jtw j) (enc σ) b = 0 then look j (enc (σ + edge 3 b)) (bseam 3 1 b + 64 * bseam 3 2 b) else 0 := by
  rw [step.eqn, mul_add_div_lt hj, Nat.mul_add_mod_of_lt hj, enc_edge (h := 3) hb]

lemma sum_steps (hj : j < 4) (e : entry i = enc σ * 4 + j) (F : ℕ → ℕ → ℝ) (c) (h : ∀ b, F b 0 = c) :
    ∑ k ∈ range 36, (F (2 * k) (steps i k % 4294967296) + F (2 * k + 1) (steps i k / 4294967296)) =
      72 * c + bsum (jtw j) σ fun b => F b (look j (enc (σ + edge 3 b)) (bseam 3 1 b + 64 * bseam 3 2 b)) - c := by
  trans ∑ b ∈ range (36 * 2), F b (step (entry i) b)
  --> ⊢ … = ∑ b ∈ range (36 * 2), F b (step (entry i) b)
  · rw [sum_range_mul]
    --> ⊢ … = ∑ i_1 ∈ range 36, ∑ j ∈ range 2, F (i_1 * 2 + j) (step (entry i) (i_1 * 2 + j))
    refine sum_lt_congr fun k hk => ?_
    --> k : ℕ;  hk : k < 36
    --> ⊢ F (2 * k) (steps i k % 4294967296) + … = ∑ j ∈ range 2, F (k * 2 + j) (step (entry i) (k * 2 + j))
    have : step (entry i) (2 * k) < 4294967296 := by
      rw [e, step_eq hj (by omega)]; split_ifs
      --> h✝ : brk 3 (jtw j) (enc σ) (2 * k) = 0
      --> ⊢ look j (enc (σ + edge 3 (2 * k))) (bseam 3 1 (2 * k) + 64 * bseam 3 2 (2 * k)) < 4294967296
      exacts [Nat.lt_mul_of_div_lt (look_div hj _ _ ▸ (index_lt ..).2) (Nat.succ_pos 15), by omega]
    simp [steps.eqn _ _ hk, sum_range_succ, mul_comm k, Nat.add_mul_div_left, Nat.div_eq_of_lt this, Nat.mod_eq_of_lt this]
  --> ⊢ ∑ b ∈ range (36 * 2), F b (step (entry i) b) = …
  rw [bsum, sum_filter, show 72 * c = ∑ _ ∈ range 72, c by simp, ← sum_add_distrib]
  --> ⊢ … = ∑ x ∈ range 72, (c + if brk 3 (jtw j) (enc σ) x = 0 then F x (look j (enc (σ + edge 3 x)) (bseam 3 1 x + 64 * bseam 3 2 x)) - c else 0)
  exact sum_lt_congr fun b hb => by rw [e, step_eq hj hb]; /-> b : ℕ;  hb : b < 36 * 2  ⊢ F b (if brk 3 (jtw j) (enc σ) b = 0 then look j (enc (σ + edge 3 b)) (bseam 3 1 b + 64 * bseam 3 2 b) else 0) = c + if brk 3 (jtw j) (enc σ) b = 0 then F b (look j (enc (σ + edge 3 b)) (bseam 3 1 b + 64 * bseam 3 2 b)) - c else 0 -/ split_ifs <;> simp [h]

lemma nflip_eq (hj : j < 4) (e : entry i = enc σ * 4 + j) : nflip i = bsum (jtw j) σ fun _ => 1 := by
  simp only [nflip.eqn, Nat.cast_sum, Nat.cast_add]
  --> ⊢ ∑ i_1 ∈ range 36, (↑(min 1 (steps i i_1 % 4294967296)) + ↑(min 1 (steps i i_1 / 4294967296))) = bsum (jtw j) σ fun x => 1
  rw [sum_steps hj e (fun _ m => (min 1 m : ℕ)) 0 (by simp)]
  --> ⊢ (72 * 0 + bsum (jtw j) σ fun b => ↑(min 1 (look j (enc (σ + edge 3 b)) (bseam 3 1 b + 64 * bseam 3 2 b))) - 0) = bsum (jtw j) σ fun x => 1
  have this (τ : Conf 3) (w) : min 1 (look j (enc τ) w) = 1 := by have := look_div hj τ w; have := index_lt j τ; /-> this✝ : look j (enc τ) w / 16 = index j τ;  this : index j τ ≠ 0 ∧ index j τ < 2 ^ 28 -/ omega
  simp only [this]; /-> ⊢ (72 * 0 + bsum (jtw j) σ fun b => ↑1 - 0) = bsum (jtw j) σ fun x => 1 -/ simp

variable [L : N.List]

lemma dom_cover (hj : j < 4) (h : InDom (jtw j) s) : idx j s ≠ 1 ∧ idx j s < jend j ∧ entry (idx j s) = s * 4 + j ∨
    idx j s = 1 ∧ if j = 0 then lev (s / 262144) ≠ lev (s % 262144) else score j (oix (jtw j) 1 (s / 262144)) (s % 262144) < theta j 0 := by
  obtain ⟨a, ha, y, hy, l, rfl⟩ := h
  --> a : ℕ;  ha : a < nrep (jtw j);  y : ℕ;  hy : y < 262144;  l : oix (jtw j) 0 y ≤ a  ⊢ (long)
  have := sum_eq_zero_iff.1 (uncovered.eqn .. ▸ L.cover j hj a ha) y (mem_range.2 hy)
  --> this : (if oix (jtw j) 0 y ≤ a then covered j a y else 0) = 0  ⊢ (long)
  rw [mul_add_div_lt hy, Nat.mul_add_mod_of_lt hy, O.rep _ (jtw_ok hj).1 a ha]
  --> ⊢ idx j (orep (jtw j) a * 262144 + y) ≠ 1 ∧ idx j (orep (jtw j) a * 262144 + y) < jend j ∧ entry (idx j (orep (jtw j) a * 262144 + y)) = (orep (jtw j) a * 262144 + y) * 4 + j ∨ idx j (orep (jtw j) a * 262144 + y) = 1 ∧ if j = 0 then lev (orep (jtw j) a) ≠ lev y else score j a y < theta j 0
  rw [if_pos l, covered.eqn] at this
  --> this : (have x := orep (jtw j) a; have i := idx j (x * 262144 + y); if if i ≠ 1 then i < jend j ∧ entry i = (x * 262144 + y) * 4 + j else if j = 0 then lev x ≠ lev y else score j a y < theta j 0 then 0 else 1) = 0
  dsimp only at this
  --> this : (if if idx j (orep (jtw j) a * 262144 + y) ≠ 1 then idx j (orep (jtw j) a * 262144 + y) < jend j ∧ entry (idx j (orep (jtw j) a * 262144 + y)) = (orep (jtw j) a * 262144 + y) * 4 + j else if j = 0 then lev (orep (jtw j) a) ≠ lev y else score j a y < theta j 0 then 0 else 1) = 0
  generalize _ * 262144 + y = s at *
  --> this : (if if idx j s ≠ 1 then idx j s < jend j ∧ entry (idx j s) = s * 4 + j else … then 0 else 1) = 0
  --> ⊢ idx j s ≠ 1 ∧ idx j s < jend j ∧ entry (idx j s) = s * 4 + j ∨ idx j s = 1 ∧ …
  grind only

-- Left out here: 35 repetitive declarations (eqn, eqn, eqn, …, Same).
end Neel
namespace Neel
open scoped Lt
variable [G : N.Geo] [O : N.Orb] [L : N.List] [S : N.Same] {i j b f g k s t : ℕ} {σ : Conf 3}

lemma differ_eq (hj : j < 4) (hg : g < ngrp 3 (jtw j)) (n : g ≠ 0) (D : InDom (jtw j) (enc σ)) (D' : InDom (jtw j) (enc (gact (jtw j) g σ))) :
    differ j g (enc σ) = 0 := by
  obtain ⟨a, ha, y, hy, l, e⟩ := D
  --> a : ℕ;  ha : a < nrep (jtw j);  y : ℕ;  hy : y < 262144;  l : oix (jtw j) 0 y ≤ a
  --> e : enc σ = orep (jtw j) a * 262144 + y
  obtain ⟨a', ha', y', hy', l', e'⟩ := D'
  --> a' : ℕ;  ha' : a' < nrep (jtw j);  y' : ℕ;  hy' : y' < 262144;  l' : oix (jtw j) 0 y' ≤ a'
  --> e' : enc (gact (jtw j) g σ) = orep (jtw j) a' * 262144 + y'
  have := gact_half (jtw_ok hj) hg σ
  simp only [e, e', mul_add_div_lt, Nat.mul_add_mod_of_lt, hy, hy', O.rep _ (jtw_ok hj).1, ha, ha'] at this ⊢
  --> this : ghalf g = 0 ∧ orep (jtw j) a' = gimg (jtw j) g 0 y ∧ a' = oix (jtw j) 0 y ∧ oix (jtw j) 0 y' = a ∨ ghalf g = 1 ∧ orep (jtw j) a' = gimg (jtw j) g 1 (orep (jtw j) a) ∧ a' = a ∧ oix (jtw j) 0 y' = oix (jtw j) 0 y
  --> ⊢ differ j g (orep (jtw j) a * 262144 + y) = 0
  obtain rfl : a' = a := by omega
  --> ⊢ differ j g (orep (jtw j) a' * 262144 + y) = 0
  rcases this with h | h
  --> h : ghalf g = 0 ∧ orep (jtw j) a' = gimg (jtw j) g 0 y ∧ a' = oix (jtw j) 0 y ∧ oix (jtw j) 0 y' = a'
  · have := (S.swap j hj _ ha y hy).resolve_left (by omega) g hg; /-> this : gimg (jtw j) g 0 y ≠ orep (jtw j) a' ∨ ghalf g ≠ 0 ∨ differ j g (orep (jtw j) a' * 262144 + y) = 0 -/ omega
  --> h : ghalf g = 1 ∧ orep (jtw j) a' = gimg (jtw j) g 1 (orep (jtw j) a') ∧ a' = a' ∧ oix (jtw j) 0 y' = oix (jtw j) 0 y
  · obtain _ | _ | _ | k := S.fix j hj _ ha g hg <;> [omega; omega; omega; exact (k y hy).resolve_left l.not_gt]

variable [T : N.Tem]

def charge (σ : Conf 3) : ℝ := ∑ i ∈ range 36, sg ((i / 18 : ℕ) + σ (site 3 i))

lemma charge_iff : lev (enc σ / 262144) = lev (enc σ % 262144) ↔ charge σ = 0 := by
  have this (x) : sg x = 1 - 2 * x.val := by rcases z2_cases x with rfl | rfl <;> norm_num [ZMod.val_one, -ZMod.natCast_val]
  rw [charge, sum_range_add _ 18 18, ← Nat.cast_inj (R := ℝ)]
  --> ⊢ ↑(lev (enc σ / 262144)) = ↑(lev (enc σ % 262144)) ↔ ∑ x ∈ range 18, sg (↑(x / 18) + σ (site 3 x)) + ∑ x ∈ range 18, sg (↑((18 + x) / 18) + σ (site 3 (18 + x))) = 0
  simp +contextual [lev_enc, Nat.div_eq_of_lt, sg_add, this (σ _), ← Finset.mul_sum, -ZMod.natCast_val]
  --> ⊢ ∑ x ∈ range 18, ↑(ZMod.val (σ (site 3 (18 + x)))) = ∑ x ∈ range 18, ↑(ZMod.val (σ (site 3 x))) ↔ 2 * ∑ i ∈ range 18, ↑(ZMod.val (σ (site 3 (18 + i)))) - 2 * ∑ i ∈ range 18, ↑(ZMod.val (σ (site 3 i))) = 0
  grind only

lemma charge_par (h : charge σ = 0) : cpar σ = 0 := by
  have := congr(($(charge_iff.2 h) : Z2))
  --> this : ↑(lev (enc σ / 262144)) = ↑(lev (enc σ % 262144))
  simp [lev_enc] at this
  --> this : ∑ i ∈ range 18, σ (site 3 (18 + i)) = ∑ i ∈ range 18, σ (site 3 i)
  rw [cpar, site_enum.sum, sum_range_add _ 18 18, this, z2_add_self]

lemma charge_gact (hg : g < 576) : charge (gact 0 g σ) = 0 ↔ charge σ = 0 := by
  have this (x) : sg x ≠ 0 := abs_ne_zero.1 (by simp)
  rw [charge, ← sum_perm (G.site 3 Tiny.lt g hg)]
  --> ⊢ ∑ i ∈ range (4 * 3 * 3), sg (↑(gsite 3 g i / 18) + gact 0 g σ (site 3 (gsite 3 g i))) = 0 ↔ charge σ = 0
  simp +contextual [(gact_spec (h := 3) hg ..).2, gmask.eqn, ggauge.eqn, hg]
  --> ⊢ ∑ i ∈ range 36, sg (↑(gsite 3 g i / 18) + (σ (site 3 i) + ↑g)) = 0 ↔ charge σ = 0
  rw [sum_lt_congr (v := fun i => sg ((i / 18 : ℕ) + σ (site 3 i)) * sg ((gsite 3 g 0 / 18 : ℕ) + g)), ← Finset.sum_mul, ← charge]
  --> ⊢ charge σ * sg (↑(gsite 3 g 0 / 18) + ↑g) = 0 ↔ charge σ = 0
  · simp [this]
  --> ⊢ ∀ i < 36, … = sg (↑(i / 18) + σ (site 3 i)) * sg (↑(gsite 3 g 0 / 18) + ↑g)
  · intro i hi; rw [T.sub g hg i hi, ← sg_add, add_add_add_comm]; /-> i : ℕ;  hi : i < 36  ⊢ sg (↑((i / 18 + gsite 3 g 0 / 18) % 2) + (σ (site 3 i) + ↑g)) = sg (↑(i / 18) + ↑(gsite 3 g 0 / 18) + (σ (site 3 i) + ↑g)) -/ simp

lemma charge_edge (hb : b < 72) (h : brk 3 0 (enc σ) b = 0) : charge (σ + edge 3 b) = charge σ := by
  have p : b / 2 < 36 := by omega
  obtain ⟨q, r, -⟩ := G.tgt 3 Tiny.lt b hb
  --> q : btgt 3 b < 4 * 3 * 3;  r : btgt 3 b ≠ b / 2
  have u := congr(($(T.bip b hb) : Z2))
  --> u : ↑(b / 2 / 18 + btgt 3 b / 18) = ↑1
  simp [brk_enc (h := 3) hb, edge_eq (h := 3) hb, bseam.eqn, hb, bit_eq, CharTwo.add_eq_iff_eq_add] at h u
  --> h : σ (site 3 (b / 2)) = σ (site 3 (btgt 3 b));  u : ↑(b / 2 / 18) = 1 + ↑(btgt 3 b / 18)
  rw [← sub_eq_zero, charge, charge, ← sum_sub_distrib, sum_eq_add_of_mem _ _ (mem_range.2 q) (mem_range.2 p) r] <;>
    simp +contextual [edge_eq (h := 3) hb, site_enum.inj, p, q, r, r.symm, h, u, sg_add]

def amp0 (k : ℕ) (σ : Conf 3) : ℝ := if charge σ = 0 then amp (idx 0 (enc σ)) k - 8589934592 else 0
def trial (k : ℕ) : Vec 3 := fun σ => pull 0 (ocan 0 (enc σ)) amp0 k σ

lemma ocan_lt (σ : Conf 3) : ocan 0 (enc σ) < 576 := ngrp_lt (canon_dom (by omega) σ).1

lemma samp_move (hg : g < 576) (hk : k < 8) (h : charge σ = 0) {x} (y) (hx : x < 2) :
    (samp (move 0 g (enc σ) (x + 64 * y)) k - 8589934592 : ℝ) = sg (k / 2 * x + k / 2 / 2 * y : ℕ) * pull 0 g amp0 k σ := by
  obtain ⟨a, b, c, d, e⟩ := move_eq (j := 0) hg σ (x + 64 * y)
  --> a : move 0 g (enc σ) (x + 64 * y) / 16 = idx 0 (enc (gact (jtw 0) g σ))
  --> b : move 0 g (enc σ) (x + 64 * y) % 2 = g % 2;  c : move 0 g (enc σ) (x + 64 * y) % 16 / 8 = gtr 3 g
  --> d : move 0 g (enc σ) (x + 64 * y) / 2 % 2 = (gdot 3 1 g (enc σ) + (x + 64 * y)) % 2
  --> e : (x + 64 * y) % 64 < 2 → move 0 g (enc σ) (x + 64 * y) / 4 % 2 = (gdot 3 2 g (enc σ) + (x + 64 * y) / 64) % 2
  generalize move .. = m at *
  --> m : ℕ;  a : m / 16 = idx 0 (enc (gact (jtw 0) g σ));  b : m % 2 = g % 2;  c : m % 16 / 8 = gtr 3 g
  --> d : m / 2 % 2 = (gdot 3 1 g (enc σ) + (x + 64 * y)) % 2
  --> e : (x + 64 * y) % 64 < 2 → m / 4 % 2 = (gdot 3 2 g (enc σ) + (x + 64 * y) / 64) % 2
  --> ⊢ ↑(samp m k) - 8589934592 = sg ↑(k / 2 * x + k / 2 / 2 * y) * pull 0 g amp0 k σ
  have p : (chsign k (m % 16) : Z2) = (k / 2 * x + k / 2 / 2 * y : ℕ) + gsg g k σ := by
    have : (gdot 3 (k / 2) g (enc σ) : Z2) = (k / 2 : ℕ) * gdot 3 1 g (enc σ) + (k / 2 / 2 : ℕ) * gdot 3 2 g (enc σ) := by
      simp +contextual [gdot.eqn, ggauge.eqn, hg, show k / 2 < 4 by omega, add_mul, sum_add_distrib, Finset.mul_sum, mul_assoc, show (2 : Z2) = 0 from rfl]
    push_cast [chsign.eqn, ZMod.natCast_mod, gsg, this, Nat.div_div_eq_div_mul]
    --> ⊢ ↑k * ↑(m % 16) + ↑(k / 2) * ↑(m % 16 / 2) + ↑(k / 4) * ↑(m % 16 / 4) = ↑(k / 2) * ↑x + ↑(k / 4) * ↑y + (↑k * ↑g + (↑(k / 2) * ↑(gdot 3 1 g (enc σ)) + ↑(k / 4) * ↑(gdot 3 2 g (enc σ))))
    rw [(@z2_eq (m % 16) g).2, (@z2_eq (m % 16 / 2) (gdot 3 1 g (enc σ) + x)).2, (@z2_eq (m % 16 / 4) (gdot 3 2 g (enc σ) + y)).2]
    --> ⊢ ↑k * ↑g + ↑(k / 2) * ↑(gdot 3 1 g (enc σ) + x) + ↑(k / 4) * ↑(gdot 3 2 g (enc σ) + y) = …
    · push_cast; /-> ⊢ ↑k * ↑g + ↑(k / 2) * (↑(gdot 3 1 g (enc σ)) + ↑x) + ↑(k / 4) * (↑(gdot 3 2 g (enc σ)) + ↑y) = … -/ ring
    --> ⊢ m % 16 / 4 % 2 = (gdot 3 2 g (enc σ) + y) % 2
    all_goals omega
  have q : chsign k (m % 16) < 2 := by rw [chsign.eqn]; /-> ⊢ (k * (m % 16) + k / 2 * (m % 16 / 2) + k / 4 * (m % 16 / 4)) % 2 < 2 -/ omega
  have r := ktw_lt (i := gtr 3 g) hk
  --> r : ktw (gtr 3 g) k < 8
  have u (i k) : amp i k ≤ 17179869184 := by rw [amp.eqn]; /-> ⊢ Numerics.fourier i k % 17179869184 ≤ 17179869184 -/ omega
  rw [pull_apply, ← mul_assoc, ← sg_add, ← p, amp0, if_pos ((charge_gact hg).2 h), samp.eqn, chmove.eqn _ _ (by omega), c, ← ktw, a, jtw0 two_pos]
  --> ⊢ ↑(have e := 2 * ktw (gtr 3 g) k + chsign k (m % 16); have v := amp (idx 0 (enc (gact 0 g σ))) (e / 2 % 8); (1 - e % 2) * v + e % 2 * (17179869184 - v)) - 8589934592 = sg ↑(chsign k (m % 16)) * (↑(amp (idx 0 (enc (gact 0 g σ))) (ktw (gtr 3 g) k)) - 8589934592)
  interval_cases chsign k (m % 16) <;> simp [Nat.mul_add_div, Nat.mod_eq_of_lt r, u]
  --> p : ↑1 = ↑(k / 2 * x + k / 2 / 2 * y) + gsg g k σ;  q : 1 < 2
  --> ⊢ 17179869184 - … - 8589934592 = 8589934592 - ↑(amp (idx 0 (enc (gact 0 g σ))) (ktw (gtr 3 g) k))
  ring

lemma amp0_pull (hg : g < ngrp 3 0) (hk : k < 8) (D : InDom 0 (enc σ)) (D' : InDom 0 (enc (gact 0 g σ))) : amp0 k σ = pull 0 g amp0 k σ := by
  rcases eq_or_ne g 0 with rfl | n
  --> hg : 0 < ngrp 3 0;  D' : InDom 0 (enc (gact 0 0 σ))  ⊢ amp0 k σ = pull 0 0 amp0 k σ
  · simp [pull_apply, gact_one two_pos four_pos hk σ]
  --> n : g ≠ 0
  by_cases c : charge σ = 0; swap
  --> c : ¬charge σ = 0
  · simp [pull_apply, amp0, charge_gact (ngrp_lt hg), c]
  --> c : charge σ = 0
  have := differ_eq (g := g) (σ := σ) four_pos
  --> this : g < ngrp 3 (jtw 0) → g ≠ 0 → InDom (jtw 0) (enc σ) → InDom (jtw 0) (enc (gact (jtw 0) g σ)) → differ 0 g (enc σ) = 0
  simp [jtw0, hg, n, D, D', differ.eqn, charge_iff, c, ndist.eqn] at this
  --> this : ∀ i < 8, max (amp (idx 0 (enc σ)) i) (samp (move 0 g (enc σ) 0) i) - min (amp (idx 0 (enc σ)) i) (samp (move 0 g (enc σ) 0) i) = 0
  rw [amp0, if_pos c, show amp _ k = samp (move 0 g (enc σ) (0 + 64 * 0)) k by have := this k hk; simp; omega, samp_move (ngrp_lt hg) hk c 0 two_pos]
  --> ⊢ sg ↑(k / 2 * 0 + k / 2 / 2 * 0) * pull 0 g amp0 k σ = pull 0 g amp0 k σ
  simp

lemma pull_trial (hg : g < 576) (hk : k < 8) : pull 0 g trial k = trial k := funext fun σ => by
  --> ⊢ pull 0 g trial k σ = trial k σ
  by_cases c : charge σ = 0
  --> c : charge σ = 0
  · exact pull_canon (by omega) (ngrp0 ▸ hg) (.inr ⟨hk, rfl, charge_par c⟩) fun e he _ => amp0_pull he (ktw_lt hk) (canon_dom (by omega) σ).2
  --> c : ¬charge σ = 0
  · simp [pull_apply, trial, amp0, charge_gact, hg, ocan_lt, c]

lemma trial_mem (hk : k < 8) : trial k ∈ fix (proj cfl cpar k 0) := (site_tw 3 3).mem.2
  ⟨fun σ h => by simp [pull_apply, trial, amp0, charge_gact, ocan_lt, mt charge_par h], fun σ => by
    --> ⊢ trial k (cfl 1 σ) = sg ↑k * trial k σ
    simp [← congrFun (pull_trial (g := 1) (by omega) hk) σ, pull_apply, gact_one one_lt_two four_pos hk σ, ← mul_assoc]⟩

def tvec (t k : ℕ) : Vec 3 := if t = 0 then trial k else (40 : ℝ) • (Kh g0 3 0 (k / 2) *ᵥ trial k - (37.6 : ℝ) • trial k)

lemma tvec_gact (hg : g < 576) (hk : k < 8) : tvec t (ktw (gtr 3 g) k) (gact 0 g σ) ^ 2 = tvec t k σ ^ 2 := by
  suffices pull 0 g (tvec t) k = tvec t k by simp [← this, pull_apply, mul_pow]
  rw [tvec, ← pull_trial hg hk, pull, tvec, pull]; split_ifs; /-> h✝ : t = 0  ⊢ gop 3 0 g k *ᵥ trial (ktw (gtr 3 g) k) = gop 3 0 g k *ᵥ trial (ktw (gtr 3 g) k) -/ · rfl
  --> h✝ : ¬t = 0
  --> ⊢ gop 3 0 g k *ᵥ 40 • (Kh g0 3 0 (ktw (gtr 3 g) k / 2) *ᵥ trial (ktw (gtr 3 g) k) - 37.6 • trial (ktw (gtr 3 g) k)) = 40 • (Kh g0 3 0 (k / 2) *ᵥ gop 3 0 g k *ᵥ trial (ktw (gtr 3 g) k) - 37.6 • gop 3 0 g k *ᵥ trial (ktw (gtr 3 g) k))
  simp only [mulVec_smul, mulVec_sub, mulVec_mulVec, gop_comm four_pos (ngrp0 ▸ hg) hk]

lemma tsize_eq (hk : k < 8) (D : InDom 0 (enc σ)) (c : charge σ = 0) (e : entry (idx 0 (enc σ)) = enc σ * 4 + 0) :
    tsize t (idx 0 (enc σ)) k = |tvec t k σ| := by
  have p : _ = trial k σ := amp0_pull (canon_dom (by omega) σ).1 hk D (canon_dom (by omega) σ).2
  --> p : amp0 k σ = trial k σ
  rw [amp0, if_pos c] at p
  --> p : ↑(amp (idx 0 (enc σ)) k) - 8589934592 = trial k σ
  have q (a b) : (ndist a b : ℝ) = |(a - b : ℝ)| := by simp [ndist.eqn, max_sub_min_eq_abs']
  rw [tsize.eqn, tvec]; split_ifs; /-> h✝ : t = 0  ⊢ ↑(ndist (amp (idx 0 (enc σ)) k) 8589934592) = |trial k σ| -/ · simp [q, p]
  --> h✝ : ¬t = 0
  --> ⊢ ↑(resid (idx 0 (enc σ)) k) = |(40 • (Kh g0 3 0 (k / 2) *ᵥ trial k - 37.6 • trial k)) σ|
  have := sum_steps four_pos e (fun _ m => samp m k) 8589934592 fun _ => by
    --> ⊢ ↑(samp 0 k) = 8589934592
    simp only [samp.eqn, Nat.zero_div, T.zero 0 two_pos _ (Nat.mod_lt _ (by omega))]; norm_cast; /-> ⊢ (1 - chmove k (0 % 16) % 2) * 8589934592 + chmove k (0 % 16) % 2 * (17179869184 - 8589934592) = 8589934592 -/ omega
  --> this : ∑ k_1 ∈ range 36, (↑(samp (steps (idx 0 (enc σ)) k_1 % 4294967296) k) + ↑(samp (steps (idx 0 (enc σ)) k_1 / 4294967296) k)) = 72 * 8589934592 + bsum (jtw 0) σ fun b => ↑(samp (look 0 (enc (σ + edge 3 b)) (bseam 3 1 b + 64 * bseam 3 2 b)) k) - 8589934592
  rw [jtw0 two_pos, bsum_congr (F' := fun b => sg (bseam 3 (k / 2) b) * trial k (σ + edge 3 b))] at this
  --> this : … = 72 * 8589934592 + bsum 0 σ fun b => sg ↑(bseam 3 (k / 2) b) * trial k (σ + edge 3 b)
  · have l (b) (hb : b < 36) : b % 64 = b := by omega
    simp +contextual only [resid.eqn _ _ hk, q, nsum.eqn, l, Nat.mod_eq_of_lt hk, show idx 0 (enc σ) % 268435456 = idx 0 (enc σ) by rw [idx.eqn]; /-> ⊢ ((if 0 = 0 then idx0 (xpos (enc σ / 262144) + ypos (enc σ % 262144)) else idxb 0 (enc σ)) % 134217728 + 1) % 268435456 = (if 0 = 0 then idx0 (xpos (enc σ / 262144) + ypos (enc σ % 262144)) else idxb 0 (enc σ)) % 134217728 + 1 -/ omega]
    --> ⊢ |↑(13 * ∑ i ∈ range 36, (samp (steps (idx 0 (enc σ)) i % 4294967296) k + samp (steps (idx 0 (enc σ)) i / 4294967296) k) + 20 * nflip (idx 0 (enc σ)) * amp (idx 0 (enc σ)) k + 12919261626368) - ↑(1504 * amp (idx 0 (enc σ)) k + 171798691840 * nflip (idx 0 (enc σ)) + 8040178778112)| = …
    push_cast
    --> ⊢ |13 * ∑ i ∈ range 36, (↑(samp … k) + ↑(samp … k)) + 20 * ↑(nflip (idx 0 (enc σ))) * ↑(amp (idx 0 (enc σ)) k) + 12919261626368 - (1504 * ↑(amp (idx 0 (enc σ)) k) + 171798691840 * ↑(nflip (idx 0 (enc σ))) + 8040178778112)| = …
    simp only [this, nflip_eq four_pos e, jtw0 two_pos, Pi.smul_apply, Pi.sub_apply, Kh_mulVec four_pos (p := k / 2) (by omega)]
    --> ⊢ |13 * (72 * 8589934592 + bsum 0 σ fun b => sg ↑(bseam 3 (k / 2) b) * trial k (σ + edge 3 b)) + (20 * bsum 0 σ fun x => 1) * ↑(amp (idx 0 (enc σ)) k) + 12919261626368 - ((1504 * ↑(amp (idx 0 (enc σ)) k) + 171798691840 * bsum 0 σ fun x => 1) + 8040178778112)| = |40 • ((bsum 0 σ fun b => trial k σ / 2 + g0 * sg ↑(bseam 3 (k / 2) b) * trial k (σ + edge 3 b)) - 37.6 • trial k σ)|
    simp only [bsum, sum_add_distrib, mul_assoc, ← Finset.mul_sum, sum_const, nsmul_eq_mul, smul_eq_mul, ← p]
    congr 1; ring
  --> this : … = 72 * 8589934592 + bsum 0 σ …
  --> ⊢ ∀ b < 2 * (4 * 3 * 3), brk 3 0 (enc σ) b = 0 → ↑(samp (look 0 (enc (σ + edge 3 b)) (bseam 3 1 b + 64 * bseam 3 2 b)) k) - 8589934592 = sg ↑(bseam 3 (k / 2) b) * trial k (σ + edge 3 b)
  intro b (hb : b < 72) h
  --> b : ℕ;  hb : b < 72;  h : brk 3 0 (enc σ) b = 0
  rw [look_eq four_pos, jtw0 two_pos, samp_move (ocan_lt _) hk ((charge_edge hb h).trans c), trial] <;>
    simp only [bseam.eqn _ _ _ _ hb, show k / 2 < 4 by omega, Nat.reduceLT, bit_eq] <;> split_ifs <;>
    rcases b.mod_two_eq_zero_or_one with e | e <;> simp [e]

def domw (σ : Conf 3) : ℝ := (∑ x ∈ range 262144, if orep 0 (oix 0 1 x) = enc σ / 262144 then 1 else 0) *
  twice (oix 0 1 (enc σ / 262144)) (oix 0 0 (enc σ % 262144))

lemma twice_zero : twice i j = 0 ↔ i < j := by rw [twice.eqn]; /-> ⊢ min 2 (i + 1 - j) = 0 ↔ i < j -/ omega

lemma sumsq_eq (ht : t < 2) (hk : k < 8) : sumsq (8 * t + k) = ∑ σ, domw σ * tvec t k σ ^ 2 := by
  trans ∑ i ∈ range (jend 0), weight i * (tsize t i k : ℝ) ^ 2
  --> ⊢ sumsq (8 * t + k) = ∑ i ∈ range (jend 0), ↑(weight i) * ↑(tsize t i k) ^ 2
  · have this (F : ℕ → ℝ) (n m) : ∑ i ∈ range m, ∑ l ∈ range (min 32 (n - 32 * i)), F (32 * i + l) = ∑ i ∈ range (min n (32 * m)), F i := by
      induction m with
      --> ⊢ ∑ i ∈ range 0, ∑ l ∈ range (min 32 (n - 32 * i)), F (32 * i + l) = ∑ i ∈ range (min n (32 * 0)), F i
      | zero => simp
      | succ m ih => 
        --> ih : ∑ i ∈ range m, ∑ l ∈ range (min 32 (n - 32 * i)), F (32 * i + l) = ∑ i ∈ range (min n (32 * m)), F i
        --> ⊢ ∑ i ∈ range (m + 1), … = ∑ i ∈ range (min n (32 * (m + 1))), F i
        rw [sum_range_succ, ih, show min n (32 * (m + 1)) = min n (32 * m) + min 32 (n - 32 * m) by omega, sum_range_add]
        --> ⊢ ∑ i ∈ range (min n (32 * m)), F i + ∑ l ∈ range (min 32 (n - 32 * m)), F (32 * m + l) = ∑ x ∈ range (min n (32 * m)), F x + ∑ x ∈ range (min 32 (n - 32 * m)), F (min n (32 * m) + x)
        congr! 3 with l hl; /-> l : ℕ;  hl : l < min 32 (n - 32 * m)  ⊢ 32 * m + l = min n (32 * m) + l -/ omega
    simp only [sumsq.eqn, chunksq.eqn _ _ (by omega : 8 * t + k < 16), squares.eqn, show (8 * t + k) / 8 = t by omega, show (8 * t + k) % 8 = k by omega]
    --> ⊢ (∑ i ∈ range (jend 0 / 32 + 1), if large i = 0 then ↑(∑ l ∈ range (min 32 (jend 0 - 32 * i)), weight (32 * i + l) * tsize t (32 * i + l) k * tsize t (32 * i + l) k) else ∑ i_1 ∈ range (min 32 (jend 0 - 32 * i)), ↑(weight (32 * i + i_1)) * ↑(tsize t (32 * i + i_1) k) ^ 2) = …
    push_cast [mul_assoc, ← sq, ite_self]
    --> ⊢ ∑ i ∈ range (jend 0 / 32 + 1), … = …
    rw [this fun i => weight i * (tsize t i k : ℝ) ^ 2, min_eq_left (by omega)]
  --> ⊢ ∑ i ∈ range (jend 0), ↑(weight i) * ↑(tsize t i k) ^ 2 = ∑ σ, domw σ * tvec t k σ ^ 2
  have A (x hx) := (O.can 0 four_pos 1 (by simp) x hx).1
  --> A : ∀ x < 262144, oix 0 1 x < nrep 0
  have R := O.rep 0 four_pos
  --> R : ∀ a < nrep 0, oix 0 1 (orep 0 a) = a
  have C {σ : Conf 3} (h : InDom 0 (enc σ) ∧ charge σ = 0) := ((dom_cover four_pos ((jtw0 two_pos).symm ▸ h.1)).resolve_right (by simp [charge_iff, h])).2
  --> C : ∀ {σ : Conf 3}, InDom 0 (enc σ) ∧ charge σ = 0 → idx 0 (enc σ) < jend 0 ∧ entry (idx 0 (enc σ)) = enc σ * 4 + 0
  classical
  symm; rw [← sum_filter_of_ne (p := fun σ => InDom 0 (enc σ) ∧ charge σ = 0)]
  --> ⊢ ∑ x with InDom 0 (enc x) ∧ charge x = 0, domw x * tvec t k x ^ 2 = …
  · refine sum_of_injOn (idx 0 <| enc ·) (fun σ h τ k e => enc_inj ?_) (fun σ h => mem_range.2 (C (mem_filter.1 h).2).1) (fun i _ h => ?_) fun σ h => ?_
    --> hk : k✝ < 8;  σ : Conf 3;  h : σ ∈ ↑{x | InDom 0 (enc x) ∧ charge x = 0};  τ : Conf 3
    --> k : τ ∈ ↑{x | InDom 0 (enc x) ∧ charge x = 0}
    --> e : (fun x => idx 0 (enc x)) σ = (fun x => idx 0 (enc x)) τ  ⊢ enc σ = enc τ
    · have := (C (mem_filter.1 h).2).2; have := (C (mem_filter.1 k).2).2; clear A R C; /-> this✝ : entry (idx 0 (enc σ)) = enc σ * 4 + 0;  this : entry (idx 0 (enc τ)) = enc τ * 4 + 0 -/ grind only
    --> i : ℕ;  x✝ : i ∈ range (jend 0)
    --> h : i ∉ (fun x => idx 0 (enc x)) '' ↑{x | InDom 0 (enc x) ∧ charge x = 0}
    --> ⊢ ↑(weight i) * ↑(tsize t i k) ^ 2 = 0
    · by_contra n
      --> n : ¬↑(weight i) * ↑(tsize t i k) ^ 2 = 0  ⊢ False
      simp [weight.eqn, placed.eqn, twice_zero, Nat.div_add_mod'] at n
      --> n : entry i / 4 / 262144 < 262144 ∧ oix 0 1 (entry i / 4 / 262144) < nrep 0 ∧ orep 0 (oix 0 1 (entry i / 4 / 262144)) = entry i / 4 / 262144 ∧ lev (entry i / 4 / 262144) = lev (entry i / 4 % 262144) ∧ idx 0 (entry i / 4) = i ∧ (¬osize (oix 0 1 (entry i / 4 / 262144)) = 0 ∧ oix 0 0 (entry i / 4 % 262144) ≤ oix 0 1 (entry i / 4 / 262144)) ∧ ¬tsize t i k = 0
      generalize entry i / 4 = s at n
      --> s : ℕ
      --> n : s / 262144 < 262144 ∧ oix 0 1 (s / 262144) < nrep 0 ∧ orep 0 (oix 0 1 (s / 262144)) = s / 262144 ∧ lev (s / 262144) = lev (s % 262144) ∧ idx 0 s = i ∧ (¬osize (oix 0 1 (s / 262144)) = 0 ∧ oix 0 0 (s % 262144) ≤ oix 0 1 (s / 262144)) ∧ ¬tsize t i k = 0
      have e := enc_dec (h := 3) (s := s) (by omega)
      --> e : enc (dec 3 s) = s
      refine h ⟨dec 3 s, ?_, by simp only [e]; /-> ⊢ idx 0 s = i -/ omega⟩
      --> ⊢ dec 3 s ∈ ↑{x | InDom 0 (enc x) ∧ charge x = 0}
      rw [mem_coe, mem_filter_univ, ← charge_iff, e]
      --> ⊢ InDom 0 s ∧ lev (s / 262144) = lev (s % 262144)
      exact ⟨⟨oix 0 1 (s / 262144), by omega, s % 262144, by omega⟩, by omega⟩
    --> σ : Conf 3;  h : σ ∈ {x | InDom 0 (enc x) ∧ charge x = 0}
    --> ⊢ domw σ * tvec t k σ ^ 2 = ↑(weight (idx 0 (enc σ))) * ↑(tsize t (idx 0 (enc σ)) k) ^ 2
    · rw [mem_filter_univ] at h
      --> h : InDom 0 (enc σ) ∧ charge σ = 0
      rw [tsize_eq hk h.1 h.2 (C h).2, sq_abs, weight.eqn, (C h).2, mul_add_div_lt four_pos, placed.eqn, charge_iff.2 h.2, domw]
      obtain ⟨a, ha, y, hy, -, e⟩ := h.1
      --> a : ℕ;  ha : a < nrep 0;  y : ℕ;  hy : y < 262144;  e : enc σ = orep 0 a * 262144 + y  ⊢ (long)
      have this (x) (hx : x < 262144) : orep 0 (oix 0 1 x) = orep 0 a ↔ oix 0 1 x = a := ⟨fun e => by rw [← R _ (A x hx), e, R a ha], (· ▸ rfl)⟩
      simp +contextual [e, mul_add_div_lt hy, R a ha, ha, Nat.mod_eq_of_lt hy, show orep 0 a < 262144 by have := enc_lt3 σ; omega, osize.eqn, this, -sum_boole]
  --> ⊢ ∀ x ∈ univ, domw x * tvec t k x ^ 2 ≠ 0 → InDom 0 (enc x) ∧ charge x = 0
  intro σ _ n
  --> σ : Conf 3;  a✝ : σ ∈ univ;  n : domw σ * tvec t k σ ^ 2 ≠ 0  ⊢ InDom 0 (enc σ) ∧ charge σ = 0
  simp [domw, twice_zero] at n
  --> n : ((∃ x < 262144, orep 0 (oix 0 1 x) = enc σ / 262144) ∧ oix 0 0 (enc σ % 262144) ≤ oix 0 1 (enc σ / 262144)) ∧ ¬tvec t k σ = 0
  obtain ⟨⟨⟨x, hx, e⟩, l⟩, n⟩ := id n
  --> n : ¬tvec t k σ = 0;  l : oix 0 0 (enc σ % 262144) ≤ oix 0 1 (enc σ / 262144);  x : ℕ
  --> hx : x < 262144;  e : orep 0 (oix 0 1 x) = enc σ / 262144
  rw [← e, R _ (A x hx)] at l
  --> l : oix 0 0 (enc σ % 262144) ≤ oix 0 1 x
  refine ⟨⟨_, A x hx, enc σ % 262144, by omega⟩, by_contra fun c => n ?_⟩
  --> c : ¬charge σ = 0  ⊢ tvec t k σ = 0
  have this {σ} (c : charge σ ≠ 0) : trial k σ = 0 := by simp [pull_apply, trial, amp0, charge_gact, ocan_lt, c]
  rw [tvec]; split_ifs; /-> h✝ : t = 0  ⊢ trial k σ = 0 -/ · exact this c
  --> h✝ : ¬t = 0  ⊢ (40 • (Kh g0 3 0 (k / 2) *ᵥ trial k - 37.6 • trial k)) σ = 0
  rw [Pi.smul_apply, Pi.sub_apply, Kh_mulVec four_pos (by omega), bsum_congr (F' := 0) fun b hb h => by simp [this c, this (charge_edge hb h ▸ c)]]
  --> ⊢ 40 • (bsum 0 σ 0 - (37.6 • trial k) σ) = 0
  simp [bsum, this c]

theorem temple_six (hk : k < 8) : (sector 3 0 k 0).Count 1 (theta 1 0 / 10240) → (sector 3 0 k 0).Count 0 (37.6 + radius k) := by
  obtain ⟨a, b, c⟩ := T.temple k hk
  --> a : 0 < radius k;  b : ↑(theta 1 0) / 10240 ≤ 37.6 - radius k
  --> c : symsq 1 k < (40 * radius k) ^ 2 * symsq 0 k
  have this (t) (ht : t < 2) : symsq t k = tvec t k ⬝ᵥ tvec t k + tvec t (ktw 1 k) ⬝ᵥ tvec t (ktw 1 k) := by
    rw [symsq.eqn, ← ktw, sumsq_eq ht hk, sumsq_eq ht (ktw_lt hk)]
    --> ⊢ ∑ σ, domw σ * tvec t k σ ^ 2 + ∑ σ, domw σ * tvec t (ktw 1 k) σ ^ 2 = …
    simp only [dotProduct, ← sq, ← sum_add_distrib, ← mul_add, domw, mul_assoc]
    --> ⊢ ∑ x, (∑ x_1 ∈ range 262144, if orep 0 (oix 0 1 x_1) = enc x / 262144 then 1 else 0) * (↑(twice (oix 0 1 (enc x / 262144)) (oix 0 0 (enc x % 262144))) * (tvec t k x ^ 2 + tvec t (ktw 1 k) x ^ 2)) = ∑ x, (tvec t k x ^ 2 + tvec t (ktw 1 k) x ^ 2)
    refine (sum_dom fun g hg σ => ?_).symm
    --> g : ℕ;  hg : g < 576;  σ : Conf 3
    --> ⊢ tvec t k (gact 0 g σ) ^ 2 + tvec t (ktw 1 k) (gact 0 g σ) ^ 2 = tvec t k σ ^ 2 + tvec t (ktw 1 k) σ ^ 2
    rw [← tvec_gact (σ := σ) hg hk, ← tvec_gact (σ := σ) hg (ktw_lt hk), ktw_sum hk (tvec t · _ ^ 2)]
  obtain ⟨l, hl, l8, h⟩ : ∃ l ∈ [k, ktw 1 k], l < 8 ∧ tvec 1 l ⬝ᵥ tvec 1 l < (40 * radius k) ^ 2 * (tvec 0 l ⬝ᵥ tvec 0 l) := by
    by_contra! h; rw [this 0 two_pos, this 1 one_lt_two] at c; /-> c : tvec 1 k ⬝ᵥ tvec 1 k + tvec 1 (ktw 1 k) ⬝ᵥ tvec 1 (ktw 1 k) < (40 * radius k) ^ 2 * (tvec 0 k ⬝ᵥ tvec 0 k + tvec 0 (ktw 1 k) ⬝ᵥ tvec 0 (ktw 1 k));  h : ∀ l ∈ [k, ktw 1 k], l < 8 → (40 * radius k) ^ 2 * tvec 0 l ⬝ᵥ tvec 0 l ≤ tvec 1 l ⬝ᵥ tvec 1 l  ⊢ False -/ linarith [h k (by simp) hk, h (ktw 1 k) (by simp) (ktw_lt hk)]
  simp only [tvec, ↓reduceIte, one_ne_zero, dotProduct_smul, smul_dotProduct, smul_eq_mul] at h
  --> h : 40 * (40 * (Kh g0 3 0 (l / 2) *ᵥ trial l - 37.6 • trial l) ⬝ᵥ (Kh g0 3 0 (l / 2) *ᵥ trial l - 37.6 • trial l)) < (40 * radius k) ^ 2 * trial l ⬝ᵥ trial l
  have this (C : (sector 3 0 l 0).Count 1 _) : (sector 3 0 l 0).Count 0 _ :=
    Spec.temple _ (trial_mem l8) a.le (by linarith only [h]) (K := Kh g0 3 0 (l / 2)) (c := 37.6) fun i hi => (C i hi).trans b
  --> this : (sector 3 0 l 0).Count 1 (↑(theta 1 0) / 10240) → (sector 3 0 l 0).Count 0 (37.6 + radius k)
  rcases List.mem_pair.1 hl with rfl | rfl
  --> hk : l < 8;  a : 0 < radius l;  b : ↑(theta 1 0) / 10240 ≤ 37.6 - radius l
  --> c : symsq 1 l < (40 * radius l) ^ 2 * symsq 0 l
  --> this✝ : ∀ t < 2, symsq t l = tvec t l ⬝ᵥ tvec t l + tvec t (ktw 1 l) ⬝ᵥ tvec t (ktw 1 l)
  --> hl : l ∈ [l, ktw 1 l];  h : … < (40 * radius l) ^ 2 * trial l ⬝ᵥ trial l
  --> this : (sector 3 0 l 0).Count 1 (↑(theta 1 0) / 10240) → (sector 3 0 l 0).Count 0 (37.6 + radius l)
  --> ⊢ (sector 3 0 l 0).Count 1 (↑(theta 1 0) / 10240) → (sector 3 0 l 0).Count 0 (37.6 + radius l)
  exacts [this, by rwa [count_swap hk, count_swap hk] at this]

end Neel

end
end

section -- Base.Bar

/-! The gaps of the 6 × 6 torus: Barta's inequality outside a core, and a Schur complement on it. -/
noncomputable section
open Matrix Finset Numerics
namespace Neel
open scoped Lt
variable [G : N.Geo] [O : N.Orb] [L : N.List] [S : N.Same] [B : N.Bar] {i j b f g k s t w u p : ℕ} {σ : Conf 3}

def nfl (f : ℕ) (σ : Conf 3) : ℕ := #{b ∈ range 72 | brk 3 f (enc σ) b = 0}

lemma nfl_gact (hf : f < 4) (hg : g < ngrp 3 f) : nfl f (gact f g σ) = nfl f σ := by simpa [bsum, nfl] using bsum_gact (σ := σ) hf hg 1

lemma nfl_edge (f σ) (hb : b < 72) : nfl f (σ + edge 3 b) + 6 = nfl f σ + 2 * ∑ k ∈ range 6, brk 3 f (enc σ) (adj b k) := by
  have : nfl f (σ + edge 3 b) + ∑ c ∈ range 72, touch b c = nfl f σ + 2 * ∑ c ∈ range 72, touch b c * brk 3 f (enc σ) c := by
    simp only [nfl, card_filter, Finset.mul_sum, ← sum_add_distrib]
    --> ⊢ ∑ x ∈ range 72, ((if brk 3 f (enc (σ + edge 3 b)) x = 0 then 1 else 0) + touch b x) = ∑ x ∈ range 72, ((if brk 3 f (enc σ) x = 0 then 1 else 0) + 2 * (touch b x * brk 3 f (enc σ) x))
    refine sum_lt_congr fun c hc => ?_
    --> c : ℕ;  hc : c < 72
    --> ⊢ (if brk 3 f (enc (σ + edge 3 b)) c = 0 then 1 else 0) + touch b c = (if brk 3 f (enc σ) c = 0 then 1 else 0) + 2 * (touch b c * brk 3 f (enc σ) c)
    have := enc_edge (h := 3) hb 0
    --> this : flp 3 (enc 0) b = enc (0 + edge 3 b)
    rw [show enc 0 = 0 by simp [enc], zero_add] at this
    --> this : flp 3 0 b = enc (edge 3 b)
    simp only [touch.eqn, this, brk_enc (h := 3) hc, dotProduct_add, show bseam 3 0 c = 0 by simp [bseam.eqn, hc, bit_eq]]
    --> ⊢ (if ZMod.val (edge 3 c ⬝ᵥ σ + edge 3 c ⬝ᵥ edge 3 b + ↑(bseam 3 f c)) = 0 then 1 else 0) + ZMod.val (edge 3 c ⬝ᵥ edge 3 b + ↑0) = (if ZMod.val (edge 3 c ⬝ᵥ σ + ↑(bseam 3 f c)) = 0 then 1 else 0) + 2 * (ZMod.val (edge 3 c ⬝ᵥ edge 3 b + ↑0) * ZMod.val (edge 3 c ⬝ᵥ σ + ↑(bseam 3 f c)))
    generalize _ ⬝ᵥ σ = x, _ ⬝ᵥ edge 3 b = y, (bseam 3 f c : Z2) = z
    --> x y z : Z2
    --> ⊢ (if ZMod.val (x + y + z) = 0 then 1 else 0) + ZMod.val (y + ↑0) = (if ZMod.val (x + z) = 0 then 1 else 0) + 2 * (ZMod.val (y + ↑0) * ZMod.val (x + z))
    revert x y z; /-> ⊢ ∀ (x y z : Z2), … -/ decide
  have l (k) (hk : k < 6) : adj b k < 72 := by rw [adj.eqn _ _ hk]; /-> ⊢ (∑ c ∈ range 72, if ∑ d ∈ range c, touch b d = k then c * touch b c else 0) % 72 < 72 -/ omega
  simp +contextual only [L.adj b hb, Finset.sum_mul, sum_comm (s := range 72), ite_mul, zero_mul, one_mul, sum_ite_eq, mem_range, l, if_true] at this
  --> this : nfl f (σ + edge 3 b) + ∑ i ∈ range 6, 1 = nfl f σ + 2 * ∑ i ∈ range 6, brk 3 f (enc σ) (adj b i)
  simpa using this

lemma dflt_eq (hb : b < 72) : rho ((nfl f (σ + edge 3 b) + 6 - nfl f σ) / 2) = dflt f (enc σ) b := by
  simp [dflt.eqn, brk3.eqn, nfl_edge f σ hb]

lemma score_eq (hj : j < 4) (j0 : j ≠ 0) {a y} (ha : a < nrep (jtw j)) (hy : y < 262144) :
    score j a y = ∑ b ∈ range 72, wterm (jtw j) (orep (jtw j) a * 262144 + y) b := by
  have a0 : a < 2048 := by rw [nrep.eqn] at ha; /-> ha : a < min (ocnt (jtw j) 262144) 2048 -/ omega
  have w0 (r) : win y r < 512 := by rw [win.eqn]; /-> ⊢ (y * 262145 / if r = 0 then 1 else if r = 1 then 8 else if r = 2 then 64 else if r = 3 then 512 else if r = 4 then 4096 else 32768) % 512 < 512 -/ omega
  have b0 (b) : bwin b < 6 := by rw [bwin.eqn]; /-> ⊢ (max (b / 2) (btgt 3 b) / 3 + 5) % 6 < 6 -/ omega
  simp +contextual only [score.eqn, Nat.mod_eq_of_lt, hj, a0, hy, wtab.eqn, w0, Nat.sub_one_add_one j0, ha, if_true, sum_comm (s := range 6), sum_ite_eq, mem_range, b0]
  --> ⊢ ∑ i ∈ range 72, wterm (jtw j) (orep (jtw j) a * 262144 + unwin (win y (bwin i)) (bwin i)) i = …
  generalize orep _ a = x
  --> x : ℕ
  --> ⊢ ∑ i ∈ range 72, wterm (jtw j) (x * 262144 + unwin (win y (bwin i)) (bwin i)) i = ∑ b ∈ range 72, wterm (jtw j) (x * 262144 + y) b
  refine sum_lt_congr fun b hb => ?_
  --> b : ℕ;  hb : b < 72
  --> ⊢ wterm (jtw j) (x * 262144 + unwin (win y (bwin b)) (bwin b)) b = wterm (jtw j) (x * 262144 + y) b
  have this (i) (hi : i < 36) (h : seen (bwin b) i ≠ 0) : bit (x * 262144 + unwin (win y (bwin b)) (bwin b)) i = bit (x * 262144 + y) i := by
    have e {y} (hy : y < 2 ^ 18) : bit (x * 262144 + y) i = if i < 18 then bit y i else bit x (i - 18) := by
      simpa [bit_eq, ← Nat.toNat_testBit, mul_comm, apply_ite Bool.toNat] using congrArg Bool.toNat (Nat.testBit_two_pow_mul_add x hy i)
    rw [e hy, e (by rw [unwin.eqn]; /-> ⊢ win y (bwin b) * pw (3 * bwin b) % 262143 < 2 ^ 18 -/ omega)]
    --> ⊢ (if i < 18 then bit (unwin (win y (bwin b)) (bwin b)) i else bit x (i - 18)) = if i < 18 then bit y i else bit x (i - 18)
    simp +contextual [fun l => (L.win y hy _ (b0 b) i l).resolve_left h]
  have e (c) (hc : c < 72) (h : seen (bwin b) (c / 2) * seen (bwin b) (btgt 3 c) ≠ 0) :
      brk 3 (jtw j) (x * 262144 + unwin (win y (bwin b)) (bwin b)) c = brk 3 (jtw j) (x * 262144 + y) c := by
    rw [brk.eqn, brk.eqn, this _ (by omega) (left_ne_zero_of_mul h), this _ (btgt_lt hc) (right_ne_zero_of_mul h)]
  simp only [wterm.eqn, dflt.eqn, brk3.eqn, e b hb (L.seen b hb).1,
    sum_lt_congr fun k hk => e _ (by rw [adj.eqn _ _ hk]; omega) ((L.seen b hb).2 k hk)]

lemma phi_gact (hj : j < 4) (j0 : j ≠ 0) (hg : g < ngrp 3 (jtw j)) (D : InDom (jtw j) (enc σ)) (D' : InDom (jtw j) (enc (gact (jtw j) g σ))) :
    phi (idx j (enc σ)) = phi (idx j (enc (gact (jtw j) g σ))) := by
  rcases eq_or_ne g 0 with rfl | n
  --> hg : 0 < ngrp 3 (jtw j);  D' : InDom (jtw j) (enc (gact (jtw j) 0 σ))
  --> ⊢ phi (idx j (enc σ)) = phi (idx j (enc (gact (jtw j) 0 σ)))
  · simp [gact_one (k := 0) two_pos (jtw_ok hj).1 (by omega) σ]
  --> n : g ≠ 0
  have := differ_eq hj hg n D D'
  --> this : differ j g (enc σ) = 0
  simp only [differ.eqn, if_pos j0, ndist.eqn, move_eq (ngrp_lt hg)] at this; /-> this : max (phi (idx j (enc σ))) (phi (idx j (enc (gact (jtw j) g σ)))) - min (phi (idx j (enc σ))) (phi (idx j (enc (gact (jtw j) g σ)))) = 0 -/ omega

lemma phi_index (hj : j < 4) (j0 : j ≠ 0) (hg : g < ngrp 3 (jtw j)) : phi (index j (gact (jtw j) g σ)) = phi (index j σ) := by
  have D := canon_dom (jtw_ok hj)
  --> D : ∀ (σ : Conf 3), ocan (jtw j) (enc σ) < ngrp 3 (jtw j) ∧ InDom (jtw j) (enc (canon (jtw j) σ))
  simpa [pull_apply, gsg_zero (ngrp_lt hg), gsg_zero (ngrp_lt (D _).1), index, canon] using
    pull_canon (σ := σ) (V := fun _ σ => phi (idx j (enc σ))) (jtw_ok hj) hg (.inl rfl) fun e he _ h => by
      --> e : ℕ;  he : e < ngrp 3 (jtw j);  x✝ : e ≠ 0
      --> h : InDom (jtw j) (enc (gact (jtw j) e (canon (jtw j) σ)))
      --> ⊢ ↑(phi (idx j (enc (canon (jtw j) σ)))) = pull (jtw j) e (fun x σ => ↑(phi (idx j (enc σ)))) (ktw (gtr 3 (ocan (jtw j) (enc σ))) 0) (canon (jtw j) σ)
      simp [pull_apply, gsg_zero (ngrp_lt he), phi_gact hj j0 he (D σ).2 h]

lemma phi_zero : phi i = 0 ↔ i < 2 := by simp [phi.eqn]

def ratio (j : ℕ) (σ τ : Conf 3) : ℝ :=
  (if phi (index j σ) = 0 ∨ phi (index j τ) = 0 then (rho ((nfl (jtw j) τ + 6 - nfl (jtw j) σ) / 2) : ℝ) else 3328 * phi (index j τ) / phi (index j σ)) / 10240

def eloc (j : ℕ) (σ : Conf 3) := bsum (jtw j) σ fun b => 1 / 2 + ratio j σ (σ + edge 3 b)

lemma le_eloc (hj : j < 4) (hp : p < 4) (v : Vec 3) : v ⬝ᵥ Kh g0 3 (jtw j) p *ᵥ v ≤ ∑ σ, eloc j σ * v σ ^ 2 := by
  refine barta (jtw_ok hj).1 hp _ (fun _ _ => by unfold ratio; positivity) (fun σ b hb => ?_) v
  --> σ : Conf 3;  b : ℕ;  hb : b < 2 * (4 * 3 * 3)
  --> ⊢ g0 ^ 2 ≤ ratio j σ (σ + edge 3 b) * ratio j (σ + edge 3 b) σ
  have e := nfl_edge (jtw j) σ hb
  --> e : nfl (jtw j) (σ + edge 3 b) + 6 = nfl (jtw j) σ + 2 * ∑ k ∈ range 6, brk 3 (jtw j) (enc σ) (adj b k)
  generalize σ + _ = τ at *
  --> τ : Conf 3
  --> e : nfl (jtw j) τ + 6 = nfl (jtw j) σ + 2 * ∑ k ∈ range 6, brk 3 (jtw j) (enc σ) (adj b k)
  --> ⊢ g0 ^ 2 ≤ ratio j σ τ * ratio j τ σ
  simp only [ratio, or_comm]
  --> ⊢ g0 ^ 2 ≤ (if phi (index j σ) = 0 ∨ phi (index j τ) = 0 then ↑(rho ((nfl (jtw j) τ + 6 - nfl (jtw j) σ) / 2)) else 3328 * ↑(phi (index j τ)) / ↑(phi (index j σ))) / 10240 * ((if phi (index j σ) = 0 ∨ phi (index j τ) = 0 then ↑(rho ((nfl (jtw j) σ + 6 - nfl (jtw j) τ) / 2)) else 3328 * ↑(phi (index j σ)) / ↑(phi (index j τ))) / 10240)
  split_ifs with h
  --> h : phi (index j σ) = 0 ∨ phi (index j τ) = 0  ⊢ g0 ^ 2 ≤ … / 10240 * (… / 10240)
  · have this (x y) (h : 6 ≤ x + y) : 3328 ^ 2 ≤ (rho x * rho y : ℝ) := by norm_cast; simp only [rho.eqn]; /-> ⊢ 3328 ^ 2 ≤ (if x = 0 then 1002 else if x = 1 then 1466 else if x = 2 then 2165 else if x = 3 then 3328 else if x = 4 then 5116 else if x = 5 then 7555 else 11054) * if y = 0 then 1002 else if y = 1 then 1466 else if y = 2 then 2165 else if y = 3 then 3328 else if y = 4 then 5116 else if y = 5 then 7555 else 11054 -/ split_ifs <;> omega
    linarith [this ((nfl (jtw j) τ + 6 - nfl (jtw j) σ) / 2) ((nfl (jtw j) σ + 6 - nfl (jtw j) τ) / 2) (by omega)]
  --> h : ¬(phi (index j σ) = 0 ∨ phi (index j τ) = 0)  ⊢ g0 ^ 2 ≤ … / 10240 * (… / 10240)
  · obtain ⟨_, _⟩ := not_or.1 h; field_simp; /-> left✝ : ¬phi (index j σ) = 0;  right✝ : ¬phi (index j τ) = 0  ⊢ 13 ^ 2 * 10240 ^ 2 ≤ 40 ^ 2 * 3328 ^ 2 -/ norm_num

lemma eloc_dom (hj : j < 4) (j0 : j ≠ 0) (D : InDom (jtw j) (enc σ)) : letI i := idx j (enc σ)
    if phi i = 1 then j = 1 ∧ ∀ g < 576, incore (cpar σ).val (act 3 0 g (enc σ)) ≠ 0 else 0 < room i ∧ eloc j σ ≤ theta j (cpar σ).val / 10240 - room i := by
  have P : _ = phi (index j σ) := phi_gact hj j0 (canon_dom (jtw_ok hj) σ).1 D (canon_dom (jtw_ok hj) σ).2
  --> P : phi (idx j (enc σ)) = phi (index j σ)
  have C := dom_cover hj D
  --> C : idx j (enc σ) ≠ 1 ∧ idx j (enc σ) < jend j ∧ entry (idx j (enc σ)) = enc σ * 4 + j ∨ idx j (enc σ) = 1 ∧ if j = 0 then lev (enc σ / 262144) ≠ lev (enc σ % 262144) else score j (oix (jtw j) 1 (enc σ / 262144)) (enc σ % 262144) < theta j 0
  generalize idx j (enc σ) = i at *
  --> i : ℕ;  P : phi i = phi (index j σ);  C : i ≠ 1 ∧ i < jend j ∧ entry i = enc σ * 4 + j ∨ i = 1 ∧ …
  --> ⊢ if phi i = 1 then … else 0 < room i ∧ eloc j σ ≤ … - room i
  obtain ⟨i1, l, e⟩ | ⟨rfl, h⟩ := C
  --> i1 : i ≠ 1;  l : i < jend j;  e : entry i = enc σ * 4 + j
  · have w : eparity (entry i) = (cpar σ).val := by
      rw [e, eparity.eqn, mul_add_div_lt hj, ← ZMod.val_natCast, cpar, site_enum.sum, sum_range_add _ 18 18]; /-> ⊢ (↑(lev (enc σ % 262144) + lev (enc σ / 262144))).val = ZMod.val (∑ x ∈ range 18, σ (site 3 x) + ∑ x ∈ range 18, σ (site 3 (18 + x))) -/ simp [lev_enc]
    have x : entry i % 4 = j ∧ entry i / 4 = enc σ := by omega
    have h := B.bar j hj i l
    --> h : entry i % 4 ≠ j ∨ j = 0 ∨ if phi i ≠ 1 then slack i ≠ 0 else j = 1 ∧ ∀ g < 576, incore (eparity (entry i)) (act 3 0 g (entry i / 4)) ≠ 0
    simp only [x, w, j0, ne_eq, not_true, false_or, ite_not] at h
    --> h : if phi i = 1 then j = 1 ∧ ∀ g < 576, ¬incore (ZMod.val (cpar σ)) (act 3 0 g (enc σ)) = 0 else ¬slack i = 0
    split_ifs at h ⊢; /-> h✝ : phi i = 1;  h : j = 1 ∧ ∀ g < 576, ¬incore (ZMod.val (cpar σ)) (act 3 0 g (enc σ)) = 0  ⊢ j = 1 ∧ ∀ g < 576, incore (ZMod.val (cpar σ)) (act 3 0 g (enc σ)) ≠ 0 -/ · exact h
    --> h✝ : ¬phi i = 1;  h : ¬slack i = 0
    --> ⊢ 0 < room i ∧ eloc j σ ≤ ↑(theta j (ZMod.val (cpar σ))) / 10240 - room i
    have s := slack.eqn i; have d := hdiag.eqn i
    --> s : slack i = if hdiag i = 0 then 0 else hdiag i * phi i - 3328 * ∑ k ∈ range 36, (phi (steps i k % 4294967296 / 16) + phi (steps i k / 4294967296 / 16))
    --> d : hdiag i = have e := entry i; if e % 4 = 0 then 0 else theta (e % 4) (eparity e) - (5120 * nflip i + ∑ k ∈ range 36, (dterm e (2 * k) (steps i k % 4294967296 / 16) + dterm e (2 * k + 1) (steps i k / 4294967296 / 16)))
    have p0 : phi i ≠ 0 := by rintro e; /-> e : phi i = 0  ⊢ False -/ simp [e, h] at s
    have d0 : hdiag i ≠ 0 := by rintro e; /-> e : hdiag i = 0  ⊢ False -/ simp [e, h] at s
    simp only [d0, x, w, j0, if_false] at s d
    --> s : slack i = …
    --> d : hdiag i = theta j (ZMod.val (cpar σ)) - (5120 * nflip i + ∑ k ∈ range 36, (dterm (entry i) (2 * k) (steps i k % 4294967296 / 16) + dterm (entry i) (2 * k + 1) (steps i k / 4294967296 / 16)))
    have c {a b c : ℕ} (e : a = b - c) (h : a ≠ 0) : (a : ℝ) = b - c := by rw [e, Nat.cast_sub (by omega)]
    rw [room.eqn, if_neg i1]
    --> ⊢ 0 < ↑(slack i) / ↑(phi i) / 10240 ∧ eloc j σ ≤ … - ↑(slack i) / ↑(phi i) / 10240
    refine ⟨by positivity, ?_⟩
    --> ⊢ eloc j σ ≤ ↑(theta j (ZMod.val (cpar σ))) / 10240 - ↑(slack i) / ↑(phi i) / 10240
    rw [c s h]; push_cast [c d d0]
    --> ⊢ eloc j σ ≤ … - ((↑(theta j (ZMod.val (cpar σ))) - (5120 * ↑(nflip i) + ∑ i_1 ∈ range 36, (↑(dterm (entry i) (2 * i_1) (steps i i_1 % 4294967296 / 16)) + ↑(dterm (entry i) (2 * i_1 + 1) (steps i i_1 / 4294967296 / 16))))) * ↑(phi i) - 3328 * ∑ i_1 ∈ range 36, (↑(phi (steps i i_1 % 4294967296 / 16)) + ↑(phi (steps i i_1 / 4294967296 / 16)))) / ↑(phi i) / 10240
    rw [nflip_eq hj e, sum_steps hj e (fun b m => dterm (entry i) b (m / 16)) 0 (by simp [dterm.eqn]),
      sum_steps hj e (fun b m => phi (m / 16)) 0 (by simp [phi_zero]), eloc,
      bsum_congr (F' := fun b => 1 / 2 + (dterm (entry i) b (index j (σ + edge 3 b)) + 3328 * phi (index j (σ + edge 3 b)) / phi i) / 10240)]
    · simp only [look_div hj, bsum, sum_add_distrib, ← sum_div, ← Finset.mul_sum, sub_zero]; field_simp; linarith only
    --> ⊢ ∀ b < 2 * (4 * 3 * 3), brk 3 (jtw j) (enc σ) b = 0 → 1 / 2 + ratio j σ (σ + edge 3 b) = 1 / 2 + (↑(dterm (entry i) b (index j (σ + edge 3 b))) + 3328 * ↑(phi (index j (σ + edge 3 b))) / ↑(phi i)) / 10240
    · intro b hb _
      --> b : ℕ;  hb : b < 2 * (4 * 3 * 3);  a✝ : brk 3 (jtw j) (enc σ) b = 0
      have : index j (σ + edge 3 b) = 1 ↔ phi (index j (σ + edge 3 b)) = 0 := by rw [phi_zero]; have := index_lt j (σ + edge 3 b); /-> this : index j (σ + edge 3 b) ≠ 0 ∧ index j (σ + edge 3 b) < 2 ^ 28  ⊢ index j (σ + edge 3 b) = 1 ↔ index j (σ + edge 3 b) < 2 -/ omega
      simp only [ratio, ← P, p0, false_or, dflt_eq hb, dterm.eqn, x, this]
      --> ⊢ 1 / 2 + (if phi (index j (σ + edge 3 b)) = 0 then ↑(dflt (jtw j) (enc σ) b) else …) / 10240 = 1 / 2 + (↑(if phi (index j (σ + edge 3 b)) = 0 then dflt (jtw j) (enc σ) b else 0) + 3328 * ↑(phi (index j (σ + edge 3 b))) / ↑(phi i)) / 10240
      split_ifs with h <;> simp [h]
  --> h : if j = 0 then lev (enc σ / 262144) ≠ lev (enc σ % 262144) else score j (oix (jtw j) 1 (enc σ / 262144)) (enc σ % 262144) < theta j 0
  --> P : phi 1 = phi (index j σ)  ⊢ if phi 1 = 1 then … else 0 < room 1 ∧ eloc j σ ≤ … - room 1
  obtain ⟨a, ha, y, hy, -, e⟩ := D
  --> a : ℕ;  ha : a < nrep (jtw j);  y : ℕ;  hy : y < 262144;  e : enc σ = orep (jtw j) a * 262144 + y
  rw [if_neg j0, e, mul_add_div_lt hy, Nat.mul_add_mod_of_lt hy, O.rep _ (jtw_ok hj).1 a ha, score_eq hj j0 ha hy, ← e] at h
  --> h : ∑ b ∈ range 72, wterm (jtw j) (enc σ) b < theta j 0
  replace h := (Nat.cast_le (α := ℝ)).2 (h.trans_le (c := theta j (cpar σ).val) (by simp only [theta.eqn]; /-> ⊢ (394593 - if j ≠ 1 then 15360 else if True then 19660 else 14899) ≤ 394593 - if j ≠ 1 then 15360 else if ZMod.val (cpar σ) = 0 then 19660 else 14899 -/ split_ifs <;> omega))
  --> h : ↑(∑ b ∈ range 72, wterm (jtw j) (enc σ) b).succ ≤ ↑(theta j (ZMod.val (cpar σ)))
  have p := phi_zero.2 one_lt_two
  --> p : phi 1 = 0
  have : eloc j σ = (∑ b ∈ range 72, wterm (jtw j) (enc σ) b : ℝ) / 10240 := by
    rw [eloc, bsum, sum_filter, sum_div]
    --> ⊢ (∑ a ∈ range (2 * (4 * 3 * 3)), if brk 3 (jtw j) (enc σ) a = 0 then 1 / 2 + ratio j σ (σ + edge 3 a) else 0) = ∑ i ∈ range 72, ↑(wterm (jtw j) (enc σ) i) / 10240
    refine sum_lt_congr fun b hb => ?_
    --> b : ℕ;  hb : b < 2 * (4 * 3 * 3)
    --> ⊢ (if brk 3 (jtw j) (enc σ) b = 0 then 1 / 2 + ratio j σ (σ + edge 3 b) else 0) = ↑(wterm (jtw j) (enc σ) b) / 10240
    simp only [wterm.eqn, brk3.eqn]; /-> ⊢ … = ↑(if brk 3 (jtw j) (enc σ) b = 0 then 5120 + dflt (jtw j) (enc σ) b else 0) / 10240 -/ split_ifs <;> norm_num [ratio, ← P, p, dflt_eq hb, add_div]
  push_cast at h; simp [p, room.eqn]; /-> h : ∑ x ∈ range 72, ↑(wterm (jtw j) (enc σ) x) + 1 ≤ ↑(theta j (ZMod.val (cpar σ)))  ⊢ eloc j σ ≤ ↑(theta j (ZMod.val (cpar σ))) / 10240 - 10240⁻¹ -/ linarith

lemma eloc_le (hj : j < 4) (j0 : j ≠ 0) (σ : Conf 3) : if phi (index j σ) = 1 then j = 1 ∧ incore (cpar σ).val (enc σ) ≠ 0
    else 0 < room (index j σ) ∧ eloc j σ ≤ theta j (cpar σ).val / 10240 - room (index j σ) := by
  obtain ⟨hg, D⟩ := canon_dom (jtw_ok hj) σ
  --> hg : ocan (jtw j) (enc σ) < ngrp 3 (jtw j);  D : InDom (jtw j) (enc (canon (jtw j) σ))
  have hf := (jtw_ok hj).1
  --> hf : jtw j < 4
  have H := eloc_dom hj j0 D
  --> H : if phi (idx j (enc (canon (jtw j) σ))) = 1 then j = 1 ∧ ∀ g < 576, incore (ZMod.val (cpar (canon (jtw j) σ))) (act 3 0 g (enc (canon (jtw j) σ))) ≠ 0 else 0 < room (idx j (enc (canon (jtw j) σ))) ∧ eloc j (canon (jtw j) σ) ≤ ↑(theta j (ZMod.val (cpar (canon (jtw j) σ)))) / 10240 - room (idx j (enc (canon (jtw j) σ)))
  rw [← index, canon, cpar_gact (ngrp_lt hg) hf] at H
  --> H : if phi (index j σ) = 1 then j = 1 ∧ ∀ g < 576, incore (ZMod.val (cpar σ)) (act 3 0 g (enc (gact (jtw j) (ocan (jtw j) (enc σ)) σ))) ≠ 0 else 0 < room (index j σ) ∧ eloc j (gact (jtw j) (ocan (jtw j) (enc σ)) σ) ≤ ↑(theta j (ZMod.val (cpar σ))) / 10240 - room (index j σ)
  split_ifs at H ⊢
  --> h✝ : phi (index j σ) = 1
  --> H : j = 1 ∧ ∀ g < 576, incore (ZMod.val (cpar σ)) (act 3 0 g (enc (gact (jtw j) (ocan (jtw j) (enc σ)) σ))) ≠ 0
  --> ⊢ j = 1 ∧ incore (ZMod.val (cpar σ)) (enc σ) ≠ 0
  · obtain ⟨k, l, e⟩ := exists_inv hf hg σ
    --> k : ℕ;  l : k < ngrp 3 (jtw j);  e : gact (jtw j) k (gact (jtw j) (ocan (jtw j) (enc σ)) σ) = σ
    exact ⟨H.1, by simpa only [← jtw0 (j := j) (by omega), ← (gact_spec (ngrp_lt l) ..).1, e] using H.2 k (ngrp_lt l)⟩
  --> h✝ : ¬phi (index j σ) = 1
  --> H : 0 < room (index j σ) ∧ eloc j (gact (jtw j) (ocan (jtw j) (enc σ)) σ) ≤ ↑(theta j (ZMod.val (cpar σ))) / 10240 - room (index j σ)
  --> ⊢ 0 < room (index j σ) ∧ eloc j σ ≤ ↑(theta j (ZMod.val (cpar σ))) / 10240 - room (index j σ)
  refine ⟨H.1, le_of_eq_of_le (.trans (bsum_congr fun b hb _ => ?_) (bsum_gact hf hg _).symm) H.2⟩
  --> b : ℕ;  hb : b < 2 * (4 * 3 * 3);  x✝ : brk 3 (jtw j) (enc σ) b = 0
  --> ⊢ 1 / 2 + ratio j σ (σ + edge 3 b) = 1 / 2 + ratio j (gact (jtw j) (ocan (jtw j) (enc σ)) σ) (gact (jtw j) (ocan (jtw j) (enc σ)) σ + edge 3 (gbond 3 (ocan (jtw j) (enc σ)) b))
  simp only [ratio, gact_edge (ngrp_lt hg) hb, phi_index hj j0 hg, nfl_gact hf hg]

theorem wall_gap (hj : j < 4) (j2 : 2 ≤ j) (w) : (sector 3 (jtw j) 0 w).Count 0 (theta 2 0 / 10240) := Spec.count _ 0 fun v _ _ => by
  --> ⊢ v ⬝ᵥ KK (sz 3) (sz 3) g0 ↑(jtw j) ↑(jtw j / 2) ↑(0 / 2) ↑(0 / 2 / 2) *ᵥ v ≤ ↑(theta 2 0) / 10240 * v ⬝ᵥ v
  grw [le_eloc hj (by omega), dotProduct, Finset.mul_sum]
  --> ⊢ ∑ σ, eloc j σ * v σ ^ 2 ≤ ∑ i, ↑(theta 2 0) / 10240 * (v i * v i)
  refine sum_le_sum fun σ _ => ?_
  --> σ : Conf 3;  x✝ : σ ∈ univ  ⊢ eloc j σ * v σ ^ 2 ≤ ↑(theta 2 0) / 10240 * (v σ * v σ)
  have := eloc_le hj (by omega) σ
  --> this : if phi (index j σ) = 1 then j = 1 ∧ incore (ZMod.val (cpar σ)) (enc σ) ≠ 0 else 0 < room (index j σ) ∧ eloc j σ ≤ ↑(theta j (ZMod.val (cpar σ))) / 10240 - room (index j σ)
  split_ifs at this; /-> h✝ : phi (index j σ) = 1;  this : j = 1 ∧ incore (ZMod.val (cpar σ)) (enc σ) ≠ 0 -/ · omega
  --> h✝ : ¬phi (index j σ) = 1
  --> this : 0 < room (index j σ) ∧ eloc j σ ≤ ↑(theta j (ZMod.val (cpar σ))) / 10240 - room (index j σ)
  grw [this.2, ← this.1]; /-> ⊢ (↑(theta j (ZMod.val (cpar σ))) / 10240 - 0) * v σ ^ 2 ≤ ↑(theta 2 0) / 10240 * (v σ * v σ) -/ simp [theta.eqn, sq, show j ≠ 1 by omega]

def cconf (w u i : ℕ) := dec 3 (core (cix w u i))

section
variable (hw : w < 2) (hu : u < 2) (hi : i < ncore w)
include hw hu hi

lemma enc_cconf : enc (cconf w u i) = core (cix w u i) := enc_dec (by have := (B.core w hw u hu i hi).1; /-> this : core (cix w 1 i) + core (cix w 0 i) + 1 = 68719476736  ⊢ core (cix w u i) < 2 ^ (4 * 3 * 3) -/ interval_cases u <;> omega)

omit hw hu hi in
lemma core_row {n} (e : enc σ = core n) (hp : p < 4) (F : ℕ → ℝ) : (Kh g0 3 0 p *ᵥ (F <| enc ·)) σ = ∑ b ∈ range (72 + 1), coef p n b * F (cnext n b) := by
  have h (n : ℕ) : (-1) ^ n = sg n := by induction n <;> simp [pow_succ, sg_add, *]
  rw [Kh_mulVec four_pos hp, sum_range_succ_comm, bsum, sum_add_distrib]
  --> ⊢ ∑ x ∈ range (2 * (4 * 3 * 3)) with brk 3 0 (enc σ) x = 0, F (enc σ) / 2 + ∑ x ∈ range (2 * (4 * 3 * 3)) with brk 3 0 (enc σ) x = 0, g0 * sg ↑(bseam 3 p x) * F (enc (σ + edge 3 x)) = coef p n 72 * F (cnext n 72) + ∑ x ∈ range 72, coef p n x * F (cnext n x)
  refine congrArg₂ (· + ·) ?_ ?_
  --> ⊢ ∑ x ∈ range (2 * (4 * 3 * 3)) with brk 3 0 (enc σ) x = 0, F (enc σ) / 2 = coef p n 72 * F (cnext n 72)
  · rw [coef.eqn, cnext.eqn _ _ (by omega), if_pos rfl, if_pos rfl, sum_boole, sum_const, nsmul_eq_mul, e, Nat.cast_id]; /-> ⊢ ↑(#({b ∈ range (2 * (4 * 3 * 3)) | brk 3 0 (core n) b = 0})) * (F (core n) / 2) = ↑(#({x ∈ range 72 | brk 3 0 (core n) x = 0})) / 2 * F (core n) -/ ring_nf
  --> ⊢ ∑ x ∈ range (2 * (4 * 3 * 3)) with brk 3 0 (enc σ) x = 0, g0 * sg ↑(bseam 3 p x) * F (enc (σ + edge 3 x)) = ∑ x ∈ range 72, coef p n x * F (cnext n x)
  refine (sum_filter ..).trans (sum_lt_congr fun b (hb : b < 72) => ?_)
  --> b : ℕ;  hb : b < 72
  --> ⊢ (if brk 3 0 (enc σ) b = 0 then g0 * sg ↑(bseam 3 p b) * F (enc (σ + edge 3 b)) else 0) = coef p n b * F (cnext n b)
  norm_num [coef.eqn, cnext.eqn _ b (by omega), ← e, hb.ne, enc_edge (h := 3) hb, h]

def kent (p n s : ℕ) : ℝ := if hit n s = 0 then 0 else coef p n (cbond n s)

lemma core_col (hp : p < 4) : Kh g0 3 0 p *ᵥ Pi.single (cconf w u i) 1 = (kent p (cix w u i) <| enc ·) := funext fun σ => by
  --> ⊢ (Kh g0 3 0 p *ᵥ Pi.single (cconf w u i) 1) σ = kent p (cix w u i) (enc σ)
  rw [← dotProduct_single_one (_ *ᵥ _), KK_symm.dot, single_one_dotProduct,
    show Pi.single σ 1 = fun τ => if enc τ = enc σ then (1 : ℝ) else 0 by ext; /-> ⊢ Pi.single σ 1 x✝ = if enc x✝ = enc σ then 1 else 0 -/ simp [Pi.single_apply, enc_inj.eq_iff],
    core_row (enc_cconf hw hu hi) hp (if · = enc σ then 1 else 0), sum_eq_single_of_mem (cbond (cix w u i) (enc σ))]
  --> ⊢ (coef p (cix w u i) (cbond (cix w u i) (enc σ)) * if cnext (cix w u i) (cbond (cix w u i) (enc σ)) = enc σ then 1 else 0) = kent p (cix w u i) (enc σ)
  · simp [kent, hit.eqn]
  --> ⊢ cbond (cix w u i) (enc σ) ∈ range (72 + 1)
  · rw [mem_range, cbond.eqn, bondof.eqn]; /-> ⊢ (72 - ∑ b ∈ range 72, if flp 3 0 b % 1339 = (enc σ + 1338 * core (cix w u i)) % 1339 ∨ (flp 3 0 b + (enc σ + 1338 * core (cix w u i)) % 1339) % 1339 = 0 then 72 - b else 0) < 72 + 1 -/ omega
  --> ⊢ ∀ b ∈ range (72 + 1), b ≠ cbond (cix w u i) (enc σ) → (coef p (cix w u i) b * if cnext (cix w u i) b = enc σ then 1 else 0) = 0
  intro b hb n
  --> b : ℕ;  hb : b ∈ range (72 + 1);  n : b ≠ cbond (cix w u i) (enc σ)
  rcases B.hash w hw u hu i hi b (mem_range.1 hb) with h | h
  --> h : b ≠ 72 ∧ brk 3 0 (core (cix w u i)) b ≠ 0
  · simp [coef.eqn, h]
  --> h : cbond (cix w u i) (cnext (cix w u i) b) = b
  · rw [if_neg (by grind only), mul_zero]
end

def qform (K : Op (sz 3) (sz 3)) (I x y : Vec 3) := x ⬝ᵥ K *ᵥ y + K *ᵥ x ⬝ᵥ (I * K *ᵥ y)

lemma schur_eq (hw : w < 2) (hp : p < 4) (hu : u < 2) (hi : i < ncore w) (ht : t < 2) (hj : j < ncore w) (d) : schur p d (cix w u i) (cix w t j) =
    qform (Kh g0 3 0 p) (recip d <| index 1 ·) (Pi.single (cconf w u i) 1) (Pi.single (cconf w t j) 1) := by
  rw [qform, KK_symm.dot, core_col hw ht hj hp, single_one_dotProduct, single_one_dotProduct, schur.eqn,
    ite_eq_right_iff.2 (by simp +contextual [hits.eqn])]
  --> ⊢ (∑ b ∈ range 73, if hit (cix w t j) (cnext (cix w u i) b) = 0 then 0 else (coef p (cix w u i) b * recip d (cindex (cix w u i) b) + ↑(b / 72)) * coef p (cix w t j) (cbond (cix w t j) (cnext (cix w u i) b))) = kent p (cix w t j) (enc (cconf w u i)) + (KK (sz 3) (sz 3) g0 ↑0 ↑(0 / 2) ↑p ↑(p / 2) *ᵥ ((fun x => recip d (index 1 x)) * fun x => kent p (cix w t j) (enc x))) (cconf w u i)
  simp only [← look_div (j := 1) (by omega) _ 0, Pi.mul_def]
  --> ⊢ … = … + (… *ᵥ fun i => recip d (look 1 (enc i) 0 / 16) * kent p (cix w t j) (enc i)) (cconf w u i)
  rw [core_row (enc_cconf hw hu hi) hp fun s => recip d (look 1 s 0 / 16) * kent p _ s]
  --> ⊢ … = … + ∑ b ∈ range (72 + 1), coef p (cix w u i) b * (recip d (look 1 (cnext (cix w u i) b) 0 / 16) * kent p (cix w t j) (cnext (cix w u i) b))
  simp +contextual only [cindex.eqn]
  --> ⊢ (∑ i_1 ∈ range 73, if hit (cix w t j) (cnext (cix w u i) i_1) = 0 then 0 else (coef p (cix w u i) i_1 * recip d (look 1 (cnext (cix w u i) i_1) 0 / 16) + ↑(i_1 / 72)) * coef p (cix w t j) (cbond (cix w t j) (cnext (cix w u i) i_1))) = …
  simp only [sum_range_succ_comm _ 72, ← add_assoc]
  --> ⊢ ((if hit (cix w t j) (cnext (cix w u i) 72) = 0 then 0 else (coef p (cix w u i) 72 * recip d (look 1 (cnext (cix w u i) 72) 0 / 16) + ↑(72 / 72)) * coef p (cix w t j) (cbond (cix w t j) (cnext (cix w u i) 72))) + ∑ i_1 ∈ range 72, …) = … + coef p (cix w u i) 72 * (recip d (look 1 (cnext (cix w u i) 72) 0 / 16) * kent p (cix w t j) (cnext (cix w u i) 72)) + ∑ b ∈ range 72, …
  congr 1 <;> simp +contextual [kent, Nat.div_eq_of_lt, cnext.eqn _ 72, enc_cconf hw hu hi, mul_assoc]
  split_ifs <;> ring

lemma schur_symm (hw : w < 2) (hp : p < 4) (hu : u < 2) (hi : i < ncore w) (ht : t < 2) (hj : j < ncore w) (d) :
    schur p d (cix w u i) (cix w t j) = schur p d (cix w t j) (cix w u i) := by
  rw [schur_eq hw hp hu hi ht hj, schur_eq hw hp ht hj hu hi, qform, qform, dot_diag, dotProduct_comm, KK_symm.dot]

theorem core_gap (hw : w < 2) (hk : k < 8) {r d} (hd : 0 ≤ d) (P : psd (ncore w) (form w (k / 2) r d)) :
    (sector 3 0 k w).Count r (theta 1 w / 10240 + d) := by
  refine Spec.count _ (fun l => ∑ i ∈ range (ncore w), Pi.single (cconf w 0 i) (deflate (4 * w + k / 2 + l) i)) fun v hv H => ?_
  --> v : Cfg (Site (sz 3) (sz 3)) → ℝ;  hv : v ∈ fix (proj cfl cpar ↑k ↑w)
  --> H : ∀ l < r, (∑ i ∈ range (ncore w), Pi.single (cconf w 0 i) (deflate (4 * w + k / 2 + l) i)) ⬝ᵥ v = 0
  --> ⊢ v ⬝ᵥ KK (sz 3) (sz 3) g0 ↑0 ↑(0 / 2) ↑(k / 2) ↑(k / 2 / 2) *ᵥ v ≤ (↑(theta 1 w) / 10240 + d) * v ⬝ᵥ v
  obtain ⟨v0, v1⟩ := (site_tw 3 3).mem.1 hv
  --> v0 : ∀ (x : Cfg (Site (sz 3) (sz 3))), cpar x ≠ ↑w → v x = 0
  --> v1 : ∀ (x : Cfg (Site (sz 3) (sz 3))), v (cfl 1 x) = sg ↑k * v x
  have hp : k / 2 < 4 := by omega
  generalize k / 2 = p at *
  --> p : ℕ;  P : psd (ncore w) (form w p r d)
  --> H : ∀ l < r, (∑ i ∈ range (ncore w), Pi.single (cconf w 0 i) (deflate (4 * w + p + l) i)) ⬝ᵥ v = 0
  --> hp : p < 4
  --> ⊢ v ⬝ᵥ KK (sz 3) (sz 3) g0 ↑0 ↑(0 / 2) ↑p ↑(p / 2) *ᵥ v ≤ (↑(theta 1 w) / 10240 + d) * v ⬝ᵥ v
  simp only [sum_dotProduct, single_dotProduct] at H
  --> H : ∀ l < r, ∑ i ∈ range (ncore w), deflate (4 * w + p + l) i * v (cconf w 0 i) = 0
  obtain ⟨x, hx⟩ : ∃ x : Vec 3, x = ∑ u ∈ range 2, ∑ i ∈ range (ncore w), v (cconf w u i) • Pi.single (cconf w u i) 1 := ⟨_, rfl⟩
  have C (u hu i hi) := (B.core w hw u hu i hi).2
  --> C : ∀ u < 2, ∀ i < ncore w, incore w (core (cix w u i)) = 1 ∧ phi (look 1 (core (cix w u i)) 0 / 16) = 1
  simp +contextual only [← enc_cconf hw, look_div (j := 1) (by omega)] at C
  --> C : ∀ u < 2, ∀ i < ncore w, incore w (enc (cconf w u i)) = 1 ∧ phi (index 1 (cconf w u i)) = 1
  have v2 {σ} (h : v σ ≠ 0) : (cpar σ).val = w := by rw [not_imp_comm.1 (v0 σ) h, ZMod.val_cast_of_lt hw]
  have X (σ) : x σ = if phi (index 1 σ) = 1 then v σ else 0 := by
    trans incore w (enc σ) * v σ
    --> ⊢ x σ = ↑(incore w (enc σ)) * v σ
    · simp +contextual [hx, incore.eqn, Finset.sum_mul, ← enc_cconf hw, enc_inj.eq_iff, Pi.single_apply, -sum_boole]
    --> ⊢ ↑(incore w (enc σ)) * v σ = if phi (index 1 σ) = 1 then v σ else 0
    by_cases h : v σ = 0; /-> h : v σ = 0 -/ · simp [h]
    --> h : ¬v σ = 0
    by_cases c : incore w (enc σ) = 0
    --> c : incore w (enc σ) = 0
    · have := eloc_le (by omega) one_ne_zero σ
      --> this : if phi (index 1 σ) = 1 then 1 = 1 ∧ incore (ZMod.val (cpar σ)) (enc σ) ≠ 0 else 0 < room (index 1 σ) ∧ eloc 1 σ ≤ ↑(theta 1 (ZMod.val (cpar σ))) / 10240 - room (index 1 σ)
      simp [v2 h, c] at this ⊢; /-> this : ¬phi (index 1 σ) = 1 ∧ 0 < room (index 1 σ) ∧ eloc 1 σ ≤ ↑(theta 1 w) / 10240 - room (index 1 σ)  ⊢ phi (index 1 σ) = 1 → 0 = v σ -/ simp [this.1]
    --> c : ¬incore w (enc σ) = 0
    simp +contextual [incore.eqn, ← enc_cconf hw, enc_inj.eq_iff, -Order.lt_two_iff] at c
    --> c : ∃ x < 2, ∃ x_1 < ncore w, σ = cconf w x x_1
    obtain ⟨u, hu, i, hi, rfl⟩ := c
    --> u : ℕ;  hu : u < 2;  i : ℕ;  hi : i < ncore w;  h : ¬v (cconf w u i) = 0
    --> ⊢ ↑(incore w (enc (cconf w u i))) * v (cconf w u i) = if phi (index 1 (cconf w u i)) = 1 then v (cconf w u i) else 0
    simp [C u hu i hi]
  have Q : qform (Kh g0 3 0 p) (recip d <| index 1 ·) x x ≤ (theta 1 w / 10240 + d) * (x ⬝ᵥ v) := by
    have F (i hi) : v (cconf w 1 i) = sg k * v (cconf w 0 i) := v1 _ ▸ congrArg v (enc_inj (by
      --> i : ℕ;  hi : ?m.407 i  ⊢ enc (cconf w 1 i) = enc (cfl 1 (cconf w 0 i))
      have := enc_cfl (cconf w 0 i); have := (B.core w hw 0 two_pos i hi).1
      --> hi : i < ncore w;  this✝ : enc (cfl 1 (cconf w 0 i)) + enc (cconf w 0 i) + 1 = 2 ^ (4 * 3 * 3)
      --> this : core (cix w 1 i) + core (cix w 0 i) + 1 = 68719476736
      have := enc_cconf hw two_pos hi; have := enc_cconf hw one_lt_two hi; /-> this✝ : enc (cconf w 0 i) = core (cix w 0 i);  this : enc (cconf w 1 i) = core (cix w 1 i) -/ omega))
    have Z (i) (hi : i < ncore w) (j) (hj : j < ncore w) : schur p d (cix w 0 i) (cix w 1 j) = 0 := by
      rcases le_total j i with l | l
      --> l : j ≤ i
      · rw [schur.eqn, if_pos (B.far w hw 0 two_pos i hi j (by omega))]
      --> l : i ≤ j
      · rw [schur_symm hw hp two_pos hi one_lt_two hj, schur.eqn, if_pos (by exact B.far w hw 1 one_lt_two j hj i (by omega))]
    trans ∑ u ∈ range 2, ∑ t ∈ range 2, ∑ i ∈ range (ncore w), ∑ j ∈ range (ncore w), v (cconf w u i) * v (cconf w t j) * schur p d (cix w u i) (cix w t j)
    --> ⊢ … ≤ ∑ u ∈ range 2, ∑ t ∈ range 2, ∑ i ∈ range (ncore w), ∑ j ∈ range (ncore w), v (cconf w u i) * v (cconf w t j) * schur p d (cix w u i) (cix w t j)
    · simp +contextual only [schur_eq hw hp, qform, KK_symm.dot, ← dotProduct_add, sum_comm (t := range (ncore w)) (s := range 2)]
      nth_rw 1 [hx]; simp only [sum_dotProduct, smul_dotProduct]
      simp only [hx, mulVec_sum, mulVec_smul, Finset.mul_sum, mul_smul_comm, ← sum_add_distrib, ← smul_add, dotProduct_sum, dotProduct_smul]
      simp only [smul_eq_mul, Finset.mul_sum, mul_assoc, sum_comm (t := range (ncore w)) (s := range 2), le_rfl]
    --> ⊢ ∑ u ∈ range 2, ∑ t ∈ range 2, ∑ i ∈ range (ncore w), ∑ j ∈ range (ncore w), v (cconf w u i) * v (cconf w t j) * schur p d (cix w u i) (cix w t j) ≤ (↑(theta 1 w) / 10240 + d) * x ⬝ᵥ v
    replace P := P (v <| cconf w 0 ·)
    --> P : 0 ≤ ∑ i ∈ range (ncore w), ∑ j ∈ range (ncore w), v (cconf w 0 i) * form w p r d i j * v (cconf w 0 j)
    have T := sum_twice (range (ncore w) ×ˢ range (ncore w)) (·.1) (·.2) (q := fun x => v (cconf w 0 x.1) * v (cconf w 0 x.2) * offd w p r d x.1 x.2) (by
      --> ⊢ ∑ x ∈ range (ncore w) ×ˢ range (ncore w), ↑(twice x.2 x.1) * (v (cconf w 0 x.1) * v (cconf w 0 x.2) * offd w p r d x.1 x.2) = ∑ x ∈ range (ncore w) ×ˢ range (ncore w), ↑(twice x.1 x.2) * (v (cconf w 0 x.1) * v (cconf w 0 x.2) * offd w p r d x.1 x.2)
      rw [sum_product, sum_product_right]
      --> ⊢ ∑ x ∈ range (ncore w), ∑ y ∈ range (ncore w), ↑(twice (x, y).2 (x, y).1) * (v (cconf w 0 (x, y).1) * v (cconf w 0 (x, y).2) * offd w p r d (x, y).1 (x, y).2) = ∑ y ∈ range (ncore w), ∑ x ∈ range (ncore w), ↑(twice (x, y).1 (x, y).2) * (v (cconf w 0 (x, y).1) * v (cconf w 0 (x, y).2) * offd w p r d (x, y).1 (x, y).2)
      refine sum_lt_congr fun i hi => sum_lt_congr fun j hj => ?_
      --> i : ℕ;  hi : i < ncore w;  j : ℕ;  hj : j < ncore w
      --> ⊢ ↑(twice (i, j).2 (i, j).1) * (v (cconf w 0 (i, j).1) * v (cconf w 0 (i, j).2) * offd w p r d (i, j).1 (i, j).2) = ↑(twice (j, i).1 (j, i).2) * (v (cconf w 0 (j, i).1) * v (cconf w 0 (j, i).2) * offd w p r d (j, i).1 (j, i).2)
      simp only [offd.eqn, sum_lt_congr fun u hu => schur_symm hw hp hu hi hu hj d, mul_comm])
    --> T : ∑ x ∈ range (ncore w) ×ˢ range (ncore w), v (cconf w 0 x.1) * v (cconf w 0 x.2) * offd w p r d x.1 x.2 = ∑ x ∈ range (ncore w) ×ˢ range (ncore w), ↑(twice x.1 x.2) * (v (cconf w 0 x.1) * v (cconf w 0 x.2) * offd w p r d x.1 x.2)
    have e (i j) (x : ℝ) : (if i < j then 0 else twice i j * x) = twice i j * x := ite_eq_right_iff.2 fun h => by simp [twice.eqn, h]
    simp only [sum_product] at T
    --> T : ∑ i ∈ range (ncore w), ∑ i_1 ∈ range (ncore w), v (cconf w 0 i) * v (cconf w 0 i_1) * offd w p r d i i_1 = ∑ i ∈ range (ncore w), ∑ i_1 ∈ range (ncore w), ↑(twice i i_1) * (v (cconf w 0 i) * v (cconf w 0 i_1) * offd w p r d i i_1)
    simp only [mul_right_comm _ (form ..)] at P
    --> P : 0 ≤ ∑ i ∈ range (ncore w), ∑ i_1 ∈ range (ncore w), v (cconf w 0 i) * v (cconf w 0 i_1) * form w p r d i i_1
    simp only [form.eqn, e, mul_add (_ * _), sum_add_distrib, mul_left_comm _ (twice _ _ : ℝ), ← T] at P
    --> P : 0 ≤ (∑ x ∈ range (ncore w), ∑ x_1 ∈ range (ncore w), v (cconf w 0 x) * v (cconf w 0 x_1) * if x = x_1 then 2 * (↑(theta 1 w) / 10240 + d) else 0) + ∑ i ∈ range (ncore w), ∑ i_1 ∈ range (ncore w), v (cconf w 0 i) * v (cconf w 0 i_1) * offd w p r d i i_1
    simp +contextual only [offd.eqn, mul_sub, sum_sub_distrib, Finset.mul_sum, sum_comm (t := range r), sum_comm (t := range 2)] at P
    --> P : 0 ≤ … + (∑ y ∈ range r, ∑ x ∈ range (ncore w), ∑ x_1 ∈ range (ncore w), v (cconf w 0 x) * v (cconf w 0 x_1) * (deflate (4 * w + p + y) x * deflate (4 * w + p + y) x_1) - ∑ y ∈ range 2, ∑ x ∈ range (ncore w), ∑ x_1 ∈ range (ncore w), v (cconf w 0 x) * v (cconf w 0 x_1) * schur p d (cix w y x) (cix w y x_1))
    rw [sum_eq_zero (s := range r) fun l hl => by simp only [mul_comm (v _ * _), mul_mul_mul_comm _ (deflate ..), ← sum_mul_sum, H l (mem_range.1 hl), mul_zero]] at P
    --> P : 0 ≤ (∑ x ∈ range (ncore w), ∑ x_1 ∈ range (ncore w), v (cconf w 0 x) * v (cconf w 0 x_1) * if x = x_1 then 2 * (↑(theta 1 w) / 10240 + d) else 0) + (0 - ∑ y ∈ range 2, ∑ x ∈ range (ncore w), ∑ x_1 ∈ range (ncore w), v (cconf w 0 x) * v (cconf w 0 x_1) * schur p d (cix w y x) (cix w y x_1))
    simp +contextual only [unroll2, mul_ite, mul_zero, sum_ite_eq, mem_range, if_true, ← Finset.sum_mul] at P
    --> P : 0 ≤ (∑ i ∈ range (ncore w), v (cconf w 0 i) * v (cconf w 0 i)) * (2 * (↑(theta 1 w) / 10240 + d)) + (0 - (0 + ∑ x ∈ range (ncore w), ∑ x_1 ∈ range (ncore w), v (cconf w 0 x) * v (cconf w 0 x_1) * schur p d (cix w 0 x) (cix w 0 x_1) + ∑ x ∈ range (ncore w), ∑ x_1 ∈ range (ncore w), v (cconf w 0 x) * v (cconf w 0 x_1) * schur p d (cix w 1 x) (cix w 1 x_1)))
    simp only [hx, sum_dotProduct, smul_dotProduct, single_one_dotProduct, smul_eq_mul]
    --> ⊢ … ≤ (↑(theta 1 w) / 10240 + d) * ∑ i ∈ range 2, ∑ i_1 ∈ range (ncore w), v (cconf w i i_1) * v (cconf w i i_1)
    simp +contextual only [unroll2, fun i hi j hj => schur_symm (i := i) (j := j) hw hp one_lt_two hi two_pos hj, Z, F, mul_mul_mul_comm (sg _) _ (sg _),
      sg_mul_self, one_mul, mul_zero, sum_const_zero]
    --> ⊢ 0 + (0 + ∑ i ∈ range (ncore w), ∑ j ∈ range (ncore w), v (cconf w 0 i) * v (cconf w 0 j) * schur p d (cix w 0 i) (cix w 0 j) + 0) + (0 + 0 + ∑ i ∈ range (ncore w), ∑ i_1 ∈ range (ncore w), v (cconf w 0 i) * v (cconf w 0 i_1) * schur p d (cix w 1 i) (cix w 1 i_1)) ≤ (↑(theta 1 w) / 10240 + d) * (0 + ∑ i ∈ range (ncore w), v (cconf w 0 i) * v (cconf w 0 i) + ∑ i ∈ range (ncore w), v (cconf w 0 i) * v (cconf w 0 i))
    linarith only [P]
  obtain ⟨y, rfl⟩ : ∃ y, v = x + y := ⟨v - x, by simp⟩
  --> ⊢ (x + y) ⬝ᵥ … *ᵥ (x + y) ≤ (↑(theta 1 w) / 10240 + d) * (x + y) ⬝ᵥ (x + y)
  have : ∑ σ, eloc 1 σ * y σ ^ 2 + 2 * (y ⬝ᵥ Kh g0 3 0 p *ᵥ x) ≤
      Kh g0 3 0 p *ᵥ x ⬝ᵥ ((recip d <| index 1 ·) * Kh g0 3 0 p *ᵥ x) + (theta 1 w / 10240 + d) * (y ⬝ᵥ (x + y)) := by
    generalize _ *ᵥ x = z
    --> z : Cfg (Site (sz 3) (sz 3)) → ℝ
    --> ⊢ ∑ σ, eloc 1 σ * y σ ^ 2 + 2 * y ⬝ᵥ z ≤ z ⬝ᵥ ((fun x => recip d (index 1 x)) * z) + …
    simp only [dotProduct, Finset.mul_sum, ← sum_add_distrib]
    --> ⊢ ∑ x, (eloc 1 x * y x ^ 2 + 2 * (y x * z x)) ≤ ∑ x_1, (z x_1 * … x_1 + (↑(theta 1 w) / 10240 + d) * (y x_1 * (x + y) x_1))
    refine sum_le_sum fun σ _ => ?_
    --> σ : Conf 3;  x✝ : σ ∈ univ
    --> ⊢ eloc 1 σ * y σ ^ 2 + 2 * (y σ * z σ) ≤ z σ * … σ + (↑(theta 1 w) / 10240 + d) * (y σ * (x + y) σ)
    have E := eloc_le (by omega) one_ne_zero σ
    --> E : if phi (index 1 σ) = 1 then 1 = 1 ∧ incore (ZMod.val (cpar σ)) (enc σ) ≠ 0 else 0 < room (index 1 σ) ∧ eloc 1 σ ≤ ↑(theta 1 (ZMod.val (cpar σ))) / 10240 - room (index 1 σ)
    replace X := X σ; replace v2 := @v2 σ
    --> X : x σ = if phi (index 1 σ) = 1 then (x + y) σ else 0;  v2 : (x + y) σ ≠ 0 → ZMod.val (cpar σ) = w
    simp only [Pi.add_apply, Pi.mul_apply, recip.eqn] at X v2 ⊢
    --> v2 : x σ + y σ ≠ 0 → ZMod.val (cpar σ) = w;  X : x σ = if phi (index 1 σ) = 1 then x σ + y σ else 0
    --> ⊢ … ≤ z σ * ((if phi (index 1 σ) = 1 then 0 else 1 / (room (index 1 σ) + d)) * z σ) + (↑(theta 1 w) / 10240 + d) * (y σ * (x σ + y σ))
    split_ifs at E X ⊢
    --> h✝ : phi (index 1 σ) = 1;  E : 1 = 1 ∧ incore (ZMod.val (cpar σ)) (enc σ) ≠ 0;  X : x σ = x σ + y σ
    --> ⊢ eloc 1 σ * y σ ^ 2 + 2 * (y σ * z σ) ≤ z σ * (0 * z σ) + (↑(theta 1 w) / 10240 + d) * (y σ * (x σ + y σ))
    · simp [left_eq_add.1 X]
    --> h✝ : ¬phi (index 1 σ) = 1
    --> E : 0 < room (index 1 σ) ∧ eloc 1 σ ≤ ↑(theta 1 (ZMod.val (cpar σ))) / 10240 - room (index 1 σ)
    --> X : x σ = 0  ⊢ … ≤ z σ * (1 / (room (index 1 σ) + d) * z σ) + …
    have := E.1
    --> this : 0 < room (index 1 σ)
    by_cases c : y σ = 0
    --> c : y σ = 0
    · simp [c, mul_left_comm (z σ), ← sq]; /-> ⊢ 0 ≤ (room (index 1 σ) + d)⁻¹ * z σ ^ 2 -/ positivity
    --> c : ¬y σ = 0
    grw [E.2, v2 (by simpa [X]), X]; field_simp
    --> ⊢ y σ * ((↑(theta 1 w) - 10240 * room (index 1 σ)) * y σ + 10240 * 2 * z σ) * (room (index 1 σ) + d) ≤ 10240 * z σ ^ 2 + y σ * (room (index 1 σ) + d) * (↑(theta 1 w) + 10240 * d) * (0 + y σ)
    linarith [sq_nonneg (z σ - (room (index 1 σ) + d) * y σ)]
  grw [← le_eloc (by omega) hp, jtw0 one_lt_two] at this
  --> this : y ⬝ᵥ Kh g0 3 0 p *ᵥ y + 2 * y ⬝ᵥ Kh g0 3 0 p *ᵥ x ≤ …
  have e : x ⬝ᵥ Kh g0 3 0 p *ᵥ y = _ := (KK_symm.dot ..).symm.trans (dotProduct_comm ..)
  --> e : x ⬝ᵥ Kh g0 3 0 p *ᵥ y = y ⬝ᵥ KK (sz 3) (sz 3) g0 ↑0 ↑(0 / 2) ↑p ↑(p / 2) *ᵥ x
  simp only [qform, mulVec_add, dotProduct_add, add_dotProduct] at this Q ⊢
  --> this : … ≤ … + (↑(theta 1 w) / 10240 + d) * (y ⬝ᵥ x + y ⬝ᵥ y)
  --> Q : x ⬝ᵥ Kh g0 3 0 p *ᵥ x + Kh g0 3 0 p *ᵥ x ⬝ᵥ ((fun x => recip d (index 1 x)) * Kh g0 3 0 p *ᵥ x) ≤ (↑(theta 1 w) / 10240 + d) * (x ⬝ᵥ x + x ⬝ᵥ y)
  --> ⊢ x ⬝ᵥ … *ᵥ x + y ⬝ᵥ KK (sz 3) (sz 3) g0 ↑0 ↑(0 / 2) ↑p ↑(p / 2) *ᵥ x + (x ⬝ᵥ KK (sz 3) (sz 3) g0 ↑0 ↑(0 / 2) ↑p ↑(p / 2) *ᵥ y + y ⬝ᵥ KK (sz 3) (sz 3) g0 ↑0 ↑(0 / 2) ↑p ↑(p / 2) *ᵥ y) ≤ (↑(theta 1 w) / 10240 + d) * (x ⬝ᵥ x + y ⬝ᵥ x + (x ⬝ᵥ y + y ⬝ᵥ y))
  linarith! only [this, Q, e]

-- Left out here: 22 repetitive declarations (eqn, eqn, eqn, …, Eng).
end Neel
end
noncomputable section
open Matrix Finset Numerics Real
namespace Neel
variable {i j d m n f k w c : ℕ} {e : ℝ}

def mset (m : ℕ) : Finset (Fin 6) := {s | bit m s = 1}
def bset (d : ℕ) : Finset (Fin 6) := if d = 0 then {1, 2, 3} else if d = 1 then {0, 2, 4} else {0, 1, 5}

macro "mask_decide" : tactic => `(tactic|
  (simp only [mset, mor.eqn, mand.eqn, mult.eqn, msub.eqn, share.eqn, blk.eqn, bit.eqn, pw.eqn]; decide +kernel))

lemma mset_ops : ∀ m < 64, ∀ d < 3, mset (mor m d) = mset m ∪ bset d ∧ mset (mand m d) = mset m ∩ bset d ∧
    mult m d = 2 ^ #(mset m \ bset d) ∧ mor m d < 64 ∧ mand m d < 64 ∧ mult (mand m d) d = 1 := by mask_decide
lemma mset_eq : mset 0 = ∅ ∧ mset 63 = univ ∧ mset 35 = {0, 1, 5} ∧ mset 14 = {1, 2, 3} := by mask_decide
lemma mset_sub (h : msub m n = 0) : mset m ⊆ mset n := fun s => by
  --> ⊢ s ∈ mset m → s ∈ mset n
  have := sum_eq_zero_iff.1 (msub.eqn .. ▸ h) _ (mem_range.2 s.2)
  --> this : bit m ↑s - bit n ↑s = 0
  simp only [mset, mem_filter_univ, bit.eqn] at this ⊢; /-> this : m / pw ↑s % 2 - n / pw ↑s % 2 = 0  ⊢ m / pw ↑s % 2 = 1 → n / pw ↑s % 2 = 1 -/ omega

lemma share_eq : ∀ m < 64, ∀ f < 4, ∀ k < 8, ∀ w < 2, share m f k w = (if ∀ s, (s ∈ mset m ↔ s ∈ bset 2) → cls f k w s = 0 then 1 else 0) ∧
    share m 0 0 0 = 1 ∧ share (mor m 2) f k w * (f + w) = 0 ∧ share (mand m 2) f k w * k = 0 := by
  intro m hm f hf k hk w hw
  --> m : ℕ;  hm : m < 64;  f : ℕ;  hf : f < 4;  k : ℕ;  hk : k < 8;  w : ℕ;  hw : w < 2
  have a : ∀ f < 4, ∀ k < 8, ∀ w < 2, ∀ s : Fin 6, 1 - bit (f + 4 * k + 32 * w) s = if cls f k w s = 0 then 1 else 0 := by mask_decide
  have b : ∀ m < 64, ∀ s : Fin 6, bit m s = blk 2 s ↔ (s ∈ mset m ↔ s ∈ bset 2) := by mask_decide
  have c : ∀ f < 4, ∀ k < 8, ∀ w < 2, ((∀ s ∈ bset 2, cls f k (w : ℕ) s = 0) → f + w = 0) ∧ ((∀ s ∉ bset 2, cls f k w s = 0) → k = 0) := by set_option synthInstance.maxSize 500 in decide +kernel
  have this (m) (hm : m < 64) : share m f k w = if ∀ s, (s ∈ mset m ↔ s ∈ bset 2) → cls f k w s = 0 then 1 else 0 := by
    rw [share.eqn, prod_range]
    --> ⊢ (∏ i, if bit m ↑i = blk 2 ↑i then 1 - bit (f + 4 * k + 32 * w) ↑i else 1) = …
    refine .trans (prod_congr rfl fun s _ => ?_) (Fintype.prod_boole.trans (@if_congr _ _ _ (_) (_) _ _ _ _ .rfl rfl rfl))
    --> s : Fin 6;  x✝ : s ∈ univ
    --> ⊢ (if bit m ↑s = blk 2 ↑s then 1 - bit (f + 4 * k + 32 * w) ↑s else 1) = if … then 1 else 0
    simp only [a f hf k hk w hw, b m hm]; clear a b c; /-> ⊢ (if s ∈ mset m ↔ s ∈ bset 2 then if cls f k (↑w) s = 0 then 1 else 0 else 1) = … -/ grind only
  refine ⟨this m hm, by simp [share.eqn, bit.eqn 0], ?_⟩
  --> ⊢ share (mor m 2) f k w * (f + w) = 0 ∧ share (mand m 2) f k w * k = 0
  replace c := c f hf k hk w hw
  --> c : ((∀ s ∈ bset 2, cls f k (↑w) s = 0) → f + w = 0) ∧ ((∀ s ∉ bset 2, cls f k (↑w) s = 0) → k = 0)
  simp only [this, mset_ops m hm 2 (by omega), boole_mul, ite_eq_right_iff]
  --> ⊢ ((∀ (s : Fin 6), (s ∈ mset m ∪ bset 2 ↔ s ∈ bset 2) → cls f k (↑w) s = 0) → f + w = 0) ∧ ((∀ (s : Fin 6), (s ∈ mset m ∩ bset 2 ↔ s ∈ bset 2) → cls f k (↑w) s = 0) → k = 0)
  exact c.imp (fun c h => c fun s e => h s (by simp [e])) fun c h => c fun s e => h s (by simp [e])

open scoped Lt

lemma ZS_share (hm : m < 64) (h) : mult m 2 * ZS (mset m) ∅ (zz g0 e h h c) = ∑ f ∈ range 4, ∑ k ∈ range 8, ∑ w ∈ range 2, share m f k w * sectr e h c f k w := by
  push_cast [mset_ops m hm 2 (by omega)]
  --> ⊢ 2 ^ #(mset m \ bset 2) * ZS (mset m) ∅ (zz g0 e h h c) = …
  have : (fun x : Fin 4 × Fin 8 × Fin 2 => cls x.1 x.2.1 x.2.2.1).Bijective := by decide +kernel
  rw [ZS_eq_sect, sum_filter, ← this.sum_comp]
  --> ⊢ (∑ i, if ∀ (s : Fin 6), (s ∈ mset m ↔ s ∈ bset 2) → cls (↑i.1) (↑i.2.1) (↑↑i.2.2) s = 0 then sect (bset 2) (cls ↑i.1 ↑i.2.1 ↑↑i.2.2) (zz g0 e h h c) else 0) = …
  simp only [Fintype.sum_prod_type, sum_range, (share_eq m hm _ (Fin.is_lt _) _ (Fin.is_lt _) _ (Fin.is_lt _)).1, Nat.cast_ite, Nat.cast_one, Nat.cast_zero, boole_mul]
  --> ⊢ (∑ x, ∑ x_1, ∑ x_2, if ∀ (s : Fin 6), (s ∈ mset m ↔ s ∈ bset 2) → cls (↑x) (↑x_1) (↑↑x_2) s = 0 then sect (bset 2) (cls ↑x ↑x_1 ↑↑x_2) (zz g0 e h h c) else 0) = ∑ x, ∑ x_1, ∑ x_2, if ∀ (s : Fin 6), (s ∈ mset m ↔ s ∈ bset 2) → cls (↑x) (↑x_1) (↑↑x_2) s = 0 then sectr e h c ↑x ↑x_1 ↑↑x_2 else 0
  rfl

lemma mult_pos (m d) : (0 : ℝ) < mult m d := by rw [mult.eqn, pw.eqn]; /-> ⊢ 0 < ↑(2 ^ ∑ s ∈ range 6, (bit m s - blk d s)) -/ positivity
lemma boltz_eq (x) : boltz6 x = bw ebase 3 3 x := by norm_num [boltz6.eqn, bw]

lemma Spec.Count.lp {w r θ t} (C : (sector 3 f k w).Count r θ) (C' : (sector 3 f k w).Count 0 t) (he : ebase ≤ e) (h : n ≤ c) :
    sectr e 3 c f k w ≤ boltz6 θ ^ (c - n) * sectr e 3 n f k w + r * surplus θ t c n := by
  obtain ⟨d, rfl⟩ := Nat.exists_eq_add_of_le' h
  --> d : ℕ;  h : n ≤ d + n
  --> ⊢ sectr e 3 (d + n) f k w ≤ boltz6 θ ^ (d + n - n) * sectr e 3 n f k w + ↑r * surplus θ t (d + n) n
  simp only [sectr_eq, surplus.eqn, boltz_eq, Nat.add_sub_cancel, bw]
  --> ⊢ ∑ i, rexp ((sector 3 f k w).E i / 4 - ↑3 * ↑3 * e) ^ (d + n) ≤ rexp (θ / 4 - ↑3 * ↑3 * ebase) ^ d * ∑ i, rexp ((sector 3 f k w).E i / 4 - ↑3 * ↑3 * e) ^ n + ↑r * (max 0 (rexp (t / 4 - ↑3 * ↑3 * ebase) ^ d - rexp (θ / 4 - ↑3 * ↑3 * ebase) ^ d) * rexp (t / 4 - ↑3 * ↑3 * ebase) ^ n)
  generalize sector .. = s at *
  --> s : Spec (KK (sz 3) (sz 3) g0 ↑f ↑(f / 2) ↑(k / 2) ↑(k / 2 / 2)) (fix (Neel.proj cfl cpar (↑k) w))
  --> C : s.Count r θ;  C' : s.Count 0 t
  --> ⊢ ∑ i, rexp (s.E i / 4 - ↑3 * ↑3 * e) ^ (d + n) ≤ rexp (θ / 4 - ↑3 * ↑3 * ebase) ^ d * ∑ i, rexp (s.E i / 4 - ↑3 * ↑3 * e) ^ n + …
  grw [← show #{i : Fin s.n | i < r} ≤ r by simp [Fin.card_filter_val_lt], ← nsmul_eq_mul (Finset.card _), ← sum_const, sum_filter, Finset.mul_sum, ← sum_add_distrib]
  --> ⊢ … ≤ ∑ x, (rexp (θ / 4 - ↑3 * ↑3 * ebase) ^ d * rexp (s.E x / 4 - ↑3 * ↑3 * e) ^ n + if ↑x < r then … * rexp (t / 4 - ↑3 * ↑3 * ebase) ^ n else 0)
  refine sum_le_sum fun i _ => ?_
  --> i : Fin s.n;  x✝ : i ∈ univ
  --> ⊢ … ≤ rexp (θ / 4 - ↑3 * ↑3 * ebase) ^ d * rexp (s.E i / 4 - ↑3 * ↑3 * e) ^ n + if ↑i < r then … else 0
  split_ifs with h
  --> h : ↑i < r
  --> ⊢ rexp (s.E i / 4 - ↑3 * ↑3 * e) ^ (d + n) ≤ rexp (θ / 4 - ↑3 * ↑3 * ebase) ^ d * rexp (s.E i / 4 - ↑3 * ↑3 * e) ^ n + max 0 (rexp (t / 4 - ↑3 * ↑3 * ebase) ^ d - rexp (θ / 4 - ↑3 * ↑3 * ebase) ^ d) * rexp (t / 4 - ↑3 * ↑3 * ebase) ^ n
  · grw [← C' i bot_le, pow_add, ← sub_le_iff_le_add', ← sub_mul]; gcongr; /-> ⊢ rexp (s.E i / 4 - ↑3 * ↑3 * e) ^ d - rexp (θ / 4 - ↑3 * ↑3 * ebase) ^ d ≤ max 0 (rexp (s.E i / 4 - ↑3 * ↑3 * ebase) ^ d - rexp (θ / 4 - ↑3 * ↑3 * ebase) ^ d) -/ exacts [le_max_of_le_right (by gcongr), C' i bot_le]
  --> h : ¬↑i < r
  --> ⊢ rexp (s.E i / 4 - ↑3 * ↑3 * e) ^ (d + n) ≤ rexp (θ / 4 - ↑3 * ↑3 * ebase) ^ d * rexp (s.E i / 4 - ↑3 * ↑3 * e) ^ n + 0
  · grw [← C i (by omega), pow_add, add_zero]; /-> ⊢ rexp (s.E i / 4 - ↑3 * ↑3 * e) ^ d * rexp (s.E i / 4 - ↑3 * ↑3 * e) ^ n ≤ rexp (s.E i / 4 - ↑3 * ↑3 * ebase) ^ d * rexp (s.E i / 4 - ↑3 * ↑3 * e) ^ n -/ gcongr

def Claim (e : ℝ) (i : ℕ) : Prop := ZS (mset (eset i)) ∅ (zz g0 e (ebox i 0) (ebox i 1) (ebox i 2)) ≤ ebound i
def line (e : ℝ) (i d l : ℕ) := letI x s := if s = d then l else ebox i s; zz g0 e (x 0) (x 1) (x 2)

lemma eset_lt (i) : eset i < 64 := by rw [eset.eqn]; /-> ⊢ (∑ s ∈ range 6, bit (edata 3 (i / 2)) (s / 3 * 3 + eflip i (s % 3)) * pw s) % 64 < 64 -/ omega
lemma zz0 (e a b c) : 0 ≤ zz g0 e a b c := zz_nonneg e g0_nonneg a b c

lemma miss_eq (H : ∀ j < i, Claim e j) (hd : d < 3) (h : miss i k d m = 0) : elen i k d ≠ 0 ∧ ZS (mset m) ∅ (line e i d (elen i k d)) ≤ eprev i k := by
  simp [miss.eqn, ndist.eqn] at h
  --> h : ((eref i k + 1 - i = 0 ∧ 1 - elen i k d = 0) ∧ ∀ i_1 < 3, ¬i_1 = d → max (elen i k i_1) (ebox i i_1) - min (elen i k i_1) (ebox i i_1) = 0) ∧ msub (eset (eref i k)) m = 0
  have this (s) (hs : s < 3) : (if s = d then elen i k d else ebox i s) = ebox (eref i k) s := by rw [← elen.eqn]; have := h.1.2 s hs; /-> this : ¬s = d → max (elen i k s) (ebox i s) - min (elen i k s) (ebox i s) = 0  ⊢ (if s = d then elen i k d else ebox i s) = elen i k s -/ split_ifs with e <;> [rw [e]; omega]
  refine ⟨by omega, (ZS_anti (zz0 _ _ _ _) (mset_sub h.2)).trans ?_⟩
  --> ⊢ ZS (mset (eset (eref i k))) ∅ (zz g0 e ((fun s => if s = d then elen i k d else ebox i s) 0) ((fun s => if s = d then elen i k d else ebox i s) 1) ((fun s => if s = d then elen i k d else ebox i s) 2)) ≤ eprev i k
  simpa only [this, eprev.eqn, Nat.reduceLT, Claim] using H (eref i k) (by omega)

lemma raised_eq {x : ℝ} (h : 0 < x) (p) : raised x p = x ^ p := by rw [raised.eqn, rpow_def_of_pos h]

variable [G : N.Geo] [N.Orb] [N.List] [N.Same] [N.Tem] [B : N.Bar] [N.Four] [E : N.Eng]

lemma even_le (he : ebase ≤ e) (hm : m < 64) (h : n ≤ c) {u} (H : ZS (mset (mor m 2)) ∅ (zz g0 e 3 3 n) ≤ u) :
    ZS (mset (mor m 2)) ∅ (zz g0 e 3 3 c) ≤ even6 (mor m 2) c n u := by
  have p := mult_pos (mor m 2) 2
  --> p : 0 < ↑(mult (mor m 2) 2)
  have this (c) : ZS (mset (mor m 2)) ∅ (zz g0 e 3 3 c) = (∑ k ∈ range 8, share (mor m 2) 0 k 0 * sectr e 3 c 0 k 0) / mult (mor m 2) 2 := by
    rw [eq_div_iff p.ne', mul_comm, ZS_share (by simp [mset_ops m hm]), sum_comm]
    --> ⊢ ∑ y ∈ range 8, ∑ x ∈ range 4, ∑ w ∈ range 2, ↑(share (mor m 2) x y w) * sectr e 3 c x y ↑w = ∑ k ∈ range 8, …
    refine sum_lt_congr fun k hk => (sum_product' ..).symm.trans (sum_eq_single_of_mem (0, 0) (by simp) fun x hx n => ?_)
    --> h : n✝ ≤ c✝;  H : ZS (mset (mor m 2)) ∅ (zz g0 e 3 3 n✝) ≤ u;  k : ℕ;  hk : k < 8;  x : ℕ × ℕ
    --> hx : x ∈ range 4 ×ˢ range 2;  n : x ≠ (0, 0)
    --> ⊢ ↑(share (mor m 2) x.1 k x.2) * sectr e 3 c x.1 k ↑x.2 = 0
    simp [Prod.ext_iff] at hx n
    --> hx : x.1 < 4 ∧ x.2 ≤ 1;  n : x.1 = 0 → ¬x.2 = 0
    simp [(mul_eq_zero.1 (share_eq m hm _ hx.1 k hk x.2 (by omega)).2.2.1).resolve_right (by omega)]
  have C (k) (hk : k < 8) (h : k / 2 ≠ 2) : (sector 3 0 k 0).Count 1 (theta 1 0 / 10240) :=
    add_zero (_ / _ : ℝ) ▸ core_gap two_pos hk le_rfl ((B.even _ (by omega)).resolve_left h)
  replace C (k) (hk : k < 8) := (em (k / 2 = 2)).elim (fun h => (count_swap hk).1 (C _ (ktw_lt hk) (by simp [ktw_div, gtw.eqn, h]))) (C k hk)
  --> C : ∀ k < 8, (sector 3 0 k 0).Count 1 (↑(theta 1 0) / 10240)
  grw [even6.eqn, ← H, this, this, mul_div, ← add_div, Finset.mul_sum, ← sum_add_distrib]
  --> ⊢ (∑ k ∈ range 8, ↑(share (mor m 2) 0 k 0) * sectr e 3 c 0 k 0) / ↑(mult (mor m 2) 2) ≤ (∑ x ∈ range 8, (boltz6 (↑(theta 1 0) / 10240) ^ (c - n) * (↑(share (mor m 2) 0 x 0) * sectr e 3 n 0 x 0) + ↑(share (mor m 2) 0 x 0) * surplus (↑(theta 1 0) / 10240) (37.6 + radius x) c n)) / ↑(mult (mor m 2) 2)
  · gcongr with k hk
    --> k : ℕ;  hk : k ∈ range 8
    --> ⊢ … ≤ … * (↑(share (mor m 2) 0 k 0) * sectr e 3 n 0 k 0) + ↑(share (mor m 2) 0 k 0) * surplus (↑(theta 1 0) / 10240) (37.6 + radius k) c n
    rw [mem_range] at hk
    --> hk : k < 8
    grw [(C k hk).lp (temple_six hk (C k hk)) he h]; push_cast; /-> ⊢ ↑(share (mor m 2) 0 k 0) * (… * sectr e 3 n 0 k 0 + 1 * …) ≤ boltz6 (↑(theta 1 0) / 10240) ^ (c - n) * (↑(share (mor m 2) 0 k 0) * sectr e 3 n 0 k 0) + ↑(share (mor m 2) 0 k 0) * surplus (↑(theta 1 0) / 10240) (37.6 + radius k) c n -/ linarith only
  --> ⊢ 0 ≤ boltz6 (↑(theta 1 0) / 10240) ^ (c - n)
  · rw [boltz6.eqn]; /-> ⊢ 0 ≤ rexp (↑(theta 1 0) / 10240 / 4 - 9 * ebase) ^ (c - n) -/ positivity

lemma rest_le (he : ebase ≤ e) (hm : m < 64) (h : n ≤ c) {u} (H : ZS (mset (mand m 2)) ∅ (zz g0 e 3 3 n) ≤ u) :
    ZS (mset (mand m 2)) ∅ (zz g0 e 3 3 c) ≤ sectr e 3 c 0 0 0 + boltz6 (theta 1 1 / 10240) ^ (c - n) * (1 - sectr e 3 n 0 0 0) + rest6 (mand m 2) c n u := by
  obtain ⟨-, -, -, -, l, p⟩ := mset_ops m hm 2 (by omega)
  --> l : mand m 2 < 64;  p : mult (mand m 2) 2 = 1
  have this (c) : ZS (mset (mand m 2)) ∅ (zz g0 e 3 3 c) = ∑ f ∈ range 4, ∑ w ∈ range 2, share (mand m 2) f 0 w * sectr e 3 c f 0 w := by
    refine .trans (by simp [p]) ((ZS_share (e := e) (c := c) l 3).trans (sum_lt_congr fun f hf => sum_eq_single_of_mem 0 (by simp) fun k hk n => sum_eq_zero fun w hw => ?_))
    --> h : n✝ ≤ c✝;  H : ZS (mset (mand m 2)) ∅ (zz g0 e 3 3 n✝) ≤ u;  f : ℕ;  hf : f < 4;  k : ℕ
    --> hk : k ∈ range 8;  n : k ≠ 0;  w : ℕ;  hw : w ∈ range 2
    --> ⊢ ↑(share (mand m 2) f k w) * sectr e 3 c f k ↑w = 0
    simp [(mul_eq_zero.1 (share_eq m hm f hf k (mem_range.1 hk) w (mem_range.1 hw)).2.2.2).resolve_right n]
  have W (j hj j2 w) := have C : (sector 3 (jtw j) 0 w).Count 0 (theta 1 1 / 10240) := fun i hi => (wall_gap hj j2 w i hi).trans (by norm_num [theta.eqn]); C.lp C he h
  --> W : ∀ j < 4, 2 ≤ j → ∀ (w : Z2), sectr e 3 c (jtw j) 0 w ≤ boltz6 (↑(theta 1 1) / 10240) ^ (c - n) * sectr e 3 n (jtw j) 0 w + ↑0 * surplus (↑(theta 1 1) / 10240) (↑(theta 1 1) / 10240) c n
  have W1 := W 2 (by omega) le_rfl; have W3 := W 3 (by omega) (by omega)
  --> W1 : ∀ (w : Z2), sectr e 3 c (jtw 2) 0 w ≤ boltz6 (↑(theta 1 1) / 10240) ^ (c - n) * sectr e 3 n (jtw 2) 0 w + ↑0 * surplus (↑(theta 1 1) / 10240) (↑(theta 1 1) / 10240) c n
  --> W3 : ∀ (w : Z2), sectr e 3 c (jtw 3) 0 w ≤ boltz6 (↑(theta 1 1) / 10240) ^ (c - n) * sectr e 3 n (jtw 3) 0 w + ↑0 * surplus (↑(theta 1 1) / 10240) (↑(theta 1 1) / 10240) c n
  have S (c w) := sectr_swap (e := e) (h := 3) (c := c) (w := w) (f := 1) (k := 0)
  --> S : ∀ (c : ℕ) (w : Z2), 1 < 4 → 0 < 8 → sectr e 3 c (gtw 1 1) (ktw 1 0) w = sectr e 3 c 1 0 w
  simp [jtw.eqn, gtw.eqn] at W1 W3 S
  --> W1 : ∀ (w : Z2), sectr e 3 c 1 0 w ≤ boltz6 (↑(theta 1 1) / 10240) ^ (c - n) * sectr e 3 n 1 0 w
  --> W3 : ∀ (w : Z2), sectr e 3 c 3 0 w ≤ boltz6 (↑(theta 1 1) / 10240) ^ (c - n) * sectr e 3 n 3 0 w
  --> S : ∀ (c : ℕ) (w : Z2), sectr e 3 c 2 0 w = sectr e 3 c 1 0 w
  have O := (core_gap (k := 0) one_lt_two (by omega) le_rfl B.odd.1).lp (core_gap one_lt_two (by omega) B.odd.2.1 B.odd.2.2) he h
  --> O : sectr e 3 c 0 0 ↑1 ≤ boltz6 (↑(theta 1 1) / 10240 + 0) ^ (c - n) * sectr e 3 n 0 0 ↑1 + ↑2 * surplus (↑(theta 1 1) / 10240 + 0) (↑(theta 1 1) / 10240 + oddshift) c n
  grw [rest6.eqn, ← H, this, this]
  --> ⊢ ∑ f ∈ range 4, ∑ w ∈ range 2, ↑(share (mand m 2) f 0 w) * sectr e 3 c f 0 ↑w ≤ … + (boltz6 (↑(theta 1 1) / 10240) ^ (c - n) * (∑ f ∈ range 4, ∑ w ∈ range 2, ↑(share (mand m 2) f 0 w) * sectr e 3 n f 0 ↑w - 1) + ↑(share (mand m 2) 0 0 1) * (2 * surplus (↑(theta 1 1) / 10240) (↑(theta 1 1) / 10240 + oddshift) c n))
  · simp only [unroll4, unroll2, S, (share_eq _ l 0 four_pos 0 (by omega) 0 two_pos).2.1]
    grw [W1, W1, W3, W3, O]; push_cast [add_zero]; linarith only
  --> ⊢ 0 ≤ boltz6 (↑(theta 1 1) / 10240) ^ (c - n)
  · rw [boltz6.eqn]; /-> ⊢ 0 ≤ rexp (↑(theta 1 1) / 10240 / 4 - 9 * ebase) ^ (c - n) -/ positivity

lemma ZS_modular {z : Cls → ℝ} (hz : 0 ≤ z) (S B) : ZS S ∅ z + ZS B ∅ z ≤ ZS (S ∪ B) ∅ z + ZS (S ∩ B) ∅ z := by
  simp only [ZS, sum_filter, ← sum_add_distrib, sum_empty, sg_zero]
  --> ⊢ ∑ x, ((if ∀ s ∈ S, x s = 0 then 1 * z x else 0) + if ∀ s ∈ B, x s = 0 then 1 * z x else 0) ≤ ∑ x, ((if ∀ s ∈ S ∪ B, x s = 0 then 1 * z x else 0) + if ∀ s ∈ S ∩ B, x s = 0 then 1 * z x else 0)
  refine sum_le_sum fun h _ => ?_
  --> h : Fin 6 → Z2;  x✝ : h ∈ univ
  --> ⊢ ((if ∀ s ∈ S, h s = 0 then 1 * z h else 0) + if ∀ s ∈ B, h s = 0 then 1 * z h else 0) ≤ (if ∀ s ∈ S ∪ B, h s = 0 then 1 * z h else 0) + if ∀ s ∈ S ∩ B, h s = 0 then 1 * z h else 0
  have : 0 ≤ z h := hz h
  clear * - this; grind

theorem claim (he : ebase ≤ e) (hi : i < nclaim) (A : ∀ j < elevel i, cube g0 e (cside (j + 1)) ≤ exp (ceta (j + 1))) : Claim e i := by
  induction i using Nat.strong_induction_on with | _ i H =>
  --> H : ∀ m < i, m < nclaim → (∀ j < elevel m, cube g0 e (cside (j + 1)) ≤ rexp (ceta (j + 1))) → Claim e m
  replace H (j) (h : j < i) : Claim e j := H j h (by omega) fun l hl => A l (by simp only [elevel.eqn] at hl ⊢; /-> j : ℕ;  h : j < i;  l : ℕ;  hl : l < if j < nfree then 0 else if j < nboot then 1 else 3  ⊢ l < if i < nfree then 0 else if i < nboot then 1 else 3 -/ split_ifs at hl ⊢ <;> omega)
  obtain d | d | d | d : ekind i < 3 ∨ ekind i = 3 ∨ ekind i = 4 ∨ ekind i = 5 := by rw [ekind.eqn]; /-> ⊢ eflip i (edata 4 (i / 2)) % 6 < 3 ∨ eflip i (edata 4 (i / 2)) % 6 = 3 ∨ eflip i (edata 4 (i / 2)) % 6 = 4 ∨ eflip i (edata 4 (i / 2)) % 6 = 5 -/ omega
  · obtain ⟨x, y, l, p, lo, W⟩ := (E.wide i hi _ d).resolve_left (· rfl)
    --> x : miss i 0 (ekind i) (eset i) = 0;  y : miss i 1 (ekind i) (mand (eset i) (ekind i)) = 0
    --> l : elen i 1 (ekind i) = elen i 0 (ekind i);  p : elen i 0 (ekind i) ≤ ebox i (ekind i)
    --> lo : elow i ≤ eprev i 1;  W : widened i (ekind i) ≠ 0
    generalize ekind i = k at *
    --> k : ℕ;  d : k < 3;  x : miss i 0 k (eset i) = 0;  y : miss i 1 k (mand (eset i) k) = 0
    --> l : elen i 1 k = elen i 0 k;  p : elen i 0 k ≤ ebox i k;  W : widened i k ≠ 0
    obtain ⟨m1, m2, m3, -⟩ := mset_ops _ (eset_lt i) k d
    --> m1 : mset (mor (eset i) k) = mset (eset i) ∪ bset k
    --> m2 : mset (mand (eset i) k) = mset (eset i) ∩ bset k
    --> m3 : mult (eset i) k = 2 ^ #(mset (eset i) \ bset k)
    obtain ⟨l0, x⟩ := miss_eq H d x
    --> l0 : elen i 0 k ≠ 0;  x : ZS (mset (eset i)) ∅ (line e i k (elen i 0 k)) ≤ eprev i 0
    replace y := (miss_eq H d y).2
    --> y : ZS (mset (mand (eset i) k)) ∅ (line e i k (elen i 1 k)) ≤ eprev i 1
    rw [m2, l] at y
    --> y : ZS (mset (eset i) ∩ bset k) ∅ (line e i k (elen i 0 k)) ≤ eprev i 1
    have D : IsDir (bset k) (line e i k) := by interval_cases k; exacts [dir_x g0_nonneg _ _ _, dir_y g0_nonneg _ _ _, dir_t _ _ _ _]
    have h0 : 0 < elow i := by rw [elow.eqn]; /-> ⊢ 0 < max (2 * eprev i 0 - eprev i 1) (1 / 1024) -/ positivity
    have hp := (one_le_div (α := ℝ) (by positivity)).2 (Nat.cast_le.2 p)
    --> hp : 1 ≤ ↑(ebox i k) / ↑(elen i 0 k)
    suffices ZS (mset (eset i)) ∅ (line e i k (ebox i k)) ≤ ebound i by interval_cases k <;> exact this
    simp only [widened.eqn, ite_ne_right_iff, ne_eq, one_ne_zero, not_false_iff, and_true, raised_eq h0, raised_eq (h0.trans_le lo), m3, Nat.cast_pow, Nat.cast_two] at W
    generalize erat .. = r at W
    --> r : ℝ
    obtain W | ⟨z, q, r0, r1, r2, m0, h1, h2⟩ := W
    --> W : (eprev i 1 ^ (↑(ebox i k) / ↑(elen i 0 k)) + elow i ^ (↑(ebox i k) / ↑(elen i 0 k))) / 2 ≤ ebound i
    · exact (D.widen (fun _ => zz0 _ _ _ _) l0 hp (by field_simp) h0.le lo (by grw [x, elow.eqn, ← le_max_left]; simp) y).trans W
    --> z : miss i 2 k (mor (eset i) k) = 0;  q : ebox i k ≤ elen i 2 k;  r0 : 0 < r;  r1 : r < 1
    --> r2 : eprev i 1 ≤ 2 * (r * elow i)
    --> m0 : 0 < (eprev i 1 ^ (↑(ebox i k) / ↑(elen i 0 k)) + elow i ^ (↑(ebox i k) / ↑(elen i 0 k))) / 2 - (1 - raised r (↑(ebox i k) / ↑(elen i 0 k))) * elow i ^ (↑(ebox i k) / ↑(elen i 0 k)) / 2 ^ #(mset (eset i) \ bset k)
    --> h1 : eprev i 2 ≤ raised ((eprev i 1 ^ (↑(ebox i k) / ↑(elen i 0 k)) + elow i ^ (↑(ebox i k) / ↑(elen i 0 k))) / 2 - (1 - raised r (↑(ebox i k) / ↑(elen i 0 k))) * elow i ^ (↑(ebox i k) / ↑(elen i 0 k)) / 2 ^ #(mset (eset i) \ bset k)) (↑(elen i 2 k) / ↑(ebox i k))
    --> h2 : (eprev i 1 ^ (↑(ebox i k) / ↑(elen i 0 k)) + elow i ^ (↑(ebox i k) / ↑(elen i 0 k))) / 2 - (1 - raised r (↑(ebox i k) / ↑(elen i 0 k))) * elow i ^ (↑(ebox i k) / ↑(elen i 0 k)) / 2 ^ #(mset (eset i) \ bset k) + raised (1 - r) (↑(ebox i k) / ↑(elen i 0 k)) * elow i ^ (↑(ebox i k) / ↑(elen i 0 k)) / 2 ^ #(mset (eset i) \ bset k) ≤ ebound i
    have : ebox i k ≠ 0 := by omega
    rw [raised_eq m0] at h1; rw [raised_eq (sub_pos.2 r1)] at h2
    --> h1 : eprev i 2 ≤ … ^ (↑(elen i 2 k) / ↑(ebox i k))
    --> h2 : … + (1 - r) ^ (↑(ebox i k) / ↑(elen i 0 k)) * … / 2 ^ #(mset (eset i) \ bset k) ≤ ebound i
    refine (D.rule (fun _ => zz0 _ _ _ _) l0 hp (by field_simp) h0.le lo (by grw [x, elow.eqn, ← le_max_left]; simp) y (zz_half g0_nonneg ?_ ?_ ?_)
      ((one_le_div (by positivity)).2 (Nat.cast_le.2 q)) (by field_simp) r0.le r1 r2 m0.le (m1 ▸ (miss_eq H d z).2.trans h1) (by rw [raised_eq r0, sub_sub_cancel]; field_simp)).trans h2
    --> ⊢ (fun s => if s = k then elen i 0 k else ebox i s) 0 ≠ 0
    all_goals dsimp only; split_ifs; exacts [l0, E.pos i hi _ (by omega)]
  · obtain ⟨x, y, z, h⟩ := (E.four i hi).resolve_left (· d)
    --> x : ebox i 0 = 2;  y : ebox i 1 = 2;  z : ebox i 2 = 11
    --> h : ∑ f ∈ range 4, ∑ k ∈ range 8, ∑ w ∈ range 2, ↑(share (eset i) f k w) * trace4 ((if f = 2 then 1 else f) * 8 + if f + w = 0 then k else 0) w ≤ ↑(mult (eset i) 2) * ebound i
    grw [Claim, x, y, z, ← mul_le_mul_iff_right₀ (mult_pos (eset i) 2), ← h, ZS_share (eset_lt i)]
    --> ⊢ ∑ f ∈ range 4, ∑ k ∈ range 8, ∑ w ∈ range 2, ↑(share (eset i) f k w) * sectr e 2 11 f k ↑w ≤ ∑ f ∈ range 4, ∑ k ∈ range 8, ∑ w ∈ range 2, ↑(share (eset i) f k w) * trace4 ((if f = 2 then 1 else f) * 8 + if f + w = 0 then k else 0) w
    gcongr with f hf k hk w hw
    --> f : ℕ;  hf : f ∈ range 4;  k : ℕ;  hk : k ∈ range 8;  w : ℕ;  hw : w ∈ range 2
    --> ⊢ sectr e 2 11 f k ↑w ≤ trace4 ((if f = 2 then 1 else f) * 8 + if f + w = 0 then k else 0) w
    rw [mem_range] at hf hk hw
    --> hf : f < 4;  hk : k < 8;  hw : w < 2
    refine le_trans (b := sectr ebase 2 11 f k w) (by simp only [sectr_eq, bw]; gcongr) (le_trans ?_ (trace_four (by split_ifs <;> omega) (by split_ifs <;> omega) hw (by split_ifs <;> omega)))
    --> ⊢ sectr ebase 2 11 f k ↑w ≤ sectr ebase 2 11 (if f = 2 then 1 else f) (if f + w = 0 then k else 0) ↑w
    split_ifs with h
    --> h : f = 2;  h✝ : f + w = 0  ⊢ sectr ebase 2 11 f k ↑w ≤ sectr ebase 2 11 1 k ↑w
    exacts [by omega, sectr_le.trans_eq (by simpa [h, gtw.eqn] using sectr_swap (h := 2) (f := 1) (k := 0)), le_rfl, sectr_le]
  · obtain ⟨a, b, x, y, p, q, h⟩ := (E.six.2 i hi).resolve_left (· d)
    --> a : ebox i 0 = 3;  b : ebox i 1 = 3;  x : miss i 0 2 (mor (eset i) 2) = 0
    --> y : miss i 1 2 (mand (eset i) 2) = 0;  p : elen i 0 2 ≤ ebox i 2;  q : elen i 1 2 ≤ ebox i 2
    --> h : max 1 (even6 (mor (eset i) 2) (ebox i 2) (elen i 0 2) (eprev i 0)) + rest6 (mand (eset i) 2) (ebox i 2) (elen i 1 2) (eprev i 1) * ↑(min 1 (msub 35 (eset i))) ≤ ebound i
    replace x := miss_eq H (by omega) x; replace y := miss_eq H (by omega) y
    --> x : elen i 0 2 ≠ 0 ∧ ZS (mset (mor (eset i) 2)) ∅ (line e i 2 (elen i 0 2)) ≤ eprev i 0
    --> y : elen i 1 2 ≠ 0 ∧ ZS (mset (mand (eset i) 2)) ∅ (line e i 2 (elen i 1 2)) ≤ eprev i 1
    simp only [line, a, b, Claim, ↓reduceIte, Nat.reduceEqDiff] at x y ⊢
    --> x : elen i 0 2 ≠ 0 ∧ ZS (mset (mor (eset i) 2)) ∅ (zz g0 e 3 3 (elen i 0 2)) ≤ eprev i 0
    --> y : elen i 1 2 ≠ 0 ∧ ZS (mset (mand (eset i) 2)) ∅ (zz g0 e 3 3 (elen i 1 2)) ≤ eprev i 1
    --> ⊢ ZS (mset (eset i)) ∅ (zz g0 e 3 3 (ebox i 2)) ≤ ebound i
    obtain ⟨m1, m2, -⟩ := mset_ops _ (eset_lt i) 2 (by omega)
    --> m1 : mset (mor (eset i) 2) = mset (eset i) ∪ bset 2
    --> m2 : mset (mand (eset i) 2) = mset (eset i) ∩ bset 2
    grw [← h, ← even_le he (eset_lt i) p x.2, m1]
    --> ⊢ … ≤ max 1 (ZS (mset (eset i) ∪ bset 2) ∅ (zz g0 e 3 3 (ebox i 2))) + rest6 (mand (eset i) 2) (ebox i 2) (elen i 1 2) (eprev i 1) * ↑(min 1 (msub 35 (eset i)))
    by_cases s : msub 35 (eset i) = 0
    --> s : msub 35 (eset i) = 0
    · rw [show _ ∪ bset 2 = _ from union_eq_left.2 (mset_eq.2.2.1.ge.trans (mset_sub s))]; /-> ⊢ … ≤ max 1 (ZS (mset (eset i)) ∅ (zz g0 e 3 3 (ebox i 2))) + … -/ simp [s]
    --> s : ¬msub 35 (eset i) = 0
    have R := rest_le he (eset_lt i) q y.2
    --> R : ZS (mset (mand (eset i) 2)) ∅ (zz g0 e 3 3 (ebox i 2)) ≤ sectr e 3 (ebox i 2) 0 0 0 + boltz6 (↑(theta 1 1) / 10240) ^ (ebox i 2 - elen i 1 2) * (1 - sectr e 3 (elen i 1 2) 0 0 0) + rest6 (mand (eset i) 2) (ebox i 2) (elen i 1 2) (eprev i 1)
    simp only [m2, sectr, show cls 0 0 0 = 0 by decide, sect_zero, bset, ↓reduceIte, Nat.reduceEqDiff] at R ⊢
    --> R : ZS (mset (eset i) ∩ {0, 1, 5}) ∅ (zz g0 e 3 3 (ebox i 2)) ≤ ZS {0, 1, 5} ∅ (zz g0 e 3 3 (ebox i 2)) + … * (1 - ZS {0, 1, 5} ∅ (zz g0 e 3 3 (elen i 1 2))) + …
    --> ⊢ … ≤ max 1 (ZS (mset (eset i) ∪ {0, 1, 5}) ∅ (zz g0 e 3 3 (ebox i 2))) + …
    rw [min_eq_left (by omega), Nat.cast_one]
    --> ⊢ ZS (mset (eset i)) ∅ (zz g0 e 3 3 (ebox i 2)) ≤ max 1 (ZS (mset (eset i) ∪ {0, 1, 5}) ∅ (zz g0 e 3 3 (ebox i 2))) + rest6 (mand (eset i) 2) (ebox i 2) (elen i 1 2) (eprev i 1) * 1
    generalize ebox i 2 = c, elen i 1 2 = n, mset (eset i) = S at R y q ⊢
    --> c n : ℕ;  S : Finset (Fin 6)
    --> R : ZS (S ∩ {0, 1, 5}) ∅ (zz g0 e 3 3 c) ≤ ZS {0, 1, 5} ∅ (zz g0 e 3 3 c) + boltz6 (↑(theta 1 1) / 10240) ^ (c - n) * (1 - ZS {0, 1, 5} ∅ (zz g0 e 3 3 n)) + rest6 (mand (eset i) 2) c n (eprev i 1)
    --> y : n ≠ 0 ∧ ZS (mset (mand (eset i) 2)) ∅ (zz g0 e 3 3 n) ≤ eprev i 1;  q : n ≤ c
    --> ⊢ ZS S ∅ (zz g0 e 3 3 c) ≤ max 1 (ZS (S ∪ {0, 1, 5}) ∅ (zz g0 e 3 3 c)) + rest6 (mand (eset i) 2) c n (eprev i 1) * 1
    have M := ZS_modular (zz0 e 3 3 c) S {0, 1, 5}
    --> M : ZS S ∅ (zz g0 e 3 3 c) + ZS {0, 1, 5} ∅ (zz g0 e 3 3 c) ≤ ZS (S ∪ {0, 1, 5}) ∅ (zz g0 e 3 3 c) + ZS (S ∩ {0, 1, 5}) ∅ (zz g0 e 3 3 c)
    have g0 := (boltz_eq (theta 1 1 / 10240) ▸ bw_pos ..).le
    --> g0 : 0 ≤ boltz6 (↑(theta 1 1) / 10240)
    rcases le_total 1 (ZS {0, 1, 5} ∅ (zz Neel.g0 e 3 3 n)) with l | l
    --> l : 1 ≤ ZS {0, 1, 5} ∅ (zz Neel.g0 e 3 3 n)
    · grw [← le_max_right]; /-> ⊢ ZS S ∅ (zz Neel.g0 e 3 3 c) ≤ ZS (S ∪ {0, 1, 5}) ∅ (zz Neel.g0 e 3 3 c) + … -/ nlinarith only [R, M, l, pow_nonneg g0 (c - n)]
    --> l : ZS {0, 1, 5} ∅ (zz Neel.g0 e 3 3 n) ≤ 1
    have := y.1
    --> this : n ≠ 0
    have hp := (one_le_div (α := ℝ) (by positivity)).2 (Nat.cast_le.2 q)
    --> hp : 1 ≤ ↑c / ↑n
    have := (((dir_t Neel.g0 e 3 3).ps (χ := ∅) le_rfl (by simp)).le_rpow (M := c) y.1 hp (by field_simp) le_rfl).trans (rpow_le_self_of_le_one (ZS_nonneg (zz0 _ _ _ _)) l hp)
    --> this : ZS {0, 1, 5} ∅ (zz Neel.g0 e 3 3 c) ≤ ZS {0, 1, 5} ∅ (zz Neel.g0 e 3 3 n)
    grw [← le_max_left]; /-> ⊢ ZS S ∅ (zz Neel.g0 e 3 3 c) ≤ 1 + rest6 (mand (eset i) 2) c n (eprev i 1) * 1 -/ nlinarith only [R, M, l, this, pow_le_one₀ (n := c - n) g0 E.six.1, ZS_anti (zz0 e 3 3 c) (subset_union_right (s₁ := S) (s₂ := {0, 1, 5}))]
  · obtain ⟨l, x, y, z, h⟩ := (E.big i hi).resolve_left (· d)
    --> l : elog i < elevel i;  x : ebox i 0 = cside (elog i + 1);  y : ebox i 1 = cside (elog i + 1)
    --> z : ebox i 2 = cside (elog i + 1) * 8;  h : rexp (ceta (elog i + 1)) ≤ ebound i
    rw [Claim, x, y, z]
    --> ⊢ ZS (mset (eset i)) ∅ (zz g0 e (cside (elog i + 1)) (cside (elog i + 1)) (cside (elog i + 1) * 8)) ≤ ebound i
    exact (ZS_anti (zz0 _ _ _ _) (empty_subset _)).trans ((A _ l).trans h)

lemma holds_le (he : ebase ≤ e) (A : ∀ j < n, cube g0 e (cside (j + 1)) ≤ exp (ceta (j + 1))) ⦃a b c m u⦄ (h : holds n a b c m u ≠ 0) :
    ZS (mset m) ∅ (zz g0 e a b c) ≤ u := by
  obtain ⟨i, hi, h⟩ := exists_ne_zero_of_sum_ne_zero (holds.eqn .. ▸ h)
  --> i : ℕ;  hi : i ∈ range nclaim
  --> h : (if elevel i ≤ n ∧ ebox i 0 = a ∧ ebox i 1 = b ∧ ebox i 2 = c ∧ msub (eset i) m = 0 ∧ ebound i ≤ u then 1 else 0) ≠ 0
  obtain ⟨⟨l, rfl, rfl, rfl, s, h⟩, -⟩ := ite_ne_right_iff.1 h
  --> l : elevel i ≤ n;  h✝¹ : holds n (ebox i 0) (ebox i 1) (ebox i 2) m u ≠ 0
  --> h✝ : (if elevel i ≤ n ∧ ebox i 0 = ebox i 0 ∧ ebox i 1 = ebox i 1 ∧ ebox i 2 = ebox i 2 ∧ msub (eset i) m = 0 ∧ ebound i ≤ u then 1 else 0) ≠ 0
  --> s : msub (eset i) m = 0;  h : ebound i ≤ u
  --> ⊢ ZS (mset m) ∅ (zz g0 e (ebox i 0) (ebox i 1) (ebox i 2)) ≤ u
  exact (ZS_anti (zz0 _ _ _ _) (mset_sub s)).trans ((claim he (mem_range.1 hi) fun j h => A j (by omega)).trans h)

end Neel

end
end

section -- Q1.Core

/-! The Temple step for one twist: a quadratic inequality from a small semidefinite certificate. -/
noncomputable section
open Matrix Finset
namespace Neel

def Psd (n : ℕ) (m : ℕ → ℕ → ℝ) : Prop := … (left out)

lemma Psd.vec {X : Type*} [Fintype X] {n m} (h : Psd n m) (v : ℕ → X → ℝ) : 0 ≤ ∑ i ∈ range n, ∑ j ∈ range n, m i j * (v i ⬝ᵥ v j) := by
  simp only [dotProduct, Finset.mul_sum]
  --> ⊢ 0 ≤ ∑ x ∈ range n, ∑ j ∈ range n, ∑ i, m x j * (v x i * v j i)
  simp only [ sum_comm (t := (univ : Finset X)), mul_left_comm (m _ _)]
  --> ⊢ 0 ≤ ∑ y, ∑ x ∈ range n, ∑ x_1 ∈ range n, v x y * (m x x_1 * v x_1 y)
  exact sum_nonneg fun σ _ => by simpa only [mul_assoc] using h fun i => v i σ

variable {a : ℕ} {p : Z2 × Z2} {E o Δ D F f W : ℝ} {x y : Vec a}

def Hp (E : ℝ) (p : Z2 × Z2) : Vec a →ₗ[ℝ] Vec a := E • .id - (K0 g0 a p).mulVecLin
/-- The number of flipped spins, up to a constant. -/
def Ob (o : ℝ) : Vec a →ₗ[ℝ] Vec a := o • .id - (2 * a ^ 2 : ℝ) • .mulLeft ℝ mag
def Pv (p : Z2 × Z2) : Vec a →ₗ[ℝ] Vec a := ∑ χ, (dotProductBilin ℝ ℝ (vac g0 a p χ)).smulRight (vac g0 a p χ)
def Qv (p : Z2 × Z2) : Vec a →ₗ[ℝ] Vec a := .id - Pv p

lemma Hp_apply : Hp E p x = E • x - K0 g0 a p *ᵥ x := rfl
lemma Ob_apply : Ob o x = o • x - (2 * a ^ 2 : ℝ) • (mag * x) := rfl
lemma Pv_apply : Pv p x = ∑ χ, (vac g0 a p χ ⬝ᵥ x) • vac g0 a p χ := by simp [Pv]
lemma Qv_apply : Qv p x = x - Pv p x := rfl
attribute [irreducible] Hp Ob Pv Qv

lemma Hp_dot : Hp E p x ⬝ᵥ y = x ⬝ᵥ Hp E p y := by simp [Hp_apply, KK_symm.dot]
lemma Ob_dot : Ob o x ⬝ᵥ y = x ⬝ᵥ Ob o y := by simp [Ob_apply, diag_dot]
lemma Hp_vac (χ) : Hp E p (vac g0 a p χ) = (E - evac g0 a p χ) • vac g0 a p χ := by rw [Hp_apply, Spec.eig, sub_smul]
lemma vac_Hp (χ) : vac g0 a p χ ⬝ᵥ Hp E p x = (E - evac g0 a p χ) * (vac g0 a p χ ⬝ᵥ x) := by simp [← Hp_dot, Hp_vac]
lemma vac_Pv (χ) : vac g0 a p χ ⬝ᵥ Pv p x = vac g0 a p χ ⬝ᵥ x := by simp [Pv_apply, dotProduct_sum, vac_orth]
lemma vac_Qv (χ) : vac g0 a p χ ⬝ᵥ Qv p x = 0 := by simp [Qv_apply, vac_Pv]
lemma Pv_dot : Pv p x ⬝ᵥ y = ∑ χ, (vac g0 a p χ ⬝ᵥ x) * (vac g0 a p χ ⬝ᵥ y) := by simp [Pv_apply, sum_dotProduct]
lemma dot_Pv : x ⬝ᵥ Pv p y = Pv p x ⬝ᵥ y := by rw [dotProduct_comm]; /-> ⊢ (Pv p) y ⬝ᵥ x = (Pv p) x ⬝ᵥ y -/ simp only [Pv_dot, mul_comm]
lemma Qv_Qv : Qv p x ⬝ᵥ Qv p y = Qv p x ⬝ᵥ y := by simp [Qv_apply (x := y), dot_Pv, Pv_dot, vac_Qv]
lemma dot_split (p) (x y : Vec a) : x ⬝ᵥ y = Qv p x ⬝ᵥ Qv p y + Pv p x ⬝ᵥ Pv p y := by rw [Qv_Qv]; /-> ⊢ x ⬝ᵥ y = (Qv p) x ⬝ᵥ y + (Pv p) x ⬝ᵥ (Pv p) y -/ simp [Qv_apply, Pv_dot, vac_Pv]
lemma Pv_Hp : Pv p (Hp E p x) = Hp E p (Pv p x) := by simp [Pv_apply, vac_Hp, Hp_vac, smul_smul, mul_comm]
lemma Qv_Hp : Qv p (Hp E p x) = Hp E p (Qv p x) := by simp [Qv_apply, Pv_Hp]
lemma Pv_Qv : Pv p (Qv p x) = 0 := by simp [Pv_apply, vac_Qv]
lemma Pv_le : Pv p x ⬝ᵥ Pv p x ≤ x ⬝ᵥ x := by linarith [dot_split p x x, dot_self_nonneg (Qv p x)]
lemma Qv_le : Qv p x ⬝ᵥ Qv p x ≤ x ⬝ᵥ x := by linarith [dot_split p x x, dot_self_nonneg (Pv p x)]

lemma TInv.ob (h : x ∈ TInv a p) : Ob o x ∈ TInv a p := by
  rw [Ob_apply]; /-> ⊢ o • x - (2 * ↑a ^ 2) • (mag * x) ∈ TInv a p -/ exact sub_mem (Submodule.smul_mem _ _ h) (Submodule.smul_mem _ _ (TInv.mul h id))

lemma mag_le (x : Vec a) : (mag * x) ⬝ᵥ (mag * x) ≤ x ⬝ᵥ x := sum_le_sum fun σ _ => by
  --> ⊢ (mag * x) σ * (mag * x) σ ≤ x σ * x σ
  have : mag σ ^ 2 ≤ 1 := by grw [sq_le_one_iff_abs_le_one, mag, abs_div, abs_sum_le_sum_abs]; /-> ⊢ (∑ i, |sg (σ i)|) / |↑(sz a) * ↑(sz a)| ≤ 1 -/ simp [div_self_le_one]
  simp only [Pi.mul_apply]; /-> ⊢ mag σ * x σ * (mag σ * x σ) ≤ x σ * x σ -/ nlinarith only [this, sq_nonneg (x σ)]

lemma fsum_ob (E o p) (ha : a ≠ 0) (x : Vec a) :
    Ob o x ⬝ᵥ Hp E p (Ob o x) = Ob o x ⬝ᵥ Ob o (Hp E p x) + 2 * (x ⬝ᵥ K0 g0 a p *ᵥ x - x ⬝ᵥ K0 0 a p *ᵥ x) := by
  rw [← (eq_div_iff (by positivity)).1 (fsum g0 p ha x)]
  --> ⊢ (Ob o) x ⬝ᵥ (Hp E p) ((Ob o) x) = (Ob o) x ⬝ᵥ (Ob o) ((Hp E p) x) + 2 * (((mag * x) ⬝ᵥ (mag * K0 g0 a p *ᵥ x) - (mag * x) ⬝ᵥ K0 g0 a p *ᵥ (mag * x)) * (2 * ↑a ^ 4))
  simp only [Ob_apply, Hp_apply, mulVec_sub, mulVec_smul, mul_sub mag, mul_smul_comm _ mag, dotProduct_sub, sub_dotProduct,
    dotProduct_smul, smul_dotProduct, diag_dot mag x, smul_eq_mul]
  rw [← KK_symm.dot x (mag * x), dotProduct_comm (_ *ᵥ x)]; ring

structure Gapped (a : ℕ) (p : Z2 × Z2) (E Δ D F f : ℝ) : Prop where
  a0 : a ≠ 0
  mem : ∀ χ, vac g0 a p χ ∈ TInv a p
  near : ∀ χ, |E - evac g0 a p χ| ≤ D
  gap : ∀ x ∈ TInv a p, Δ * (Qv p x ⬝ᵥ Qv p x) ≤ Qv p x ⬝ᵥ Hp E p (Qv p x)
  kin : ∀ x, 2 * (x ⬝ᵥ K0 g0 a p *ᵥ x - x ⬝ᵥ K0 0 a p *ᵥ x) ≤ F * (x ⬝ᵥ x) + f * (x ⬝ᵥ Hp E p x)

lemma TInv.qv (G : ∀ χ, vac g0 a p χ ∈ TInv a p) (h : x ∈ TInv a p) : Qv p x ∈ TInv a p := by
  rw [Qv_apply, Pv_apply]; /-> ⊢ x - ∑ χ, (vac g0 a p χ ⬝ᵥ x) • vac g0 a p χ ∈ TInv a p -/ exact sub_mem h (sum_mem fun χ _ => Submodule.smul_mem _ _ (G χ))

namespace Gapped
variable (G : Gapped a p E Δ D F f)
include G

lemma fsum (o x) : Qv p (Ob o x) ⬝ᵥ Hp (a := a) E p (Qv p (Ob o x)) ≤
    Ob o x ⬝ᵥ Ob o (Hp E p x) + D * (Pv p (Ob o x) ⬝ᵥ Pv p (Ob o x)) + F * (x ⬝ᵥ x) + f * (x ⬝ᵥ Hp E p x) := by
  have this (y : Vec a) : -D * (Pv p y ⬝ᵥ Pv p y) ≤ Pv p y ⬝ᵥ Pv p (Hp E p y) := by
    simp only [Pv_dot, vac_Pv, vac_Hp, Finset.mul_sum]
    --> ⊢ ∑ i, -D * (vac g0 a p i ⬝ᵥ y * vac g0 a p i ⬝ᵥ y) ≤ ∑ x, vac g0 a p x ⬝ᵥ y * ((E - evac g0 a p x) * vac g0 a p x ⬝ᵥ y)
    exact sum_le_sum fun χ _ => by nlinarith only [neg_le_of_abs_le (G.near χ), sq_nonneg (vac g0 a p χ ⬝ᵥ y)]
  rw [← Qv_Hp]
  --> ⊢ (Qv p) ((Ob o) x) ⬝ᵥ (Qv p) ((Hp E p) ((Ob o) x)) ≤ …
  linarith [this (Ob o x), fsum_ob E o p G.a0 x, G.kin x, dot_split p (Ob o x) (Hp E p (Ob o x))]

lemma leak (f0 : 0 ≤ f) (h1 : 2 * D < Δ) (hW : F + (f + 8 * a ^ 4) * D ≤ Δ * W) (o) (x : Vec a) :
    Pv p (Ob o (Qv p x)) ⬝ᵥ Pv p (Ob o (Qv p x)) ≤ W * (Qv p x ⬝ᵥ Qv p x) := by
  have D0 := (abs_nonneg _).trans (G.near 0)
  --> D0 : 0 ≤ D
  obtain ⟨w, hw⟩ : ∃ w : Z2 → Vec a, ∀ χ, w χ = Qv p (Ob 0 (vac g0 a p χ)) := ⟨_, fun _ => rfl⟩
  have h2 (χ) : w χ ⬝ᵥ w χ ≤ W := by
    have := (G.gap _ (TInv.ob (G.mem χ))).trans (G.fsum 0 _)
    --> this : Δ * (Qv p) ((Ob 0) (vac g0 a p χ)) ⬝ᵥ (Qv p) ((Ob 0) (vac g0 a p χ)) ≤ (Ob 0) (vac g0 a p χ) ⬝ᵥ (Ob 0) ((Hp E p) (vac g0 a p χ)) + D * (Pv p) ((Ob 0) (vac g0 a p χ)) ⬝ᵥ (Pv p) ((Ob 0) (vac g0 a p χ)) + F * vac g0 a p χ ⬝ᵥ vac g0 a p χ + f * vac g0 a p χ ⬝ᵥ (Hp E p) (vac g0 a p χ)
    simp only [← hw, Hp_vac, map_smul, dotProduct_smul, smul_eq_mul, vac_orth, if_true] at this
    --> this : Δ * w χ ⬝ᵥ w χ ≤ (E - evac g0 a p χ) * (Ob 0) (vac g0 a p χ) ⬝ᵥ (Ob 0) (vac g0 a p χ) + … + F * 1 + f * ((E - evac g0 a p χ) * 1)
    have z := dot_self_nonneg (Ob 0 (vac g0 a p χ))
    --> z : 0 ≤ (Ob 0) (vac g0 a p χ) ⬝ᵥ (Ob 0) (vac g0 a p χ)
    grw [Pv_le, le_of_abs_le (G.near χ)] at this
    --> this : Δ * w χ ⬝ᵥ w χ ≤ D * … + D * (Ob 0) (vac g0 a p χ) ⬝ᵥ (Ob 0) (vac g0 a p χ) + F * 1 + f * (D * 1)
    simp only [Ob_apply, zero_smul, zero_sub, neg_dotProduct_neg, dotProduct_smul, smul_dotProduct, smul_eq_mul] at this
    --> this : Δ * w χ ⬝ᵥ w χ ≤ D * (2 * ↑a ^ 2 * (2 * ↑a ^ 2 * (mag * vac g0 a p χ) ⬝ᵥ (mag * vac g0 a p χ))) + D * (2 * ↑a ^ 2 * (2 * ↑a ^ 2 * (mag * vac g0 a p χ) ⬝ᵥ (mag * vac g0 a p χ))) + F * 1 + f * (D * 1)
    grw [mag_le, vac_orth, if_pos rfl] at this
    --> this : Δ * w χ ⬝ᵥ w χ ≤ D * (2 * ↑a ^ 2 * (2 * ↑a ^ 2 * 1)) + D * (2 * ↑a ^ 2 * (2 * ↑a ^ 2 * 1)) + F * 1 + f * (D * 1)
    exact le_of_mul_le_mul_left (a := Δ) (by linarith) (by linarith)
  have h3 : w 0 ⬝ᵥ w 1 = 0 := by
    have := sector_orth (odd_mem mag_cfl ((spec0 g0 a 0 p).mem 0)) (odd_mem mag_cfl ((spec0 g0 a 1 p).mem 0)) (by simp)
    --> this : (mag * (spec0 g0 a 0 p).v 0) ⬝ᵥ (mag * (spec0 g0 a 1 p).v 0) = 0
    rw [hw, hw, Qv_Qv]; /-> ⊢ (Qv p) ((Ob 0) (vac g0 a p 0)) ⬝ᵥ (Ob 0) (vac g0 a p 1) = 0 -/ simp [Qv_apply, Pv_dot, Ob_apply, this, sum_z2, vac_mag]
  have h4 (χ) : vac g0 a p χ ⬝ᵥ Ob o (Qv p x) = Qv p x ⬝ᵥ w χ := by
    rw [hw, Qv_Qv]; /-> ⊢ vac g0 a p χ ⬝ᵥ (Ob o) ((Qv p) x) = (Qv p) x ⬝ᵥ (Ob 0) (vac g0 a p χ) -/ simp [Ob_apply, vac_Qv, dot_diag mag (Qv p x)]
  simp only [Pv_dot, vac_Pv, h4, sum_z2]
  --> ⊢ (Qv p) x ⬝ᵥ w 0 * (Qv p) x ⬝ᵥ w 0 + (Qv p) x ⬝ᵥ w 1 * (Qv p) x ⬝ᵥ w 1 ≤ W * (Qv p) x ⬝ᵥ (Qv p) x
  generalize Qv p x = y
  --> y : Vec a  ⊢ y ⬝ᵥ w 0 * y ⬝ᵥ w 0 + y ⬝ᵥ w 1 * y ⬝ᵥ w 1 ≤ W * y ⬝ᵥ y
  have := dot_sq_le y ((y ⬝ᵥ w 0) • w 0 + (y ⬝ᵥ w 1) • w 1)
  --> this : (y ⬝ᵥ ((y ⬝ᵥ w 0) • w 0 + (y ⬝ᵥ w 1) • w 1)) ^ 2 ≤ y ⬝ᵥ y * ((y ⬝ᵥ w 0) • w 0 + (y ⬝ᵥ w 1) • w 1) ⬝ᵥ ((y ⬝ᵥ w 0) • w 0 + (y ⬝ᵥ w 1) • w 1)
  simp only [dotProduct_add, add_dotProduct, dotProduct_smul, smul_dotProduct, smul_eq_mul, dotProduct_comm (w 1) (w 0), h3,
    mul_zero, add_zero, zero_add, ← mul_assoc, ← sq] at this
  --> this : ((y ⬝ᵥ w 0) ^ 2 + (y ⬝ᵥ w 1) ^ 2) ^ 2 ≤ y ⬝ᵥ y * ((y ⬝ᵥ w 0) ^ 2 * w 0 ⬝ᵥ w 0 + (y ⬝ᵥ w 1) ^ 2 * w 1 ⬝ᵥ w 1)
  have z := dot_self_nonneg y
  --> z : 0 ≤ y ⬝ᵥ y
  grw [h2, h2] at this
  --> this : ((y ⬝ᵥ w 0) ^ 2 + (y ⬝ᵥ w 1) ^ 2) ^ 2 ≤ y ⬝ᵥ y * ((y ⬝ᵥ w 0) ^ 2 * W + (y ⬝ᵥ w 1) ^ 2 * W)
  nlinarith only [this, mul_nonneg z ((dot_self_nonneg _).trans (h2 0))]

end Gapped

/-- Multipliers `y 0..4` for the data and `y 5..11` for the constraints. -/
structure Cert (Δ D F f W κ s : ℝ) (y : ℕ → ℝ) : Prop where
  pos : 0 ≤ y 5 ∧ 0 ≤ y 6 ∧ 0 ≤ y 7 ∧ 0 ≤ y 8
  exc : Psd 5 fun i j =>
    if i = 0 then if j = 0 then y 5 * (Δ * y 9 ^ 2 - F) + y 6 * Δ - W * (y 7 * y 10 ^ 2 + y 8) else if j = 1 then 2 * y 5 * Δ * y 9 - s
      else if j = 2 then -(y 5 * (f + y 9 ^ 2) + y 6 + 2 * W * y 7 * y 10) else if j = 3 then y 11 else 2 * s
    else if i = 1 then if j = 1 then y 5 * Δ else if j = 2 then -(2 * y 5 * y 9 + y 11) else if j = 3 then -y 5 else 0
    else if i = 2 then if j = 2 then y 0 - W * y 7 else if j = 3 then y 1 else if j = 4 then y 3 else 0
    else if i = j then if i = 3 then y 2 else y 4 else 0
  vac : Psd 3 fun i j =>
    if i = 0 then if j = 0 then y 7 * y 10 ^ 2 + y 8 - y 5 * D - κ else if j = 1 then 2 * y 7 * y 10 - y 5 else 2 * κ
    else if i = j then if i = 1 then y 2 + y 7 else y 4 - κ else 0

theorem Gapped.core (G : Gapped a p E Δ D F f) (f0 : 0 ≤ f) (h1 : 2 * D < Δ) (hW : F + (f + 8 * a ^ 4) * D ≤ Δ * W) {κ s y}
    (C : Cert Δ D F f W κ s y) (hx : x ∈ TInv a p) (o) (r : Vec a) :
    let ε := Qv p x; let ρ := Qv p (Hp E p x)
    s * (ε ⬝ᵥ Ob o ε - 2 * (ε ⬝ᵥ r)) + κ * (Pv p (r - Ob o ε) ⬝ᵥ Pv p (r - Ob o ε)) ≤
      y 0 * (ρ ⬝ᵥ ρ) + y 1 * (ρ ⬝ᵥ Ob o ρ) + y 2 * (Ob o ρ ⬝ᵥ Ob o ρ) + y 3 * (ρ ⬝ᵥ r) + y 4 * (r ⬝ᵥ r) := by
  intro ε ρ
  --> ε ρ : Vec a
  --> ⊢ s * (ε ⬝ᵥ (Ob o) ε - 2 * ε ⬝ᵥ r) + κ * (Pv p) (r - (Ob o) ε) ⬝ᵥ (Pv p) (r - (Ob o) ε) ≤ y 0 * ρ ⬝ᵥ ρ + y 1 * ρ ⬝ᵥ (Ob o) ρ + y 2 * (Ob o) ρ ⬝ᵥ (Ob o) ρ + y 3 * ρ ⬝ᵥ r + y 4 * r ⬝ᵥ r
  have eε : Qv p x = ε := rfl
  have eρ : Qv p (Hp E p x) = ρ := rfl
  have eH : Hp E p ε = ρ := Qv_Hp.symm
  have I0 := G.fsum o ε
  --> I0 : (Qv p) ((Ob o) ε) ⬝ᵥ (Hp E p) ((Qv p) ((Ob o) ε)) ≤ (Ob o) ε ⬝ᵥ (Ob o) ((Hp E p) ε) + D * (Pv p) ((Ob o) ε) ⬝ᵥ (Pv p) ((Ob o) ε) + F * ε ⬝ᵥ ε + f * ε ⬝ᵥ (Hp E p) ε
  have I1 := G.gap (Ob o ε + y 9 • x) (add_mem (TInv.ob (TInv.qv G.mem hx)) (Submodule.smul_mem _ _ hx))
  --> I1 : Δ * (Qv p) ((Ob o) ε + y 9 • x) ⬝ᵥ (Qv p) ((Ob o) ε + y 9 • x) ≤ (Qv p) ((Ob o) ε + y 9 • x) ⬝ᵥ (Hp E p) ((Qv p) ((Ob o) ε + y 9 • x))
  have I2 := G.gap x hx
  --> I2 : Δ * (Qv p) x ⬝ᵥ (Qv p) x ≤ (Qv p) x ⬝ᵥ (Hp E p) ((Qv p) x)
  have I3 := G.leak f0 h1 hW o (Hp E p x + y 10 • x)
  --> I3 : (Pv p) ((Ob o) ((Qv p) ((Hp E p) x + y 10 • x))) ⬝ᵥ (Pv p) ((Ob o) ((Qv p) ((Hp E p) x + y 10 • x))) ≤ W * (Qv p) ((Hp E p) x + y 10 • x) ⬝ᵥ (Qv p) ((Hp E p) x + y 10 • x)
  have I4 := G.leak f0 h1 hW o x
  --> I4 : (Pv p) ((Ob o) ((Qv p) x)) ⬝ᵥ (Pv p) ((Ob o) ((Qv p) x)) ≤ W * (Qv p) x ⬝ᵥ (Qv p) x
  have I5 : Qv p (Ob o ε) ⬝ᵥ ρ = ε ⬝ᵥ Qv p (Ob o ρ) := by rw [dotProduct_comm, Qv_Qv, Qv_Qv, dotProduct_comm, Ob_dot]
  have A := C.exc.vec ([ε, Qv p (Ob o ε), ρ, Qv p (Ob o ρ), Qv p r].getD · 0)
  have B := C.vac.vec ([Pv p (Ob o ε), Pv p (Ob o ρ), Pv p r].getD · 0)
  --> B : 0 ≤ ∑ i ∈ range 3, ∑ j ∈ range 3, (if i = 0 then if j = 0 then y 7 * y 10 ^ 2 + y 8 - y 5 * D - κ else if j = 1 then 2 * y 7 * y 10 - y 5 else 2 * κ else if i = j then if i = 1 then y 2 + y 7 else y 4 - κ else 0) * [(Pv p) ((Ob o) ε), (Pv p) ((Ob o) ρ), (Pv p) r].getD i 0 ⬝ᵥ [(Pv p) ((Ob o) ε), (Pv p) ((Ob o) ρ), (Pv p) r].getD j 0
  simp only [↓sum_range_succ, ↓sum_range_zero, ↓reduceIte, Nat.reduceEqDiff, List.getD_cons_succ, List.getD_cons_zero] at A B
  rw [← Qv_Qv (y := Ob o ε), ← Qv_Qv (y := Ob o ρ), ← Qv_Qv (y := r), ← Qv_Qv (y := r), dot_split p (Ob o ρ), dot_split p r]
  --> ⊢ s * ((Qv p) x ⬝ᵥ (Qv p) ((Ob o) ε) - 2 * (Qv p) x ⬝ᵥ (Qv p) r) + … ≤ y 0 * ρ ⬝ᵥ ρ + y 1 * (Qv p) ((Hp E p) x) ⬝ᵥ (Qv p) ((Ob o) ρ) + y 2 * ((Qv p) ((Ob o) ρ) ⬝ᵥ (Qv p) ((Ob o) ρ) + (Pv p) ((Ob o) ρ) ⬝ᵥ (Pv p) ((Ob o) ρ)) + y 3 * (Qv p) ((Hp E p) x) ⬝ᵥ (Qv p) r + y 4 * ((Qv p) r ⬝ᵥ (Qv p) r + (Pv p) r ⬝ᵥ (Pv p) r)
  rw [dot_split p (Ob o ε)] at I0
  --> I0 : … ≤ (Qv p) ((Ob o) ε) ⬝ᵥ (Qv p) ((Ob o) ((Hp E p) ε)) + (Pv p) ((Ob o) ε) ⬝ᵥ (Pv p) ((Ob o) ((Hp E p) ε)) + … + F * ε ⬝ᵥ ε + f * ε ⬝ᵥ (Hp E p) ε
  clear_value ε ρ
  simp only [map_add, map_sub, map_smul, eε, eρ, eH, dotProduct_add, add_dotProduct, dotProduct_sub, sub_dotProduct, dotProduct_smul,
    smul_dotProduct, smul_eq_mul, ← Hp_dot (x := ε)] at I0 I1 I2 I3 I4 ⊢
  --> I0 : … ≤ (Qv p) ((Ob o) ε) ⬝ᵥ (Qv p) ((Ob o) ρ) + (Pv p) ((Ob o) ε) ⬝ᵥ (Pv p) ((Ob o) ρ) + … + F * ε ⬝ᵥ ε + f * ε ⬝ᵥ ρ
  --> I1 : Δ * ((Qv p) ((Ob o) ε) ⬝ᵥ (Qv p) ((Ob o) ε) + y 9 * ε ⬝ᵥ (Qv p) ((Ob o) ε) + y 9 * ((Qv p) ((Ob o) ε) ⬝ᵥ ε + y 9 * ε ⬝ᵥ ε)) ≤ (Qv p) ((Ob o) ε) ⬝ᵥ (Hp E p) ((Qv p) ((Ob o) ε)) + y 9 * ρ ⬝ᵥ (Qv p) ((Ob o) ε) + y 9 * ((Qv p) ((Ob o) ε) ⬝ᵥ ρ + y 9 * ε ⬝ᵥ ρ)
  --> I2 : Δ * ε ⬝ᵥ ε ≤ ε ⬝ᵥ ρ
  --> I3 : (Pv p) ((Ob o) ρ) ⬝ᵥ (Pv p) ((Ob o) ρ) + y 10 * (Pv p) ((Ob o) ε) ⬝ᵥ (Pv p) ((Ob o) ρ) + y 10 * ((Pv p) ((Ob o) ρ) ⬝ᵥ (Pv p) ((Ob o) ε) + y 10 * (Pv p) ((Ob o) ε) ⬝ᵥ (Pv p) ((Ob o) ε)) ≤ W * (ρ ⬝ᵥ ρ + y 10 * ε ⬝ᵥ ρ + y 10 * (ρ ⬝ᵥ ε + y 10 * ε ⬝ᵥ ε))
  --> I4 : (Pv p) ((Ob o) ε) ⬝ᵥ (Pv p) ((Ob o) ε) ≤ W * ε ⬝ᵥ ε
  --> ⊢ s * (ε ⬝ᵥ (Qv p) ((Ob o) ε) - 2 * ε ⬝ᵥ (Qv p) r) + κ * ((Pv p) r ⬝ᵥ (Pv p) r - (Pv p) ((Ob o) ε) ⬝ᵥ (Pv p) r - ((Pv p) r ⬝ᵥ (Pv p) ((Ob o) ε) - (Pv p) ((Ob o) ε) ⬝ᵥ (Pv p) ((Ob o) ε))) ≤ y 0 * ρ ⬝ᵥ ρ + y 1 * ρ ⬝ᵥ (Qv p) ((Ob o) ρ) + … + y 3 * ρ ⬝ᵥ (Qv p) r + …
  simp only [dotProduct_comm] at I0 I1 I2 I3 I4 I5 A B ⊢
  --> I1 : Δ * (… + y 9 * (ε ⬝ᵥ (Qv p) ((Ob o) ε) + y 9 * ε ⬝ᵥ ε)) ≤ … + y 9 * (ρ ⬝ᵥ (Qv p) ((Ob o) ε) + y 9 * ε ⬝ᵥ ρ)
  --> I3 : … + y 10 * ((Pv p) ((Ob o) ε) ⬝ᵥ (Pv p) ((Ob o) ρ) + …) ≤ W * (ρ ⬝ᵥ ρ + y 10 * ε ⬝ᵥ ρ + y 10 * (ε ⬝ᵥ ρ + y 10 * ε ⬝ᵥ ε))
  --> I5 : ρ ⬝ᵥ (Qv p) ((Ob o) ε) = ε ⬝ᵥ (Qv p) ((Ob o) ρ)
  --> ⊢ … + κ * ((Pv p) r ⬝ᵥ (Pv p) r - (Pv p) r ⬝ᵥ (Pv p) ((Ob o) ε) - …) ≤ …
  obtain ⟨y5, y6, y7, y8⟩ := C.pos
  --> y5 : 0 ≤ y 5;  y6 : 0 ≤ y 6;  y7 : 0 ≤ y 7;  y8 : 0 ≤ y 8
  linear_combination A + B + y 5 * (I0 + I1) + y 6 * I2 + y 7 * I3 + y 8 * I4 - y 11 * I5

lemma vac_block (o) (h : 0 < o) (G : ∀ χ, vac g0 a p χ ∈ TInv a p) (x : Vec a) :
    let d := Pv p x ⬝ᵥ Ob o (Pv p x) - (o - 2 * a ^ 2 * |mu g0 a p|) * (Pv p x ⬝ᵥ Pv p x)
    0 ≤ d ∧ 2 * o * d ≤ Pv p (Ob o (Pv p x)) ⬝ᵥ Pv p (Ob o (Pv p x)) := by
  have e : mu g0 a p = _ := sbar_mag fun _ => TInv.shift (G 1) (G 0) _
  --> e : mu g0 a p = (spec0 g0 a 1 p).v 0 ⬝ᵥ (mag * (spec0 g0 a 0 p).v 0)
  simp only [Pv_dot, vac_Pv]
  --> ⊢ 0 ≤ ∑ χ, vac g0 a p χ ⬝ᵥ x * vac g0 a p χ ⬝ᵥ (Ob o) ((Pv p) x) - (o - 2 * ↑a ^ 2 * |mu g0 a p|) * ∑ x_1, vac g0 a p x_1 ⬝ᵥ x * vac g0 a p x_1 ⬝ᵥ x ∧ 2 * o * (∑ χ, vac g0 a p χ ⬝ᵥ x * vac g0 a p χ ⬝ᵥ (Ob o) ((Pv p) x) - (o - 2 * ↑a ^ 2 * |mu g0 a p|) * ∑ x_1, vac g0 a p x_1 ⬝ᵥ x * vac g0 a p x_1 ⬝ᵥ x) ≤ ∑ x_1, vac g0 a p x_1 ⬝ᵥ (Ob o) ((Pv p) x) * vac g0 a p x_1 ⬝ᵥ (Ob o) ((Pv p) x)
  simp only [Pv_apply, sum_z2, map_add, map_smul, dotProduct_add, dotProduct_smul]
  simp only [Ob_apply, dotProduct_sub, dotProduct_smul, vac_orth, vac_mag, dot_diag mag (vac g0 a p 0) (vac g0 a p 1), ← e,
    smul_eq_mul, if_true, zero_ne_one, one_ne_zero, if_false]
  have c0 : (0 : ℝ) ≤ 2 * a ^ 2 := by positivity
  generalize vac g0 a p 0 ⬝ᵥ x = u, vac g0 a p 1 ⬝ᵥ x = v, mu g0 a p = m, (2 * a ^ 2 : ℝ) = c at *
  --> u v m c : ℝ;  e : m = (spec0 g0 a 1 p).v 0 ⬝ᵥ (mag * (spec0 g0 a 0 p).v 0);  c0 : 0 ≤ c  ⊢ (long)
  have := mul_nonneg c0 (abs_nonneg m)
  --> this : 0 ≤ c * |m|  ⊢ (long)
  have h1 (w : ℝ) := mul_nonneg this (sq_nonneg w)
  --> h1 : ∀ (w : ℝ), 0 ≤ c * |m| * w ^ 2  ⊢ (long)
  have h2 (w : ℝ) := sq_nonneg ((o - c * |m|) * w)
  --> h2 : ∀ (w : ℝ), 0 ≤ ((o - c * |m|) * w) ^ 2  ⊢ (long)
  rcases abs_choice m with k | k <;> rw [k] at h1 h2 ⊢ <;> constructor <;> linarith only [h1 (u - v), h1 (u + v), h2 u, h2 v]

lemma overlap {ε S : ℝ} (h0 : 0 ≤ ε) (S0 : 0 ≤ S) (h1 : Qv p x ⬝ᵥ Qv p x ≤ ε ^ 2) (h2 : Ob o x ⬝ᵥ Ob o x ≤ S ^ 2)
    (h : (S + 4 * a ^ 2 * ε) ^ 2 < o ^ 2 * (x ⬝ᵥ x)) (χ) : vac g0 a p χ ⬝ᵥ x ≠ 0 := by
  intro e
  --> e : vac g0 a p χ ⬝ᵥ x = 0  ⊢ False
  have : Pv p x ⬝ᵥ (mag * Pv p x) = 0 := by rcases z2_cases χ with rfl | rfl <;> simp [Pv_apply, sum_z2, e, vac_mag]
  have : o * (x ⬝ᵥ x) = x ⬝ᵥ Ob o x + 2 * a ^ 2 * (x ⬝ᵥ (mag * Qv p x) + Pv p x ⬝ᵥ (mag * Qv p x)) := by
    simp [Ob_apply, Qv_apply, mul_sub, this, dot_diag mag (Pv p x) x]
  obtain ⟨n, n0, hn⟩ : ∃ n ≥ 0, x ⬝ᵥ x = n ^ 2 := ⟨_, Real.sqrt_nonneg _, (Real.sq_sqrt (dot_self_nonneg x)).symm⟩
  have cs {u v : Vec a} {r} (r0 : 0 ≤ r) (hu : u ⬝ᵥ u ≤ x ⬝ᵥ x) (hv : v ⬝ᵥ v ≤ r ^ 2) : |u ⬝ᵥ v| ≤ n * r :=
    abs_le_of_sq_le_sq (by have := dot_self_nonneg v; grw [dot_sq_le, hu, hn, hv, mul_pow]) (mul_nonneg n0 r0)
  have := congr(|$this|).le
  --> this : |o * x ⬝ᵥ x| ≤ |x ⬝ᵥ (Ob o) x + 2 * ↑a ^ 2 * (x ⬝ᵥ (mag * (Qv p) x) + (Pv p) x ⬝ᵥ (mag * (Qv p) x))|
  grw [abs_add_le, abs_mul (2 * _), abs_add_le, cs S0 le_rfl h2, cs h0 le_rfl ((mag_le _).trans h1), cs h0 Pv_le ((mag_le _).trans h1)] at this
  --> this : |o * x ⬝ᵥ x| ≤ n * S + |2 * ↑a ^ 2| * (n * ε + n * ε)
  rw [hn, ← mul_pow, sq_lt_sq, abs_of_nonneg (by positivity)] at h
  --> h : S + 4 * ↑a ^ 2 * ε < |o * n|
  simp only [hn, abs_mul, abs_sq, abs_two, abs_of_nonneg n0] at this h
  --> this : |o| * n ^ 2 ≤ n * S + 2 * ↑a ^ 2 * (n * ε + n * ε);  h : S + 4 * ↑a ^ 2 * ε < |o| * n
  linarith [mul_lt_mul_of_pos_left h (pos_of_mul_pos_right (h.trans_le' (by positivity)) (abs_nonneg o))]

end Neel

end
end

section -- Q1.Temple

/-! From the twist-averaged moments of a trial state `ψ` and its response `ψ'` to `mu2`. -/
noncomputable section
open Matrix Finset
namespace Neel
variable {a : ℕ}

abbrev Fam (a : ℕ) := Z2 × Z2 → Vec a
def ip (x y : Fam a) : ℝ := ∑ p, x p ⬝ᵥ y p
def nm (x : Fam a) : ℝ := √(ip x x)

def flat : Fam a →ₗ[ℝ] EuclideanSpace ℝ ((Z2 × Z2) × Cfg (Site (sz a) (sz a))) :=
  ⟨⟨fun x => .toLp 2 fun i => x i.1 i.2, fun _ _ => rfl⟩, fun _ _ => rfl⟩

section
variable {x y z : Fam a} {c : ℝ}
lemma ip_comm (x y : Fam a) : ip x y = ip y x := sum_congr rfl fun _ _ => dotProduct_comm ..
lemma ip_add : ip x (y + z) = ip x y + ip x z := by simp [ip, sum_add_distrib]
lemma ip_sub : ip x (y - z) = ip x y - ip x z := by simp [ip]
lemma sub_ip : ip (y - z) x = ip y x - ip z x := by simp [ip]
lemma ip_smul : ip x (c • y) = c * ip x y := by simp [ip, Finset.mul_sum]
lemma ip_flat : ip x y = inner ℝ (flat x) (flat y) := by rw [real_inner_comm, PiLp.inner_apply, Fintype.sum_prod_type]; /-> ⊢ ip x y = ∑ x_1, ∑ y_1, inner ℝ ((flat y).ofLp (x_1, y_1)) ((flat x).ofLp (x_1, y_1)) -/ rfl
lemma nm_flat : nm x = ‖flat x‖ := by rw [nm, ip_flat, norm_eq_sqrt_real_inner]
lemma nm_nonneg (x : Fam a) : 0 ≤ nm x := Real.sqrt_nonneg _
lemma ip_self : ip x x = nm x ^ 2 := by simp [ip_flat, nm_flat]
lemma ip_le {u v} (hx : nm x ≤ u) (hy : nm y ≤ v) : |ip x y| ≤ u * v :=
  le_trans (by simp only [ip_flat, nm_flat, abs_real_inner_le_norm]) (mul_le_mul hx hy (nm_nonneg _) ((nm_nonneg _).trans hx))
lemma ip_self_le (h : nm x ≤ c) : ip x x ≤ c ^ 2 := sq c ▸ le_of_abs_le (ip_le h h)
lemma nm_add : nm (x + y) ≤ nm x + nm y := by simp [nm_flat, norm_add_le]
lemma nm_sub : nm (x - y) ≤ nm x + nm y := by simp [nm_flat, norm_sub_le]
lemma nm_smul : nm (c • x) = |c| * nm x := by simp [nm_flat, norm_smul]
lemma nm_le (c0 : 0 ≤ c) (h : ∀ p, x p ⬝ᵥ x p ≤ c ^ 2 * (y p ⬝ᵥ y p)) : nm x ≤ c * nm y :=
  le_of_sq_le_sq (by rw [mul_pow, ← ip_self, ← ip_self, ip, ip, Finset.mul_sum]; exact sum_le_sum fun p _ => h p) (mul_nonneg c0 (nm_nonneg _))
lemma le_nm (h : nm x ≤ c) (p) : x p ⬝ᵥ x p ≤ c ^ 2 :=
  (single_le_sum (fun p _ => dot_self_nonneg (x p)) (mem_univ p)).trans (ip_self_le h)
end

def HF (E : ℝ) : Fam a →ₗ[ℝ] Fam a := .piMap (Hp E)
def OF (o : ℝ) : Fam a →ₗ[ℝ] Fam a := .piMap fun _ => Ob o
def PF : Fam a →ₗ[ℝ] Fam a := .piMap Pv
def QF : Fam a →ₗ[ℝ] Fam a := .piMap Qv

variable {E E₀ o δ γ Δ F f W R S H η c c₀ e₁ e₂ : ℝ} {x y ψ ψ' : Fam a}

lemma fam_apply (p) : HF E x p = Hp E p (x p) ∧ OF E x p = Ob E (x p) := ⟨rfl, rfl⟩
lemma fam_apply' (p) : PF x p = Pv p (x p) ∧ QF x p = Qv p (x p) := ⟨rfl, rfl⟩
lemma QF_eq : QF x = x - PF x := funext fun _ => Qv_apply
lemma PF_HF : PF (HF E x) = HF E (PF x) := funext fun _ => Pv_Hp
lemma ip_HF (E) (x y : Fam a) : ip (HF E x) y = ip x (HF E y) := sum_congr rfl fun _ _ => Hp_dot
lemma ip_OF (o) (x y : Fam a) : ip (OF o x) y = ip x (OF o y) := sum_congr rfl fun _ _ => Ob_dot
lemma ip_PF (x y : Fam a) : ip x (PF y) = ip (PF x) y := sum_congr rfl fun _ _ => dot_Pv
lemma ip_QF (x y : Fam a) : ip (QF x) (QF y) = ip (QF x) y := sum_congr rfl fun _ _ => Qv_Qv

lemma nm_OF (h : 0 ≤ o) : nm (OF o x) ≤ (o + 2 * a ^ 2) * nm x := by
  have : OF o x = o • x - (2 * a ^ 2 : ℝ) • fun p => mag * x p := funext fun _ => Ob_apply
  grw [this, nm_sub, nm_smul, nm_smul, nm_le (x := fun p => mag * x p) (y := x) zero_le_one (by simp [mag_le])]
  --> ⊢ |o| * nm x + |2 * ↑a ^ 2| * (1 * nm x) ≤ (o + 2 * ↑a ^ 2) * nm x
  simp [abs_of_nonneg h, add_mul]

lemma nm_PH (h : ∀ p χ, |E - evac g0 a p χ| ≤ δ) : nm (PF (HF E x)) ≤ δ * nm x := nm_le ((abs_nonneg _).trans (h 0 0)) fun p => by
  --> ⊢ PF ((HF E) x) p ⬝ᵥ PF ((HF E) x) p ≤ δ ^ 2 * x p ⬝ᵥ x p
  grw [← Pv_le (p := p) (x := x p)]
  --> ⊢ PF ((HF E) x) p ⬝ᵥ PF ((HF E) x) p ≤ δ ^ 2 * (Pv p) (x p) ⬝ᵥ (Pv p) (x p)
  simp only [fam_apply, fam_apply', Pv_dot, vac_Pv, vac_Hp, Finset.mul_sum, ← sq, mul_pow]
  --> ⊢ ∑ x_1, (E - evac g0 a p x_1) ^ 2 * (vac g0 a p x_1 ⬝ᵥ x p) ^ 2 ≤ ∑ i, δ ^ 2 * (vac g0 a p i ⬝ᵥ x p) ^ 2
  exact sum_le_sum fun χ _ => by grw [← sq_abs, h]

lemma nm_QF (h0 : 0 < Δ) (h : ∀ p, Δ * (Qv p (x p) ⬝ᵥ Qv p (x p)) ≤ Qv p (x p) ⬝ᵥ Hp E p (Qv p (x p))) (hR : nm (HF E x) ≤ R) :
    nm (QF x) ≤ R / Δ := by
  have : Δ * ip (QF x) (QF x) ≤ ip (QF x) (QF (HF E x)) := by
    simp only [ip, Finset.mul_sum, fam_apply, fam_apply', Qv_Hp]; /-> ⊢ ∑ i, Δ * (Qv i) (x i) ⬝ᵥ (Qv i) (x i) ≤ ∑ x_1, (Qv x_1) (x x_1) ⬝ᵥ (Hp E x_1) ((Qv x_1) (x x_1)) -/ exact sum_le_sum fun p _ => h p
  grw [ip_self, ip_QF, le_of_abs_le (ip_le le_rfl hR)] at this
  --> this : Δ * nm (QF x) ^ 2 ≤ nm (QF x) * R
  rw [le_div_iff₀ h0]
  --> ⊢ nm (QF x) * Δ ≤ R
  nlinarith only [this, nm_nonneg (QF x), (nm_nonneg _).trans hR, h0]

def gram (E o : ℝ) (ψ ψ' : Fam a) (i : ℕ) : ℝ :=
  let r := HF E ψ; let r' := HF E ψ' + OF o ψ
  [ip r r, ip r (OF o r), ip (OF o r) (OF o r), ip r r', ip r' r', ip ψ (OF o ψ) + 2 * ip ψ' r,
    ip ψ r, ip ψ' ψ, ip ψ' ψ', ip (OF o ψ) (OF o ψ)].getD i 0

structure Trial (E o η : ℝ) (mid rad : ℕ → ℝ) (ψ ψ' : Fam a) : Prop where
  mem : ∀ p, ψ p ∈ TInv a p
  one : ip ψ ψ = 1
  each : ∀ p, |ψ p ⬝ᵥ ψ p - 1 / 4| ≤ η
  data : ∀ i < 10, |gram E o ψ ψ' i - mid i| ≤ rad i

variable {mid rad : ℕ → ℝ}

namespace Trial
variable (T : Trial E o η mid rad ψ ψ')
include T

lemma nm1 : nm ψ = 1 := by simp [nm, T.one]
lemma abs (i) (hi : i < 10 := by decide) : |gram E o ψ ψ' i| ≤ |mid i| + rad i := by
  grw [← T.data i hi, ← abs_add_le, add_sub_cancel]
lemma sqrt (i) (hi : i < 10 := by decide) : √(gram E o ψ ψ' i) ≤ √(mid i + rad i) :=
  Real.sqrt_le_sqrt (by linarith [le_of_abs_le (T.data i hi)])

lemma variational (h : ∀ p (x : Vec a), x ⬝ᵥ K0 g0 a p *ᵥ x ≤ E₀ * (x ⬝ᵥ x)) : E - (mid 6 + rad 6) ≤ E₀ := by
  have : (E - E₀) * ip ψ ψ ≤ ip ψ (HF E ψ) := (Finset.mul_sum ..).trans_le (sum_le_sum fun p _ => by
    --> p : Z2 × Z2;  x✝ : p ∈ univ  ⊢ (E - E₀) * ψ p ⬝ᵥ ψ p ≤ ψ p ⬝ᵥ (HF E) ψ p
    simp only [fam_apply, Hp_apply, dotProduct_sub, dotProduct_smul, smul_eq_mul]; /-> ⊢ (E - E₀) * ψ p ⬝ᵥ ψ p ≤ E * ψ p ⬝ᵥ ψ p - ψ p ⬝ᵥ K0 g0 a p *ᵥ ψ p -/ linarith [h p (ψ p)])
  rw [T.one] at this; /-> this : (E - E₀) * 1 ≤ ip ψ ((HF E) ψ) -/ linarith [show ip ψ (HF E ψ) - _ ≤ _ from le_of_abs_le (T.data 6 (by decide))]

lemma gapped (a0 : a ≠ 0) {γ₀} (Wk : ∀ p, Weak g0 a p E₀ δ γ₀)
    (Ev : ∀ p x, (∀ σ, cpar σ ≠ 0 → x σ = 0) → (∀ χ, vac g0 a p χ ⬝ᵥ x = 0) → x ⬝ᵥ K0 g0 a p *ᵥ x ≤ (E₀ - γ) * (x ⬝ᵥ x)) (St : ∀ p, Strong g0 a p (E₀ - Δ)) (hE : E₀ - c₀ ≤ E)
    (kin : ∀ p (x : Vec a), 2 * (x ⬝ᵥ K0 g0 a p *ᵥ x - x ⬝ᵥ K0 0 a p *ᵥ x) ≤ F * (x ⬝ᵥ x) + f * (x ⬝ᵥ Hp E p x))
    (hR : R = √(mid 0 + rad 0)) (he : e₂ = R / (Δ - c₀)) (hc : c = 2 * (|mid 6| + rad 6 + e₂ * R + δ))
    (h : c₀ < γ ∧ c₀ < Δ ∧ e₂ ≤ 0.1 ∧ (√(mid 9 + rad 9) + 4 * a ^ 2 * (R / (γ - c₀))) ^ 2 < o ^ 2 * (1 / 4 - η)) :
    nm (QF ψ) ≤ e₂ ∧ |E - E₀| ≤ c ∧ ∀ p, Gapped a p E (Δ - c) (c + δ) F f := by
  obtain ⟨h1, h2, h3, h4⟩ := h
  --> h1 : c₀ < γ;  h2 : c₀ < Δ;  h3 : e₂ ≤ 0.1
  --> h4 : (√(mid 9 + rad 9) + 4 * ↑a ^ 2 * (R / (γ - c₀))) ^ 2 < o ^ 2 * (1 / 4 - η)
  replace hR : nm (HF E ψ) ≤ R := hR ▸ T.sqrt 0
  have conv {p} {x : Vec a} {u v} (h : x ⬝ᵥ K0 g0 a p *ᵥ x ≤ (E₀ - u) * (x ⬝ᵥ x)) (k : E₀ - v ≤ E) : (u - v) * (x ⬝ᵥ x) ≤ x ⬝ᵥ Hp E p x := by
    simp only [Hp_apply, dotProduct_sub, dotProduct_smul, smul_eq_mul]; /-> ⊢ (u - v) * x ⬝ᵥ x ≤ E * x ⬝ᵥ x - x ⬝ᵥ K0 g0 a p *ᵥ x -/ nlinarith only [h, k, dot_self_nonneg x]
  have n1 := nm_QF (sub_pos.2 h1) (fun p => conv (Ev p _ (fun σ e => by
    --> p : Z2 × Z2;  σ : Cfg (Site (sz a) (sz a));  e : cpar σ ≠ 0  ⊢ (Qv p) (ψ p) σ = 0
    have this (χ) : vac g0 a p χ σ = 0 := ((site_tw a a).mem.1 (Spec.mem ..)).1 σ e
    simp [Qv_apply, Pv_apply, this, (T.mem p).1 σ e]) vac_Qv) hE) hR
  --> n1 : nm (QF ψ) ≤ R / (γ - c₀)
  have mem (p χ) : vac g0 a p χ ∈ TInv a p := (Wk p).mem (T.mem p) (overlap ((nm_nonneg _).trans n1) (Real.sqrt_nonneg _) (le_nm n1 p)
    (x := ψ p) (o := o) (le_nm (x := OF o ψ) (T.sqrt 9) p) (h4.trans_le (by gcongr; linarith [neg_le_of_abs_le (T.each p)])) χ)
  have gap (p x) (h : x ∈ TInv a p) := St p (mem p) _ (TInv.qv (mem p) h) vac_Qv
  --> gap : ∀ (p : Z2 × Z2), ∀ x ∈ TInv a p, (Qv p) x ⬝ᵥ K0 g0 a p *ᵥ (Qv p) x ≤ (E₀ - Δ) * (Qv p) x ⬝ᵥ (Qv p) x
  have n2 : nm (QF ψ) ≤ e₂ := he ▸ nm_QF (sub_pos.2 h2) (fun p => conv (gap p _ (T.mem p)) hE) hR
  have n3 : |E - E₀| ≤ c := by
    have e : E - E₀ = ip ψ (HF E ψ) - ip (QF ψ) (HF E ψ) - ip ψ (PF (HF E₀ ψ)) + (E - E₀) * ip (QF ψ) ψ := by
      rw [show HF E₀ ψ = HF E ψ - (E - E₀) • ψ from funext fun p => by simp only [Pi.sub_apply, Pi.smul_apply, fam_apply, Hp_apply]; /-> p : Z2 × Z2  ⊢ E₀ • ψ p - K0 g0 a p *ᵥ ψ p = E • ψ p - K0 g0 a p *ᵥ ψ p - (E - E₀) • ψ p -/ module]
      --> ⊢ E - E₀ = ip ψ ((HF E) ψ) - ip (QF ψ) ((HF E) ψ) - ip ψ (PF ((HF E) ψ - (E - E₀) • ψ)) + (E - E₀) * ip (QF ψ) ψ
      have := T.one
      --> this : ip ψ ψ = 1
      rw [ip_PF]
      --> ⊢ E - E₀ = ip ψ ((HF E) ψ) - ip (QF ψ) ((HF E) ψ) - ip (PF ψ) ((HF E) ψ - (E - E₀) • ψ) + (E - E₀) * ip (QF ψ) ψ
      simp only [QF_eq, map_sub, map_smul, sub_ip, ip_sub, ip_smul] at this ⊢
      --> ⊢ E - E₀ = ip ψ ((HF E) ψ) - (ip ψ ((HF E) ψ) - ip (PF ψ) ((HF E) ψ)) - (ip (PF ψ) ((HF E) ψ) - (E - E₀) * ip (PF ψ) ψ) + (E - E₀) * (ip ψ ψ - ip (PF ψ) ψ)
      rw [this]; /-> ⊢ E - E₀ = … + (E - E₀) * (1 - ip (PF ψ) ψ) -/ ring
    replace e := congr(|$e|).le
    --> e : |E - E₀| ≤ |ip ψ ((HF E) ψ) - ip (QF ψ) ((HF E) ψ) - ip ψ (PF ((HF E₀) ψ)) + (E - E₀) * ip (QF ψ) ψ|
    grw [abs_add_le, abs_sub (_ - _), abs_sub (ip _ _), abs_mul, show |ip ψ (HF E ψ)| ≤ _ from T.abs 6, ip_le n2 hR, ip_le (n2.trans h3) le_rfl,
      ip_le le_rfl (nm_PH fun p χ => (abs_sub_comm ..).trans_le ((Wk p).near χ)), T.nm1] at e
    --> e : |E - E₀| ≤ |mid 6| + rad 6 + e₂ * R + 1 * (δ * 1) + |E - E₀| * (0.1 * 1)
    linarith only [e, hc, abs_nonneg (E - E₀)]
  exact ⟨n2, n3, fun p => ⟨a0, mem p, fun χ => by grw [abs_sub_le E E₀, n3, abs_sub_comm, (Wk p).near],
    fun x h => conv (gap p x h) (by linarith only [neg_le_of_abs_le n3]), kin p⟩⟩

lemma main (Wk : ∀ p, Weak g0 a p E₀ δ γ) (n2 : nm (QF ψ) ≤ e₂) (n3 : |E - E₀| ≤ c) (G : ∀ p, Gapped a p E Δ (c + δ) F f)
    (f0 : 0 ≤ f) (o0 : 0 < o) (h1 : 2 * (c + δ) < Δ) (hW : F + (f + 8 * a ^ 4) * (c + δ) ≤ Δ * W) {s z : ℝ} {y} (hs : |s| = 1)
    (C : Cert Δ (c + δ) F f W (1.1 * ((1 - s) / (4 * o))) s y) (hH : H = √(mid 8 + rad 8))
    (hz : z = c * (√(mid 9 + rad 9) + (o + 2 * a ^ 2) * e₂) + (o + 2 * a ^ 2) * δ) :
    s * (∑ p, (o - 2 * a ^ 2 * |mu g0 a p|) * (PF ψ p ⬝ᵥ PF ψ p) - mid 5) ≤ rad 5 + ∑ i ∈ range 5, (y i * mid i + |y i| * (rad i +
      if i = 0 then (c + δ) ^ 2 else if i = 1 then 2 * √(mid 0 + rad 0) * z else if i = 2 then (2 * √(mid 2 + rad 2) + z) * z
      else if i = 3 then (c + δ) * √(mid 4 + rad 4) else 0)) +
      2 * (c * (|mid 7| + rad 7 + H * e₂) + H * δ) + 11 * ((1 - s) / (4 * o)) * ((c + δ) * H) ^ 2 := by
  replace hH : nm ψ' ≤ H := hH ▸ T.sqrt 8
  have c0 := (abs_nonneg _).trans n3
  --> c0 : 0 ≤ c
  have d1 := nm_PH (x := ψ) fun p χ => (abs_sub_comm ..).trans_le ((Wk p).near χ)
  --> d1 : nm (PF ((HF E₀) ψ)) ≤ δ * nm ψ
  have d2 := nm_PH (x := ψ) fun p => (G p).near
  --> d2 : nm (PF ((HF E) ψ)) ≤ (c + δ) * nm ψ
  rw [T.nm1, mul_one] at d1 d2
  --> d1 : nm (PF ((HF E₀) ψ)) ≤ δ;  d2 : nm (PF ((HF E) ψ)) ≤ c + δ
  have ed : PF (HF E ψ) = (E - E₀) • (ψ - QF ψ) + PF (HF E₀ ψ) := funext fun p => by
    --> p : Z2 × Z2  ⊢ PF ((HF E) ψ) p = ((E - E₀) • (ψ - QF ψ) + PF ((HF E₀) ψ)) p
    simp only [QF_eq, Pi.add_apply, Pi.sub_apply, Pi.smul_apply, fam_apply, fam_apply', Hp_apply, map_sub, map_smul]; /-> ⊢ E • (Pv p) (ψ p) - (Pv p) (K0 g0 a p *ᵥ ψ p) = (E - E₀) • (ψ p - (ψ p - (Pv p) (ψ p))) + (E₀ • (Pv p) (ψ p) - (Pv p) (K0 g0 a p *ᵥ ψ p)) -/ module
  have d3 : nm (OF o (PF (HF E ψ))) ≤ z := by
    grw [hz, ed, map_add, map_smul, map_sub, nm_add, nm_smul, nm_sub, show nm (OF o ψ) ≤ _ from T.sqrt 9, nm_OF o0.le, nm_OF o0.le, d1, n3, n2]
    --> ⊢ 0 ≤ √(mid 9 + rad 9) + (o + 2 * ↑a ^ 2) * nm (QF ψ)
    have := nm_nonneg (QF ψ); /-> this : 0 ≤ nm (QF ψ) -/ positivity
  have d4 : |ip ψ' (PF (HF E ψ))| ≤ c * (|mid 7| + rad 7 + H * e₂) + H * δ := by
    rw [ed]; simp only [map_add, map_smul, map_sub, ip_add, ip_smul, ip_sub]
    --> ⊢ |(E - E₀) * (ip ψ' ψ - ip ψ' (QF ψ)) + ip ψ' (PF ((HF E₀) ψ))| ≤ c * (|mid 7| + rad 7 + H * e₂) + H * δ
    grw [abs_add_le, abs_mul, n3, abs_sub, ip_le hH n2, ip_le hH d1, show |ip ψ' ψ| ≤ _ from T.abs 7]
  obtain ⟨r, hr⟩ : ∃ r, r = HF E ψ' + OF o ψ := ⟨_, rfl⟩
  let ρ := QF (HF E ψ)
  let u (i) := [ip ρ ρ, ip ρ (OF o ρ), ip (OF o ρ) (OF o ρ), ip ρ r, ip r r].getD i 0
  have core : s * (ip (QF ψ) (OF o (QF ψ)) - 2 * ip (QF ψ) r) + 1.1 * ((1 - s) / (4 * o)) * ip (PF (r - OF o (QF ψ))) (PF (r - OF o (QF ψ))) ≤
      ∑ i ∈ range 5, y i * u i := by
    simp only [sum_range_succ, sum_range_zero, zero_add, u, List.getD_cons_succ, List.getD_cons_zero]
    --> ⊢ … ≤ y 0 * ip ρ ρ + y 1 * ip ρ ((OF o) ρ) + y 2 * ip ((OF o) ρ) ((OF o) ρ) + y 3 * ip ρ r + y 4 * ip r r
    simp only [ip, Finset.mul_sum, ← sum_add_distrib, ← sum_sub_distrib]
    --> ⊢ ∑ x, (s * (QF ψ x ⬝ᵥ (OF o) (QF ψ) x - 2 * QF ψ x ⬝ᵥ r x) + 1.1 * ((1 - s) / (4 * o)) * PF (r - (OF o) (QF ψ)) x ⬝ᵥ PF (r - (OF o) (QF ψ)) x) ≤ ∑ x, (y 0 * ρ x ⬝ᵥ ρ x + y 1 * ρ x ⬝ᵥ (OF o) ρ x + y 2 * (OF o) ρ x ⬝ᵥ (OF o) ρ x + y 3 * ρ x ⬝ᵥ r x + y 4 * r x ⬝ᵥ r x)
    exact sum_le_sum fun p _ => (G p).core f0 h1 hW C (T.mem p) o (r p)
  grw [← sum_le_sum (s := range 5) (f := fun i => y i * u i), ← core, ← d4, ← T.data 5 (by decide)]
  --> ⊢ … ≤ |gram E o ψ ψ' 5 - mid 5| + (s * (ip (QF ψ) ((OF o) (QF ψ)) - 2 * ip (QF ψ) r) + 1.1 * ((1 - s) / (4 * o)) * ip (PF (r - (OF o) (QF ψ))) (PF (r - (OF o) (QF ψ)))) + 2 * |ip ψ' (PF ((HF E) ψ))| + …
  · have B (p) := vac_block o o0 (G p).mem (ψ p)
    --> B : ∀ (p : Z2 × Z2), have d := (Pv p) (ψ p) ⬝ᵥ (Ob o) ((Pv p) (ψ p)) - (o - 2 * ↑a ^ 2 * |mu g0 a p|) * (Pv p) (ψ p) ⬝ᵥ (Pv p) (ψ p); 0 ≤ d ∧ 2 * o * d ≤ (Pv p) ((Ob o) ((Pv p) (ψ p))) ⬝ᵥ (Pv p) ((Ob o) ((Pv p) (ψ p)))
    have b0 := sum_nonneg (s := univ) fun p _ => (B p).1
    --> b0 : 0 ≤ ∑ i, ((Pv i) (ψ i) ⬝ᵥ (Ob o) ((Pv i) (ψ i)) - (o - 2 * ↑a ^ 2 * |mu g0 a i|) * (Pv i) (ψ i) ⬝ᵥ (Pv i) (ψ i))
    have b1 : _ ≤ ip (PF (OF o (PF ψ))) (PF (OF o (PF ψ))) := sum_le_sum fun p _ => (B p).2
    --> b1 : ∑ i, 2 * o * ((Pv i) (ψ i) ⬝ᵥ (Ob o) ((Pv i) (ψ i)) - (o - 2 * ↑a ^ 2 * |mu g0 a i|) * (Pv i) (ψ i) ⬝ᵥ (Pv i) (ψ i)) ≤ ip (PF ((OF o) (PF ψ))) (PF ((OF o) (PF ψ)))
    rw [← Finset.mul_sum] at b1
    --> b1 : 2 * o * ∑ i, … ≤ …
    rw [sum_sub_distrib, show ∑ p, Pv p (ψ p) ⬝ᵥ Ob o (Pv p (ψ p)) = ip (PF ψ) (OF o (PF ψ)) from rfl] at b0 b1
    --> b0 : 0 ≤ ip (PF ψ) ((OF o) (PF ψ)) - ∑ x, (o - 2 * ↑a ^ 2 * |mu g0 a x|) * (Pv x) (ψ x) ⬝ᵥ (Pv x) (ψ x)
    --> b1 : 2 * o * (ip (PF ψ) ((OF o) (PF ψ)) - ∑ x, (o - 2 * ↑a ^ 2 * |mu g0 a x|) * (Pv x) (ψ x) ⬝ᵥ (Pv x) (ψ x)) ≤ …
    have b2 : ip (PF (OF o (PF ψ))) (PF (OF o (PF ψ))) ≤ 1.1 * ip (PF (r - OF o (QF ψ))) (PF (r - OF o (QF ψ))) + 11 * ((c + δ) * H) ^ 2 := by
      have := (abs_nonneg _).trans ((G 0).near 0)
      --> this : 0 ≤ c + δ
      grw [ip_self_le (c := nm (PF (r - OF o (QF ψ))) + (c + δ) * H), ip_self]
      --> ⊢ (nm (PF (r - (OF o) (QF ψ))) + (c + δ) * H) ^ 2 ≤ 1.1 * nm (PF (r - (OF o) (QF ψ))) ^ 2 + 11 * ((c + δ) * H) ^ 2
      · linarith only [sq_nonneg (nm (PF (r - OF o (QF ψ))) - 10 * ((c + δ) * H))]
      --> ⊢ nm (PF ((OF o) (PF ψ))) ≤ nm (PF (r - (OF o) (QF ψ))) + (c + δ) * H
      grw [← hH, ← nm_PH fun p => (G p).near, ← nm_sub, ← map_sub, hr, QF_eq, map_sub (OF o)]
      --> ⊢ nm (PF ((OF o) (PF ψ))) ≤ nm (PF ((HF E) ψ' + (OF o) ψ - ((OF o) ψ - (OF o) (PF ψ)) - (HF E) ψ'))
      exact congr(nm (PF $(by abel))).le
    have e : gram E o ψ ψ' 5 = ip (PF ψ) (OF o (PF ψ)) + 2 * ip (QF ψ) r - ip (QF ψ) (OF o (QF ψ)) + 2 * ip ψ' (PF (HF E ψ)) := by
      have p := ip_HF E ψ' (QF ψ); have q := ip_OF o ψ (PF ψ)
      --> p : ip ((HF E) ψ') (QF ψ) = ip ψ' ((HF E) (QF ψ));  q : ip ((OF o) ψ) (PF ψ) = ip ψ ((OF o) (PF ψ))
      simp only [gram, List.getD_cons_succ, List.getD_cons_zero, hr, QF_eq, PF_HF, map_add, map_sub, ip_add,
        sub_ip, ip_sub] at p q ⊢
      --> p : ip ((HF E) ψ') ψ - ip ((HF E) ψ') (PF ψ) = ip ψ' ((HF E) ψ) - ip ψ' ((HF E) (PF ψ))
      --> ⊢ ip ψ ((OF o) ψ) + 2 * ip ψ' ((HF E) ψ) = ip (PF ψ) ((OF o) (PF ψ)) + 2 * (ip ψ ((HF E) ψ') - ip (PF ψ) ((HF E) ψ') + (ip ψ ((OF o) ψ) - ip (PF ψ) ((OF o) ψ))) - (ip ψ ((OF o) ψ) - ip (PF ψ) ((OF o) ψ) - (ip ψ ((OF o) (PF ψ)) - ip (PF ψ) ((OF o) (PF ψ)))) + 2 * ip ψ' ((HF E) (PF ψ))
      simp only [ip_comm] at p q ⊢
      --> p : ip ψ ((HF E) ψ') - ip ((HF E) ψ') (PF ψ) = ip ψ' ((HF E) ψ) - ip ψ' ((HF E) (PF ψ))
      --> ⊢ … = ip (PF ψ) ((OF o) (PF ψ)) + 2 * (ip ψ ((HF E) ψ') - ip ((HF E) ψ') (PF ψ) + (ip ψ ((OF o) ψ) - ip ((OF o) ψ) (PF ψ))) - (ip ψ ((OF o) ψ) - ip ((OF o) ψ) (PF ψ) - …) + 2 * ip ψ' ((HF E) (PF ψ))
      linarith only [p, q]
    grw [b2, ← le_div_iff₀' (by positivity)] at b1
    --> b1 : ip (PF ψ) ((OF o) (PF ψ)) - … ≤ (1.1 * ip (PF (r - (OF o) (QF ψ))) (PF (r - (OF o) (QF ψ))) + 11 * ((c + δ) * H) ^ 2) / (2 * o)
    simp only [fam_apply']
    --> ⊢ s * (∑ x, (o - 2 * ↑a ^ 2 * |mu g0 a x|) * (Pv x) (ψ x) ⬝ᵥ (Pv x) (ψ x) - mid 5) ≤ …
    rcases eq_or_eq_neg_of_abs_eq hs with rfl | rfl
    --> hs : |1| = 1;  C : Cert Δ (c + δ) F f W (1.1 * ((1 - 1) / (4 * o))) 1 y
    --> core : 1 * … + 1.1 * ((1 - 1) / (4 * o)) * … ≤ ∑ i ∈ range 5, y i * u i
    --> ⊢ 1 * … ≤ |gram E o ψ ψ' 5 - mid 5| + (1 * … + 1.1 * ((1 - 1) / (4 * o)) * …) + 2 * |ip ψ' (PF ((HF E) ψ))| + 11 * ((1 - 1) / (4 * o)) * ((c + δ) * H) ^ 2
    · linear_combination b0 - e + le_abs_self (gram E o ψ ψ' 5 - mid 5) + 2 * neg_le_abs (ip ψ' (PF (HF E ψ)))
    --> hs : |(-1)| = 1;  C : Cert Δ (c + δ) F f W (1.1 * ((1 - -1) / (4 * o))) (-1) y
    --> core : -1 * … + 1.1 * ((1 - -1) / (4 * o)) * … ≤ ∑ i ∈ range 5, y i * u i
    --> ⊢ -1 * … ≤ |gram E o ψ ψ' 5 - mid 5| + (-1 * … + 1.1 * ((1 - -1) / (4 * o)) * …) + 2 * |ip ψ' (PF ((HF E) ψ))| + 11 * ((1 - -1) / (4 * o)) * ((c + δ) * H) ^ 2
    · linear_combination b1 + e + neg_le_abs (gram E o ψ ψ' 5 - mid 5) + 2 * le_abs_self (ip ψ' (PF (HF E ψ)))
  --> ⊢ ∀ i ∈ range 5, y i * u i ≤ y i * mid i + …
  intro i hi
  --> i : ℕ;  hi : i ∈ range 5
  rw [mem_range] at hi
  --> hi : i < 5
  grw [← sub_le_iff_le_add', ← mul_sub, le_abs_self (y i * _), abs_mul, abs_sub_le _ (gram E o ψ ψ' i), T.data i (by omega), add_comm]
  --> ⊢ |y i| * (rad i + |u i - gram E o ψ ψ' i|) ≤ …
  gcongr
  --> ⊢ |u i - gram E o ψ ψ' i| ≤ …
  have hR : nm (HF E ψ) ≤ _ := T.sqrt 0
  --> hR : nm ((HF E) ψ) ≤ √(mid 0 + rad 0)
  have hρ : nm ρ ≤ _ := nm_le (y := HF E ψ) zero_le_one fun p => by simp [ρ, fam_apply', Qv_le]
  --> hρ : nm ρ ≤ 1 * nm ((HF E) ψ)
  grw [one_mul, hR] at hρ
  --> hρ : nm ρ ≤ √(mid 0 + rad 0)
  have hZ : nm (OF o (HF E ψ)) ≤ _ := T.sqrt 2
  --> hZ : nm ((OF o) ((HF E) ψ)) ≤ √(mid 2 + rad 2)
  have q0 := ip_le d2 d2; have q1 := ip_le hR d3; have q2 := ip_le hρ d3; have q3 := ip_le hZ d3; have q4 := ip_le d3 d3
  --> q0 : |ip (PF ((HF E) ψ)) (PF ((HF E) ψ))| ≤ (c + δ) * (c + δ)
  --> q1 : |ip ((HF E) ψ) ((OF o) (PF ((HF E) ψ)))| ≤ √(mid 0 + rad 0) * z
  --> q2 : |ip ρ ((OF o) (PF ((HF E) ψ)))| ≤ √(mid 0 + rad 0) * z
  --> q3 : |ip ((OF o) ((HF E) ψ)) ((OF o) (PF ((HF E) ψ)))| ≤ √(mid 2 + rad 2) * z
  --> q4 : |ip ((OF o) (PF ((HF E) ψ))) ((OF o) (PF ((HF E) ψ)))| ≤ z * z
  have q5 := ip_le (y := r) d2 (v := √(mid 4 + rad 4)) (by rw [hr]; exact T.sqrt 4); have q6 := ip_QF (HF E ψ) (HF E ψ); have q7 := ip_OF o (HF E ψ) (PF (HF E ψ))
  --> q5 : |ip (PF ((HF E) ψ)) r| ≤ (c + δ) * √(mid 4 + rad 4)
  --> q6 : ip (QF ((HF E) ψ)) (QF ((HF E) ψ)) = ip (QF ((HF E) ψ)) ((HF E) ψ)
  --> q7 : ip ((OF o) ((HF E) ψ)) (PF ((HF E) ψ)) = ip ((HF E) ψ) ((OF o) (PF ((HF E) ψ)))
  simp only [gram, ← hr, u, ρ, QF_eq, map_sub, sub_ip, ip_sub, abs_le] at q0 q1 q2 q3 q4 q5 q6 q7 ⊢
  --> q0 : -((c + δ) * (c + δ)) ≤ ip (PF ((HF E) ψ)) (PF ((HF E) ψ)) ∧ ip (PF ((HF E) ψ)) (PF ((HF E) ψ)) ≤ (c + δ) * (c + δ)
  --> q1 : -(√(mid 0 + rad 0) * z) ≤ … ∧ ip ((HF E) ψ) ((OF o) (PF ((HF E) ψ))) ≤ √(mid 0 + rad 0) * z
  --> q2 : -(√(mid 0 + rad 0) * z) ≤ ip ((HF E) ψ) ((OF o) (PF ((HF E) ψ))) - ip (PF ((HF E) ψ)) ((OF o) (PF ((HF E) ψ))) ∧ ip ((HF E) ψ) ((OF o) (PF ((HF E) ψ))) - ip (PF ((HF E) ψ)) ((OF o) (PF ((HF E) ψ))) ≤ √(mid 0 + rad 0) * z
  --> q3 : -(√(mid 2 + rad 2) * z) ≤ … ∧ ip ((OF o) ((HF E) ψ)) ((OF o) (PF ((HF E) ψ))) ≤ √(mid 2 + rad 2) * z
  --> q4 : -(z * z) ≤ … ∧ ip ((OF o) (PF ((HF E) ψ))) ((OF o) (PF ((HF E) ψ))) ≤ z * z
  --> q5 : -((c + δ) * √(mid 4 + rad 4)) ≤ ip (PF ((HF E) ψ)) r ∧ ip (PF ((HF E) ψ)) r ≤ (c + δ) * √(mid 4 + rad 4)
  --> q6 : ip ((HF E) ψ) ((HF E) ψ) - ip (PF ((HF E) ψ)) ((HF E) ψ) - (ip ((HF E) ψ) (PF ((HF E) ψ)) - ip (PF ((HF E) ψ)) (PF ((HF E) ψ))) = ip ((HF E) ψ) ((HF E) ψ) - ip (PF ((HF E) ψ)) ((HF E) ψ)
  --> ⊢ (long)
  simp only [ip_comm] at q0 q1 q2 q3 q4 q5 q6 q7 ⊢
  --> q5 : -((c + δ) * √(mid 4 + rad 4)) ≤ ip r (PF ((HF E) ψ)) ∧ ip r (PF ((HF E) ψ)) ≤ (c + δ) * √(mid 4 + rad 4)
  --> q6 : ip ((HF E) ψ) ((HF E) ψ) - ip ((HF E) ψ) (PF ((HF E) ψ)) - … = ip ((HF E) ψ) ((HF E) ψ) - ip ((HF E) ψ) (PF ((HF E) ψ))
  --> ⊢ (long)
  interval_cases i <;> simp only [List.getD_cons_succ, List.getD_cons_zero, ↓reduceIte, Nat.reduceEqDiff] <;>
    constructor <;> linarith only [q0, q1, q2, q3, q4, q5, q6, q7]

lemma mean (n2 : nm (QF ψ) ≤ e₂) (h1 : e₂ ≤ 0.1) {m lo hi ε : ℝ} (L : (∀ p, |mu g0 a p ^ 2 - c| ≤ 3.1 * ε) ∧ |mu2 g0 a - c| ≤ 18 * ε ^ 2)
    {u v : ℝ} (hu : u ≤ ∑ p, (m - |mu g0 a p|) * (PF ψ p ⬝ᵥ PF ψ p)) (hv : ∑ p, (m - |mu g0 a p|) * (PF ψ p ⬝ᵥ PF ψ p) ≤ v)
    (hl : lo = m - v - 2 * e₂ ^ 2 * |v|) (hh : hi = m - u + 2 * e₂ ^ 2 * |u|) (h2 : 0.8 ≤ lo) (h3 : ε ≤ 1e-3) :
    lo ^ 2 - 26 * ε * (η + e₂ ^ 2) ≤ mu2 g0 a ∧ mu2 g0 a ≤ hi ^ 2 + 26 * ε * (η + e₂ ^ 2) + 16 * ε ^ 2 := by
  have ε0 : 0 ≤ ε := by linarith [(abs_nonneg _).trans (L.1 0)]
  have e0 := (nm_nonneg _).trans n2
  --> e0 : 0 ≤ e₂
  have e1 : e₂ ^ 2 ≤ 0.01 := by nlinarith only [e0, h1]
  obtain ⟨q, hq⟩ : ∃ q, q = ip (QF ψ) (QF ψ) := ⟨_, rfl⟩
  have q0 : 0 ≤ q := by rw [hq, ip_self]; /-> ⊢ 0 ≤ nm (QF ψ) ^ 2 -/ positivity
  have q1 : q ≤ e₂ ^ 2 := hq ▸ ip_self_le n2
  have q2 : 0 < 1 - q := by linarith only [q1, e1]
  obtain ⟨w, hw⟩ : ∃ w : _ → ℝ, ∀ p, PF ψ p ⬝ᵥ PF ψ p = w p * (1 - q) := ⟨_, fun p => (div_mul_cancel₀ _ q2.ne').symm⟩
  --> w : Z2 × Z2 → ℝ;  hw : ∀ (p : Z2 × Z2), PF ψ p ⬝ᵥ PF ψ p = w p * (1 - q)
  have sp (p) : ψ p ⬝ᵥ ψ p = QF ψ p ⬝ᵥ QF ψ p + w p * (1 - q) := hw p ▸ dot_split p _ _
  have w0 (p) : 0 ≤ w p := nonneg_of_mul_nonneg_left (hw p ▸ dot_self_nonneg _) q2
  have w1 : ∑ p, w p = 1 := by
    have := T.one
    --> this : ip ψ ψ = 1
    simp only [ip, sp, sum_add_distrib, ← Finset.sum_mul] at this hq
    --> hq : q = ∑ p, QF ψ p ⬝ᵥ QF ψ p;  this : ∑ x, QF ψ x ⬝ᵥ QF ψ x + (∑ i, w i) * (1 - q) = 1
    exact mul_right_cancel₀ q2.ne' (by linarith only [this, hq])
  have w2 (p) : |w p - 1 / 4| ≤ 2 * (η + e₂ ^ 2) := by
    have := abs_le.1 (T.each p); rw [sp] at this
    --> this : -η ≤ QF ψ p ⬝ᵥ QF ψ p + w p * (1 - q) - 1 / 4 ∧ QF ψ p ⬝ᵥ QF ψ p + w p * (1 - q) - 1 / 4 ≤ η
    have k : |(w p - 1 / 4) * (1 - q)| ≤ η + e₂ ^ 2 := by
      rw [abs_le]; /-> ⊢ -(η + e₂ ^ 2) ≤ (w p - 1 / 4) * (1 - q) ∧ (w p - 1 / 4) * (1 - q) ≤ η + e₂ ^ 2 -/ constructor <;> linarith only [this, le_nm n2 p, dot_self_nonneg (QF ψ p), q0, q1]
    grw [abs_mul, abs_of_pos q2, q1.trans e1] at k
    --> k : |w p - 1 / 4| * (1 - 1e-2) ≤ η + e₂ ^ 2
    linarith only [k, abs_nonneg (w p - 1 / 4)]
  simp only [hw, ← mul_assoc, ← Finset.sum_mul] at hu hv
  --> hu : u ≤ (∑ i, (m - |mu g0 a i|) * w i) * (1 - q);  hv : (∑ i, (m - |mu g0 a i|) * w i) * (1 - q) ≤ v
  simp only [sub_mul m |_|, sum_sub_distrib, ← Finset.mul_sum, w1, mul_one] at hu hv
  --> hu : u ≤ (m - ∑ x, |mu g0 a x| * w x) * (1 - q);  hv : (m - ∑ x, |mu g0 a x| * w x) * (1 - q) ≤ v
  replace L := L.1
  --> L : ∀ (p : Z2 × Z2), |mu g0 a p ^ 2 - c| ≤ 3.1 * ε
  simp +singlePass only [mu2]
  --> ⊢ lo ^ 2 - 26 * ε * (η + e₂ ^ 2) ≤ (∑ p, mu g0 a p ^ 2) / 4 ∧ (∑ p, mu g0 a p ^ 2) / 4 ≤ …
  simp +singlePass only [← sq_abs (mu ..)] at L ⊢
  --> L : ∀ (p : Z2 × Z2), ||mu g0 a p| ^ 2 - c| ≤ 3.1 * ε
  --> ⊢ lo ^ 2 - 26 * ε * (η + e₂ ^ 2) ≤ (∑ x, |mu g0 a x| ^ 2) / 4 ∧ (∑ x, |mu g0 a x| ^ 2) / 4 ≤ …
  obtain ⟨x, x0, hx⟩ : ∃ x : _ → ℝ, (∀ p, 0 ≤ x p) ∧ ∀ p, |mu g0 a p| = x p := ⟨_, fun _ => abs_nonneg _, fun _ => rfl⟩
  --> x : Z2 × Z2 → ℝ;  x0 : ∀ (p : Z2 × Z2), 0 ≤ x p;  hx : ∀ (p : Z2 × Z2), |mu g0 a p| = x p
  simp only [hx] at L hu hv ⊢
  --> L : ∀ (p : Z2 × Z2), |x p ^ 2 - c| ≤ 3.1 * ε;  hu : u ≤ (m - ∑ x_1, x x_1 * w x_1) * (1 - q)
  --> hv : (m - ∑ x_1, x x_1 * w x_1) * (1 - q) ≤ v
  --> ⊢ lo ^ 2 - 26 * ε * (η + e₂ ^ 2) ≤ (∑ x_1, x x_1 ^ 2) / 4 ∧ (∑ x_1, x x_1 ^ 2) / 4 ≤ …
  clear hx sp hw hq T n2
  generalize hM : ∑ p, x p * w p = M at hu hv
  --> M : ℝ;  hM : ∑ p, x p * w p = M;  hu : u ≤ (m - M) * (1 - q);  hv : (m - M) * (1 - q) ≤ v
  have k {y v} (h : y * (1 - q) ≤ v) : y ≤ v + 2 * e₂ ^ 2 * |v| := by
    grw [← q1]
    --> ⊢ y ≤ v + 2 * q * |v|
    refine le_of_mul_le_mul_right (h.trans ?_) q2
    --> ⊢ v ≤ (v + 2 * q * |v|) * (1 - q)
    nlinarith only [mul_le_mul_of_nonneg_left (le_abs_self v) q0, mul_nonneg q0 (abs_nonneg v), q1.trans e1]
  have m1 : lo ≤ M := by linarith only [k hv, hl]
  have m2 : M ≤ hi := by have := k (y := M - m) (v := -u) (by linarith only [hu]); rw [abs_neg] at this; /-> this : M - m ≤ -u + 2 * e₂ ^ 2 * |u| -/ linarith only [this, hh]
  have A := (abs_sum_le_sum_abs _ univ).trans (sum_le_sum fun p _ => norm_mul_le_of_le (α := ℝ) (L p) (w2 p))
  --> A : |∑ i, (x i ^ 2 - c) * (w i - 1 / 4)| ≤ ∑ i, 3.1 * ε * (2 * (η + e₂ ^ 2))
  rw [sum_const, show #(univ : Finset (Z2 × Z2)) = 4 from rfl] at A
  --> A : |∑ i, (x i ^ 2 - c) * (w i - 1 / 4)| ≤ 4 • (3.1 * ε * (2 * (η + e₂ ^ 2)))
  obtain ⟨j, hj⟩ := Finite.exists_max x
  --> j : Z2 × Z2;  hj : ∀ (x_1 : Z2 × Z2), x x_1 ≤ x j
  have j1 : M ≤ x j := by rw [← hM, ← mul_one (x j), ← w1, Finset.mul_sum]; gcongr; /-> p : Z2 × Z2;  a✝ : p ∈ univ  ⊢ 0 ≤ w p -/ exacts [w0 _, hj _]
  have B (p) : (x p - x j) ^ 2 ≤ (4 * ε) ^ 2 := by
    have k : x j ^ 2 - x p ^ 2 ≤ 6.2 * ε := by linarith only [le_of_abs_le (L j), neg_le_of_abs_le (L p)]
    have j2 := (h2.trans m1).trans j1
    --> j2 : 0.8 ≤ x j
    have : 0.75 ≤ x p := by nlinarith only [k, j2, h3, x0 p]
    exact sq_le_sq' (by nlinarith only [k, j2, this, hj p]) (by linarith only [hj p, ε0])
  have J := sum_nonneg (s := univ) fun p _ => mul_nonneg (sq_nonneg (x p - M)) (w0 p)
  --> J : 0 ≤ ∑ i, (x i - M) ^ 2 * w i
  replace B := sum_le_sum (s := univ) fun p _ => mul_le_mul_of_nonneg_right (B p) (w0 p)
  --> B : ∑ i, (x i - x j) ^ 2 * w i ≤ ∑ i, (4 * ε) ^ 2 * w i
  have ex (x y w : ℝ) : (x - y) ^ 2 * w = x ^ 2 * w - 2 * y * (x * w) + y ^ 2 * w := by ring
  simp only [ex, sub_mul, mul_sub, sum_add_distrib, sum_sub_distrib,
    ← Finset.mul_sum, ← Finset.sum_mul, w1, hM, abs_le, sum_const, show #(univ : Finset (Z2 × Z2)) = 4 from rfl, nsmul_eq_mul,
    Nat.cast_ofNat] at A B J
  --> A : -(4 * (3.1 * ε * (2 * (η + e₂ ^ 2)))) ≤ ∑ x_1, x x_1 ^ 2 * w x_1 - c * 1 - ((∑ i, x i ^ 2) * (1 / 4) - c * (4 * (1 / 4))) ∧ ∑ x_1, x x_1 ^ 2 * w x_1 - c * 1 - ((∑ i, x i ^ 2) * (1 / 4) - c * (4 * (1 / 4))) ≤ 4 * (3.1 * ε * (2 * (η + e₂ ^ 2)))
  --> B : ∑ x_1, x x_1 ^ 2 * w x_1 - 2 * x j * M + x j ^ 2 * 1 ≤ (4 * ε) ^ 2 * 1
  --> J : 0 ≤ ∑ x_1, x x_1 ^ 2 * w x_1 - 2 * M * M + M ^ 2 * 1
  grw [m1, ← m2]
  --> ⊢ M ^ 2 - 26 * ε * (η + e₂ ^ 2) ≤ (∑ x_1, x x_1 ^ 2) / 4 ∧ (∑ x_1, x x_1 ^ 2) / 4 ≤ M ^ 2 + 26 * ε * (η + e₂ ^ 2) + 16 * ε ^ 2
  · constructor <;> linarith only [A, B, J, sq_nonneg (M - x j)]
  --> a✝ : M ^ 2 - 26 * ε * (η + e₂ ^ 2) ≤ (∑ x_1, x x_1 ^ 2) / 4  ⊢ 0 ≤ M
  all_goals linarith only [h2, m1]

-- Left out here: 17 repetitive declarations (eqn, eqn, eqn, …, Fin).
end Trial
end Neel
end
noncomputable section
open Matrix Finset Numerics Real Filter
namespace Neel
variable {a c : ℕ} {g e u : ℝ}

lemma top_le (hg : 0 ≤ g) (hc : c ≠ 0) (H : ZZ g e a a c ≤ exp u) (p) (x : Vec a) : x ⬝ᵥ K0 g a p *ᵥ x ≤ (4 * a ^ 2 * e + 4 * u / c) * (x ⬝ᵥ x) := by
  simp only [dot_sectors g p x, Finset.mul_sum, ]
  --> ⊢ ∑ χ, ∑ w, ∑ i, (spec g a a 0 0 χ p.1 p.2 w).v i ⬝ᵥ x * (spec g a a 0 0 χ p.1 p.2 w).v i ⬝ᵥ K0 g a p *ᵥ x ≤ ∑ x_1, ∑ x_2, ∑ i, (4 * ↑a ^ 2 * e + 4 * u / ↑c) * ((spec g a a 0 0 x_1 p.1 p.2 x_2).v i ⬝ᵥ x * (spec g a a 0 0 x_1 p.1 p.2 x_2).v i ⬝ᵥ x)
  refine sum_le_sum fun χ _ => sum_le_sum fun w _ => sum_le_sum fun i _ => ?_
  --> χ : Z2;  x✝² : χ ∈ univ;  w : Z2;  x✝¹ : w ∈ univ;  i : Fin (spec g a a 0 0 χ p.1 p.2 w).n
  --> x✝ : i ∈ univ
  --> ⊢ … ≤ (4 * ↑a ^ 2 * e + 4 * u / ↑c) * ((spec g a a 0 0 χ p.1 p.2 w).v i ⬝ᵥ x * (spec g a a 0 0 χ p.1 p.2 w).v i ⬝ᵥ x)
  rw [← KK_symm.dot, Spec.eig, smul_dotProduct, mul_smul_comm, ← sq, smul_eq_mul]
  --> ⊢ (spec g a a 0 0 χ p.1 p.2 w).E i * ((spec g a a 0 0 χ p.1 p.2 w).v i ⬝ᵥ x) ^ 2 ≤ (4 * ↑a ^ 2 * e + 4 * u / ↑c) * ((spec g a a 0 0 χ p.1 p.2 w).v i ⬝ᵥ x) ^ 2
  gcongr
  --> ⊢ (spec g a a 0 0 χ p.1 p.2 w).E i ≤ 4 * ↑a ^ 2 * e + 4 * u / ↑c
  have := (bw_le_ZZ hg 0 0 χ p.1 p.2 w i).trans H
  --> this : bw e a a ((spec g a a 0 0 χ p.1 p.2 w).E i) ^ c ≤ rexp u
  rw [bw_eq, exp_le_exp] at this; field_simp; /-> this : ↑c / 4 * ((spec g a a 0 0 χ p.1 p.2 w).E i - 4 * ↑a ^ 2 * e) ≤ u  ⊢ (spec g a a 0 0 χ p.1 p.2 w).E i * ↑c ≤ 4 * (↑a ^ 2 * e * ↑c + u) -/ linarith only [this]

variable [N.Geo] [N.Orb] [N.List] [N.Same] [N.Tem] [N.Bar] [F : N.Four] [N.Eng] [Z : N.Fin]

lemma top_kin (ha : 2 ≤ a) (p) (x : Vec a) : x ⬝ᵥ K0 gkin a p *ᵥ x ≤ 4 * a ^ 2 * (top4 / 16) * (x ⬝ᵥ x) := by
  have hg := g0_nonneg.trans F.top.1.le
  --> hg : 0 ≤ gkin
  obtain ⟨u, h⟩ : ∃ u, ∀ c, ZZ gkin (top4 / 16) 2 2 c ≤ exp u := ⟨log (ZZ gkin (top4 / 16) 2 2 0), fun c => by
    --> c : ℕ  ⊢ ZZ gkin (top4 / 16) 2 2 c ≤ rexp (log (ZZ gkin (top4 / 16) 2 2 0))
    rw [exp_log (ZZ_pos hg), ← mul_le_mul_iff_right₀ (pow_pos two_pos #(∅ \ {0, 1, (5 : Fin 6)}))]
    --> ⊢ 2 ^ #(∅ \ {0, 1, 5}) * ZZ gkin (top4 / 16) 2 2 c ≤ 2 ^ #(∅ \ {0, 1, 5}) * ZZ gkin (top4 / 16) 2 2 0
    simp only [ZZ, ZS_eq_sect, sect_time]
    --> ⊢ ∑ x with ∀ (s : Fin 6), (s ∈ ∅ ↔ s ∈ {0, 1, 5}) → x s = 0, ∑ i, bw (top4 / 16) 2 2 ((spec gkin 2 2 (x 0) (x 1) (x 2) (x 3) (x 4) (x 5)).E i) ^ c ≤ ∑ x with ∀ (s : Fin 6), (s ∈ ∅ ↔ s ∈ {0, 1, 5}) → x s = 0, ∑ i, bw (top4 / 16) 2 2 ((spec gkin 2 2 (x 0) (x 1) (x 2) (x 3) (x 4) (x 5)).E i) ^ 0
    exact sum_le_sum fun k _ => sum_le_sum fun i _ => pow_le_one₀ (bw_pos ..).le (by grw [bw, top_four le_rfl _ _ _ _ _ _ i bot_le]; simp; /-> k : Fin 6 → Z2;  x✝¹ : k ∈ {k | ∀ (s : Fin 6), (s ∈ ∅ ↔ s ∈ {0, 1, 5}) → k s = 0};  i : Fin (spec gkin 2 2 (k 0) (k 1) (k 2) (k 3) (k 4) (k 5)).n;  x✝ : i ∈ univ  ⊢ top4 / 4 ≤ 2 * 2 * (top4 / 16) -/ linarith only)⟩
  refine ge_of_tendsto (by simpa using ((tendsto_const_div_atTop_nhds_zero_nat (4 * (a * a * u / 4))).const_add (4 * a ^ 2 * (top4 / 16))).mul_const (x ⬝ᵥ x))
    ((eventually_ne_atTop 0).mono fun c hc => top_le (e := top4 / 16) (u := a * a * u / 4) hg hc ?_ p x)
  --> c : ℕ;  hc : c ≠ 0  ⊢ ZZ gkin (top4 / 16) a a c ≤ rexp (↑a * ↑a * u / 4)
  exact (ZZ_mono hg (u := u / (2 * 2 * c)) (by omega) ((h c).trans_eq (by push_cast; field_simp))).trans_eq (by field_simp; /-> ⊢ rexp (↑a ^ 2 * u / 2 ^ 2) = rexp (↑a ^ 2 * u / 4) -/ norm_num)

theorem value_mem {ψ ψ' : Fam side} (T : Trial tE tO teta tmid trad ψ ψ') : vlow ≤ value ∧ value ≤ vhigh := by
  have s0 : cside 0 = side ∧ ceta 0 = 1e-6 := by rw [cside, ceta]; /-> ⊢ (if 0 = 0 then side else 2 * cside (0 - 1)) = side ∧ (if 0 = 0 then 1e-6 else 3600 * ceta (0 - 1) ^ 2) = 1e-6 -/ simp
  have s1 (j) : cside (j + 1) = 2 * cside j ∧ ceta (j + 1) = 3600 * ceta j ^ 2 := by rw [cside, ceta]; /-> ⊢ (if j + 1 = 0 then side else 2 * cside (j + 1 - 1)) = 2 * cside j ∧ (if j + 1 = 0 then 1e-6 else 3600 * ceta (j + 1 - 1) ^ 2) = 3600 * ceta j ^ 2 -/ simp
  obtain ⟨e0, e1, a2, t0⟩ := Z.small 0 (by omega)
  --> e0 : 0 < feps 0;  e1 : feps 0 ≤ 1e-3;  a2 : 1 < cside 0;  t0 : tlong 0 ≠ 0
  have a0 : side ≠ 0 := by omega
  obtain ⟨e, he, B, h⟩ := exists_bulk (eb := ebase) (η := 1e-6) g0_nonneg a0 (by norm_num) (by norm_num) fun e he h => by
    --> e : ℝ;  he : e ≥ ebase;  h : cube g0 e (2 * side) ≤ rexp (3600 * 1e-6 ^ 2)
    --> ⊢ cube g0 e side ≤ rexp 1e-6 ∧ ebase + 1e-6 / (4 * ↑side ^ 3) ≤ e
    have := mset_eq.1 ▸ holds_le he (by simpa [s0, s1] using h) Z.boot.1
    --> this : ZS ∅ ∅ (zz g0 e side side (side * 8)) ≤ rexp 1e-6
    exact ⟨this, by simpa [a0.pos] using Z.boot.2.trans (T.variational (top_le g0_nonneg (by omega) this))⟩
  --> e : ℝ;  he : e ≥ ebase;  B : Bulk g0 e;  h : cube g0 e (2 * side) ≤ rexp (3600 * 1e-6 ^ 2)
  have H := holds_le (n := 3) he fun j hj => by
    --> j : ℕ;  hj : j < 3  ⊢ cube g0 e (cside (j + 1)) ≤ rexp (ceta (j + 1))
    induction j with
    --> hj : 0 < 3  ⊢ cube g0 e (cside (0 + 1)) ≤ rexp (ceta (0 + 1))
    | zero => simpa only [s0, s1] using h
    | succ j ih =>
      --> ih : j < 3 → cube g0 e (cside (j + 1)) ≤ rexp (ceta (j + 1));  hj : j + 1 < 3
      --> ⊢ cube g0 e (cside (j + 1 + 1)) ≤ rexp (ceta (j + 1 + 1))
      simp only [s1 (j + 1)]
      --> ⊢ cube g0 e (2 * cside (j + 1)) ≤ rexp (3600 * ceta (j + 1) ^ 2)
      refine B.sq (Z.small _ hj).2.2.1.ne_bot ?_ ?_ (ih (by omega)) <;> obtain rfl | rfl : j = 0 ∨ j = 1 := (by omega) <;> norm_num [s1, s0]
  --> H : ∀ ⦃a b c m : ℕ⦄ ⦃u : ℝ⦄, holds 3 a b c m u ≠ 0 → ZS (mset m) ∅ (zz g0 e a b c) ≤ u
  have Fi (s) (hs : s < 2) : Fine g0 e (feps s) (cside s - 1) (tlong s) := by
    have this (c hc a ha) := (Z.fine s hs c hc a ha).imp (H ·) fun h x hx y hy => (h x hx y hy).imp (H ·) (H ·)
    --> this : ∀ c < 2, ∀ a < 2, ZS (mset 0) ∅ (zz g0 e (2 * (cside s - 1 + a)) (2 * (cside s - 1 + 1)) ((c + 1) * tlong s)) ≤ 1 + feps s ^ 2 / 2 ∧ ∀ x < 2, ∀ y < 2, ZS (mset 0) ∅ (zz g0 e ((x + 1) * (cside s - 1 + a)) ((y + 1) * (cside s - 1 + 1)) ((c + 1) * tlong s)) ≤ 1 + 0.9 * feps s ∧ ZS (mset 63) ∅ (zz g0 e ((x + 1) * (cside s - 1 + a)) ((y + 1) * (cside s - 1 + 1)) ((c + 1) * tlong s)) ≤ 1 + feps s ^ 2
    simpa [Fine, ZZ, ZS_univ, mset_eq, Nat.forall_lt_succ_right, -Order.lt_two_iff] using this
  have V (s) (hs : s < 2) {δ} (h : |4 * value - mu2 g0 (cside (s + 1) - 1 + 1)| ≤ δ) :=
    have S := Z.small s (by omega)
    (Fi s hs).value B S.1.le S.2.1 (by omega) S.2.2.2 (δ := δ) (by rwa [show 2 * _ = cside (s + 1) - 1 + 1 by have := s1 s; /-> s : ℕ;  hs : s < 2;  δ : ℝ;  h : |4 * value - mu2 g0 (cside (s + 1) - 1 + 1)| ≤ δ;  S : 0 < feps s ∧ feps s ≤ 1e-3 ∧ 1 < cside s ∧ tlong s ≠ 0;  this : cside (s + 1) = 2 * cside s ∧ ceta (s + 1) = 3600 * ceta s ^ 2 -/ omega])
  --> V : ∀ s < 2, ∀ {δ : ℝ}, |4 * value - mu2 g0 (cside (s + 1) - 1 + 1)| ≤ δ → |4 * value - mu2 g0 (cside s - 1 + 1)| ≤ δ + 62 * feps s ^ 2
  have S := Z.small (1 + 1) (by omega)
  --> S : 0 < feps (1 + 1) ∧ feps (1 + 1) ≤ 1e-3 ∧ 1 < cside (1 + 1) ∧ tlong (1 + 1) ≠ 0
  replace V := V 0 two_pos (V 1 one_lt_two (B.value S.1 S.2.1 (by omega) (by simpa [mset_eq, cube, ZZ] using H Z.tail)))
  --> V : |4 * value - mu2 g0 (cside 0 - 1 + 1)| ≤ 100 * feps (1 + 1) ^ 2 + 62 * feps 1 ^ 2 + 62 * feps 0 ^ 2
  have G (c hc) := (Fi 0 two_pos).good B g0_nonneg e0.le e1 (by omega) t0 c hc side (by simp; omega) side (by simp; /-> c : ℕ;  hc : c ∈ [tlong 0, 2 * tlong 0]  ⊢ side = cside 0 - 1 ∨ side = cside 0 - 1 + 1 ∨ side = 2 * (cside 0 - 1) ∨ side = 2 * (cside 0 - 1 + 1) -/ omega)
  --> G : ∀ c ∈ [tlong 0, 2 * tlong 0], Good g0 e (feps 0) side side c
  have G1 := G (tlong 0) (by simp); have G2 := G (2 * tlong 0) (by simp)
  --> G1 : Good g0 e (feps 0) side side (tlong 0);  G2 : Good g0 e (feps 0) side side (2 * tlong 0)
  have W := G1.weak G2 g0_nonneg e0.le e1 t0
  --> W : ∀ (p : Z2 × Z2), Weak g0 side p (4 * ↑side ^ 2 * e) (4.2 * feps 0 / ↑(tlong 0)) (20 / ↑(tlong 0))
  rw [← fd.eqn] at W; rw [show cside 0 - 1 + 1 = side by omega, abs_le] at V
  --> V : -(… + 62 * feps 0 ^ 2) ≤ 4 * value - mu2 g0 side ∧ 4 * value - mu2 g0 side ≤ 100 * feps (1 + 1) ^ 2 + 62 * feps 1 ^ 2 + 62 * feps 0 ^ 2
  --> W : ∀ (p : Z2 × Z2), Weak g0 side p (4 * ↑side ^ 2 * e) fd (20 / ↑(tlong 0))
  obtain ⟨n2, n3, G⟩ := T.gapped (Δ := fgap) (c₀ := fc0) (F := fF) (f := ff) a0 W (G1.even G2 g0_nonneg e0.le e1 t0 Z.weak) (fun p => by
      --> p : Z2 × Z2  ⊢ Strong g0 side p (4 * ↑side ^ 2 * e - fgap)
      obtain ⟨c0, x, y, z⟩ := Z.shear
      --> c0 : cgap ≠ 0;  x : holds 3 side side cgap 35 (ugap 0) ≠ 0
      --> y : holds 3 (lside * 2) side (2 * cgap) 14 (ugap 1) ≠ 0
      --> z : holds 3 lside side (4 * cgap) 14 (ugap 2) ≠ 0
      refine (W p).strong g0_nonneg (by have := side.eqn; omega) c0 side.eqn ?_
      --> ⊢ ZS {0, 1, 5} ∅ (zz g0 e side side cgap) + 3 * ZS {1, 2, 3} ∅ (zz g0 e (lside * 2) side (2 * cgap)) + 12 * ZS {1, 2, 3} ∅ (zz g0 e lside side (4 * cgap)) ≤ 16 * (rexp (↑cgap / 4 * -fd) + rexp (↑cgap / 4 * -fgap))
      grw [← Z.gap, ← H x, ← H y, ← H z]; simp only [mset_eq, le_rfl]) (by
      --> ⊢ 4 * ↑side ^ 2 * e - fc0 ≤ tE
      obtain ⟨l, k, m, x, y, z⟩ := Z.free
      --> l : ifree < nclaim;  k : elevel ifree = 0;  m : eset ifree = 0;  x : ebox ifree 0 ≠ 0
      --> y : ebox ifree 1 ≠ 0;  z : ebox ifree 2 ≠ 0
      have C := claim le_rfl l (by simp [k])
      --> C : Claim ebase ifree
      have := B.one_le x y z
      --> this : 1 ≤ ZZ g0 e (ebox ifree 0) (ebox ifree 1) (ebox ifree 2)
      rw [Claim, m, mset_eq.1] at C
      --> C : ZS ∅ ∅ (zz g0 ebase (ebox ifree 0) (ebox ifree 1) (ebox ifree 2)) ≤ ebound ifree
      grw [ZZ, zz_shift e ebase, ZS_smul, C, ← exp_log ((ZZ_pos g0_nonneg).trans_le C), ← Real.exp_add, one_le_exp_iff] at this
      --> this : 0 ≤ ↑(ebox ifree 0) * ↑(ebox ifree 1) * ↑(ebox ifree 2) * (ebase - e) + log (ebound ifree)
      rw [fc0.eqn, sub_le_iff_le_add, add_sub_cancel]; gcongr; field_simp; linarith only [this]) (fun p x => by
      --> p : Z2 × Z2;  x : Vec side
      --> ⊢ 2 * (x ⬝ᵥ K0 g0 side p *ᵥ x - x ⬝ᵥ K0 0 side p *ᵥ x) ≤ fF * x ⬝ᵥ x + ff * x ⬝ᵥ (Hp tE p) x
      have : g0 • (K0 gkin side p *ᵥ x - K0 0 side p *ᵥ x) = gkin • (K0 g0 side p *ᵥ x - K0 0 side p *ᵥ x) := funext fun σ => by
        --> σ : Cfg (Site (sz side) (sz side))
        --> ⊢ (g0 • (K0 gkin side p *ᵥ x - K0 0 side p *ᵥ x)) σ = (gkin • (K0 g0 side p *ᵥ x - K0 0 side p *ᵥ x)) σ
        simp only [Pi.smul_apply, Pi.sub_apply, KK, hop_mulVec, ← sum_sub_distrib, smul_eq_mul, Finset.mul_sum]
        --> ⊢ ∑ i, g0 * ((if ends i ⬝ᵥ σ = seam 0 0 i then x σ / 2 + gkin * sg (seam p.1 p.2 i) * x (σ + ends i) else 0) - if ends i ⬝ᵥ σ = seam 0 0 i then x σ / 2 + 0 * sg (seam p.1 p.2 i) * x (σ + ends i) else 0) = ∑ i, gkin * ((if ends i ⬝ᵥ σ = seam 0 0 i then x σ / 2 + g0 * sg (seam p.1 p.2 i) * x (σ + ends i) else 0) - if ends i ⬝ᵥ σ = seam 0 0 i then x σ / 2 + 0 * sg (seam p.1 p.2 i) * x (σ + ends i) else 0)
        exact sum_congr rfl fun b _ => by split_ifs <;> ring
      replace this := congr(x ⬝ᵥ $this)
      --> this : x ⬝ᵥ g0 • (K0 gkin side p *ᵥ x - K0 0 side p *ᵥ x) = x ⬝ᵥ gkin • (K0 g0 side p *ᵥ x - K0 0 side p *ᵥ x)
      simp only [dotProduct_smul, dotProduct_sub, smul_eq_mul, Hp_apply, fF.eqn, ff.eqn] at this ⊢
      --> this : g0 * (x ⬝ᵥ K0 gkin side p *ᵥ x - x ⬝ᵥ K0 0 side p *ᵥ x) = gkin * (x ⬝ᵥ K0 g0 side p *ᵥ x - x ⬝ᵥ K0 0 side p *ᵥ x)
      --> ⊢ … ≤ 0.65 / (gkin - 13 / 40) * (4 * ↑side ^ 2 * (top4 / 16) - tE) * x ⬝ᵥ x + 0.65 / (gkin - 13 / 40) * (tE * x ⬝ᵥ x - x ⬝ᵥ K0 g0 side p *ᵥ x)
      rw [mul_assoc, ← mul_add, div_mul_eq_mul_div, le_div_iff₀ (sub_pos.2 F.top.1)]
      --> ⊢ … * (gkin - 13 / 40) ≤ 0.65 * ((4 * ↑side ^ 2 * (top4 / 16) - tE) * x ⬝ᵥ x + …)
      unfold g0 at this ⊢
      --> this : 13 / 40 * … = gkin * (x ⬝ᵥ K0 (13 / 40) side p *ᵥ x - x ⬝ᵥ K0 0 side p *ᵥ x)
      --> ⊢ 2 * (x ⬝ᵥ K0 (13 / 40) side p *ᵥ x - x ⬝ᵥ K0 0 side p *ᵥ x) * (gkin - 13 / 40) ≤ 0.65 * (… + (tE * x ⬝ᵥ x - x ⬝ᵥ K0 (13 / 40) side p *ᵥ x))
      linarith only [this, top_kin (by omega) p x]) rfl fe2.eqn fc.eqn Z.near
  --> n2 : nm (QF ψ) ≤ fe2;  n3 : |tE - 4 * ↑side ^ 2 * e| ≤ fc
  --> G : ∀ (p : Z2 × Z2), Gapped side p tE (fgap - fc) (fc + fd) fF ff
  obtain ⟨f0, o0, d, w⟩ := Z.leak
  --> f0 : 0 ≤ ff;  o0 : 0 < tO;  d : 2 * (fc + fd) < fgap - fc
  --> w : fF + (ff + 8 * ↑side ^ 4) * (fc + fd) ≤ (fgap - fc) * fW
  have M (u hu) := T.main W n2 n3 G f0 o0 d w (s := fsign u) (y := ycert u) (by simp [fsign.eqn]) (let ⟨x, y, z⟩ := Z.cert u hu; ⟨x, y, z⟩) rfl fz.eqn
  simp only [← ferr.eqn] at M
  --> M : ∀ u < 2, fsign u * (∑ p, (tO - 2 * ↑side ^ 2 * |mu g0 side p|) * PF ψ p ⬝ᵥ PF ψ p - tmid 5) ≤ ferr u
  have M0 := M 0 two_pos; have M1 := M 1 one_lt_two
  --> M0 : fsign 0 * (∑ p, (tO - 2 * ↑side ^ 2 * |mu g0 side p|) * PF ψ p ⬝ᵥ PF ψ p - tmid 5) ≤ ferr 0
  --> M1 : fsign 1 * (∑ p, (tO - 2 * ↑side ^ 2 * |mu g0 side p|) * PF ψ p ⬝ᵥ PF ψ p - tmid 5) ≤ ferr 1
  simp only [fsign.eqn] at M0 M1
  --> M0 : (-1) ^ 0 * (∑ p, (tO - 2 * ↑side ^ 2 * |mu g0 side p|) * PF ψ p ⬝ᵥ PF ψ p - tmid 5) ≤ ferr 0
  --> M1 : (-1) ^ 1 * (∑ p, (tO - 2 * ↑side ^ 2 * |mu g0 side p|) * PF ψ p ⬝ᵥ PF ψ p - tmid 5) ≤ ferr 1
  have k (x y : ℝ) : (tO / (2 * side ^ 2) - x) * y = (tO - 2 * side ^ 2 * x) * y / (2 * side ^ 2) := by field_simp
  have := T.mean n2 Z.near.2.2.1 (G1.link g0_nonneg e0.le e1 G2) (by simp only [k, ← sum_div, fu.eqn]; gcongr; /-> ⊢ tmid 5 - ferr 1 ≤ ∑ i, (tO - 2 * ↑side ^ 2 * |mu g0 side i|) * PF ψ i ⬝ᵥ PF ψ i -/ linarith only [M1])
    (by simp only [k, ← sum_div, fv.eqn]; gcongr; linarith only [M0]) flo.eqn fhi.eqn Z.low e1
  --> this : flo ^ 2 - 26 * feps 0 * (teta + fe2 ^ 2) ≤ mu2 g0 side ∧ mu2 g0 side ≤ fhi ^ 2 + 26 * feps 0 * (teta + fe2 ^ 2) + 16 * feps 0 ^ 2
  rw [vlow.eqn, vhigh.eqn, flim.eqn]
  --> ⊢ (flo ^ 2 - (100 * feps 2 ^ 2 + 62 * feps 1 ^ 2 + 62 * feps 0 ^ 2 + 26 * feps 0 * (teta + fe2 ^ 2))) / 4 ≤ value ∧ value ≤ (fhi ^ 2 + (100 * feps 2 ^ 2 + 62 * feps 1 ^ 2 + 62 * feps 0 ^ 2 + 26 * feps 0 * (teta + fe2 ^ 2)) + 16 * feps 0 ^ 2) / 4
  constructor <;> linarith only [this, V]

end Neel

end
end

section -- Peps.Norm

/-! The Frobenius, operator and Schatten 4 norms, and the ring norm `nu` of a family of matrices. -/
noncomputable section
open Matrix Finset Kronecker
namespace Neel.Peps
variable {I J K L H : Type} [Fintype I] [Fintype J] [Fintype K] [Fintype L] [Fintype H]

macro "inj" : tactic => `(tactic| simp +contextual [Function.Injective, Prod.ext_iff, -Prod.forall])

def nv : Seminorm ℝ (I → ℝ) := (normSeminorm ℝ _).comp (WithLp.linearEquiv 2 ℝ (I → ℝ)).symm.toLinearMap

lemma nv_sq (x : I → ℝ) : nv x ^ 2 = x ⬝ᵥ x := (real_inner_self_eq_norm_sq (WithLp.toLp 2 x)).symm
attribute [irreducible] nv

lemma nv_dot (x y : I → ℝ) : |x ⬝ᵥ y| ≤ nv x * nv y :=
  abs_le_of_sq_le_sq (by classical simp only [mul_pow, nv_sq, dot_sq_le]) (by positivity)

lemma nv_sub {x : I → ℝ} {y : J → ℝ} {e : J → I} (he : e.Injective) (h : ∀ j, |y j| ≤ |x (e j)|) : nv y ≤ nv x := by
  refine le_of_sq_le_sq ?_ (by positivity)
  --> ⊢ nv y ^ 2 ≤ nv x ^ 2
  simp only [nv_sq]
  --> ⊢ y ⬝ᵥ y ≤ x ⬝ᵥ x
  grw [dotProduct, dotProduct, ← sum_le_univ_sum_of_nonneg (s := univ.map ⟨e, he⟩) fun _ => mul_self_nonneg _, sum_map]
  --> ⊢ ∑ i, y i * y i ≤ ∑ x_1, x ({ toFun := e, inj' := he } x_1) * x ({ toFun := e, inj' := he } x_1)
  exact sum_le_sum fun j _ => abs_le_iff_mul_self_le.1 (h j)

def vc {R : Type} [CommRing R] : Matrix I J R →ₗ[R] I × J → R := ⟨⟨fun X p => X p.1 p.2, fun _ _ => rfl⟩, fun _ _ => rfl⟩
omit [Fintype I] [Fintype J] in
@[simp] lemma vc_apply {R : Type} [CommRing R] (X : Matrix I J R) (p) : vc X p = X p.1 p.2 := rfl

lemma vc_dot {R : Type} [CommRing R] (X Y : Matrix I J R) : vc X ⬝ᵥ vc Y = (X * Yᵀ).trace := Fintype.sum_prod_type _

lemma vc_T (X : Matrix I J ℝ) : nv (vc Xᵀ) = nv (vc X) :=
  le_antisymm (nv_sub Prod.swap_injective fun _ => le_rfl) (nv_sub Prod.swap_injective fun _ => le_rfl)

def rootNorm {V W : Type} [AddCommGroup V] [Module ℝ V] [AddCommGroup W] [Module ℝ W] (N : Seminorm ℝ W) (β : V →ₗ[ℝ] V →ₗ[ℝ] W)
    (h : ∀ x y, N (β x y) ^ 2 ≤ N (β x x) * N (β y y)) : {n : Seminorm ℝ V // (∀ x, n x ^ 2 = N (β x x)) ∧ ∀ x y, N (β x y) ≤ n x * n y} :=
  have k (x y) : N (β x y) ≤ √(N (β x x)) * √(N (β y y)) := le_of_sq_le_sq (by simp [mul_pow, h]) (by positivity)
  ⟨.of (fun x => √(N (β x x))) (fun x y => Real.sqrt_le_iff.2 ⟨by positivity, by
    --> ⊢ N ((β (x + y)) (x + y)) ≤ (√(N ((β x) x)) + √(N ((β y) y))) ^ 2
    simp only [map_add, LinearMap.add_apply]; grw [map_add_le_add, map_add_le_add, map_add_le_add]
    --> ⊢ N ((β x) x) + N ((β y) x) + (N ((β x) y) + N ((β y) y)) ≤ (√(N ((β x) x)) + √(N ((β y) y))) ^ 2
    linarith [k x x, k x y, k y x, k y y]⟩) fun c x => by simp [map_smul_eq_mul, ← mul_assoc, Real.sqrt_mul_self_eq_abs],
    fun _ => Real.sq_sqrt (by positivity), k⟩

lemma vc_mul_sq (X : Matrix I J ℝ) (Y : Matrix J K ℝ) : nv (vc (X * Y)) ^ 2 = vc (Xᵀ * X) ⬝ᵥ vc (Y * Yᵀ) := by
  simp [nv_sq, vc_dot, Matrix.mul_assoc, trace_mul_comm Xᵀ]

lemma vc_gram (X : Matrix I J ℝ) : nv (vc (Xᵀ * X)) = nv (vc (X * Xᵀ)) := by
  rw [← sq_eq_sq₀, vc_mul_sq, nv_sq] <;> simp

def n4' := rootNorm (V := Matrix I J ℝ) nv (.mk₂ ℝ (fun X Y => vc (X * Yᵀ)) (by simp [Matrix.add_mul]) (by simp) (by simp [Matrix.mul_add]) (by simp))
  fun X Y => (vc_mul_sq ..).trans_le (le_of_abs_le ((nv_dot ..).trans (by simp [vc_gram])))

def n4 : Seminorm ℝ (Matrix I J ℝ) := n4'.1
lemma n4_sq (X : Matrix I J ℝ) : n4 X ^ 2 = nv (vc (X * Xᵀ)) := n4'.2.1 X
attribute [irreducible] n4

@[simp] lemma n4_T (X : Matrix I J ℝ) : n4 Xᵀ = n4 X := by rw [← sq_eq_sq₀, n4_sq, n4_sq] <;> simp [vc_gram]

lemma vc_mul (X : Matrix I J ℝ) (Y : Matrix J K ℝ) : nv (vc (X * Y)) ≤ n4 X * n4 Y :=
  le_of_sq_le_sq (by grw [vc_mul_sq, le_of_abs_le (nv_dot ..), mul_pow, n4_sq, n4_sq, vc_gram]) (by positivity)

lemma vc_mul_vc (X : Matrix I J ℝ) (Y : Matrix K J ℝ) : nv (vc (X * Yᵀ)) ≤ nv (vc X) * nv (vc Y) := by
  refine le_of_sq_le_sq ?_ (by positivity)
  --> ⊢ nv (vc (X * Yᵀ)) ^ 2 ≤ (nv (vc X) * nv (vc Y)) ^ 2
  simp only [mul_pow, nv_sq, dotProduct, Fintype.sum_prod_type]
  --> ⊢ ∑ x, ∑ y, vc (X * Yᵀ) (x, y) * vc (X * Yᵀ) (x, y) ≤ (∑ x, ∑ y, vc X (x, y) * vc X (x, y)) * ∑ x, ∑ y, vc Y (x, y) * vc Y (x, y)
  rw [sum_mul_sum]; refine sum_le_sum fun i _ => sum_le_sum fun k _ => ?_
  --> i : I;  x✝¹ : i ∈ univ;  k : K;  x✝ : k ∈ univ
  --> ⊢ vc (X * Yᵀ) (i, k) * vc (X * Yᵀ) (i, k) ≤ (∑ y, vc X (i, y) * vc X (i, y)) * ∑ y, vc Y (k, y) * vc Y (k, y)
  classical exact (sq _).ge.trans (dot_sq_le (X i) (Y k))

lemma n4_le (X : Matrix I J ℝ) : n4 X ≤ nv (vc X) := le_of_sq_le_sq (by grw [n4_sq, vc_mul_vc, sq]) (by positivity)

def Op (X : Matrix I J ℝ) (c : ℝ) : Prop := 0 ≤ c ∧ ∀ x, nv (X *ᵥ x) ≤ c * nv x

variable {X Y : Matrix I J ℝ} {b c : ℝ}

lemma nv_prod (x : I × J → ℝ) : nv x ^ 2 = ∑ j, nv (fun i => x (i, j)) ^ 2 := by simp only [nv_sq]; /-> ⊢ x ⬝ᵥ x = ∑ x_1, (fun i => x (i, x_1)) ⬝ᵥ fun i => x (i, x_1) -/ exact Fintype.sum_prod_type_right _

lemma op_n4 (X : Matrix I J ℝ) : Op X (n4 X) := ⟨by positivity, fun x => by
  --> ⊢ nv (X *ᵥ x) ≤ n4 X * nv x
  grw [← nv_sub (x := x) (y := vc (replicateCol Unit x)) Prod.fst_injective fun _ => le_rfl, ← n4_le, ← vc_mul]
  --> ⊢ nv (X *ᵥ x) ≤ nv (vc (X * replicateCol Unit x))
  exact nv_sub (Prod.mk_left_injective ()) fun _ => le_rfl⟩

namespace Op
variable (h : Op X c)
include h

lemma mono (k : c ≤ b) : Op X b := ⟨h.1.trans k, fun x => by grw [h.2, k]⟩
lemma add (k : Op Y b) : Op (X + Y) (c + b) := ⟨add_nonneg h.1 k.1, fun x => by grw [add_mulVec, map_add_le_add, h.2, k.2, add_mul]⟩
lemma mul {Y : Matrix J K ℝ} (k : Op Y b) : Op (X * Y) (c * b) :=
  ⟨mul_nonneg h.1 k.1, fun x => by have := h.1; /-> this : 0 ≤ c  ⊢ nv ((X * Y) *ᵥ x) ≤ c * b * nv x -/ grw [← mulVec_mulVec, h.2, k.2, mul_assoc]⟩

lemma T : Op Xᵀ c := ⟨h.1, fun x => by
  --> ⊢ nv (Xᵀ *ᵥ x) ≤ c * nv x
  have := le_of_abs_le (nv_dot x (X *ᵥ Xᵀ *ᵥ x))
  --> this : x ⬝ᵥ X *ᵥ Xᵀ *ᵥ x ≤ nv x * nv (X *ᵥ Xᵀ *ᵥ x)
  grw [h.2, dotProduct_mulVec, ← mulVec_transpose, ← nv_sq] at this
  --> this : nv (Xᵀ *ᵥ x) ^ 2 ≤ nv x * (c * nv (Xᵀ *ᵥ x))
  nlinarith only [this, mul_nonneg h.1 (apply_nonneg (nv (I := I)) x)]⟩

lemma fro (Y : Matrix J K ℝ) : nv (vc (X * Y)) ≤ c * nv (vc Y) := by
  refine le_of_sq_le_sq ?_ (mul_nonneg h.1 (by positivity))
  --> ⊢ nv (vc (X * Y)) ^ 2 ≤ (c * nv (vc Y)) ^ 2
  rw [mul_pow, nv_prod, nv_prod, Finset.mul_sum]
  --> ⊢ ∑ j, (nv fun i => vc (X * Y) (i, j)) ^ 2 ≤ ∑ i, c ^ 2 * (nv fun i_1 => vc Y (i_1, i)) ^ 2
  simp only [← mul_pow]; gcongr; /-> j : K;  a✝ : j ∈ univ  ⊢ (nv fun i => vc (X * Y) (i, j)) ≤ c * nv fun i => vc Y (i, j) -/ exact h.2 (Y · _)

lemma kron [DecidableEq K] : Op (X ⊗ₖ (1 : Matrix K K ℝ)) c := ⟨h.1, fun x =>
  (nv_sub Function.injective_id (by simp [mulVec, dotProduct, Fintype.sum_prod_type, one_apply, Matrix.mul_apply])).trans
    (h.fro (of fun j k => x (j, k)))⟩

lemma four (Y : Matrix J K ℝ) : n4 (X * Y) ≤ c * n4 Y := by
  have := h.1
  --> this : 0 ≤ c
  refine le_of_sq_le_sq ?_ (by positivity)
  --> ⊢ n4 (X * Y) ^ 2 ≤ (c * n4 Y) ^ 2
  grw [mul_pow, n4_sq, n4_sq, Matrix.mul_assoc, h.fro, ← vc_T, transpose_mul, transpose_transpose, Matrix.mul_assoc, h.fro, sq, mul_assoc]

end Op

lemma n4_row {Y : Matrix K J ℝ} {e : K → I} (he : e.Injective) {w : K → ℝ} (hw : ∀ i, |w i| ≤ 1) (h : ∀ i j, Y i j = w i * X (e i) j) :
    n4 Y ≤ n4 X := by
  refine le_of_sq_le_sq ?_ (by positivity)
  --> ⊢ n4 Y ^ 2 ≤ n4 X ^ 2
  rw [n4_sq, n4_sq]
  --> ⊢ nv (vc (Y * Yᵀ)) ≤ nv (vc (X * Xᵀ))
  refine nv_sub (he.prodMap he) fun p => ?_
  --> p : K × K  ⊢ |vc (Y * Yᵀ) p| ≤ |vc (X * Xᵀ) (Prod.map e e p)|
  simp only [vc_apply, Matrix.mul_apply, transpose_apply, h, mul_mul_mul_comm _ (X _ _), ← Finset.mul_sum, abs_mul]
  --> ⊢ |w p.1| * |w p.2| * |∑ i, X (e p.1) i * X (e p.2) i| ≤ |∑ j, X (Prod.map e e p).1 j * X (Prod.map e e p).2 j|
  grw [hw, hw]; /-> ⊢ 1 * 1 * |∑ i, X (e p.1) i * X (e p.2) i| ≤ |∑ j, X (Prod.map e e p).1 j * X (Prod.map e e p).2 j| -/ simp

lemma n4_sub {Y : Matrix K L ℝ} {e : K → I} {f : L → J} (he : e.Injective) (hf : f.Injective) {w : K → ℝ} {z : L → ℝ}
    (hw : ∀ i, |w i| ≤ 1) (hz : ∀ i, |z i| ≤ 1) (h : ∀ i j, Y i j = w i * (z j * X (e i) (f j))) : n4 Y ≤ n4 X := by
  grw [n4_row (X := of fun i j => z j * X i (f j)) he hw h, ← n4_T, n4_row (X := Xᵀ) hf hz, n4_T]; /-> ⊢ ∀ (i : L) (j : I), (of fun i j => z j * X i (f j))ᵀ i j = z i * Xᵀ (f i) j -/ simp

def mask (P : I → Prop) [DecidablePred P] : Matrix I J ℝ →ₗ[ℝ] Matrix I J ℝ :=
  ⟨⟨fun X => of fun i j => if P i then X i j else 0, fun _ _ => by ext; simp [ite_add_ite]⟩, fun _ _ => by ext; /-> i✝ : I;  j✝ : J  ⊢ { toFun := fun X => of fun i j => if P i then X i j else 0, map_add' := ⋯ }.toFun (x✝¹ • x✝) i✝ j✝ = ((RingHom.id ℝ) x✝¹ • { toFun := fun X => of fun i j => if P i then X i j else 0, map_add' := ⋯ }.toFun x✝) i✝ j✝ -/ simp⟩
omit [Fintype I] [Fintype J] in
@[simp] lemma mask_apply (P : I → Prop) [DecidablePred P] (i j) : mask P X i j = if P i then X i j else 0 := rfl

lemma semi_sum {V ι : Type} [AddCommGroup V] [Module ℝ V] (N : Seminorm ℝ V) (s : Finset ι) (f : ι → V) :
    N (∑ i ∈ s, f i) ≤ ∑ i ∈ s, N (f i) := le_sum_of_subadditive N (by simp) (map_add_le_add N) s f

lemma n4_rss [DecidableEq K] (f : I → K) (X : Matrix I J ℝ) : n4 X ^ 2 ≤ ∑ c, n4 (mask (f · = c) X) ^ 2 := by
  simp only [n4_sq, ← vc_gram]
  --> ⊢ nv (vc (Xᵀ * X)) ≤ ∑ x, nv (vc (((mask fun x_1 => f x_1 = x) X)ᵀ * (mask fun x_1 => f x_1 = x) X))
  grw [← semi_sum]
  --> ⊢ nv (vc (Xᵀ * X)) ≤ nv (∑ i, vc (((mask fun x => f x = i) X)ᵀ * (mask fun x => f x = i) X))
  exact congr(nv $(by ext; simp [Matrix.mul_apply, sum_comm (γ := K)])).le

section
variable {R : Type} [CommRing R]
def pair (B : H → Matrix I J R) (B' : H → Matrix K L R) : Matrix (I × K) (J × L) R := ∑ s, B s ⊗ₖ B' s

omit [Fintype I] [Fintype J] [Fintype K] [Fintype L] in
lemma pair_apply (B : H → Matrix I J R) (B' : H → Matrix K L R) (p q) : pair B B' p q = ∑ s, B s p.1 q.1 * B' s p.2 q.2 := Matrix.sum_apply ..

def ring4 (B : H → Matrix I J R) (s : H × H × H × H) : R := (B s.1 * (B s.2.1)ᵀ * (B s.2.2.1 * (B s.2.2.2)ᵀ)).trace
def stack (B : H → Matrix I J R) : Matrix (I × H) J R := of fun p => B p.2 p.1
def push (B : H → Matrix I J R) (X : Matrix J K R) : Matrix I (H × K) R := of fun i p => (B p.1 * X) i p.2
end

lemma n4_four (X : Matrix I J ℝ) : n4 X ^ 4 = (X * Xᵀ * (X * Xᵀ)).trace := by simp [pow_mul _ 2 2, n4_sq, nv_sq, vc_dot]

lemma pair_four (B : H → Matrix I J ℝ) (B' : H → Matrix K L ℝ) : n4 (pair B B') ^ 4 = ring4 B ⬝ᵥ ring4 B' := by
  simp only [n4_four, pair, ring4, dotProduct, Fintype.sum_prod_type, ← trace_kronecker, mul_kronecker_mul, ← trace_sum, ← Matrix.mul_sum,
    ← Matrix.sum_mul, transpose_sum, kroneckerMap_transpose]

lemma pair_self (B : H → Matrix I J ℝ) : nv (ring4 B) = n4 (pair B B) ^ 2 := by rw [← sq_eq_sq₀, nv_sq, ← pow_mul, pair_four] <;> simp

lemma pair_sq (B : H → Matrix I J ℝ) (B' : H → Matrix K L ℝ) : n4 (pair B B') ^ 2 ≤ n4 (pair B B) * n4 (pair B' B') :=
  le_of_sq_le_sq (by grw [← pow_mul, pair_four, le_of_abs_le (nv_dot ..), pair_self, pair_self, mul_pow]) (by positivity)

def nu' := rootNorm (V := H → Matrix I J ℝ) n4 (.mk₂ ℝ pair (by simp [pair, add_kronecker, sum_add_distrib])
  (by simp [pair, smul_kronecker, smul_sum]) (by simp [pair, kronecker_add, sum_add_distrib]) (by simp [pair, kronecker_smul, smul_sum])) pair_sq

def nu : Seminorm ℝ (H → Matrix I J ℝ) := nu'.1
lemma nu_sq (B : H → Matrix I J ℝ) : nu B ^ 2 = n4 (pair B B) := nu'.2.1 B
attribute [irreducible] nu

lemma n4_pair (B : H → Matrix I J ℝ) (B' : H → Matrix K L ℝ) : n4 (pair B B') ≤ nu B * nu B' :=
  le_of_sq_le_sq (by grw [pair_sq, mul_pow, nu_sq, nu_sq]) (by positivity)

lemma nu_four (B : H → Matrix I J ℝ) : nu B ^ 4 = nv (ring4 B) := by rw [pair_self, ← nu_sq]; /-> ⊢ nu B ^ 4 = (nu B ^ 2) ^ 2 -/ ring

lemma nu_T (B : H → Matrix I J ℝ) : nu (fun s => (B s)ᵀ) = nu B := by
  rw [← sq_eq_sq₀, nu_sq, nu_sq, ← n4_T] <;> simp [-n4_T, pair, transpose_sum, kroneckerMap_transpose]

lemma nu_sub {B : H → Matrix I J ℝ} {e : K → I} {f : L → J} (he : e.Injective) (hf : f.Injective) : nu (fun s => (B s).submatrix e f) ≤ nu B := by
  refine le_of_sq_le_sq ?_ (by positivity)
  --> ⊢ (nu fun s => (B s).submatrix e f) ^ 2 ≤ nu B ^ 2
  rw [nu_sq, nu_sq]
  --> ⊢ n4 (pair (fun s => (B s).submatrix e f) fun s => (B s).submatrix e f) ≤ n4 (pair B B)
  apply n4_sub (w := 1) (z := 1) (he.prodMap he) (hf.prodMap hf) <;> simp [pair_apply]

lemma nu_hor {B : H → Matrix I J ℝ} {B' : K → Matrix I J ℝ} {e : K → H} (he : e.Injective) {w : K → ℝ} (hw : ∀ i, |w i| ≤ 1)
    (h : ∀ s, B' s = w s • B (e s)) : nu B' ≤ nu B := by
  refine le_of_pow_le_pow_left₀ four_ne_zero (by positivity) ?_
  --> ⊢ nu B' ^ 4 ≤ nu B ^ 4
  rw [nu_four, nu_four]
  --> ⊢ nv (ring4 B') ≤ nv (ring4 B)
  refine nv_sub (he.prodMap (he.prodMap (he.prodMap he))) fun s => ?_
  --> s : K × K × K × K  ⊢ |ring4 B' s| ≤ |ring4 B (Prod.map e (Prod.map e (Prod.map e e)) s)|
  simp [ring4, h]; grw [hw, hw, hw, hw]; /-> ⊢ 1 * (1 * (1 * (1 * |(B (e s.1) * (B (e s.2.1))ᵀ * (B (e s.2.2.1) * (B (e s.2.2.2))ᵀ)).trace|))) ≤ |(B (e s.1) * (B (e s.2.1))ᵀ * (B (e s.2.2.1) * (B (e s.2.2.2))ᵀ)).trace| -/ simp

lemma nu_rss [DecidableEq K] (f : I → K) (B : H → Matrix I J ℝ) : nu B ^ 2 ≤ ∑ c, nu (fun s => mask (f · = c) (B s)) ^ 2 := by
  refine le_of_sq_le_sq ?_ (by positivity)
  --> ⊢ (nu B ^ 2) ^ 2 ≤ (∑ c, (nu fun s => (mask fun x => f x = c) (B s)) ^ 2) ^ 2
  grw [nu_sq, n4_rss (Prod.map f f), sq, sum_mul_sum, Fintype.sum_prod_type]
  --> ⊢ ∑ x, ∑ y, n4 ((mask fun x_1 => Prod.map f f x_1 = (x, y)) (pair B B)) ^ 2 ≤ ∑ i, ∑ j, (nu fun s => (mask fun x => f x = i) (B s)) ^ 2 * (nu fun s => (mask fun x => f x = j) (B s)) ^ 2
  simp only [← mul_pow]; gcongr
  --> x : K;  a✝¹ : x ∈ univ;  y : K;  a✝ : y ∈ univ
  --> ⊢ … ≤ (nu fun s => (mask fun x_1 => f x_1 = x) (B s)) * nu fun s => (mask fun x => f x = y) (B s)
  grw [← n4_pair]
  --> ⊢ … ≤ n4 (pair (fun s => (mask fun x_1 => f x_1 = x) (B s)) …)
  exact congr(n4 $(by ext; simp [pair_apply, Prod.map, ite_and]; grind only)).le

lemma nu_le (B : H → Matrix I J ℝ) : nu B ≤ n4 (stack B) := by
  refine le_of_pow_le_pow_left₀ four_ne_zero (by positivity) ?_
  --> ⊢ nu B ^ 4 ≤ n4 (stack B) ^ 4
  rw [nu_four, pow_add _ 2 2, n4_sq]
  --> ⊢ nv (ring4 B) ≤ nv (vc (stack B * (stack B)ᵀ)) * nv (vc (stack B * (stack B)ᵀ))
  refine (nv_sub (Equiv.prodAssoc ..).symm.injective fun s => ?_).trans ((vc_mul_vc (of fun s : H × H => vc (B s.1 * (B s.2)ᵀ))
    (of fun s : H × H => vc (B s.1 * (B s.2)ᵀ)ᵀ)).trans ?_)
  --> s : H × H × H × H
  --> ⊢ |ring4 B s| ≤ |vc ((of fun s => vc (B s.1 * (B s.2)ᵀ)) * (of fun s => vc (B s.1 * (B s.2)ᵀ)ᵀ)ᵀ) ((Equiv.prodAssoc H H (H × H)).symm s)|
  · exact congr(|$(vc_dot _ (B s.2.2.1 * (B s.2.2.2)ᵀ)ᵀ)|).ge
  --> ⊢ nv (vc (of fun s => vc (B s.1 * (B s.2)ᵀ))) * nv (vc (of fun s => vc (B s.1 * (B s.2)ᵀ)ᵀ)) ≤ …
  gcongr
  --> ⊢ nv (vc (of fun s => vc (B s.1 * (B s.2)ᵀ))) ≤ nv (vc (stack B * (stack B)ᵀ))
  · exact nv_sub (e := fun p => ((p.2.1, p.1.1), p.2.2, p.1.2)) (by inj) fun _ => le_rfl
  --> ⊢ nv (vc (of fun s => vc (B s.1 * (B s.2)ᵀ)ᵀ)) ≤ nv (vc (stack B * (stack B)ᵀ))
  · exact nv_sub (e := fun p => ((p.2.2, p.1.1), p.2.1, p.1.2)) (by inj) fun _ => le_rfl

lemma push_gram (B : H → Matrix I J ℝ) (X : Matrix J K ℝ) : vc (push B X * (push B X)ᵀ) = pair B B *ᵥ vc (X * Xᵀ) := by
  trans ∑ s, vc (B s * X * (B s * X)ᵀ)
  --> ⊢ vc (push B X * (push B X)ᵀ) = ∑ s, vc (B s * X * (B s * X)ᵀ)
  · ext; rw [Finset.sum_apply]; /-> x✝ : I × I  ⊢ vc (push B X * (push B X)ᵀ) x✝ = ∑ c, vc (B c * X * (B c * X)ᵀ) x✝ -/ exact Fintype.sum_prod_type _
  --> ⊢ ∑ s, vc (B s * X * (B s * X)ᵀ) = pair B B *ᵥ vc (X * Xᵀ)
  rw [pair, sum_mulVec]
  --> ⊢ ∑ s, vc (B s * X * (B s * X)ᵀ) = ∑ i, kroneckerMap (fun x1 x2 => x1 * x2) (B i) (B i) *ᵥ vc (X * Xᵀ)
  exact sum_congr rfl fun s _ => .trans (congr_arg Matrix.vec (a₁ := (B s * X * (B s * X)ᵀ)ᵀ) (by simp [Matrix.mul_assoc])) (kronecker_mulVec_vec _ (X * Xᵀ)ᵀ _).symm

lemma n4_push (B : H → Matrix I J ℝ) (X : Matrix J K ℝ) : n4 (push B X) ≤ nu B * n4 X :=
  le_of_sq_le_sq (by grw [mul_pow, n4_sq, n4_sq, push_gram, (op_n4 _).2, nu_sq]) (by positivity)

end Neel.Peps

end
end

section -- Peps.Net


/-! Strips and cylinders of a square tensor network, and the equality of row-wise and column-wise contraction. -/
noncomputable section
open Matrix Finset Kronecker
namespace Neel.Peps

/-- An index has a number of open operator labels, a parity, and (if it is a bond) a label. -/
class Leg (I : Type) where
  deg : I → ℕ
  par : I → Z2
  lab : I → Fin 4
export Leg (deg par lab)

variable {I J K H S R M : Type} [CommRing R] {n m : ℕ}

instance [Leg I] [Leg J] : Leg (I × J) := ⟨fun p => deg p.1 + deg p.2, fun p => par p.1 + par p.2, fun p => lab p.2⟩
instance [Leg I] : Leg (Fin n → I) := ⟨fun w => ∑ k, deg (w k), fun w => ∑ k, par (w k), fun _ => 0⟩
@[simp] lemma deg_pair [Leg I] [Leg J] (p : I × J) : deg p = deg p.1 + deg p.2 ∧ par p = par p.1 + par p.2 ∧ lab p = lab p.2 := ⟨rfl, rfl, rfl⟩
@[simp] lemma deg_word [Leg I] (w : Fin n → I) : deg w = ∑ k, deg (w k) ∧ par w = ∑ k, par (w k) := ⟨rfl, rfl⟩

def wp [Monoid M] (f : Fin n → M) : M := (List.ofFn f).prod

section
variable [Ring M]
@[simp] lemma wp_zero (f : Fin 0 → M) : wp f = 1 := by simp [wp]
lemma wp_succ (f : Fin (n + 1) → M) : wp f = f 0 * wp fun k => f (.succ k) := by simp [wp]
lemma wp_last (f : Fin (n + 1) → M) : wp f = (wp fun k => f (.castSucc k)) * f (.last n) := by simp [wp, List.ofFn_succ', -List.ofFn_succ]
lemma wp_const (x : M) : x ^ n = wp fun _ : Fin n => x := by simp [wp]

lemma sum_word {M : Type} [AddCommMonoid M] [Fintype S] (F : (Fin (n + 1) → S) → M) : ∑ w, F w = ∑ s, ∑ w, F (Fin.cons s w) := by
  rw [← (Fin.consEquiv _).sum_comp, Fintype.sum_prod_type]; /-> ⊢ ∑ x, ∑ y, F ((Fin.consEquiv fun i => S) (x, y)) = ∑ s, ∑ w, F (Fin.cons s w) -/ rfl

lemma wp_sum [Fintype S] (f : Fin n → S → M) : wp (fun k => ∑ s, f k s) = ∑ w : Fin n → S, wp fun k => f k (w k) := by
  induction n <;> simp [wp_succ, sum_word, sum_mul_sum, *]

lemma wp_smul [Algebra R M] (c : Fin n → R) (f : Fin n → M) : wp (fun k => c k • f k) = (∏ k, c k) • wp f := by
  induction n <;> simp [wp_succ, Fin.prod_univ_succ, smul_smul, mul_comm, *]
end

def rot (a : I → J → Matrix K H R) (l : K) (r : H) : Matrix I J R := of fun u d => a u d l r
def tri : (H → Matrix I J R) →ₗ[R] I × H × J → R := ⟨⟨fun x p => x p.2.1 p.1 p.2.2, fun _ _ => rfl⟩, fun _ _ => rfl⟩
@[simp] lemma tri_apply (x : H → Matrix I J R) (p) : tri x p = x p.2.1 p.1 p.2.2 := rfl

section
variable [Leg I] [Leg J] [Leg K] [Leg H] {p q r : Z2} {X X' : Matrix I J R}

def Ch (p : Z2) (X : Matrix I J R) : Prop := ∀ i j, par i + par j ≠ p → X i j = 0

lemma Ch.T (h : Ch p X) : Ch p Xᵀ := fun i j e => h j i (by rwa [add_comm])
lemma Ch.sub (h : Ch p X) (k : Ch p X') : Ch p (X - X') := fun i j e => by simp [h i j e, k i j e]
lemma Ch.sum [Fintype S] {B : S → Matrix I J R} (h : ∀ s, Ch p (B s)) : Ch p (∑ s, B s) := fun i j e => by simp [Matrix.sum_apply, h _ i j e]
lemma Ch.mul [Fintype J] {Y : Matrix J K R} (h : Ch p X) (k : Ch q Y) (e : p + q = r := by simp) : Ch r (X * Y) :=
  fun i l c => sum_eq_zero fun j _ => by by_contra z; have := mt (h i j) (left_ne_zero_of_mul z); have := mt (k j l) (right_ne_zero_of_mul z); /-> z : ¬(fun j => X i j) j * (fun j => Y j l) j = 0;  this✝ : ¬par i + par j ≠ p;  this : ¬par j + par l ≠ q  ⊢ False -/ grobner
lemma Ch.kron {Y : Matrix K H R} (h : Ch p X) (k : Ch q Y) (e : p + q = r := by grobner) : Ch r (X ⊗ₖ Y) :=
  fun i j c => by by_contra z; have := mt (h _ _) (left_ne_zero_of_mul z); have := mt (k _ _) (right_ne_zero_of_mul z); simp at c; /-> z : ¬kroneckerMap (fun x1 x2 => x1 * x2) X Y i j = 0;  this✝ : ¬par i.1 + par j.1 ≠ p;  this : ¬par i.2 + par j.2 ≠ q;  c : ¬par i.1 + par i.2 + (par j.1 + par j.2) = r  ⊢ False -/ grobner
lemma Ch.stack {B : H → Matrix I J R} (h : ∀ s, Ch (par s) (B s)) : Ch 0 (stack B) := fun i j e => h _ _ _ (by simp at e; /-> e : ¬par i.1 + par i.2 + par j = 0  ⊢ par i.1 + par j ≠ par i.2 -/ grobner)
lemma Ch.push [Fintype J] {B : H → Matrix I J R} {Y : Matrix J K R} (h : ∀ s, Ch (par s) (B s)) (k : Ch 0 Y) : Ch 0 (push B Y) :=
  fun i j e => (h _).mul k rfl _ _ (by simp at e; /-> e : ¬par i + (par j.1 + par j.2) = 0  ⊢ par i + par j.2 ≠ par j.1 + 0 -/ grobner)
lemma Ch.one [DecidableEq I] : Ch 0 (1 : Matrix I I R) := fun i j e => one_apply_ne (by grind only)
lemma Ch.wp [Fintype I] [DecidableEq I] {f : Fin n → Matrix I I R} {p : _ → _} (h : ∀ k, Ch (p k) (f k)) : Ch (∑ k, p k) (wp f) := by
  induction n with
  --> f : Fin 0 → Matrix I I R;  p : Fin 0 → Z2;  h : ∀ (k : Fin 0), Ch (p k) (f k)
  | zero => simp [one]
  --> ih : ∀ {f : Fin n → Matrix I I R} {p : Fin n → Z2}, (∀ (k : Fin n), Ch (p k) (f k)) → Ch (∑ k, p k) (Peps.wp f)
  --> f : Fin (n + 1) → Matrix I I R;  p : Fin (n + 1) → Z2;  h : ∀ (k : Fin (n + 1)), Ch (p k) (f k)
  | succ n ih => rw [wp_succ, Fin.sum_univ_succ]; /-> ⊢ Ch (p 0 + ∑ i, p i.succ) (f 0 * Peps.wp fun k => f k.succ) -/ exact (h 0).mul (ih fun _ => h _)
end

lemma sum_kron [Fintype S] (B : S → Matrix I J R) (X : Matrix K H R) : X ⊗ₖ ∑ s, B s = ∑ s, X ⊗ₖ B s := by
  ext; /-> i✝ : K × I;  j✝ : H × J  ⊢ kroneckerMap (fun x1 x2 => x1 * x2) X (∑ s, B s) i✝ j✝ = (∑ s, …) i✝ j✝ -/ simp [Matrix.sum_apply, Finset.mul_sum]

variable [Fintype I] [DecidableEq I]

def word (B : H → Matrix I I R) (n) (w : Fin n → H) := wp fun k => B (w k)
def line (a : H → H → Matrix I I R) (n) := rot fun u d : Fin n → H => wp fun k => a (u k) (d k)

lemma wp_kron [Fintype J] [DecidableEq J] (f : Fin n → Matrix I I R) (g : Fin n → Matrix J J R) : wp (fun k => f k ⊗ₖ g k) = wp f ⊗ₖ wp g := by
  induction n <;> simp [wp_succ, mul_kronecker_mul, *]

lemma wp_rev {f : Fin n → Matrix I I R} (h : ∀ k, (f k)ᵀ = f k) : wp (fun k => f k.rev) = (wp f)ᵀ := by
  induction n with
  --> f : Fin 0 → Matrix I I R;  h : ∀ (k : Fin 0), (f k)ᵀ = f k
  | zero => simp
  --> ih : ∀ {f : Fin n → Matrix I I R}, (∀ (k : Fin n), (f k)ᵀ = f k) → (wp fun k => f k.rev) = (wp f)ᵀ
  --> f : Fin (n + 1) → Matrix I I R;  h : ∀ (k : Fin (n + 1)), (f k)ᵀ = f k
  | succ n ih => simp [wp_last f, h, ← ih fun _ => h _]; /-> ⊢ (wp fun k => f k.rev) = f (Fin.last n) * wp fun k => f k.rev.castSucc -/ simp [wp_succ, Fin.rev_succ]

variable [Fintype S] [DecidableEq S]

lemma line_line (a : S → S → Matrix I I R) (u d l r) : wp (fun k : Fin m => line a n (l k) (r k)) u d = wp (fun k => line (rot a) m (u k) (d k)) l r := by
  induction m generalizing u with
  | zero =>
    --> l r : Fin 0 → I
    --> ⊢ wp (fun k => line a n (l k) (r k)) u d = wp (fun k => line (rot a) 0 (u k) (d k)) l r
    have this (u d) : line (rot a) 0 u d = (if u = d then 1 else 0 : R) • 1 := by ext x y; /-> x y : Fin 0 → I  ⊢ line (rot a) 0 u d x y = ((if u = d then 1 else 0) • 1) x y -/ simp [line, rot, one_apply, Subsingleton.elim x y, -ite_smul]
    simp only [this, wp_smul, ← wp_const, Subsingleton.elim l r]
    --> ⊢ wp (fun k => line a n (r k) (r k)) u d = ((∏ k, if u k = d k then 1 else 0) • 1 ^ n) r r
    simp [prod_ite_zero, one_apply, funext_iff, -ite_smul]
  | succ m ih =>
    --> ih : ∀ (u : Fin n → S) (l r : Fin m → I), wp (fun k => line a n (l k) (r k)) u d = wp (fun k => line (rot a) m (u k) (d k)) l r
    --> l r : Fin (m + 1) → I
    --> ⊢ wp (fun k => line a n (l k) (r k)) u d = wp (fun k => line (rot a) (m + 1) (u k) (d k)) l r
    have this (u d) : line (rot a) (m + 1) u d = reindexAlgEquiv R R (Fin.consEquiv _) (∑ s, a u s ⊗ₖ line (rot a) m s d) := by
      ext; /-> ⊢ line (rot a) (m + 1) u d i✝ j✝ = … … i✝ j✝ -/ simp [line, rot, wp_succ, Matrix.mul_apply, Matrix.sum_apply, Fin.tail]
    --> this : ∀ (u d : S), line (rot a) (m + 1) u d = (reindexAlgEquiv R R (Fin.consEquiv fun i => I)) (∑ s, kroneckerMap (fun x1 x2 => x1 * x2) (a u s) (line (rot a) m s d))
    have k {A B : Type} [Ring A] [Ring B] [Algebra R A] [Algebra R B] (e : A ≃ₐ[R] B) (f : Fin n → A) : wp (fun k => e (f k)) = e (wp f) := by
      simp [wp, map_list_prod, Function.comp_def]
    simp only [this, k, wp_sum, wp_kron, wp_succ, Matrix.mul_apply, ih]
    --> ⊢ (∑ x, line a n (l 0) (r 0) u x * wp (fun k => line (rot a) m (x k) (d k)) (fun k => l k.succ) fun k => r k.succ) = (reindexAlgEquiv R R (Fin.consEquiv fun i => I)) (∑ x, kroneckerMap (fun x1 x2 => x1 * x2) (wp fun k => a (u k) (x k)) (wp fun k => line (rot a) m (x k) (d k))) l r
    simp [Matrix.sum_apply, Fin.tail_def]; /-> ⊢ … = ∑ c, wp (fun k => a (u k) (c k)) (l 0) (r 0) * wp (fun k => line (rot a) m (c k) (d k)) (fun k => l k.succ) fun k => r k.succ -/ rfl

variable (T : S → Matrix I I R) (C : Matrix I I R) (a : S → S → Matrix S S R)

def strip (n) := ∑ l, ∑ r, T l ⊗ₖ (line a n l r ⊗ₖ T r)
def edge (n) := tri fun w => C * word T n w * C
def grown (d : S) := ∑ u, T u ⊗ₖ a d u
def mom (E : Matrix I I R) (v : I → R) (m : ℕ) := v ⬝ᵥ E ^ m *ᵥ v

lemma kron_tri (A B : Matrix I I R) (X : Matrix S S R) (y) : (A ⊗ₖ (X ⊗ₖ B)) *ᵥ tri y = tri fun u => ∑ d, X u d • (A * (y d * Bᵀ)) := by
  ext; simp [mulVec, dotProduct, Fintype.sum_prod_type, Matrix.sum_apply, Matrix.mul_apply, Finset.mul_sum]
  --> x✝ : I × S × I
  --> ⊢ ∑ x, ∑ x_1, ∑ x_2, A x✝.1 x * (X x✝.2.1 x_1 * B x✝.2.2 x_2) * y x_1 x x_2 = ∑ x, ∑ x_1, ∑ i, X x✝.2.1 x * (A x✝.1 x_1 * (y x x_1 i * B x✝.2.2 i))
  rw [sum_comm]; congr! 3; /-> x✝² : S;  a✝² : x✝² ∈ univ;  x✝¹ : I;  a✝¹ : x✝¹ ∈ univ;  x✝ : I;  a✝ : x✝ ∈ univ  ⊢ A x✝³.1 x✝¹ * (X x✝³.2.1 x✝² * B x✝³.2.2 x✝) * y x✝² x✝¹ x✝ = X x✝³.2.1 x✝² * (A x✝³.1 x✝¹ * (y x✝² x✝¹ x✝ * B x✝³.2.2 x✝)) -/ ring

omit [DecidableEq S] in
lemma tri_dot (x y : S → Matrix I I R) : tri x ⬝ᵥ tri y = ∑ s, (x s * (y s)ᵀ).trace := by
  simp only [dotProduct, Fintype.sum_prod_type]; /-> ⊢ ∑ x_1, ∑ x_2, ∑ y_1, tri x (x_1, x_2, y_1) * tri y (x_1, x_2, y_1) = ∑ s, (x s * (y s)ᵀ).trace -/ exact sum_comm

lemma stack_kron (X Y : S → Matrix I I R) (A) (B : Matrix S S R) : (stack X)ᵀ * (A ⊗ₖ B) * stack Y = ∑ l, ∑ r, B l r • ((X l)ᵀ * (A * Y r)) := by
  rw [Matrix.mul_assoc]; ext
  --> i✝ j✝ : I  ⊢ ((stack X)ᵀ * (… * stack Y)) i✝ j✝ = (∑ l, ∑ r, B l r • ((X l)ᵀ * (A * Y r))) i✝ j✝
  simp [stack, Fintype.sum_prod_type_right, Matrix.sum_apply, Matrix.mul_apply, Finset.mul_sum]
  --> ⊢ ∑ x, ∑ x_1, ∑ x_2, ∑ x_3, X x x_1 i✝ * (A x_1 x_3 * B x x_2 * Y x_2 x_3 j✝) = ∑ x, ∑ x_1, ∑ x_2, ∑ i, B x x_1 * (X x x_2 i✝ * (A x_2 i * Y x_1 i j✝))
  congr! 1; rw [sum_comm]; congr! 3; /-> x✝³ : S;  a✝³ : x✝³ ∈ univ;  x✝² : S;  a✝² : x✝² ∈ univ;  a✝¹ : x✝¹ ∈ univ;  a✝ : x✝ ∈ univ  ⊢ X x✝³ x✝¹ i✝ * (A x✝¹ x✝ * B x✝³ x✝² * Y x✝² x✝ j✝) = B x✝³ x✝² * (X x✝³ x✝¹ i✝ * (A x✝¹ x✝ * Y x✝² x✝ j✝)) -/ ring

variable [Leg I] [Leg S]

structure Sym (T : S → Matrix I I R) : Prop where
  symm : ∀ s, (T s)ᵀ = T s
  ch : ∀ s, Ch (par s) (T s)

structure IsSite : Prop where
  swap : ∀ u d, a u d = a d u
  turn : rot a = a
  ch : ∀ u d, Ch (par u + par d) (a u d)

variable [Algebra ℝ R]

def ttr (t : Z2) : Matrix I I R →ₗ[ℝ] R := ∑ i, sg (t * par i) • entryLinearMap ℝ R i i
lemma ttr_apply (t) : ttr t C = ∑ i, sg (t * par i) • C i i := by simp [ttr]
lemma ttr_kron (t) (X : Matrix S S R) : ttr t (C ⊗ₖ X) = ttr t C * ttr t X := by
  simp [ttr_apply, sum_mul_sum, Fintype.sum_prod_type, mul_add, sg_add, smul_smul, mul_comm]

def cyl (t : Z2) (n) := ∑ l, sg (t * par l) • line a n l l
def loop (t : Z2) (n w) := ttr t (word T n w)

lemma cyl_pow (t) : cyl a t n ^ m = ∑ l : Fin m → S, sg (t * par l) • wp fun k => line a n (l k) (l k) := by
  simp [wp_const, cyl, wp_sum, wp_smul, Finset.mul_sum, sg_sum]

variable {T C a}
namespace IsSite
variable (h : IsSite a)
include h

lemma symm (u d) : (a u d)ᵀ = a u d := by ext l r; rw [← h.turn]; /-> l r : S  ⊢ (rot a u d)ᵀ l r = rot a u d l r -/ exact congr($(h.swap r l) u d)
lemma line_symm (l r) : (line a n l r)ᵀ = line a n l r := by ext; /-> i✝ j✝ : Fin n → S  ⊢ (line a n l r)ᵀ i✝ j✝ = line a n l r i✝ j✝ -/ simp [line, rot, h.swap]
lemma line_ch (l r) : Ch (par l + par r) (line a n l r) := fun u d e => Ch.wp (fun _ => h.ch _ _) _ _ (by simpa [sum_add_distrib] using e.symm)
lemma cyl_symm (t) : (cyl a t n)ᵀ = cyl a t n := by simp [cyl, transpose_sum, h.line_symm]
lemma cyl_ch (t) : Ch 0 (cyl a t n) := .sum fun l u d e => by simp [h.line_ch l l u d (by rwa [z2_add_self])]
lemma strip_symm (k : Sym T) : (strip T a n)ᵀ = strip T a n := by simp [strip, transpose_sum, ← kroneckerMap_transpose, h.line_symm, k.symm]
lemma strip_ch (k : Sym T) : Ch 0 (strip T a n) := .sum fun l => .sum fun r => (k.ch l).kron ((h.line_ch l r).kron (k.ch r) rfl)
lemma grown (k : Sym T) : Sym (grown T a) :=
  ⟨by simp [Peps.grown, transpose_sum, ← kroneckerMap_transpose, h.symm, k.symm], fun d => .sum fun u => (k.ch u).kron (h.ch d u)⟩

lemma torus (s t) : ttr s (cyl a t n ^ m) = ttr t (cyl a s m ^ n) := by
  simp only [cyl_pow, ttr_apply, Matrix.sum_apply, Matrix.smul_apply, line_line (n := n), h.turn, smul_sum, smul_smul, mul_comm (sg (s * _))]
  --> ⊢ ∑ x, ∑ x_1, (sg (t * par x_1) * sg (s * par x)) • wp (fun k => line a m (x k) (x k)) x_1 x_1 = ∑ x, ∑ x_1, (sg (t * par x) * sg (s * par x_1)) • wp (fun k => line a m (x_1 k) (x_1 k)) x x
  exact sum_comm

lemma tube (t) : ttr t (strip T a n ^ m) = mom (cyl a t m) (loop T t m) n := by
  rw [mom, cyl_pow]
  --> ⊢ (ttr t) (strip T a n ^ m) = loop T t m ⬝ᵥ (∑ l, sg (t * par l) • wp fun k => line a m (l k) (l k)) *ᵥ loop T t m
  simp only [wp_const, strip, wp_sum, wp_kron, map_sum, ttr_kron, dotProduct, mulVec, Finset.mul_sum]
  --> ⊢ ∑ x, ∑ x_1, (ttr t) (wp fun k => T (x k)) * ((ttr t) (wp fun k => line a n (x k) (x_1 k)) * (ttr t) (wp fun k => T (x_1 k))) = ∑ x, ∑ i, loop T t m x * (… x i * loop T t m i)
  congr! 4
  --> x✝¹ : Fin m → S;  a✝¹ : x✝¹ ∈ univ;  x✝ : Fin m → S;  a✝ : x✝ ∈ univ
  --> ⊢ (ttr t) (wp fun k => line a n (x✝¹ k) (x✝ k)) = … x✝¹ x✝
  simp only [ttr_apply, Matrix.sum_apply, Matrix.smul_apply, line_line (n := n), h.turn]

lemma rect (hC : Cᵀ = C) : mom (strip T a n) (edge T C n) m = mom (strip T a m) (edge T C m) n := by
  have this (n m) : mom (strip T a n) (edge T C n) m = ∑ l : (Fin m → S) × (Fin m → S), ∑ u : _ × _, wp (fun k => line a n (l.1 k) (l.2 k)) u.1 u.2 *
      (C * word T n u.1 * C * word T m l.2 * C * (word T n u.2)ᵀ * C * (word T m l.1)ᵀ).trace := by
    simp [mom, wp_const, strip, wp_sum, wp_kron, sum_mulVec, dotProduct_sum, edge, kron_tri, tri_dot, Fintype.sum_prod_type, transpose_sum,
      Finset.mul_sum, mul_assoc, hC, word]
  --> this : ∀ (n m : ℕ), mom (strip T a n) (edge T C n) m = ∑ l, ∑ u, wp (fun k => line a n (l.1 k) (l.2 k)) u.1 u.2 * (C * word T n u.1 * C * word T m l.2 * C * (word T n u.2)ᵀ * C * (word T m l.1)ᵀ).trace
  rw [this, this, sum_comm]
  --> ⊢ ∑ y, ∑ x, wp (fun k => line a n (x.1 k) (x.2 k)) y.1 y.2 * (C * word T n y.1 * C * word T m x.2 * C * (word T n y.2)ᵀ * C * (word T m x.1)ᵀ).trace = ∑ l, ∑ u, wp (fun k => line a m (l.1 k) (l.2 k)) u.1 u.2 * (C * word T m u.1 * C * word T n l.2 * C * (word T m u.2)ᵀ * C * (word T n l.1)ᵀ).trace
  refine sum_congr rfl fun _ _ => sum_congr rfl fun _ _ => congr($(?_) * $(?_))
  --> x✝³ : (Fin n → S) × (Fin n → S);  x✝² : x✝³ ∈ univ;  x✝¹ : (Fin m → S) × (Fin m → S);  x✝ : x✝¹ ∈ univ
  --> ⊢ wp (fun k => line a n (x✝¹.1 k) (x✝¹.2 k)) x✝³.1 x✝³.2 = wp (fun k => line a m (x✝³.1 k) (x✝³.2 k)) x✝¹.1 x✝¹.2
  · rw [line_line, h.turn]
  --> x✝³ : (Fin n → S) × (Fin n → S);  x✝² : x✝³ ∈ univ;  x✝¹ : (Fin m → S) × (Fin m → S);  x✝ : x✝¹ ∈ univ
  --> ⊢ (C * word T n x✝³.1 * C * word T m x✝¹.2 * C * (word T n x✝³.2)ᵀ * C * (word T m x✝¹.1)ᵀ).trace = (C * word T m x✝¹.1 * C * word T n x✝³.2 * C * (word T m x✝¹.2)ᵀ * C * (word T n x✝³.1)ᵀ).trace
  · rw [← trace_transpose]; simp [mul_assoc, hC]; rw [trace_mul_comm C]; /-> ⊢ (word T m x✝¹.1 * (C * (word T n x✝³.2 * (C * ((word T m x✝¹.2)ᵀ * (C * ((word T n x✝³.1)ᵀ * C))))))).trace = (word T m x✝¹.1 * (C * (word T n x✝³.2 * (C * ((word T m x✝¹.2)ᵀ * (C * (word T n x✝³.1)ᵀ))))) * C).trace -/ simp [mul_assoc]

end IsSite

lemma strip_edge (k : Sym T) (hC : Cᵀ = C) :
    strip T a n *ᵥ edge T C n = tri fun w => (stack (C * T ·))ᵀ * word (grown T a) n w * stack (C * T ·) := by
  simp only [strip, edge, sum_mulVec, kron_tri, ← map_sum, word, grown, wp_sum, wp_kron, Matrix.mul_sum, Matrix.sum_mul, stack_kron]
  --> ⊢ tri (∑ x, ∑ x_1, fun u => ∑ d, line a n x x_1 u d • (T x * ((C * wp fun k => T (d k)) * C * (T x_1)ᵀ))) = tri fun w => ∑ x, ∑ l, ∑ r, wp (fun k => a (w k) (x k)) l r • ((C * T l)ᵀ * ((wp fun k => T (x k)) * (C * T r)))
  congr 1; ext1
  --> x✝ : Fin n → S  ⊢ … x✝ = ∑ x, ∑ l, ∑ r, wp (fun k => a (x✝ k) (x k)) l r • …
  simp [line, rot, mul_assoc, k.symm, hC, sum_comm (γ := Fin n → S)]

def sec (p : Z2) (X : Matrix I I R) : Matrix I I R := of fun i j => if par i = p then X i j else 0
def Ev (v : I → R) : Prop := ∀ i, par i ≠ 0 → v i = 0

section
variable {X : Matrix I I R} (h : Ch 0 X) {v : I → R}
include h

lemma Ch.sec_symm (k : Xᵀ = X) (p) : (sec p X)ᵀ = sec p X := by
  ext i j; have := h i j; have : X j i = X i j := congr($k i j); simp only [sec, transpose_apply, of_apply]; /-> i j : I  ⊢ (if par j = p then X j i else 0) = if par i = p then X i j else 0 -/ grind only

lemma Ch.ev (k : Ev v) (n : ℕ) : Ev (X ^ n *ᵥ v) := fun i e => sum_eq_zero fun j _ => by
  --> ⊢ (fun j => (X ^ n) i j) j * v j = 0
  by_cases c : par j = 0
  --> c : par j = 0
  · simp [wp_const, Ch.wp (n := n) (fun _ => h) i j (by simpa [c])]
  --> c : ¬par j = 0
  · simp [k j c]

lemma Ch.sec_vec (k : Ev v) (n : ℕ) : sec 0 X ^ n *ᵥ v = X ^ n *ᵥ v := by
  induction n with
  --> ⊢ sec 0 X ^ 0 *ᵥ v = X ^ 0 *ᵥ v
  | zero => rfl
  | succ n ih =>
    --> ih : sec 0 X ^ n *ᵥ v = X ^ n *ᵥ v  ⊢ sec 0 X ^ (n + 1) *ᵥ v = X ^ (n + 1) *ᵥ v
    ext i; have := h.ev k (n + 1) i
    --> i : I;  this : par i ≠ 0 → (X ^ (n + 1) *ᵥ v) i = 0
    --> ⊢ (sec 0 X ^ (n + 1) *ᵥ v) i = (X ^ (n + 1) *ᵥ v) i
    simp only [pow_succ', ← mulVec_mulVec, ih] at this ⊢
    --> this : par i ≠ 0 → (X *ᵥ X ^ n *ᵥ v) i = 0  ⊢ (sec 0 X *ᵥ X ^ n *ᵥ v) i = (X *ᵥ X ^ n *ᵥ v) i
    generalize X ^ n *ᵥ v = x at this
    --> x : I → R;  this : par i ≠ 0 → (X *ᵥ x) i = 0  ⊢ (sec 0 X *ᵥ x) i = (X *ᵥ x) i
    simpa [sec, mulVec, dotProduct, eq_comm] using this

lemma Ch.sec_mom (k : Ev v) : mom (sec 0 X) v = mom X v := by ext; /-> x✝ : ℕ  ⊢ mom (sec 0 X) v x✝ = mom X v x✝ -/ simp only [mom, h.sec_vec k]

lemma Ch.ttr_pow (n0 : n ≠ 0) (t) : ttr t (X ^ n) = (sec 0 X ^ n).trace + sg t • (sec 1 X ^ n).trace := by
  have this (p) (n : ℕ) : sec p X ^ (n + 1) = sec p (X ^ (n + 1)) := by
    induction n with
    --> n0 : n ≠ 0  ⊢ sec p X ^ (0 + 1) = sec p (X ^ (0 + 1))
    | zero => simp
    | succ n ih =>
      --> ih : sec p X ^ (n + 1) = sec p (X ^ (n + 1))  ⊢ sec p X ^ (n + 1 + 1) = sec p (X ^ (n + 1 + 1))
      rw [pow_succ', ih, pow_succ' X (n + 1)]; ext i j; simp only [sec, Matrix.mul_apply, of_apply, ite_sum_zero]
      --> i j : I
      --> ⊢ (∑ j_1, (if par i = p then X i j_1 else 0) * if par j_1 = p then (X ^ (n + 1)) j_1 j else 0) = ∑ x, if par i = p then X i x * (X ^ (n + 1)) x j else 0
      exact sum_congr rfl fun k _ => by by_cases e : par i = par k; (split_ifs <;> simp_all); /-> k : I;  x✝ : k ∈ univ;  e : ¬par i = par k  ⊢ ((if par i = p then X i k else 0) * if par k = p then (X ^ (n + 1)) k j else 0) = if par i = p then X i k * (X ^ (n + 1)) k j else 0 -/ simp [h i k (by grobner)]
  obtain _ | n := n; /-> n0 : 0 ≠ 0  ⊢ (ttr t) (X ^ 0) = (sec 0 X ^ 0).trace + sg t • (sec 1 X ^ 0).trace -/ contradiction
  --> n0 : n + 1 ≠ 0
  --> ⊢ (ttr t) (X ^ (n + 1)) = (sec 0 X ^ (n + 1)).trace + sg t • (sec 1 X ^ (n + 1)).trace
  simp only [this]; simp only [ttr_apply, Matrix.trace, smul_sum, ← sum_add_distrib]
  --> ⊢ ∑ i, sg (t * par i) • (X ^ (n + 1)) i i = ∑ x, ((sec 0 (X ^ (n + 1))).diag x + sg t • (sec 1 (X ^ (n + 1))).diag x)
  exact sum_congr rfl fun i _ => by rcases z2_cases (par i) with e | e <;> simp [sec, e]
end

lemma Sym.word (k : Sym T) (w) : Ch (par w) (word T n w) := Ch.wp fun _ => k.ch _
lemma Sym.edge (k : Sym T) (h : Ch 0 C) : Ev (edge T C n) := fun p e => (h.mul (k.word _) rfl).mul h rfl _ _ (by simp at e ⊢; /-> e : ¬par p.1 + (∑ k, par (p.2.1 k) + par p.2.2) = 0  ⊢ ¬par p.1 + par p.2.2 = ∑ k, par (p.2.1 k) -/ grobner)
lemma Sym.loop (k : Sym T) (t) : Ev (loop T t n) := fun w e => by simp [Peps.loop, ttr_apply, fun i => k.word w i i (by grobner)]

section
variable {R' : Type} [CommRing R'] [Algebra ℝ R'] (f : R →ₐ[ℝ] R')

lemma wp_map (g : Fin n → Matrix I I R) : wp (fun k => (g k).map f) = (wp g).map f := by induction n <;> simp [wp_succ, *]

lemma net_map : (strip T a n).map f = strip (T · |>.map f) (a · · |>.map f) n ∧ f ∘ edge T C n = edge (T · |>.map f) (C.map f) n ∧
    ∀ t, (cyl a t n).map f = cyl (a · · |>.map f) t n ∧ f ∘ loop T t n = loop (T · |>.map f) t n := by
  refine ⟨?_, ?_, fun t => ⟨?_, ?_⟩⟩ <;> ext <;> simp [strip, edge, cyl, loop, line, rot, word, wp_map, Matrix.sum_apply, Matrix.mul_apply, ttr_apply]
end

end Neel.Peps

end
end

section -- Peps.Torus



/-! Tensor networks on the twisted torus. -/
noncomputable section
open Matrix Finset
namespace Neel.Peps
variable {S H R : Type} [Fintype S] [DecidableEq S] [Leg S] [Fintype H] [CommRing R] [Algebra ℝ R] {L n : ℕ} [NeZero L] {p : Z2 × Z2}

def leg (x : Site L L) : Fin 4 → Bond L L := ![.inl x, .inl (x.1 + 1, x.2), .inr x, .inr (x.1, x.2 + 1)]

@[to_additive]
lemma prod_leg {M : Type} [CommMonoid M] (f : Site L L → Bond L L → M) : ∏ x, ∏ k, f x (leg x k) = ∏ e, f (src e) e * f (tgt e) e := by
  rw [prod_mul_distrib, Fintype.prod_sum_type fun e => f (tgt e) e, ← prod_shift (1, 0) fun x => f (tgt (.inl x)) _, ← prod_shift (0, 1) fun x => f (tgt (.inr x)) _]
  --> ⊢ ∏ x, ∏ k, f x (leg x k) = (∏ x, f (src x) x) * ((∏ i, f (tgt (Sum.inl (i + (1, 0)))) (Sum.inl (i + (1, 0)))) * ∏ i, f (tgt (Sum.inr (i + (0, 1)))) (Sum.inr (i + (0, 1))))
  simp [Fin.prod_univ_four, leg, prod_mul_distrib, src, tgt, Prod.add_def]; simp only [mul_assoc]; congr 1; /-> ⊢ (∏ x, f x (Sum.inl (x.1 + 1, x.2))) * ((∏ x, f x (Sum.inr x)) * ∏ x, f x (Sum.inr (x.1, x.2 + 1))) = (∏ x, f x (Sum.inr x)) * ((∏ x, f x (Sum.inl (x.1 + 1, x.2))) * ∏ x, f x (Sum.inr (x.1, x.2 + 1))) -/ exact mul_left_comm ..

def net (p : Z2 × Z2) (t : Site L L → (Fin 4 → S) → R) := ∑ c : Bond L L → S, sg (∑ e, seam p.1 p.2 e * par (c e)) • ∏ x, t x fun k => c (leg x k)
def four {R : Type} (a : S → S → Matrix S S R) (c : Fin 4 → S) := a (c 0) (c 1) (c 2) (c 3)

lemma ttr_wp (t) (f : Fin (n + 1) → Matrix S S R) : ttr t (wp f) = ∑ x : _ → S, sg (t * par (x 0)) • ∏ k, f k (x k) (x (k + 1)) := by
  have k (T : ℕ → Matrix S S R) (n) : mprod T n = wp fun k : Fin n => T k := by induction n <;> simp [mprod, wp_last, *]
  convert (sum_path (f <| .ofNat _ ·) n (of fun i j => sg (t * par j) • f (.last n) i j)).symm
  --> ⊢ (ttr t) (wp f) = (mprod (fun x => f (Fin.ofNat (n + 1) x)) n * of fun i j => sg (t * par j) • f (Fin.last n) i j).trace
  · simp [k, wp_last f, ttr_apply, Matrix.trace, Matrix.mul_apply, smul_sum]
  --> x✝ : Fin (n + 1) → S;  a✝ : x✝ ∈ univ
  --> ⊢ sg (t * par (x✝ 0)) • ∏ k, f k (x✝ k) (x✝ (k + 1)) = (∏ i, f (Fin.ofNat (n + 1) ↑i) (x✝ i.castSucc) (x✝ i.succ)) * of (fun i j => sg (t * par j) • f (Fin.last n) i j) (x✝ (Fin.last n)) (x✝ 0)
  · simp [Fin.prod_univ_castSucc]

lemma net_cyl (a : S → S → Matrix S S R) : net p (fun _ : Site L L => four a) = ttr p.1 (cyl a p.2 L ^ L) := by
  have this (u d) : cyl a p.2 L u d = ttr p.2 (wp fun k => a (u k) (d k)) := by simp [cyl, line, rot, Matrix.sum_apply, ttr_apply]
  rw [net, ← ((Equiv.sumArrowEquivProdArrow ..).trans (.prodCongr (.curry ..) (.curry ..))).symm.sum_comp]
  simp [Fintype.sum_prod_type, Fintype.prod_prod_type, four, leg, seam, sg_add, ← Finset.mul_sum]; simp [at0]
  --> ⊢ ∑ x, ∑ x_1, (sg (p.1 * ∑ i, par (x 0 i)) * sg (∑ x, p.2 * par (x_1 x 0))) • ∏ x_2, ∏ x_3, a (x x_2 x_3) (x (x_2 + 1) x_3) (x_1 x_2 x_3) (x_1 x_2 (x_3 + 1)) = (ttr p.1) (cyl a p.2 L ^ L)
  obtain _ | n := L; /-> this : ∀ (u d : Fin 0 → S), cyl a p.2 0 u d = (ttr p.2) (wp fun k => a (u k) (d k))  ⊢ … = (ttr p.1) (cyl a p.2 0 ^ 0) -/ exact (NeZero.ne 0 rfl).elim
  --> n : ℕ
  --> this : ∀ (u d : Fin (n + 1) → S), cyl a p.2 (n + 1) u d = (ttr p.2) (wp fun k => a (u k) (d k))
  --> ⊢ … = (ttr p.1) (cyl a p.2 (n + 1) ^ (n + 1))
  simp only [wp_const, ttr_wp, this, Fintype.prod_sum, prod_smul, smul_sum, smul_smul, deg_word, ← sg_sum]; /-> ⊢ … = ∑ x, ∑ x_1, (sg (p.1 * ∑ k, par (x 0 k)) * sg (∑ i, p.2 * par (x_1 i 0))) • ∏ i, ∏ k, a (x i k) (x (i + 1) k) (x_1 i k) (x_1 i (k + 1)) -/ rfl

lemma net_sum (t : Site L L → H → (Fin 4 → S) → R) : net p (fun x c => ∑ q, t x q c) = ∑ σ : _ → H, net p fun x => t x (σ x) := by
  simp only [net, Fintype.prod_sum, smul_sum]; /-> ⊢ (∑ x, ∑ x_1, sg (∑ e, seam p.1 p.2 e * par (x e)) • ∏ i, t i (x_1 i) fun k => x (leg i k)) = ∑ σ, ∑ x, sg (∑ e, seam p.1 p.2 e * par (x e)) • ∏ x_1, t x_1 (σ x_1) fun k => x (leg x_1 k) -/ exact sum_comm

lemma net_mul [Leg H] (t : Site L L → (Fin 4 → S) → R) (u) : net p (fun x (c : _ → S × H) => t x (c · |>.1) * u x (c · |>.2)) = net p t * net p u := by
  simp only [net, sum_mul_sum, ← Fintype.sum_prod_type', smul_mul_smul_comm]
  --> ⊢ (∑ x, sg (∑ e, seam p.1 p.2 e * par (x e)) • ∏ x_1, (t x_1 fun x_2 => (x (leg x_1 x_2)).1) * u x_1 fun x_2 => (x (leg x_1 x_2)).2) = ∑ x, (sg (∑ e, seam p.1 p.2 e * par (x.1 e)) * sg (∑ e, seam p.1 p.2 e * par (x.2 e))) • ((∏ x_1, t x_1 fun k => x.1 (leg x_1 k)) * ∏ x_1, u x_1 fun k => x.2 (leg x_1 k))
  exact Fintype.sum_equiv (.arrowProdEquivProdArrow ..) _ _ fun _ => by simp only [deg_pair, mul_add, sum_add_distrib, sg_add, prod_mul_distrib]; /-> x✝ : Bond L L → S × H  ⊢ (long) -/ rfl

lemma net_const (z) (t : Site L L → (Fin 4 → S) → R) : net p (z * t · ·) = z ^ (L * L) * net p t := by
  simp [net, prod_mul_distrib, Finset.mul_sum]

lemma net_mem {A : Z2 → (Fin 4 → S) → R} (h : ∀ q c, ∑ k, par (c k) ≠ q → A q c = 0) (f : R →ₗ[ℝ] ℝ) : (fun σ => f (net p (A <| σ ·))) ∈ TInv n p := by
  have this (σ : Cfg (Site (sz n) (sz n))) (c : _ → S) :
      ∏ x, A (σ x) (fun k => c (leg x k)) = 0 ∨ ∀ φ, φ ⬝ᵥ σ = ∑ e, (φ (src e) + φ (tgt e)) * par (c e) := or_iff_not_imp_left.2 fun z φ => by
    --> σ : Cfg (Site (sz n) (sz n));  c : Bond (sz n) (sz n) → S
    --> z : ¬(∏ x, A (σ x) fun k => c (leg x k)) = 0;  φ : Site (sz n) (sz n) → Z2
    --> ⊢ φ ⬝ᵥ σ = ∑ e, (φ (src e) + φ (tgt e)) * par (c e)
    simp only [add_mul, ← sum_leg fun x e => φ x * par (c e), ← Finset.mul_sum, fun x => not_imp_comm.1 (h (σ x) (c <| leg x ·)) fun e => z (prod_eq_zero (mem_univ x) e)]; /-> ⊢ φ ⬝ᵥ σ = ∑ x, φ x * σ x -/ rfl
  refine ⟨fun σ e => ?_, fun s φ G => mem_fix.2 (funext fun σ => ?_)⟩
  --> σ : Cfg (Site (sz n) (sz n));  e : cpar σ ≠ 0  ⊢ (fun σ => f (net p fun x => A (σ x))) σ = 0
  · simp [net, fun c => (this σ c).resolve_right fun k => e (by simpa [dotProduct, cpar] using k 1)]
  --> s : Site (sz n) (sz n);  φ : Cfg (Site (sz n) (sz n));  G : IsGauge p s φ
  --> σ : Cfg (Site (sz n) (sz n))
  --> ⊢ ((sperm (cshift s) fun x => φ ⬝ᵥ x) *ᵥ fun σ => f (net p fun x => A (σ x))) σ = f (net p fun x => A (σ x))
  simp only [sperm_mulVec, net, map_sum, map_smul, Finset.mul_sum]
  --> ⊢ ∑ i, sg (φ ⬝ᵥ σ) * sg (∑ e, seam p.1 p.2 e * par (i e)) • f (∏ x, A (cshift s σ x) fun k => i (leg x k)) = ∑ x, sg (∑ e, seam p.1 p.2 e * par (x e)) • f (∏ x_1, A (σ x_1) fun k => x (leg x_1 k))
  refine Fintype.sum_bijective _ (bshift s).bijective.comp_right _ _ fun c => ?_
  --> c : Bond (sz n) (sz n) → S
  --> ⊢ sg (φ ⬝ᵥ σ) * sg (∑ e, seam p.1 p.2 e * par (c e)) • f (∏ x, A (cshift s σ x) fun k => c (leg x k)) = sg (∑ e, seam p.1 p.2 e * par ((c ∘ ⇑(bshift s)) e)) • f (∏ x, A (σ x) fun k => (c ∘ ⇑(bshift s)) (leg x k))
  have e (x k) : leg (x + s) k = bshift s (leg x k) := by fin_cases k <;> simp [leg, bshift, Prod.add_def, add_right_comm]
  rw [← prod_shift s, ← (bshift s).sum_comp]
  --> ⊢ sg (φ ⬝ᵥ σ) * sg (∑ i, seam p.1 p.2 ((bshift s) i) * par (c ((bshift s) i))) • f (∏ i, A (cshift s σ (i + s)) fun k => c (leg (i + s) k)) = …
  obtain k | k := this σ fun e => c (bshift s e) <;> simp [e, cshift, k, G.seam, add_mul (seam ..), sum_add_distrib, sg_add, -Fintype.sum_sum_type]
  --> k : ∀ (φ : Site (sz n) (sz n) → Z2), φ ⬝ᵥ σ = ∑ e, (φ (src e) + φ (tgt e)) * par (c ((bshift s) e))
  --> ⊢ sg (∑ e, (φ (src e) + φ (tgt e)) * par (c ((bshift s) e))) * (sg (∑ x, seam p.1 p.2 x * par (c ((bshift s) x))) * sg (∑ e, (φ (src e) + φ (tgt e)) * par (c ((bshift s) e))) * f (∏ x, A (σ x) fun k => c ((bshift s) (leg x k)))) = sg (∑ x, seam p.1 p.2 x * par (c ((bshift s) x))) * f (∏ x, A (σ x) fun k => c ((bshift s) (leg x k)))
  ring_nf; /-> ⊢ sg (∑ x, (φ (src x) * par (c ((bshift s) x)) + φ (tgt x) * par (c ((bshift s) x)))) ^ 2 * … * … = … -/ simp

-- Left out here: 24 repetitive declarations (eqn, le1, le2, …, Jet).
end Neel.Peps
end
noncomputable section
open Finset Numerics
namespace Neel.Peps

abbrev Mon := Fin 35
def hc (m : ℕ) := [0, 1, 4, 5, 16, 64, 80].getD m 0
def code (α : Mon) : ℕ × ℕ := (α / 7, hc (α % 7))
def dv (α : Mon) : Finset (Mon × Mon) := {p | code p.1 + code p.2 = code α}

variable {α β γ δ : Mon}

lemma mem_dv {p} : p ∈ dv α ↔ code p.1 + code p.2 = code α := mem_filter_univ _
@[simp] lemma code_zero : code 0 = 0 := rfl

lemma code_inj : code α = code β ↔ α = β := by
  have : ∀ a < 7, ∀ b < 7, hc a = hc b ↔ a = b := by decide
  simp (disch := omega) only [code, Prod.ext_iff, this, Fin.ext_iff]; /-> ⊢ ↑α / 7 = ↑β / 7 ∧ ↑α % 7 = ↑β % 7 ↔ ↑α = ↑β -/ omega

lemma code_down (h : code β + code γ + code δ = code α) : ∃ ε, code β + code γ = code ε := by
  have : ∀ a b c d : Fin 7, hc b + hc c + hc d = hc a → ∃ e < 7, hc b + hc c = hc e := by decide +kernel
  simp only [code, Prod.mk_add_mk, Prod.ext_iff] at h ⊢
  --> h : ↑β / 7 + ↑γ / 7 + ↑δ / 7 = ↑α / 7 ∧ hc (↑β % 7) + hc (↑γ % 7) + hc (↑δ % 7) = hc (↑α % 7)
  --> ⊢ ∃ ε, ↑β / 7 + ↑γ / 7 = ↑ε / 7 ∧ hc (↑β % 7) + hc (↑γ % 7) = hc (↑ε % 7)
  obtain ⟨e, p, q⟩ := this (.ofNat 7 α) (.ofNat 7 β) (.ofNat 7 γ) (.ofNat 7 δ) h.2
  --> e : ℕ;  p : e < 7;  q : hc ↑(Fin.ofNat 7 ↑β) + hc ↑(Fin.ofNat 7 ↑γ) = hc e
  exact ⟨⟨7 * (β / 7 + γ / 7) + e, by omega⟩, by dsimp only; omega, q.trans (congr_arg hc (by dsimp only; /-> ⊢ e = (7 * (↑β / 7 + ↑γ / 7) + e) % 7 -/ omega))⟩

lemma sum_dv {M : Type} [AddCommMonoid M] (f : Mon × Mon → M) : ∑ p ∈ dv α, f p = ∑ β, ∑ γ, if code β + code γ = code α then f (β, γ) else 0 := by
  rw [dv, sum_filter, Fintype.sum_prod_type]

attribute [irreducible] dv

lemma sum_dv3 (f : Mon × Mon → Mon → ℝ) : ∑ p ∈ dv α, ∑ q ∈ dv p.1, f q p.2 =
    ∑ δ, ∑ β, ∑ γ, if code β + code γ + code δ = code α then f (β, γ) δ else 0 := by
  simp only [sum_dv, ite_sum_zero]
  --> ⊢ (∑ x, ∑ x_1, ∑ x_2, ∑ x_3, if code x + code x_1 = code α then if code x_2 + code x_3 = code x then f (x_2, x_3) x_1 else 0 else 0) = …
  rw [sum_comm]; refine sum_congr rfl fun δ _ => sum_comm.trans (sum_congr rfl fun β _ => sum_comm.trans (sum_congr rfl fun γ _ => ?_))
  --> δ : Mon;  x✝² : δ ∈ univ;  β : Mon;  x✝¹ : β ∈ univ;  γ : Mon;  x✝ : γ ∈ univ
  --> ⊢ (∑ x, if code x + code δ = code α then if code β + code γ = code x then f (β, γ) δ else 0 else 0) = …
  split_ifs with h
  --> h : code β + code γ + code δ = code α
  --> ⊢ (∑ x, if code x + code δ = code α then if code β + code γ = code x then f (β, γ) δ else 0 else 0) = f (β, γ) δ
  · obtain ⟨ε, e⟩ := code_down h
    --> ε : Mon;  e : code β + code γ = code ε
    simp [← h, e, code_inj]
  --> h : ¬code β + code γ + code δ = code α
  --> ⊢ (∑ x, if code x + code δ = code α then if code β + code γ = code x then f (β, γ) δ else 0 else 0) = 0
  · exact sum_eq_zero fun _ _ => by grind only

def Jet := Mon → ℝ deriving AddCommGroup, Module ℝ

def co (α : Mon) : Jet →ₗ[ℝ] ℝ := .proj (φ := fun _ => ℝ) α
def jet (f : Mon → ℝ) : Jet := f
@[simp] lemma co_jet (f) : co α (jet f) = f α := rfl
lemma jet_ext {x y : Jet} (h : ∀ α, co α x = co α y) : x = y := funext h

def mon (β : Mon) := jet fun α => if α = β then 1 else 0
lemma co_mon : co α (mon β) = if α = β then 1 else 0 := rfl

namespace Jet
@[irreducible] protected def mul (x y : Jet) := jet fun α => ∑ p ∈ dv α, co p.1 x * co p.2 y
instance : Mul Jet := ⟨Jet.mul⟩
instance : One Jet := ⟨mon 0⟩
end Jet

lemma co_mul (x y : Jet) : co α (x * y) = ∑ p ∈ dv α, co p.1 x * co p.2 y := by change co α (x.mul y) = _; /-> ⊢ (co α) (x.mul y) = ∑ p ∈ dv α, (co p.1) x * (co p.2) y -/ rw [Jet.mul, co_jet]
lemma co_one : co α 1 = if α = 0 then 1 else 0 := rfl

instance : CommRing Jet :=
  have c (x y : Jet) : x * y = y * x := jet_ext fun _ => by
    --> ⊢ (co x✝) (x * y) = (co x✝) (y * x)
    simp only [co_mul, sum_dv]; rw [sum_comm]; /-> ⊢ (∑ y_1, ∑ x_1, if code x_1 + code y_1 = code x✝ then (co x_1) x * (co y_1) y else 0) = ∑ x_1, ∑ x_2, if code x_1 + code x_2 = code x✝ then (co x_1) y * (co x_2) x else 0 -/ simp only [add_comm, mul_comm]
  have d (x y z : Jet) : x * (y + z) = x * y + x * z := jet_ext (by simp [co_mul, mul_add, sum_add_distrib])
  have z (x : Jet) : 0 * x = 0 := jet_ext (by simp [co_mul])
  have o (x : Jet) : 1 * x = x := jet_ext fun _ => by
    --> ⊢ (co x✝) (1 * x) = (co x✝) x
    rw [co_mul, sum_dv, Fintype.sum_eq_single 0] <;> simp +contextual [co_one, code_inj]
  { mul_comm := c, left_distrib := d, zero_mul := z, one_mul := o, mul_zero := by grind only, mul_one := by grind only
    right_distrib x y z := by simp only [c _ z, d]
    mul_assoc x y z := jet_ext fun _ => by
      --> ⊢ (co x✝) (x * y * z) = (co x✝) (x * (y * z))
      rw [c x (y * z)]; simp only [co_mul, Finset.sum_mul]
      --> ⊢ ∑ x_1 ∈ dv x✝, ∑ i ∈ dv x_1.1, (co i.1) x * (co i.2) y * (co x_1.2) z = ∑ x_1 ∈ dv x✝, ∑ i ∈ dv x_1.1, (co i.1) y * (co i.2) z * (co x_1.2) x
      rw [sum_dv3 fun _ δ => _ * co δ z, sum_dv3 fun _ δ => _ * co δ x, ← sum_comm_cycle]
      --> ⊢ (∑ x_1, ∑ y_1, ∑ z_1, if code x_1 + code y_1 + code z_1 = code x✝ then (co (x_1, y_1).1) x * (co (x_1, y_1).2) y * (co z_1) z else 0) = ∑ δ, ∑ β, ∑ γ, if code β + code γ + code δ = code x✝ then (co (β, γ).1) y * (co (β, γ).2) z * (co δ) x else 0
      exact sum_congr rfl fun _ _ => sum_congr rfl fun _ _ => sum_congr rfl fun _ _ => by rw [add_rotate, mul_rotate] }

instance : Algebra ℝ Jet := .ofModule (fun _ _ _ => jet_ext (by simp [co_mul, Finset.mul_sum, mul_assoc]))
  fun _ _ _ => jet_ext (by simp [co_mul, Finset.mul_sum, mul_left_comm])

@[simp] lemma co_alg (c : ℝ) : co α (algebraMap ℝ Jet c) = if α = 0 then c else 0 := by simp [Algebra.algebraMap_eq_smul_one, co_one]
@[simp] lemma co_alg_mul (c : ℝ) (x) : co α (algebraMap ℝ Jet c * x) = c * co α x := by simp [← Algebra.smul_def]

lemma dv_cases {p} (h : p ∈ dv α) : p = (0, α) ∨ p.2 < α := by
  have : ∀ a b c : Fin 7, hc a + hc b = hc c → a.1 = 0 ∧ b.1 = c ∨ b.1 < c := by decide +kernel
  simp only [mem_dv, code, Prod.mk_add_mk, Prod.ext_iff, Fin.ext_iff, Fin.val_zero, Fin.lt_def] at h ⊢
  --> h : ↑p.1 / 7 + ↑p.2 / 7 = ↑α / 7 ∧ hc (↑p.1 % 7) + hc (↑p.2 % 7) = hc (↑α % 7)
  --> ⊢ ↑p.1 = 0 ∧ ↑p.2 = ↑α ∨ ↑p.2 < ↑α
  have := this (.ofNat 7 p.1) (.ofNat 7 p.2) (.ofNat 7 α) h.2
  --> this : ↑(Fin.ofNat 7 ↑p.1) = 0 ∧ ↑(Fin.ofNat 7 ↑p.2) = ↑(Fin.ofNat 7 ↑α) ∨ ↑(Fin.ofNat 7 ↑p.2) < ↑(Fin.ofNat 7 ↑α)
  simp only [Fin.val_ofNat] at this; /-> this : ↑p.1 % 7 = 0 ∧ ↑p.2 % 7 = ↑α % 7 ∨ ↑p.2 % 7 < ↑α % 7 -/ omega

lemma zero_dv : (0, α) ∈ dv α := by simp [mem_dv]

def re : Jet →+* ℝ := { co 0 with
  map_one' := rfl, map_zero' := rfl
  map_mul' x y := (co_mul x y).trans (sum_eq_single_of_mem _ zero_dv fun _ h => by have := dv_cases h; grind only) }

lemma co_zero (x) : co 0 x = re x := rfl

lemma jet_sum (x : Jet) : ∑ α, co α x • mon α = x := jet_ext (by simp [co_mon])

lemma co_mon_mul : co α (mon β * mon γ) = if code β + code γ = code α then 1 else 0 := by
  simp only [co_mul, co_mon, ite_zero_mul_ite_zero, ← Prod.ext_iff (y := (β, γ))]; /-> ⊢ (∑ p ∈ dv α, if p = (β, γ) then 1 * 1 else 0) = if code β + code γ = code α then 1 else 0 -/ simp [mem_dv]

lemma jet_unit {x : Jet} (h : co 0 x ≠ 0) : IsUnit x := by
  refine isUnit_iff_exists_inv.2 (@LinearMap.surjective_of_injective _ _ _ _ _ (inferInstanceAs (FiniteDimensional ℝ (Mon → ℝ))) (.mulLeft ℝ x)
    ((injective_iff_map_eq_zero _).2 fun y e => jet_ext fun α => ?_) 1)
  --> y : Jet;  e : (LinearMap.mulLeft ℝ x) y = 0;  α : Mon  ⊢ (co α) y = (co α) 0
  induction α using Fin.strong_induction_on with | h α ih
  --> α : Fin 35;  ih : ∀ k < α, (co k) y = (co k) 0
  have : co α (x * y) = 0 := congr(co α $e)
  rw [co_mul, sum_eq_single_of_mem _ zero_dv fun _ h k => by simp [ih _ ((dv_cases h).resolve_left k)]] at this
  --> this : (co (0, α).1) x * (co (0, α).2) y = 0
  simpa [h] using this

lemma jm_eq [F : N.Jet] (x y) : jm x y α = ∑ p ∈ dv α, x p.1 * y p.2 := by
  have this (m) (h : m < 7) : hcode m = hc m := by rw [hcode.eqn]; /-> ⊢ (if m = 0 then 0 else if m = 1 then 1 else if m = 2 then 4 else if m = 3 then 5 else if m = 4 then 16 else if m = 5 then 64 else 80) = hc m -/ decide +revert
  trans ∑ β : Mon, ∑ γ : Mon, (∑ i ∈ range ((α / 7 + 1) % 8), ∑ j ∈ range (jdivs α % 8), if jfst α i j = β ∧ jsnd α i j = γ then 1 else 0) • (x β * y γ)
  --> ⊢ jm x y ↑α = ∑ β, ∑ γ, (∑ i ∈ range ((↑α / 7 + 1) % 8), ∑ j ∈ range (jdivs ↑α % 8), if jfst (↑α) i j = ↑β ∧ jsnd (↑α) i j = ↑γ then 1 else 0) • (x ↑β * y ↑γ)
  · simp only [sum_smul, sum_comm (s := (univ : Finset Mon)) (t := range _)]
    --> ⊢ jm x y ↑α = ∑ x_1 ∈ range ((↑α / 7 + 1) % 8), ∑ y_1 ∈ range (jdivs ↑α % 8), ∑ x_2, ∑ x_3, (if jfst (↑α) x_1 y_1 = ↑x_2 ∧ jsnd (↑α) x_1 y_1 = ↑x_3 then 1 else 0) • (x ↑x_2 * y ↑x_3)
    refine sum_congr rfl fun i hi => sum_congr rfl fun j hj => ?_
    --> i : ℕ;  hi : i ∈ range ((↑α / 7 + 1) % 8);  j : ℕ;  hj : j ∈ range (jdivs ↑α % 8)
    --> ⊢ x (jfst (↑α) i j) * y (jsnd (↑α) i j) = ∑ x_1, ∑ x_2, (if jfst (↑α) i j = ↑x_1 ∧ jsnd (↑α) i j = ↑x_2 then 1 else 0) • (x ↑x_1 * y ↑x_2)
    obtain ⟨p, q⟩ := F.lt α α.2 i (mem_range.1 hi) j (mem_range.1 hj)
    --> p : jfst (↑α) i j < 35;  q : jsnd (↑α) i j < 35
    simp only [← Fin.ext_iff (a := ⟨_, p⟩), ← Fin.ext_iff (a := ⟨_, q⟩)]; /-> ⊢ … = ∑ x_1, ∑ x_2, (if ⟨jfst (↑α) i j, p⟩ = x_1 ∧ ⟨jsnd (↑α) i j, q⟩ = x_2 then 1 else 0) • (x ↑x_1 * y ↑x_2) -/ simp [ite_and]
  --> ⊢ ∑ β, ∑ γ, (∑ i ∈ range ((↑α / 7 + 1) % 8), ∑ j ∈ range (jdivs ↑α % 8), if jfst (↑α) i j = ↑β ∧ jsnd (↑α) i j = ↑γ then 1 else 0) • (x ↑β * y ↑γ) = ∑ p ∈ dv α, x ↑p.1 * y ↑p.2
  simp (disch := omega) only [F.count, this]; /-> ⊢ ∑ x_1, ∑ x_2, (if ↑x_1 / 7 + ↑x_2 / 7 = ↑α / 7 ∧ hc (↑x_1 % 7) + hc (↑x_2 % 7) = hc (↑α % 7) then 1 else 0) • (x ↑x_1 * y ↑x_2) = ∑ p ∈ dv α, x ↑p.1 * y ↑p.2 -/ simp [sum_dv, code]

end Neel.Peps

end
end

section -- Peps.Maj


/-! Majorants: `X ≺ b` bounds each coefficient of each block of a jet scalar, vector, matrix (`n4`) or family (`nu`). -/
noncomputable section
open Matrix Finset Kronecker Numerics
namespace Neel.Peps

abbrev F1 := ℕ → ℝ
abbrev F2 := ℕ → F1
abbrev F3 := ℕ → F2
abbrev F4 := ℕ → F3

class Shape (T : Type) [AddCommGroup T] [Module ℝ T] (F : outParam Type) [AddCommGroup F] [Module ℝ F] [Min F] where
  κ : Type
  N : κ → Mon → Seminorm ℝ T
  ix : κ → F → F1
  le : F → F → Prop
  le_ix {b c} : le b c → ∀ k, le1 (ix k b) (ix k c)
  ops (k b c) (r : ℝ) : ix k (r • b + c) = r • ix k b + ix k c ∧ ix k 0 = 0 ∧ ix k (min b c) = min (ix k b) (ix k c) := by intros; exact ⟨rfl, rfl, rfl⟩

section
variable {T F : Type} [AddCommGroup T] [Module ℝ T] [AddCommGroup F] [Module ℝ F] [Min F] [s : Shape T F] {X Y : T} {b c : F}

def Bd (X : T) (b : F) : Prop := ∀ k α, s.N k α X ≤ s.ix k b α
scoped infix:50 " ≺ " => Bd

lemma Shape.lin (k) (b c : F) : s.ix k (b + c) = s.ix k b + s.ix k c := by simpa using (s.ops k b c 1).1
lemma Bd.zero : (0 : T) ≺ 0 := fun k α => by simp [(s.ops k 0 0 0).2]
lemma Bd.mono (h : X ≺ b) (e : s.le b c) : X ≺ c := fun k α => (h k α).trans (s.le_ix e k α α.2)
lemma Bd.eq (h : X ≺ b) (e : Y = X) : Y ≺ b := e ▸ h
lemma Bd.add (h : X ≺ b) (e : Y ≺ c) : X + Y ≺ b + c := fun k α => by grw [map_add_le_add, h k α, e k α, s.lin]; /-> ⊢ Shape.ix k b ↑α + Shape.ix k c ↑α ≤ (Shape.ix k b + Shape.ix k c) ↑α -/ rfl
lemma Bd.neg (h : X ≺ b) : -X ≺ b := by simpa [Bd] using h
lemma Bd.sub (h : X ≺ b) (e : Y ≺ c) : X - Y ≺ b + c := (h.add e.neg).eq (by abel)
lemma Bd.inf (h : X ≺ b) (e : X ≺ c) : X ≺ min b c := fun k α => (s.ops k b c 0).2.2 ▸ le_min (h k α) (e k α)
lemma Bd.scale (h : X ≺ b) {r t : ℝ} (e : |r| ≤ t) : r • X ≺ t • b := fun k α => by
  --> ⊢ (Shape.N k α) (r • X) ≤ Shape.ix k (t • b) ↑α
  obtain ⟨p, q, -⟩ := s.ops k b 0 t
  --> p : Shape.ix k (t • b + 0) = t • Shape.ix k b + Shape.ix k 0;  q : Shape.ix k 0 = 0
  simp only [q, add_zero] at p
  --> p : Shape.ix k (t • b) = t • Shape.ix k b
  rw [p, map_smul_eq_mul]; /-> ⊢ ‖r‖ * (Shape.N k α) X ≤ (t • Shape.ix k b) ↑α -/ exact mul_le_mul e (h k α) (by simp) ((abs_nonneg _).trans e)
lemma Bd.sum {ι : Type} {A : Finset ι} {X : ι → T} {b : ι → F} (h : ∀ i ∈ A, X i ≺ b i) : ∑ i ∈ A, X i ≺ ∑ i ∈ A, b i := by
  induction A using Finset.cons_induction <;> simp_all [Bd.zero, Bd.add]
end

variable {I J K L H : Type} [Leg I] [Leg J] [Leg K] [Leg L] [Leg H] {α : Mon} {c d : Fin 3} {l : Fin 4}

def cl (i : I) : Fin 3 := ⟨min (deg i) 2, by omega⟩
lemma cl_congr {i : I} {j : J} (h : deg i = deg j) : cl i = cl j := Fin.ext congr(min $h 2)
lemma cl_val (i : I) : cl i = min (deg i) 2 := rfl

def bv (c : Fin 3) (α : Mon) : (I → Jet) →ₗ[ℝ] I → ℝ := .piMap fun i => if cl i = c then co α else 0
def cm (α : Mon) : Matrix I J Jet →ₗ[ℝ] Matrix I J ℝ := (co α).mapMatrix
def bm (c d : Fin 3) (α : Mon) : Matrix I J Jet →ₗ[ℝ] Matrix I J ℝ := .piMap fun i => if cl i = c then bv d α else 0
def bb (l : Fin 4) (c d : Fin 3) (α : Mon) : (H → Matrix I J Jet) →ₗ[ℝ] H → Matrix I J ℝ := .piMap fun s => if lab s = l then bm c d α else 0

lemma bv_apply (x) (i : I) : bv c α x i = if cl i = c then co α (x i) else 0 := by simp [bv, DFunLike.ite_apply]
omit [Leg I] [Leg J] in
@[simp] lemma cm_apply (X) (i : I) (j : J) : cm α X i j = co α (X i j) := rfl
lemma bm_apply (X) (i : I) (j : J) : bm c d α X i j = if cl i = c then if cl j = d then co α (X i j) else 0 else 0 := by
  change (ite .. : (J → Jet) →ₗ[ℝ] J → ℝ) (X i) j = _; /-> ⊢ (if cl i = c then bv d α else 0) (X i) j = if cl i = c then if cl j = d then (co α) (X i j) else 0 else 0 -/ simp [bv_apply, DFunLike.ite_apply, ite_apply]
lemma bb_eq (B : H → Matrix I J Jet) (s) : bb l c d α B s = if lab s = l then bm c d α (B s) else 0 := by simp [bb, DFunLike.ite_apply]
lemma bb_apply (B : H → Matrix I J Jet) (s i j) : bb l c d α B s i j = if lab s = l then bm c d α (B s) i j else 0 := by rw [bb_eq]; /-> ⊢ (if lab s = l then (bm c d α) (B s) else 0) i j = if lab s = l then (bm c d α) (B s) i j else 0 -/ split_ifs <;> rfl
attribute [irreducible] bv bm bb

variable [Fintype I] [Fintype J] [Fintype K] [Fintype L] [Fintype H]

lemma le2_ix {x y} (h : le2 x y) (c : Fin 3) : le1 (x c) (y c) := fun a m => by convert h (c * 35 + a) (by omega) using 2 <;> omega
lemma le3_ix {x y} (h : le3 x y) (c : Fin 3) : le2 (x c) (y c) := fun a m => by convert h (c * 105 + a) (by omega) using 2 <;> omega

instance : Shape Jet F1 where
  κ := Unit; N _ α := (normSeminorm ℝ ℝ).comp (co α); ix _ b := b; le := le1; le_ix h _ := h
instance : Shape (I → Jet) F2 where
  κ := Fin 3; N c α := nv.comp (bv c α); ix c b := b c; le := le2; le_ix h c := le2_ix h c
instance : Shape (Matrix I J Jet) F3 where
  κ := Fin 3 × Fin 3; N c α := n4.comp (bm c.1 c.2 α); ix c b := b c.1 c.2; le := le3; le_ix h c := le2_ix (le3_ix h _) _
instance : Shape (H → Matrix I J Jet) F4 where
  κ := Fin 4 × Fin 3 × Fin 3; N c α := nu.comp (bb c.1 c.2.1 c.2.2 α); ix c b := b c.1 c.2.1 c.2.2; le := le4; le_ix h c := le2_ix (le3_ix (h _ c.1.2) _) _

variable {s t : Jet} {x y : I → Jet} {X : Matrix I J Jet} {Y : Matrix J K Jet} {B : H → Matrix I J Jet} {s' t' : F1} {x' y' : F2} {X' Y' : F3} {B' A' : F4}

lemma bs_iff : s ≺ s' ↔ ∀ α, |co α s| ≤ s' α := ⟨(· ()), fun h _ => h⟩
lemma bv_iff : x ≺ x' ↔ ∀ c α, nv (bv c α x) ≤ x' c α := .rfl
lemma bm_iff : X ≺ X' ↔ ∀ c d α, n4 (bm c d α X) ≤ X' c d α := Prod.forall
lemma bb_iff : B ≺ B' ↔ ∀ l c d α, nu (bb l c d α B) ≤ B' l c d α := ⟨fun h l c d => h (l, c, d), fun h _ => h _ _ _⟩

lemma semi_mul {V W : Type} [AddCommGroup V] [Module ℝ V] [AddCommGroup W] [Module ℝ W] {N : Seminorm ℝ V} {M : Seminorm ℝ W} {x y a b}
    (h : N x ≤ a) (k : M y ≤ b) : N x * M y ≤ a * b := mul_le_mul h k (by simp) (le_trans (by simp) h)

lemma Bd.vsub (h : x ≺ x') {y : J → Jet} (e : J → I) (k : ∀ j, y j = x (e j) := by exact fun _ => rfl)
    (hd : ∀ j, deg (e j) = deg j := by simp [-Prod.forall, add_comm, add_left_comm, add_assoc]) (he : e.Injective := by inj) : y ≺ x' :=
  bv_iff.2 fun c α => (nv_sub he (by simp [bv_apply, cl_congr (hd _), k])).trans (bv_iff.1 h c α)

lemma Bd.T (h : X ≺ X') : Xᵀ ≺ jtp X' := bm_iff.2 fun c d α => by
  --> ⊢ n4 ((bm c d α) Xᵀ) ≤ jtp X' ↑c ↑d ↑α
  grw [jtp, ← bm_iff.1 h, ← n4_T]; /-> ⊢ n4 ((bm c d α) Xᵀ)ᵀ ≤ n4 ((bm d c α) X) -/ exact congr(n4 $(by ext; simp [bm_apply, ← ite_and, and_comm])).le

lemma Bd.rows (h : X ≺ X') {Y : Matrix K J Jet} (e : K → I) (w : K → ℝ := 1) (k : ∀ i j, Y i j = w i • X (e i) j := by exact fun _ _ => (one_smul ..).symm)
    (hd : ∀ j, deg (e j) = deg j := by simp [-Prod.forall, add_comm, add_left_comm, add_assoc]) (he : e.Injective := by inj)
    (hw : ∀ i, |w i| ≤ 1 := by simp [apply_ite abs, apply_ite (· ≤ (1 : ℝ))]) : Y ≺ X' :=
  bm_iff.2 fun c d α => (n4_row he hw (by simp [bm_apply, cl_congr (hd _), k, ← ite_and])).trans (bm_iff.1 h c d α)

lemma Bd.msub (h : X ≺ X') {e : K → I} {f : L → J} (he : e.Injective) (hf : f.Injective) (de : ∀ j, deg (e j) = deg j) (df : ∀ j, deg (f j) = deg j) :
    X.submatrix e f ≺ X' := (h.T.rows (Y := (X.submatrix id f)ᵀ) f (hd := df) (he := hf)).T.rows e (hd := de) (he := he)

lemma Bd.bsub (h : B ≺ B') {e : K → I} {f : L → J} (he : e.Injective) (hf : f.Injective) (de : ∀ j, deg (e j) = deg j) (df : ∀ j, deg (f j) = deg j) :
    (fun s => (B s).submatrix e f) ≺ B' := bb_iff.2 fun l c d α => by
  --> ⊢ nu ((bb l c d α) fun s => (B s).submatrix e f) ≤ B' ↑l ↑c ↑d ↑α
  grw [← bb_iff.1 h, ← nu_sub he hf]; /-> ⊢ nu ((bb l c d α) fun s => (B s).submatrix e f) ≤ nu fun s => ((bb l c d α) B s).submatrix e f -/ exact congr(nu $(by ext; simp [bb_apply, bm_apply, cl_congr (de _), cl_congr (df _)])).le

lemma Bd.hor (h : B ≺ B') {A : K → Matrix I J Jet} (e : K → H) (w : K → ℝ := 1) (k : ∀ s, A s = w s • B (e s) := by simp)
    (hd : ∀ j, lab (e j) = lab j := by simp) (he : e.Injective := by inj) (hw : ∀ i, |w i| ≤ 1 := by simp) : A ≺ B' :=
  bb_iff.2 fun l c d α => (nu_hor he hw (by simp [bb_eq, hd, k])).trans (bb_iff.1 h l c d α)

lemma Bd.mat (h : vc X ≺ x') : X ≺ jmat x' := bm_iff.2 fun c d α => by
  --> ⊢ n4 ((bm c d α) X) ≤ jmat x' ↑c ↑d ↑α
  refine (n4_le _).trans ((nv_sub Function.injective_id fun p => ?_).trans (bv_iff.1 h ⟨min (c + d) 2, by omega⟩ α))
  --> p : I × J  ⊢ |vc ((bm c d α) X) p| ≤ |(bv ⟨min (↑c + ↑d) 2, ⋯⟩ α) (vc X) (id p)|
  simp only [vc_apply, bm_apply, bv_apply, Fin.ext_iff, cl_val, deg_pair, id]; split_ifs <;> simp; /-> h✝² : min (deg p.1) 2 = ↑c;  h✝¹ : min (deg p.2) 2 = ↑d;  h✝ : ¬min (deg p.1 + deg p.2) 2 = min (↑c + ↑d) 2  ⊢ (co α) (X p.1 p.2) = 0 -/ omega

def ofRe : Matrix I J ℝ → Matrix I J Jet := (·.map (algebraMap ℝ Jet))
omit [Leg I] [Leg J] [Fintype I] [Fintype J] in
@[simp] lemma ofRe_apply (X) (i : I) (j : J) : ofRe X i j = algebraMap ℝ Jet (X i j) := rfl

lemma bm_jets : bm c d α (X - ofRe (cm 0 X)) = if α.1 = 0 then 0 else bm c d α X := by
  ext; /-> i✝ : I;  j✝ : J  ⊢ (bm c d α) (X - ofRe ((cm 0) X)) i✝ j✝ = (if ↑α = 0 then 0 else (bm c d α) X) i✝ j✝ -/ by_cases h : α = 0 <;> simp [bm_apply, h]

lemma Bd.jets (h : X ≺ X') : X - ofRe (cm 0 X) ≺ jets3 X' := bm_iff.2 fun c d α => by
  --> ⊢ n4 ((bm c d α) (X - ofRe ((cm 0) X))) ≤ jets3 X' ↑c ↑d ↑α
  rw [bm_jets, jets3, jets2]; /-> ⊢ n4 (if ↑α = 0 then 0 else (bm c d α) X) ≤ if ↑α = 0 then 0 else X' ↑c ↑d ↑α -/ split_ifs <;> simp [bm_iff.1 h]

lemma Bd.bjets (h : B ≺ B') : (fun s => B s - ofRe (cm 0 (B s))) ≺ jets4 B' := bb_iff.2 fun l c d α => by
  --> ⊢ nu ((bb l c d α) fun s => B s - ofRe ((cm 0) (B s))) ≤ jets4 B' ↑l ↑c ↑d ↑α
  rw [show bb l c d α _ = if α.1 = 0 then 0 else bb l c d α B by ext1; simp only [bb_eq, bm_jets, ite_apply]; split_ifs <;> rfl, jets4, jets3, jets2]
  --> ⊢ nu (if ↑α = 0 then 0 else (bb l c d α) B) ≤ if ↑α = 0 then 0 else B' ↑l ↑c ↑d ↑α
  split_ifs <;> simp [bb_iff.1 h]

def OpB (X : Matrix I J Jet) (b : F3) : Prop := ∀ c d α, Op (bm c d α X) (b c d α)
def FrB (X : Matrix I J Jet) (b : F3) : Prop := ∀ c d α, nv (vc (bm c d α X)) ≤ b c d α

lemma Bd.op (h : X ≺ X') : OpB X X' := fun c d α => (op_n4 _).mono (bm_iff.1 h c d α)

lemma le_rss {V : Type} [AddCommGroup V] [Module ℝ V] {N : Seminorm ℝ V} {n k : ℕ} {z : ℝ} {f : Fin n × Fin 3 → V} {b : F2} (e : z ^ 2 ≤ ∑ p, N (f p) ^ 2)
    {g : Fin n → Fin 3 → V} (hg : ∀ i j, N (g i j) ≤ b i j) (hf : ∀ i j, f (i, j) = if min (min i.1 k + j) 2 = c then g i j else 0) : z ≤ rss n k b c := by
  refine Real.le_sqrt_of_sq_le (e.trans ?_)
  --> ⊢ ∑ p, N (f p) ^ 2 ≤ ∑ g ∈ range n, ∑ h ∈ range 3, if min (min g k + h) 2 = ↑c then b g h ^ 2 else 0
  simp only [Finset.sum_range, Fintype.sum_prod_type, hf]; gcongr; split_ifs
  --> x✝ : Fin n;  a✝¹ : x✝ ∈ univ;  x : Fin 3;  a✝ : x ∈ univ;  h✝ : min (min (↑x✝) k + ↑x) 2 = ↑c
  --> ⊢ N (g x✝ x) ^ 2 ≤ b ↑x✝ ↑x ^ 2
  exacts [by grw [hg], by simp]

lemma cl_pair (p : I × J) : cl p = c ↔ min (min (cl p.1).1 2 + cl p.2) 2 = c := by simp only [Fin.ext_iff, cl_val, deg_pair]; /-> ⊢ min (deg p.1 + deg p.2) 2 = ↑c ↔ min (min (min (deg p.1) 2) 2 + min (deg p.2) 2) 2 = ↑c -/ omega
omit [Leg I] [Leg J] [Fintype I] [Fintype J] in
lemma ite_entry {R : Type} (P : Prop) [Decidable P] (X Y : Matrix I J R) (i j) : ite P X Y i j = ite P (X i j) (Y i j) := by split_ifs <;> rfl

lemma FrB.vec (h : FrB X X') : vc X ≺ jvec X' := bv_iff.2 fun c α => by
  --> ⊢ nv ((bv c α) (vc X)) ≤ jvec X' ↑c ↑α
  refine le_rss (f := fun k p => if (cl p.1, cl p.2) = k then bv c α (vc X) p else 0) ?_ (h · · α) fun i j => ?_
  --> ⊢ nv ((bv c α) (vc X)) ^ 2 ≤ ∑ p, (nv fun p_1 => if (cl p_1.1, cl p_1.2) = p then (bv c α) (vc X) p_1 else 0) ^ 2
  · simp only [nv_sq, dotProduct]; rw [sum_comm]; /-> ⊢ ∑ i, (bv c α) (vc X) i * (bv c α) (vc X) i ≤ ∑ y, ∑ x, (if (cl y.1, cl y.2) = x then (bv c α) (vc X) y else 0) * if (cl y.1, cl y.2) = x then (bv c α) (vc X) y else 0 -/ simp
  --> i j : Fin 3
  --> ⊢ (fun p => if (cl p.1, cl p.2) = (i, j) then (bv c α) (vc X) p else 0) = if min (min (↑i) 2 + ↑j) 2 = ↑c then vc ((bm i j α) X) else 0
  · ext; simp only [ite_apply, bv_apply, bm_apply, vc_apply, cl_pair, Pi.zero_apply]; /-> x✝ : I × J  ⊢ (if (cl x✝.1, cl x✝.2) = (i, j) then if min (min (↑(cl x✝.1)) 2 + ↑(cl x✝.2)) 2 = ↑c then (co α) (X x✝.1 x✝.2) else 0 else 0) = if min (min (↑i) 2 + ↑j) 2 = ↑c then if cl x✝.1 = i then if cl x✝.2 = j then (co α) (X x✝.1 x✝.2) else 0 else 0 else 0 -/ grind only

variable [N.Jet]

lemma conv_le {V : Type} [AddCommGroup V] [Module ℝ V] {N : Seminorm ℝ V} {f : Mon × Mon → V} (h : ∀ p, N (f p) ≤ s' p.1 * t' p.2) :
    N (∑ p ∈ dv α, f p) ≤ jm s' t' α := by grw [semi_sum, jm_eq]; gcongr; /-> i : Mon × Mon;  a✝ : i ∈ dv α  ⊢ N (f i) ≤ s' ↑i.1 * t' ↑i.2 -/ apply h

lemma conv_sum {V : Type} [AddCommGroup V] [Module ℝ V] {N : Seminorm ℝ V} {n} (x' y' : F2) (α : Mon) {f : Fin n → Mon × Mon → V}
    (h : ∀ k p, N (f k p) ≤ x' k p.1 * y' k p.2) : N (∑ p ∈ dv α, ∑ k, f k p) ≤ ∑ k ∈ range n, jm (x' k) (y' k) α := by
  grw [sum_comm, semi_sum, Finset.sum_range]; gcongr; /-> i : Fin n;  a✝ : i ∈ univ  ⊢ N (∑ x ∈ dv α, f i x) ≤ jm (x' ↑i) (y' ↑i) ↑α -/ exact conv_le (h _)

macro "blocks" : tactic => `(tactic| simp only [Matrix.sum_apply, Finset.sum_apply, vc_apply, Matrix.mul_apply, mulVec, dotProduct, pair_apply, push, of_apply,
  bv_apply, bm_apply, bb_apply, mask_apply, transpose_apply, ite_entry, ite_apply, Matrix.zero_apply, Pi.zero_apply, map_sum, co_mul, sum_comm (t := dv _),
  sum_comm (γ := Fin _) (t := univ), ite_mul, mul_ite, zero_mul, mul_zero, sum_ite_irrel, sum_const_zero, sum_ite_eq, mem_univ, if_true, cl_pair])

lemma Bd.mul (h : s ≺ s') (k : t ≺ t') : s * t ≺ jm s' t' := bs_iff.2 fun _ =>
  co_mul s t ▸ conv_le (N := normSeminorm ℝ ℝ) fun _ => norm_mul_le_of_le (α := ℝ) (bs_iff.1 h _) (bs_iff.1 k _)

lemma Bd.smul (h : s ≺ s') (k : x ≺ x') : s • x ≺ jsv s' x' := bv_iff.2 fun c α =>
  (conv_le fun p => (map_smul_eq_mul nv (co p.1 s) _).trans_le (semi_mul (h () _) (bv_iff.1 k c _))).trans_eq' congr(nv $(by ext; simp [bv_apply, co_mul]))

lemma Bd.dot (h : x ≺ x') (k : y ≺ y') : x ⬝ᵥ y ≺ jdot x' y' := bs_iff.2 fun α =>
  (conv_sum (N := normSeminorm ℝ ℝ) x' y' α fun c _ => (nv_dot ..).trans (semi_mul (bv_iff.1 h c _) (bv_iff.1 k c _))).trans_eq' (congr_arg abs (by blocks))

lemma OpB.mv (h : OpB X X') {x : J → Jet} (k : x ≺ x') : X *ᵥ x ≺ jmv X' x' := bv_iff.2 fun c α =>
  (conv_sum _ _ α fun d _ => ((h c d _).2 _).trans (mul_le_mul_of_nonneg_left (bv_iff.1 k d _) (h ..).1)).trans_eq' (congr_arg nv (by ext; /-> x✝ : I  ⊢ (∑ p ∈ dv α, ∑ k, (bm c k p.1) X *ᵥ (bv k p.2) x) x✝ = (bv c α) (X *ᵥ x) x✝ -/ blocks))

lemma bm_mul : bm c d α (X * Y) = ∑ p ∈ dv α, ∑ k, bm c k p.1 X * bm k d p.2 Y := by ext; blocks; /-> i✝ : I;  j✝ : K  ⊢ (if cl i✝ = c then if cl j✝ = d then ∑ y ∈ dv α, ∑ x, (co y.1) (X i✝ x) * (co y.2) (Y x j✝) else 0 else 0) = if cl j✝ = d then if cl i✝ = c then ∑ y ∈ dv α, ∑ x, (co y.1) (X i✝ x) * (co y.2) (Y x j✝) else 0 else 0 -/ split_ifs <;> rfl

lemma OpB.mul (h : OpB X X') (k : Y ≺ Y') : X * Y ≺ jmm X' Y' := bm_iff.2 fun c d α => by
  --> ⊢ n4 ((bm c d α) (X * Y)) ≤ jmm X' Y' ↑c ↑d ↑α
  rw [bm_mul]; /-> ⊢ n4 (∑ p ∈ dv α, ∑ k, (bm c k p.1) X * (bm k d p.2) Y) ≤ jmm X' Y' ↑c ↑d ↑α -/ exact conv_sum _ _ α fun e _ => ((h c e _).four _).trans (mul_le_mul_of_nonneg_left (bm_iff.1 k e d _) (h ..).1)

lemma Bd.fro (h : X ≺ X') (k : Y ≺ Y') : FrB (X * Y) (jmm X' Y') := fun c d α => by
  --> ⊢ nv (vc ((bm c d α) (X * Y))) ≤ jmm X' Y' ↑c ↑d ↑α
  simp only [bm_mul, map_sum]; /-> ⊢ nv (∑ x ∈ dv α, ∑ x_1, vc ((bm c x_1 x.1) X * (bm x_1 d x.2) Y)) ≤ jmm X' Y' ↑c ↑d ↑α -/ exact conv_sum _ _ α fun e _ => (vc_mul ..).trans (semi_mul (bm_iff.1 h c e _) (bm_iff.1 k e d _))

lemma Bd.mm (h : X ≺ X') (k : Y ≺ Y') : vc (X * Y) ≺ jvec (jmm X' Y') := (h.fro k).vec

lemma Bd.push (h : B ≺ B') (k : Y ≺ Y') (hl : ∀ s : H, deg s = min (lab s).1 1) : push B Y ≺ jpush B' Y' := bm_iff.2 fun c d α => by
  --> ⊢ n4 ((bm c d α) (Peps.push B Y)) ≤ jpush B' Y' ↑c ↑d ↑α
  rw [← n4_T]
  --> ⊢ n4 ((bm c d α) (Peps.push B Y))ᵀ ≤ jpush B' Y' ↑c ↑d ↑α
  refine le_rss (n4_rss (fun p => (lab p.1, cl p.2)) _) (fun l d => (n4_T _).trans_le <|
    conv_sum _ _ α fun e _ => (n4_push ..).trans (semi_mul (bb_iff.1 h l c e _) (bm_iff.1 k e d _))) fun l e => ?_
  --> l : Fin 4;  e : Fin 3
  --> ⊢ (mask fun x => (lab x.1, cl x.2) = (l, e)) ((bm c d α) (Peps.push B Y))ᵀ = if min (min (↑l) 1 + ↑e) 2 = ↑d then (∑ p ∈ dv α, ∑ k, Peps.push ((bb l c k p.1) B) ((bm k e p.2) Y))ᵀ else 0
  ext p i; blocks; rw [show min (cl p.1).1 2 = min (lab p.1).1 1 by simp [cl_val, hl]]; /-> p : H × K;  i : I  ⊢ (if (lab p.1, cl p.2) = (l, e) then if cl i = c then if min (min (↑(lab p.1)) 1 + ↑(cl p.2)) 2 = ↑d then ∑ y ∈ dv α, ∑ x, (co y.1) (B p.1 i x) * (co y.2) (Y x p.2) else 0 else 0 else 0) = if min (min (↑l) 1 + ↑e) 2 = ↑d then if cl p.2 = e then if lab p.1 = l then if cl i = c then ∑ x ∈ dv α, ∑ x_1, (co x.1) (B p.1 i x_1) * (co x.2) (Y x_1 p.2) else 0 else 0 else 0 else 0 -/ grind only

lemma Bd.pair {A : H → Matrix K L Jet} (h : B ≺ B') (k : A ≺ A') : pair B A ≺ jpair B' A' := bm_iff.2 fun c d α => by
  --> ⊢ n4 ((bm c d α) (Peps.pair B A)) ≤ jpair B' A' ↑c ↑d ↑α
  refine le_rss (n4_rss (fun p => (cl p.1, cl p.2)) _) (g := fun g h => mask (fun p => (cl p.1, cl p.2) = (g, h)) (mask (cl · = d) (cm α (Peps.pair B A))ᵀ)ᵀ)
    (fun g g' => ?_) fun g h => by ext; simp [bm_apply, ite_entry, cl_pair]; /-> g h : Fin 3;  i✝ : I × K;  j✝ : J × L  ⊢ (if cl i✝.1 = g ∧ cl i✝.2 = h then if min (min (↑(cl i✝.1)) 2 + ↑(cl i✝.2)) 2 = ↑c then if min (min (↑(cl j✝.1)) 2 + ↑(cl j✝.2)) 2 = ↑d then (co α) (Peps.pair B A i✝ j✝) else 0 else 0 else 0) = if min (min (↑g) 2 + ↑h) 2 = ↑c then if cl i✝.1 = g ∧ cl i✝.2 = h then if min (min (↑(cl j✝.1)) 2 + ↑(cl j✝.2)) 2 = ↑d then (co α) (Peps.pair B A i✝ j✝) else 0 else 0 else 0 -/ grind only
  --> g g' : Fin 3
  --> ⊢ n4 ((mask fun p => (cl p.1, cl p.2) = (g, g')) ((mask fun x => cl x = d) ((cm α) (Peps.pair B A))ᵀ)ᵀ) ≤ rss 3 2 (fun i j => ∑ l ∈ range 4, jm (B' l (↑g) i) (A' l (↑g') j) ↑α) ↑d
  rw [← n4_T]
  --> ⊢ n4 ((mask fun p => (cl p.1, cl p.2) = (g, g')) ((mask fun x => cl x = d) ((cm α) (Peps.pair B A))ᵀ)ᵀ)ᵀ ≤ rss 3 2 (fun i j => ∑ l ∈ range 4, jm (B' l (↑g) i) (A' l (↑g') j) ↑α) ↑d
  refine le_rss (n4_rss (fun p => (cl p.1, cl p.2)) _) (fun i j => (n4_T _).trans_le <|
    conv_sum (B' · g i) (A' · g' j) α fun l _ => (n4_pair ..).trans (semi_mul (bb_iff.1 h l g i _) (bb_iff.1 k l g' j _))) fun i j => ?_
  --> i j : Fin 3
  --> ⊢ (mask fun x => (cl x.1, cl x.2) = (i, j)) … = if min (min (↑i) 2 + ↑j) 2 = ↑d then (∑ p ∈ dv α, ∑ k, Peps.pair ((bb k g i p.1) B) ((bb k g' j p.2) A))ᵀ else 0
  ext; blocks; simp only [cm_apply]; blocks; /-> i✝ : J × L;  j✝ : I × K  ⊢ (long) -/ grind only

def absorb {R H' : Type} [CommRing R] (B : H' × H → Matrix I J R) (A : H → H → Matrix K L R) (p : H' × H) := pair (fun l => B (p.1, l)) (A · p.2)

def Om (A : H → H → Matrix K L ℝ) (c : ℝ) : Prop :=
  0 ≤ c ∧ ∀ {H' I J : Type} [Fintype H'] [Fintype I] [Fintype J] (B : H' × H → Matrix I J ℝ), nu (absorb B A) ≤ nu B * c

def OmB (A : H → H → Matrix K L Jet) (b : ℕ → F4) : Prop :=
  ∀ r l c d α, Om (fun x y => if lab y = r then bb l c d α (A · y) x else 0) (b r l c d α)

lemma Bd.absorb {H' : Type} [Fintype H'] [Leg H'] {B : H' × H → Matrix I J Jet} {A : H → H → Matrix K L Jet} {A'} (h : B ≺ B') (k : OmB A A') :
    absorb B A ≺ jabsorb B' A' := bb_iff.2 fun r c d α => by
  --> ⊢ nu ((bb r c d α) (Peps.absorb B A)) ≤ jabsorb B' A' ↑r ↑c ↑d ↑α
  refine le_rss (nu_rss (fun p => (cl p.1, cl p.2)) _)
    (g := fun g h s => mask (fun p => (cl p.1, cl p.2) = (g, h) ∧ lab s = r) (mask (cl · = d) (cm α (Peps.absorb B A s))ᵀ)ᵀ)
    (fun g g' => ?_) fun g h => by ext; simp [bb_apply, bm_apply, ite_entry, ite_apply, cl_pair]; /-> g h : Fin 3;  x✝ : H' × H;  i✝ : I × K;  j✝ : J × L  ⊢ (long) -/ grind only
  --> g g' : Fin 3
  --> ⊢ (nu fun s => (mask fun p => (cl p.1, cl p.2) = (g, g') ∧ lab s = r) ((mask fun x => cl x = d) ((cm α) (Peps.absorb B A s))ᵀ)ᵀ) ≤ rss 3 2 (fun i j => ∑ l ∈ range 4, jm (B' l (↑g) i) (A' (↑r) l (↑g') j) ↑α) ↑d
  rw [← nu_T]
  --> ⊢ (nu fun s => (… …)ᵀ) ≤ …
  refine le_rss (nu_rss (fun p => (cl p.1, cl p.2)) _) (fun i j => (nu_T _).trans_le <| conv_sum (B' · g i) (A' r · g' j) α fun l _ =>
    ((k r l g' j _).2 _).trans (mul_le_mul_of_nonneg_right (bb_iff.1 h l g i _) (k ..).1)) fun i j => ?_
  --> i j : Fin 3
  --> ⊢ (fun s => (mask fun x => (cl x.1, cl x.2) = (i, j)) …) = if min (min (↑i) 2 + ↑j) 2 = ↑d then fun s => ((∑ p ∈ dv α, ∑ k, Peps.absorb ((bb k g i p.1) B) fun x y => if lab y = r then (bb k g' j p.2) (fun x => A x y) x else 0) s)ᵀ else 0
  ext; unfold Peps.absorb; blocks; simp only [cm_apply, deg_pair]; blocks; /-> x✝ : H' × H;  i✝ : J × L;  j✝ : I × K  ⊢ (long) -/ grind only

/-- An operator that changes the degree by at most its order in `θ`. -/
structure Shift (P : Matrix I J Jet) (p : F1) : Prop where
  op : ∀ α, Op (cm α P) (p α)
  deg : ∀ α i j, co α (P i j) ≠ 0 → deg i ≤ deg j + α / 7 ∧ deg j ≤ deg i + α / 7 ∧ (deg i + deg j + α / 7) % 2 = 0

lemma Shift.kron [DecidableEq K] (h : Shift X s') : Shift (X ⊗ₖ (1 : Matrix K K Jet)) s' where
  op α := by convert (h.op α).kron (K := K); ext; /-> i✝ : I × K;  j✝ : J × K  ⊢ (cm α) (kroneckerMap (fun x1 x2 => x1 * x2) X 1) i✝ j✝ = kroneckerMap (fun x1 x2 => x1 * x2) ((cm α) X) 1 i✝ j✝ -/ simp [one_apply, apply_ite (co α)]
  deg α i j e := by have := h.deg α i.1 j.1; simp [one_apply, apply_ite (co α)] at e ⊢; /-> this : (co α) (X i.1 j.1) ≠ 0 → Peps.deg i.1 ≤ Peps.deg j.1 + ↑α / 7 ∧ Peps.deg j.1 ≤ Peps.deg i.1 + ↑α / 7 ∧ (Peps.deg i.1 + Peps.deg j.1 + ↑α / 7) % 2 = 0;  e : i.2 = j.2 ∧ ¬(co α) (X i.1 j.1) = 0  ⊢ Peps.deg i.1 + Peps.deg i.2 ≤ Peps.deg j.1 + Peps.deg j.2 + ↑α / 7 ∧ Peps.deg j.1 + Peps.deg j.2 ≤ Peps.deg i.1 + Peps.deg i.2 + ↑α / 7 ∧ (Peps.deg i.1 + Peps.deg i.2 + (Peps.deg j.1 + Peps.deg j.2) + ↑α / 7) % 2 = 0 -/ grind only

lemma Op.block {X : Matrix I J ℝ} {r} (h : Op X r) (P : Prop) [Decidable P] (k : ∀ i j, cl i = c → cl j = d → X i j ≠ 0 → P) {Y : Matrix I J Jet}
    (e : ∀ i j, co α (Y i j) = X i j) : Op (bm c d α Y) (if P then r else 0) := by
  split_ifs with p
  --> p : P  ⊢ Op ((bm c d α) Y) r
  · refine ⟨h.1, fun x => (nv_sub Function.injective_id fun i => ?_).trans ((h.2 fun j => if cl j = d then x j else 0).trans
      (mul_le_mul_of_nonneg_left (nv_sub Function.injective_id fun j => by split_ifs <;> simp) h.1))⟩
    --> x : J → ℝ;  i : I  ⊢ |((bm c d α) Y *ᵥ x) i| ≤ |(X *ᵥ fun j => if cl j = d then x j else 0) (id i)|
    blocks; /-> ⊢ |if cl i = c then ∑ x_1, if cl x_1 = d then (co α) (Y i x_1) * x x_1 else 0 else 0| ≤ |∑ x_1, if cl x_1 = d then X (id i) x_1 * x x_1 else 0| -/ split_ifs <;> simp [e]
  --> p : ¬P  ⊢ Op ((bm c d α) Y) 0
  · simp [show bm c d α Y = 0 by ext; simp [bm_apply]; grind only, Op]

lemma Shift.opB (h : Shift X s') : OpB X (jop s') := fun c d α =>
  (h.op α).block _ (by rintro i j rfl rfl e; have := h.deg α i j e; simp only [cl_val]; omega) fun _ _ => rfl

-- Left out here: 25 repetitive declarations (eqn, eqn, eqn, …, Site).
end Neel.Peps
end
noncomputable section
open Matrix Finset Numerics
namespace Neel.Peps

def toJ : F1 →ₗ[ℝ] Jet := ⟨⟨fun f => jet (f ·), fun _ _ => rfl⟩, fun _ _ => rfl⟩
@[simp] lemma co_toJ (α f) : co α (toJ f) = f α := rfl
@[simp] lemma toJ_jm [N.Jet] (x y) : toJ (jm x y) = toJ x * toJ y := jet_ext (by simp [jm_eq, co_mul])
lemma toJ_mon {k} (h : k < 35) : toJ (jmon k) = mon ⟨k, h⟩ := jet_ext (by simp [jmon, co_mon, Fin.ext_iff])
@[simp] lemma mon_zero : mon 0 = 1 := rfl
@[simp] lemma toJ_one : toJ jone = 1 := jet_ext (by simp [jone, co_one])

def madd (a b : ℕ) := Fin.ofNat 35 (a + b - if a % 7 + b % 7 = 9 then 3 else 0)

lemma mon_mul (β γ) : mon β * mon γ = if code β + code γ = code (madd β γ) then mon (madd β γ) else 0 := jet_ext fun α => by
  --> ⊢ (co α) (mon β * mon γ) = (co α) (if code β + code γ = code (madd ↑β ↑γ) then mon (madd ↑β ↑γ) else 0)
  have k : ∀ a b c : Fin 7, hc a + hc b = hc c → a.1 + b = c ∨ a.1 + b = 9 ∧ c.1 = 6 := by decide +kernel
  have this (h : code β + code γ = code α) : madd β γ = α := by
    simp only [code, Prod.mk_add_mk, Prod.ext_iff] at h
    --> h : ↑β / 7 + ↑γ / 7 = ↑α / 7 ∧ hc (↑β % 7) + hc (↑γ % 7) = hc (↑α % 7)
    have := k (.ofNat 7 β) (.ofNat 7 γ) (.ofNat 7 α) h.2
    --> this : ↑(Fin.ofNat 7 ↑β) + ↑(Fin.ofNat 7 ↑γ) = ↑(Fin.ofNat 7 ↑α) ∨ ↑(Fin.ofNat 7 ↑β) + ↑(Fin.ofNat 7 ↑γ) = 9 ∧ ↑(Fin.ofNat 7 ↑α) = 6
    simp only [Fin.val_ofNat] at this
    --> this : ↑β % 7 + ↑γ % 7 = ↑α % 7 ∨ ↑β % 7 + ↑γ % 7 = 9 ∧ ↑α % 7 = 6
    exact (congr_arg (Fin.ofNat 35) (by split_ifs <;> omega)).trans α.ofNat_val_eq_self
  simp only [co_mon_mul, apply_ite (co α), co_mon, map_zero]; clear k; /-> ⊢ (if code β + code γ = code α then 1 else 0) = if code β + code γ = code (madd ↑β ↑γ) then if α = madd ↑β ↑γ then 1 else 0 else 0 -/ grind only

abbrev τ := mon 14
lemma τ_sq : τ ^ 2 = mon 28 := by simp +decide [sq, mon_mul, madd]
lemma τ_cube : τ ^ 3 = 0 := by simp +decide [pow_succ, mon_mul, madd]

def J7 (x : Fin 7 → ℝ) : Jet := x 0 • 1 + x 1 • mon 1 + x 2 • mon 2 + x 3 • mon 3 + x 4 • mon 4 + x 5 • mon 5 + x 6 • mon 6
def J3 (x y z : Fin 7 → ℝ) := J7 x + τ * J7 y + τ ^ 2 * J7 z
def mul7 {A B C : Type} [Add C] (f : A → B → C) (x : Fin 7 → A) (y : Fin 7 → B) :=
  letI g i j := f (x i) (y j) + f (x j) (y i); ![f (x 0) (y 0), g 0 1, g 0 2, g 0 3 + g 1 2, g 0 4, g 0 5, g 0 6 + g 4 5]
local infixl:70 " ⋆ " => mul7 fun a b : ℝ => a * b

variable {x y z u v w : Fin 7 → ℝ} {r : ℝ}

lemma J7_ops : J7 x * J7 y = J7 (x ⋆ y) ∧ J7 x + J7 y = J7 (x + y) ∧ J7 x - J7 y = J7 (x - y) := by
  and_intros <;> simp +decide [J7, mul7, mul_add, add_mul, mon_mul, madd] <;> module
lemma J7_smul : r • J7 x = J7 (r • x) := by simp [J7, smul_smul]
lemma J3_ops : J3 x y z * J3 u v w = J3 (x ⋆ u) (x ⋆ v + y ⋆ u) (x ⋆ w + y ⋆ v + z ⋆ u) ∧ J3 x y z + J3 u v w = J3 (x + u) (y + v) (z + w) ∧
    J3 x y z - J3 u v w = J3 (x - u) (y - v) (z - w) := by
  simp only [J3, ← J7_ops.1, ← J7_ops.2.1, ← J7_ops.2.2]; have := τ_cube; grobner
lemma J3_smul : r • J3 x y z = J3 (r • x) (r • y) (r • z) := by simp [J3, ← J7_smul]

lemma toJ_j7 (a b c d e f g) : toJ (j7 a b c d e f g) = J7 ![a, b, c, d, e, f, g] := by simp [j7, toJ_mon, J7]
lemma toJ_tau [N.Jet] (a b) : toJ (jtau a b) = toJ a + τ * toJ b := by simp [jtau, toJ_mon]

lemma mul7_lit {X Y Z : Type} [Add Z] (m : X → Y → Z) (a b c d e f g A B C D E F G) : mul7 m ![a, b, c, d, e, f, g] ![A, B, C, D, E, F, G] =
    ![m a A, m a B + m b A, m a C + m c A, m a D + m d A + (m b C + m c B), m a E + m e A, m a F + m f A, m a G + m g A + (m e F + m f E)] := rfl
lemma mul7_zero : x ⋆ 0 = 0 ∧ 0 ⋆ x = 0 := by simp [mul7]
lemma J7_eq : J7 x = J3 x 0 0 := by simp [J3, J7]
lemma J3_gen : 0 = J3 0 0 0 ∧ 1 = J3 ![1, 0, 0, 0, 0, 0, 0] 0 0 ∧ τ = J3 0 ![1, 0, 0, 0, 0, 0, 0] 0 := by simp [J3, J7]
def hf := J7 ![1 / 2, 0, 0, 0, 0, 0, 0]
lemma J7_gen : mon 1 = J7 ![0, 1, 0, 0, 0, 0, 0] ∧ mon 2 = J7 ![0, 0, 1, 0, 0, 0, 0] ∧ mon 4 = J7 ![0, 0, 0, 0, 1, 0, 0] ∧ mon 5 = J7 ![0, 0, 0, 0, 0, 1, 0] := by
  simp [J7]

def coefs : Jet →ₗ[ℝ] F1 := .pi (co <| .ofNat 35 ·)
@[simp] lemma coefs_val (z) (α : Mon) : coefs z α = co α z := congr(co $α.ofNat_val_eq_self z)

lemma coefs_J3 {k} (h : k < 35 ∧ k / 7 % 2 = 0) : coefs (J3 x y z) k = (if k < 7 then x else if k < 21 then y else z) ⟨k % 7, by omega⟩ := by
  obtain ⟨a, b⟩ := h
  --> a : k < 35;  b : k / 7 % 2 = 0
  rw [coefs_val _ ⟨k, a⟩]; simp +decide [J3, J7, τ_sq, mul_add, mon_mul, madd, co_mon, co_one, Fin.ext_iff]; interval_cases k <;> simp at b ⊢

lemma J3_inj : J3 x y z = J3 u v w ↔ x - u = 0 ∧ y - v = 0 ∧ z - w = 0 := by
  simp only [sub_eq_zero]
  --> ⊢ J3 x y z = J3 u v w ↔ x = u ∧ y = v ∧ z = w
  refine ⟨fun h => ?_, by simp +contextual⟩
  --> h : J3 x y z = J3 u v w  ⊢ x = u ∧ y = v ∧ z = w
  have this (k : Fin 3) (m : Fin 7) := (coefs_J3 (by omega)).symm.trans (congr(coefs $h (m + 7 * (2 * k))).trans (coefs_J3 (by omega)))
  --> this : ∀ (k : Fin 3) (m : Fin 7), (if ↑m + 7 * (2 * ↑k) < 7 then x else if ↑m + 7 * (2 * ↑k) < 21 then y else z) ⟨(↑m + 7 * (2 * ↑k)) % 7, ⋯⟩ = (if ↑m + 7 * (2 * ↑k) < 7 then u else if ↑m + 7 * (2 * ↑k) < 21 then v else w) ⟨(↑m + 7 * (2 * ↑k)) % 7, ⋯⟩
  simp only [Nat.add_mul_mod_self_left, Nat.mod_eq_of_lt (Fin.is_lt _)] at this
  --> this : ∀ (k : Fin 3) (m : Fin 7), … ⟨↑m, ⋯⟩ = … ⟨↑m, ⋯⟩
  simpa (disch := omega) [Fin.forall_fin_succ (n := 2), funext_iff, if_neg, if_pos] using this

macro "jets" : tactic => `(tactic| (
  simp only [toJ_j7, toJ_tau, toJ_one, toJ_jm, map_smul, hf, J7_gen, J7_eq, J3_gen, sq, J3_ops, J3_smul, smul_eq_mul, J3_inj, mul7_zero, smul_zero, zero_sub,
    mul7_lit, cons_add_cons, cons_sub_cons, smul_cons, Matrix.smul_empty, empty_add_empty, empty_sub_empty, neg_cons, Matrix.neg_empty,
    mul_zero, zero_mul, add_zero, zero_add, sub_zero, mul_one, one_mul, cons_eq_zero_iff, zero_empty, true_and, and_true] <;> and_intros <;> ring1))

variable {X : Type} [Fintype X] {a b : Fin 7 → X → ℝ}
def V7 (a : Fin 7 → X → ℝ) (σ) := J7 (a · σ)

omit [Fintype X] in
lemma V7_lin : V7 a + V7 b = V7 (a + b) ∧ V7 a - V7 b = V7 (a - b) := ⟨funext fun _ => J7_ops.2.1, funext fun _ => J7_ops.2.2⟩
lemma V7_smul : J7 x • V7 a = V7 (mul7 (· • ·) x a) := funext fun _ => J7_ops.1.trans (congr_arg J7 (by ext i; /-> i : Fin (Nat.succ 0).succ.succ.succ.succ.succ.succ  ⊢ mul7 (fun a b => a * b) x (fun x => a x x✝) i = mul7 (fun x1 x2 => x1 • x2) x a i x✝ -/ fin_cases i <;> rfl))
lemma J7_sum (f : X → Fin 7 → ℝ) : ∑ i, J7 (f i) = J7 fun m => ∑ i, f i m := by simp [J7, sum_add_distrib, sum_smul]
lemma V7_dot : V7 a ⬝ᵥ V7 b = J7 (mul7 dotProduct a b) := by
  simp only [dotProduct, V7, J7_ops, J7_sum]; /-> ⊢ (J7 fun m => ∑ i, mul7 (fun a b => a * b) (fun x => a x i) (fun x => b x i) m) = J7 (mul7 dotProduct a b) -/ simp [J7, mul7, dotProduct, sum_add_distrib]
lemma V7_mv (A : Matrix X X ℝ) : ofRe A *ᵥ V7 a = V7 (A.mulVec ∘ a) := by ext; /-> x✝ : X  ⊢ (ofRe A *ᵥ V7 a) x✝ = V7 (A.mulVec ∘ a) x✝ -/ simp [V7, mulVec, dotProduct, ← Algebra.smul_def, J7_smul, J7_sum]

end Neel.Peps

end
end

section -- Peps.Pepo



/-! The network of bond labels is `exp (-τ K)` to second order, and its matrix elements are the moments of the trial state. -/
noncomputable section
open Matrix Finset Numerics
namespace Neel.Peps

section
variable {A M V : Type} [Ring A] [Algebra Jet A] [CommRing M] [Algebra Jet M] [Fintype V] [DecidableEq V]

lemma two_bonds (Λ : M →ₗ[Jet] A) (k : V → M) (q : V → V → A) (h : ∀ e f, e ≠ f → Λ (k e * k f) = q e f + q f e) (s : Finset V) :
    ∃ y, ∏ e ∈ s, (1 + τ • k e) = 1 + τ • ∑ e ∈ s, k e + τ ^ 2 • y ∧ Λ y = ∑ e ∈ s, ∑ f ∈ s, q e f - ∑ e ∈ s, q e e := by
  induction s using Finset.cons_induction with
  --> ⊢ ∃ y, ∏ e ∈ ∅, (1 + τ • k e) = 1 + τ • ∑ e ∈ ∅, k e + τ ^ 2 • y ∧ Λ y = ∑ e ∈ ∅, ∑ f ∈ ∅, q e f - ∑ e ∈ ∅, q e e
  | empty => exact ⟨0, by simp⟩
  | cons e s m ih =>
    --> e : V;  m : e ∉ s
    --> ih : ∃ y, ∏ e ∈ s, (1 + τ • k e) = 1 + τ • ∑ e ∈ s, k e + τ ^ 2 • y ∧ Λ y = ∑ e ∈ s, ∑ f ∈ s, q e f - ∑ e ∈ s, q e e
    --> ⊢ ∃ y, ∏ e ∈ cons e s m, (1 + τ • k e) = 1 + τ • ∑ e ∈ cons e s m, k e + τ ^ 2 • y ∧ Λ y = ∑ e_1 ∈ cons e s m, ∑ f ∈ cons e s m, q e_1 f - ∑ e ∈ cons e s m, q e e
    obtain ⟨y, a, b⟩ := ih
    --> y : M;  a : ∏ e ∈ s, (1 + τ • k e) = 1 + τ • ∑ e ∈ s, k e + τ ^ 2 • y
    --> b : Λ y = ∑ e ∈ s, ∑ f ∈ s, q e f - ∑ e ∈ s, q e e
    refine ⟨y + k e * ∑ f ∈ s, k f, ?_, ?_⟩
    --> ⊢ ∏ e ∈ cons e s m, (1 + τ • k e) = 1 + τ • ∑ e ∈ cons e s m, k e + τ ^ 2 • (y + k e * ∑ f ∈ s, k f)
    · linear_combination (norm := (simp [m, a, mul_add, add_mul]; module)) τ_cube • (k e * y)
    --> ⊢ Λ (y + k e * ∑ f ∈ s, k f) = ∑ e_1 ∈ cons e s m, ∑ f ∈ cons e s m, q e_1 f - ∑ e ∈ cons e s m, q e e
    · rw [map_add, b, Finset.mul_sum, map_sum, sum_congr rfl fun f (c : f ∈ s) => h e f (ne_of_mem_of_not_mem c m).symm]
      --> ⊢ ∑ e ∈ s, ∑ f ∈ s, q e f - ∑ e ∈ s, q e e + ∑ f ∈ s, (q e f + q f e) = …
      simp only [sum_cons, sum_add_distrib]; /-> ⊢ … + (∑ x ∈ s, q e x + ∑ x ∈ s, q x e) = q e e + ∑ x ∈ s, q x e + (∑ x ∈ s, q e x + ∑ e ∈ s, ∑ f ∈ s, q e f) - (q e e + ∑ e ∈ s, q e e) -/ abel

def ex (x : A) := 1 - τ • x + (τ ^ 2 * hf) • (x * x)
lemma hf_add : hf + hf = 1 := by simp [hf, J7]; /-> ⊢ 2⁻¹ • 1 + 2⁻¹ • 1 = 1 -/ module
lemma ex_add (x y : Jet) : ex (x + y) = ex x * ex y := by have := τ_cube; have := hf_add; simp only [ex, smul_eq_mul]; /-> this✝ : τ ^ 3 = 0;  this : hf + hf = 1  ⊢ 1 - τ * (x + y) + τ ^ 2 * hf * ((x + y) * (x + y)) = (1 - τ * x + τ ^ 2 * hf * (x * x)) * (1 - τ * y + τ ^ 2 * hf * (y * y)) -/ grobner

lemma trotter (N Y Z : A) : ex N * (1 + τ • Y + τ ^ 2 • Z) * ex N = 1 + τ • (Y - N - N) + τ ^ 2 • (Z - N * Y - Y * N + N * N + N * N) := by
  have := τ_cube; have := hf_add
  --> this✝ : τ ^ 3 = 0;  this : hf + hf = 1
  simp only [ex, mul_add, add_mul, mul_sub, sub_mul, smul_mul_assoc, mul_smul_comm, one_mul, mul_one, mul_assoc]; match_scalars <;> grobner

lemma second_order {k t q K T N R S : A} {x o : Jet} (a : τ • k - τ ^ 2 • q = τ • (x • 1 - K + N + N) + τ ^ 2 • (R + (o + o) • S))
    (b : (τ ^ 2 * o) • t = (τ ^ 2 * o) • T) (s : S = N * T - T * N) :
    ex x • (ex N * (1 + τ • k + τ ^ 2 • (hf • (k * k) + o • (t * k - k * t) - q)) * ex N) = 1 - τ • K + τ ^ 2 • (hf • (K * K) - o • (T * K - K * T) + R) := by
  generalize e : x • 1 - K + N + N = Y at a
  --> Y : A;  e : x • 1 - K + N + N = Y;  a : τ • k - τ ^ 2 • q = τ • Y + τ ^ 2 • (R + (o + o) • S)
  have c : τ ^ 2 • k = τ ^ 2 • Y := by linear_combination (norm := module) τ • a + τ_cube • (q + R + (o + o) • S)
  rw [show 1 + τ • k + _ = 1 + τ • Y + τ ^ 2 • (hf • (Y * Y) + o • (T * Y - Y * T) + R + (o + o) • S) by
    linear_combination (norm := (simp only [smul_mul_assoc, mul_smul_comm]; module)) a + hf • (c * k + Y * c) + (b * k - k * b) + o • (T * c - c * T), trotter]
  --> ⊢ ex x • (1 + τ • (Y - N - N) + τ ^ 2 • (hf • (Y * Y) + o • (T * Y - Y * T) + R + (o + o) • S - N * Y - Y * N + N * N + N * N)) = …
  have := τ_cube; have := hf_add
  --> this✝ : τ ^ 3 = 0;  this : hf + hf = 1
  simp only [← e, s, ex, smul_eq_mul, mul_add, add_mul, mul_sub, sub_mul, smul_mul_assoc, mul_smul_comm, one_mul, mul_one]; clear a b c e s; /-> ⊢ (1 - τ * x + τ ^ 2 * hf * (x * x)) • (1 + τ • (x • 1 - K + N + N - N - N) + τ ^ 2 • (hf • (x • (x • 1 - K + N + N) - (x • K - K * K + N * K + N * K) + (x • N - K * N + N * N + N * N) + (x • N - K * N + N * N + N * N)) + o • (x • T - T * K + T * N + T * N - (x • T - K * T + N * T + N * T)) + R + (o + o) • (N * T - T * N) - (x • N - N * K + N * N + N * N) - (x • N - K * N + N * N + N * N) + N * N + N * N)) = … -/ match_scalars <;> grobner

def tp (f : V → Matrix Z2 Z2 Jet) : Matrix (Cfg V) (Cfg V) Jet := of fun σ σ' => ∏ x, f x (σ x) (σ' x)

lemma tp_mul (f g : V → _) : tp (fun x => f x * g x) = tp f * tp g := by ext; /-> i✝ j✝ : Cfg V  ⊢ tp (fun x => f x * g x) i✝ j✝ = (tp f * tp g) i✝ j✝ -/ simp [tp, Matrix.mul_apply, Fintype.prod_sum, prod_mul_distrib]

lemma tp_mix {f g : V → _} (y) (h : ∀ x ≠ y, f x = 1 ∨ g x = 1) {α β : Jet} (e : α + β = 1) :
    tp (fun x => α • (f x * g x) + β • (g x * f x)) = α • (tp f * tp g) + β • (tp g * tp f) := by
  have this (x) (k : x ≠ y) : g x * f x = f x * g x := by obtain e | e := h x k <;> simp [e]
  have k (F : V → _) (h : ∀ x ≠ y, F x = f x * g x) (σ σ') : tp F σ σ' = F y (σ y) (σ' y) * ∏ x ∈ {y}ᶜ, (f x * g x) (σ x) (σ' x) :=
    (Fintype.prod_eq_mul_prod_compl y _).trans (congr_arg _ (prod_congr rfl fun x m => by rw [h x (by simpa using m)]))
  ext; simp only [← tp_mul, Matrix.add_apply, Matrix.smul_apply]
  --> i✝ j✝ : Cfg V
  --> ⊢ tp (fun x => α • (f x * g x) + β • (g x * f x)) i✝ j✝ = α • tp (fun x => f x * g x) i✝ j✝ + β • tp (fun x => g x * f x) i✝ j✝
  rw [k _ (by simp +contextual [this, ← add_smul, e]), k _ this, k _ fun _ _ => rfl]; /-> ⊢ (α • (f y * g y) + β • (g y * f y)) (i✝ y) (j✝ y) * ∏ x ∈ {y}ᶜ, (f x * g x) (i✝ x) (j✝ x) = α • ((f y * g y) (i✝ y) (j✝ y) * ∏ x ∈ {y}ᶜ, (f x * g x) (i✝ x) (j✝ x)) + β • ((g y * f y) (i✝ y) (j✝ y) * ∏ x ∈ {y}ᶜ, (f x * g x) (i✝ x) (j✝ x)) -/ simp [add_mul, mul_assoc]

def sp (p : Z2) : ℝ := p.val
lemma sp_eq (p) : sp p = 1 / 2 - sg p / 2 := by rcases z2_cases p with rfl | rfl <;> norm_num [sp, ZMod.val_one]
def field := J7 ![1, 1 / 4, 1 / 4, 0, 0, 0, 0]
def Uop (u : Jet) := diagonal fun p => (1 + sp p • u) * ex (sp p • field)
def Oz (o : ℝ) := diagonal fun σ : Cfg V => o + ∑ x, sp (σ x)

lemma tp_U {u : Jet} (h : u * u = 0) (o : ℝ) : letI X := (1 + o • u) • tp fun _ : V => Uop u
    (1 + u • ofRe (Oz o)) * ex (field • ofRe (Oz 0)) = X ∧ ex (field • ofRe (Oz 0)) * (1 + u • ofRe (Oz o)) = X := by
  have this (s : Finset V) (f : V → ℝ) : ∏ x ∈ s, (1 + f x • u) = 1 + (∑ x ∈ s, f x) • u := by
    induction s using Finset.cons_induction <;> simp [mul_add, add_mul, add_smul, add_assoc, *]
  have k (s : Finset V) (f : V → ℝ) : ∏ x ∈ s, ex (f x • field) = ex ((∑ x ∈ s, f x) • field) := by
    induction s using Finset.cons_induction; simp [ex]; /-> a✝¹ : V;  h✝ : a✝¹ ∉ s✝;  a✝ : ∏ x ∈ s✝, ex (f x • field) = ex ((∑ x ∈ s✝, f x) • field)  ⊢ ∏ x ∈ cons a✝¹ s✝ h✝, ex (f x • field) = ex ((∑ x ∈ cons a✝¹ s✝ h✝, f x) • field) -/ simp [add_smul, ex_add, *]
  have d (u : Jet) (o) : u • ofRe (Oz o) = diagonal fun σ : Cfg V => (o + ∑ x, sp (σ x)) • u := by
    ext σ σ'; /-> σ σ' : Cfg V  ⊢ (u • ofRe (Oz o)) σ σ' = diagonal (fun σ => (o + ∑ x, sp (σ x)) • u) σ σ' -/ by_cases e : σ = σ' <;> simp [Oz, e, Algebra.smul_def _ u, mul_comm]
  have t (f) : tp (fun _ : V => diagonal f) = diagonal fun σ => ∏ x, f (σ x) := by ext; /-> i✝ j✝ : Cfg V  ⊢ tp (fun x => diagonal f) i✝ j✝ = diagonal (fun σ => ∏ x, f (σ x)) i✝ j✝ -/ simp [tp, diagonal_apply, prod_ite_zero, ← funext_iff]
  --> t : ∀ (f : Z2 → Jet), (tp fun x => diagonal f) = diagonal fun σ => ∏ x, f (σ x)
  have e (f : Cfg V → Jet) : ex (diagonal f) = diagonal (ex <| f ·) := by simp only [ex, ← diagonal_one, ← diagonal_smul, diagonal_mul_diagonal, diagonal_sub, diagonal_add]; /-> ⊢ (diagonal fun i => 1 - (τ • f) i + ((τ ^ 2 * hf) • fun i => f i * f i) i) = diagonal fun x => 1 - τ • f x + (τ ^ 2 * hf) • (f x * f x) -/ rfl
  simp only [d, t, e, Uop, prod_mul_distrib, this, k, ← diagonal_one, ← diagonal_smul, diagonal_add, diagonal_mul_diagonal, mul_comm (ex _), and_self, zero_add]
  --> ⊢ (diagonal fun i => (1 + (o + ∑ x, sp (i x)) • u) * ex ((∑ x, sp (i x)) • field)) = diagonal ((1 + o • u) • fun σ => (1 + (∑ x, sp (σ x)) • u) * ex ((∑ x, sp (σ x)) • field))
  congr 1; ext1; simp only [Pi.smul_apply, smul_eq_mul, ← mul_assoc]; congr 1; simp [mul_add, add_mul, h]; /-> x✝ : Cfg V  ⊢ 1 + (o + ∑ x, sp (x✝ x)) • u = 1 + o • u + (∑ x, sp (x✝ x)) • u -/ module
end

instance : Leg (Fin 4) := ⟨(min ·.1 1), fun i => (i.1 / 2 : ℕ), id⟩
@[simp] lemma leg_four (i : Fin 4) : deg i = min i.1 1 ∧ lab i = i := ⟨rfl, rfl⟩
@[simp] lemma par_four : par (0 : Fin 4) = 0 ∧ par (1 : Fin 4) = 0 ∧ par (2 : Fin 4) = 1 ∧ par (3 : Fin 4) = 1 := by decide

def rg := √(13 / 40)
lemma rg_pos : 0 < rg := by simp [rg]
lemma rg_sq : rg ^ 2 = 13 / 40 := Real.sq_sqrt g0_nonneg
def wt (c : ℕ) : Matrix Z2 Z2 Jet := of fun p q => (16384 / 15625 / rg ^ (p.val + q.val)) • toJ (jfix (wraw c p.val q.val))
def Lop (i : Fin 4) : Matrix Z2 Z2 Jet := of fun p q => if q = p + par i then (rg ^ (i.1 / 2) / 25) • toJ (label i p.val) else 0
def ord (i j : Fin 4) := toJ (lorder i j)

@[simp] lemma Lop_zero : Lop 0 = 1 := by ext; /-> i✝ j✝ : Z2  ⊢ Lop 0 i✝ j✝ = 1 i✝ j✝ -/ simp [Lop, label, one_apply, eq_comm]
lemma ord_eq (i j) : ord i j = hf + (lturn i - lturn j) • (mon 4 + mon 5) := by simp [ord, lorder, toJ_j7, hf, J7, add_assoc]
lemma ord_add (i j) : ord i j + ord j i = 1 := by simp [ord_eq, hf, J7]; /-> ⊢ 2⁻¹ • 1 + ((lturn ↑i - lturn ↑j) • mon 4 + (lturn ↑i - lturn ↑j) • mon 5) + (2⁻¹ • 1 + ((lturn ↑j - lturn ↑i) • mon 4 + (lturn ↑j - lturn ↑i) • mon 5)) = 1 -/ module
@[simp] lemma lcode_zero : lcode 0 = 0 := lcode.eqn 0

variable [N.Jet] [F : N.Site] {L : ℕ} [NeZero L] {p : Z2 × Z2}

lemma toJ_exp (x) : toJ (jexp x) = ex (toJ x) := by simp [jexp, toJ_tau, ex, hf, J7]; simp only [Algebra.smul_def]; /-> ⊢ 1 + τ * (-toJ x + (algebraMap ℝ Jet) 2⁻¹ * (τ * (toJ x * toJ x))) = 1 - τ * toJ x + (algebraMap ℝ Jet) 2⁻¹ * (τ ^ 2 * (toJ x * toJ x)) -/ ring
lemma toJ_outer (x y) : toJ (louter x y) = (1 + x • mon 4) * (1 + y • mon 5) := by rw [louter]; /-> ⊢ toJ (j7 1 0 0 0 x y (x * y)) = (1 + x • mon 4) * (1 + y • mon 5) -/ jets

lemma wt_pair (i j : Fin 4) : wt (lcode i + lcode j) = Uop (mon 4) * (ord i j • (Lop i * Lop j) + ord j i • (Lop j * Lop i)) * Uop (mon 5) := by
  ext p q
  --> p q : Z2  ⊢ wt (lcode ↑i + lcode ↑j) p q = (… * Uop (mon 5)) p q
  have c : ∀ (i j : Fin 4) (p q : Z2), (q = p + par i + par j ↔ (p.val + q.val + i / 2 + j / 2) % 2 = 0) ∧ (p + par i).val = (p.val + i / 2) % 2 := by decide +kernel
  have k (i j : Fin 4) : (ord i j • (Lop i * Lop j)) p q = if q = p + par i + par j then (rg ^ (i.1 / 2) * rg ^ (j.1 / 2) / 625) • toJ (lboth i j p.val) else 0 := by
    simp only [Matrix.smul_apply, Matrix.mul_apply, Lop, of_apply, ite_mul, zero_mul, sum_ite_eq', (c i j p q).2, show lboth i j p.val = lpair i j p.val from funext (lboth.eqn _ _ _)]
    --> ⊢ (ord i j • if p + par i ∈ univ then (rg ^ (↑i / 2) / 25) • toJ (label (↑i) (ZMod.val p)) * if q = p + par i + par j then (rg ^ (↑j / 2) / 25) • toJ (label (↑j) ((ZMod.val p + ↑i / 2) % 2)) else 0 else 0) = if q = p + par i + par j then … • toJ (lpair (↑i) (↑j) (ZMod.val p)) else 0
    split_ifs <;> simp only [mem_univ, not_true_eq_false] at * <;> simp [lpair, ord]; /-> h✝¹ : q = p + par i + par j;  h✝ : True  ⊢ (rg ^ (↑j / 2) / 25) • (rg ^ (↑i / 2) / 25) • (toJ (lorder ↑i ↑j) * (toJ (label (↑i) (ZMod.val p)) * …)) = … • (toJ (lorder ↑i ↑j) * (toJ (label (↑i) (ZMod.val p)) * toJ (label (↑j) ((ZMod.val p + ↑i / 2) % 2)))) -/ module
  have u : toJ (lsite (sp p) (sp q)) = (1 + sp p • mon 4) * ex (sp p • field) * ((1 + sp q • mon 5) * ex (sp q • field)) := by
    rw [lsite, toJ_jm, toJ_outer, mul_mul_mul_comm _ (ex _), ← ex_add, ← add_smul, ex, field]; congr 1; /-> ⊢ toJ (jtau jone ((sp p + sp q) • jtau (j7 (-1) (-1 / 4) (-1 / 4) 0 0 0 0) ((sp p + sp q) • j7 (1 / 2) (1 / 4) (1 / 4) (1 / 16) 0 0 0))) = 1 - τ • (sp p + sp q) • J7 ![1, 1 / 4, 1 / 4, 0, 0, 0, 0] + (τ ^ 2 * hf) • ((sp p + sp q) • J7 ![1, 1 / 4, 1 / 4, 0, 0, 0, 0] * (sp p + sp q) • J7 ![1, 1 / 4, 1 / 4, 0, 0, 0, 0]) -/ jets
  have e := F.pairs i i.2 j j.2 _ p.val_lt _ q.val_lt
  --> e : ∀ a < 35, ↑(40 ^ ((ZMod.val p + ZMod.val q + ↑i / 2 + ↑j / 2) / 2)) * fixed (wraw (lcode ↑i + lcode ↑j) (ZMod.val p) (ZMod.val q) a) = ↑((ZMod.val p + ZMod.val q + ↑i / 2 + ↑j / 2 + 1) % 2 * 13 ^ ((ZMod.val p + ZMod.val q + ↑i / 2 + ↑j / 2) / 2) * 25) / 16384 * jm (lsite ↑(ZMod.val p) ↑(ZMod.val q)) (lboth (↑i) (↑j) (ZMod.val p) + lboth (↑j) (↑i) (ZMod.val p)) a
  simp only [Uop, mul_diagonal, diagonal_mul, Matrix.add_apply, k, (c ..).1, add_right_comm _ (j.1 / 2), wt, of_apply]
  generalize hn : p.val + q.val + i / 2 + j / 2 = n at e
  --> n : ℕ;  hn : ZMod.val p + ZMod.val q + ↑i / 2 + ↑j / 2 = n
  --> e : ∀ a < 35, ↑(40 ^ (n / 2)) * … = ↑((n + 1) % 2 * 13 ^ (n / 2) * 25) / 16384 * …
  --> ⊢ (16384 / 15625 / rg ^ (ZMod.val p + ZMod.val q)) • toJ (jfix (wraw (lcode ↑i + lcode ↑j) (ZMod.val p) (ZMod.val q))) = (1 + sp p • mon 4) * ex (sp p • field) * ((if n % 2 = 0 then (rg ^ (↑i / 2) * rg ^ (↑j / 2) / 625) • toJ (lboth (↑i) (↑j) (ZMod.val p)) else 0) + if n % 2 = 0 then (rg ^ (↑j / 2) * rg ^ (↑i / 2) / 625) • toJ (lboth (↑j) (↑i) (ZMod.val p)) else 0) * ((1 + sp q • mon 5) * ex (sp q • field))
  replace e : toJ (jfix (wraw (lcode i + lcode j) p.val q.val)) =
      (↑((n + 1) % 2) * (rg ^ 2) ^ (n / 2) * 25 / 16384) • toJ (jm (lsite (sp p) (sp q)) (lboth i j p.val + lboth j i p.val)) := jet_ext fun α => by
    --> α : Mon
    --> ⊢ (co α) (toJ …) = (co α) ((↑((n + 1) % 2) * (rg ^ 2) ^ (n / 2) * 25 / 16384) • toJ (jm (lsite (sp p) (sp q)) (lboth (↑i) (↑j) (ZMod.val p) + lboth (↑j) (↑i) (ZMod.val p))))
    have := e α α.2
    --> this : ↑(40 ^ (n / 2)) * fixed (wraw (lcode ↑i + lcode ↑j) (ZMod.val p) (ZMod.val q) ↑α) = ↑((n + 1) % 2 * 13 ^ (n / 2) * 25) / 16384 * jm (lsite ↑(ZMod.val p) ↑(ZMod.val q)) (lboth (↑i) (↑j) (ZMod.val p) + lboth (↑j) (↑i) (ZMod.val p)) ↑α
    push_cast [map_smul, co_toJ, rg_sq, div_pow, jfix, sp, smul_eq_mul] at this ⊢; field_simp; /-> this : 40 ^ (n / 2) * … = ↑((n + 1) % 2) * 13 ^ (n / 2) * 25 / 16384 * …  ⊢ fixed (wraw (lcode ↑i + lcode ↑j) (ZMod.val p) (ZMod.val q) ↑α) * 40 ^ (n / 2) * 16384 = ↑((n + 1) % 2) * 13 ^ (n / 2) * 25 * jm (lsite ↑(ZMod.val p) ↑(ZMod.val q)) … ↑α -/ linarith only [this]
  rw [e, toJ_jm, u, map_add, ← pow_mul]
  split_ifs with z
  --> z : n % 2 = 0
  --> ⊢ … • (↑((n + 1) % 2) * rg ^ (2 * (n / 2)) * 25 / 16384) • (… * … * (toJ (lboth (↑i) (↑j) (ZMod.val p)) + toJ (lboth (↑j) (↑i) (ZMod.val p)))) = (1 + sp p • mon 4) * ex (sp p • field) * ((rg ^ (↑i / 2) * rg ^ (↑j / 2) / 625) • toJ (lboth (↑i) (↑j) (ZMod.val p)) + (rg ^ (↑j / 2) * rg ^ (↑i / 2) / 625) • toJ (lboth (↑j) (↑i) (ZMod.val p))) * ((1 + sp q • mon 5) * ex (sp q • field))
  · rw [show (n + 1) % 2 = 1 by omega, show 2 * (n / 2) = n by omega, ← hn, mul_comm (rg ^ (j.1 / 2)), ← smul_add, smul_smul, mul_smul_comm, smul_mul_assoc, mul_right_comm (_ * ex _)]
    --> ⊢ (16384 / 15625 / rg ^ (ZMod.val p + ZMod.val q) * (↑1 * rg ^ (ZMod.val p + ZMod.val q + ↑i / 2 + ↑j / 2) * 25 / 16384)) • (… * … * …) = (rg ^ (↑i / 2) * rg ^ (↑j / 2) / 625) • ((1 + sp p • mon 4) * ex (sp p • field) * (toJ (lboth (↑i) (↑j) (ZMod.val p)) + toJ (lboth (↑j) (↑i) (ZMod.val p))) * ((1 + sp q • mon 5) * ex (sp q • field)))
    have := rg_pos; congr 1; field_simp; /-> this : 0 < rg  ⊢ … * 625 = 15625 * rg ^ (ZMod.val p + ZMod.val q) * rg ^ (↑i / 2) * rg ^ (↑j / 2) -/ ring
  --> z : ¬n % 2 = 0
  --> ⊢ … • (↑((n + 1) % 2) * rg ^ (2 * (n / 2)) * 25 / 16384) • (… * … * (toJ (lboth (↑i) (↑j) (ZMod.val p)) + toJ (lboth (↑j) (↑i) (ZMod.val p)))) = (1 + sp p • mon 4) * ex (sp p • field) * (0 + 0) * ((1 + sp q • mon 5) * ex (sp q • field))
  · simp [show (n + 1) % 2 = 0 by omega]

abbrev Mat (L : ℕ) := Matrix (Cfg (Site L L)) (Cfg (Site L L)) Jet

def bop (p : Z2 × Z2) (e : Bond L L) (f : Z2) : (Z2 → Z2 → Jet) →ₗ[Jet] Mat L :=
  ⟨⟨fun x => of fun σ σ' => if σ' = σ + f • ends e then sg (seam p.1 p.2 e * f) • x (σ (src e)) (σ (tgt e)) else 0, fun _ _ => by ext; /-> i✝ j✝ : Cfg (Site L L)  ⊢ of (fun σ σ' => if σ' = σ + f • ends e then sg (seam p.1 p.2 e * f) • (x✝¹ + x✝) (σ (src e)) (σ (tgt e)) else 0) i✝ j✝ = ((of fun σ σ' => if σ' = σ + f • ends e then sg (seam p.1 p.2 e * f) • x✝¹ (σ (src e)) (σ (tgt e)) else 0) + of fun σ σ' => if σ' = σ + f • ends e then sg (seam p.1 p.2 e * f) • x✝ (σ (src e)) (σ (tgt e)) else 0) i✝ j✝ -/ simp [ite_add_ite]⟩,
    fun _ _ => by ext; /-> i✝ j✝ : Cfg (Site L L)  ⊢ { toFun := fun x => of fun σ σ' => if σ' = σ + f • ends e then sg (seam p.1 p.2 e * f) • x (σ (src e)) (σ (tgt e)) else 0, map_add' := ⋯ }.toFun (x✝¹ • x✝) i✝ j✝ = ((RingHom.id Jet) x✝¹ • { toFun := fun x => of fun σ σ' => if σ' = σ + f • ends e then sg (seam p.1 p.2 e * f) • x (σ (src e)) (σ (tgt e)) else 0, map_add' := ⋯ }.toFun x✝) i✝ j✝ -/ simp⟩
lemma bop_apply (e : Bond L L) (f x σ σ') : bop p e f x σ σ' = if σ' = σ + f • ends e then sg (seam p.1 p.2 e * f) • x (σ (src e)) (σ (tgt e)) else 0 := rfl

variable (L) in
def SB (p : Z2 × Z2) : (Z2 → Z2 → Z2 → Jet) →ₗ[Jet] Mat L := ∑ e, ∑ f, bop p e f ∘ₗ .proj f
lemma SB_single (f x) : ∑ e, bop p e f x = SB L p (Pi.single f x) := by simp [SB, Pi.single_apply, apply_ite (bop ..)]

def place (e : Bond L L) (i : Fin 4) (x) := if x = src e ∨ x = tgt e then i else 0
def kl (i : Fin 4) (p q : Z2) := ((13 / 40 : ℝ) ^ (i.1 / 2) / 625) • (toJ (label i p.val) * toJ (label i q.val))
def lb : Fin 3 → Fin 4 := ![1, 2, 3]
def kloc (i : Fin 3) : Z2 → Z2 → Z2 → Jet := Pi.single (par (lb i)) (kl (lb i))
def qloc (i j : Fin 4) : Z2 → Z2 → Z2 → Jet := Pi.single (par i + par j) fun p q => kl i p q * kl j (p + par i) (q + par i)
def rl (y : Z2 → Z2 → Z2 → ℝ) (f p q) := y f p q • (1 : Jet)
def hloc (e : ℝ) (f p q : Z2) := (if f = 0 then e else 0) - if p + q = 0 then if f = 0 then 1 / 2 else g0 else 0
def oloc (o : ℝ) (f p q : Z2) := if f = 0 then o + (sp p + sp q) / 4 else 0
def adj (y : Z2 → Z2 → Z2 → ℝ) (f p q) := (sp p - sp (p + f) + (sp q - sp (q + f))) * y f p q

lemma bond_identity (e o : ℝ) : letI T := (hf * hf) • rl (adj (hloc e))
    τ • ∑ i, kloc i - τ ^ 2 • ∑ i : Fin 3, ∑ j : Fin 3, ord (lb i) (lb j) • qloc (lb i) (lb j) = τ • (Pi.single 0 (fun _ _ => toJ (lshift e o)) -
      (rl (hloc e) + (hf * (mon 1 + mon 2)) • rl (oloc o) + (hf * mon 4 * mon 5) • rl (adj (adj (hloc e)))) + field • rl (oloc 0) + field • rl (oloc 0)) +
      τ ^ 2 • ((mon 1 - mon 2) • T + (mon 4 + mon 5 + (mon 4 + mon 5)) • (field * hf * hf) • rl (adj (adj (hloc e)))) ∧
    (τ ^ 2 * (mon 4 + mon 5)) • ∑ i : Fin 3, lturn (lb i) • kloc i = (τ ^ 2 * (mon 4 + mon 5)) • T := by
  have this (P : Z2 → Prop) : (∀ x, P x) ↔ P 0 ∧ P 1 := Fin.forall_fin_two
  simp only [funext_iff, Fin.sum_univ_three, lb, Matrix.cons_val, kloc, qloc, par_four, z2_add_self, zero_add, add_zero, Pi.add_apply, Pi.sub_apply, Pi.smul_apply, rl]
  simp only [this, Pi.single_apply, one_ne_zero, zero_ne_one, ↓reduceIte, Pi.zero_apply, kl, label, ite1_eq, ord, lorder, lturn.eqn, adj, hloc, oloc, sp, field,
    Fin.coe_ofNat_eq_mod, Nat.reduceMod, Nat.reduceEqDiff, z2_add_self, zero_add, add_zero, ZMod.val_zero, ZMod.val_one, Nat.cast_zero, zero_smul, map_zero, zero_mul, mul_zero, smul_zero]
  norm_num only [if_true, if_false, zero_smul, smul_zero, zero_mul, ldiag, lflip, lshift, g0]
  jets

def pepo (L) [NeZero L] (p : Z2 × Z2) : Mat L := of fun σ σ' => net p fun x (c : _ → Fin 4) => (∏ k, mon 7 ^ deg (c k)) * wt (∑ k, lcode (c k)) (σ x) (σ' x)

section
variable (h : (2 : ZMod L) ≠ 0)
include h

lemma ends_ne (e : Bond L L) : src e ≠ tgt e := by
  obtain e | e := e <;> simp [src, tgt, Prod.ext_iff] <;> exact fun e => h (by linear_combination 2 * e)

lemma one_common {e f : Bond L L} (k : e ≠ f) (i j) : ∃ y, ∀ x ≠ y, place e i x = 0 ∨ place f j x = 0 := by
  have : ¬(src e = src f ∧ tgt e = tgt f ∨ src e = tgt f ∧ tgt e = src f) := by
    obtain e | e := e <;> obtain f | f := f <;> simp only [src, tgt, Sum.elim, id] <;> rintro (⟨rfl, c⟩ | ⟨rfl, c⟩) <;> try exact k rfl
    --> f : Site L L;  k : Sum.inl (f.1 - 1, f.2) ≠ Sum.inl f
    --> c : ((f.1 - 1, f.2).1 - 1, (f.1 - 1, f.2).2) = f  ⊢ False
    all_goals apply h; have a := congr($(c).1); have b := congr($(c).2); dsimp only at a b; first | linear_combination -2 * a | linear_combination 2 * a | linear_combination -a - b
  have := ends_ne h e
  --> this : src e ≠ tgt e
  exact ⟨if src e = src f ∨ src e = tgt f then src e else tgt e, by simp only [place]; /-> ⊢ ∀ (x : Site L L), (x ≠ if src e = src f ∨ src e = tgt f then src e else tgt e) → (if x = src e ∨ x = tgt e then i else 0) = 0 ∨ (if x = src f ∨ x = tgt f then j else 0) = 0 -/ grind only⟩

lemma bop_mul (e : Bond L L) (f g x y) : bop p e f x * bop p e g y = bop p e (f + g) fun p q => x p q * y (p + f) (q + f) := by
  ext; simp only [Matrix.mul_apply, bop_apply, ite_mul, zero_mul, sum_ite_eq']
  --> i✝ j✝ : Cfg (Site L L)
  --> ⊢ (if i✝ + f • ends e ∈ univ then sg (seam p.1 p.2 e * f) • x (i✝ (src e)) (i✝ (tgt e)) * if j✝ = i✝ + f • ends e + g • ends e then sg (seam p.1 p.2 e * g) • y ((i✝ + f • ends e) (src e)) ((i✝ + f • ends e) (tgt e)) else 0 else 0) = if j✝ = i✝ + (f + g) • ends e then sg (seam p.1 p.2 e * (f + g)) • (x (i✝ (src e)) (i✝ (tgt e)) * y (i✝ (src e) + f) (i✝ (tgt e) + f)) else 0
  simp [add_smul, add_assoc, mul_add, sg_add, show ends e (src e) = 1 ∧ ends e (tgt e) = 1 by simp [ends, ends_ne h], smul_smul, mul_comm (sg (_ * f))]

lemma bop_label (e : Bond L L) (i) : bop p e (par i) (kl i) = sg (seam p.1 p.2 e * par i) • tp fun x => Lop (place e i x) := by
  have this (x) : par (place e i x) = par i * ends e x := by
    have := ends_ne h e; simp only [place, apply_ite par, par_four, ends, Pi.add_apply, Pi.single_apply]; /-> this : src e ≠ tgt e  ⊢ (if x = src e ∨ x = tgt e then par i else 0) = par i * ((if x = src e then 1 else 0) + if x = tgt e then 1 else 0) -/ grind only
  ext σ σ'; simp [bop_apply, tp, Lop, prod_ite_zero, this, funext_iff]
  --> σ σ' : Cfg (Site L L)
  --> ⊢ (if ∀ (a b : ZMod L), σ' (a, b) = σ (a, b) + par i * ends e (a, b) then sg (seam p.1 p.2 e * par i) • kl i (σ (src e)) (σ (tgt e)) else 0) = if ∀ (a b : ZMod L), σ' (a, b) = σ (a, b) + par i * ends e (a, b) then sg (seam p.1 p.2 e * par i) • ∏ i_1, (rg ^ (↑(place e i i_1) / 2) / 25) • toJ (label (↑(place e i i_1)) (ZMod.val (σ i_1))) else 0
  rw [Fintype.prod_eq_mul _ _ (ends_ne h e) fun x e => by rw [place, if_neg (not_or.2 e)]; /-> this : ∀ (x : Site L L), par (place e✝ i x) = par i * ends e✝ x;  x : Site L L;  e : x ≠ src e✝ ∧ x ≠ tgt e✝  ⊢ (rg ^ (↑0 / 2) / 25) • toJ (label (↑0) (ZMod.val (σ x))) = 1 -/ simp [label]]
  --> ⊢ … = if … then sg (seam p.1 p.2 e * par i) • ((rg ^ (↑(place e i (src e)) / 2) / 25) • toJ (label (↑(place e i (src e))) (ZMod.val (σ (src e)))) * (rg ^ (↑(place e i (tgt e)) / 2) / 25) • toJ (label (↑(place e i (tgt e))) (ZMod.val (σ (tgt e))))) else 0
  simp [place, kl, ← rg_sq]; congr 1; /-> ⊢ sg (seam p.1 p.2 e * par i) • ((rg ^ 2) ^ (↑i / 2) / 625) • (toJ (label (↑i) (ZMod.val (σ (src e)))) * toJ (label (↑i) (ZMod.val (σ (tgt e))))) = sg (seam p.1 p.2 e * par i) • (rg ^ (↑i / 2) / 25) • (rg ^ (↑i / 2) / 25) • (toJ (label (↑i) (ZMod.val (σ (src e)))) * toJ (label (↑i) (ZMod.val (σ (tgt e))))) -/ module

lemma pepo_eq : pepo L p = tp (fun _ => Uop (mon 4)) * (1 + τ • SB L p (∑ i, kloc i) +
    τ ^ 2 • ∑ i : Fin 3, ∑ j : Fin 3, ord (lb i) (lb j) • (SB L p (kloc i) * SB L p (kloc j) - SB L p (qloc (lb i) (lb j)))) * tp fun _ => Uop (mon 5) := by
  obtain ⟨Λ, hΛ⟩ : ∃ Λ : AddMonoidAlgebra Jet (Site L L → ℕ) →ₗ[Jet] Mat L, ∀ c r, Λ (.single c r) = r • tp (wt <| c ·) :=
    ⟨Finsupp.linearCombination Jet (fun c : _ → ℕ => tp (wt <| c ·)) ∘ₗ (AddMonoidAlgebra.coeffLinearEquiv Jet).1, by simp⟩
  let k (e i) : AddMonoidAlgebra Jet (Site L L → ℕ) := .single (lcode <| place e i ·) (sg (seam p.1 p.2 e * par i) • 1)
  have w (i : Fin 4) : wt (lcode i) = Uop (mon 4) * Lop i * Uop (mon 5) := by simpa [← add_smul, ord_add] using wt_pair i 0
  obtain ⟨y, a, b⟩ := two_bonds Λ (∑ i : Fin 3, k · (lb i)) (fun e f => ∑ i : Fin 3, ∑ j : Fin 3, tp (fun _ => Uop (mon 4)) *
      ord (lb i) (lb j) • (bop p e (par (lb i)) (kl (lb i)) * bop p f (par (lb j)) (kl (lb j))) * tp fun _ => Uop (mon 5)) (fun e f c => by
    --> e f : Bond L L;  c : e ≠ f
    --> ⊢ Λ ((∑ i, k e (lb i)) * ∑ i, k f (lb i)) = (∑ i, ∑ j, (tp fun x => Uop (mon 4)) * ord (lb i) (lb j) • ((bop p e (par (lb i))) (kl (lb i)) * (bop p f (par (lb j))) (kl (lb j))) * tp fun x => Uop (mon 5)) + ∑ i, ∑ j, (tp fun x => Uop (mon 4)) * ord (lb i) (lb j) • ((bop p f (par (lb i))) (kl (lb i)) * (bop p e (par (lb j))) (kl (lb j))) * tp fun x => Uop (mon 5)
    conv_rhs => rhs; rw [sum_comm]
    --> ⊢ … = … + ∑ y, ∑ x, (tp fun x => Uop (mon 4)) * ord (lb x) (lb y) • ((bop p f (par (lb x))) (kl (lb x)) * (bop p e (par (lb y))) (kl (lb y))) * tp fun x => Uop (mon 5)
    simp only [sum_mul_sum, map_sum, ← sum_add_distrib]
    --> ⊢ ∑ x, ∑ x_1, Λ (k e (lb x) * k f (lb x_1)) = ∑ x, ∑ x_1, (((tp fun x => Uop (mon 4)) * ord (lb x) (lb x_1) • ((bop p e (par (lb x))) (kl (lb x)) * (bop p f (par (lb x_1))) (kl (lb x_1))) * tp fun x => Uop (mon 5)) + (tp fun x => Uop (mon 4)) * ord (lb x_1) (lb x) • ((bop p f (par (lb x_1))) (kl (lb x_1)) * (bop p e (par (lb x))) (kl (lb x))) * tp fun x => Uop (mon 5))
    refine sum_congr rfl fun i _ => sum_congr rfl fun j _ => ?_
    --> i : Fin 3;  x✝¹ : i ∈ univ;  j : Fin 3;  x✝ : j ∈ univ
    --> ⊢ Λ (k e (lb i) * k f (lb j)) = ((tp fun x => Uop (mon 4)) * ord (lb i) (lb j) • ((bop p e (par (lb i))) (kl (lb i)) * (bop p f (par (lb j))) (kl (lb j))) * tp fun x => Uop (mon 5)) + (tp fun x => Uop (mon 4)) * ord (lb j) (lb i) • ((bop p f (par (lb j))) (kl (lb j)) * (bop p e (par (lb i))) (kl (lb i))) * tp fun x => Uop (mon 5)
    obtain ⟨y, c⟩ := one_common h c (lb i) (lb j)
    --> y : Site L L;  c : ∀ (x : Site L L), x ≠ y → place e (lb i) x = 0 ∨ place f (lb j) x = 0
    have this (i j x) : wt (lcode (place e i x) + lcode (place f j x)) =
        Uop (mon 4) * (ord i j • (Lop (place e i x) * Lop (place f j x)) + ord j i • (Lop (place f j x) * Lop (place e i x))) * Uop (mon 5) := by
      rw [wt_pair, place, place]; split_ifs <;> simp only [Lop_zero, mul_one, one_mul, ← add_smul, ord_add]
    simp only [k, AddMonoidAlgebra.single_mul_single, hΛ, Pi.add_apply, this, tp_mul, bop_label h]
    rw [tp_mix y (fun x m => by obtain c | c := c x m <;> simp [c]) (ord_add ..)]; simp [mul_add, add_mul]; module) univ
  --> y : AddMonoidAlgebra Jet (Site L L → ℕ)
  --> a : ∏ e, (1 + τ • ∑ i, k e (lb i)) = 1 + τ • ∑ e, ∑ i, k e (lb i) + τ ^ 2 • y
  --> b : Λ y = (∑ e, ∑ f, ∑ i, ∑ j, (tp fun x => Uop (mon 4)) * ord (lb i) (lb j) • ((bop p e (par (lb i))) (kl (lb i)) * (bop p f (par (lb j))) (kl (lb j))) * tp fun x => Uop (mon 5)) - ∑ e, ∑ i, ∑ j, (tp fun x => Uop (mon 4)) * ord (lb i) (lb j) • ((bop p e (par (lb i))) (kl (lb i)) * (bop p e (par (lb j))) (kl (lb j))) * tp fun x => Uop (mon 5)
  trans Λ (∏ e, ∑ i, τ ^ deg i • k e i)
  --> ⊢ pepo L p = Λ (∏ e, ∑ i, τ ^ deg i • k e i)
  · ext σ σ'
    --> σ σ' : Cfg (Site L L)  ⊢ pepo L p σ σ' = Λ (∏ e, ∑ i, τ ^ deg i • k e i) σ σ'
    simp only [Fintype.prod_sum, map_sum, Matrix.sum_apply, k, AddMonoidAlgebra.smul_single, AddMonoidAlgebra.prod_single, hΛ]
    --> ⊢ pepo L p σ σ' = ∑ c, ((∏ i, τ ^ deg (c i) • sg (seam p.1 p.2 i * par (c i)) • 1) • tp fun x => wt ((∑ i, fun x => lcode ↑(place i (c i) x)) x)) σ σ'
    refine sum_congr rfl fun c _ => ?_
    --> c : Bond L L → Fin 4;  x✝ : c ∈ univ
    --> ⊢ (sg (∑ e, seam p.1 p.2 e * par (c e)) • ∏ x, (fun x c => (∏ k, mon 7 ^ deg (c k)) * wt (∑ k, lcode ↑(c k)) (σ x) (σ' x)) x fun k => c (leg x k)) = …
    have this (x) : ∑ k, lcode (c (leg x k)) = ∑ e, lcode (place e (c e) x) := by
      convert sum_leg fun y e => if x = y then lcode (c e) else 0 using 2 with e; /-> ⊢ ∑ k, lcode ↑(c (leg x k)) = ∑ x_1, ∑ k, if x = x_1 then lcode ↑(c (leg x_1 k)) else 0 -/ simp
      --> e : Bond L L;  a✝ : e ∈ univ
      --> ⊢ lcode ↑(place e (c e) x) = (if x = src e then lcode ↑(c e) else 0) + if x = tgt e then lcode ↑(c e) else 0
      have := ends_ne h e; simp only [place]; /-> this : src e ≠ tgt e  ⊢ lcode ↑(if x = src e ∨ x = tgt e then c e else 0) = … -/ split_ifs <;> simp_all
    simp only [prod_mul_distrib, prod_leg fun _ e => mon 7 ^ deg (c e), ← mul_pow, show mon 7 * mon 7 = τ by simp +decide [mon_mul, madd], this]
    --> ⊢ … • ((∏ x, τ ^ deg (c x)) * ∏ x, wt (∑ e, lcode ↑(place e (c e) x)) (σ x) (σ' x)) = …
    simp [tp, sg_sum, prod_smul, -Fintype.sum_sum_type, -Fintype.prod_sum_type]
  --> ⊢ Λ (∏ e, ∑ i, τ ^ deg i • k e i) = …
  replace a := Eq.trans (prod_congr rfl (f := fun e => ∑ i, τ ^ deg i • k e i) (by simp [Fin.sum_univ_succ (n := 3), Fin.sum_univ_three, lb, k, place]; rfl)) a
  --> a : ∏ e, ∑ i, τ ^ deg i • k e i = 1 + τ • ∑ e, ∑ i, k e (lb i) + τ ^ 2 • y
  have w0 := w 0; simp only [Fin.val_zero, lcode_zero, Lop_zero, mul_one] at w0
  --> w0 : wt 0 = Uop (mon 4) * Uop (mon 5)
  rw [a, map_add, map_add, map_smul, map_smul, b]
  --> ⊢ Λ 1 + τ • Λ (∑ e, ∑ i, k e (lb i)) + τ ^ 2 • ((∑ e, ∑ f, ∑ i, ∑ j, (tp fun x => Uop (mon 4)) * ord (lb i) (lb j) • ((bop p e (par (lb i))) (kl (lb i)) * (bop p f (par (lb j))) (kl (lb j))) * tp fun x => Uop (mon 5)) - ∑ e, ∑ i, ∑ j, (tp fun x => Uop (mon 4)) * ord (lb i) (lb j) • ((bop p e (par (lb i))) (kl (lb i)) * (bop p e (par (lb j))) (kl (lb j))) * tp fun x => Uop (mon 5)) = …
  simp only [bop_mul h, sum_comm (t := (univ : Finset (Fin 3))) (γ := Bond L L), ← Finset.sum_mul, ← Finset.mul_sum, ← smul_sum, SB_single, ← kloc.eq_1, ← qloc.eq_1,
    smul_sub, sum_sub_distrib, mul_add, add_mul, mul_sub, sub_mul, mul_smul_comm (τ ^ 2), smul_mul_assoc (τ ^ 2), add_left_inj]
  --> ⊢ Λ 1 + τ • Λ (∑ y, ∑ x, k x (lb y)) = ((tp fun x => Uop (mon 4)) * 1 * tp fun x => Uop (mon 5)) + (tp fun x => Uop (mon 4)) * τ • (SB L p) (∑ i, kloc i) * tp fun x => Uop (mon 5)
  simp [AddMonoidAlgebra.one_def, k, hΛ, w, w0, tp_mul, kloc, ← SB_single, bop_label h, Finset.mul_sum, Finset.sum_mul, -Fintype.sum_sum_type, sum_comm (γ := Fin 3)]

lemma SB_adj (o y) : SB L p (rl (adj y)) = ofRe (Oz o) * SB L p (rl y) - SB L p (rl y) * ofRe (Oz o) := by
  simp only [SB, LinearMap.sum_apply, Finset.mul_sum, Finset.sum_mul, ← sum_sub_distrib]
  --> ⊢ ∑ x, ∑ d, (bop p x d ∘ₗ LinearMap.proj d) (rl (adj y)) = ∑ x, ∑ x_1, (ofRe (Oz o) * (bop p x x_1 ∘ₗ LinearMap.proj x_1) (rl y) - (bop p x x_1 ∘ₗ LinearMap.proj x_1) (rl y) * ofRe (Oz o))
  refine sum_congr rfl fun e _ => sum_congr rfl fun f _ => Matrix.ext fun σ σ' => ?_
  --> e : Bond L L;  x✝¹ : e ∈ univ;  f : Z2;  x✝ : f ∈ univ;  σ σ' : Cfg (Site L L)
  --> ⊢ (bop p e f ∘ₗ LinearMap.proj f) (rl (adj y)) σ σ' = (ofRe (Oz o) * (bop p e f ∘ₗ LinearMap.proj f) (rl y) - (bop p e f ∘ₗ LinearMap.proj f) (rl y) * ofRe (Oz o)) σ σ'
  have : ∑ x, (sp (σ x) - sp ((σ + f • ends e) x)) = _ := Fintype.sum_eq_add _ _ (ends_ne h e) fun q e => by simp [ends, e]
  --> this : ∑ x, (sp (σ x) - sp ((σ + f • ends e) x)) = sp (σ (src e)) - sp ((σ + f • ends e) (src e)) + (sp (σ (tgt e)) - sp ((σ + f • ends e) (tgt e)))
  by_cases c : σ' = σ + f • ends e <;> simp [ofRe, Oz, bop_apply, c, rl, adj, -map_sum, Algebra.algebraMap_eq_smul_one,
    show ends e (src e) = 1 ∧ ends e (tgt e) = 1 by simp [ends, ends_ne h]] at this ⊢
  --> c : σ' = σ + f • ends e
  --> this : ∑ x, sp (σ x) - ∑ x, sp (σ x + f * ends e x) = sp (σ (src e)) - sp (σ (src e) + f) + (sp (σ (tgt e)) - sp (σ (tgt e) + f))
  --> ⊢ sg (seam p.1 p.2 e * f) • ((sp (σ (src e)) - sp (σ (src e) + f) + (sp (σ (tgt e)) - sp (σ (tgt e) + f))) * y f (σ (src e)) (σ (tgt e))) • 1 = sg (seam p.1 p.2 e * f) • y f (σ (src e)) (σ (tgt e)) • (o + ∑ x, sp (σ x)) • 1 - (o + ∑ x, sp (σ x + f * ends e x)) • sg (seam p.1 p.2 e * f) • y f (σ (src e)) (σ (tgt e)) • 1
  rw [← this]; /-> ⊢ sg (seam p.1 p.2 e * f) • ((∑ x, sp (σ x) - ∑ x, sp (σ x + f * ends e x)) * y f (σ (src e)) (σ (tgt e))) • 1 = … -/ module
end

lemma SB_const (x : Jet) : SB L p (Pi.single 0 fun _ _ => x) = ((2 * L ^ 2 : ℝ) • x) • 1 := by
  ext σ σ'; simp [← SB_single, Matrix.sum_apply, bop_apply, one_apply, eq_comm (a := σ), -nsmul_eq_mul]; congr 1; /-> σ σ' : Cfg (Site L L)  ⊢ (L * L + L * L) • x = (2 * ↑L ^ 2) • x -/ module

lemma SB_oloc (o : ℝ) : SB L p (rl (oloc (o / (2 * L ^ 2)))) = ofRe (Oz o) := by
  ext σ σ'
  --> σ σ' : Cfg (Site L L)  ⊢ (SB L p) (rl (oloc (o / (2 * ↑L ^ 2)))) σ σ' = ofRe (Oz o) σ σ'
  simp [SB, Matrix.sum_apply, sum_z2, bop_apply, rl, oloc, Oz, diagonal_apply, eq_comm (a := σ), -Fintype.sum_sum_type, ← sum_smul, Algebra.algebraMap_eq_smul_one]
  --> ⊢ (if σ' = σ then (∑ i, (o / (2 * ↑L ^ 2) + (sp (σ (src i)) + sp (σ (tgt i))) / 4)) • 1 else 0) = if σ' = σ then (o + ∑ x, sp (σ x)) • 1 else 0
  rw [sum_add_distrib, ← sum_div, ← sum_div, ← sum_leg fun x _ => sp (σ x)]
  --> ⊢ (if σ' = σ then ((∑ i, o) / (2 * ↑L ^ 2) + (∑ x, ∑ k, sp (σ x)) / 4) • 1 else 0) = …
  have := NeZero.pos L; simp [← Finset.mul_sum]; congr 2; field_simp; /-> this : 0 < L  ⊢ (1 + 1) * o + 2 * ∑ i, sp (σ i) = 2 * (o + ∑ i, sp (σ i)) -/ ring

lemma SB_hloc (E : ℝ) : SB L p (rl (hloc (E / (2 * L ^ 2)))) = ofRe (E • 1 - KK L L g0 0 0 p.1 p.2) := by
  conv_rhs => rw [show E = ∑ _ : Bond L L, E / (2 * L ^ 2) by have := NeZero.pos L; simp; field_simp; /-> this : 0 < L  ⊢ E * 2 = E * (1 + 1) -/ ring]
  --> ⊢ (SB L p) (rl (hloc (E / (2 * ↑L ^ 2)))) = ofRe ((∑ x, E / (2 * ↑L ^ 2)) • 1 - KK L L g0 0 0 p.1 p.2)
  ext σ σ'
  --> σ σ' : Cfg (Site L L)
  --> ⊢ (SB L p) (rl (hloc (E / (2 * ↑L ^ 2)))) σ σ' = ofRe ((∑ x, E / (2 * ↑L ^ 2)) • 1 - KK L L g0 0 0 p.1 p.2) σ σ'
  simp only [SB, LinearMap.sum_apply, Matrix.sum_apply, ofRe_apply, Matrix.sub_apply, sum_smul, KK, hop, of_apply, ← sum_sub_distrib, map_sum]
  --> ⊢ ∑ x, ∑ c, (bop p x c ∘ₗ LinearMap.proj c) (rl (hloc (E / (2 * ↑L ^ 2)))) σ σ' = ∑ x, (algebraMap ℝ Jet) (((E / (2 * ↑L ^ 2)) • 1) σ σ' - if ends x ⬝ᵥ σ = seam 0 0 x then (if σ' = σ then 1 / 2 else 0) + if σ' = σ + ends x then g0 * sg (seam p.1 p.2 x) else 0 else 0)
  refine sum_congr rfl fun e _ => ?_
  --> e : Bond L L;  x✝ : e ∈ univ
  --> ⊢ ∑ c, (bop p e c ∘ₗ LinearMap.proj c) (rl (hloc (E / (2 * ↑L ^ 2)))) σ σ' = (algebraMap ℝ Jet) (((E / (2 * ↑L ^ 2)) • 1) σ σ' - if ends e ⬝ᵥ σ = seam 0 0 e then (if σ' = σ then 1 / 2 else 0) + if σ' = σ + ends e then g0 * sg (seam p.1 p.2 e) else 0 else 0)
  simp [sum_z2, bop_apply, rl, hloc, ends_dot, one_apply, eq_comm (a := σ), Algebra.algebraMap_eq_smul_one]; /-> ⊢ ((if σ' = σ then (E / (2 * ↑L ^ 2) - if σ (src e) + σ (tgt e) = 0 then 2⁻¹ else 0) • 1 else 0) + if σ' = σ + ends e then -if σ (src e) + σ (tgt e) = 0 then sg (seam p.1 p.2 e) • g0 • 1 else 0 else 0) = ((if σ' = σ then E / (2 * ↑L ^ 2) else 0) - if σ (src e) + σ (tgt e) = 0 then (if σ' = σ then 2⁻¹ else 0) + … else 0) • 1 -/ split_ifs <;> module

def shift (L : ℕ) (E o : ℝ) := toJ (jm (louter o o) (jexp ((2 * L ^ 2 : ℝ) • lshift (E / (2 * L ^ 2)) (o / (2 * L ^ 2)))))

def heat2 (H O : Mat L) := letI J := O * H - H * O; letI T := (hf * hf) • J; letI K := H + (hf * (mon 1 + mon 2)) • O + (hf * mon 4 * mon 5) • (O * J - J * O)
  (1 + mon 4 • O) * (1 - τ • K + τ ^ 2 • (hf • (K * K) - (mon 4 + mon 5) • (T * K - K * T) + (mon 1 - mon 2) • T)) * (1 + mon 5 • O)

lemma pepo_heat (h : (2 : ZMod L) ≠ 0) (E o) : shift L E o • pepo L p = heat2 (ofRe (E • 1 - KK L L g0 0 0 p.1 p.2)) (ofRe (Oz o)) := by
  obtain ⟨a, b⟩ := (bond_identity (E / (2 * L ^ 2)) (o / (2 * L ^ 2))).imp (congr_arg (SB L p)) (congr_arg (SB L p))
  --> b : (SB L p) ((τ ^ 2 * (mon 4 + mon 5)) • ∑ i, lturn ↑(lb i) • kloc i) = (SB L p) ((τ ^ 2 * (mon 4 + mon 5)) • (hf * hf) • rl (adj (hloc (E / (2 * ↑L ^ 2)))))
  have z := SB_oloc (L := L) (p := p) 0; rw [zero_div] at z
  --> z : (SB L p) (rl (oloc 0)) = ofRe (Oz 0)
  have c := (SB_adj (p := p) h o (adj (hloc (E / (2 * L ^ 2))))).symm.trans (SB_adj h 0 _)
  --> c : ofRe (Oz o) * (SB L p) (rl (adj (hloc (E / (2 * ↑L ^ 2))))) - (SB L p) (rl (adj (hloc (E / (2 * ↑L ^ 2))))) * ofRe (Oz o) = ofRe (Oz 0) * (SB L p) (rl (adj (hloc (E / (2 * ↑L ^ 2))))) - (SB L p) (rl (adj (hloc (E / (2 * ↑L ^ 2))))) * ofRe (Oz 0)
  simp only [map_add, map_sub, map_smul, SB_const, SB_oloc, SB_hloc, SB_adj h o, z] at a b c
  --> b : (τ ^ 2 * (mon 4 + mon 5)) • (SB L p) (∑ i, lturn ↑(lb i) • kloc i) = (τ ^ 2 * (mon 4 + mon 5)) • (hf * hf) • (ofRe (Oz o) * ofRe (E • 1 - KK L L g0 0 0 p.1 p.2) - ofRe (E • 1 - KK L L g0 0 0 p.1 p.2) * ofRe (Oz o))
  have k (x : Jet) (a b c d : Mat L) : a * x • (b * c * b) * d = x • (a * b * c * (b * d)) := by simp [mul_assoc]
  rw [heat2, ← second_order a b, k, (tp_U _ _).1, (tp_U _ _).2, pepo_eq h]
  · simp only [shift, toJ_exp, toJ_jm, toJ_outer, map_smul, smul_mul_assoc, mul_smul_comm, smul_smul]
    refine congr($(by ring) • (_ * (_ + _ • $(?_)) * _))
    --> ⊢ ∑ i, ∑ j, ord (lb i) (lb j) • ((SB L p) (kloc i) * (SB L p) (kloc j) - (SB L p) (qloc (lb i) (lb j))) = hf • ((SB L p) (∑ i, kloc i) * (SB L p) (∑ i, kloc i)) + (mon 4 + mon 5) • ((SB L p) (∑ i, lturn ↑(lb i) • kloc i) * (SB L p) (∑ i, kloc i) - (SB L p) (∑ i, kloc i) * (SB L p) (∑ i, lturn ↑(lb i) • kloc i)) - (SB L p) (∑ i, ∑ j, ord (lb i) (lb j) • qloc (lb i) (lb j))
    simp only [Fin.sum_univ_three, map_add, LinearMap.map_smul_of_tower, ord_eq, mul_add, add_mul, smul_mul_assoc, mul_smul_comm]
    simp only [Algebra.smul_def _ (mon 4 + _), map_sub]; module
  --> ⊢ mon 5 * mon 5 = 0
  iterate 2 simp +decide [mon_mul]
  simp only [c, smul_mul_assoc, mul_smul_comm]; module

def braket (x y : Cfg (Site L L) → ℝ) (A : Mat L) := V7 ![x, y, 0, 0, 0, 0, 0] ⬝ᵥ A *ᵥ V7 ![x, 0, y, 0, 0, 0, 0]


theorem gram_eq {a} (h : (2 : ZMod (sz a)) ≠ 0) (E o) (ψ ψ' : Fam a) {z : _ → _} (hz : ∀ p, z p = shift (sz a) E (o - sz a ^ 2 / 2) * braket (ψ p) (ψ' p) (pepo _ p)) :
    (∀ p, ψ p ⬝ᵥ ψ p = co 0 (z p)) ∧ ∀ i < 10, gram E o ψ ψ' i = ∑ p, gramof (gcoef i) (coefs (z p)) i := by
  have H (p) (x : Vec a) : (E • 1 - K0 g0 a p) *ᵥ x = Hp E p x := by simp [Hp_apply, sub_mulVec, smul_mulVec]
  have O (x : Vec a) : Oz (o - sz a ^ 2 / 2) *ᵥ x = Ob o x := by
    have : a ≠ 0 := by rintro rfl; rw [sz] at h; /-> ψ ψ' : Fam 0;  hz : ∀ (p : Z2 × Z2), z p = shift (sz 0) E (o - ↑(sz 0) ^ 2 / 2) * braket (ψ p) (ψ' p) (pepo (sz 0) p);  H : ∀ (p : Z2 × Z2) (x : Vec 0), (E • 1 - K0 g0 0 p) *ᵥ x = (Hp E p) x;  x : Vec 0  ⊢ False -/ exact h rfl
    ext; simp [Oz, Ob_apply, mulVec_diagonal, mag, sp_eq, ← sum_div, sz_cast this]; field_simp; /-> x✝ : Cfg (Site (sz a) (sz a))  ⊢ (2 * (o - 2 * ↑a ^ 2) + (2 ^ 2 * ↑a ^ 2 - ∑ i, sg (x✝ i))) * x x✝ = x x✝ * (o * 2 - ∑ i, sg (x✝ i)) -/ ring
  have this (z : Jet) (x y : Vec a) (A) : z * braket x y A = braket x y (z • A) := by simp [braket, smul_mulVec]
  simp only [this, pepo_heat h] at hz
  --> hz : ∀ (p : Z2 × Z2), z p = braket (ψ p) (ψ' p) (heat2 (ofRe (E • 1 - KK (sz a) (sz a) g0 0 0 p.1 p.2)) (ofRe (Oz (o - ↑(sz a) ^ 2 / 2))))
  have this (x y : Vec a) (U V A B) : braket x y (U * (1 - τ • A + τ ^ 2 • B) * V) = braket x y (U * V) - τ * braket x y (U * A * V) + τ ^ 2 * braket x y (U * B * V) := by
    simp [braket, mul_add, add_mul, mul_sub, sub_mul, add_mulVec, sub_mulVec, smul_mulVec]
  simp only [heat2, this] at hz
  simp only [braket, ← mulVec_mulVec, add_mulVec, sub_mulVec, smul_mulVec, one_mulVec] at hz
  have this (x y z) : J7 x - τ * J7 y + τ ^ 2 * J7 z = J3 x (-y) z := by simp [J3, J7]; /-> ⊢ x 0 • 1 + x 1 • mon 1 + x 2 • mon 2 + x 3 • mon 3 + x 4 • mon 4 + x 5 • mon 5 + x 6 • mon 6 - τ * (y 0 • 1 + y 1 • mon 1 + y 2 • mon 2 + y 3 • mon 3 + y 4 • mon 4 + y 5 • mon 5 + y 6 • mon 6) = x 0 • 1 + x 1 • mon 1 + x 2 • mon 2 + x 3 • mon 3 + x 4 • mon 4 + x 5 • mon 5 + x 6 • mon 6 + τ * (-(y 0 • 1) + -(y 1 • mon 1) + -(y 2 • mon 2) + -(y 3 • mon 3) + -(y 4 • mon 4) + -(y 5 • mon 5) + -(y 6 • mon 6)) -/ ring
  have k (m : Vec a → Vec a) (a b c d e f g) : m ∘ ![a, b, c, d, e, f, g] = ![m a, m b, m c, m d, m e, m f, m g] := (FinVec.map_eq ..).symm
  simp only [hf, J7_gen, J7_ops, V7_smul, V7_lin, V7_mv, V7_dot, H, O, this, k, mul7_lit, cons_add_cons, cons_sub_cons, empty_add_empty, empty_sub_empty,
    mul_zero, zero_mul, add_zero, zero_add, sub_zero, mul_one, one_mul, zero_smul, smul_zero, one_smul, map_zero, dotProduct_zero, zero_dotProduct] at hz
  have c (p) := And.intro (dotProduct_comm (Hp E p (ψ p)) (Ob o (ψ p))) (And.intro (dotProduct_comm (Hp E p (ψ p)) (Hp E p (ψ' p)))
    (dotProduct_comm (Hp E p (ψ p)) (Hp E p (Ob o (ψ p)))))
  --> c : ∀ (p : Z2 × Z2), (Hp E p) (ψ p) ⬝ᵥ (Ob o) (ψ p) = (Ob o) (ψ p) ⬝ᵥ (Hp E p) (ψ p) ∧ (Hp E p) (ψ p) ⬝ᵥ (Hp E p) (ψ' p) = (Hp E p) (ψ' p) ⬝ᵥ (Hp E p) (ψ p) ∧ (Hp E p) (ψ p) ⬝ᵥ (Hp E p) ((Ob o) (ψ p)) = (Hp E p) ((Ob o) (ψ p)) ⬝ᵥ (Hp E p) (ψ p)
  simp only [Hp_dot, Ob_dot] at c
  --> c : ∀ (p : Z2 × Z2), ψ p ⬝ᵥ (Hp E p) ((Ob o) (ψ p)) = ψ p ⬝ᵥ (Ob o) ((Hp E p) (ψ p)) ∧ ψ p ⬝ᵥ (Hp E p) ((Hp E p) (ψ' p)) = ψ' p ⬝ᵥ (Hp E p) ((Hp E p) (ψ p)) ∧ ψ p ⬝ᵥ (Hp E p) ((Hp E p) ((Ob o) (ψ p))) = ψ p ⬝ᵥ (Ob o) ((Hp E p) ((Hp E p) (ψ p)))
  simp only [Nat.forall_lt_succ_right, gram, List.getD_cons_succ, List.getD_cons_zero, ip, gramof, gcoef.eqn, gindex.eqn, Nat.reduceEqDiff, Nat.reduceLT, ↓reduceIte]
  simp +decide only [← coefs_val, Fin.val_zero, hz, coefs_J3, ↓reduceIte, Nat.reduceMod, Fin.reduceFinMk, Matrix.cons_val, Pi.neg_apply]
  simp [ fam_apply, Hp_dot, Ob_dot, c, Finset.mul_sum, ← sum_add_distrib, -sum_neg_distrib]
  and_intros <;> exact sum_congr rfl fun _ _ => by ring

end Neel.Peps

end
end

section -- Peps.Double

/-! The double-layer site tensor, whose network gives the moments of a PEPS. -/
noncomputable section
open Matrix Finset Numerics
namespace Neel.Peps
variable {D : Type} [Fintype D] [DecidableEq D] [Leg D] (A : Fin 2 → Z2 → D → D → Matrix D D ℝ)

abbrev Dbl (D : Type) := (D × D) × Fin 4
def amp (h : Jet) (p c) := four (A 0 p) c • 1 + four (A 1 p) c • h
def site4 (W : F4) (c : Fin 4 → Dbl D) := ∑ p, ∑ q, amp A (mon 1) p (c · |>.1.1) * amp A (mon 2) q (c · |>.1.2) * toJ (W (∑ k, lcode (c k).2) p.val q.val)
def site (W : F4) (u d : Dbl D) : Matrix (Dbl D) (Dbl D) Jet := of fun l r => site4 A W ![u, d, l, r]

lemma four_site (W) : four (site A W) = site4 A W := funext fun c => congr_arg (site4 A W) (FinVec.etaExpand_eq c)

lemma lcode_sum (c : Fin 4 → Fin 4) : letI n := ∑ k, lcode (c k); n < 65 ∧ n % 5 = ∑ k, deg (c k) ∧ (n / 5 : ℕ) = ∑ k, par (c k) := by
  simp only [lcode.eqn, Fin.sum_univ_four]; generalize c 0 = i, c 1 = j, c 2 = k, c 3 = l; /-> i j k l : Fin 4  ⊢ (long) -/ decide +revert +kernel

variable [N.Jet] [F : N.Site]

lemma kinv_mul : toJ ((1 / kappa) • kinv 35) * toJ (jfix (jconst 1)) = 1 := by
  obtain ⟨u, e⟩ : ∃ u, toJ (jone + (-1 / kappa) • jfix (jconst 1)) = u := ⟨_, rfl⟩
  have k (n) : toJ (kinv n) * (1 - u) = 1 - u ^ n ∧ ∀ α : Mon, α < n → co α (u ^ n) = 0 := by
    induction n with
    --> ⊢ toJ (kinv 0) * (1 - u) = 1 - u ^ 0 ∧ ∀ (α : Mon), ↑α < 0 → (co α) (u ^ 0) = 0
    | zero => simp [show kinv 0 = 0 from funext fun _ => by rw [kinv]; /-> ⊢ (if 0 = 0 then 0 else jone x✝ + ∑ i_g20 ∈ range ((x✝ / 7 + 1) % 8), ∑ i_g21 ∈ range (jdivs x✝ % 8), (jone (jfst x✝ i_g20 i_g21) + -1 / kappa * fixed (jconst 1 (jfst x✝ i_g20 i_g21))) * kinv (0 - 1) (jsnd x✝ i_g20 i_g21)) = 0 x✝ -/ rfl]
    | succ n ih =>
      --> ih : toJ (kinv n) * (1 - u) = 1 - u ^ n ∧ ∀ (α : Mon), ↑α < n → (co α) (u ^ n) = 0
      --> ⊢ toJ (kinv (n + 1)) * (1 - u) = 1 - u ^ (n + 1) ∧ ∀ (α : Mon), ↑α < n + 1 → (co α) (u ^ (n + 1)) = 0
      rw [show kinv (n + 1) = jone + jm (jone + (-1 / kappa) • jfix (jconst 1)) (kinv n) from funext fun _ => by rw [kinv]; rfl, map_add, toJ_jm, e, toJ_one, pow_succ']
      --> ⊢ (1 + u * toJ (kinv n)) * (1 - u) = 1 - u * u ^ n ∧ ∀ (α : Mon), ↑α < n + 1 → (co α) (u * u ^ n) = 0
      refine ⟨by linear_combination u * ih.1, fun α h => (co_mul ..).trans (sum_eq_zero fun p m => ?_)⟩
      --> α : Mon;  h : ↑α < n + 1;  p : Mon × Mon;  m : p ∈ dv α  ⊢ (co p.1) u * (co p.2) (u ^ n) = 0
      obtain rfl | m := dv_cases m
      --> m : (0, α) ∈ dv α  ⊢ (co (0, α).1) u * (co (0, α).2) (u ^ n) = 0
      · simp [← e, co_one, jfix, ← kappa.eqn, F.pos.ne']
      --> m : p.2 < α
      · simp [ih.2 p.2 (Nat.lt_of_lt_of_le m (by omega))]
  have := (k 35).1
  --> this : toJ (kinv 35) * (1 - u) = 1 - u ^ 35
  rw [show u ^ 35 = 0 from jet_ext fun α => (k 35).2 α α.2] at this
  --> this : toJ (kinv 35) * (1 - u) = 1 - 0
  simpa [← e, neg_div] using this

lemma mon_pow (c) : toJ (jmon (7 * (c % 5))) = mon 7 ^ (c % 5) := by
  have : c % 5 < 5 := by omega
  interval_cases c % 5 <;> simp +decide [toJ_mon, pow_succ, mon_mul, madd]

lemma scaled_eq (c p q) : toJ (scaled c p q) = toJ ((1 / kappa) • kinv 35) * (1 / rg ^ (p + q)) • (mon 7 ^ (c % 5) * toJ (jfix (wraw c p q))) := by
  rw [← mon_pow, ← toJ_jm, ← map_smul, ← toJ_jm]; /-> ⊢ toJ (scaled c p q) = toJ (jm ((1 / kappa) • kinv 35) ((1 / rg ^ (p + q)) • jm (jmon (7 * (c % 5))) (jfix (wraw c p q)))) -/ exact congr_arg _ (funext (scaled.eqn c p q))

theorem exists_state {a} (hA : ∀ h q c, ∑ k, par (c k) ≠ q → four (A h q) c = 0) {ν : ℝ} (ν0 : 0 ≤ ν) : ∃ ψ ψ' : Fam a, ∀ p, ψ p ∈ TInv a p ∧
    braket (ψ p) (ψ' p) (pepo _ p) = toJ ((1 / kappa) • jfix (jconst 1)) ^ (sz a * sz a) * ν • ttr p.1 (cyl (site A scaled) p.2 (sz a) ^ sz a) := by
  have := F.pos
  --> this : 0 < kappa
  obtain ⟨s, rfl⟩ : ∃ s, s * s * (16384 / 15625 * kappa) ^ (sz a * sz a) = ν := ⟨√(ν / _), (eq_div_iff (by positivity)).1 (Real.mul_self_sqrt (by positivity))⟩
  --> ⊢ ∃ ψ ψ', ∀ (p : Z2 × Z2), ψ p ∈ TInv a p ∧ braket (ψ p) (ψ' p) (pepo (sz a) p) = … * (s * s * (16384 / 15625 * kappa) ^ (sz a * sz a)) • …
  let Ψ (p) (σ : Cfg (Site (sz a) (sz a))) : DualNumber ℝ := net p fun x c => four (A 0 (σ x)) c • 1 + four (A 1 (σ x)) c • .eps
  refine ⟨fun p σ => s * (Ψ p σ).fst, fun p σ => s * (Ψ p σ).snd, fun p => ⟨net_mem (A := fun q c => four (A 0 q) c • 1 + four (A 1 q) c • DualNumber.eps)
    (by simp +contextual [hA]) (s • (TrivSqZeroExt.fstHom ℝ ℝ ℝ).toLinearMap), ?_⟩⟩
  --> p : Z2 × Z2
  --> ⊢ braket ((fun p σ => s * TrivSqZeroExt.fst (Ψ p σ)) p) ((fun p σ => s * TrivSqZeroExt.snd (Ψ p σ)) p) (pepo (sz a) p) = …
  have k (h) (e : h * h = 0) (σ) : net p (amp A h <| σ ·) = (Ψ p σ).fst • 1 + (Ψ p σ).snd • h := by
    trans DualNumber.lift ⟨(Algebra.ofId ℝ Jet, h), e, fun _ => .all ..⟩ (Ψ p σ)
    --> ⊢ (net p fun x => amp A h (σ x)) = (DualNumber.lift ⟨(Algebra.ofId ℝ Jet, h), ⋯⟩) (Ψ p σ)
    · simp only [Ψ, net, map_sum, map_smul, map_prod, map_add, map_one, DualNumber.lift_apply_eps, amp]
    --> ⊢ (DualNumber.lift ⟨(Algebra.ofId ℝ Jet, h), ⋯⟩) (Ψ p σ) = …
    · simp [DualNumber.lift_apply_apply, Algebra.smul_def]
  have w (c : Fin 4 → Fin 4) (p q : Z2) : toJ (scaled (∑ k, lcode (c k)) p.val q.val) =
      (15625 / 16384 : ℝ) • toJ ((1 / kappa) • kinv 35) * ((∏ k, mon 7 ^ deg (c k)) * wt (∑ k, lcode (c k)) p q) := by
    rw [scaled_eq, (lcode_sum c).2.1, prod_pow_eq_pow_sum]; simp only [wt, of_apply, mul_smul_comm, smul_mul_assoc]; /-> ⊢ (1 / rg ^ (ZMod.val p + ZMod.val q)) • (toJ ((1 / kappa) • kinv 35) * ((mon 7 ^ ∑ k, deg (c k)) * toJ (jfix (wraw (∑ k, lcode ↑(c k)) (ZMod.val p) (ZMod.val q))))) = (16384 / 15625 / rg ^ (ZMod.val p + ZMod.val q)) • (15625 / 16384) • (toJ ((1 / kappa) • kinv 35) * ((mon 7 ^ ∑ k, deg (c k)) * toJ (jfix (wraw (∑ k, lcode ↑(c k)) (ZMod.val p) (ZMod.val q))))) -/ module
  rw [← net_cyl, four_site]; unfold site4
  --> ⊢ … = … * … • net p fun x c => ∑ p, ∑ q, ((amp A (mon 1) p fun x => (c x).1.1) * amp A (mon 2) q fun x => (c x).1.2) * toJ (scaled (∑ k, lcode ↑(c k).2) (ZMod.val p) (ZMod.val q))
  simp only [net_sum, braket, dotProduct, mulVec, Finset.mul_sum, smul_sum, w]
  refine sum_congr rfl fun σ _ => sum_congr rfl fun σ' _ => ?_
  --> σ : Cfg (Site (sz a) (sz a));  x✝¹ : σ ∈ univ;  σ' : Cfg (Site (sz a) (sz a));  x✝ : σ' ∈ univ
  --> ⊢ (long)
  rw [net_mul (fun x (c : _ → D × D) => amp A _ (σ x) (c · |>.1) * amp A _ (σ' x) (c · |>.2)) fun x (c : _ → Fin 4) => _ * ((∏ k, mon 7 ^ deg (c k)) * wt (∑ k, lcode (c k)) (σ x) (σ' x)),
    net_mul, k, k, net_const]
  · have e : (toJ ((1 / kappa) • jfix (jconst 1)) * algebraMap ℝ _ (16384 / 15625 * kappa) * (15625 / 16384 : ℝ) • toJ ((1 / kappa) • kinv 35)) = 1 := by
      rw [← kinv_mul, mul_comm]; simp [Algebra.algebraMap_eq_smul_one, -map_mul]; match_scalars; /-> ⊢ 16384 / 15625 * kappa * (kappa⁻¹ * (15625 / 16384 * (kappa⁻¹ * 1))) = kappa⁻¹ * 1 -/ field_simp
    --> e : toJ ((1 / kappa) • jfix (jconst 1)) * (algebraMap ℝ Jet) (16384 / 15625 * kappa) * (15625 / 16384) • toJ ((1 / kappa) • kinv 35) = 1
    --> ⊢ (long)
    replace e := congr($e ^ (sz a * sz a)); rw [mul_pow, mul_pow, one_pow] at e
    --> e : toJ ((1 / kappa) • jfix (jconst 1)) ^ (sz a * sz a) * … ^ (sz a * sz a) * ((15625 / 16384) • toJ ((1 / kappa) • kinv 35)) ^ (sz a * sz a) = 1
    --> ⊢ (long)
    conv_lhs => rw [← one_mul (V7 _ _), ← e]
    simp only [V7, J7, Matrix.cons_val, Pi.zero_apply, zero_smul, add_zero, pepo, of_apply, mul_smul]; simp only [Algebra.smul_def, map_pow]; ring
  --> ⊢ mon 2 * mon 2 = 0
  all_goals simp +decide [mon_mul]

-- Left out here: 51 repetitive declarations (eqn, eqn, eqn, …, Dag).
end Neel.Peps
end
noncomputable section
open Finset Numerics
namespace Neel.Peps

instance : NeZero nD := ⟨by simp [nD.eqn]⟩
instance : NeZero nT := ⟨by simp [nT.eqn]⟩
instance : Leg (Fin nD) := ⟨0, (dpar ·), 0⟩
instance : Leg (Fin nT) := ⟨(tdeg ·), (tpar ·), 0⟩
instance : Leg (Fin 8) := ⟨0, 0, 0⟩
abbrev Ix := Fin nT × Fin 8
abbrev Pr := Fin nD × Fin nD
abbrev Bn := Pr × Fin 4
abbrev Ω := (Ix × Bn) × Bn

variable {k x g a b c : ℕ} {m n : Pr} {s u d l r : Bn} {i j : Ix} {p q : Ω} {v : Ix × Bn}

@[simp] lemma leg_D (a : Fin nD) : deg a = 0 ∧ par a = dpar a := ⟨rfl, rfl⟩
@[simp] lemma leg_T (a : Fin nT) : deg a = tdeg a ∧ par a = tpar a := ⟨rfl, rfl⟩
@[simp] lemma leg_lane (a : Fin 8) : deg a = 0 ∧ par a = 0 := ⟨rfl, rfl⟩
lemma par_lab (a : Fin 4) : par a = (a.1 / 2 : ℕ) := rfl
@[simp] lemma tdeg_lt (a) : tdeg a < 3 := by rw [tdeg.eqn]; /-> ⊢ tsec a / 64 % 3 < 3 -/ omega
@[simp] lemma mplus_lt : mplus a b < 36 := by unfold mplus mplus_; dsimp only; /-> ⊢ (if dead0 = 0 then 35 - ∑ c ∈ range 35, if (a * 36 + b) / 36 / 7 + (a * 36 + b) % 36 / 7 = c / 7 ∧ hcode ((a * 36 + b) / 36 % 7) + hcode ((a * 36 + b) % 36 % 7) = hcode (c % 7) then 35 - c else 0 else 0) < 36 -/ split <;> omega

def prEq : Pr ≃ Fin nP := finProdFinEquiv.trans (finCongr nP.eqn.symm)
irreducible_def pr (m : Pr) := (prEq m).1
@[simp] lemma pr_lt (m) : pr m < nP := pr_def m ▸ (prEq m).2
@[simp] lemma pr_inj : pr m = pr n ↔ m = n := by simp [pr, Fin.val_inj]
@[simp] lemma pr_nil : pr 0 = 0 := pr_def 0
@[simp] lemma pr_zero : pr m = 0 ↔ m = 0 := pr_nil ▸ pr_inj
@[simp] lemma pr_div : pr m / nD = m.1 ∧ pr m % nD = m.2 := pr_def m ▸ (Nat.div_mod_unique (NeZero.pos _)).2 ⟨rfl, m.2.2⟩
lemma pr_eq (m) : pr m = m.1 * nD + m.2 := by rw [← Nat.div_add_mod' (pr m) nD]; /-> ⊢ pr m / nD * nD + pr m % nD = ↑m.1 * nD + ↑m.2 -/ simp
lemma sum_pr {M : Type} [AddCommMonoid M] (f : ℕ → M) : ∑ m ∈ range nP, f m = ∑ m, f (pr m) := by simp only [pr]; /-> ⊢ ∑ m ∈ range nP, f m = ∑ x, f ↑(prEq x) -/ exact (Finset.sum_range f).trans (prEq.sum_comp _).symm
irreducible_def pm (m : Pr) := pidx (pr m)

/-- Entry `j` of row `i` of a plane, and of a strip. -/
def pbyte (h d j : ℕ) : ℤ := hscale (h / 2 ^ 57) * ((d / 256 ^ j % 256 : ℕ) - 128)
def pval (P i : ℕ) := pbyte (planehead P) (planerow (8 * P + i))
irreducible_def sval (t i : ℕ) (j : Ix) : ℤ := ∑ n ∈ range (scount t), if htile (planehead (sfirst t + n)) = j.1 then pval (sfirst t + n) i j.2 else 0
irreducible_def ten (k g : ℕ) (s : Bn) (i j : Ix) : ℤ := sval (tstrip (trow k g i.1 s.2 (tdeg j.1)) (pm s.1)) i.2 j
@[simp] lemma strip_zero : tstrip 0 a = 0 ∧ scount 0 = 0 := by simp [tstrip.eqn, scount.eqn]
@[simp] lemma sval_zero : sval 0 a j = 0 := by simp [sval, scount.eqn]
def dv3 (x : ℕ) (v : Ix × Bn) := dval x v.1.1 (pm v.2.1) v.2.2
def inb (b : ℕ) (v : Ix × Bn) := inbase b v.1.1 (pm v.2.1) v.2.2
def Cls (c : ℕ) (v : Ix × Bn) : Prop := min (deg v) 2 = c % 3 ∧ (c / 3 % 2 = 0 ∨ v.2 = 0) ∧ inb (c / 6) v = 1 deriving Decidable
def Reach (g d e : ℕ) : Prop := d ≤ e + g / 7 ∧ e ≤ d + g / 7 ∧ (d + e + g / 7) % 2 = 0


irreducible_def aZ (x : ℕ) (u d l r : Fin nD) : ℤ := araw (x / 2) (x % 2) u d l r - 2 ^ 36
def siteZ (g : ℕ) (u d l r : Bn) : ℤ := letI c := code4 u.2 d.2 l.2 r.2
  ∑ x : Fin 4, ∑ y : Fin 4, aZ x u.1.1 d.1.1 l.1.1 r.1.1 * aZ y u.1.2 d.1.2 l.1.2 r.1.2 *
    ∑ b : Mon, if mplus (x / 2 + 2 * (y / 2)) (mplus (7 * (c % 5)) b) = g then (wraw c (x % 2) (y % 2) b - 2 ^ 63 : ℤ) else 0

/-- The two labels may be sorted, as the site only sees their sum. -/
def fuse (x : ℕ) (v : Ix × Bn) (s : Bn) : Ω := letI c := min v.2.2.1 2 < x / 128 % 2 * min s.2.1 2; ((v.1, v.2.1, if c then s.2 else v.2.2), s.1, if c then v.2.2 else s.2)

def opG (k x g : ℕ) (p q : Ω) : ℤ := match k with
  | 1 => if p = q ∧ g = 0 then 1 else 0
  | 2 => if p = q then jconst x g - 2 ^ 63 else 0
  | 3 => if p = q ∧ g = 0 then dv3 x p.1 else 0
  | 4 => if p.1.2 = q.1.2 ∧ p.2 = q.2 then ten x g 0 p.1.1 q.1.1 else 0
  | 5 => ∑ v, if p = fuse x v q.1.2 ∧ q.2 = 0 ∧ wexp (x / 256) v.1.1 ≠ 0 then ten (x % 128) g v.2 v.1 q.1.1 else 0
  | 6 => if p.2 = 0 ∧ p.1.2 = q.2 then ten x g q.1.2 q.1.1 p.1.1 else 0
  | 7 => if p.1.1 = q.1.1 ∧ pclass (pm p.1.2.1) < keeplev x p.1.1.1 then siteZ g q.1.2 p.2 p.1.2 q.2 else 0
  | _ => 0

def opZ (k x b : ℕ) (y z : Mon × Ω) : ℤ := ∑ g : Mon, if mplus (picked b z.1) g = y.1 then opG k x g y.2 z.2 else 0
def Legal (k x : ℕ) : Prop := 0 < k ∧ k < 8 ∧ (k = 2 → x < 2) ∧ (k = 5 → x % 128 < nten) ∧ (6 ≤ k → x < nten ∧ x % 2 = 0) ∧ (k = 4 → x = 0 ∨ x = 10)
@[simp] lemma picked_top : picked 35 a = a := by simp [picked.eqn]
@[simp] lemma picked_lt {a : Mon} : picked b a < 36 := by rw [picked.eqn]; /-> ⊢ (if b = 35 then ↑a else if ↑a = b then 0 else 35) < 36 -/ split_ifs <;> omega

/-- Exchange of bra and ket. -/
class Mir (X : Type) where
  mir : X → X
  mir_mir (x : X) : mir (mir x) = x
export Mir (mir mir_mir)
attribute [simp] mir_mir

section
variable {X Y : Type} [Mir X] [Mir Y]
instance : Mir (X × Y) := ⟨fun p => (mir p.1, mir p.2), by simp⟩
@[simp] lemma mir_pair (p : X × Y) : (mir p).1 = mir p.1 ∧ (mir p).2 = mir p.2 := ⟨rfl, rfl⟩
@[simp] lemma mir_inj {x y : X} : mir x = mir y ↔ x = y := (Function.Involutive.injective mir_mir).eq_iff
lemma sum_mir {M : Type} [AddCommMonoid M] [Fintype X] (f : X → M) : ∑ x, f x = ∑ x, f (mir x) := ((Function.Involutive.bijective mir_mir).sum_comp f).symm
end

instance : Mir Pr := ⟨.swap, by simp⟩
instance : Mir (Fin 8) := ⟨id, by simp⟩
instance : Mir (Fin 4) := ⟨fun l => ⟨lmir l, by rw [lmir.eqn]; split <;> omega⟩, by simp only [lmir.eqn]; /-> ⊢ ∀ (x : Fin 4), ⟨if (if ↑x < 2 then ↑x else 5 - ↑x) < 2 then if ↑x < 2 then ↑x else 5 - ↑x else 5 - if ↑x < 2 then ↑x else 5 - ↑x, ⋯⟩ = x -/ decide⟩
lemma mmir_mmir : ∀ a < 36, mmir (mmir a) = a := by simp only [mmir.eqn]; /-> ⊢ ∀ a < 36, (if (if a % 7 % 3 = 0 then a else a + 3 - a % 7 % 3 * 2) % 7 % 3 = 0 then if a % 7 % 3 = 0 then a else a + 3 - a % 7 % 3 * 2 else (if a % 7 % 3 = 0 then a else a + 3 - a % 7 % 3 * 2) + 3 - (if a % 7 % 3 = 0 then a else a + 3 - a % 7 % 3 * 2) % 7 % 3 * 2) = a -/ decide
instance : Mir Mon := ⟨fun l => ⟨mmir l, by rw [mmir.eqn]; decide +revert⟩, fun _ => Fin.ext (mmir_mmir _ (by omega))⟩
@[simp] lemma mir_pr : mir m = m.swap := rfl
@[simp] lemma mir_lane (a : Fin 8) : mir a = a := rfl
@[simp] lemma mir_lab (a : Fin 4) : (mir a).1 = lmir a := rfl
@[simp] lemma mir_mon (a : Mon) : (mir a).1 = mmir a := rfl
@[simp] lemma lmir_deg (a : Fin 4) : min (lmir a) 1 = min a.1 1 := by rw [lmir.eqn]; /-> ⊢ min (if ↑a < 2 then ↑a else 5 - ↑a) 1 = min (↑a) 1 -/ decide +revert
@[simp] lemma mmir_zero : mmir a = 0 ↔ a = 0 := by rw [mmir.eqn]; /-> ⊢ (if a % 7 % 3 = 0 then a else a + 3 - a % 7 % 3 * 2) = 0 ↔ a = 0 -/ split <;> omega
@[simp] lemma mir_zero : mir (0 : Bn) = 0 := by ext <;> simp [lmir.eqn]
@[simp] lemma mir_eq_zero : mir s = 0 ↔ s = 0 := by rw [← mir_inj]; /-> ⊢ mir (mir s) = mir 0 ↔ s = 0 -/ simp

variable [F : N.Ten]
@[simp] lemma pm_lt (m) : pm m < nP := by simp [pm, F.pairs]
@[simp] lemma pm_div : pbra (pm m) = m.1 ∧ pket (pm m) = m.2 ∧ praw (pm m) = pr m := by simp [pm, F.pairs, pbra.eqn, pket.eqn]
@[simp] lemma pm_inj : pm m = pm n ↔ m = n := ⟨fun h => by simpa [Prod.ext_iff, Fin.val_inj] using congr((pbra $h, pket $h)), congr_arg _⟩
@[simp] lemma pm_nil : pm 0 = 0 := by simp [pm, F.pairs]
@[simp] lemma pm_zero : pm m = 0 ↔ m = 0 := pm_nil ▸ pm_inj
@[simp] lemma pm_swap : pm m.swap = pmir (pm m) := by simp only [pmir.eqn, pm_div]; rw [pm, pr_eq]; /-> ⊢ pidx (↑(Prod.swap m).1 * nD + ↑(Prod.swap m).2) = pidx (↑m.2 * nD + ↑m.1) -/ rfl
lemma sum_pm {M : Type} [AddCommMonoid M] (f : ℕ → M) : ∑ m ∈ range nP, f m = ∑ m, f (pm m) := by
  rw [← eq_of_subset_of_card_le (s := univ.map ⟨pm, fun _ _ => pm_inj.1⟩) (t := range nP) (forall_mem_map.2 fun _ _ => mem_range.2 (pm_lt _)) (by simp [nP.eqn]), sum_map]; /-> ⊢ ∑ x, f ({ toFun := pm, inj' := ⋯ } x) = ∑ m, f (pm m) -/ rfl

lemma bn_zero : pm s.1 + s.2 = 0 ↔ s = 0 := by simp [Prod.ext_iff (x := s)]
lemma incls_eq (v : Ix × Bn) : incls c v.1.1 (pm v.2.1) v.2.2 = if Cls c v then 1 else 0 := by simp only [incls.eqn, bn_zero]; /-> ⊢ (if min (tdeg ↑v.1.1 + min (↑v.2.2) 1) 2 = c % 3 ∧ (c / 3 % 2 = 0 ∨ v.2 = 0) ∧ inbase (c / 6) (↑v.1.1) (pm v.2.1) ↑v.2.2 = 1 then 1 else 0) = if Cls c v then 1 else 0 -/ simp [Cls, inb]

instance : Mir (Fin nT) := ⟨fun A => ⟨tmir A, tmir.eqn A ▸ Nat.mod_lt _ A.pos⟩, fun A => Fin.ext (F.mirror.1 A A.2).1⟩
@[simp] lemma mir_T (A : Fin nT) : (mir A).1 = tmir A ∧ tdeg (tmir A) = tdeg A ∧ tsgn (tmir A) = tsgn A ∧ tpar (tmir A) = tpar A := ⟨rfl, (F.mirror.1 A A.2).2⟩
@[simp] lemma pclass_mir : pclass (pmir (pm m)) = pclass (pm m) := F.mirror.2 _ (by simp)
variable [G : N.Dag]
@[simp] lemma cls_mir : Cls c (mir v) ↔ Cls c v := by
  have this (b) : inb b (mir v) = inb b v := by by_cases h : b < nbase; simp [inb, G.base, h]; /-> h : ¬b < nbase -/ simp [inb, inbase.eqn, h]
  simp [Cls, this]

abbrev sn (i : Ix) : ℤ := (-1) ^ tsgn i.1

section
variable (hk : k < nten) (hg : g < 35)
include hk hg

lemma strip_good {d} (hd : d < 3) (h : sval (tstrip (trow k g i.1 s.2 d) (pm s.1)) i.2 j ≠ 0) :
    tdeg j.1 = d ∧ par i + par s + par j = 0 ∧ (k = 0 ∨ k = 10 → s = 0) ∧ pclass (pm s.1) < keeplev k i.1 ∧ (k % 2 = 0 → Reach g (deg (i, s)) (deg j)) := by
  have := F.tiles _ i.1.2 k hk g hg _ s.2.2 d hd
  --> this : rgood k g (↑i.1) (↑s.2) d (trow k g (↑i.1) (↑s.2) d) ≠ 0
  rw [rgood.eqn, if_neg fun e => by simp [e] at h, prod_ne_zero_iff] at this
  --> this : ∀ a ∈ range nP, sgood k g (↑i.1) a (↑s.2) d (tstrip (trow k g (↑i.1) (↑s.2) d) a) ≠ 0
  obtain ⟨a, b, c, e⟩ := (ite_ne_right_iff.1 (sgood.eqn .. ▸ this (pm s.1) (by simp))).1.resolve_left fun e => by simp [e] at h
  --> a : k ≠ 0 ∧ k ≠ 10 ∨ pm s.1 + ↑s.2 = 0;  b : pclass (pm s.1) < keeplev k ↑i.1
  --> c : k % 2 = 1 ∨ reach g (tdeg ↑i.1 + min (↑s.2) 1) d ≠ 0
  --> e : (fun x => ∑ n ∈ range (scount (tstrip (trow k g (↑i.1) (↑s.2) d) (pm s.1))), (fun x B => if tdeg B = d ∧ (x + tpar B) % 2 = 0 then 0 else 1) x (htile (planehead (sfirst (tstrip (trow k g (↑i.1) (↑s.2) d) (pm s.1)) + n)))) (tpar ↑i.1 + (dpar (pbra (pm s.1)) + dpar (pket (pm s.1)) + ↑s.2 / 2)) = 0
  obtain ⟨n, m, h⟩ := exists_ne_zero_of_sum_ne_zero (sval_def .. ▸ h)
  --> n : ℕ;  m : n ∈ range (scount (tstrip (trow k g (↑i.1) (↑s.2) d) (pm s.1)))
  --> h : (if htile (planehead (sfirst … + n)) = ↑j.1 then pval (sfirst (tstrip (trow k g (↑i.1) (↑s.2) d) (pm s.1)) + n) ↑i.2 ↑j.2 else 0) ≠ 0
  replace e := sum_eq_zero_iff.1 e n m
  --> e : … … (htile (planehead (sfirst (tstrip (trow k g (↑i.1) (↑s.2) d) (pm s.1)) + n))) = 0
  simp [(ite_ne_right_iff.1 h).1] at e
  --> e : tdeg ↑j.1 = d ∧ (tpar ↑i.1 + (dpar ↑s.1.1 + dpar ↑s.1.2 + ↑s.2 / 2) + tpar ↑j.1) % 2 = 0
  exact ⟨e.1, by simpa [par_lab] using congr(($(e.2) : Z2)), fun e => bn_zero.1 (a.resolve_left (by clear * - e; omega)), b, fun k => by simpa [reach.eqn, Reach, e, k, -ite_eq_right_iff, ↓ite_ne_right_iff] using c⟩

lemma ten_raw (h : ten k g s i j ≠ 0) : par i + par s + par j = 0 ∧ (k = 0 ∨ k = 10 → s = 0) ∧ pclass (pm s.1) < keeplev k i.1 ∧ (k % 2 = 0 → Reach g (deg (i, s)) (deg j)) :=
  (strip_good hk hg (tdeg_lt _) (ten_def .. ▸ h)).2
end

class Symm : Prop where
  flip {k g : ℕ} (hk : k < nten) (hg : g < 35) {s i j} : ten (tmate k) g s j i = ten k g s i j
  mirror {k g : ℕ} (hk : k < nten) (hg : g < 35) {s i j} : ten k (mmir g) (mir s) (mir i) (mir j) = sn i * sn j * ten k g s i j

lemma nten_gt (k) (h : k ≤ 16 := by omega) : k < nten := h.trans_lt F.sizes.2.2.1
lemma corner_ok (h : k = 0 ∨ k = 10) : k < nten ∧ tmate k = k := ⟨nten_gt k, by obtain rfl | rfl := h <;> simp [F.sizes]⟩

lemma code4_eq (u d l r : Fin 4) : letI c := code4 u d l r; c < 65 ∧ c % 5 = deg u + deg d + deg l + deg r ∧ (c / 5 : ℕ) = par u + par d + par l + par r := by
  simpa only [code4.eqn, Fin.sum_univ_four, Matrix.cons_val] using lcode_sum ![u, d, l, r]

lemma mplus_eq (ha : a < 36) (hb : b < 36) (hc : c < 35) : mplus a b = c ↔ a / 7 + b / 7 = c / 7 ∧ hcode (a % 7) + hcode (b % 7) = hcode (c % 7) := by
  have := F.plus a ha b hb c hc; /-> this : (if mplus a b = c then 1 else 0) = if a / 7 + b / 7 = c / 7 ∧ hcode (a % 7) + hcode (b % 7) = hcode (c % 7) then 1 else 0 -/ split_ifs at this <;> tauto

lemma mplus_zero (ha : a < 36) : mplus a 0 = a := (F.monoid a ha a ha).1
lemma mplus_mir (ha : a < 36) (hb : b < 36) : mmir (mplus a b) = mplus (mmir a) (mmir b) := (F.monoid a ha b hb).2.2.1.symm
lemma mplus_assoc (ha : a < 36) (hb : b < 36) (hc : c < 36) : mplus (mplus a b) c = mplus a (mplus b c) := (F.monoid a ha b hb).2.2.2 c hc
lemma mplus_mir_iff (ha : a < 36) (hb : b < 36) (hc : c < 36) : mplus (mmir a) (mmir b) = mmir c ↔ mplus a b = c := by
  rw [← mplus_mir ha hb]; /-> ⊢ mmir (mplus a b) = mmir c ↔ mplus a b = c -/ exact ⟨fun e => by simpa [mmir_mmir, hc] using congr(mmir $e), congr_arg _⟩

lemma siteZ_mir (hg : g < 35) : siteZ (mmir g) (mir u) (mir d) (mir l) (mir r) = siteZ g u d l r := by
  refine sum_comm.trans (sum_congr rfl fun x _ => sum_congr rfl fun y _ => congr_arg₂ _ (mul_comm ..) ?_)
  --> x : Fin 4;  x✝¹ : x ∈ univ;  y : Fin 4;  x✝ : y ∈ univ
  --> ⊢ (∑ b, if mplus (↑y / 2 + 2 * (↑x / 2)) (mplus (7 * (code4 ↑(mir u).2 ↑(mir d).2 ↑(mir l).2 ↑(mir r).2 % 5)) ↑b) = mmir g then ↑(wraw (code4 ↑(mir u).2 ↑(mir d).2 ↑(mir l).2 ↑(mir r).2) (↑y % 2) (↑x % 2) ↑b) - 2 ^ 63 else 0) = ∑ b, if mplus (↑x / 2 + 2 * (↑y / 2)) (mplus (7 * (code4 ↑u.2 ↑d.2 ↑l.2 ↑r.2 % 5)) ↑b) = g then ↑(wraw (code4 ↑u.2 ↑d.2 ↑l.2 ↑r.2) (↑x % 2) (↑y % 2) ↑b) - 2 ^ 63 else 0
  rw [sum_mir]; refine sum_congr rfl fun b _ => if_congr ?_ (by simp (disch := omega) [F.wmir]) rfl
  --> b : Mon;  x✝ : b ∈ univ  ⊢ mplus (↑y / 2 + 2 * (↑x / 2)) (mplus … ↑(mir b)) = mmir g ↔ …
  rw [← mplus_mir_iff (c := g) (by omega) mplus_lt (by omega), mplus_mir (by omega) (by omega),
    show mmir (x / 2 + 2 * (y / 2)) = y / 2 + 2 * (x / 2) by rw [mmir.eqn]; clear * -; decide +revert, mmir.eqn (7 * _)]
  --> ⊢ … ↔ mplus (↑y / 2 + 2 * (↑x / 2)) (mplus (if 7 * (code4 ↑u.2 ↑d.2 ↑l.2 ↑r.2 % 5) % 7 % 3 = 0 then 7 * (code4 ↑u.2 ↑d.2 ↑l.2 ↑r.2 % 5) else 7 * (code4 ↑u.2 ↑d.2 ↑l.2 ↑r.2 % 5) + 3 - 7 * (code4 ↑u.2 ↑d.2 ↑l.2 ↑r.2 % 5) % 7 % 3 * 2) (mmir ↑b)) = mmir g
  rw [(code4_eq (mir u).2 ..).2.1]; /-> ⊢ mplus (↑y / 2 + 2 * (↑x / 2)) (mplus (7 * (deg (mir u).2 + deg (mir d).2 + deg (mir l).2 + deg (mir r).2)) ↑(mir b)) = mmir g ↔ … -/ simp [code4_eq]

lemma opG_mir [S : Symm] (h : Legal k x) (hg : g < 35) : opG k x (mmir g) (mir p) (mir q) = sn p.1.1 * sn q.1.1 * opG k x g p q := by
  obtain ⟨a, b, h⟩ := h
  --> a : 0 < k;  b : k < 8
  --> h : (k = 2 → x < 2) ∧ (k = 5 → x % 128 < nten) ∧ (6 ≤ k → x < nten ∧ x % 2 = 0) ∧ (k = 4 → x = 0 ∨ x = 10)
  have this (n) : (-1 : ℤ) ^ n * (-1) ^ n = 1 := by simp [← mul_pow]
  have z (h : x = 0 ∨ x = 10) (i j) := mir_zero ▸ S.mirror (s := 0) (i := i) (j := j) (corner_ok h).1 hg
  --> z : x = 0 ∨ x = 10 → ∀ (i j : Ix), ten x (mmir g) 0 (mir i) (mir j) = sn i * sn j * ten x g 0 i j
  have w (x) (A : Fin nT) : wexp x (tmir A) = wexp x A := by simp [wexp.eqn, F.mirror, min_comm]
  have d (v) : dv3 x (mir v) = dv3 x v := by rw [dv3, dv3, dval.eqn, dval.eqn, incls_eq, incls_eq]; /-> ⊢ (if x % 5 = 4 then 16777216 * if Cls (x / 5) (mir v) then 1 else 0 else dtile (x % 5) (wexp (x / 5) ↑(mir v).1.1)) = if x % 5 = 4 then 16777216 * if Cls (x / 5) v then 1 else 0 else dtile (x % 5) (wexp (x / 5) ↑v.1.1) -/ simp [w]
  by_cases c : k = 5
  --> c : k = 5
  · simp only [c, opG]; rw [sum_mir, Finset.mul_sum]; refine sum_congr rfl fun v _ => ?_
    --> v : Ix × Bn;  x✝ : v ∈ univ
    --> ⊢ (if mir p = fuse x (mir v) (mir q).1.2 ∧ (mir q).2 = 0 ∧ wexp (x / 256) ↑(mir v).1.1 ≠ 0 then ten (x % 128) (mmir g) (mir v).2 (mir v).1 (mir q).1.1 else 0) = sn p.1.1 * sn q.1.1 * if p = fuse x v q.1.2 ∧ q.2 = 0 ∧ wexp (x / 256) ↑v.1.1 ≠ 0 then ten (x % 128) g v.2 v.1 q.1.1 else 0
    have this (a : Fin 4) : min (lmir a) 2 = min a.1 2 := by rw [lmir.eqn]; /-> ⊢ min (if ↑a < 2 then ↑a else 5 - ↑a) 2 = min (↑a) 2 -/ split <;> omega
    rw [show fuse x (mir v) (mir q).1.2 = mir (fuse x v q.1.2) by simp only [fuse, mir_pair, mir_lab, this]; /-> ⊢ ((mir v.1, mir v.2.1, if min (↑v.2.2) 2 < x / 128 % 2 * min (↑q.1.2.2) 2 then mir q.1.2.2 else mir v.2.2), mir q.1.2.1, if min (↑v.2.2) 2 < x / 128 % 2 * min (↑q.1.2.2) 2 then mir v.2.2 else mir q.1.2.2) = mir ((v.1, v.2.1, if min (↑v.2.2) 2 < x / 128 % 2 * min (↑q.1.2.2) 2 then q.1.2.2 else v.2.2), q.1.2.1, if min (↑v.2.2) 2 < x / 128 % 2 * min (↑q.1.2.2) 2 then v.2.2 else q.1.2.2) -/ split <;> rfl]
    --> ⊢ (if mir p = mir (fuse x v q.1.2) ∧ … then … else 0) = …
    simp +contextual [w, S.mirror, hg, h, c, fuse]
  --> c : ¬k = 5
  interval_cases k <;> simp at h c <;> simp +contextual [opG, this, S.mirror, hg, h, z, d, siteZ_mir, fun h => (F.small.1 x h g hg).2.1, F.keep, mul_comm (sn q.1.1), Nat.lt_succ_iff]

lemma opZ_mir [Symm] (h : Legal k x) (hb : b < 36) (y z) : opZ k x (mmir b) (mir y) (mir z) = sn y.2.1.1 * sn z.2.1.1 * opZ k x b y z := by
  rw [opZ, sum_mir, opZ, Finset.mul_sum]
  --> ⊢ (∑ x_1, if mplus (picked (mmir b) ↑(mir z).1) ↑(mir x_1) = ↑(mir y).1 then opG k x (↑(mir x_1)) (mir y).2 (mir z).2 else 0) = ∑ i, sn y.2.1.1 * sn z.2.1.1 * if mplus (picked b ↑z.1) ↑i = ↑y.1 then opG k x (↑i) y.2 z.2 else 0
  have : ∀ b < 36, ∀ a : Mon, picked (mmir b) (mmir a) = mmir (picked b a) := by simp only [picked.eqn, mmir.eqn]; decide +kernel
  simp only [mir_pair, mir_mon, opG_mir h (Fin.is_lt _), mul_ite, mul_zero, this b hb, fun g : Mon => mplus_mir_iff (b := g) (c := y.1) (picked_lt (b := b) (a := z.1)) g.castSucc.2 y.1.castSucc.2]

class Few (X : Type) [Fintype X] (n : outParam ℕ) : Prop where
  out : Fintype.card X ≤ n
instance : Few (Fin k) k := ⟨by simp⟩
instance : Few (Fin nD) 16 := ⟨by simp [F.sizes]⟩
instance : Few (Fin nT) 512 := ⟨by simp [F.sizes]⟩

section
variable {X Y R : Type} [Fintype X] [Fintype Y] [CommRing R] [LinearOrder R] [IsStrictOrderedRing R] {y z a b : R}
instance [h : Few X k] [e : Few Y x] : Few (X × Y) (k * x) := ⟨by grw [Fintype.card_prod, h.out, e.out]⟩
lemma abs_ite_le {P} [Decidable P] (h : |z| ≤ b) : |if P then z else 0| ≤ b := h.trans' (by split <;> simp)
lemma abs_sum_le [e : Few X k] [Zero X] {z : X → R} (h : ∀ i, |z i| ≤ b) : |∑ i, z i| ≤ k * b := by
  have := (abs_nonneg _).trans (h 0); grw [abs_sum_le_sum_abs, sum_le_sum fun i _ => h i, ← e.out]; /-> this : 0 ≤ b  ⊢ ∑ i, b ≤ ↑(Fintype.card X) * b -/ simp
lemma abs_mul_le (h : |y| ≤ a) (k : |z| ≤ b) : |y * z| ≤ a * b := abs_mul y z ▸ mul_le_mul h k (by simp) (h.trans' (by simp))
end

lemma ten_le : |ten k g s i j| ≤ 2 ^ 76 := by
  have this (h d j) : |pbyte h d j| ≤ 2 ^ 59 * 128 := abs_mul_le (by rw [hscale.eqn, abs_le]; omega) (by rw [abs_le]; /-> h d j : ℕ  ⊢ -128 ≤ ↑(d / 256 ^ j % 256) - 128 ∧ ↑(d / 256 ^ j % 256) - 128 ≤ 128 -/ omega)
  replace this (P i j) : |pval P i j| ≤ 2 ^ 59 * 128 := this ..
  grw [ten, sval, abs_sum_le_sum_abs, sum_le_card_nsmul _ _ _ fun _ _ => abs_ite_le (this ..), card_range, nsmul_eq_mul, scount.eqn]; /-> ⊢ ↑(if tstrip (trow k g (↑i.1) (↑s.2) (tdeg ↑j.1)) (pm s.1) = 0 then 0 else (sfirst (tstrip (trow k g (↑i.1) (↑s.2) (tdeg ↑j.1)) (pm s.1) + 1) - sfirst (tstrip (trow k g (↑i.1) (↑s.2) (tdeg ↑j.1)) (pm s.1))) % 1024) * (2 ^ 59 * 128) ≤ 2 ^ 76 -/ split <;> omega

lemma dv3_le : dv3 x v ≤ 2 ^ 48 := by
  have this (x A) : wexp x A ≤ 48 := by rw [wexp.eqn]; /-> ⊢ (if x = 0 then 24 else wdata x (min A (tmir A)) % 49) ≤ 48 -/ split <;> omega
  simp only [dv3, dval.eqn, incls_eq, dtile.eqn, pw.eqn]; /-> ⊢ (if x % 5 = 4 then 16777216 * if Cls (x / 5) v then 1 else 0 else if x % 5 = 0 then 2 ^ wexp (x / 5) ↑v.1.1 else if x % 5 = 1 then 2 ^ (48 - wexp (x / 5) ↑v.1.1) else if x % 5 + min (wexp (x / 5) ↑v.1.1) 1 = 3 then 16777216 else 0) ≤ 2 ^ 48 -/ split_ifs <;> first | decide | gcongr <;> simp [this]

lemma opZ_le {P} (h : 0 < k ∧ k < 8 ∧ (k = 2 → x < 2) ∧ P) (y z) : |opZ k x b y z| ≤ 35 * 2 ^ (kindbits k + 50) := abs_sum_le fun g => abs_ite_le <| by
  --> ⊢ |opG k x (↑g) y.2 z.2| ≤ 2 ^ (kindbits k + 50)
  obtain ⟨a, b, h⟩ := h
  --> a : 0 < k;  b : k < 8;  h : (k = 2 → x < 2) ∧ P
  have A {x u d l r} : |aZ x u d l r| ≤ 2 ^ 36 := by rw [aZ, araw.eqn, abs_le]; /-> ⊢ -2 ^ 36 ≤ ↑(offby 68719476736 (adata (x / 2) (x % 2) ↑u ↑d ↑l ↑r) 1024 % 137438953472) - 2 ^ 36 ∧ ↑(offby 68719476736 (adata (x / 2) (x % 2) ↑u ↑d ↑l ↑r) 1024 % 137438953472) - 2 ^ 36 ≤ 2 ^ 36 -/ omega
  have B {n : ℕ} (h : n ≤ 2 ^ 64 - 1) : |(n - 2 ^ 63 : ℤ)| ≤ 2 ^ 63 := by rw [abs_le]; /-> ⊢ -2 ^ 63 ≤ ↑n - 2 ^ 63 ∧ ↑n - 2 ^ 63 ≤ 2 ^ 63 -/ omega
  rw [kindbits.eqn]; interval_cases k <;> first | apply abs_ite_le | refine (abs_sum_le fun _ : Ix × Bn => abs_ite_le ten_le).trans ?_
  any_goals first | grw [ten_le] | grw [Nat.abs_cast, dv3_le] | grw [B (F.small.1 x (h.1 rfl) g g.2).1] | skip
  rotate_right
  --> a : 0 < 7;  b : 7 < 8;  h : (7 = 2 → x < 2) ∧ P
  --> ⊢ |siteZ (↑g) z.2.1.2 y.2.2 y.2.1.2 z.2.2| ≤ 2 ^ ((if 7 = 0 then 0 else if 7 = 1 then 0 else if 7 = 2 then 56 else if 7 = 3 then 24 else if 7 = 4 then 48 else if 7 = 5 then 48 else if 7 = 6 then 48 else 120) + 50)
  grw [siteZ, abs_sum_le fun _ => abs_sum_le fun _ => abs_mul_le (abs_mul_le A A) <| abs_sum_le fun b : Mon => abs_ite_le <|
    B (F.small.2 _ (code4_eq ..).1 _ (Nat.mod_lt _ two_pos) _ (Nat.mod_lt _ two_pos) _ b.2).1]
  --> ⊢ ↑4 * (↑4 * (2 ^ 36 * 2 ^ 36 * (↑35 * 2 ^ 63))) ≤ …
  all_goals simp

lemma opG_reach (h : Legal k x) (hg : g < 35) (o : k = 5 → x % 2 = 0) (e : opG k x g p q ≠ 0) : Reach g (deg p) (deg q) := by
  obtain ⟨a, b, h⟩ := h
  --> a : 0 < k;  b : k < 8
  --> h : (k = 2 → x < 2) ∧ (k = 5 → x % 128 < nten) ∧ (6 ≤ k → x < nten ∧ x % 2 = 0) ∧ (k = 4 → x = 0 ∨ x = 10)
  interval_cases k
  on_goal 5 => obtain ⟨v, -, e⟩ := exists_ne_zero_of_sum_ne_zero e
  --> o : 1 = 5 → x % 2 = 0;  e : opG 1 x g p q ≠ 0;  a : 0 < 1;  b : 1 < 8
  --> h : (1 = 2 → x < 2) ∧ (1 = 5 → x % 128 < nten) ∧ (6 ≤ 1 → x < nten ∧ x % 2 = 0) ∧ (1 = 4 → x = 0 ∨ x = 10)
  all_goals obtain ⟨c, e⟩ := ite_ne_right_iff.1 e
  --> c : p = q ∧ g = 0;  e : 1 ≠ 0
  · simp [c, Reach]; /-> ⊢ (tdeg ↑q.1.1.1 + min (↑q.1.2.2) 1 + min (↑q.2.2) 1 + (tdeg ↑q.1.1.1 + min (↑q.1.2.2) 1 + min (↑q.2.2) 1)) % 2 = 0 -/ omega
  --> o : 2 = 5 → x % 2 = 0;  e✝ : opG 2 x g p q ≠ 0;  a : 0 < 2;  b : 2 < 8
  --> h : (2 = 2 → x < 2) ∧ (2 = 5 → x % 128 < nten) ∧ (6 ≤ 2 → x < nten ∧ x % 2 = 0) ∧ (2 = 4 → x = 0 ∨ x = 10)
  --> c : p = q;  e : ↑(jconst x g) - 2 ^ 63 ≠ 0
  · have := (F.small.1 x (by omega) g hg).2.2; simp only [c, Reach]; /-> this : g / 7 % 2 = 0 ∨ jconst x g = 9223372036854775808  ⊢ deg q ≤ deg q + g / 7 ∧ deg q ≤ deg q + g / 7 ∧ (deg q + deg q + g / 7) % 2 = 0 -/ omega
  --> o : 3 = 5 → x % 2 = 0;  e✝ : opG 3 x g p q ≠ 0;  a : 0 < 3;  b : 3 < 8
  --> h : (3 = 2 → x < 2) ∧ (3 = 5 → x % 128 < nten) ∧ (6 ≤ 3 → x < nten ∧ x % 2 = 0) ∧ (3 = 4 → x = 0 ∨ x = 10)
  --> c : p = q ∧ g = 0;  e : ↑(dv3 x p.1) ≠ 0
  · simp [c, Reach]; omega
  --> o : 4 = 5 → x % 2 = 0;  e✝ : opG 4 x g p q ≠ 0;  a : 0 < 4;  b : 4 < 8
  --> h : (4 = 2 → x < 2) ∧ (4 = 5 → x % 128 < nten) ∧ (6 ≤ 4 → x < nten ∧ x % 2 = 0) ∧ (4 = 4 → x = 0 ∨ x = 10)
  --> c : p.1.2 = q.1.2 ∧ p.2 = q.2;  e : ten x g 0 p.1.1 q.1.1 ≠ 0
  · have := (ten_raw (nten_gt x) hg e).2.2.2 (by omega); simp [c, Reach] at this ⊢; omega
  --> o : 5 = 5 → x % 2 = 0;  e✝¹ : opG 5 x g p q ≠ 0;  a : 0 < 5;  b : 5 < 8
  --> h : (5 = 2 → x < 2) ∧ (5 = 5 → x % 128 < nten) ∧ (6 ≤ 5 → x < nten ∧ x % 2 = 0) ∧ (5 = 4 → x = 0 ∨ x = 10)
  --> v : Ix × Bn
  --> e✝ : (if p = fuse x v q.1.2 ∧ q.2 = 0 ∧ wexp (x / 256) ↑v.1.1 ≠ 0 then ten (x % 128) g v.2 v.1 q.1.1 else 0) ≠ 0
  --> c : p = fuse x v q.1.2 ∧ q.2 = 0 ∧ wexp (x / 256) ↑v.1.1 ≠ 0;  e : ten (x % 128) g v.2 v.1 q.1.1 ≠ 0
  · have := (ten_raw (by omega) hg e).2.2.2 (by omega); rw [c.1, fuse]; /-> this : Reach g (deg (v.1, v.2)) (deg q.1.1)  ⊢ Reach g (deg ((v.1, v.2.1, if min (↑v.2.2) 2 < x / 128 % 2 * min (↑q.1.2.2) 2 then q.1.2.2 else v.2.2), q.1.2.1, if min (↑v.2.2) 2 < x / 128 % 2 * min (↑q.1.2.2) 2 then v.2.2 else q.1.2.2)) (deg q) -/ split <;> simp [c.2, Reach] at this ⊢ <;> clear * - this <;> omega
  --> o : 6 = 5 → x % 2 = 0;  e✝ : opG 6 x g p q ≠ 0;  a : 0 < 6;  b : 6 < 8
  --> h : (6 = 2 → x < 2) ∧ (6 = 5 → x % 128 < nten) ∧ (6 ≤ 6 → x < nten ∧ x % 2 = 0) ∧ (6 = 4 → x = 0 ∨ x = 10)
  --> c : p.2 = 0 ∧ p.1.2 = q.2;  e : ten x g q.1.2 q.1.1 p.1.1 ≠ 0
  · have := (ten_raw (by omega) hg e).2.2.2 (by omega); simp [c, Reach] at this ⊢; omega
  --> o : 7 = 5 → x % 2 = 0;  e✝ : opG 7 x g p q ≠ 0;  a : 0 < 7;  b : 7 < 8
  --> h : (7 = 2 → x < 2) ∧ (7 = 5 → x % 128 < nten) ∧ (6 ≤ 7 → x < nten ∧ x % 2 = 0) ∧ (7 = 4 → x = 0 ∨ x = 10)
  --> c : p.1.1 = q.1.1 ∧ pclass (pm p.1.2.1) < keeplev x ↑p.1.1.1;  e : siteZ g q.1.2 p.2 p.1.2 q.2 ≠ 0
  obtain ⟨x, -, e⟩ := exists_ne_zero_of_sum_ne_zero e
  --> o : 7 = 5 → x✝ % 2 = 0;  e✝¹ : opG 7 x✝ g p q ≠ 0
  --> h : (7 = 2 → x✝ < 2) ∧ (7 = 5 → x✝ % 128 < nten) ∧ (6 ≤ 7 → x✝ < nten ∧ x✝ % 2 = 0) ∧ (7 = 4 → x✝ = 0 ∨ x✝ = 10)
  --> c : p.1.1 = q.1.1 ∧ pclass (pm p.1.2.1) < keeplev x✝ ↑p.1.1.1;  x : Fin 4
  --> e : (∑ y, aZ (↑x) q.1.2.1.1 p.2.1.1 p.1.2.1.1 q.2.1.1 * aZ (↑y) q.1.2.1.2 p.2.1.2 p.1.2.1.2 q.2.1.2 * ∑ b, if mplus (↑x / 2 + 2 * (↑y / 2)) (mplus (7 * (code4 ↑q.1.2.2 ↑p.2.2 ↑p.1.2.2 ↑q.2.2 % 5)) ↑b) = g then ↑(wraw (code4 ↑q.1.2.2 ↑p.2.2 ↑p.1.2.2 ↑q.2.2) (↑x % 2) (↑y % 2) ↑b) - 2 ^ 63 else 0) ≠ 0
  obtain ⟨y, -, e⟩ := exists_ne_zero_of_sum_ne_zero e
  --> y : Fin 4
  --> e : (aZ (↑x) q.1.2.1.1 p.2.1.1 p.1.2.1.1 q.2.1.1 * aZ (↑y) q.1.2.1.2 p.2.1.2 p.1.2.1.2 q.2.1.2 * ∑ b, if mplus (↑x / 2 + 2 * (↑y / 2)) (mplus (7 * (code4 ↑q.1.2.2 ↑p.2.2 ↑p.1.2.2 ↑q.2.2 % 5)) ↑b) = g then ↑(wraw (code4 ↑q.1.2.2 ↑p.2.2 ↑p.1.2.2 ↑q.2.2) (↑x % 2) (↑y % 2) ↑b) - 2 ^ 63 else 0) ≠ 0
  obtain ⟨b, -, e⟩ := exists_ne_zero_of_sum_ne_zero (right_ne_zero_of_mul e)
  --> b : Mon;  e : (if … then … else 0) ≠ 0
  obtain ⟨d, e⟩ := ite_ne_right_iff.1 e
  --> d : mplus (↑x / 2 + 2 * (↑y / 2)) (mplus (7 * (code4 ↑q.1.2.2 ↑p.2.2 ↑p.1.2.2 ↑q.2.2 % 5)) ↑b) = g
  --> e : ↑(wraw (code4 ↑q.1.2.2 ↑p.2.2 ↑p.1.2.2 ↑q.2.2) (↑x % 2) (↑y % 2) ↑b) - 2 ^ 63 ≠ 0
  obtain ⟨u, v, -⟩ := code4_eq q.1.2.2 p.2.2 p.1.2.2 q.2.2
  --> u : code4 ↑q.1.2.2 ↑p.2.2 ↑p.1.2.2 ↑q.2.2 < 65
  --> v : code4 ↑q.1.2.2 ↑p.2.2 ↑p.1.2.2 ↑q.2.2 % 5 = deg q.1.2.2 + deg p.2.2 + deg p.1.2.2 + deg q.2.2
  have w := (F.small.2 _ u (x % 2) (by omega) (y % 2) (by omega) b b.2).2.resolve_right (by omega)
  --> w : ↑b / 7 % 2 = 0
  replace d := ((mplus_eq (by omega) mplus_lt hg).1 d).1
  --> d : (↑x / 2 + 2 * (↑y / 2)) / 7 + mplus (7 * (code4 ↑q.1.2.2 ↑p.2.2 ↑p.1.2.2 ↑q.2.2 % 5)) ↑b / 7 = g / 7
  generalize f : mplus _ b = z at d
  --> z : ℕ;  f : mplus (7 * (code4 ↑q.1.2.2 ↑p.2.2 ↑p.1.2.2 ↑q.2.2 % 5)) ↑b = z
  --> d : (↑x / 2 + 2 * (↑y / 2)) / 7 + z / 7 = g / 7
  replace f := ((mplus_eq (by omega) (by omega) (by omega)).1 f).1
  --> f : 7 * (code4 ↑q.1.2.2 ↑p.2.2 ↑p.1.2.2 ↑q.2.2 % 5) / 7 + ↑b / 7 = z / 7
  simp [Reach, c] at v ⊢; clear * - v w d f; omega

end Neel.Peps

end
end

section -- Run.Sem

/-! The nodes as the unique solution of a triangular linear system, over any field with `2 ≠ 0`. -/
noncomputable section
open Finset Numerics
namespace Neel.Peps
variable {R : Type} {n : ℕ} [F : N.Ten] [G : N.Dag]

def Step [CommRing R] (V : ℕ → Mon × Ω → R) (x : Ω → R) (n : ℕ) (y : Mon × Ω) : Prop :=
  V n y * 2 ^ kindbits (nkind n) + (if nkind n = 1 then V (nsub n) y else 0) =
    if nkind n = 0 then if y.1 = 0 then x y.2 else 0 else ∑ z, opZ (nkind n) (narg n) (nsel n) y z * V (nsrc n) z

lemma legal (h : n < nnode) (k : nkind n ≠ 0) : Legal (nkind n) (narg n) := by have := G.nodes n h; unfold Legal; omega

lemma solvable (K : Ω) (d : ℕ) {u : ℤ} (u0 : 0 < u) (hu : ∀ e ≤ 513, 2 ^ e ∣ u) : ∃ V : ℕ → _ → ℤ, ∀ n < nnode, ∀ y,
    |V n y| ≤ u * (2 ^ 93) ^ d ∧ 2 ^ nbits n ∣ V n y ∧ (ndepth n ≤ d → Step V (if · = K then u else 0) n y) := by
  have D {P} [Decidable P] {a b : ℤ} (h : a ∣ b) : a ∣ if P then b else 0 := by split <;> simp [h]
  induction d with
  | zero =>
    --> ⊢ ∃ V, ∀ n < nnode, ∀ (y : Mon × Ω), |V n y| ≤ u * (2 ^ 93) ^ 0 ∧ 2 ^ nbits n ∣ V n y ∧ (ndepth n ≤ 0 → …)
    refine ⟨fun _ y => if y.1 = 0 then if y.2 = K then u else 0 else 0, fun n h y => ⟨abs_ite_le (abs_ite_le (by simp [abs_of_pos u0])), D (D (hu _ (G.bits n h).1)), fun _ => ?_⟩⟩
    --> n : ℕ;  h : n < nnode;  y : Mon × Ω;  x✝ : ndepth n ≤ 0
    --> ⊢ Step (fun x y => if y.1 = 0 then if y.2 = K then u else 0 else 0) (fun x => if x = K then u else 0) n y
    simp [Step, show nkind n = 0 by have := G.nodes n h; omega, kindbits.eqn]
  | succ d ih =>
    --> ih : ∃ V, ∀ n < nnode, ∀ (y : Mon × Ω), |V n y| ≤ u * (2 ^ 93) ^ d ∧ 2 ^ nbits n ∣ V n y ∧ (ndepth n ≤ d → Step V (fun x => if x = K then u else 0) n y)
    --> ⊢ ∃ V, ∀ n < nnode, ∀ (y : Mon × Ω), |V n y| ≤ u * (2 ^ 93) ^ (d + 1) ∧ 2 ^ nbits n ∣ V n y ∧ (ndepth n ≤ d + 1 → …)
    obtain ⟨V, H⟩ := ih
    --> V : ℕ → Mon × Ω → ℤ
    --> H : ∀ n < nnode, ∀ (y : Mon × Ω), |V n y| ≤ u * (2 ^ 93) ^ d ∧ 2 ^ nbits n ∣ V n y ∧ (ndepth n ≤ d → Step V (fun x => if x = K then u else 0) n y)
    have this (n) (h : n < nnode) (y : Mon × Ω) : 2 ^ (nbits n + kindbits (nkind n)) ∣ (if nkind n = 0 then if y.1 = 0 then if y.2 = K then u else 0 else 0 else
        ∑ z, opZ (nkind n) (narg n) (nsel n) y z * V (nsrc n) z) - if nkind n = 1 then V (nsub n) y else 0 := by
      obtain ⟨-, s, t, -⟩ := G.nodes n h; obtain ⟨a, b⟩ := le_min_iff.1 (G.bits n h).2
      --> s : nsrc n < nnode;  t : nsub n < nnode;  a : nbits n + kindbits (nkind n) ≤ nbits (nsrc n)
      --> b : nbits n + kindbits (nkind n) ≤ nbits (nsub n)
      refine .sub ?_ (D ((pow_dvd_pow _ b).trans (H _ t y).2.1)); split
      --> h✝ : nkind n = 0
      --> ⊢ 2 ^ (nbits n + kindbits (nkind n)) ∣ if y.1 = 0 then if y.2 = K then u else 0 else 0
      exacts [D (D (hu _ (a.trans (G.bits _ s).1))), dvd_sum fun z _ => ((pow_dvd_pow _ a).trans (H _ s z).2.1).mul_left _]
    choose! W w using this; simp only [pow_add, mul_right_comm _ (2 ^ _ : ℤ)] at w
    --> W : ℕ → Mon × Ω → ℤ
    --> w : ∀ n < nnode, ∀ (y : Mon × Ω), ((if nkind n = 0 then if y.1 = 0 then if y.2 = K then u else 0 else 0 else ∑ z, opZ (nkind n) (narg n) (nsel n) y z * V (nsrc n) z) - if nkind n = 1 then V (nsub n) y else 0) = 2 ^ nbits n * W n y * 2 ^ kindbits (nkind n)
    have e (n) (h : n < nnode) (k : ndepth n ≤ d) (y) : 2 ^ nbits n * W n y = V n y :=
      mul_right_cancel₀ (by simp) ((w n h y).symm.trans (sub_eq_of_eq_add ((H n h y).2.2 k).symm))
    refine ⟨fun n y => 2 ^ nbits n * W n y, fun n h y => ?_⟩
    --> n : ℕ;  h : n < nnode;  y : Mon × Ω
    --> ⊢ |(fun n y => 2 ^ nbits n * W n y) n y| ≤ u * (2 ^ 93) ^ (d + 1) ∧ 2 ^ nbits n ∣ (fun n y => 2 ^ nbits n * W n y) n y ∧ (ndepth n ≤ d + 1 → Step (fun n y => 2 ^ nbits n * W n y) (fun x => if x = K then u else 0) n y)
    obtain ⟨-, s, t, -, -, -, v, -⟩ := G.nodes n h
    --> s : nsrc n < nnode;  t : nsub n < nnode
    --> v : nkind n = 0 ∨ ndepth (nsrc n) < ndepth n ∧ ndepth (nsub n) < ndepth n
    refine ⟨le_of_mul_le_mul_right (a := |2 ^ kindbits (nkind n)|) ?_ (by simp), by simp, fun k => ?_⟩
    --> ⊢ … * |2 ^ kindbits (nkind n)| ≤ u * (2 ^ 93) ^ (d + 1) * |2 ^ kindbits (nkind n)|
    · have a : u ≤ u * (2 ^ 93) ^ d := le_mul_of_one_le_right u0.le (one_le_pow₀ (by simp))
      have b := le_mul_of_one_le_right (u0.le.trans a) (one_le_pow₀ one_le_two (n := kindbits (nkind n)))
      --> b : u * (2 ^ 93) ^ d ≤ u * (2 ^ 93) ^ d * 2 ^ kindbits (nkind n)
      grw [← abs_mul, ← w n h, abs_sub, abs_ite_le (H _ t y).1, abs_pow, abs_two, pow_succ _ d]; split
      --> h✝ : nkind n = 0
      --> ⊢ |if y.1 = 0 then if y.2 = K then u else 0 else 0| + u * (2 ^ 93) ^ d ≤ u * ((2 ^ 93) ^ d * 2 ^ 93) * 2 ^ kindbits (nkind n)
      · grw [abs_ite_le (abs_ite_le (abs_of_pos u0).le)]; /-> ⊢ u + u * (2 ^ 93) ^ d ≤ u * ((2 ^ 93) ^ d * 2 ^ 93) * 2 ^ kindbits (nkind n) -/ linarith only [a, b, u0]
      --> h✝ : ¬nkind n = 0
      --> ⊢ |∑ z, opZ (nkind n) (narg n) (nsel n) y z * V (nsrc n) z| + u * (2 ^ 93) ^ d ≤ u * ((2 ^ 93) ^ d * 2 ^ 93) * 2 ^ kindbits (nkind n)
      grw [abs_sum_le fun z => abs_mul_le (opZ_le (legal h ‹_›) y z) (H _ s z).1]
      --> ⊢ ↑(35 * (512 * 8 * (16 * 16 * 4) * (16 * 16 * 4))) * (35 * 2 ^ (kindbits (nkind n) + 50) * (u * (2 ^ 93) ^ d)) + u * (2 ^ 93) ^ d ≤ …
      simp only [Nat.cast_mul, Nat.cast_pow, Nat.cast_ofNat, pow_add, ← mul_assoc u]; generalize u * _ = B, (2 : ℤ) ^ kindbits _ = k at a b ⊢; /-> B k : ℤ;  a : u ≤ B;  b : B ≤ B * k  ⊢ 35 * (512 * 8 * (16 * 16 * 4) * (16 * 16 * 4)) * (35 * (k * 2 ^ 50) * B) + B ≤ B * 2 ^ 93 * k -/ linarith only [a, b, u0]
    --> k : ndepth n ≤ d + 1  ⊢ Step (fun n y => 2 ^ nbits n * W n y) (fun x => if x = K then u else 0) n y
    rw [Step, ← w n h]
    --> ⊢ (((if nkind n = 0 then if y.1 = 0 then if y.2 = K then u else 0 else 0 else ∑ z, opZ (nkind n) (narg n) (nsel n) y z * V (nsrc n) z) - if nkind n = 1 then V (nsub n) y else 0) + if nkind n = 1 then 2 ^ nbits (nsub n) * W (nsub n) y else 0) = if nkind n = 0 then if y.1 = 0 then if y.2 = K then u else 0 else 0 else ∑ z, ↑(opZ (nkind n) (narg n) (nsel n) y z) * (2 ^ nbits (nsrc n) * W (nsrc n) z)
    by_cases c : nkind n = 0; /-> c : nkind n = 0 -/ · simp [c]
    --> c : ¬nkind n = 0
    simp only [c, ↓reduceIte, e _ s (by omega), e _ t (by omega), sub_add_cancel, Int.cast_id]

set_option exponentiation.threshold 6000
lemma solved (K : Ω) : ∃ V : ℕ → _ → ℤ, ∀ n < nnode, ∀ y, |V n y| ≤ 2 ^ 513 * (2 ^ 93) ^ 11 ∧ Step V (if · = K then 2 ^ 513 else 0) n y :=
  (solvable K 11 (by positivity) fun _ => pow_dvd_pow 2).imp fun _ H n h y => (H n h y).imp_right (·.2 (G.nodes n h).2.2.2.2.2.1)
def ival (n y K) := (solved K).choose n y
lemma ival_spec (h : n < nnode) (y K) : |ival n y K| ≤ 2 ^ 513 * (2 ^ 93) ^ 11 ∧ Step (ival · · K) (if · = K then 2 ^ 513 else 0) n y := (solved K).choose_spec n h y
attribute [irreducible] ival

def Closed (N : ℕ → Mon × Ω → Prop) : Prop :=
  ∀ n < nnode, nkind n ≠ 0 → ∀ y, N n y → (nkind n = 1 → N (nsub n) y) ∧ ∀ z, opZ (nkind n) (narg n) (nsel n) y z ≠ 0 → N (nsrc n) z

variable [Field R] [NeZero (2 : R)]

variable (R) in
def nval (n y K) := (ival n y K / 2 ^ 513 : R)

lemma nval_step (h : n < nnode) (y K) : Step (nval R · · K) (if · = K then 1 else 0) n y := by
  have : _ = _ := (ival_spec h y K).2
  --> this : ((fun x1 x2 => ival x1 x2 K) n y * 2 ^ kindbits (nkind n) + if nkind n = 1 then (fun x1 x2 => ival x1 x2 K) (nsub n) y else 0) = if nkind n = 0 then if y.1 = 0 then (fun x => if x = K then 2 ^ 513 else 0) y.2 else 0 else ∑ z, ↑(opZ (nkind n) (narg n) (nsel n) y z) * (fun x1 x2 => ival x1 x2 K) (nsrc n) z
  replace := congr(($this : R) / 2 ^ 513)
  --> this : ↑… / 2 ^ 513 = ↑(if nkind n = 0 then … else …) / 2 ^ 513
  simpa [-Int.reducePow, Step, nval, add_div, ite_div, sum_div, ← mul_div_assoc, div_mul_eq_mul_div, two_ne_zero] using this

theorem Closed.unique {N} (C : Closed N) {V} {x : Ω → R} (H : ∀ n < nnode, ∀ y, N n y → Step V x n y) (n) (h : n < nnode) (y) (k : N n y) :
    V n y = ∑ K, x K * nval R n y K := by
  induction d : ndepth n using Nat.strong_induction_on generalizing n y with | h _ ih
  --> ih : ∀ m < n✝, ∀ n < nnode, ∀ (y : Mon × Ω), N n y → ndepth n = m → V n y = ∑ K, x K * nval R n y K
  --> d : ndepth n = n✝
  subst d
  --> ih : ∀ m < ndepth n, ∀ n < nnode, ∀ (y : Mon × Ω), N n y → ndepth n = m → V n y = ∑ K, x K * nval R n y K
  have a := H n h y k; have b := Fintype.sum_congr _ _ fun K => congr_arg (x K * ·) (nval_step h y K)
  --> a : Step V x n y
  --> b : ∑ a, x a * ((fun x1 x2 => nval R x1 x2 a) n y * 2 ^ kindbits (nkind n) + if nkind n = 1 then (fun x1 x2 => nval R x1 x2 a) (nsub n) y else 0) = ∑ a, x a * if nkind n = 0 then if y.1 = 0 then (fun x => if x = a then 1 else 0) y.2 else 0 else ∑ z, ↑(opZ (nkind n) (narg n) (nsel n) y z) * (fun x1 x2 => nval R x1 x2 a) (nsrc n) z
  simp only [mul_add, sum_add_distrib, ← mul_assoc, ← Finset.sum_mul] at b
  --> b : ((∑ i, x i * nval R n y i) * 2 ^ kindbits (nkind n) + ∑ x_1, x x_1 * if nkind n = 1 then nval R (nsub n) y x_1 else 0) = ∑ x_1, x x_1 * if nkind n = 0 then if y.1 = 0 then if y.2 = x_1 then 1 else 0 else 0 else ∑ x, ↑(opZ (nkind n) (narg n) (nsel n) y x) * nval R (nsrc n) x x_1
  refine mul_right_cancel₀ (pow_ne_zero _ two_ne_zero) (add_right_cancel (a.trans (.trans ?_ (b.symm.trans (congr_arg _ ?_))))) <;> clear a b <;>
    obtain ⟨-, s, t, -, -, -, u, -⟩ := G.nodes n h <;> split
  --> s : nsrc n < nnode;  t : nsub n < nnode
  --> u : nkind n = 0 ∨ ndepth (nsrc n) < ndepth n ∧ ndepth (nsub n) < ndepth n;  h✝ : nkind n = 0
  --> ⊢ (if y.1 = 0 then x y.2 else 0) = ∑ x_1, x x_1 * if y.1 = 0 then if y.2 = x_1 then 1 else 0 else 0
  · simp
  --> s : nsrc n < nnode;  t : nsub n < nnode
  --> u : nkind n = 0 ∨ ndepth (nsrc n) < ndepth n ∧ ndepth (nsub n) < ndepth n;  h✝ : ¬nkind n = 0
  --> ⊢ ∑ z, ↑(opZ (nkind n) (narg n) (nsel n) y z) * V (nsrc n) z = ∑ x_1, x x_1 * ∑ x, ↑(opZ (nkind n) (narg n) (nsel n) y x) * nval R (nsrc n) x x_1
  · simp only [Finset.mul_sum, mul_left_comm (x _)]; rw [sum_comm]; refine sum_congr rfl fun z _ => ?_
    --> z : Mon × Ω;  x✝ : z ∈ univ
    --> ⊢ … = ∑ x_1, ↑(opZ (nkind n) (narg n) (nsel n) y z) * (x x_1 * nval R (nsrc n) z x_1)
    rw [← Finset.mul_sum, mul_eq_mul_left_iff, or_iff_not_imp_right]
    --> ⊢ ¬↑(opZ (nkind n) (narg n) (nsel n) y z) = 0 → V (nsrc n) z = ∑ i, x i * nval R (nsrc n) z i
    exact fun e => ih _ (by omega) _ s z ((C n h ‹_› y k).2 z fun c => by simp [c] at e) rfl
  --> s : nsrc n < nnode;  t : nsub n < nnode
  --> u : nkind n = 0 ∨ ndepth (nsrc n) < ndepth n ∧ ndepth (nsub n) < ndepth n;  h✝ : nkind n = 1
  --> ⊢ ∑ x_1, x x_1 * nval R (nsub n) y x_1 = V (nsub n) y
  · exact (ih _ (by omega) _ t y ((C n h (by omega) y k).1 ‹_›) rfl).symm
  --> s : nsrc n < nnode;  t : nsub n < nnode
  --> u : nkind n = 0 ∨ ndepth (nsrc n) < ndepth n ∧ ndepth (nsub n) < ndepth n;  h✝ : ¬nkind n = 1
  --> ⊢ ∑ x_1, x x_1 * 0 = 0
  · simp

lemma sn_sq (i) : (sn i : R) * sn i = 1 := by simp [← mul_pow]

lemma nval_mir [Symm] (h : n < nnode) (y K) : nval R (nmir n) (mir y) (mir K) * (sn y.2.1.1 * sn K.1.1) = nval R n y K := by
  refine (Closed.unique (N := ⊤) (by simp [Closed]) (V := fun n y => nval R (nmir n) (mir y) (mir K) * (sn y.2.1.1 * sn K.1.1)) (x := (if · = K then 1 else 0))
    (fun n h y _ => ?_) n h y trivial).trans (by simp)
  --> h✝ : n✝ < nnode;  x✝ : ⊤ n y  ⊢ Step (fun n y => …) (fun x => if x = K then 1 else 0) n y
  obtain ⟨-, -, -, a, b, -⟩ := G.nodes n h
  --> a : nmir n < nnode;  b : nsel n < 36
  have := congr_arg (· * (sn y.2.1.1 * sn K.1.1 : R)) (nval_step a (mir y) (mir K))
  simp only [G.mirror n h] at this
  --> this : (nval R (nmir n) (mir y) (mir K) * 2 ^ kindbits (nkind n) + if nkind n = 1 then nval R (nmir (nsub n)) (mir y) (mir K) else 0) * (↑(sn y.2.1.1) * ↑(sn K.1.1)) = (if nkind n = 0 then if (mir y).1 = 0 then if (mir y).2 = mir K then 1 else 0 else 0 else ∑ x, ↑(opZ (nkind n) (narg n) (mmir (nsel n)) (mir y) x) * nval R (nmir (nsrc n)) x (mir K)) * (↑(sn y.2.1.1) * ↑(sn K.1.1))
  refine .trans (by split <;> ring) (this.trans ?_)
  --> ⊢ (if nkind n = 0 then if (mir y).1 = 0 then if (mir y).2 = mir K then 1 else 0 else 0 else ∑ x, ↑(opZ (nkind n) (narg n) (mmir (nsel n)) (mir y) x) * nval R (nmir (nsrc n)) x (mir K)) * (↑(sn y.2.1.1) * ↑(sn K.1.1)) = if nkind n = 0 then if y.1 = 0 then (fun x => if x = K then 1 else 0) y.2 else 0 else ∑ z, ↑(opZ (nkind n) (narg n) (nsel n) y z) * … (nsrc n) z
  split
  --> h✝ : nkind n = 0
  --> ⊢ (if (mir y).1 = 0 then if (mir y).2 = mir K then 1 else 0 else 0) * (↑(sn y.2.1.1) * ↑(sn K.1.1)) = …
  · simp +contextual [show mir y.1 = 0 ↔ y.1 = 0 from mir_inj (y := 0) |>.symm.trans (by simp [show mir (0 : Mon) = 0 from Fin.ext (by simp)]) |>.symm, ← mul_pow]
  --> h✝ : ¬nkind n = 0  ⊢ (∑ x, …) * (↑(sn y.2.1.1) * ↑(sn K.1.1)) = …
  rw [sum_mir, Finset.sum_mul]; refine sum_congr rfl fun z _ => ?_
  --> z : Mon × Ω;  x✝ : z ∈ univ
  --> ⊢ ↑(opZ (nkind n) (narg n) (mmir (nsel n)) (mir y) (mir z)) * nval R (nmir (nsrc n)) (mir z) (mir K) * (↑(sn y.2.1.1) * ↑(sn K.1.1)) = …
  simp only [opZ_mir (legal h ‹_›) b, Int.cast_mul]; have := sn_sq (R := R) y.2.1.1; clear * - this; /-> this : ↑(sn y.2.1.1) * ↑(sn y.2.1.1) = 1  ⊢ ↑(sn y.2.1.1) * ↑(sn z.2.1.1) * … * nval R (nmir (nsrc n)) (mir z) (mir K) * (↑(sn y.2.1.1) * ↑(sn K.1.1)) = ↑(opZ (nkind n) (narg n) (nsel n) y z) * (nval R (nmir (nsrc n)) (mir z) (mir K) * (↑(sn z.2.1.1) * ↑(sn K.1.1))) -/ grobner

lemma deg_lt (p : Ω) : deg p < 5 := by have := tdeg_lt p.1.1.1; simp; /-> this : tdeg ↑p.1.1.1 < 3  ⊢ tdeg ↑p.1.1.1 + min (↑p.1.2.2) 1 + min (↑p.2.2) 1 < 5 -/ omega
lemma need_lt {s a d} (h : need s a d ≠ 0) : s ≠ 0 ∧ a < 35 := (ite_ne_right_iff.1 (need.eqn .. ▸ h)).1
lemma target_eq {s d a} {g : Mon} (ha : a < 36) (hd : d < 5) (h : need s (mplus a g) d ≠ 0) : target s a g = mplus a g :=
  (target.eqn s a g ha g.2).trans (if_neg fun e => h (sum_eq_zero_iff.1 e d (mem_range.2 hd)))

lemma closed {j} (hj : j < njob) : Closed fun n y => need (jset j n) y.1 (deg y.2) ≠ 0 := fun n h k y N => by
  --> ⊢ (nkind n = 1 → (fun n y => need (jset j n) (↑y.1) (deg y.2) ≠ 0) (nsub n) y) ∧ ∀ (z : Mon × Ω), opZ (nkind n) (narg n) (nsel n) y z ≠ 0 → (fun n y => need (jset j n) (↑y.1) (deg y.2) ≠ 0) (nsrc n) z
  have L {k x b t} (z : Mon × Ω) (g : Mon) (i : k = 1 ∨ k = 3 → y.2 = z.2 ∧ g.1 = 0) (h : leaks k x b (jset j n) t = 0) (e : mplus (picked b z.1) g = y.1) (r : x = 0 → Reach g (deg y.2) (deg z.2)) : need t z.1 (deg z.2) ≠ 0 := fun c => by
    --> k x b t : ℕ;  z : Mon × Ω;  g : Mon;  i : k = 1 ∨ k = 3 → y.2 = z.2 ∧ ↑g = 0
    --> h : leaks k x b (jset j n) t = 0;  e : mplus (picked b ↑z.1) ↑g = ↑y.1
    --> r : x = 0 → Reach (↑g) (deg y.2) (deg z.2);  c : need t (↑z.1) (deg z.2) = 0  ⊢ False
    simp only [leaks.eqn, sum_eq_zero_iff, mem_range] at h
    --> h : ∀ i < 35, ∀ i_1 < 5, (if need t i i_1 ≠ 0 then 0 else if k = 1 ∨ k = 3 then need (jset j n) (picked b i) i_1 else x + feeding (jset j n) (picked b i) i_1) = 0
    replace h := (if_neg (· c)).symm.trans (h _ z.1.2 _ (deg_lt z.2))
    --> h : (if k = 1 ∨ k = 3 then need (jset j n) (picked b ↑z.1) (deg z.2) else x + feeding (jset j n) (picked b ↑z.1) (deg z.2)) = 0
    split_ifs at h with k
    --> i : k✝ = 1 ∨ k✝ = 3 → y.2 = z.2 ∧ ↑g = 0;  k : k✝ = 1 ∨ k✝ = 3
    --> h : need (jset j n) (picked b ↑z.1) (deg z.2) = 0
    · simp only [← e, i k, mplus_zero picked_lt] at N; /-> N : need (jset j n) (picked b ↑z.1) (deg z.2) ≠ 0 -/ exact N h
    --> i : k✝ = 1 ∨ k✝ = 3 → y.2 = z.2 ∧ ↑g = 0;  k : ¬(k✝ = 1 ∨ k✝ = 3)
    --> h : x + feeding (jset j n) (picked b ↑z.1) (deg z.2) = 0
    obtain ⟨x, h⟩ := Nat.add_eq_zero_iff.1 h
    --> r : x✝ = 0 → Reach (↑g) (deg y.2) (deg z.2)
    --> h✝ : x✝ + feeding (jset j n) (picked b ↑z.1) (deg z.2) = 0;  x : x✝ = 0
    --> h : feeding (jset j n) (picked b ↑z.1) (deg z.2) = 0
    rw [feeding.eqn _ _ _ picked_lt (deg_lt _), sum_eq_zero_iff] at h
    --> h : ∀ i ∈ range 35, (if target (jset j n) (picked b ↑z.1) i = 35 then 0 else ∑ d ∈ range 5, need (jset j n) (mplus (picked b ↑z.1) i) d * reach i d (deg z.2)) = 0
    replace h := h g (by simp)
    --> h : (if target (jset j n) (picked b ↑z.1) ↑g = 35 then 0 else ∑ d ∈ range 5, need (jset j n) (mplus (picked b ↑z.1) ↑g) d * reach (↑g) d (deg z.2)) = 0
    rw [target_eq picked_lt (deg_lt _) (by rw [e]; exact N), e, if_neg y.1.2.ne, sum_eq_zero_iff] at h
    --> h : ∀ i ∈ range 5, need (jset j n) (↑y.1) i * reach (↑g) i (deg z.2) = 0
    exact mul_ne_zero N (by rw [reach.eqn, if_pos (by exact r x)]; simp) (h _ (mem_range.2 (deg_lt _)))
  have C := ((G.closed j hj n h).resolve_left (need_lt N).1).resolve_left k
  --> C : leaks (nkind n) (if nkind n = 5 then narg n % 2 else 0) (nsel n) (jset j n) (jset j (nsrc n)) = 0 ∧ leaks 1 0 35 (jset j n) (jset j (nsub n)) = 0
  refine ⟨fun e => L y 0 (by simp) C.2 (by rw [picked_top, Fin.val_zero, mplus_zero (by omega)]) (by rw [Reach]; omega), fun z e => ?_⟩
  --> z : Mon × Ω;  e : opZ (nkind n) (narg n) (nsel n) y z ≠ 0
  obtain ⟨g, -, e⟩ := exists_ne_zero_of_sum_ne_zero e
  --> g : Mon
  --> e : (if mplus (picked (nsel n) ↑z.1) ↑g = ↑y.1 then opG (nkind n) (narg n) (↑g) y.2 z.2 else 0) ≠ 0
  --> ⊢ need (jset j (nsrc n)) (↑z.1) (deg z.2) ≠ 0
  obtain ⟨r, e⟩ := ite_ne_right_iff.1 e
  --> r : mplus (picked (nsel n) ↑z.1) ↑g = ↑y.1;  e : opG (nkind n) (narg n) (↑g) y.2 z.2 ≠ 0
  exact L z g (fun k => by obtain k | k := k <;> rw [show nkind n = _ from k] at e <;> exact (ite_ne_right_iff.1 e).1) C.1 r fun x => opG_reach (legal h k) g.2 (ite_eq_right_iff.1 x) e

-- Left out here: 64 repetitive declarations (eqn, eqn, eqn, …, eqn).

macro "outer" : tactic => `(tactic| try simp only [Finset.mul_sum, Finset.sum_mul, ite_sum_zero, ite_zero_sum, smul_sum, sum_smul])

open Lean Elab Tactic in
/-- Match nested sums.  Each digit is the position on the left of the outermost sum on the right, or 0 for the first that fits. -/
elab "sums" n:num xs:(colGt ident)* : tactic => focus do
  evalTactic (← `(tactic| outer))
  for (d, i) in n.raw[0].getAtomVal.toList.zipIdx do
    let t := (← getMainTarget).consumeMData
    let some d ← (if d ≠ '0' then pure (some (d.toNat - 49)) else withMainContext <| (List.range 12).findM? fun k =>
      let e := k.repeat (fun e => if e.isAppOfArity ``Finset.sum 5 then e.appArg!.getLambdaBody else e) t.appFn!.appArg!
      pure (e.isAppOfArity ``Finset.sum 5) <&&> Meta.withReducibleAndInstances (Meta.isDefEq (e.getArg! 3) (t.appArg!.getArg! 3))) | throwError "no sum fits {t}"
    for k in (List.range d).reverse do
      evalTactic (← `(tactic| refine Eq.trans $(← k.foldM (fun _ _ e => `(sum_congr rfl fun _ _ => $e)) (← `(sum_comm))) ?_))
    evalTactic (← `(tactic| refine sum_congr rfl fun $(xs.getD i (← `(ident| x))) _ => ?_))

variable {q t ξ ζ f γ η κ k x s a b c d e g w n : ℕ} [Fact q.Prime] {M : Type} [AddCommMonoid M] {i : Ix} {u r : Bn}

lemma cast_mod (n b : ℕ) : (b % n : ℕ) = (b - n * (b / n : ℕ) : ZMod q) := by rw [eq_sub_iff_add_eq]; norm_cast; /-> ⊢ ↑(b % n + n * (b / n)) = ↑b -/ rw [Nat.mod_add_div]
@[simp] lemma mulq_cast : (mulq q a b : ZMod q) = a * b := by rw [mulq.eqn]; /-> ⊢ ↑((if b < 65536 then a * b else (if b < 4294967296 then a * (b / 65536) else a * (b / 4294967296) % q * 65536 + a * (b / 65536 % 65536)) % q * 65536 + a * (b % 65536)) % q) = ↑a * ↑b -/ split_ifs <;> simp [cast_mod 65536, Nat.div_div_eq_div_mul] <;> ring
@[simp] lemma subq_cast : (subq q a b : ZMod q) = a - b := by
  have := (b - a).mod_lt (NeZero.pos q); rw [subq.eqn]; /-> this : (b - a) % q < q  ⊢ ↑(if b ≤ a then (a - b) % q else q - (b - a) % q) = ↑a - ↑b -/ split <;> simp (disch := omega) [Nat.cast_sub]
@[simp] lemma dotq_cast (h A B C D E F G H) : (dotq q a b c d e f g h A B C D E F G H : ZMod q) = a * A + b * B + c * C + d * D + e * E + f * F + g * G + h * H := by
  simp [dotq.eqn, cast_mod 32768, Nat.div_div_eq_div_mul]; ring
@[simp] lemma powq_cast : (powq n q x : ZMod q) = x ^ n := by
  fun_induction powq; /-> ⊢ ↑1 = ↑x✝ ^ 0 -/ simp
  --> h✝ : ¬n✝ = 0;  ih1✝ : ↑(powq (n✝ / 2) q (mulq q x✝ x✝)) = ↑(mulq q x✝ x✝) ^ (n✝ / 2)
  --> ⊢ ↑(mulq q (powq (n✝ / 2) q (mulq q x✝ x✝)) (if n✝ % 2 = 0 then 1 else x✝)) = ↑x✝ ^ n✝
  rename_i n _ _ ih; conv_rhs => rw [← n.div_add_mod 2]
  --> h✝ : ¬n = 0;  ih : ↑(powq (n / 2) q (mulq q x✝ x✝)) = ↑(mulq q x✝ x✝) ^ (n / 2)
  --> ⊢ ↑(mulq q (powq (n / 2) q (mulq q x✝ x✝)) (if n % 2 = 0 then 1 else x✝)) = ↑x✝ ^ (2 * (n / 2) + n % 2)
  rw [mulq_cast, ih]; /-> ⊢ ↑(mulq q x✝ x✝) ^ (n / 2) * ↑(if n % 2 = 0 then 1 else x✝) = ↑x✝ ^ (2 * (n / 2) + n % 2) -/ obtain e | e := n.mod_two_eq_zero_or_one <;> simp [e] <;> ring

attribute [simp, push_cast] mulq_cast subq_cast powq_cast ZMod.natCast_mod Nat.cast_ite Int.cast_ite powy.eqn powz.eqn powf.eqn powg.eqn powh.eqn pow2.eqn

def In (w A : ℕ) : Prop := spanlo w ≤ A ∧ A < w / 1024 % 1024 deriving Decidable
@[simp] lemma inspan_eq : inspan w a = if In w a then 1 else 0 := inspan.eqn ..
@[simp] lemma In.back (h : In w a) : spanlo w + (a - spanlo w) = a := Nat.add_sub_of_le h.1

lemma sum_within (G : ℕ → M) : ∑ n ∈ range (spanlen k w), G n = ∑ A ∈ range k, if In w A then G (A - spanlo w) else 0 := by
  rw [← sum_filter]; refine .trans (by rw [← spanlen.eqn]; simp) ((sum_Ico_eq_sum_range (G <| · - spanlo w) (spanlo w) (min (w / 1024 % 1024) k)).symm.trans ?_)
  --> ⊢ ∑ k ∈ Ico (spanlo w) (min (w / 1024 % 1024) k), G (k - spanlo w) = ∑ a ∈ range k with In w a, G (a - spanlo w)
  congr 1; ext; rw [mem_filter]; simp [In]; /-> ⊢ spanlo w ≤ a✝ ∧ a✝ < w / 1024 % 1024 ∧ a✝ < k ↔ a✝ < k ∧ spanlo w ≤ a✝ ∧ a✝ < w / 1024 % 1024 -/ omega
lemma sum_span (G : ℕ → M) : ∑ n ∈ range (spanlen nT w), G n = ∑ A : Fin nT, if In w A then G (A - spanlo w) else 0 := by rw [sum_within, Finset.sum_range]
lemma sum_pairs [N.Ten] (G : ℕ → M) : ∑ n ∈ range (spanlen nP w), G n = ∑ m, if In w (pm m) then G (pm m - spanlo w) else 0 := by rw [sum_within, sum_pm]
lemma sum_depth [N.Ten] (G : ℕ → M) : ∑ n ∈ range (min k nP), G n = ∑ m, if pm m < k then G (pm m) else 0 := by
  rw [← sum_pm fun m => if m < k then G m else 0, ← sum_filter]; congr 1; ext; /-> ⊢ a✝ ∈ range (min k nP) ↔ a✝ ∈ {a ∈ range nP | a < k} -/ simp [and_comm]

lemma sum_val (G : Fin n → M) : ∑ i : Fin n, (if c = i then G i else 0) = if h : c < n then G ⟨c, h⟩ else 0 := by
  split_ifs with h; simp [← Fin.ext_iff (a := ⟨c, h⟩)]; /-> h : ¬c < n  ⊢ (∑ i, if c = ↑i then G i else 0) = 0 -/ exact sum_eq_zero fun _ _ => if_neg (by omega)

lemma planedot_raw (A B C D E F G H) : planedot q n d H G F E D C B A = letI v := pbyte n d
    (A * v 0 + B * v 1 + C * v 2 + D * v 3 + E * v 4 + F * v 5 + G * v 6 + H * v 7 : ZMod q) := by
  have this (s) : (if s ≤ 8 * q then 8 * q - s else (q - 1) * s : ℕ) = (-s : ZMod q) := by split <;> simp [Nat.cast_sub, NeZero.one_le, *]
  rw [planedot.eqn]; dsimp only; generalize e : _ + 128 * _ = y
  --> y : ℕ
  --> e : (d / 72057594037927936 % 256 * H + d / 281474976710656 % 256 * G + d / 1099511627776 % 256 * F + d / 4294967296 % 256 * E + d / 16777216 % 256 * D + d / 65536 % 256 * C + d / 256 % 256 * B + d % 256 * A + 128 * if H + G + F + E + D + C + B + A ≤ 8 * q then 8 * q - (H + G + F + E + D + C + B + A) else (q - 1) * (H + G + F + E + D + C + B + A)) = y
  --> ⊢ ↑(mulq q (y % q) (hscale (n / 144115188075855872))) = …
  rw [mulq_cast, ZMod.natCast_mod, ← e, Nat.cast_add, Nat.cast_mul, this]; simp [pbyte, -Int.natCast_emod, -Int.natCast_mod]; ring
@[simp, push_cast] lemma planedot_eq (A B C D E F G H) : planedot q (planehead n) (planerow (8 * n + a)) H G F E D C B A = letI v := pval n a
    (A * v 0 + B * v 1 + C * v 2 + D * v 3 + E * v 4 + F * v 5 + G * v 6 + H * v 7 : ZMod q) := by rw [pval, planedot_raw]

lemma sum_sval (X : ℕ → Fin 8 → ZMod q) : ∑ j : Ix, X j.1 j.2 * sval s a j = ∑ n ∈ range (scount s), letI B := htile (planehead (sfirst s + n))
    if B < nT then ∑ j, X B j * pval (sfirst s + n) a j else 0 := by
  have this (N) (B : ℕ → ℕ) (v : ℕ → ℕ → ℤ) : ∑ j : Ix, X j.1 j.2 * (∑ n ∈ range N, if B n = j.1 then v n j.2 else 0 : ℤ) =
      ∑ n ∈ range N, if B n < nT then ∑ j, X (B n) j * v n j else 0 := by push_cast [Fintype.sum_prod_type]; sums 3; /-> x✝ : x✝¹ ∈ range N  ⊢ (∑ x, ∑ x_1, X (↑x) x_1 * if B x✝¹ = ↑x then ↑(v x✝¹ ↑x_1) else 0) = ∑ x, if B x✝¹ < nT then X (B x✝¹) x * ↑(v x✝¹ ↑x) else 0 -/ simp [sum_val]
  simp -implicitDefEqProofs only [sval_def]; /-> ⊢ ∑ x, X (↑x.1) x.2 * ↑(∑ n ∈ range (scount s), if htile (planehead (sfirst s + n)) = ↑x.1 then pval (sfirst s + n) a ↑x.2 else 0) = … -/ exact this _ (fun n => htile (planehead (sfirst s + n))) fun n => pval (sfirst s + n) a

@[simp] def ei (i : Ix) := i.1.1 * 8 + i.2
@[simp] def eb (u : Bn) := pr u.1 * 4 + u.2

variable [F : N.Ten]

variable (q t κ) in
def cell (c A : ℕ) (w : Pr × Pr × Fin 8) : ZMod q := letI v := crun κ c A (pm w.1); letI y := ccell κ v (pm w.2.1)
  if pm w.1 < cdepth κ c A ∧ In v (pm w.2.1) ∧ y ≠ 0 then vvalue q t κ y (7 - w.2.2) else 0

variable (q t κ) in
def Reg (n : ℕ) : Mon × Ω → ZMod q := fun (a, ((A, i), m, l), p, j) => ∑ c ∈ Ico (cfirst κ n) (cfirst κ (n + 1)),
  if cmon c = a ∧ cmid c = l ∧ cinner c = j then cscale q c * cell q t κ c A (p, m, i) else 0
@[simp] lemma chan_lt : cmon c < 35 ∧ cmid c < 4 ∧ cinner c < 4 := by rw [cmon.eqn, cmid.eqn, cinner.eqn]; /-> ⊢ valias 2 c % 35 < 35 ∧ valias 3 c % 4 < 4 ∧ valias 4 c % 4 < 4 -/ omega

lemma cls_iff (v) : Cls c v ↔ incls c v.1.1 (pm v.2.1) v.2.2 ≠ 0 := by simp [incls_eq]

lemma sum_legs {X : Type} [Fintype X] : letI P (Y : Type) [Fintype Y] := ∀ G : X × Y → M, ∑ p, G p = ∑ l, ∑ x, G (x, l); P (Fin 4) ∧ P (Fin 8) ∧ P Bn := by
  and_intros <;> exact Fintype.sum_prod_type_right

lemma sum_reg (K : _ → ZMod q) : ∑ z, K z * Reg q t κ n z = ∑ c ∈ Ico (cfirst κ n) (cfirst κ (n + 1)), cscale q c * ∑ A : Fin nT, ∑ w,
    K (⟨cmon c, by simp⟩, ((A, w.2.2), w.2.1, ⟨cmid c, by simp⟩), w.1, ⟨cinner c, by simp⟩) * cell q t κ c A w := by
  rw [Fintype.sum_prod_type]; simp only [sum_legs, Fintype.sum_prod_type (α₂ := Pr × Fin 8), Reg]; sums 00000
  --> x✝⁸ : x✝⁹ ∈ Ico (cfirst κ n) (cfirst κ (n + 1));  x✝⁷ : Fin nT;  x✝⁶ : x✝⁷ ∈ univ;  x✝⁵ : Pr
  --> x✝⁴ : x✝⁵ ∈ univ;  x✝³ : Fin 8;  x✝² : x✝³ ∈ univ;  x✝¹ : Pr;  x✝ : x✝¹ ∈ univ
  --> ⊢ (∑ x, ∑ x_1, ∑ x_2, K (x, ((x✝⁷, x✝³), x✝¹, x_2), x✝⁵, x_1) * if cmon x✝⁹ = ↑x ∧ cmid x✝⁹ = ↑x_2 ∧ cinner x✝⁹ = ↑x_1 then ↑(cscale q x✝⁹) * cell q t κ x✝⁹ ↑x✝⁷ (x✝⁵, x✝¹, x✝³) else 0) = ↑(cscale q x✝⁹) * (K (⟨cmon x✝⁹, ⋯⟩, ((x✝⁷, x✝³), x✝¹, ⟨cmid x✝⁹, ⋯⟩), x✝⁵, ⟨cinner x✝⁹, ⋯⟩) * cell q t κ x✝⁹ ↑x✝⁷ (x✝⁵, x✝¹, x✝³))
  simp [ite_and, sum_val, mul_left_comm]

def Rows (r : ℕ) (p : Ω) : Prop := Cls (r / 2) p.1 ∧ deg p.2 = r % 2 deriving Decidable

lemma joinslab_eq (A : Fin nT) (l : Fin 4) : joinslab q t κ x c d A l = ∑ w, if Cls x ((A, w.2.2), w.2.1, l) then cell q t κ d A w * cell q t κ c A w else 0 := by
  rw [joinslab.eqn]; dsimp only; split_ifs with e; swap; /-> e : ¬min (tdeg ↑A + min (↑l) 1) 2 = x % 3  ⊢ ↑0 = ∑ w, if Cls x ((A, w.2.2), w.2.1, l) then cell q t κ d (↑A) w * cell q t κ c (↑A) w else 0 -/ simp [Cls, e]
  --> e : min (tdeg ↑A + min (↑l) 1) 2 = x % 3
  --> ⊢ ↑((∑ p ∈ range (min (min (cdepth κ c ↑A) (cdepth κ d ↑A)) nP), ∑ n ∈ range (spanlen nP (crun κ c (↑A) p)), if inspan (crun κ d (↑A) p) (spanlo (crun κ c (↑A) p) + n) ≠ 0 ∧ (x < 3 ∨ incls x (↑A) (spanlo (crun κ c (↑A) p) + n) ↑l ≠ 0) then pairdot q t κ (ccell κ (crun κ c (↑A) p) (spanlo (crun κ c (↑A) p) + n)) (ccell κ (crun κ d (↑A) p) (spanlo (crun κ c (↑A) p) + n)) else 0) % q) = …
  have this (m) : x < 3 → incls x A m l ≠ 0 := fun h => by simp [incls.eqn, e, inbase.eqn, show x / 3 = 0 ∧ x / 6 = 0 by omega]
  simp +contextual only [sum_pairs, In.back, sum_depth, or_iff_right_of_imp (this _), Fintype.sum_prod_type (α₁ := Pr), cls_iff]; push_cast; sums 11
  --> x✝³ : Pr;  x✝² : x✝³ ∈ univ;  x✝¹ : Pr;  x✝ : x✝¹ ∈ univ  ⊢ (long)
  simp [pairdot.eqn, celldot.eqn, cell, ← ite_and, Fin.sum_univ_eight]; clear * -; grind only

theorem joined_eq (a b : Mon) : joined q t κ n k a b c = ∑ p, if Rows c p then Reg q t κ n (a, p) * Reg q t κ k (b, p) else 0 := by
  trans ∑ z, (if z.1 = a then if Rows c z.2 then Reg q t κ k (b, z.2) else 0 else 0) * Reg q t κ n z; swap
  --> ⊢ ∑ z, (if z.1 = a then if Rows c z.2 then Reg q t κ k (b, z.2) else 0 else 0) * Reg q t κ n z = …
  · rw [Fintype.sum_prod_type]; /-> ⊢ ∑ x, ∑ y, (if (x, y).1 = a then if Rows c (x, y).2 then Reg q t κ k (b, (x, y).2) else 0 else 0) * Reg q t κ n (x, y) = … -/ simp [mul_comm]
  --> ⊢ ↑(joined q t κ n k (↑a) (↑b) c) = ∑ z, (if z.1 = a then if Rows c z.2 then Reg q t κ k (b, z.2) else 0 else 0) * Reg q t κ n z
  rw [sum_reg]; push_cast [joined.eqn, Reg, sum_Ico_eq_sum_range, Finset.sum_range (n := nT), fun x c d A => @joinslab_eq q t κ x c d _ _ A ⟨cmid c, by simp⟩]; symm; sums 1311
  --> x✝⁶ : x✝⁷ ∈ range (cfirst κ (n + 1) - cfirst κ n);  x✝⁴ : x✝⁵ ∈ range (cfirst κ (k + 1) - cfirst κ k)
  --> x✝³ : Fin nT;  x✝² : x✝³ ∈ univ;  x✝¹ : Pr × Pr × Fin 8;  x✝ : x✝¹ ∈ univ  ⊢ (long)
  simp [Rows, Fin.ext_iff]; clear * -; grind only

variable [G : N.Dag]

lemma nT_le (A : Fin nT) : A.1 < 1024 := by have := F.sizes.2.1; /-> this : nT ≤ 512 -/ omega
@[simp] lemma vecs_eq (A : Fin nT) (j : Fin 8) : (vecs q t f x A j : ZMod q) = if x = 0 then (t : ZMod q) ^ ei (A, j) else
    if x < 3 then sn (A, j) * (if x = 1 then t else f : ZMod q) ^ ei (mir (A, j)) else if wexp (x - 3) A = 0 then 0 else f ^ ei (A, j) := by
  obtain e | e := tsgn.eqn A ▸ Nat.mod_two_eq_zero_or_one _ <;> simp [vecs.eqn, nT_le, A.2.not_ge, e, sn, -ite_pow, -mul_ite]

lemma top_sub (h : k ≤ 7) : max (a + 7) 7 - k = a + (7 - k) := by omega
lemma rowsum_flat : rowsum_ q t f (s * 8 + a) = rowsum q t f s a := by rw [rowsum.raw]

lemma stripdot_eq : stripdot q t f x s a = ∑ j : Ix, (vecs q t f x j.1 j.2 * sval s a j : ZMod q) := by
  rw [sum_sval fun B j => (vecs q t f x B j : ZMod q)]; push_cast [stripdot.eqn]; sums 1 n
  --> n : ℕ;  x✝ : n ∈ range (scount s)  ⊢ (long)
  generalize e : htile _ = B
  --> B : ℕ;  e : htile (planehead (sfirst s + n)) = B  ⊢ (long)
  trans ∑ j : Fin 8, (vecs q t f x B j * pval (sfirst s + n) a j : ZMod q)
  · simp -implicitDefEqProofs only [vecs.raw]; generalize (x * 1024 + B) * 8 = y; /-> y : ℕ  ⊢ (long) -/ simp [↓top_sub, Fin.sum_univ_eight]
  --> ⊢ ∑ j, ↑(vecs q t f x B ↑j) * ↑(pval (sfirst s + n) a ↑j) = ∑ x_1, if B < nT then ↑(vecs q t f x B ↑x_1) * ↑(pval (sfirst s + n) a ↑x_1) else 0
  split_ifs with h; rfl; /-> h : ¬B < nT  ⊢ ∑ j, ↑(vecs q t f x B ↑j) * ↑(pval (sfirst s + n) a ↑j) = ∑ x, 0 -/ simp [vecs.eqn, not_lt.1 h, show B < 1024 by rw [← e, htile.eqn]; /-> ⊢ planehead (sfirst s + n) / 17179869184 % 1024 < 1024 -/ omega]

lemma rowsum_eq (j : Fin 8) : rowsum q t f s j = stripdot q t f 3 s j := rowsum.eqn _ _ _ _ _ j.2
lemma colsum_eq (a : Fin 8) : colsum q t f γ s x a = ∑ m, (γ ^ (pr m * 4) * stripdot q t f (x + 3) (tstrip s (pm m)) a : ZMod q) := by
  rw [show colsum q t f γ s x a = colslow q t f γ s x a by simp +contextual [colsum.eqn, colmemo.eqn]]; push_cast [colslow.eqn, sum_pm]; sums 1; /-> x✝¹ : Pr;  x✝ : x✝¹ ∈ univ  ⊢ (if tstrip s (pm x✝¹) = 0 then 0 else ↑γ ^ (praw (pm x✝¹) * 4) * ↑(stripdot q t f (x + 3) (tstrip s (pm x✝¹)) ↑a)) = ↑γ ^ (pr x✝¹ * 4) * ↑(stripdot q t f (x + 3) (tstrip s (pm x✝¹)) ↑a) -/ simp +contextual [stripdot_eq]

section
variable (hk : k < nten) (hg : g < 35)
include hk hg

lemma strip_eq (hd : d < 3) (j : Ix) : sval (tstrip (trow k g i.1 u.2 d) (pm u.1)) i.2 j = if tdeg j.1 = d then ten k g u i j else 0 := by
  split_ifs with e; rw [ten, e]; /-> e : ¬tdeg ↑j.1 = d  ⊢ sval (tstrip (trow k g (↑i.1) (↑u.2) d) (pm u.1)) (↑i.2) j = 0 -/ exact not_not.1 fun h => e (strip_good hk hg hd h).1

lemma row_eq (Z : ℕ → ZMod q) : ∑ d ∈ range 3, Z d * stripdot q t f x (tstrip (trow k g i.1 u.2 d) (pm u.1)) i.2 = ∑ j, Z (deg j) * vecs q t f x j.1 j.2 * ten k g u i j := by
  simp only [stripdot_eq]; sums 2; rw [sum_congr rfl fun d h => by rw [strip_eq hk hg (mem_range.1 h)]]; /-> x✝ : x✝¹ ∈ univ  ⊢ ∑ d ∈ range 3, Z d * (↑(vecs q t f x ↑x✝¹.1 ↑x✝¹.2) * ↑(if tdeg ↑x✝¹.1 = d then ten k g u i x✝¹ else 0)) = Z (deg x✝¹) * ↑(vecs q t f x ↑x✝¹.1 ↑x✝¹.2) * ↑(ten k g u i x✝¹) -/ simp [-vecs_eq, mul_assoc]

lemma col_eq [S : Symm] (l : Fin 4) (Z : ℕ → ZMod q) : ∑ d ∈ range 3, Z d * colsum q t f γ (trow (tmate k) g i.1 l d) x i.2 =
    ∑ m, ∑ j, Z (deg j) * γ ^ (pr m * 4) * vecs q t f (x + 3) j.1 j.2 * ten k g (m, l) j i := by
  simp only [colsum_eq, ← S.flip hk hg]; sums 2 m; rw [← row_eq (F.mate k hk).1 hg (Z · * _)]; /-> m : Pr;  x✝ : m ∈ univ  ⊢ ∑ x_1 ∈ range 3, Z x_1 * (↑γ ^ (pr m * 4) * ↑(stripdot q t f (x + 3) (tstrip (trow (tmate k) g (↑i.1) (↑l) x_1) (pm m)) ↑i.2)) = ∑ d ∈ range 3, Z d * ↑γ ^ (pr m * 4) * ↑(stripdot q t f (x + 3) (tstrip (trow (tmate k) g (↑i.1) (↑(m, l).2) d) (pm (m, l).1)) ↑i.2) -/ simp [mul_assoc]

lemma tenprint_eq : tenprint q t f γ a b k g = ∑ i, ∑ j, ∑ s, (ten k g s i j * vecs q t f a i.1 i.2 * vecs q t f b j.1 j.2 * γ ^ eb (if a = 1 then mir s else s) : ZMod q) := by
  trans ∑ i : Ix, ∑ s : Bn, ∑ d ∈ range 3, (vecs q t f a i.1 i.2 * γ ^ eb (if a = 1 then mir s else s) * stripdot q t f b (tstrip (trow k g i.1 s.2 d) (pm s.1)) i.2 : ZMod q); swap
  --> ⊢ ∑ i, ∑ s, ∑ d ∈ range 3, ↑(vecs q t f a ↑i.1 ↑i.2) * … * ↑(stripdot q t f b (tstrip (trow k g (↑i.1) (↑s.2) d) (pm s.1)) ↑i.2) = ∑ i, ∑ j, ∑ s, ↑(ten k g s i j) * ↑(vecs q t f a ↑i.1 ↑i.2) * ↑(vecs q t f b ↑j.1 ↑j.2) * ↑γ ^ eb (if a = 1 then mir s else s)
  · simp only [row_eq hk hg fun _ => _]; sums 121; /-> x✝⁵ : Ix;  x✝⁴ : x✝⁵ ∈ univ;  x✝³ : Ix;  x✝² : x✝³ ∈ univ;  x✝¹ : Bn;  x✝ : x✝¹ ∈ univ  ⊢ ↑(vecs q t f a ↑x✝⁵.1 ↑x✝⁵.2) * ↑γ ^ eb (if a = 1 then mir x✝¹ else x✝¹) * ↑(vecs q t f b ↑x✝³.1 ↑x✝³.2) * ↑(ten k g x✝¹ x✝⁵ x✝³) = ↑(ten k g x✝¹ x✝⁵ x✝³) * ↑(vecs q t f a ↑x✝⁵.1 ↑x✝⁵.2) * ↑(vecs q t f b ↑x✝³.1 ↑x✝³.2) * ↑γ ^ eb (if a = 1 then mir x✝¹ else x✝¹) -/ ring
  --> ⊢ ↑(tenprint q t f γ a b k g) = ∑ i, ∑ s, ∑ d ∈ range 3, ↑(vecs q t f a ↑i.1 ↑i.2) * … * ↑(stripdot q t f b (tstrip (trow k g (↑i.1) (↑s.2) d) (pm s.1)) ↑i.2)
  have this (A r) (l : Fin 4) : rowprint q t f γ a b A l r = ∑ m, ∑ i : Fin 8, (vecs q t f a A i * γ ^ eb (if a = 1 then mir (m, l) else (m, l)) * stripdot q t f b (tstrip r (pm m)) i : ZMod q) := by
    by_cases e : r = 0; /-> e : r = 0 -/ simp [rowprint.eqn, e, stripdot_eq]
    --> e : ¬r = 0
    push_cast [rowprint.eqn, e, ↓reduceIte, sum_pm]; sums 1; /-> x✝¹ : Pr;  x✝ : x✝¹ ∈ univ  ⊢ (long) -/ split_ifs <;> simp [*, Fin.sum_univ_eight, stripdot_eq (s := 0), ← pm_swap] <;> ring
  push_cast [tenprint.eqn, Finset.sum_range (n := nT), Finset.sum_range (n := 4), this, sum_legs]; sums 51121; rfl
end

lemma zneed_eq (h : a < 36) (k : d < 5) : zneed q ζ s a d = if need s a d = 0 then 0 else (ζ ^ a : ZMod q) := by simp [zneed.eqn, *]
lemma zneed_top (k : d < 5) : (zneed q ζ s 35 d : ZMod q) = 0 := by simp [zneed_eq, need.eqn, k]

variable (q ζ f γ η s) in
def cov (a : ℕ) (p : Ω) : ZMod q := zneed q ζ s a (deg p) * f ^ ei p.1.1 * γ ^ eb p.1.2 * η ^ eb p.2

lemma site_pull (ha : a < 36) (he : e < 5) (d l : Bn) : ∑ g : Mon, (zneed q ζ s (mplus a g) e * siteZ g u d l r : ZMod q) = ∑ x : Fin 4, ∑ y : Fin 4,
    (aZ x u.1.1 d.1.1 l.1.1 r.1.1 * aZ y u.1.2 d.1.2 l.1.2 r.1.2 * siteterm q ζ s (mplus a (x / 2 + 2 * (y / 2))) e (code4 u.2 d.2 l.2 r.2) (x % 2) (y % 2) : ZMod q) := by
  simp only [siteZ, Int.cast_sum, Int.cast_mul, siteterm.eqn, ZMod.natCast_mod, Nat.cast_sum, Finset.sum_range]; sums 222 x y b
  --> x : Fin 4;  x✝² : x ∈ univ;  y : Fin 4;  x✝¹ : y ∈ univ;  b : Mon;  x✝ : b ∈ univ  ⊢ (long)
  rw [mplus_assoc ha (by omega) mplus_lt]
  generalize h : mplus (_ + _) _ = c
  --> c : ℕ;  h : mplus (↑x / 2 + 2 * (↑y / 2)) (mplus (7 * (code4 ↑u.2 ↑d.2 ↑l.2 ↑r.2 % 5)) ↑b) = c
  --> ⊢ (long)
  have : mplus a 35 = 35 := by have := @mplus_lt a 35; have := mplus_eq (b := 35) (c := mplus a 35) ha; /-> this✝ : mplus a 35 < 36;  this : 35 < 36 → mplus a 35 < 35 → (mplus a 35 = mplus a 35 ↔ a / 7 + 35 / 7 = mplus a 35 / 7 ∧ hcode (a % 7) + hcode (35 % 7) = hcode (mplus a 35 % 7)) -/ omega
  obtain k | rfl := Nat.lt_succ_iff_lt_or_eq.1 (h ▸ mplus_lt) <;> simp [sum_val, zneed_top, *]
  --> k : c < 35
  --> ⊢ ↑(zneed q ζ s (mplus a c) e) * (… * (↑(wraw (code4 ↑u.2 ↑d.2 ↑l.2 ↑r.2) (↑x % 2) (↑y % 2) ↑b) - 9223372036854775808)) = if wraw (code4 ↑u.2 ↑d.2 ↑l.2 ↑r.2) (↑x % 2) (↑y % 2) ↑b = 9223372036854775808 then 0 else ↑(aZ (↑x) u.1.1 d.1.1 l.1.1 r.1.1) * ↑(aZ (↑y) u.1.2 d.1.2 l.1.2 r.1.2) * ((↑(wraw (code4 ↑u.2 ↑d.2 ↑l.2 ↑r.2) (↑x % 2) (↑y % 2) ↑b) - 9223372036854775808) * ↑(zneed q ζ s (mplus a c) e))
  split_ifs with e; simp [e]; /-> he : e✝ < 5;  e : ¬wraw (code4 ↑u.2 ↑d.2 ↑l.2 ↑r.2) (↑x % 2) (↑y % 2) ↑b = 9223372036854775808  ⊢ ↑(zneed q ζ s (mplus a c) e✝) * … = … * (… * ↑(zneed q ζ s (mplus a c) e✝)) -/ ring

lemma site_vec (v) (x y : Fin 4) (m n : Pr) : covec q γ η (v * 16 + (x * 4 + y) + 3) (pm n) (pm m) =
    ∑ d, ∑ l, if pclass (pm l) < v then (γ ^ (pr l * 4) * η ^ (pr d * 4) * aZ x m.1 d.1 l.1 n.1 * aZ y m.2 d.2 l.2 n.2 : ZMod q) else 0 := by
  simp only [covec.eqn, pm_lt, Nat.reduceEqDiff, ↓reduceIte, Nat.add_sub_cancel, mul_add_div_lt, Nat.mul_add_mod_of_lt, show x * 4 + y.1 < 16 by omega]
  --> ⊢ ↑((∑ x_1 ∈ range v, layers q γ η x_1 (pm m) (↑x * 4 + ↑y) (pm n)) % q) = …
  simp only [layers.eqn, sum_pm, sum_comm (s := range v), sum_ite_eq, mem_range, ZMod.natCast_mod, Nat.cast_sum]; symm; sums 2 l
  --> l : Pr;  x✝ : l ∈ univ
  --> ⊢ (∑ x_1, if pclass (pm l) < v then ↑γ ^ (pr l * 4) * ↑η ^ (pr x_1 * 4) * ↑(aZ (↑x) m.1 x_1.1 l.1 n.1) * ↑(aZ (↑y) m.2 x_1.2 l.2 n.2) else 0) = ↑(if pclass (pm l) < v then mulq q (layer q γ η 1 ((↑x * 4 + ↑y) / 4) (pbra (pm m)) (pbra (pm l)) (pbra (pm n))) (layer q γ η 0 ((↑x * 4 + ↑y) % 4) (pket (pm m)) (pket (pm l)) (pket (pm n))) else 0)
  split; swap; /-> h✝ : ¬pclass (pm l) < v  ⊢ ∑ x, 0 = ↑0 -/ simp
  --> h✝ : pclass (pm l) < v  ⊢ ∑ x_1, … = ↑(mulq q … …)
  simp [layer.eqn, mul_add_div_lt, Nat.mod_eq_of_lt, Finset.sum_range, Fintype.sum_prod_type]; sums 21
  --> x✝³ : Fin nD;  x✝² : x✝³ ∈ univ;  x✝¹ : Fin nD;  x✝ : x✝¹ ∈ univ
  --> ⊢ ↑γ ^ (pr l * 4) * ↑η ^ (pr (x✝¹, x✝³) * 4) * ↑(aZ (↑x) m.1 x✝¹ l.1 n.1) * ↑(aZ (↑y) m.2 x✝³ l.2 n.2) = ↑η ^ (↑x✝¹ * nD * 4) * (↑(araw (↑x / 2) (↑x % 2) ↑m.1 ↑x✝¹ ↑l.1 ↑n.1) - 68719476736) * ↑γ ^ (↑l.1 * nD * 4) * (↑η ^ (↑x✝³ * 4) * (↑(araw (↑y / 2) (↑y % 2) ↑m.2 ↑x✝³ ↑l.2 ↑n.2) - 68719476736) * ↑γ ^ (↑l.2 * 4))
  simp only [pr_eq, aZ]; push_cast; /-> ⊢ ↑γ ^ ((↑l.1 * nD + ↑l.2) * 4) * ↑η ^ ((↑x✝¹ * nD + ↑x✝³) * 4) * … * … = ↑η ^ (↑x✝¹ * nD * 4) * (↑(araw (↑x / 2) (↑x % 2) ↑m.1 ↑x✝¹ ↑l.1 ↑n.1) - 68719476736) * ↑γ ^ (↑l.1 * nD * 4) * (↑η ^ (↑x✝³ * 4) * (↑(araw (↑y / 2) (↑y % 2) ↑m.2 ↑x✝³ ↑l.2 ↑n.2) - 68719476736) * ↑γ ^ (↑l.2 * 4)) -/ ring

variable (q ζ f γ η k x s) in
def Phi (b g z) := ∑ p, cov q ζ f γ η s b p * opG k x g p z

lemma slab_eq {A : Fin nT} {r v z} (h : k < 7) : slab q t f γ η κ c A (cdepth κ c A) k x r v z = ∑ w, z * covec q γ η v (pm w.1) (pm w.2.1) *
    (if k = 6 then stripdot q t f 3 (tstrip r (pm w.2.1)) w.2.2 else if k = 5 then colsum q t f γ r x w.2.2 else
      f ^ ei (A, w.2.2) * if k = 3 then dval x A (pm w.2.1) r else 1 : ZMod q) * cell q t κ c A w := by
  rw [slab.eqn]; dsimp only; split
  --> h✝ : z = 0 ∨ 4 < k ∧ r = 0
  --> ⊢ ↑0 = ∑ w, (↑z * ↑(covec q γ η v (pm w.1) (pm w.2.1)) * if k = 6 then ↑(stripdot q t f 3 (tstrip r (pm w.2.1)) ↑w.2.2) else if k = 5 then ↑(colsum q t f γ r x ↑w.2.2) else ↑f ^ ei (A, w.2.2) * ↑(if k = 3 then dval x (↑A) (pm w.2.1) r else 1)) * cell q t κ c (↑A) w
  · obtain e | ⟨_, e⟩ := ‹_ ∨ _›; simp [e]; /-> left✝ : 4 < k;  e : r = 0 -/ interval_cases k <;> simp [e, colsum_eq, stripdot_eq]
  --> h✝ : ¬(z = 0 ∨ 4 < k ∧ r = 0)
  --> ⊢ ↑(mulq q z ((∑ p ∈ range (min (cdepth κ c ↑A) nP), ∑ n ∈ range (spanlen nP (crun κ c (↑A) p)), if lanedot q t f γ κ k x r (↑A) (spanlo (crun κ c (↑A) p) + n) (ccell κ (crun κ c (↑A) p) (spanlo (crun κ c (↑A) p) + n)) = 0 then 0 else mulq q (lanedot q t f γ κ k x r (↑A) (spanlo (crun κ c (↑A) p) + n) (ccell κ (crun κ c (↑A) p) (spanlo (crun κ c (↑A) p) + n))) (covec q γ η v p (spanlo (crun κ c (↑A) p) + n))) % q)) = …
  have this (y z) : (if y = 0 then 0 else mulq q y z : ℕ) = (y * z : ZMod q) := by simp +contextual
  simp +contextual only [sum_pairs, In.back, sum_depth, Fintype.sum_prod_type (α₁ := Pr), ← rowsum_eq]; push_cast [↓this]; sums 11 p m
  --> p : Pr;  x✝¹ : p ∈ univ;  m : Pr;  x✝ : m ∈ univ  ⊢ (long)
  simp only [cell, lanedot.eqn, rowdot0.eqn, ite_self, rowdot.eqn, plaindot.eqn, top_sub, Nat.reduceLeDiff, le_refl, zero_le, rowsum_flat]; split_ifs <;> simp_all [coldot.eqn, celldot.eqn, Fin.sum_univ_eight] <;> first | ring1 | simp [rowsum.eqn, stripdot_eq]

variable [Symm] {A : Fin nT} {l j : Fin 4}

lemma pullterm_eq (h : Legal k x) (hk : k = 4 ∨ k = 5 ∨ k = 6) (hg : g < 35) : pullterm q t ζ f γ η κ k x s b g c A (cdepth κ c A) l j =
    ∑ w, Phi q ζ f γ η k x s b g (((A, w.2.2), w.2.1, l), w.1, j) * cell q t κ c A w := by
  obtain ⟨-, -, h⟩ := h
  --> h : (k = 2 → x < 2) ∧ (k = 5 → x % 128 < nten) ∧ (6 ≤ k → x < nten ∧ x % 2 = 0) ∧ (k = 4 → x = 0 ∨ x = 10)
  obtain rfl | rfl | rfl := hk <;> simp at h <;> simp [pullterm.eqn, slab_eq, -mul_ite, -pow_ite, ← mul_assoc]
  --> h : x = 0 ∨ x = 10
  --> ⊢ ∑ x_1 ∈ range 3, ↑γ ^ ↑l * ↑η ^ ↑j * ∑ x_2, ↑(zneed q ζ s b (x_1 + min (↑l) 1 + min (↑j) 1)) * ↑(covec q γ η 0 (pm x_2.1) (pm x_2.2.1)) * ↑(colsum q t f γ (trow x g (↑A) 0 x_1) 0 ↑x_2.2.2) * cell q t κ c (↑A) x_2 = ∑ w, Phi q ζ f γ η 4 x s b g (((A, w.2.2), w.2.1, l), w.1, j) * cell q t κ c (↑A) w
  · sums 2 w; obtain ⟨n, m, i⟩ := w
    --> n m : Pr;  i : Fin 8;  x✝ : (n, m, i) ∈ univ
    --> ⊢ ∑ x_1 ∈ range 3, ↑γ ^ ↑l * ↑η ^ ↑j * (… * ↑(covec q γ η 0 (pm (n, m, i).1) (pm (n, m, i).2.1)) * ↑(colsum q t f γ (trow x g (↑A) 0 x_1) 0 ↑(n, m, i).2.2) * cell q t κ c ↑A (n, m, i)) = Phi q ζ f γ η 4 x s b g (((A, (n, m, i).2.2), (n, m, i).2.1, l), (n, m, i).1, j) * cell q t κ c ↑A (n, m, i)
    have := col_eq (q := q) (t := t) (f := f) (γ := γ) (x := 0) (i := (A, i)) (nten_gt x) hg 0 fun d => zneed q ζ s b (d + deg l + deg j) * γ ^ eb (m, l) * η ^ eb (n, j) * cell q t κ c A (n, m, i)
    --> this : ∑ d ∈ range 3, ↑(zneed q ζ s b (d + deg l + deg j)) * ↑γ ^ eb (m, l) * ↑η ^ eb (n, j) * cell q t κ c ↑A (n, m, i) * ↑(colsum q t f γ (trow (tmate x) g (↑(A, i).1) (↑0) d) 0 ↑(A, i).2) = ∑ m_1, ∑ j_1, ↑(zneed q ζ s b (deg j_1 + deg l + deg j)) * ↑γ ^ eb (m, l) * ↑η ^ eb (n, j) * cell q t κ c ↑A (n, m, i) * ↑γ ^ (pr m_1 * 4) * ↑(vecs q t f (0 + 3) ↑j_1.1 ↑j_1.2) * ↑(ten x g (m_1, 0) j_1 (A, i))
    rw [Fintype.sum_eq_single 0 fun u e => sum_eq_zero fun j _ => by rw [not_not.1 fun c => e congr($((ten_raw (s := (u, 0)) (nten_gt x) hg c).2.1 h).1)]; simp] at this
    --> this : … = ∑ x_1, ↑(zneed q ζ s b (deg x_1 + deg l + deg j)) * ↑γ ^ eb (m, l) * ↑η ^ eb (n, j) * cell q t κ c ↑A (n, m, i) * ↑γ ^ (pr 0 * 4) * ↑(vecs q t f (0 + 3) ↑x_1.1 ↑x_1.2) * ↑(ten x g (0, 0) x_1 (A, i))
    refine .trans ?_ (this.trans ?_) <;> simp [Phi, sum_legs.2.2, opG, ite_and, cov, covec.eqn, wexp.eqn, corner_ok h, Prod.mk_zero_zero] <;> sums 1 <;> ring
  --> h : x % 128 < nten  ⊢ (long)
  · sums 3 w; obtain ⟨n, m, i⟩ := w
    --> n m : Pr;  i : Fin 8;  x✝ : (n, m, i) ∈ univ  ⊢ (long)
    by_cases e : (n, j) = 0; swap
    --> e : ¬(n, j) = 0  ⊢ (long)
    · obtain k | k : 1 - pm n = 0 ∨ 1 - j.1 = 0 := by have := mt bn_zero.1 e; dsimp only at this; /-> this : ¬pm n + ↑j = 0 -/ omega
      all_goals simp [Phi, opG, covec.eqn, e, k]
    --> e : (n, j) = 0  ⊢ (long)
    cases e
    --> x✝ : (0, m, i) ∈ univ  ⊢ (long)
    push_cast [Phi, opG, Finset.mul_sum]; rw [sum_comm (α := Ix × Bn)]; simp only [ite_and, mul_ite, mul_zero, Fintype.sum_ite_eq']; simp only [sum_legs.2.2, sum_legs.1, Finset.sum_range (n := 4)]; sums 2 u
    --> u : Fin 4;  x✝ : u ∈ univ  ⊢ (long)
    have := col_eq (q := q) (t := t) (f := f) (γ := γ) (x := x / 256) (i := (A, i)) h hg u fun d => letI p := fuse x (0, 0, u) (m, l); zneed q ζ s b (d + deg u + deg l) * γ ^ eb p.1.2 * η ^ eb p.2 * cell q t κ c A (0, m, i)
    refine .trans ?_ (this.trans ?_) <;> clear this
    · sums 1; simp only [fuse, min_lt_iff]; /-> x✝ : x✝¹ ∈ range 3  ⊢ (long) -/ split_ifs <;> simp [covec.eqn, (pm_lt 0).pos] <;> ring
    · sums 11; simp only [fuse]; /-> x✝² : x✝³ ∈ univ;  x✝¹ : Ix;  x✝ : x✝¹ ∈ univ  ⊢ (long) -/ split_ifs <;> simp_all [cov, Prod.mk_zero_zero] <;> ring_nf
  --> h : x < nten ∧ x % 2 = 0
  --> ⊢ ∑ x_1 ∈ range 3, ↑γ ^ ↑j * ∑ x_2, ↑(zneed q ζ s b (x_1 + min (↑j) 1)) * ↑(covec q γ η 2 (pm x_2.1) (pm x_2.2.1)) * ↑(stripdot q t f 3 (tstrip (trow x g (↑A) (↑l) x_1) (pm x_2.2.1)) ↑x_2.2.2) * cell q t κ c (↑A) x_2 = ∑ w, Phi q ζ f γ η 6 x s b g (((A, w.2.2), w.2.1, l), w.1, j) * cell q t κ c (↑A) w
  · sums 2 w; obtain ⟨n, m, i⟩ := w
    --> n m : Pr;  i : Fin 8;  x✝ : (n, m, i) ∈ univ
    --> ⊢ ∑ x_1 ∈ range 3, ↑γ ^ ↑j * (↑(zneed q ζ s b (x_1 + min (↑j) 1)) * ↑(covec q γ η 2 (pm (n, m, i).1) (pm (n, m, i).2.1)) * ↑(stripdot q t f 3 (tstrip (trow x g (↑A) (↑l) x_1) (pm (n, m, i).2.1)) ↑(n, m, i).2.2) * cell q t κ c ↑A (n, m, i)) = Phi q ζ f γ η 6 x s b g (((A, (n, m, i).2.2), (n, m, i).2.1, l), (n, m, i).1, j) * cell q t κ c ↑A (n, m, i)
    have := row_eq (q := q) (t := t) (f := f) (x := 3) (i := (A, i)) (u := (m, l)) h.1 hg fun d => zneed q ζ s b (d + deg j) * γ ^ eb (n, j) * cell q t κ c A (n, m, i)
    --> this : ∑ d ∈ range 3, ↑(zneed q ζ s b (d + deg j)) * ↑γ ^ eb (n, j) * cell q t κ c ↑A (n, m, i) * ↑(stripdot q t f 3 (tstrip (trow x g (↑(A, i).1) (↑(m, l).2) d) (pm (m, l).1)) ↑(A, i).2) = ∑ j_1, ↑(zneed q ζ s b (deg j_1 + deg j)) * ↑γ ^ eb (n, j) * cell q t κ c ↑A (n, m, i) * ↑(vecs q t f 3 ↑j_1.1 ↑j_1.2) * ↑(ten x g (m, l) (A, i) j_1)
    refine .trans ?_ (this.trans ?_) <;> simp [Phi, sum_legs.2.2, opG, ite_and, cov, covec.eqn, wexp.eqn] <;> sums 1 <;> ring

lemma pullslab_eq (h : Legal k x) (ha : a < 36) : pullslab q t ζ f γ η κ k x s a c A (cdepth κ c A) l j =
    ∑ w, (∑ g : Mon, Phi q ζ f γ η k x s (mplus a g) g (((A, w.2.2), w.2.1, l), w.1, j)) * cell q t κ c A w := by
  rw [pullslab.eqn]; dsimp only; split_ifs with e e e e
  --> e : cdepth κ c ↑A = 0
  --> ⊢ ↑0 = ∑ w, (∑ g, Phi q ζ f γ η k x s (mplus a ↑g) ↑g (((A, w.2.2), w.2.1, l), w.1, j)) * cell q t κ c (↑A) w
  · simp [cell, e]
  --> e✝ : ¬cdepth κ c ↑A = 0;  e : k = 2
  --> ⊢ ↑(mulq q (mulq q (powg q γ ↑l) (powh q η ↑j)) (slab q t f γ η κ c (↑A) (cdepth κ c ↑A) 1 x (↑l) 0 ((∑ g ∈ range 35, mulq q (subq q (jconst x g) 9223372036854775808) (zneed q ζ s (mplus a g) (tdeg ↑A + min (↑l) 1 + min (↑j) 1))) % q))) = …
  · push_cast only [mulq_cast, slab_eq (k := 1) (by simp), ZMod.natCast_mod, Nat.cast_sum, Finset.sum_range, subq_cast, e, Phi, opG, Int.cast_ite, Int.cast_sub, Int.cast_zero, mul_ite_zero, Fintype.sum_ite_eq']
    sums 11; simp [cov, covec.eqn]; /-> x✝³ : Pr × Pr × Fin 8;  x✝² : x✝³ ∈ univ;  x✝¹ : Fin 35;  x✝ : x✝¹ ∈ univ  ⊢ (long) -/ ring
  --> e✝¹ : ¬cdepth κ c ↑A = 0;  e✝ : ¬k = 2;  e : k < 4
  --> ⊢ ↑(mulq q (mulq q (powg q γ ↑l) (powh q η ↑j)) (slab q t f γ η κ c (↑A) (cdepth κ c ↑A) k x (↑l) 0 (zneed q ζ s a (tdeg ↑A + min (↑l) 1 + min (↑j) 1)))) = …
  · obtain rfl | rfl : k = 1 ∨ k = 3 := by have := h.1; /-> this : 0 < k -/ omega
    --> ⊢ ↑(mulq q … (slab q t f γ η κ c (↑A) (cdepth κ c ↑A) 1 x (↑l) 0 …)) = ∑ w, (∑ g, Phi q ζ f γ η 1 x s (mplus a ↑g) ↑g (((A, w.2.2), w.2.1, l), w.1, j)) * cell q t κ c (↑A) w
    all_goals simp [slab_eq, Phi, opG, cov, covec.eqn, ite_and, mplus_zero ha, dv3]; sums 1; ring
  --> e✝² : ¬cdepth κ c ↑A = 0;  e✝¹ : ¬k = 2;  e✝ : ¬k < 4;  e : k = 7
  --> ⊢ ↑(∑ y ∈ range 4, ∑ z ∈ range 4, slab q t f γ η κ c (↑A) (cdepth κ c ↑A) 1 0 0 (keeplev x ↑A * 16 + (y * 4 + z) + 3) (sitecoef q ζ γ η s (mplus a (y / 2 + 2 * (z / 2))) (tdeg ↑A) (↑l) (↑j) (y % 2) (z % 2))) = …
  · simp only [e, Nat.cast_sum, slab_eq (k := 1) (by simp), site_vec]; sums 3 w; obtain ⟨n, m, i⟩ := w
    --> n m : Pr;  i : Fin 8;  x✝ : (n, m, i) ∈ univ  ⊢ (long)
    trans ∑ d, ∑ e : Bn, (∑ g : Mon, (zneed q ζ s (mplus a g) (deg (((A, i), e), d)) * siteZ g (m, l) d e (n, j) : ZMod q)) *
      if pclass (pm e.1) < keeplev x A then f ^ ei (A, i) * γ ^ eb e * η ^ eb d * cell q t κ c A (n, m, i) else 0
    · simp only [site_pull ha (deg_lt _), Finset.sum_range, site_vec]; push_cast [sitecoef.eqn, Finset.sum_range, sum_legs]
      symm; sums 552321; split <;> simp; /-> x✝¹⁰ : x✝¹¹ ∈ univ;  x✝⁸ : x✝⁹ ∈ univ;  x✝⁶ : x✝⁷ ∈ univ;  x✝⁴ : x✝⁵ ∈ univ;  x✝² : x✝³ ∈ univ;  x✝ : x✝¹ ∈ univ;  h✝ : pclass (pm x✝⁵) < keeplev x ↑A  ⊢ (long) -/ ring
    --> ⊢ (∑ d, ∑ e, (∑ g, ↑(zneed q ζ s (mplus a ↑g) (deg (((A, i), e), d))) * ↑(siteZ ↑g (m, l) d e (n, j))) * if pclass (pm e.1) < keeplev x ↑A then ↑f ^ ei (A, i) * ↑γ ^ eb e * ↑η ^ eb d * cell q t κ c ↑A (n, m, i) else 0) = ∑ i_1, Phi q ζ f γ η 7 x s (mplus a ↑i_1) ↑i_1 (((A, (n, m, i).2.2), (n, m, i).2.1, l), (n, m, i).1, j) * cell q t κ c ↑A (n, m, i)
    symm; simp [Phi, sum_legs.2.2, opG, ite_and, cov]; sums 221; /-> x✝⁵ : Bn;  x✝⁴ : x✝⁵ ∈ univ;  x✝³ : Bn;  x✝² : x✝³ ∈ univ;  x✝¹ : Mon;  x✝ : x✝¹ ∈ univ  ⊢ (long) -/ split <;> ring
  --> e✝² : ¬cdepth κ c ↑A = 0;  e✝¹ : ¬k = 2;  e✝ : ¬k < 4;  e : ¬k = 7
  --> ⊢ ↑((∑ g ∈ range 35, if target s a g < 35 then pullterm q t ζ f γ η κ k x s (target s a g) g c (↑A) (cdepth κ c ↑A) ↑l ↑j else 0) % q) = …
  push_cast [Finset.sum_range, pullterm_eq h (by have := h.2.1; omega) (Fin.is_lt _)]; symm; sums 2 g
  --> g : Mon;  x✝ : g ∈ univ
  --> ⊢ ∑ x_1, Phi q ζ f γ η k x s (mplus a ↑g) ↑g (((A, x_1.2.2), x_1.2.1, l), x_1.1, j) * cell q t κ c (↑A) x_1 = ∑ x_1, if target s a ↑g < 35 then Phi q ζ f γ η k x s (target s a ↑g) ↑g (((A, x_1.2.2), x_1.2.1, l), x_1.1, j) * cell q t κ c (↑A) x_1 else 0
  by_cases e : ∀ p : Ω, need s (mplus a g) (deg p) = 0
  --> e : ∀ (p : Ω), need s (mplus a ↑g) (deg p) = 0
  · rw [target.eqn _ _ _ ha g.2]; /-> ⊢ … = ∑ x_1, if (if ∑ d ∈ range 5, need s (mplus a ↑g) d = 0 then 35 else mplus a ↑g) < 35 then Phi q ζ f γ η k x s (if ∑ d ∈ range 5, need s (mplus a ↑g) d = 0 then 35 else mplus a ↑g) ↑g … * cell q t κ c (↑A) x_1 else 0 -/ split <;> simp [Phi, cov, zneed_eq, deg_lt, e, -deg_pair]
  --> e : ¬∀ (p : Ω), need s (mplus a ↑g) (deg p) = 0
  obtain ⟨p, e⟩ := not_forall.1 e
  --> p : Ω;  e : ¬need s (mplus a ↑g) (deg p) = 0
  simp [target_eq ha (deg_lt p) e, (need_lt e).2]

theorem pulled_eq (h : Legal k x) : pulled q t ζ f γ η κ k x s b n = ∑ y : Mon × Ω, cov q ζ f γ η s y.1 y.2 * ∑ z, opZ k x b y z * Reg q t κ n z := by
  trans ∑ z : Mon × Ω, (∑ g : Mon, Phi q ζ f γ η k x s (mplus (picked b z.1) g) g z.2) * Reg q t κ n z
  --> ⊢ ↑(pulled q t ζ f γ η κ k x s b n) = ∑ z, (∑ g, Phi q ζ f γ η k x s (mplus (picked b ↑z.1) ↑g) (↑g) z.2) * Reg q t κ n z
  · rw [sum_reg]; push_cast [pulled.eqn, sum_Ico_eq_sum_range, Finset.sum_range (n := nT)]; congr! 2; split
    --> a✝ : x✝ ∈ range (cfirst κ (n + 1) - cfirst κ n);  h✝ : picked b (cmon (cfirst κ n + x✝)) < 35
    --> ⊢ (long)
    · exact sum_congr rfl fun A _ => pullslab_eq (l := ⟨_, _⟩) (j := ⟨_, _⟩) h (by omega)
    --> a✝ : x✝ ∈ range (cfirst κ (n + 1) - cfirst κ n);  h✝ : ¬picked b (cmon (cfirst κ n + x✝)) < 35
    --> ⊢ 0 = ∑ x_1, ∑ x_2, (∑ x_3, Phi q ζ f γ η k x s (mplus (picked b (cmon (cfirst κ n + x✝))) ↑x_3) ↑x_3 (((x_1, x_2.2.2), x_2.2.1, ⟨cmid (cfirst κ n + x✝), ⋯⟩), x_2.1, ⟨cinner (cfirst κ n + x✝), ⋯⟩)) * cell q t κ (cfirst κ n + x✝) (↑x_1) x_2
    have this (a) (g : Mon) (h : a < 36) (k : ¬a < 35) : mplus a g = 35 := by have := @mplus_lt a g; have := mplus_eq (b := g) (c := mplus a g) h; /-> this✝ : mplus a ↑g < 36;  this : ↑g < 36 → mplus a ↑g < 35 → (mplus a ↑g = mplus a ↑g ↔ a / 7 + ↑g / 7 = mplus a ↑g / 7 ∧ hcode (a % 7) + hcode (↑g % 7) = hcode (mplus a ↑g % 7)) -/ omega
    simp [this _ _ (picked_lt (a := ⟨_, chan_lt.1⟩)) ‹_›, Phi, cov, zneed_top (deg_lt _), -deg_pair]
  --> ⊢ ∑ z, (∑ g, Phi q ζ f γ η k x s (mplus (picked b ↑z.1) ↑g) (↑g) z.2) * Reg q t κ n z = …
  push_cast [Phi, opZ, Fintype.sum_prod_type (α₁ := Mon)]; symm; sums 3332 a r g p
  --> a : Mon;  x✝³ : a ∈ univ;  r : Ω;  x✝² : r ∈ univ;  g : Mon;  x✝¹ : g ∈ univ;  p : Ω;  x✝ : p ∈ univ
  --> ⊢ ∑ x_1, cov q ζ f γ η s (↑x_1) p * ((if mplus (picked b ↑a) ↑g = ↑x_1 then ↑(opG k x (↑g) p r) else 0) * Reg q t κ n (a, r)) = cov q ζ f γ η s (mplus (picked b ↑a) ↑g) p * ↑(opG k x (↑g) p r) * Reg q t κ n (a, r)
  obtain e | e := Nat.lt_succ_iff_lt_or_eq.1 (@mplus_lt (picked b a) g)
  --> e : mplus (picked b ↑a) ↑g < 35
  · simp [sum_val, e, mul_assoc]
  --> e : mplus (picked b ↑a) ↑g = 35
  · simp [sum_val, e, cov, zneed_top (deg_lt _), -deg_pair]

end Neel.Peps

end
end

section -- Peps.Real

/-! One eigenvalue near 1 and a gap, from a trace bound and an approximate eigenvector. -/
noncomputable section
open Matrix Finset
namespace Neel.Peps
variable {I R : Type} [Fintype I] [DecidableEq I] [CommRing R] {M n : ℕ}

def d2 (Y : ℕ → R) (n : ℕ) := Y (n + 2) - 2 * Y (n + 1) + Y n
lemma d2_zero (Y : ℕ → R) : d2 Y 0 = Y 2 - 2 * Y 1 + Y 0 := rfl

section
variable {E : Matrix I I R} (h : Eᵀ = E) (v : I → R)
include h

lemma sym_dot (x) : E *ᵥ v ⬝ᵥ x = v ⬝ᵥ E *ᵥ x := by rw [dotProduct_mulVec, ← mulVec_transpose, h]
lemma sym_pow (n : ℕ) : (E ^ n)ᵀ = E ^ n := by rw [transpose_pow, h]
lemma mom_add (n m) : E ^ n *ᵥ v ⬝ᵥ E ^ m *ᵥ v = mom E v (n + m) := by rw [sym_dot (sym_pow h n), mulVec_mulVec, ← pow_add, mom]
lemma d2_mom (n) : d2 (mom E v) n = mom E (E *ᵥ v - v) n := by
  simp [d2, mom, mulVec_sub, sym_dot h, ← pow_succ, ← pow_succ']; /-> ⊢ v ⬝ᵥ E ^ (n + 2) *ᵥ v - 2 * v ⬝ᵥ E ^ (n + 1) *ᵥ v + v ⬝ᵥ E ^ n *ᵥ v = v ⬝ᵥ E ^ (n + 1 + 1) *ᵥ v - v ⬝ᵥ E ^ (n + 1) *ᵥ v - (v ⬝ᵥ E ^ (n + 1) *ᵥ v - v ⬝ᵥ E ^ n *ᵥ v) -/ ring
end

def Gap (E : Matrix I I ℝ) (v : I → ℝ) (o r ε : ℝ) : Prop :=
  ∃ u, ∃ l : ℝ, (o = 1 ∨ o = 0) ∧ u ⬝ᵥ u = o ∧ nv (v - u) ≤ ε ∧ |l - 1| ≤ 0.01 ∧ E *ᵥ u = l • u ∧ Op (E - l • vecMulVec u u) r

variable {E : Matrix I I ℝ} {v : I → ℝ} {η ρ r t l : ℝ}

lemma Gap.mono (h : Gap E v l r η) (a : r ≤ t) (b : η ≤ ρ) : Gap E v l t ρ :=
  let ⟨u, l, c, d, e, f, g, k⟩ := h; ⟨u, l, c, d, e.trans b, f, g, k.mono a⟩

structure Near (E : Matrix I I ℝ) (v : I → ℝ) (η ρ : ℝ) : Prop where
  symm : Eᵀ = E
  y0 : |mom E v 0 - 1| ≤ η
  y1 : |mom E v 1 - 1| ≤ η
  var : d2 (mom E v) 0 ≤ ρ ^ 2
  small : η ≤ 1e-3 ∧ 0 ≤ ρ ∧ ρ ≤ 1e-3

structure Tame (E : Matrix I I ℝ) (v : I → ℝ) (η ρ r : ℝ) (M : ℕ) : Prop where
  gap : Gap E v 1 r (η + 11 * ρ)
  out (n : ℕ) {s} : |mom E v 1 - mom E v 0| + 2 * ρ * η + 3 * ρ ^ 2 ≤ s → n * s ≤ 0.05 →
    |mom E v n - mom E v 0 - n * (mom E v 1 - mom E v 0)| ≤ 2.5 * n * d2 (mom E v) 0 + 0.6 * (n * s) ^ 2 ∧
    (M ≤ n → (E ^ n).trace ≤ 1 + n * (mom E v 1 - mom E v 0 + (2 * ρ * η + 0.11 * ρ ^ 2 + 2.5 * d2 (mom E v) 0)) + (n * s) ^ 2 + r ^ n)

section
variable (s : Spec E ⊤)

lemma spec_trace (n : ℕ) : (E ^ n).trace = ∑ i, s.E i ^ n := by
  have : ∑ k, vecMulVec (s.v k) (s.v k) = 1 := ext_iff_mulVec.2 fun x => by simp [sum_mulVec, vecMulVec_mulVec, s.span]
  rw [← mul_one (E ^ n), ← this]; /-> ⊢ (E ^ n * ∑ k, vecMulVec (s.v k) (s.v k)).trace = ∑ i, s.E i ^ n -/ simp [Finset.mul_sum, mul_vecMulVec, eig_pow (s.eig _), s.orth]

lemma spec_op {A : Matrix I I ℝ} {c : _ → ℝ} (h : ∀ k, A *ᵥ s.v k = c k • s.v k) (r0 : 0 ≤ r) (e : ∀ k, |c k| ≤ r) : Op A r := ⟨r0, fun x => by
  --> ⊢ nv (A *ᵥ x) ≤ r * nv x
  refine le_of_sq_le_sq ?_ (by positivity)
  --> ⊢ nv (A *ᵥ x) ^ 2 ≤ (r * nv x) ^ 2
  rw [mul_pow, nv_sq, nv_sq, s.norm trivial, s.norm trivial, s.mulVec trivial h]
  --> ⊢ ∑ k, (s.v k ⬝ᵥ ∑ k, (c k * s.v k ⬝ᵥ x) • s.v k) ^ 2 ≤ r ^ 2 * ∑ k, (s.v k ⬝ᵥ x) ^ 2
  simp [dotProduct_sum, s.orth, Finset.mul_sum, mul_pow]
  --> ⊢ ∑ x_1, c x_1 ^ 2 * (s.v x_1 ⬝ᵥ x) ^ 2 ≤ ∑ i, r ^ 2 * (s.v i ⬝ᵥ x) ^ 2
  exact sum_le_sum fun k _ => by grw [← sq_abs, e]⟩

lemma pow_sum_le {ι : Type} {A : Finset ι} {x : ι → ℝ} (e : Even M) (M0 : M ≠ 0) (r0 : 0 ≤ r) (h : ∑ i ∈ A, x i ^ M ≤ r ^ M) :
    (∀ i ∈ A, |x i| ≤ r) ∧ ∀ n ≥ M, ∑ i ∈ A, x i ^ n ≤ r ^ n := by
  have this (i) (hi : i ∈ A) : |x i| ≤ r := le_of_pow_le_pow_left₀ M0 r0 (by grw [e.pow_abs, ← h, ← single_le_sum (fun _ _ => e.pow_nonneg _) hi])
  refine ⟨this, fun n hn => ?_⟩
  --> n : ℕ;  hn : n ≥ M
  obtain ⟨k, rfl⟩ := exists_add_of_le hn
  --> k : ℕ;  hn : M + k ≥ M  ⊢ ∑ i ∈ A, x i ^ (M + k) ≤ r ^ (M + k)
  grw [pow_add, ← h, Finset.sum_mul]
  --> ⊢ ∑ i ∈ A, x i ^ (M + k) ≤ ∑ i ∈ A, x i ^ M * r ^ k
  exact sum_le_sum fun i hi => by grw [pow_add, le_abs_self (_ ^ k), abs_pow, this i hi] <;> exact e.pow_nonneg _

lemma trace_small (h : Eᵀ = E) (e : Even M) (M0 : M ≠ 0) (r0 : 0 ≤ r) (k : (E ^ M).trace ≤ r ^ M) : Op E r ∧ ∀ n ≥ M, (E ^ n).trace ≤ r ^ n := by
  simp only [spec_trace (.top h)] at *
  --> k : ∑ i, (Spec.top h).E i ^ M ≤ r ^ M  ⊢ Op E r ∧ ∀ n ≥ M, ∑ i, (Spec.top h).E i ^ n ≤ r ^ n
  exact (pow_sum_le e M0 r0 k).imp_left fun k => spec_op (.top h) (Spec.eig _) r0 (by simpa using k)

lemma trace_even (h : Eᵀ = E) (e : Even M) : 0 ≤ (E ^ M).trace := spec_trace (.top h) M ▸ sum_nonneg fun _ _ => e.pow_nonneg _

lemma spec_mom (v n) : mom E v n = ∑ i, s.E i ^ n * (s.v i ⬝ᵥ v) ^ 2 := s.quad trivial fun _ => eig_pow (s.eig _) _
end

lemma bernoulli (e : Even M) (x : ℝ) : 1 + M * (x - 1) ≤ x ^ M := by
  grw [← e.pow_abs, ← one_add_mul_sub_le_pow (by linarith [abs_nonneg x]), ← le_abs_self]

lemma pow_near {x y : ℝ} (h : |x - 1| ≤ y) (y1 : y ≤ 1) (k : n * y ≤ 1) : x ^ n ≤ 1 + n * (x - 1) + (n * y) ^ 2 := by
  have a : |n * (x - 1)| ≤ n * y := by grw [abs_mul, h, Nat.abs_cast]
  have := le_of_abs_le (Real.abs_exp_sub_one_sub_id_le (a.trans k))
  --> this : Real.exp (↑n * (x - 1)) - 1 - ↑n * (x - 1) ≤ (↑n * (x - 1)) ^ 2
  have x0 : 0 ≤ x - 1 + 1 := by linarith [neg_le_of_abs_le h]
  grw [← sq_abs, a, Real.exp_nat_mul, ← Real.add_one_le_exp, sub_add_cancel] at this; /-> this : x ^ n - 1 - ↑n * (x - 1) ≤ (↑n * y) ^ 2 -/ linarith

lemma taylor {Y : ℕ → ℝ} (r0 : 0 ≤ r) (h : ∀ k < n, |d2 Y k| ≤ 1.2 * t ^ 2 + 0.6 ^ k * r) :
    |Y n - Y 0 - n * (Y 1 - Y 0)| ≤ 2.5 * n * r + 0.6 * (n * t) ^ 2 ∧ |Y (n + 1) - Y n - (Y 1 - Y 0)| ≤ 1.2 * n * t ^ 2 + 2.5 * (1 - 0.6 ^ n) * r := by
  induction n with
  --> h : ∀ k < 0, |d2 Y k| ≤ 1.2 * t ^ 2 + 0.6 ^ k * r
  --> ⊢ |Y 0 - Y 0 - ↑0 * (Y 1 - Y 0)| ≤ 2.5 * ↑0 * r + 0.6 * (↑0 * t) ^ 2 ∧ |Y (0 + 1) - Y 0 - (Y 1 - Y 0)| ≤ 1.2 * ↑0 * t ^ 2 + 2.5 * (1 - 0.6 ^ 0) * r
  | zero => simp
  | succ n ih =>
    --> ih : (∀ k < n, |d2 Y k| ≤ 1.2 * t ^ 2 + 0.6 ^ k * r) → |Y n - Y 0 - ↑n * (Y 1 - Y 0)| ≤ 2.5 * ↑n * r + 0.6 * (↑n * t) ^ 2 ∧ |Y (n + 1) - Y n - (Y 1 - Y 0)| ≤ 1.2 * ↑n * t ^ 2 + 2.5 * (1 - 0.6 ^ n) * r
    --> h : ∀ k < n + 1, |d2 Y k| ≤ 1.2 * t ^ 2 + 0.6 ^ k * r
    --> ⊢ |Y (n + 1) - Y 0 - ↑(n + 1) * (Y 1 - Y 0)| ≤ 2.5 * ↑(n + 1) * r + 0.6 * (↑(n + 1) * t) ^ 2 ∧ |Y (n + 1 + 1) - Y (n + 1) - (Y 1 - Y 0)| ≤ 1.2 * ↑(n + 1) * t ^ 2 + 2.5 * (1 - 0.6 ^ (n + 1)) * r
    have a := And.intro (h n n.lt_succ_self) (ih fun k _ => h k (by omega))
    --> a : |d2 Y n| ≤ 1.2 * t ^ 2 + 0.6 ^ n * r ∧ |Y n - Y 0 - ↑n * (Y 1 - Y 0)| ≤ 2.5 * ↑n * r + 0.6 * (↑n * t) ^ 2 ∧ |Y (n + 1) - Y n - (Y 1 - Y 0)| ≤ 1.2 * ↑n * t ^ 2 + 2.5 * (1 - 0.6 ^ n) * r
    have : 0 ≤ 0.6 ^ n * r ∧ 0 ≤ t ^ 2 := ⟨by positivity, by positivity⟩
    push_cast [d2, abs_le, pow_succ _ n] at a ⊢; and_intros <;> linarith only [a, this]

lemma var_eq (h : Eᵀ = E) (v) : d2 (mom E v) 0 = nv (E *ᵥ v - v) ^ 2 := by rw [d2_mom h, nv_sq, mom, pow_zero, one_mulVec]

namespace Near
variable (h : Near E v η ρ)
include h

lemma low (e : Even M) : 1 - 3 * M * η ≤ (E ^ M).trace := by
  have s := Spec.top h.symm
  --> s : Spec E ⊤
  have : mom E v 0 + M * (mom E v 1 - mom E v 0) ≤ (E ^ M).trace * mom E v 0 := by
    simp only [spec_mom s, Finset.mul_sum, ← sum_sub_distrib, ← sum_add_distrib]
    --> ⊢ ∑ x, (s.E x ^ 0 * (s.v x ⬝ᵥ v) ^ 2 + ↑M * (s.E x ^ 1 * (s.v x ⬝ᵥ v) ^ 2 - s.E x ^ 0 * (s.v x ⬝ᵥ v) ^ 2)) ≤ ∑ i, (E ^ M).trace * (s.E i ^ 0 * (s.v i ⬝ᵥ v) ^ 2)
    refine sum_le_sum fun i hi => ?_
    --> i : Fin s.n;  hi : i ∈ univ
    --> ⊢ s.E i ^ 0 * (s.v i ⬝ᵥ v) ^ 2 + ↑M * (s.E i ^ 1 * (s.v i ⬝ᵥ v) ^ 2 - s.E i ^ 0 * (s.v i ⬝ᵥ v) ^ 2) ≤ …
    grw [spec_trace s, ← single_le_sum (fun _ _ => e.pow_nonneg _) hi, ← bernoulli e]; /-> ⊢ … ≤ (1 + ↑M * (s.E i - 1)) * (s.E i ^ 0 * (s.v i ⬝ᵥ v) ^ 2) -/ linarith
  obtain ⟨a, b⟩ := abs_le.1 h.y0
  --> a : -η ≤ mom E v 0 - 1;  b : mom E v 0 - 1 ≤ η
  have c := neg_le_of_abs_le h.y1
  --> c : -η ≤ mom E v 1 - 1
  have d := h.small.1
  --> d : η ≤ 1e-3
  grw [← show -3 * η * mom E v 0 ≤ mom E v 1 - mom E v 0 by nlinarith only [a, b, c, d]] at this
  --> this : mom E v 0 + ↑M * (-3 * η * mom E v 0) ≤ (E ^ M).trace * mom E v 0
  exact le_of_mul_le_mul_right (a := mom E v 0) (by linarith) (by linarith)

lemma top (e : Even M) (M0 : M ≠ 0) (k : (E ^ M).trace + 2 * M * ρ ≤ 1 + 0.9 ^ M) : ∃ l, 1 - 3 * η ≤ l ∧ Op E l ∧
    ∀ {M r}, Even M → M ≠ 0 → 0 ≤ r → r ≤ 0.6 → (E ^ M).trace ≤ l ^ M + r ^ M → Tame E v η ρ r M := by
  obtain ⟨hs, y0, -, V', η1, ρ0, ρ1⟩ := id h
  --> hs : Eᵀ = E;  y0 : |mom E v 0 - 1| ≤ η;  V' : d2 (mom E v) 0 ≤ ρ ^ 2;  η1 : η ≤ 1e-3;  ρ0 : 0 ≤ ρ
  --> ρ1 : ρ ≤ 1e-3
  obtain ⟨d, hd, V⟩ : ∃ d, d2 (mom E v) 0 = d ∧ d2 (mom E v) 0 ≤ d := ⟨_, rfl, le_rfl⟩
  have d0 : 0 ≤ d := by rw [← hd, var_eq hs]; /-> ⊢ 0 ≤ nv (E *ᵥ v - v) ^ 2 -/ positivity
  rw [hd] at V'
  --> V' : d ≤ ρ ^ 2
  have s := Spec.top hs
  --> s : Spec E ⊤
  obtain ⟨w, hw⟩ : ∃ w : _ → ℝ, ∀ i, s.v i ⬝ᵥ v = w i := ⟨_, fun _ => rfl⟩
  --> w : Fin s.n → ℝ;  hw : ∀ (i : Fin s.n), s.v i ⬝ᵥ v = w i
  simp only [d2, spec_mom s, hw, pow_zero, one_mul, Finset.mul_sum, ← sum_sub_distrib, ← sum_add_distrib] at y0 V
  --> y0 : |∑ x, w x ^ 2 - 1| ≤ η
  --> V : ∑ x, (s.E x ^ (0 + 2) * w x ^ 2 - 2 * (s.E x ^ (0 + 1) * w x ^ 2) + w x ^ 2) ≤ d
  replace V : ∑ i, (s.E i - 1) ^ 2 * w i ^ 2 ≤ _ := V.trans_eq' (sum_congr rfl fun _ _ => by ring)
  --> V : ∑ i, (s.E i - 1) ^ 2 * w i ^ 2 ≤ d
  have y : 0.99 ≤ ∑ i, w i ^ 2 := by linarith only [neg_le_of_abs_le y0, η1]
  obtain ⟨i, mi, hi⟩ := exists_min_image univ (fun i => (s.E i - 1) ^ 2) (nonempty_of_sum_ne_zero (y.trans_lt' (by norm_num)).ne')
  --> i : Fin s.n;  mi : i ∈ univ;  hi : ∀ x' ∈ univ, (s.E i - 1) ^ 2 ≤ (s.E x' - 1) ^ 2
  have n : |s.E i - 1| ≤ 1.01 * ρ := abs_le_of_sq_le_sq (by
    --> ⊢ (s.E i - 1) ^ 2 ≤ (1.01 * ρ) ^ 2
    grw [← sum_le_sum fun j k => mul_le_mul_of_nonneg_right (hi j k) (sq_nonneg _), ← Finset.mul_sum, ← y] at V
    --> V : (s.E i - 1) ^ 2 * 0.99 ≤ d
    linarith only [V, V', sq_nonneg ρ]) (by positivity)
  have sp (f : _ → ℝ) := (add_sum_erase _ f mi).symm
  --> sp : ∀ (f : Fin s.n → ℝ), ∑ x, f x = f i + ∑ x ∈ univ.erase i, f x
  rw [spec_trace s] at k; rw [sp] at k V y0
  --> y0 : |w i ^ 2 + ∑ x ∈ univ.erase i, w x ^ 2 - 1| ≤ η
  --> V : (s.E i - 1) ^ 2 * w i ^ 2 + ∑ x ∈ univ.erase i, (s.E x - 1) ^ 2 * w x ^ 2 ≤ d
  --> k : s.E i ^ M + ∑ x ∈ univ.erase i, s.E x ^ M + 2 * ↑M * ρ ≤ 1 + 0.9 ^ M
  have g := (pow_sum_le (A := univ.erase i) (x := s.E) (r := 0.9) e M0 (by norm_num) (by
    --> ⊢ ∑ i ∈ univ.erase i, s.E i ^ M ≤ 0.9 ^ M
    grw [← bernoulli e (s.E i), ← neg_le_of_abs_le n] at k; linarith only [k, mul_nonneg M.cast_nonneg ρ0])).1
  --> g : ∀ i_1 ∈ univ.erase i, |s.E i_1| ≤ 0.9
  replace V := le_of_add_le_of_nonneg_right V (by positivity)
  --> V : ∑ x ∈ univ.erase i, (s.E x - 1) ^ 2 * w x ^ 2 ≤ d
  have op : Op E (s.E i) := spec_op s s.eig (by linarith only [neg_le_of_abs_le n, ρ1]) fun j => by have := g j; clear * - this n ρ1; /-> j : Fin s.n;  this : j ∈ univ.erase i → |s.E j| ≤ 0.9  ⊢ |s.E j| ≤ s.E i -/ grind
  replace g (j) (hj : j ∈ univ.erase i) : 1 ≤ 10 * |s.E j - 1| := by linarith only [le_of_abs_le (g j hj), neg_le_abs (s.E j - 1)]
  have a : ∑ j ∈ univ.erase i, w j ^ 2 ≤ (10 * ρ) ^ 2 := by
    grw [mul_pow, ← V', ← V, Finset.mul_sum]; /-> ⊢ ∑ j ∈ univ.erase i, w j ^ 2 ≤ ∑ i ∈ univ.erase i, 10 ^ 2 * ((s.E i - 1) ^ 2 * w i ^ 2) -/ exact sum_le_sum fun j hj => by grw [← sq_abs (_ - _), ← mul_assoc, ← mul_pow, ← g j hj]; /-> j : Fin s.n;  hj : j ∈ univ.erase i  ⊢ w j ^ 2 ≤ 1 ^ 2 * w j ^ 2 -/ simp
  have c : |w i ^ 2 - 1| ≤ η + ρ / 10 := by
    have := sum_nonneg (s := univ.erase i) fun j _ => sq_nonneg (w j)
    --> this : 0 ≤ ∑ i ∈ univ.erase i, w i ^ 2
    rw [abs_le] at y0 ⊢; /-> y0 : -η ≤ w i ^ 2 + ∑ x ∈ univ.erase i, w x ^ 2 - 1 ∧ w i ^ 2 + ∑ x ∈ univ.erase i, w x ^ 2 - 1 ≤ η  ⊢ -(η + ρ / 10) ≤ w i ^ 2 - 1 ∧ w i ^ 2 - 1 ≤ η + ρ / 10 -/ constructor <;> nlinarith only [y0, a, this, ρ0, ρ1]
  have η0 := (abs_nonneg _).trans y0
  --> η0 : 0 ≤ η
  refine ⟨_, ?_, op, @fun M r e M0 r0 r1 k => ?_⟩
  --> ⊢ 1 - 3 * η ≤ s.E i
  · have a := le_of_abs_le h.y0; have b := neg_le_of_abs_le h.y1
    --> a : mom E v 0 - 1 ≤ η;  b : -η ≤ mom E v 1 - 1
    simp only [mom, pow_zero, pow_one, one_mulVec, ← nv_sq] at a b
    --> a : nv v ^ 2 - 1 ≤ η;  b : -η ≤ v ⬝ᵥ E *ᵥ v - 1
    grw [le_of_abs_le (nv_dot ..), op.2] at b; /-> b : -η ≤ nv v * (s.E i * nv v) - 1 -/ nlinarith only [a, b, η0, op.1, sq_nonneg η]
  --> e✝ : Even M✝;  M0✝ : M✝ ≠ 0
  --> k✝ : s.E i ^ M✝ + ∑ x ∈ univ.erase i, s.E x ^ M✝ + 2 * ↑M✝ * ρ ≤ 1 + 0.9 ^ M✝;  r : ℝ;  r0 : 0 ≤ r
  --> r1 : r ≤ 0.6;  k : (E ^ M).trace ≤ s.E i ^ M + r ^ M
  simp only [spec_trace s, sp, add_le_add_iff_left] at k
  --> k : ∑ i ∈ univ.erase i, s.E i ^ M ≤ r ^ M
  obtain ⟨k, t⟩ := pow_sum_le e M0 r0 k
  --> k : ∀ i_1 ∈ univ.erase i, |s.E i_1| ≤ r;  t : ∀ n ≥ M, ∑ i ∈ univ.erase i, s.E i ^ n ≤ r ^ n
  refine ⟨?_, @fun m z z0 z1 => ?_⟩; swap
  --> m : ℕ;  z : ℝ;  z0 : |mom E v 1 - mom E v 0| + 2 * ρ * η + 3 * ρ ^ 2 ≤ z;  z1 : ↑m * z ≤ 5e-2
  --> ⊢ |mom E v m - mom E v 0 - ↑m * (mom E v 1 - mom E v 0)| ≤ 2.5 * ↑m * d2 (mom E v) 0 + 0.6 * (↑m * z) ^ 2 ∧ (M ≤ m → (E ^ m).trace ≤ 1 + ↑m * (mom E v 1 - mom E v 0 + (2 * ρ * η + 0.11 * ρ ^ 2 + 2.5 * d2 (mom E v) 0)) + (↑m * z) ^ 2 + r ^ m)
  · replace g (j) (hj : j ∈ univ.erase i) : 1 ≤ 2.5 * |s.E j - 1| := by linarith only [le_of_abs_le (k j hj), r1, neg_le_abs (s.E j - 1)]
    have b : |∑ j ∈ univ.erase i, (s.E j - 1) * w j ^ 2| ≤ 2.5 * d := by
      grw [abs_sum_le_sum_abs, ← V, Finset.mul_sum]
      --> ⊢ ∑ i ∈ univ.erase i, |(s.E i - 1) * w i ^ 2| ≤ ∑ i ∈ univ.erase i, 2.5 * ((s.E i - 1) ^ 2 * w i ^ 2)
      exact sum_le_sum fun j hj => by grw [← sq_abs (_ - _), sq |_|, ← mul_assoc, ← mul_assoc, ← g j hj]; /-> j : Fin s.n;  hj : j ∈ univ.erase i  ⊢ |(s.E j - 1) * w j ^ 2| ≤ 1 * |s.E j - 1| * w j ^ 2 -/ simp
    replace b : |s.E i - 1 - (mom E v 1 - mom E v 0)| ≤ 2 * ρ * η + 0.11 * ρ ^ 2 + 2.5 * d := by
      rw [show _ - (mom E v 1 - mom E v 0) = -((s.E i - 1) * (w i ^ 2 - 1) + ∑ j ∈ univ.erase i, (s.E j - 1) * w j ^ 2) by
        simp [spec_mom s, hw, sub_mul]; /-> ⊢ s.E i - 1 - (∑ x, s.E x * w x ^ 2 - ∑ x, w x ^ 2) = ∑ x, w x ^ 2 - w i ^ 2 - (∑ x, s.E x * w x ^ 2 - s.E i * w i ^ 2) + (w i ^ 2 - 1 - s.E i * (w i ^ 2 - 1)) -/ ring]
      --> ⊢ |(-((s.E i - 1) * (w i ^ 2 - 1) + ∑ j ∈ univ.erase i, (s.E j - 1) * w j ^ 2))| ≤ 2 * ρ * η + 0.11 * ρ ^ 2 + 2.5 * d
      grw [abs_neg, abs_add_le, b, abs_mul, n, c]; /-> ⊢ 1.01 * ρ * (η + ρ / 10) + 2.5 * d ≤ 2 * ρ * η + 0.11 * ρ ^ 2 + 2.5 * d -/ nlinarith only [ρ0, η0]
    replace z0 : |s.E i - 1| ≤ z := by linarith only [(abs_sub_abs_le_abs_sub ..).trans b, z0, V', d0]
    have z2 := (abs_nonneg _).trans z0
    --> z2 : 0 ≤ z
    have p (j) (hj : j ≤ m) : s.E i ^ j ≤ 1 + j * (s.E i - 1) + (j * z) ^ 2 := by
      grw [← z0]; /-> ⊢ s.E i ^ j ≤ 1 + ↑j * (s.E i - 1) + (↑j * |s.E i - 1|) ^ 2 -/ exact pow_near le_rfl (by linarith only [n, ρ1]) (by grw [z0, hj, z1]; /-> ⊢ 5e-2 ≤ 1 -/ norm_num)
    rw [hd]
    --> ⊢ … ≤ 2.5 * ↑m * d + 0.6 * (↑m * z) ^ 2 ∧ (M ≤ m → (E ^ m).trace ≤ 1 + ↑m * (mom E v 1 - mom E v 0 + (2 * ρ * η + 0.11 * ρ ^ 2 + 2.5 * d)) + (↑m * z) ^ 2 + r ^ m)
    refine ⟨(taylor d0 fun j hj => ?_).1, fun e => by grw [spec_trace s, sp, t m e, p m le_rfl, ← le_of_abs_le b, add_sub_cancel]⟩
    --> j : ℕ;  hj : j < m  ⊢ |d2 (mom E v) j| ≤ 1.2 * z ^ 2 + 0.6 ^ j * d
    rw [show d2 (mom E v) j = ∑ i, s.E i ^ j * ((s.E i - 1) ^ 2 * w i ^ 2) by
      simp only [d2, spec_mom s, hw, Finset.mul_sum, ← sum_sub_distrib, ← sum_add_distrib]; /-> ⊢ ∑ x, (s.E x ^ (j + 2) * w x ^ 2 - 2 * (s.E x ^ (j + 1) * w x ^ 2) + s.E x ^ j * w x ^ 2) = … -/ exact sum_congr rfl fun _ _ => by ring]
    --> ⊢ |∑ i, s.E i ^ j * ((s.E i - 1) ^ 2 * w i ^ 2)| ≤ 1.2 * z ^ 2 + 0.6 ^ j * d
    grw [abs_sum_le_sum_abs, sp, ← V, Finset.mul_sum]; simp only [abs_mul, abs_sq]
    --> ⊢ |s.E i ^ j| * ((s.E i - 1) ^ 2 * w i ^ 2) + ∑ x ∈ univ.erase i, |s.E x ^ j| * ((s.E x - 1) ^ 2 * w x ^ 2) ≤ 1.2 * z ^ 2 + ∑ i ∈ univ.erase i, 0.6 ^ j * ((s.E i - 1) ^ 2 * w i ^ 2)
    refine add_le_add ?_ (sum_le_sum fun l hl => by grw [abs_pow, k l hl, r1])
    --> ⊢ |s.E i ^ j| * ((s.E i - 1) ^ 2 * w i ^ 2) ≤ 1.2 * z ^ 2
    grw [show w i ^ 2 ≤ 1.1 by linarith only [le_of_abs_le c, η1, ρ1], ← sq_abs (_ - _), z0, abs_of_nonneg (pow_nonneg op.1 _), p j hj.le, le_of_abs_le z0, hj, z1]
    --> ⊢ (1 + 5e-2 + 5e-2 ^ 2) * (z ^ 2 * 1.1) ≤ 1.2 * z ^ 2
    linarith only [sq_nonneg z]
  --> ⊢ Gap E v 1 r (η + 11 * ρ)
  obtain ⟨z, z1, z2⟩ : ∃ z, z * z = 1 ∧ 1 ≤ |w i + z| := ⟨if 0 ≤ w i then 1 else -1, by grind⟩
  refine ⟨z • s.v i, s.E i, by simp, by simp [s.orth, z1], le_of_sq_le_sq ?_ (by linarith [(abs_nonneg _).trans y0]), by linarith,
    by rw [mulVec_smul, s.eig, smul_comm], spec_op s (c := fun j => if i = j then 0 else s.E j) (fun j => ?_) r0 (by clear * - k r0; /-> ⊢ ∀ (k : Fin s.n), |if i = k then 0 else s.E k| ≤ r -/ grind)⟩
  --> ⊢ nv (v - z • s.v i) ^ 2 ≤ (η + 11 * ρ) ^ 2
  · replace c : |w i - z| ≤ η + ρ / 10 := by grw [← c, ← z1, ← sq, sq_sub_sq, abs_mul, ← z2, one_mul]
    rw [nv_sq, s.norm trivial, sp, sum_congr rfl (g := (w · ^ 2)) (by simp +contextual [s.orth, hw])]
    --> ⊢ (s.v i ⬝ᵥ (v - z • s.v i)) ^ 2 + ∑ x ∈ univ.erase i, w x ^ 2 ≤ (η + 11 * ρ) ^ 2
    grw [a, ← sq_abs]; simp [s.orth, hw, -sq_abs]; grw [c]; /-> ⊢ (η + ρ / 10) ^ 2 + (10 * ρ) ^ 2 ≤ (η + 11 * ρ) ^ 2 -/ nlinarith only [ρ0, (abs_nonneg _).trans y0]
  --> j : Fin s.n
  --> ⊢ (E - s.E i • vecMulVec (z • s.v i) (z • s.v i)) *ᵥ s.v j = (if i = j then 0 else s.E j) • s.v j
  · by_cases e : i = j <;> simp [sub_mulVec, smul_mulVec, vecMulVec_mulVec, s.eig, s.orth, e, smul_smul, z1]

lemma gap (e : Even M) (M0 : M ≠ 0) (r0 : 0 ≤ r) (r1 : r ≤ 0.6) (k : (E ^ M).trace + 3 * M * η ≤ 1 + r ^ M) (k1 : r ^ M + 2 * M * ρ ≤ 0.9 ^ M) :
    Tame E v η ρ r M := by
  obtain ⟨l, a, -, T⟩ := h.top e M0 (by linarith [mul_nonneg M.cast_nonneg ((abs_nonneg _).trans h.y0)])
  --> l : ℝ;  a : 1 - 3 * η ≤ l
  --> T : ∀ {M : ℕ} {r : ℝ}, Even M → M ≠ 0 → 0 ≤ r → r ≤ 0.6 → (E ^ M).trace ≤ l ^ M + r ^ M → Tame E v η ρ r M
  exact T e M0 r0 r1 (by grw [← bernoulli e l, ← a]; /-> ⊢ (E ^ M).trace ≤ 1 + ↑M * (1 - 3 * η - 1) + r ^ M -/ linarith)

end Near
end Neel.Peps

end
end

section -- Run.Ring


/-! The ring of four tensors: bounds on its norms and spectrum. -/
noncomputable section
open Matrix Finset Kronecker
namespace Neel.Peps
variable {I J K H P : Type} [Fintype I] [Fintype J] [Fintype K] [Fintype H] [Fintype P] {k : ℕ} {a b c : ℝ} {G B : Matrix I I ℝ} {G' : Matrix J J ℝ}

def Nm (k : ℕ) (G : Matrix I I ℝ) (c : ℝ) := Op G c ∧ (k ≠ 0 → nv (vc G) ≤ c)
lemma Nm.fro (h : nv (vc G) ≤ c) : Nm k G c := ⟨(op_n4 _).mono ((n4_le _).trans h), fun _ => h⟩

lemma Nm.sub (h : Nm k G c) (e : J ≃ I) (w : I → Z2) (q : ∀ i j, G' i j = sg (w (e i)) * (G (e i) (e j) * sg (w (e j)))) : Nm k G' c := by
  refine ⟨⟨h.1.1, fun x => (nv_sub e.injective fun i => ?_).trans ((h.1.2 fun j => sg (w j) * x (e.symm j)).trans
    (mul_le_mul_of_nonneg_left (nv_sub e.symm.injective (by simp)) h.1.1))⟩, (nv_sub (e.prodCongr e).injective (by simp [q])).trans ∘ h.2⟩
  --> x : J → ℝ;  i : J  ⊢ |(G' *ᵥ x) i| ≤ |(G *ᵥ fun j => sg (w j) * x (e.symm j)) (e i)|
  simp [mulVec, dotProduct, q, ← e.sum_comp, mul_assoc, ← Finset.mul_sum]

lemma kron_vc (X) : G ⊗ₖ G' *ᵥ vc X = vc (G * (X * G'ᵀ)) := by
  ext; simp only [mulVec, dotProduct, Fintype.sum_prod_type, vc_apply, Matrix.mul_apply, kroneckerMap_apply, transpose_apply]; sums 11; /-> x✝⁴ : I × J;  x✝³ : I;  x✝² : x✝³ ∈ univ;  x✝¹ : J;  x✝ : x✝¹ ∈ univ  ⊢ G x✝⁴.1 x✝³ * G' x✝⁴.2 x✝¹ * X x✝³ x✝¹ = G x✝⁴.1 x✝³ * (X x✝³ x✝¹ * G' x✝⁴.2 x✝¹) -/ ring

lemma Nm.kron (h : Nm k G a) (e : Nm k G' b) : Nm k (G ⊗ₖ G') (a * b) := by
  have := h.1.1
  --> this : 0 ≤ a
  refine ⟨⟨mul_nonneg this e.1.1, fun x => ?_⟩, fun k => (semi_mul (h.2 k) (e.2 k)).trans' (le_of_sq_le_sq (le_of_eq ?_) (by positivity))⟩
  --> x : I × J → ℝ  ⊢ nv (kroneckerMap (fun x1 x2 => x1 * x2) G G' *ᵥ x) ≤ a * b * nv x
  · obtain ⟨X, rfl⟩ : ∃ X, vc X = x := ⟨x.curry, rfl⟩
    --> ⊢ nv (kroneckerMap (fun x1 x2 => x1 * x2) G G' *ᵥ vc X) ≤ a * b * nv (vc X)
    grw [kron_vc, h.1.fro, ← vc_T, transpose_mul, transpose_transpose, e.1.fro, vc_T, mul_assoc]
  --> h : Nm k✝ G a;  e : Nm k✝ G' b;  k : k✝ ≠ 0
  --> ⊢ nv (vc (kroneckerMap (fun x1 x2 => x1 * x2) G G')) ^ 2 = (nv (vc G) * nv (vc G')) ^ 2
  simp only [mul_pow, nv_sq, vc_dot, ← kroneckerMap_transpose, ← mul_kronecker_mul, trace_kronecker]

lemma schur {y : I → ℝ} (h : ∀ i j, |G i j| ≤ B i j) (s : Bᵀ = B) (c0 : 0 ≤ c) (k : ∀ i, 0 < y i ∧ (B *ᵥ y) i ≤ c * y i) : Op G c := ⟨c0, fun x => by
  --> ⊢ nv (G *ᵥ x) ≤ c * nv x
  choose p k using k
  --> p : ∀ (i : I), 0 < y i;  k : ∀ (i : I), (B *ᵥ y) i ≤ c * y i
  have z (i j) := (abs_nonneg _).trans (h i j)
  --> z : ∀ (i j : I), 0 ≤ B i j
  have w (i j) : 0 ≤ B i j * (x j ^ 2 / y j) := by positivity [z i j, p j]
  have this (i) : (G *ᵥ x) i ^ 2 ≤ c * y i * ∑ j, B i j * (x j ^ 2 / y j) := by
    refine le_trans ?_ (mul_le_mul_of_nonneg_right (k i) (sum_nonneg fun _ _ => w ..))
    --> ⊢ (G *ᵥ x) i ^ 2 ≤ (B *ᵥ y) i * ∑ j, B i j * (x j ^ 2 / y j)
    refine sum_sq_le_sum_mul_sum_of_sq_le_mul _ (fun j _ => mul_nonneg (z ..) (p j).le) (fun _ _ => w ..) fun j _ => ?_
    --> j : I;  x✝ : j ∈ univ
    --> ⊢ ((fun j => G i j) j * x j) ^ 2 ≤ (fun j => B i j) j * y j * (B i j * (x j ^ 2 / y j))
    have := p j; grw [mul_pow, ← sq_abs, h]; apply le_of_eq; /-> this : 0 < y j  ⊢ B i j ^ 2 * x j ^ 2 = (fun j => B i j) j * y j * (B i j * (x j ^ 2 / y j)) -/ field_simp
  refine le_of_sq_le_sq ?_ (by positivity)
  --> ⊢ nv (G *ᵥ x) ^ 2 ≤ (c * nv x) ^ 2
  simp only [mul_pow, nv_sq, dotProduct, ← sq]; grw [sum_le_sum fun i _ => this i]; outer; rw [sum_comm]; gcongr 1 with j
  --> j : I;  a✝ : j ∈ univ  ⊢ ∑ x_1, c * y x_1 * (B x_1 j * (x j ^ 2 / y j)) ≤ c ^ 2 * x j ^ 2
  have := p j
  --> this : 0 < y j
  refine ((mul_le_mul_of_nonneg_right (s ▸ k j) (a := c * (x j ^ 2 / y j)) (by positivity)).trans_eq (by field_simp)).trans_eq' ?_
  --> ⊢ (Bᵀ *ᵥ y) j * (c * (x j ^ 2 / y j)) = ∑ x_1, c * y x_1 * (B x_1 j * (x j ^ 2 / y j))
  rw [mulVec, dotProduct]; sums 1; rw [transpose_apply]; /-> x✝ : x✝¹ ∈ univ  ⊢ B x✝¹ j * y x✝¹ * (c * (x j ^ 2 / y j)) = c * y x✝¹ * (B x✝¹ j * (x j ^ 2 / y j)) -/ ring⟩

abbrev T4 (H K I J : Type) := H → K → Matrix I J ℝ
abbrev Quad (H : Type) := (H × H) × H × H
variable {X Y : T4 H H I I}

def Sz (k : ℕ) (X : T4 H H I I) (c : ℝ) := Om X c ∧ (k ≠ 0 → nu X.uncurry ≤ c)

lemma Sz.zero : Sz k (0 : T4 H H I I) 0 := ⟨⟨le_rfl, fun B => by simp [show absorb B (0 : T4 H H I I) = 0 by ext1; simp [absorb, pair]]⟩, fun _ => (map_zero nu).le⟩
lemma Sz.eq (h : Sz k X a) (e : Y = X) (q : b = a) : Sz k Y b := e ▸ q ▸ h
lemma Sz.axpy (h : Sz k X a) (e : Sz k Y b) (c) : Sz k (c • X + Y) (|c| * a + b) := by
  refine ⟨⟨by positivity [h.1.1, e.1.1], fun B => ?_⟩, fun k => (map_add_le_add nu (c • X.uncurry) Y.uncurry).trans (by grw [map_smul_eq_mul, h.2 k, e.2 k]; /-> h : Sz k✝ X a;  e : Sz k✝ Y b;  k : k✝ ≠ 0  ⊢ ‖c‖ * a + b ≤ |c| * a + b -/ rfl)⟩
  --> B : H'✝ × H → Matrix I✝ J✝ ℝ  ⊢ nu (absorb B (c • X + Y)) ≤ nu B * (|c| * a + b)
  grw [show absorb B (c • X + Y) = c • absorb B X + absorb B Y by ext1; /-> x✝ : H'✝ × H  ⊢ absorb B (c • X + Y) x✝ = (c • absorb B X + absorb B Y) x✝ -/ simp [absorb, pair, kronecker_add, kronecker_smul, sum_add_distrib, smul_sum],
    map_add_le_add, map_smul_eq_mul, h.1.2, e.1.2, Real.norm_eq_abs]; /-> ⊢ |c| * (nu B * a) + nu B * b ≤ nu B * (|c| * a + b) -/ linarith

lemma Sz.sum {X : P → T4 H H I I} {b : P → ℝ} (h : ∀ i, Sz k (X i) (b i)) {i j} (n : i ≠ j) (e : ∀ s, Sz k (X i + sg s • X j) c) (w : P → ℝ) :
    Sz k (∑ i, w i • X i) (∑ i, |w i| * b i + min |w i| |w j| * (c - b i - b j)) := by classical
  have this (w : P → ℝ) (A) : Sz k (∑ i ∈ A, w i • X i) (∑ i ∈ A, |w i| * b i) := by induction A using Finset.cons_induction <;> simp [Sz.zero, Sz.axpy, *]
  choose s q using fun i => (⟨if 0 ≤ w i then 0 else 1, by split <;> simp <;> grind⟩ : ∃ s, sg s * |w i| = w i)
  --> s : P → Z2;  q : ∀ (i : P), sg (s i) * |w i| = w i
  generalize z : min |w i| |w j| = m
  --> m : ℝ;  z : min |w i| |w j| = m  ⊢ Sz k (∑ i, w i • X i) (∑ i, |w i| * b i + m * (c - b i - b j))
  refine ((e (s i + s j)).axpy (this (fun p => sg (s p) * (|w p| - (if p = i then m else 0) - if p = j then m else 0)) univ) (sg (s i) * m)).eq ?_ ?_
  --> ⊢ ∑ i, w i • X i = (sg (s i) * m) • (X i + sg (s i + s j) • X j) + ∑ i_1, (sg (s i_1) * ((|w i_1| - if i_1 = i then m else 0) - if i_1 = j then m else 0)) • X i_1
  · simp [mul_sub, q, sub_smul, sg_add]; /-> ⊢ ∑ i, w i • X i = (sg (s i) * m) • X i + (sg (s i) * m) • (sg (s i) * sg (s j)) • X j + (∑ x, w x • X x - (sg (s i) * m) • X i - (sg (s j) * m) • X j) -/ linear_combination (norm := module) (-m * sg (s j)) • sg_sq (s i) • X j
  --> ⊢ ∑ i, |w i| * b i + m * (c - b i - b j) = |sg (s i) * m| * c + ∑ i_1, |sg (s i_1) * ((|w i_1| - if i_1 = i then m else 0) - if i_1 = j then m else 0)| * b i_1
  simp (disch := clear * - z n; grind) only [abs_mul, abs_sg, abs_of_nonneg (a := m), abs_of_nonneg (a := (_ - _ : ℝ))]; simp [sub_mul]; /-> ⊢ ∑ i, |w i| * b i + m * (c - b i - b j) = m * c + (∑ x, |w x| * b x - m * b i - m * b j) -/ ring

lemma nu_rss2 [DecidableEq K] (f : I → K) (g : J → K) (B : H → Matrix I J ℝ) {b : K → K → ℝ} (h : ∀ u v, nu (fun s => of fun i j => if f i = u ∧ g j = v then B s i j else 0) ≤ b u v) :
    nu B ≤ √(∑ u, ∑ v, b u v ^ 2) := Real.le_sqrt_of_sq_le <| by
  --> ⊢ nu B ^ 2 ≤ ∑ u, ∑ v, b u v ^ 2
  grw [nu_rss f]; gcongr; grw [← nu_T, nu_rss g]; gcongr; grw [← h, ← nu_T]; /-> c✝ : K;  a✝¹ : c✝ ∈ univ;  c : K;  a✝ : c ∈ univ  ⊢ (nu fun s => ((mask fun x => g x = c) ((mask fun x => f x = c✝) (B s))ᵀ)ᵀ) ≤ nu fun s => of fun i j => if f i = c✝ ∧ g j = c then B s i j else 0 -/ exact congr(nu $(by ext; simp [← ite_and, and_comm])).le

lemma Sz.rss [DecidableEq K] (f : I → K) {b : K → K → ℝ} (h : ∀ u v, Sz k (fun x y => of fun i j => if f i = u ∧ f j = v then X x y i j else 0) (b u v)) :
    Sz k X √(∑ u, ∑ v, b u v ^ 2) :=
  ⟨⟨by simp, fun B => (nu_rss2 (f ∘ Prod.snd) (f ∘ Prod.snd) (absorb B X) (b := (nu B * b · ·)) fun u v => ((h u v).1.2 B).trans_eq' (by congr 1; ext; simp [absorb, pair_apply])).trans
    (by simp [mul_pow, ← Finset.mul_sum])⟩, fun k => nu_rss2 f f _ fun u v => (h u v).2 k⟩

variable [DecidableEq I] [DecidableEq J]

def Lead (G : Matrix I I ℝ) (a b c : ℝ) := Op G a ∧ ∀ m, (G ^ (m + 2)).trace ≤ a ^ (m + 2) + b ^ m * c

lemma lead (hs : Gᵀ = G) {o g x} (h : Op (G - single o o g) b) (k : nv (G *ᵥ x - ((a + b) / 2) • x) < (a - b) / 2 * nv x) (t : nv (vc G) ^ 2 ≤ c) : Lead G a b c := by
  have s := Spec.top hs; have b0 := h.1
  --> s : Spec G ⊤;  b0 : 0 ≤ b
  obtain ⟨i, -, e⟩ : ∃ i ∈ univ, ((s.E i - (a + b) / 2) * s.v i ⬝ᵥ x) ^ 2 < ((a - b) / 2 * s.v i ⬝ᵥ x) ^ 2 := exists_lt_of_sum_lt <| by
    --> ⊢ ∑ i, ((s.E i - (a + b) / 2) * s.v i ⬝ᵥ x) ^ 2 < ∑ i, ((a - b) / 2 * s.v i ⬝ᵥ x) ^ 2
    simpa [nv_sq, ↓s.norm trivial, ← sym_dot hs, s.eig, mul_pow, sub_mul, Finset.mul_sum] using pow_lt_pow_left₀ k (by simp) two_ne_zero
  rw [mul_pow, mul_pow] at e
  --> e : (s.E i - (a + b) / 2) ^ 2 * (s.v i ⬝ᵥ x) ^ 2 < ((a - b) / 2) ^ 2 * (s.v i ⬝ᵥ x) ^ 2
  replace e := abs_lt_of_sq_lt_sq' (lt_of_mul_lt_mul_right e (sq_nonneg _)) (pos_of_mul_pos_left (k.trans_le' (by simp)) (by simp)).le
  --> e : -((a - b) / 2) < s.E i - (a + b) / 2 ∧ s.E i - (a + b) / 2 < (a - b) / 2
  have l : b < s.E i := by linarith only [e]
  have this (j) (n : j ≠ i) : |s.E j| ≤ b := abs_le_of_sq_le_sq (by
    --> j : Fin s.n;  n : j ≠ i  ⊢ s.E j ^ 2 ≤ b ^ 2
    have f (p q) (e : p * s.v i o + q * s.v j o = 0) : p ^ 2 * (s.E i ^ 2 - b ^ 2) ≤ q ^ 2 * (b ^ 2 - s.E j ^ 2) := by
      have := pow_le_pow_left₀ (by simp) (h.2 (p • s.v i + q • s.v j)) 2
      --> this : nv ((G - single o o g) *ᵥ (p • s.v i + q • s.v j)) ^ 2 ≤ (b * nv (p • s.v i + q • s.v j)) ^ 2
      simp [mul_pow, nv_sq, ↓sub_mulVec, ↓single_mulVec, e, mulVec_add G, mulVec_smul, s.eig, s.orth, n, n.symm] at this; /-> this : p * (s.E i * (p * s.E i)) + q * (s.E j * (q * s.E j)) ≤ b ^ 2 * (p * p + q * q) -/ linarith only [this]
    have z : 0 < s.E i ^ 2 - b ^ 2 := sub_pos.2 (by gcongr)
    have : s.v i o ≠ 0 := fun e => by linarith only [z, f 1 0 (by simp [e])]
    exact sub_nonneg.1 (nonneg_of_mul_nonneg_right ((f (-s.v j o) (s.v i o) (by ring)).trans' (by positivity)) (by positivity))) b0
  refine ⟨spec_op s s.eig (by linarith) fun j => by have := this j; clear * - this e b0; grind, fun m => ?_⟩
  --> m : ℕ  ⊢ (G ^ (m + 2)).trace ≤ a ^ (m + 2) + b ^ m * c
  rw [nv_sq, vc_dot, hs, ← sq, spec_trace s] at t
  --> t : ∑ i, s.E i ^ 2 ≤ c
  grw [spec_trace s, ← add_sum_erase _ _ (mem_univ i), ← t, ← sum_le_univ_sum_of_nonneg (s := univ.erase i) fun _ => sq_nonneg _, Finset.mul_sum]
  --> ⊢ s.E i ^ (m + 2) + ∑ x ∈ univ.erase i, s.E x ^ (m + 2) ≤ a ^ (m + 2) + ∑ i ∈ univ.erase i, b ^ m * s.E i ^ 2
  gcongr with j n; linarith; /-> ⊢ s.E i ≤ a -/ linarith
  --> j : Fin s.n;  n : j ∈ univ.erase i  ⊢ s.E j ^ (m + 2) ≤ b ^ m * s.E j ^ 2
  grw [pow_add, le_abs_self (_ ^ m), abs_pow, this j (ne_of_mem_erase n)]

lemma Lead.sub (h : Lead G a b c) (e : J ≃ I) (q : ∀ i j, G' i j = G (e i) (e j)) : Lead G' a b c := by
  refine ⟨(Nm.sub (k := 0) ⟨h.1, by simp⟩ e 0 (by simpa)).1, fun m => (h.2 m).trans_eq' ?_⟩
  --> m : ℕ  ⊢ (G ^ (m + 2)).trace = (G' ^ (m + 2)).trace
  rw [show G' = reindexAlgEquiv ℝ ℝ e.symm G from Matrix.ext q, ← map_pow]; /-> ⊢ (G ^ (m + 2)).trace = ((reindexAlgEquiv ℝ ℝ e.symm) (G ^ (m + 2))).trace -/ exact (e.sum_comp _).symm

lemma fro_single (i j : I) (h : 0 ≤ a) : Nm k (single i j a) a := .fro (le_of_sq_le_sq (by simp [↓nv_sq, vc_dot, sq]) h)
lemma Lead.kron (h : Lead G a b c) (j : J) {w} (e : 0 ≤ w) : Lead (G ⊗ₖ single j j w) (w * a) (w * b) (w ^ 2 * c) := by
  refine ⟨mul_comm a w ▸ (Nm.kron (k := 0) ⟨h.1, by simp⟩ (fro_single j j e)).1, fun m => ?_⟩
  --> m : ℕ
  --> ⊢ (kroneckerMap (fun x1 x2 => x1 * x2) G (single j j w) ^ (m + 2)).trace ≤ (w * a) ^ (m + 2) + (w * b) ^ m * (w ^ 2 * c)
  have this (n) : G ⊗ₖ single j j w ^ (n + 1) = (G ^ (n + 1)) ⊗ₖ single j j (w ^ (n + 1)) := by induction n <;> simp [pow_succ _ (_ + 1), ← mul_kronecker_mul, *]
  grw [this, trace_kronecker, trace_single_eq_same, h.2]; apply le_of_eq; /-> ⊢ (a ^ (m + 2) + b ^ m * c) * w ^ (m + 1 + 1) = (w * a) ^ (m + 2) + (w * b) ^ m * (w ^ 2 * c) -/ ring

def twin (X : P → T4 H K I J) : P × P → T4 (H × H) (K × K) I I := fun p u d => X p.1 u.1 d.1 * (X p.2 u.2 d.2)ᵀ
def dbl (X : P → T4 H H I I) (Y : P → T4 K K J J) (u d : H × K) := pair (X · u.1 d.1) (Y · u.2 d.2)
abbrev kr (X : T4 H H I I) (Y : T4 K K J J) := dbl (fun _ : Unit => X) fun _ => Y
@[simps apply] def unzip : Quad (H × K) ≃ Quad H × Quad K where
  toFun x := (((x.1.1.1, x.1.2.1), x.2.1.1, x.2.2.1), (x.1.1.2, x.1.2.2), x.2.1.2, x.2.2.2)
  invFun := fun (((a, b), c, d), (e, f), g, h) => (((a, e), b, f), (c, g), d, h)

variable [Leg I]
def rings (t) (X : P → T4 H K I J) (p) := of fun u d => ttr t (twin (twin X) p u d)
abbrev rng (t) (X : T4 H K I J) := rings t (fun _ : Unit => X) default
lemma ttr_zero : ttr 0 G = G.trace := by simp [ttr_apply, Matrix.trace]

macro "krons" : tactic => `(tactic| simp only [↓pair_apply, rings, twin, dbl, absorb, pair, of_apply, vc_apply, unzip_apply, Function.uncurry, Fintype.sum_prod_type, ← ttr_kron, mul_kronecker_mul,
  kroneckerMap_transpose, ← map_sum, ← Matrix.mul_sum, ← Matrix.sum_mul, ← transpose_sum])

lemma rng_nu (X : T4 H K I J) (t) : nv (vc (rng 0 X)) = nu X.uncurry ^ 4 ∧ nv (vc (rng t X)) ≤ nu X.uncurry ^ 4 := by
  obtain ⟨M, e⟩ : ∃ M, pair X.uncurry X.uncurry = M := ⟨_, rfl⟩
  have this (t) : nv (vc (rng t X)) ^ 2 = ttr t (M * Mᵀ * (M * Mᵀ)ᵀ) := by rw [nv_sq, dotProduct, ← unzip.sum_comp, ← e]; /-> ⊢ ∑ i, vc (rng t X) (unzip i) * vc (rng t X) (unzip i) = (ttr t) (pair (Function.uncurry X) (Function.uncurry X) * (pair (Function.uncurry X) (Function.uncurry X))ᵀ * (pair (Function.uncurry X) (Function.uncurry X) * (pair (Function.uncurry X) (Function.uncurry X))ᵀ)ᵀ) -/ krons
  have h : nv (vc (rng 0 X)) = nu X.uncurry ^ 4 := by rw [← sq_eq_sq₀, this, pow_right_comm, nu_sq, e, n4_four, ttr_zero] <;> simp
  refine ⟨h, h ▸ le_of_sq_le_sq ?_ (by simp)⟩
  --> ⊢ nv (vc (rng t X)) ^ 2 ≤ nv (vc (rng 0 X)) ^ 2
  simp only [this, ttr_apply]; gcongr 2
  --> i : I × I;  a✝ : i ∈ univ  ⊢ 0 ≤ (M * Mᵀ * (M * Mᵀ)ᵀ) i i
  exacts [sum_nonneg fun _ _ => mul_self_nonneg _, (le_abs_self _).trans (by simp)]

lemma Nm.sz (h : Nm k (rng 0 X) (c ^ 4)) (c0 : 0 ≤ c) : Sz k X c := by classical
  refine ⟨⟨c0, @fun _ L _ _ _ _ B => ?_⟩, fun k => ?_⟩ <;> refine le_of_pow_le_pow_left₀ four_ne_zero (by positivity) ?_; swap
  --> h : Nm k✝ (rng 0 X) (c ^ 4);  k : k✝ ≠ 0  ⊢ nu (Function.uncurry X) ^ 4 ≤ c ^ 4
  · exact (rng_nu X 0).1 ▸ h.2 k
  --> L : Type;  x✝² : Fintype x✝⁴;  x✝¹ : Fintype L;  x✝ : Fintype x✝³;  B : x✝⁴ × H → Matrix L x✝³ ℝ
  --> ⊢ nu (absorb B X) ^ 4 ≤ (nu B * c) ^ 4
  let _ : Leg L := ⟨0, 0, 0⟩
  rw [mul_pow, mul_comm, ← (absorb B X).uncurry_curry, ← (rng_nu _ 0).1, ← B.uncurry_curry, ← (rng_nu _ 0).1, ← vc_T (rng 0 B.curry), ← vc_T]
  --> ⊢ nv (vc (rng 0 (Function.curry (absorb (Function.uncurry (Function.curry B)) X)))ᵀ) ≤ c ^ 4 * nv (vc (rng 0 (Function.curry B))ᵀ)
  refine (h.1.T.fro _).trans_eq' congr(nv (vc $(?_)))
  --> ⊢ (rng 0 X)ᵀ * (rng 0 (Function.curry B))ᵀ = …
  rw [← transpose_mul]; ext; simp only [transpose_apply, Matrix.mul_apply, rings, twin]; krons; /-> i✝ : (H × H) × H × H;  j✝ : (x✝⁵ × x✝⁵) × x✝⁵ × x✝⁵  ⊢ (long) -/ rfl

variable [Leg J] [DecidableEq K]
lemma rng_dbl (X : P → T4 H H I I) (Y : P → T4 K K J J) (t u d) : rng t (dbl X Y) u d = pair (rings t X) (rings t Y) (unzip u) (unzip d) := by krons
lemma rng_kr {Y : T4 K K J J} (t u d) : rng t (kr X Y) u d = (rng t X ⊗ₖ rng t Y) (unzip u) (unzip d) := by rw [rng_dbl, pair, Fintype.sum_subsingleton]

def spot (l r : K) (u v : J) (w : ℝ) (x y : K) := if l = x ∧ r = y then single u v w else 0
lemma rng_spot (l r : K) (u v : J) (t) : rng t (spot l r u v a) = single ((l, l), l, l) ((r, r), r, r) (sg (t * par u) * a ^ 4) := by
  ext; simp [rings, twin, spot, apply_ite transpose, apply_ite (ttr t), single_apply, Prod.ext_iff, ← ite_and]; /-> i✝ j✝ : (K × K) × K × K  ⊢ (if ((l = i✝.2.2 ∧ r = j✝.2.2) ∧ l = i✝.2.1 ∧ r = j✝.2.1) ∧ (l = i✝.1.2 ∧ r = j✝.1.2) ∧ l = i✝.1.1 ∧ r = j✝.1.1 then (ttr t) (single u u (a * a * (a * a))) else 0) = if ((l = i✝.1.1 ∧ l = i✝.1.2) ∧ l = i✝.2.1 ∧ l = i✝.2.2) ∧ (r = j✝.1.1 ∧ r = j✝.1.2) ∧ r = j✝.2.1 ∧ r = j✝.2.2 then sg (t * par u) * a ^ 4 else 0 -/ exact if_congr (by tauto) (by simp [ttr_apply, single_apply]; left; ring) rfl

lemma Nm.spot (h : Nm k (rng 0 X) (c ^ 4)) (c0 : 0 ≤ c) (l r : K) (u v : J) : Sz k (kr X (spot l r u v 1)) c :=
  Nm.sz (mul_one (c ^ 4) ▸ (h.kron (fro_single _ _ zero_le_one)).sub unzip 0 fun _ _ => by rw [rng_kr, rng_spot]; simp only [Pi.zero_apply, zero_mul, sg_zero, one_pow, one_mul, mul_one]; rfl) c0

lemma rings_symm {X : P → T4 H H I I} (h : ∀ p u d, X p u d = X p d u) (t p) : (rings t X p)ᵀ = rings t X p := by ext; /-> i✝ j✝ : (H × H) × H × H  ⊢ (rings t X p)ᵀ i✝ j✝ = rings t X p i✝ j✝ -/ simp [rings, twin, h]
lemma rings_abs {X Y : P → T4 H H I I} (h : ∀ p u d i j, |X p u d i j| ≤ Y p u d i j) (t p u d) : |rings t X p u d| ≤ rings 0 Y p u d := by
  have this {P H} {X Y : P → T4 H H I I} (h : ∀ p u d i j, |X p u d i j| ≤ Y p u d i j) (p u d i j) : |twin X p u d i j| ≤ twin Y p u d i j :=
    (abs_sum_le_sum_abs ..).trans (sum_le_sum fun _ _ => norm_mul_le_of_le (α := ℝ) (h ..) (h ..))
  simp only [rings, of_apply, ttr_apply]; grw [abs_sum_le_sum_abs]; gcongr; /-> i : I;  a✝ : i ∈ univ  ⊢ |sg (t * par i) • twin (twin X) p u d i i| ≤ sg (0 * par i) • twin (twin Y) p u d i i -/ simpa using this (this h) ..

lemma rings_ch [Leg P] [Leg H] {X : P → T4 H H I I} (h : ∀ p u d, Ch (par p + par u + par d) (X p u d)) (t p) : Ch (par p) (rings t X p) := fun u d e => by
  --> ⊢ rings t X p u d = 0
  have this (p u d) : Ch _ (twin X p u d) := Ch.mul (h _ _ _) (.T (h _ _ _)) rfl
  --> this : ∀ (p : P × P) (u d : H × H), Ch (par p.1 + par u.1 + par d.1 + (par p.2 + par u.2 + par d.2)) (twin X p u d)
  exact (ttr_apply ..).trans (sum_eq_zero fun i _ => smul_eq_zero_of_right _ (Ch.mul (this _ _ _) (.T (this _ _ _)) rfl i i (by simp at e; clear * - e; /-> i : I;  e : ¬par u.1.1 + par u.1.2 + (par u.2.1 + par u.2.2) + (par d.1.1 + par d.1.2 + (par d.2.1 + par d.2.2)) = par p.1.1 + par p.1.2 + (par p.2.1 + par p.2.2)  ⊢ par i + par i ≠ par p.1.1 + par u.1.1 + par d.1.1 + (par p.1.2 + par u.1.2 + par d.1.2) + (par p.2.1 + par u.2.1 + par d.2.1 + (par p.2.2 + par u.2.2 + par d.2.2)) -/ grobner)))

omit [Leg I] [Leg J] in
lemma gram_near {V W : Matrix I J ℝ} (h : nv (vc (V - W)) ≤ a) : nv (vc (V * Vᵀ) - vc (W * Wᵀ)) ≤ a * (2 * n4 W + a) := by
  have e := (n4_le _).trans h; have := (apply_nonneg ..).trans h
  --> e : n4 (V - W) ≤ a;  this : 0 ≤ a
  grw [← map_sub, show V * Vᵀ - W * Wᵀ = (V - W) * (V - W + W)ᵀ + W * (V - W)ᵀ by simp [Matrix.sub_mul, Matrix.mul_sub], map_add, map_add_le_add, vc_mul, vc_mul, n4_T, n4_T, map_add_le_add, e, e]; /-> ⊢ a * (a + n4 W) + n4 W * a ≤ a * (2 * n4 W + a) -/ linarith

lemma rings_diag (X : P → T4 H H I I) (p u i) : letI o := ((u, u), u, u); X p u u i i ^ 8 ≤ pair (rings 0 X) (rings 0 X) (o, o) (o, o) := by
  have this {I : Type} [Fintype I] {f : I → ℝ} (i) {a} (h : |a| ≤ |f i|) : |a ^ 2| ≤ ∑ i, f i * f i := by
    grw [abs_pow, h, ← single_le_sum (fun _ _ => mul_self_nonneg _) (mem_univ i), sq_abs, sq]
  grw [pair_apply, pow_mul _ 4 2, pow_mul _ 2 2, le_abs_self (_ ^ 2)]; apply this ((p, p), p, p)
  --> ⊢ |(X p u u i i ^ 2) ^ 2| ≤ |rings 0 X ((p, p), p, p) (((u, u), u, u), (u, u), u, u).1 (((u, u), u, u), (u, u), u, u).1|
  grw [rings, of_apply, ttr_zero]; refine le_trans ?_ (le_abs_self _)
  --> ⊢ |(X p u u i i ^ 2) ^ 2| ≤ (twin (twin X) ((p, p), p, p) (((u, u), u, u), (u, u), u, u).1 (((u, u), u, u), (u, u), u, u).1).trace
  exact (this i ((this i le_rfl).trans (le_abs_self _))).trans (single_le_sum (f := fun i => ∑ j, twin X (p, p) (u, u) (u, u) i j * _) (fun _ _ => sum_nonneg fun _ _ => mul_self_nonneg _) (mem_univ i))

omit [Leg J] in
lemma second {R S : P → Matrix J J ℝ} (h : ∀ p i j, |R p i j| ≤ S p i j) (s : ∀ p, (S p)ᵀ = S p) (b0 : 0 ≤ b) {o} (ha : a ≤ pair S S (o, o) (o, o)) {x : ℕ → J → ℝ} {m : ℕ → P → J → ℝ}
    (hm : ∀ k < 3, ∀ p i, (S p *ᵥ x k) i ≤ m k p i) (g : ∀ i, letI y := ∑ k ∈ range 3, x k o * x (2 - k) i; (∀ k < 3, 0 ≤ x k i) ∧ 0 < y ∧
      ∑ k ∈ range 3, ∑ p, m k p o * m (2 - k) p i ≤ (b + if i = o then a else 0) * y ∧ (i = o ∨ 0 < x 1 i ∧ ∑ k ∈ range 3, ∑ p, m k p i ^ 2 ≤ b * x 1 i ^ 2)) :
    Op (pair R R - single (o, o) (o, o) (pair R R (o, o) (o, o))) b := by
  choose x0 y0 e f using g
  --> x0 : ∀ (i : J), ∀ k < 3, 0 ≤ x k i;  y0 : ∀ (i : J), 0 < ∑ k ∈ range 3, x k o * x (2 - k) i
  --> e : ∀ (i : J), ∑ k ∈ range 3, ∑ p, m k p o * m (2 - k) p i ≤ (b + if i = o then a else 0) * ∑ k ∈ range 3, x k o * x (2 - k) i
  --> f : ∀ (i : J), i = o ∨ 0 < x 1 i ∧ ∑ k ∈ range 3, ∑ p, m k p i ^ 2 ≤ b * x 1 i ^ 2
  have z (k) (l : k < 3) (p i) : 0 ≤ (S p *ᵥ x k) i := sum_nonneg fun _ _ => mul_nonneg ((abs_nonneg _).trans (h ..)) (x0 _ _ l)
  refine schur (B := pair S S - single (o, o) (o, o) (pair S S (o, o) (o, o))) (y := fun i => ∑ k ∈ range 3, x k i.1 * x (2 - k) i.2) (fun i j => ?_)
    (by simp [pair, transpose_sum, ← kroneckerMap_transpose, s]) b0 fun (i, j) => ?_
  --> i j : J × J  ⊢ |… i j| ≤ (pair S S - single (o, o) (o, o) (pair S S (o, o) (o, o))) i j
  · simp only [Matrix.sub_apply, single_apply]; split_ifs with e; /-> e : (o, o) = i ∧ (o, o) = j  ⊢ |pair R R i j - pair R R (o, o) (o, o)| ≤ pair S S i j - pair S S (o, o) (o, o) -/ simp [← e.1, ← e.2]
    --> e : ¬((o, o) = i ∧ (o, o) = j)  ⊢ |pair R R i j - 0| ≤ pair S S i j - 0
    simpa [pair_apply] using (abs_sum_le_sum_abs _ univ).trans (sum_le_sum fun p _ => norm_mul_le_of_le (α := ℝ) (h p ..) (h p ..))
  --> x✝ : J × J;  i j : J
  --> ⊢ 0 < ∑ k ∈ range 3, x k (i, j).1 * x (2 - k) (i, j).2 ∧ ((pair S S - single (o, o) (o, o) (pair S S (o, o) (o, o))) *ᵥ fun i => ∑ k ∈ range 3, x k i.1 * x (2 - k) i.2) (i, j) ≤ b * ∑ k ∈ range 3, x k (i, j).1 * x (2 - k) (i, j).2
  suffices k : _ ∧ ∑ k ∈ range 3, ∑ p, m k p i * m (2 - k) p j ≤ (b + if i = o ∧ j = o then a else 0) * ∑ k ∈ range 3, x k i * x (2 - k) j by
    --> k : ?m.485 ∧ ∑ k ∈ range 3, ∑ p, m k p i * m (2 - k) p j ≤ (b + if i = o ∧ j = o then a else 0) * ∑ k ∈ range 3, x k i * x (2 - k) j
    refine ⟨k.1, ?_⟩; have := k.1
    --> k : 0 < ∑ k ∈ range 3, x k (i, j).1 * x (2 - k) (i, j).2 ∧ …
    --> this : 0 < ∑ k ∈ range 3, x k (i, j).1 * x (2 - k) (i, j).2
    --> ⊢ ((pair S S - single (o, o) (o, o) (pair S S (o, o) (o, o))) *ᵥ fun i => ∑ k ∈ range 3, x k i.1 * x (2 - k) i.2) (i, j) ≤ b * ∑ k ∈ range 3, x k (i, j).1 * x (2 - k) (i, j).2
    rw [sub_mulVec, Pi.sub_apply, sub_le_iff_le_add]; refine le_trans ?_ (k.2.trans ?_)
    --> ⊢ (pair S S *ᵥ …) (i, j) ≤ ∑ k ∈ range 3, ∑ p, m k p i * m (2 - k) p j
    · trans ∑ k ∈ range 3, ∑ p, (S p *ᵥ x k) i * (S p *ᵥ x (2 - k)) j
      --> ⊢ … ≤ ∑ k ∈ range 3, ∑ p, (S p *ᵥ x k) i * (S p *ᵥ x (2 - k)) j
      · apply le_of_eq; simp only [mulVec, dotProduct, pair_apply, Fintype.sum_prod_type]; sums 3321; /-> x✝⁷ : ℕ;  x✝⁶ : x✝⁷ ∈ range 3;  x✝⁵ : P;  x✝⁴ : x✝⁵ ∈ univ;  x✝² : x✝³ ∈ univ;  x✝ : x✝¹ ∈ univ  ⊢ S x✝⁵ i x✝¹ * S x✝⁵ j x✝³ * (x x✝⁷ x✝¹ * x (2 - x✝⁷) x✝³) = S x✝⁵ i x✝¹ * x x✝⁷ x✝¹ * (S x✝⁵ j x✝³ * x (2 - x✝⁷) x✝³) -/ ring
      --> ⊢ ∑ k ∈ range 3, ∑ p, (S p *ᵥ x k) i * (S p *ᵥ x (2 - k)) j ≤ ∑ k ∈ range 3, ∑ p, m k p i * m (2 - k) p j
      gcongr 2 with k l p; rw [mem_range] at l; /-> k : ℕ;  l : k < 3;  p : P;  a✝ : p ∈ univ  ⊢ (S p *ᵥ x k) i * (S p *ᵥ x (2 - k)) j ≤ m k p i * m (2 - k) p j -/ exact mul_le_mul_of_nonneg (hm _ l ..) (hm _ (by omega) ..) (z _ l ..) ((z _ (by omega) ..).trans (hm _ (by omega) ..))
    --> ⊢ (b + if i = o ∧ j = o then a else 0) * ∑ k ∈ range 3, x k i * x (2 - k) j ≤ … + (single (o, o) (o, o) (pair S S (o, o) (o, o)) *ᵥ fun i => ∑ k ∈ range 3, x k i.1 * x (2 - k) i.2) (i, j)
    simp only [single_mulVec, Function.update_apply, Prod.ext_iff]; split_ifs with e <;> simp only [e] at this ⊢
    --> e : i = o ∧ j = o;  this : 0 < ∑ x_1 ∈ range 3, x x_1 o * x (2 - x_1) o
    --> ⊢ (b + a) * ∑ x_1 ∈ range 3, x x_1 o * x (2 - x_1) o ≤ b * ∑ x_1 ∈ range 3, x x_1 o * x (2 - x_1) o + pair S S (o, o) (o, o) * ∑ x_1 ∈ range 3, x x_1 o * x (2 - x_1) o
    exacts [by grw [ha, add_mul], by simp]
  --> ⊢ … ∧ ∑ k ∈ range 3, ∑ p, m k p i * m (2 - k) p j ≤ (b + if i = o ∧ j = o then a else 0) * ∑ k ∈ range 3, x k i * x (2 - k) j
  obtain rfl | ⟨u, v⟩ := f i; /-> ha : a ≤ pair S S (i, i) (i, i);  y0 : ∀ (i_1 : J), 0 < ∑ k ∈ range 3, x k i * x (2 - k) i_1;  e : ∀ (i_1 : J), ∑ k ∈ range 3, ∑ p, m k p i * m (2 - k) p i_1 ≤ (b + if i_1 = i then a else 0) * ∑ k ∈ range 3, x k i * x (2 - k) i_1;  f : ∀ (i_1 : J), i_1 = i ∨ 0 < x 1 i_1 ∧ ∑ k ∈ range 3, ∑ p, m k p i_1 ^ 2 ≤ b * x 1 i_1 ^ 2  ⊢ … ∧ … ≤ (b + if i = i ∧ j = i then a else 0) * ∑ k ∈ range 3, x k i * x (2 - k) j -/ simpa using ⟨y0 j, e j⟩
  --> u : 0 < x 1 i;  v : ∑ k ∈ range 3, ∑ p, m k p i ^ 2 ≤ b * x 1 i ^ 2
  by_cases n : j = o
  --> n : j = o
  · have := And.intro (y0 i) (e i); simp only [n, and_true, sum_range_succ, mul_comm (m _ _ i), sum_range_zero] at this ⊢; constructor <;> linarith only [this]
  --> n : ¬j = o
  obtain ⟨p, q⟩ := (f j).resolve_left n
  --> p : 0 < x 1 j;  q : ∑ k ∈ range 3, ∑ p, m k p j ^ 2 ≤ b * x 1 j ^ 2
  have : x 1 i * x 1 j ≤ ∑ k ∈ range 3, x k i * x (2 - k) j := single_le_sum (f := fun k => x k i * x (2 - k) j) (fun k l => mul_nonneg (x0 _ _ (mem_range.1 l)) (x0 _ _ (by omega))) (by simp)
  refine ⟨(mul_pos u p).trans_le this, ?_⟩
  --> ⊢ ∑ k ∈ range 3, ∑ p, m k p i * m (2 - k) p j ≤ (b + if i = o ∧ j = o then a else 0) * ∑ k ∈ range 3, x k i * x (2 - k) j
  grw [if_neg (n ·.2), add_zero, ← this]; refine le_of_sq_le_sq ?_ (by positivity)
  --> ⊢ (∑ k ∈ range 3, ∑ p, m k p i * m (2 - k) p j) ^ 2 ≤ (b * (x 1 i * x 1 j)) ^ 2
  rw [← sum_range_reflect] at q; rw [← sum_product'] at v q ⊢; grw [sum_mul_sq_le_sq_mul_sq, v, q]; /-> v : ∑ x ∈ range 3 ×ˢ univ, m x.1 x.2 i ^ 2 ≤ b * x 1 i ^ 2;  q : ∑ x ∈ range 3 ×ˢ univ, m (3 - 1 - x.1) x.2 j ^ 2 ≤ b * x 1 j ^ 2  ⊢ b * x 1 i ^ 2 * (b * x 1 j ^ 2) ≤ (b * (x 1 i * x 1 j)) ^ 2 -/ linarith

end Neel.Peps

end
end

section -- Run.Prob


/-! An event of probability above `10⁻⁹` holds for many values of each random number in turn, which forces polynomial identities. -/
noncomputable section
open Finset
namespace Neel.Peps

def Many (c : ℕ) (P : ℕ → Prop) : Prop := ∃ A : Finset ℕ, c < #A ∧ ∀ r ∈ A, r < 2 ^ 45 ∧ P r

def Nest : ∀ n, (Fin n → ℕ) → ((Fin n → ℕ) → Prop) → Prop
  | 0, _, P => P ![]
  | n + 1, c, P => Many (c 0) fun r => Nest n (c ·.succ) fun x => P (Fin.cons r x)

open Classical in
lemma nest_count {N : ℕ} (N0 : 0 < N) (N1 : N ≤ 2 ^ 45) {n c P} (h : ¬Nest n c P) :
    ∑ r : Fin n → Fin N, (if P (Fin.val ∘ r) then (1 / N : ℝ) ^ n else 0) ≤ (∑ i, c i : ℝ) / N := by
  induction n with
  --> c : Fin 0 → ℕ;  P : (Fin 0 → ℕ) → Prop;  h : ¬Nest 0 c P
  --> ⊢ (∑ r, if P (Fin.val ∘ r) then (1 / ↑N) ^ 0 else 0) ≤ (∑ i, ↑(c i)) / ↑N
  | zero => rw [Nest] at h; /-> h : ¬P ![] -/ simp [Matrix.empty_eq, h]
  | succ n ih =>
    --> ih : ∀ {c : Fin n → ℕ} {P : (Fin n → ℕ) → Prop}, ¬Nest n c P → (∑ r, if P (Fin.val ∘ r) then (1 / ↑N) ^ n else 0) ≤ (∑ i, ↑(c i)) / ↑N
    --> c : Fin (n + 1) → ℕ;  P : (Fin (n + 1) → ℕ) → Prop;  h : ¬Nest (n + 1) c P
    --> ⊢ (∑ r, if P (Fin.val ∘ r) then (1 / ↑N) ^ (n + 1) else 0) ≤ (∑ i, ↑(c i)) / ↑N
    let Q (s : Fin N) := Nest n (c ·.succ) fun x => P (Fin.cons s x)
    have a : #{s | Q s} ≤ c 0 := not_lt.1 fun k => h ⟨.map Fin.valEmbedding {s | Q s}, by simpa, forall_mem_map.2 fun s m => ⟨s.2.trans_le N1, (mem_filter.1 m).2⟩⟩
    simp only [sum_word, Fin.comp_cons, pow_succ, ← ite_zero_mul, ← Finset.sum_mul]
    --> ⊢ (∑ x, ∑ x_1, if P (Fin.cons (↑x) (Fin.val ∘ x_1)) then (1 / ↑N) ^ n else 0) * (1 / ↑N) ≤ (∑ i, ↑(c i)) / ↑N
    grw [sum_le_sum (g := fun s => (if Q s then 1 else 0) + (∑ i : Fin n, c i.succ : ℝ) / N) fun s _ => ?_, sum_add_distrib, sum_boole, a]
    --> ⊢ (↑(c 0) + ∑ x, (∑ i, ↑(c i.succ)) / ↑N) * (1 / ↑N) ≤ (∑ i, ↑(c i)) / ↑N
    · simp [Fin.sum_univ_succ]; field_simp; /-> ⊢ ↑(c 0) + ∑ i, ↑(c i.succ) ≤ ↑(c 0) + ∑ i, ↑(c i.succ) -/ rfl
    --> s : Fin N;  x✝ : s ∈ univ
    --> ⊢ (∑ x, if P (Fin.cons (↑s) (Fin.val ∘ x)) then (1 / ↑N) ^ n else 0) ≤ (if Q s then 1 else 0) + (∑ i, ↑(c i.succ)) / ↑N
    split_ifs with k
    --> k : Q s
    --> ⊢ (∑ x, if P (Fin.cons (↑s) (Fin.val ∘ x)) then (1 / ↑N) ^ n else 0) ≤ 1 + (∑ i, ↑(c i.succ)) / ↑N
    · grw [sum_le_sum (g := fun _ => (1 / N : ℝ) ^ n) fun _ _ => by split_ifs <;> simp]; simp [N0.ne']; /-> ⊢ 0 ≤ (∑ i, ↑(c i.succ)) / ↑N -/ positivity
    --> k : ¬Q s
    --> ⊢ (∑ x, if P (Fin.cons (↑s) (Fin.val ∘ x)) then (1 / ↑N) ^ n else 0) ≤ 0 + (∑ i, ↑(c i.succ)) / ↑N
    · simpa using ih k

open Chance MeasureTheory in
theorem nest {N : ℕ} (N0 : 0 < N) (N1 : N ≤ 2 ^ 45) {n} (c : Fin n → ℕ) (P : _ → Prop)
    (h : (∑ i, c i : ℝ) / N < law.real {d | P fun j : Fin n => randint d j N}) : Nest n c P := by
  classical
  contrapose! h
  --> h : ¬Nest n c P  ⊢ law.real {d | P fun j => randint d (↑j) N} ≤ (∑ i, ↑(c i)) / ↑N
  grw [← nest_count N0 N1 h, ← sum_filter]
  --> ⊢ law.real {d | P fun j => randint d (↑j) N} ≤ ∑ a with P (Fin.val ∘ a), (1 / ↑N) ^ n
  refine le_trans (measureReal_mono (fun d m => ?_) (measure_ne_top _ _)) ((measureReal_biUnion_finset_le _ fun r : _ → Fin N => ⋂ j : Fin n, {d | randint d j N = r j}).trans (sum_le_sum fun r _ => ?_))
  --> d : Draw;  m : d ∈ {d | P fun j => randint d (↑j) N}
  --> ⊢ d ∈ ⋃ b ∈ {a | P (Fin.val ∘ a)}, ⋂ j, {d | randint d (↑j) N = ↑(b j)}
  · exact Set.mem_iUnion₂.2 ⟨fun j => ⟨_, randint_lt d j N0⟩, (mem_filter_univ _).2 m, by simp⟩
  --> r : Fin n → Fin N;  x✝ : r ∈ {a | P (Fin.val ∘ a)}
  --> ⊢ law.real (⋂ j, {d | randint d (↑j) N = ↑(r j)}) ≤ (1 / ↑N) ^ n
  rw [Measure.real, (indep_uniform.precomp Fin.val_injective).meas_iInter fun j =>
    ⟨_, (measurable_from_nat (f := … (left out)
  --> ⊢ (∏ i, law {d | randint d (↑i) N = ↑(r i)}).toReal ≤ (1 / ↑N) ^ n
  simp [← measureReal_def, law_randint]

variable {R ι : Type} [CommRing R] {c n q : ℕ} {P Q : ℕ → Prop} {φ ψ : ℕ → R} {a b : R} {A : Finset ι}

open Polynomial

def ch (n : ℕ) (t : R) := (Chebyshev.C R n).eval t

/-- `φ` is a polynomial of bounded degree, and `φ (x + 1 / x)` has constant term `a`. -/
def Mean (P : ℕ → Prop) (φ : ℕ → R) (a : R) : Prop :=
  ∃ p : R[X], p.natDegree ≤ 10240 ∧ (aeval (.T 1 + .T (-1) : LaurentPolynomial R) p).coeff 0 = a ∧ ∀ t, P t → p.eval ↑t = φ t

namespace Mean
lemma mul (h : Mean P φ a) (b) : Mean P (b * φ ·) (b * a) := let ⟨p, d, _⟩ := h; ⟨b • p, (natDegree_smul_le ..).trans d, by simp +contextual [*]⟩
lemma add (h : Mean P φ a) (k : Mean P ψ b) : Mean P (fun t => φ t + ψ t) (a + b) :=
  let ⟨p, d, _⟩ := h; let ⟨r, e, _⟩ := k; ⟨p + r, natDegree_add_le_of_degree_le d e, by simp +contextual [*]⟩
lemma congr (h : Mean P φ a) (k : ∀ t, P t → ψ t = φ t) : Mean P ψ a := let ⟨p, d, _⟩ := h; ⟨p, d, by simp +contextual [*]⟩
lemma eq (h : Mean P φ a) (k : a = b) : Mean P φ b := k ▸ h
lemma const (a : R) : Mean P (fun _ => a) a := by simpa using mul (P := P) (φ := 1) (a := 1) ⟨1, by simp⟩ a
lemma sum {φ : ι → ℕ → R} {a : ι → R} (h : ∀ i ∈ A, Mean P (φ i) (a i)) : Mean P (∑ i ∈ A, φ i ·) (∑ i ∈ A, a i) := by
  induction A using Finset.cons_induction <;> simp_all [const, add]
lemma cond {p} [Decidable p] (h : p → Mean P φ a) : Mean P (if p then φ · else 0) (if p then a else 0) := by split_ifs <;> simp [*, const]

lemma cheb (h : n ≤ 10240) : Mean P (ch (R := R) n ·) (if n = 0 then 2 else 0 : R) := by
  refine ⟨Chebyshev.C R n, le_trans ?_ h, ?_, fun _ _ => rfl⟩ <;> rw [← dickson_one_one_eq_chebyshev_C] <;> clear h
  --> ⊢ (dickson 1 1 n).natDegree ≤ n
  · induction n using Nat.twoStepInduction with
    --> a : (dickson 1 1 n).natDegree ≤ n;  b : (dickson 1 1 (n + 1)).natDegree ≤ n + 1
    --> ⊢ (dickson 1 1 (n + 2)).natDegree ≤ n + 2
    | more n a b => rw [dickson_add_two]; grw [natDegree_sub_le, natDegree_C_mul_le, natDegree_mul_le, natDegree_X_le]; /-> ⊢ max (1 + (dickson 1 1 (n + 1)).natDegree) (dickson 1 1 n).natDegree ≤ n + 2 -/ omega
    | _ => norm_num [natDegree_X_le]
  --> ⊢ ((aeval (LaurentPolynomial.T 1 + LaurentPolynomial.T (-1))) (dickson 1 1 n)).coeff 0 = if n = 0 then 2 else 0
  · rw [← eval_map_algebraMap, map_dickson, map_one, dickson_one_one_eval_add_inv _ _ (by rw [← LaurentPolynomial.T_add]; /-> ⊢ LaurentPolynomial.T (1 + -1) = 1 -/ rfl)]
    --> ⊢ (LaurentPolynomial.T 1 ^ n + LaurentPolynomial.T (-1) ^ n).coeff 0 = if n = 0 then 2 else 0
    simp; /-> ⊢ ((if n = 0 then 1 else 0) + if n = 0 then 1 else 0) = if n = 0 then 2 else 0 -/ split_ifs <;> norm_num

lemma quad {e : ι → ℕ} (he : Set.InjOn e A) (h : ∀ i ∈ A, e i < 5120) (u v : ι → R) :
    Mean P (fun t => (∑ i ∈ A, ch (e i + 1) (t : R) * u i) * ∑ i ∈ A, ch (e i + 1) (t : R) * v i) (2 * ∑ i ∈ A, u i * v i) := by
  have this (m n) (h : m < 5120 ∧ n < 5120) : Mean P (fun t => ch (m + 1) (t : R) * ch (n + 1) (t : R)) (if m = n then 2 else 0) := by
    convert (cheb (P := P) (R := R) (n := m + 1 + (n + 1)) (by omega)).add (cheb (n := (m - n : ℤ).natAbs) (by omega))
    --> ⊢ ch (m + 1) ↑x✝ * ch (n + 1) ↑x✝ = ch (m + 1 + (n + 1)) ↑x✝ + ch (↑m - ↑n).natAbs ↑x✝
    · simp only [ch, ← eval_mul, Chebyshev.C_mul_C, Chebyshev.C_natAbs]; /-> ⊢ eval (↑x✝) (Chebyshev.C R (↑(m + 1) + ↑(n + 1)) + Chebyshev.C R (↑(m + 1) - ↑(n + 1))) = eval (↑x✝) (Chebyshev.C R ↑(m + 1 + (n + 1))) + eval (↑x✝) (Chebyshev.C R (↑m - ↑n)) -/ simp
    --> ⊢ (if m = n then 2 else 0) = (if m + 1 + (n + 1) = 0 then 2 else 0) + if (↑m - ↑n).natAbs = 0 then 2 else 0
    · simp [sub_eq_zero]
  convert sum fun i m => sum fun j n => (this _ _ ⟨h i m, h j n⟩).mul (u i * v j)
  --> x✝ : ℕ
  --> ⊢ (∑ i ∈ A, ch (e i + 1) ↑x✝ * u i) * ∑ i ∈ A, ch (e i + 1) ↑x✝ * v i = ∑ i ∈ A, ∑ i_1 ∈ A, u i * v i_1 * (ch (e i + 1) ↑x✝ * ch (e i_1 + 1) ↑x✝)
  · rw [sum_mul_sum]; congr! 2; /-> x✝¹ : ι;  a✝¹ : x✝¹ ∈ A;  x✝ : ι;  a✝ : x✝ ∈ A  ⊢ ch (e x✝¹ + 1) ↑x✝² * u x✝¹ * (ch (e x✝ + 1) ↑x✝² * v x✝) = u x✝¹ * v x✝ * (ch (e x✝¹ + 1) ↑x✝² * ch (e x✝ + 1) ↑x✝²) -/ ring
  --> ⊢ 2 * ∑ i ∈ A, u i * v i = ∑ i ∈ A, ∑ i_1 ∈ A, u i * v i_1 * if e i = e i_1 then 2 else 0
  · classical simp +contextual [he.eq_iff, mul_comm (2 : R), Finset.sum_mul]
end Mean

namespace Many
variable (h : Many c P)
include h

lemma mono (k : ∀ r, r < 2 ^ 45 → P r → Q r) : Many c Q := let ⟨A, a, b⟩ := h; ⟨A, a, fun r m => ⟨(b r m).1, (b r m).elim (k r)⟩⟩
lemma one : ∃ r, P r := let ⟨A, a, b⟩ := h; (card_pos.1 (by omega)).imp fun r m => (b r m).2

lemma primes {f : ℕ → ℕ} (hf : ∀ r, 2 ^ 45 + r ≤ f r ∧ f r < 2 ^ 45 + r + 246) {z : ℤ} (k : ∀ r, P r → (f r).Prime ∧ (z : ZMod (f r)) = 0)
    (e : 246 * n ≤ c) (s : |z| < (2 ^ 45) ^ n) : z = 0 := by
  obtain ⟨A, a, b⟩ := h
  --> A : Finset ℕ;  a : c < #A;  b : ∀ r ∈ A, r < 2 ^ 45 ∧ P r
  have c := card_le_mul_card_image (f := f) A 246 fun p _ => (card_le_card_of_injOn (t := range 246) (p - 2 ^ 45 - ·)
    (fun r m => by have := hf r; simp at m ⊢; omega) fun r m s n => by have := hf r; have := hf s; simp at m n ⊢; omega).trans (by simp)
  --> e : 246 * n ≤ c✝;  a : c✝ < #A;  c : #A ≤ 246 * #(image f A)
  simp only [ZMod.intCast_zmod_eq_zero_iff_dvd, Int.natCast_dvd] at k
  --> k : ∀ (r : ℕ), P r → Nat.Prime (f r) ∧ f r ∣ z.natAbs
  have := prod_primes_dvd (s := A.image f) z.natAbs (by simpa using fun r m => (k r (b r m).2).1.prime) (by simpa using fun r m => (k r (b r m).2).2)
  --> this : ∏ p ∈ image f A, p ∣ z.natAbs
  contrapose! s
  --> s : z ≠ 0  ⊢ (2 ^ 45) ^ n ≤ |z|
  replace := Nat.le_of_dvd (by omega) this
  --> this : ∏ p ∈ image f A, p ≤ z.natAbs
  grw [← pow_card_le_prod _ _ (2 ^ 45) (forall_mem_image.2 fun r _ => by have := hf r; omega), ← show n ≤ #(A.image f) by omega] at this
  --> this : (2 ^ 45) ^ n ≤ z.natAbs
  exacts [by rw [Int.abs_eq_natAbs]; exact_mod_cast this, by simp]

variable [Fact q.Prime] (hq : 2 ^ 45 ≤ q)
include hq

lemma roots {p : (ZMod q)[X]} (k : ∀ r, P r → p.eval ↑r = 0) (d : p.natDegree ≤ c) : p = 0 := by
  obtain ⟨A, a, b⟩ := h
  --> A : Finset ℕ;  a : c < #A;  b : ∀ r ∈ A, r < 2 ^ 45 ∧ P r
  have this (r : A) : r < q := (b r r.2).1.trans_le hq
  exact eq_zero_of_natDegree_lt_card_of_eval_eq_zero p (f := fun r : A => r) (fun r s e => by simpa [Nat.mod_eq_of_lt, this] using congr(ZMod.val $e))
    (fun r => k r (b r r.2).2) (by simpa using d.trans_lt a)

lemma pow {e : ι → ℕ} {v : ι → ZMod q} (d : ∀ i ∈ A, e i ≤ c) (n) (k : ∀ r, P r → ∑ i ∈ A, v i * r ^ e i = 0) : ∑ i ∈ A with n = e i, v i = 0 := by
  simpa [sum_filter] using congr(coeff $(h.roots hq (p := ∑ i ∈ A, C (v i) * X ^ e i) (by simpa [eval_finsetSum])
    (natDegree_sum_le_of_forall_le _ _ fun i m => (natDegree_C_mul_X_pow_le ..).trans (d i m))) n)

lemma mean {φ ψ} {a b : ZMod q} (k : ∀ r, P r → φ r = ψ r) (x : Mean P φ a) (y : Mean P ψ b) (hc : 10240 ≤ c := by rfl) : a = b := by
  obtain ⟨⟨p, d, rfl, u⟩, r, e, rfl, v⟩ := And.intro x y
  --> p : (ZMod q)[X];  d : p.natDegree ≤ 10240;  u : ∀ (t : ℕ), P t → eval (↑t) p = φ t
  --> x : Mean P φ (((aeval (LaurentPolynomial.T 1 + LaurentPolynomial.T (-1))) p).coeff 0)
  --> r : (ZMod q)[X];  e : r.natDegree ≤ 10240;  v : ∀ (t : ℕ), P t → eval (↑t) r = ψ t
  --> y : Mean P ψ (((aeval (LaurentPolynomial.T 1 + LaurentPolynomial.T (-1))) r).coeff 0)
  --> ⊢ ((aeval (LaurentPolynomial.T 1 + LaurentPolynomial.T (-1))) p).coeff 0 = ((aeval (LaurentPolynomial.T 1 + LaurentPolynomial.T (-1))) r).coeff 0
  rw [sub_eq_zero.1 (h.roots hq (p := p - r) (by simp +contextual [u, v, k]) (hc.trans' (natDegree_sub_le_of_le d e)))]

end Many
end Neel.Peps

end
end

section -- Run.Task


/-! If the fingerprints often agree, the registers are right, and the tasks add up to the items. -/
noncomputable section
open Finset Numerics
namespace Neel.Peps
variable {q t ξ ζ f γ η κ k x s a b c r m n p : ℕ} {R : Type} [Field R] [NeZero (2 : R)] [F : N.Ten] [G : N.Dag]

variable (R) in
def ent (n a v K) := nval R n (.ofNat 35 a, v) (K, 0)
variable (R) in
def col (n m a b r K) := ∑ v, if Rows r v then ent R n a v K * ent R m b v K else 0
variable (R) in
def blk (n m a b r c) := ∑ K, if Cls c K then col R n m a b r K else 0
variable (R) in
def item (x) := blk R (inodea x) (inodeb x) (imona x) (imonb x) (irow x) (sweepcls (jprobes (ijob x)))

lemma col_mir [Symm] (hn : n < nnode) (hm : m < nnode) (ha : a < 35) (hb : b < 35) (K) : col R (nmir n) (nmir m) (mmir a) (mmir b) r (mir K) = col R n m a b r K := by
  lift a to Mon using ha; lift b to Mon using hb
  --> a b : Fin 35  ⊢ col R (nmir n) (nmir m) (mmir ↑a) (mmir ↑b) r (mir K) = col R n m (↑a) (↑b) r K
  rw [col, sum_mir, col]; sums 1 v
  --> v : Ω;  x✝ : v ∈ univ
  --> ⊢ (if Rows r (mir v) then ent R (nmir n) (mmir ↑a) (mir v) (mir K) * ent R (nmir m) (mmir ↑b) (mir v) (mir K) else 0) = if Rows r v then ent R n (↑a) v K * ent R m (↑b) v K else 0
  simp only [ent, ← mir_mon, Fin.ofNat_val_eq_self, show Rows r (mir v) ↔ Rows r v by simp [Rows]]
  --> ⊢ (if Rows r v then nval R (nmir n) (mir a, mir v) (mir K, 0) * nval R (nmir m) (mir b, mir v) (mir K, 0) else 0) = if Rows r v then nval R n (a, v) (K, 0) * nval R m (b, v) (K, 0) else 0
  rw [← nval_mir hn, ← nval_mir hm, mul_mul_mul_comm, mul_mul_mul_comm (sn _ : R), sn_sq, sn_sq, mul_one, mul_one]
  --> ⊢ … = if Rows r v then nval R (nmir n) (mir (a, v)) (mir (K, 0)) * nval R (nmir m) (mir (b, v)) (mir (K, 0)) else 0
  conv_lhs => rw [← mir_zero]
  --> ⊢ (if Rows r v then nval R (nmir n) (mir a, mir v) (mir K, mir 0) * nval R (nmir m) (mir b, mir v) (mir K, mir 0) else 0) = …
  rfl

def Good (q ξ t) := Many 35 fun ζ => Many 4096 fun f => Many 1024 fun γ => Many 1024 fun η => verify q ξ t ζ f γ η ≠ 0
lemma Good.one (h : Good q ξ t) : ∃ ζ f γ η, verify q ξ t ζ f γ η ≠ 0 := (Many.one h).imp fun _ h => h.one.imp fun _ h => h.one.imp fun _ => Many.one
lemma of_ite {P : Prop} {d} (h : a ≠ 0) (e : a = @ite _ P d 1 0) : P := by by_contra k; /-> k : ¬P  ⊢ False -/ simp [e, k] at h

@[simp] def es (u : Bn) := pm u.1 * 4 + u.2
def Hit (c p : ℕ) (v : Ix × Bn) : Prop := In (pspan c p (es v.2)) v.1.1 ∧ Cls (sweepcls c) v deriving Decidable
def pe (c p) (K : Ix × Bn) := (pstart_ (pfirst c + p) (es K.2) + (K.1.1 - spanlo (pspan c p (es K.2)))) * 8 + K.1.2

lemma pre_lt (L : ℕ → ℕ) (h : a < L m) (n) (k : m < n) : ∑ i ∈ range m, L i + a < ∑ i ∈ range n, L i := by
  grw [← k.nat_succ_le, sum_range_succ]; /-> ⊢ ∑ i ∈ range m, L i + a < ∑ x ∈ range m, L x + L m -/ omega

lemma opZ_one (y z) : opZ 1 0 35 y z = if z = y then 1 else 0 := by
  rw [opZ, Fintype.sum_eq_single 0] <;> simp +contextual [opG, mplus_zero (a := z.1) (by omega), Prod.ext_iff (x := z), Fin.val_inj, ite_and, eq_comm]

lemma nP_le : nP ≤ 256 := by grw [nP.eqn, F.sizes.1]
lemma eb_inj {u r} : eb u = eb r ↔ u = r := by rw [Prod.ext_iff, ← pr_inj, eb, eb]; /-> ⊢ pr u.1 * 4 + ↑u.2 = pr r.1 * 4 + ↑r.2 ↔ pr u.1 = pr r.1 ∧ u.2 = r.2 -/ omega
lemma es_inj {u r} : es u = es r ↔ u = r := by rw [Prod.ext_iff, ← pm_inj, es, es]; /-> ⊢ pm u.1 * 4 + ↑u.2 = pm r.1 * 4 + ↑r.2 ↔ pm u.1 = pm r.1 ∧ u.2 = r.2 -/ omega

lemma In.lt (h : In c a) (k : a < n) : a - spanlo c < spanlen n c := by rw [spanlen.eqn]; cases h; /-> left✝ : spanlo c ≤ a;  right✝ : a < c / 1024 % 1024  ⊢ a - spanlo c < min (c / 1024 % 1024) n - spanlo c -/ omega

lemma pe_ok (h : κ < ntask) : letI c := jprobes (tjob κ); letI p := tprobe κ; ∀ K, Hit c p K → pe c p K < 5120 ∧ ∀ L, Hit c p L → pe c p K = pe c p L → K = L := by
  have b := ((G.jobs _ (G.tasks κ h).1).2 _ (G.tasks κ h).2).1
  --> b : pstart_ (pfirst (jprobes (tjob κ)) + tprobe κ) (nP * 4) ≤ 640
  generalize jprobes _ = c, tprobe κ = p at *
  --> c p : ℕ;  b : pstart_ (pfirst c + p) (nP * 4) ≤ 640
  --> ⊢ ∀ (K : Ix × Bn), Hit c p K → pe c p K < 5120 ∧ ∀ (L : Ix × Bn), Hit c p L → pe c p K = pe c p L → K = L
  have this {K} (h : Hit c p K) := pre_lt (spanlen nT <| pspan c p ·) (h.1.lt K.1.1.2)
  --> this : ∀ {K : Ix × Bn}, Hit c p K → ∀ (n : ℕ), es K.2 < n → ∑ i ∈ range (es K.2), spanlen nT (pspan c p i) + (↑K.1.1 - spanlo (pspan c p (es K.2))) < ∑ i ∈ range n, spanlen nT (pspan c p i)
  simp only [pe, pstart_.eqn, ← pspan.eqn] at b ⊢
  --> b : ∑ x ∈ range (nP * 4), spanlen nT (pspan c p x) ≤ 640
  --> ⊢ ∀ (K : Ix × Bn), Hit c p K → (∑ x ∈ range (es K.2), spanlen nT (pspan c p x) + (↑K.1.1 - spanlo (pspan c p (es K.2)))) * 8 + ↑K.1.2 < 5120 ∧ ∀ (L : Ix × Bn), Hit c p L → (∑ x ∈ range (es K.2), spanlen nT (pspan c p x) + (↑K.1.1 - spanlo (pspan c p (es K.2)))) * 8 + ↑K.1.2 = (∑ x ∈ range (es L.2), spanlen nT (pspan c p x) + (↑L.1.1 - spanlo (pspan c p (es L.2)))) * 8 + ↑L.1.2 → K = L
  refine fun K h => ⟨by have := this h (nP * 4) (by have := pm_lt K.2.1; rw [es]; omega); omega, fun L k e => ?_⟩
  --> K : Ix × Bn;  h : Hit c p K;  L : Ix × Bn;  k : Hit c p L
  --> e : (∑ x ∈ range (es K.2), spanlen nT (pspan c p x) + (↑K.1.1 - spanlo (pspan c p (es K.2)))) * 8 + ↑K.1.2 = (∑ x ∈ range (es L.2), spanlen nT (pspan c p x) + (↑L.1.1 - spanlo (pspan c p (es L.2)))) * 8 + ↑L.1.2
  have : K.2 = L.2 := es_inj.1 (by have a := this h (es L.2); have := this k (es K.2); /-> a : es K.2 < es L.2 → ∑ i ∈ range (es K.2), spanlen nT (pspan c p i) + (↑K.1.1 - spanlo (pspan c p (es K.2))) < ∑ i ∈ range (es L.2), spanlen nT (pspan c p i);  this : es L.2 < es K.2 → ∑ i ∈ range (es L.2), spanlen nT (pspan c p i) + (↑L.1.1 - spanlo (pspan c p (es L.2))) < …  ⊢ es K.2 = es L.2 -/ omega)
  replace h := h.1.1; replace k := k.1.1; rw [this] at h e
  --> e : (… + (↑K.1.1 - spanlo (pspan c p (es L.2)))) * 8 + ↑K.1.2 = (∑ x ∈ range (es L.2), spanlen nT (pspan c p x) + …) * 8 + ↑L.1.2
  --> h : spanlo (pspan c p (es L.2)) ≤ ↑K.1.1;  k : spanlo (pspan c p (es L.2)) ≤ ↑L.1.1
  exact Prod.ext (by ext <;> omega) this

variable [Fact q.Prime]

lemma Good.cheb (h : Good q ξ t) (k : n ≤ 10240) : cheb q t n = ch n (t : ZMod q) := by
  obtain ⟨_, _, _, _, h⟩ := h.one
  --> h : verify q ξ t w✝³ w✝² w✝¹ w✝ ≠ 0
  obtain ⟨-, a, b, c, -⟩ := of_ite h (verify.eqn ..)
  --> a : Numerics.cheb q t 0 = 2;  b : Numerics.cheb q t 1 = t
  --> c : ∀ n < 10239, Numerics.cheb q t (n + 2) = subq q (mulq q t (Numerics.cheb q t (n + 1))) (Numerics.cheb q t n)
  induction n using Nat.twoStepInduction with
  --> x : n ≤ 10240 → ↑(Numerics.cheb q t n) = ch n ↑t
  --> y : n + 1 ≤ 10240 → ↑(Numerics.cheb q t (n + 1)) = ch (n + 1) ↑t;  k : n + 2 ≤ 10240
  --> ⊢ ↑(Numerics.cheb q t (n + 2)) = ch (n + 2) ↑t
  | more n x y => simp [c n (by omega), x (by omega), y (by omega), ch]
  | _ => simp [ch, a, b]

variable (q t c p) in
def probe (K : Ω) : ZMod q := if K.2 = 0 then if Hit c p K.1 then cheb q t (pe c p K.1 + 1) else 0 else 0

lemma probed_eq : probed q t ζ f γ κ c s = ∑ y : Mon × Ω, cov q ζ f γ η s y.1 y.2 * if y.1 = 0 then probe q t c (tprobe κ) y.2 else 0 := by
  rw [Fintype.sum_prod_type]
  --> ⊢ ↑(probed q t ζ f γ κ c s) = ∑ x, ∑ y, cov q ζ f γ η s ↑(x, y).1 (x, y).2 * if (x, y).1 = 0 then probe q t c (tprobe κ) (x, y).2 else 0
  simp +contextual only [probed.eqn, sum_span, In.back]
  --> ⊢ ↑(∑ x ∈ range nP, ∑ x_1 ∈ range 4, ∑ x_2, if In (pspan c (tprobe κ) (x * 4 + x_1)) ↑x_2 then ∑ x_3 ∈ range 8, mulq q (mulq q (mulq q (zneed q ζ s 0 (tdeg ↑x_2 + min x_1 1)) (powf q f (↑x_2 * 8 + x_3))) (powg q γ (praw x * 4 + x_1))) (incls (sweepcls c) (↑x_2) x x_1 * cheb q t (pexp c (tprobe κ) (↑x_2) x_3 (x * 4 + x_1))) else 0) = ∑ x, ∑ x_1, cov q ζ f γ η s (↑x) x_1 * if x = 0 then probe q t c (tprobe κ) x_1 else 0
  push_cast [probe, sum_legs, sum_pm, mul_ite, mul_zero, sum_ite_irrel, sum_const_zero, Fintype.sum_ite_eq', Finset.sum_range (n := OfNat.ofNat _)]; sums 2121 l m i A
  --> l : Fin 4;  x✝³ : l ∈ univ;  m : Pr;  x✝² : m ∈ univ;  i : Fin 8;  x✝¹ : i ∈ univ;  A : Fin nT
  --> x✝ : A ∈ univ
  --> ⊢ (if In (pspan c (tprobe κ) (pm m * 4 + ↑l)) ↑A then ↑(zneed q ζ s 0 (tdeg ↑A + min (↑l) 1)) * ↑f ^ (↑A * 8 + ↑i) * ↑γ ^ (praw (pm m) * 4 + ↑l) * (↑(incls (sweepcls c) (↑A) (pm m) ↑l) * ↑(cheb q t (pexp c (tprobe κ) (↑A) (↑i) (pm m * 4 + ↑l)))) else 0) = if Hit c (tprobe κ) ((A, i), m, l) then cov q ζ f γ η s ↑0 (((A, i), m, l), 0) * ↑(cheb q t (pe c (tprobe κ) ((A, i), m, l) + 1)) else 0
  simp [incls_eq ((A, i), m, l), Hit, ite_and, cov, pe, pexp.eqn]

lemma ei_le (i) : ei i ≤ 4096 := by have := F.sizes.2.1; rw [ei]; /-> this : nT ≤ 512  ⊢ ↑i.1 * 8 + ↑i.2 ≤ 4096 -/ omega
lemma eb_le (u) : eb u ≤ 1024 := by have := nP_le; have := pr_lt u.1; rw [eb]; /-> this✝ : nP ≤ 256;  this : pr u.1 < nP  ⊢ pr u.1 * 4 + ↑u.2 ≤ 1024 -/ omega
lemma ei_inj {i j} : ei i = ei j ↔ i = j := by rw [Prod.ext_iff, ei, ei]; /-> ⊢ ↑i.1 * 8 + ↑i.2 = ↑j.1 * 8 + ↑j.2 ↔ i.1 = j.1 ∧ i.2 = j.2 -/ omega

variable (hq : 2 ^ 45 ≤ q)
include hq

lemma symm_mod (h : Many 10240 (Good q ξ)) (hk : k < nten) (hg : a < 35) (s i j) :
    ten (tmate k) a s j i = (ten k a s i j : ZMod q) ∧ sn i * sn j * ten k (mmir a) (mir s) (mir i) (mir j) = (ten k a s i j : ZMod q) := by
  have this (D : Ix → Ix → Bn → ZMod q) (e : ∀ t f γ, symmetric q t f γ (tenprint q t f γ 0 3 k a) k a ≠ 0 →
      tenprint q t f γ 0 3 k a = ∑ i, ∑ j, ∑ s, D i j s * t ^ ei i * f ^ ei j * γ ^ eb s) : D i j s = ten k a s i j := by
    have := h.pow hq (fun (y : Ix × Ix × Bn) _ => (ei_le y.1).trans (by simp)) (ei i) fun t h => (Many.one h).elim fun ζ h => h.pow hq (fun y _ => ei_le y.2.1) (ei j) fun f h =>
      h.pow hq (A := univ) (fun y _ => eb_le y.2.2) (eb s) fun γ h => h.one.elim fun η h =>
      show ∑ y : Ix × Ix × Bn, (D y.1 y.2.1 y.2.2 - ten k a y.2.2 y.1 y.2.1) * t ^ ei y.1 * f ^ ei y.2.1 * γ ^ eb y.2.2 = 0 by
        simpa [tenprint_eq hk hg, Fintype.sum_prod_type (α₁ := Ix), sub_mul, sub_eq_zero, wexp.eqn] using (e _ _ _ ((of_ite h (verify.eqn ..)).2.2.2.2.1 k hk a hg)).symm
    --> this : ∑ i ∈ {i ∈ {i | eb s = eb i.2.2} | ei j = ei i.2.1} with ei i = ei i.1, (D i.1 i.2.1 i.2.2 - ↑(ten k a i.2.2 i.1 i.2.1)) = 0
    simp only [filter_filter, eb_inj, ei_inj] at this
    --> this : ∑ x with s = x.2.2 ∧ j = x.2.1 ∧ i = x.1, (D x.1 x.2.1 x.2.2 - ↑(ten k a x.2.2 x.1 x.2.1)) = 0
    simpa [sum_filter, Fintype.sum_prod_type (α₁ := Ix), ite_and, sub_eq_zero] using this
  constructor
  --> ⊢ ↑(ten (tmate k) a s j i) = ↑(ten k a s i j)
  on_goal 1 => refine this (fun i j s => ten _ a s j i) fun t f γ e => ?_; rw [← (of_ite e (symmetric.eqn ..)).1, tenprint_eq (F.mate k hk).1 hg]; sums 211
  on_goal 2 =>
    --> ⊢ ↑(sn i) * ↑(sn j) * ↑(ten k (mmir a) (mir s) (mir i) (mir j)) = ↑(ten k a s i j)
    refine this (fun i j s => sn i * sn j * ten _ _ (mir s) (mir i) (mir j)) fun t f γ e => ?_
    --> t f γ : ℕ;  e : symmetric q t f γ (tenprint q t f γ 0 3 k a) k a ≠ 0
    --> ⊢ ↑(tenprint q t f γ 0 3 k a) = ∑ i, ∑ j, ∑ s, … * ↑t ^ ei i * ↑f ^ ei j * ↑γ ^ eb s
    rw [← (of_ite e (symmetric.eqn ..)).2, tenprint_eq (g := mmir a) hk (mir (⟨a, hg⟩ : Mon)).2]; iterate 3 rw [sum_mir]; refine Fintype.sum_congr _ _ fun _ => ?_
  --> t f γ : ℕ;  e : symmetric q t f γ (tenprint q t f γ 0 3 k a) k a ≠ 0;  x✝⁴ : x✝⁵ ∈ univ
  --> x✝² : x✝³ ∈ univ;  x✝ : x✝¹ ∈ univ
  --> ⊢ ↑(ten (tmate k) a x✝¹ x✝³ x✝⁵) * ↑(vecs q t f 3 ↑x✝³.1 ↑x✝³.2) * ↑(vecs q t f 0 ↑x✝⁵.1 ↑x✝⁵.2) * ↑γ ^ eb (if 3 = 1 then mir x✝¹ else x✝¹) = ↑(ten (tmate k) a x✝¹ x✝³ x✝⁵) * ↑t ^ ei x✝⁵ * ↑f ^ ei x✝³ * ↑γ ^ eb x✝¹
  all_goals rw [vecs_eq, vecs_eq]; simp [wexp.eqn, F.mirror, -mul_eq_mul_right_iff]; ring

lemma Good.extract (h : Good q ξ t) (D : Mon × Ω → ZMod q) (k : ∀ ζ f γ η, verify q ξ t ζ f γ η ≠ 0 → ∑ y : Mon × Ω, cov q ζ f γ η s y.1 y.2 * D y = 0)
    (y : Mon × Ω) (e : need s y.1 (deg y.2) ≠ 0) : D y = 0 := by
  have a := ei_le; have b := eb_le
  --> a : ∀ (i : Ix), ei i ≤ 4096;  b : ∀ (u : Bn), eb u ≤ 1024
  have := Many.pow h hq (fun (i : Mon × Ω) _ => i.1.2.le) y.1 fun ζ h => h.pow hq (fun i _ => a i.2.1.1) (ei y.2.1.1) fun f h =>
    h.pow hq (fun i _ => b i.2.1.2) (eb y.2.1.2) fun γ h => h.pow hq (A := univ) (fun i _ => b i.2.2) (eb y.2.2) fun η h =>
    show ∑ y : Mon × Ω, (if need s y.1 (deg y.2) = 0 then 0 else D y) * ζ ^ y.1.1 * f ^ ei y.2.1.1 * γ ^ eb y.2.1.2 * η ^ eb y.2.2 = 0 from
    .trans (by sums 1; rw [cov, zneed_eq (by omega) (deg_lt _)]; split <;> ring) (k _ _ _ _ h)
  --> this : (∑ i ∈ {i ∈ {i ∈ {i | eb y.2.2 = eb i.2.2} | eb y.2.1.2 = eb i.2.1.2} | ei y.2.1.1 = ei i.2.1.1} with ↑y.1 = ↑i.1, if need s (↑i.1) (deg i.2) = 0 then 0 else D i) = 0
  simp only [filter_filter, eb_inj, ei_inj, Fin.val_inj] at this
  --> this : (∑ x with y.2.2 = x.2.2 ∧ y.2.1.2 = x.2.1.2 ∧ y.2.1.1 = x.2.1.1 ∧ y.1 = x.1, if need s (↑x.1) (deg x.2) = 0 then 0 else D x) = 0
  rwa [sum_eq_single_of_mem y (by simp) (fun z h k => absurd (by simp at h; simp [Prod.ext_iff, h]) k), if_neg e] at this

omit hq in
lemma task_pass (h : verify q ξ t ζ f γ η ≠ 0) (k : κ < ntask) (n) (e : n < nnode) : defect q t ζ f γ η κ n = 0 := by
  have := (of_ite h (verify.eqn ..)).2.2.2.2.2.1 (nring + κ) (by omega)
  --> this : results q ξ t ζ f γ η (nring + κ) < q
  rw [results.eqn, if_neg (by omega), task.eqn, Nat.add_sub_cancel_left] at this; clear h; /-> this : (if ∀ n < nnode, defect q t ζ f γ η κ n = 0 then (∑ x ∈ range nitem, if ijob x = tjob κ then itemsum q ξ t κ x else 0) % q * pmult (jprobes (tjob κ)) (tprobe κ) % q else q) < q -/ grind only

variable [Symm] [NeZero (2 : ZMod q)] (hκ : κ < ntask)
include hκ

lemma Good.reg (h : Good q ξ t) : ∀ n < nnode, ∀ y : Mon × Ω, need (jset (tjob κ) n) y.1 (deg y.2) ≠ 0 →
    Reg q t κ n y = ∑ K, probe q t (jprobes (tjob κ)) (tprobe κ) K * nval _ n y K :=
  (closed (G.tasks κ hκ).1).unique fun n hn y e => by
  --> ⊢ Step (Reg q t κ) (probe q t (jprobes (tjob κ)) (tprobe κ)) n y
  have s := (need_lt e).1
  --> s : jset (tjob κ) n ≠ 0
  rw [Step, ← sub_eq_zero]; revert y
  --> ⊢ ∀ (y : Mon × Ω), need (jset (tjob κ) n) (↑y.1) (deg y.2) ≠ 0 → ((Reg q t κ n y * 2 ^ kindbits (nkind n) + if nkind n = 1 then Reg q t κ (nsub n) y else 0) - if nkind n = 0 then if y.1 = 0 then probe q t (jprobes (tjob κ)) (tprobe κ) y.2 else 0 else ∑ z, ↑(opZ (nkind n) (narg n) (nsel n) y z) * Reg q t κ (nsrc n) z) = 0
  refine h.extract hq _ fun ζ f γ η h => .trans ?_ (congr(($(task_pass h hκ n hn) : ZMod q)).trans Nat.cast_zero)
  --> ζ f γ η : ℕ;  h : verify q ξ t ζ f γ η ≠ 0
  --> ⊢ ∑ y, cov q ζ f γ η (jset (tjob κ) n) (↑y.1) y.2 * … = ↑(defect q t ζ f γ η κ n)
  have this (s n) : pulled q t ζ f γ η κ 1 0 s 35 n = ∑ y : Mon × Ω, cov q ζ f γ η s y.1 y.2 * Reg q t κ n y := by
    push_cast [pulled_eq (k := 1) (x := 0) (by simp [Legal]), opZ_one, boole_mul, Fintype.sum_ite_eq']; /-> ⊢ ∑ x, cov q ζ f γ η s (↑x.1) x.2 * Reg q t κ n x = ∑ x, cov q ζ f γ η s (↑x.1) x.2 * Reg q t κ n x -/ rfl
  push_cast [defect.eqn, s, ↓reduceIte, this, mul_sub, mul_add, sum_add_distrib, sum_sub_distrib, Finset.sum_mul, mul_assoc]
  refine congr_arg₂ _ (congr_arg _ ?_) ?_ <;> split
  --> h✝ : nkind n = 1
  --> ⊢ ∑ x, cov q ζ f γ η (jset (tjob κ) n) (↑x.1) x.2 * Reg q t κ (nsub n) x = ∑ y, … * Reg q t κ (nsub n) y
  exacts [rfl, sum_eq_zero fun _ _ => mul_zero _, probed_eq.symm, (pulled_eq (legal hn ‹_›)).symm]

lemma mean_joined (e : ijob x = tjob κ) (hn : n < nnode) (hm : m < nnode) (ha : ineed x n a ≠ 0) (hb : ineed x m b ≠ 0) :
    Mean (R := ZMod q) (Good q ξ) (joined q · κ n m a b (irow x)) (2 * ∑ K with Hit (jprobes (tjob κ)) (tprobe κ) K, col (ZMod q) n m a b (irow x) K) := by
  have N {n a d} (h : ineed x n a ≠ 0) (k : d < 4) (c : min d 2 = irow x / 2 % 3) : need (jset (tjob κ) n) a (d + irow x % 2) ≠ 0 := by
    rw [ineed.eqn, prod_ne_zero_iff] at h; /-> h : ∀ a_1 ∈ range 4, (if min a_1 2 = irow x / 2 % 3 then need (jset (ijob x) n) a (a_1 + irow x % 2) else 1) ≠ 0 -/ simpa [c, e] using h d (mem_range.2 k)
  lift a to Mon using (need_lt (N (d := irow x / 2 % 3) ha (by omega) (by omega))).2
  --> a : Fin 35;  ha : ineed x n ↑a ≠ 0
  --> ⊢ Mean (Good q ξ) (fun x_1 => ↑(joined q x_1 κ n m (↑a) b (irow x))) (2 * ∑ K with Hit (jprobes (tjob κ)) (tprobe κ) K, col (ZMod q) n m (↑a) b (irow x) K)
  lift b to Mon using (need_lt (N (d := irow x / 2 % 3) hb (by omega) (by omega))).2
  --> b : Fin 35;  hb : ineed x m ↑b ≠ 0
  --> ⊢ Mean (Good q ξ) (fun x_1 => ↑(joined q x_1 κ n m (↑a) (↑b) (irow x))) (2 * ∑ K with Hit (jprobes (tjob κ)) (tprobe κ) K, col (ZMod q) n m (↑a) (↑b) (irow x) K)
  have d (v : Ix × Bn) : deg v < 4 := by have := tdeg_lt v.1.1; simp; /-> this : tdeg ↑v.1.1 < 3  ⊢ tdeg ↑v.1.1 + min (↑v.2.2) 1 < 4 -/ omega
  unfold col; rw [sum_comm, Finset.mul_sum]; simp only [joined_eq, sum_ite_irrel, sum_const_zero, mul_ite, mul_zero]
  --> ⊢ Mean (Good q ξ) (fun x_1 => ∑ p, if Rows (irow x) p then Reg q x_1 κ n (a, p) * Reg q x_1 κ m (b, p) else 0) (∑ x_1, if Rows (irow x) x_1 then 2 * ∑ x with Hit (jprobes (tjob κ)) (tprobe κ) x, ent (ZMod q) n (↑a) x_1 x * ent (ZMod q) m (↑b) x_1 x else 0)
  refine .sum fun v _ => .cond fun c => (Mean.quad (fun K h L k => (pe_ok hκ K (mem_filter.1 h).2).2 L (mem_filter.1 k).2)
    (fun K h => (pe_ok hκ K (mem_filter.1 h).2).1) _ _).congr fun t h => ?_
  --> v : Ω;  x✝ : v ∈ univ;  c : Rows (irow x) v;  t : ℕ;  h : Good q ξ t
  --> ⊢ Reg q t κ n (a, v) * Reg q t κ m (b, v) = (∑ i with (Hit (jprobes (tjob κ)) (tprobe κ)) i, ch (pe (jprobes (tjob κ)) (tprobe κ) i + 1) ↑t * ent (ZMod q) n (↑a) v i) * ∑ i with (Hit (jprobes (tjob κ)) (tprobe κ)) i, ch (pe (jprobes (tjob κ)) (tprobe κ) i + 1) ↑t * ent (ZMod q) m (↑b) v i
  congr 1 <;> rw [h.reg hq hκ _ ‹_› _ (by rw [(deg_pair _).1, c.2]; exact N ‹_› (d v.1) c.1.1), sum_legs.2.2] <;>
    simp +contextual only [probe, ite_mul, zero_mul, sum_ite_irrel, sum_const_zero, Fintype.sum_ite_eq', sum_filter, ent, Fin.ofNat_val_eq_self,
      fun K k => h.cheb (n := _ + 1) ((pe_ok hκ K k).1.trans (by simp))]

omit hκ in
theorem mean_tasks {ζ f γ η : ℕ → ℕ} (h : ∀ t, Good q ξ t → verify q ξ t (ζ t) (f t) (γ t) (η t) ≠ 0) : Mean (R := ZMod q) (Good q ξ)
    (fun t => ∑ κ ∈ range ntask, ↑(task q ξ t (ζ t) (f t) (γ t) (η t) κ)) (∑ x ∈ range nitem, 4 * (iweight x * item (ZMod q) x) * ξ ^ igroup x) := by
  have H (κ) (k : κ ∈ range ntask) (x) (m : x ∈ range nitem) (e : ijob x = tjob κ) :=
    have k := mem_range.1 k
    have c := G.items.2 x (mem_range.1 m); have a := c.1; have b := c.2.1
    have c := c.2.2.2.2.2.2.2.resolve_left (e ▸ (G.tasks κ k).2.ne_bot)
    ((mean_joined (ξ := ξ) (a := imona x) (b := imonb x) hq k e a b (by intro h; simp [h] at c) (by intro h; simp [h] at c)).add
    (mean_joined (a := mmir (imona x)) (b := mmir (imonb x)) hq k e (G.nodes _ a).2.2.2.1 (G.nodes _ b).2.2.2.1 (by intro h; simp [h] at c) (by intro h; simp [h] at c))).mul
    (iweight x * ξ ^ igroup x)
  replace H := Mean.sum fun κ k => (Mean.sum fun x m => Mean.cond (H κ k x m)).mul (pmult (jprobes (tjob κ)) (tprobe κ))
  refine (H.eq ?_).congr fun t g => sum_congr rfl fun κ k => by push_cast [task.eqn, if_pos (task_pass (h t g) (mem_range.1 k)), itemsum.eqn]; /-> t : ℕ;  g : Good q ξ t;  κ : ℕ;  k : κ ∈ range ntask  ⊢ (long) -/ apply mul_comm
  clear H; sums 2 x
  --> x : ℕ;  x✝ : x ∈ range nitem
  --> ⊢ (∑ x_1 ∈ range ntask, ↑(pmult (jprobes (tjob x_1)) (tprobe x_1)) * if ijob x = tjob x_1 then ↑(iweight x) * ↑ξ ^ igroup x * (∑ i with Hit (jprobes (tjob x_1)) (tprobe x_1) i, 2 * col (ZMod q) (inodea x) (inodeb x) (imona x) (imonb x) (irow x) i + ∑ i with Hit (jprobes (tjob x_1)) (tprobe x_1) i, 2 * col (ZMod q) (nmir (inodea x)) (nmir (inodeb x)) (mmir (imona x)) (mmir (imonb x)) (irow x) i) else 0) = …
  obtain ⟨a, b, c, d, e, -⟩ := G.items.2 x (mem_range.1 ‹_›)
  --> a : inodea x < nnode;  b : inodeb x < nnode;  c : imona x < 35;  d : imonb x < 35;  e : ijob x < njob
  obtain ⟨u, w⟩ := G.jobs _ e
  --> u : jprobes (ijob x) < nsweep
  --> w : ∀ p < pcount (jprobes (ijob x)), pstart_ (pfirst (jprobes (ijob x)) + p) (nP * 4) ≤ 640 ∧ (∑ t ∈ range ntask, if tjob t = ijob x ∧ tprobe t = p then 1 else 0) = 1
  have this (φ : ℕ → ZMod q) : ∑ p ∈ range (pcount (jprobes (ijob x))), φ p = ∑ κ ∈ range ntask, if tjob κ = ijob x then φ (tprobe κ) else 0 := by
    rw [sum_congr rfl fun p m => ((w p (mem_range.1 m)).2 ▸ one_nsmul (φ p)).symm]; sums 2 κ
    --> κ : ℕ;  x✝ : κ ∈ range ntask
    --> ⊢ ∑ x_1 ∈ range (pcount (jprobes (ijob x))), (if tjob κ = ijob x ∧ tprobe κ = x_1 then 1 else 0) • φ x_1 = …
    have := (G.tasks κ (mem_range.1 ‹_›)).2; split_ifs with e <;> simp [e] at this ⊢; /-> e : tjob κ = ijob x;  this : tprobe κ < pcount (jprobes (ijob x))  ⊢ pcount (jprobes (ijob x)) ≤ tprobe κ → 0 = φ (tprobe κ) -/ omega
  replace := this fun p => ∑ K, if Cls (sweepcls (jprobes (ijob x))) K then (pmult (jprobes (ijob x)) p * (inspan (pspan (jprobes (ijob x)) p (es K.2)) K.1.1 +
    inspan (pspan (jprobes (ijob x)) p (es (mir K).2)) (mir K).1.1) : ℕ) * (2 * iweight x * ξ ^ igroup x * col _ (inodea x) (inodeb x) (imona x) (imonb x) (irow x) K) else 0
  refine .trans (sum_congr rfl fun κ _ => ?_) (this.symm.trans ?_) <;> clear this
  --> κ : ℕ;  x✝ : κ ∈ range ntask  ⊢ (long)
  · by_cases e : tjob κ = ijob x <;> simp only [eq_comm (a := ijob x), e, ↓reduceIte, mul_zero, sum_filter]
    --> e : tjob κ = ijob x  ⊢ (long)
    nth_rw 2 [sum_mir]; rw [← sum_add_distrib]; sums 1
    --> x✝¹ : Ix × Bn;  x✝ : x✝¹ ∈ univ  ⊢ (long)
    push_cast [Hit, cls_mir, col_mir a b c d, inspan_eq]; clear * -; grind only
  --> ⊢ (∑ p ∈ range (pcount (jprobes (ijob x))), ∑ K, if Cls (sweepcls (jprobes (ijob x))) K then ↑(pmult (jprobes (ijob x)) p * (inspan (pspan (jprobes (ijob x)) p (es K.2)) ↑K.1.1 + inspan (pspan (jprobes (ijob x)) p (es (mir K).2)) ↑(mir K).1.1)) * (2 * ↑(iweight x) * ↑ξ ^ igroup x * col (ZMod q) (inodea x) (inodeb x) (imona x) (imonb x) (irow x) K) else 0) = …
  rw [item, blk]; sums 2 K; split_ifs with k; swap; /-> K : Ix × Bn;  x✝ : K ∈ univ;  k : ¬Cls (sweepcls (jprobes (ijob x))) K  ⊢ ∑ x ∈ range (pcount (jprobes (ijob x))), 0 = 4 * (↑(iweight x) * 0) * ↑ξ ^ igroup x -/ simp
  --> K : Ix × Bn;  x✝ : K ∈ univ;  k : Cls (sweepcls (jprobes (ijob x))) K
  --> ⊢ ∑ x_1 ∈ range (pcount (jprobes (ijob x))), ↑(pmult (jprobes (ijob x)) x_1 * (inspan (pspan (jprobes (ijob x)) x_1 (es K.2)) ↑K.1.1 + inspan (pspan (jprobes (ijob x)) x_1 (es (mir K).2)) ↑(mir K).1.1)) * … = 4 * (↑(iweight x) * col (ZMod q) (inodea x) (inodeb x) (imona x) (imonb x) (irow x) K) * ↑ξ ^ igroup x
  simp only [← Finset.sum_mul, ← Nat.cast_sum, es, mir_pair, mir_T, mir_pr, pm_swap, mir_lab]
  --> ⊢ ↑(∑ x_1 ∈ range (pcount (jprobes (ijob x))), pmult (jprobes (ijob x)) x_1 * (inspan (pspan (jprobes (ijob x)) x_1 (pm K.2.1 * 4 + ↑K.2.2)) ↑K.1.1 + inspan (pspan (jprobes (ijob x)) x_1 (pmir (pm K.2.1) * 4 + lmir ↑K.2.2)) (tmir ↑K.1.1))) * … = …
  rw [(G.cover _ K.1.1.2 _ u _ (pm_lt _) _ K.2.2.2).resolve_left ((cls_iff _).1 k)]; /-> ⊢ ↑2 * (2 * ↑(iweight x) * ↑ξ ^ igroup x * col (ZMod q) (inodea x) (inodeb x) (imona x) (imonb x) (irow x) K) = 4 * (↑(iweight x) * col (ZMod q) (inodea x) (inodeb x) (imona x) (imonb x) (irow x) K) * ↑ξ ^ igroup x -/ ring

end Neel.Peps

end
end

section -- Run.Loop

/-! The norms of the loops of four real tensors. -/
noncomputable section
open Matrix Finset Numerics
namespace Neel.Peps
variable {q t ξ p a b n x : ℕ} {R : Type} [CommRing R] [F : N.Ten] [G : N.Dag] {A B : Fin nT} {i j : Fin 8} {k m : Pr}

variable (R) in
def Tm (m : Pr) : Matrix Ix Ix R := of fun i j => ten 2 0 (m, 0) i j
variable (R) in
def tr4 (s : ℕ) (k m a b : Pr) := ∑ i : Ix, (-1) ^ (s * tpar i.1) * (Tm R a * Tm R b * Tm R m * Tm R k) i i
variable (R) in
def ringsum (s : ℕ) := ∑ m, ∑ k, ∑ b, ∑ a, rweight (pm b) (pm a) * tr4 R s k m a b ^ 2

lemma Tm_symm [S : Symm] (i j) : Tm R m i j = Tm R m j i := by rw [Tm, of_apply, ← S.flip G.real.1 (by simp)]; /-> ⊢ ↑(ten (tmate 2) 0 (m, 0) j i) = of (fun i j => ↑(ten 2 0 (m, 0) i j)) j i -/ simp [G.real]
lemma ten_real {u i j} (h : ten 2 0 u i j ≠ 0) : u.2.1 + tdeg j.1 = 0 :=
  (G.real.2.2 _ i.1.2 _ u.2.2 _ (tdeg_lt _)).resolve_right fun e => by simp [ten, e] at h

lemma Tm_eq (j) : Tm R m (A, i) j = sval (rstrip A (pm m)) i j := by
  rw [rstrip.eqn _ _ (pm_lt _)]
  --> ⊢ Tm R m (A, i) j = ↑(sval (tstrip (trow 2 0 (↑A) 0 0) (pm m)) (↑i) j)
  exact congr_arg _ ((strip_eq (i := (A, i)) (u := (m, 0)) G.real.1 (by simp) (by simp) j).trans (ite_eq_left_iff.2 fun h => not_not.1 fun k => h (by simpa using ten_real (Ne.symm k)))).symm

lemma in_rspan (h : n ∈ range (scount (rstrip A (pm m)))) : letI B := htile (planehead (sfirst (rstrip A (pm m)) + n)); In (rspan A (pm m)) B ∧ B < nT := by
  have := G.spans A A.2 _ (pm_lt m) n (mem_range.1 h); simp at this; rw [In] at this ⊢; /-> this : (spanlo (rspan (↑A) (pm m)) ≤ htile (planehead (sfirst (rstrip (↑A) (pm m)) + n)) ∧ htile (planehead (sfirst (rstrip (↑A) (pm m)) + n)) < rspan (↑A) (pm m) / 1024 % 1024) ∧ rspan (↑A) (pm m) / 1024 ≤ nT  ⊢ (spanlo (rspan (↑A) (pm m)) ≤ … ∧ htile (planehead (sfirst (rstrip (↑A) (pm m)) + n)) < rspan (↑A) (pm m) / 1024 % 1024) ∧ htile (planehead (sfirst (rstrip (↑A) (pm m)) + n)) < nT -/ omega

variable [Fact q.Prime] {f : ℕ}

lemma sum_Tm (X : ℕ → Fin 8 → ZMod q) : ∑ j, X j.1 j.2 * Tm _ m (A, i) j = letI s := rstrip A (pm m)
    ∑ n ∈ range (scount s), ∑ j, X (htile (planehead (sfirst s + n))) j * pval (sfirst s + n) i j := by
  simp only [Tm_eq, sum_sval]; /-> ⊢ (∑ n ∈ range (scount (rstrip (↑A) (pm m))), if htile … < nT then ∑ j, X (htile (planehead (sfirst (rstrip (↑A) (pm m)) + n))) j * … else 0) = ∑ n ∈ range (scount (rstrip (↑A) (pm m))), ∑ j, X (htile (planehead (sfirst (rstrip (↑A) (pm m)) + n))) j * ↑(pval (sfirst (rstrip (↑A) (pm m)) + n) ↑i ↑j) -/ exact sum_congr rfl fun _ h => if_pos (in_rspan h).2

variable (q t p) in
def Ym := ∑ b, ∑ a, (lprobe q t p (pm a) (pm b) : ZMod q) • (Tm (ZMod q) a * Tm (ZMod q) b)
variable (q t p) in
def Yv : Matrix Ix Ix (ZMod q) := of fun i j => if In (yspan p i.1) j.1 then yvalue q t p (ybase i.1 i.2) j.1 (7 - j.2) else 0

variable [Symm]

lemma ydefect_eq : ydefect q t f p A i = ∑ j, (Yv q t p - Ym q t p) (A, i) j * f ^ ei j := by
  have a (a) : wdot q t f p (pm a) (rstrip A (pm a)) i = ∑ j, wvalue q t f p (pm a) j.1 j.2 * Tm (ZMod q) a (A, i) j := by
    rw [sum_Tm fun B j => (wvalue q t f p _ B j : ZMod q)]; /-> ⊢ … = ∑ n ∈ range (scount (rstrip (↑A) (pm a))), ∑ j, ↑(wvalue q t f p (pm a) (htile (planehead (sfirst (rstrip (↑A) (pm a)) + n))) ↑j) * ↑(pval (sfirst (rstrip (↑A) (pm a)) + n) ↑i ↑j) -/ simp [wdot.eqn, Fin.sum_univ_eight]
  have b (a) (j : Ix) : wvalue q t f p a j.1 j.2 = ∑ b, lprobe q t p a (pm b) * ∑ l, f ^ ei l * Tm (ZMod q) b j l := by
    simp [wvalue.eqn, sum_pm, rowsum_eq, stripdot_eq, wexp.eqn, ← Tm_eq]; congr! 1; /-> x✝ : Pr;  a✝ : x✝ ∈ univ  ⊢ (if lprobe q t p a (pm x✝) = 0 then 0 else ↑(lprobe q t p a (pm x✝)) * ∑ x, ↑f ^ (↑x.1 * 8 + ↑x.2) * Tm (ZMod q) x✝ j x) = ↑(lprobe q t p a (pm x✝)) * ∑ l, ↑f ^ (↑l.1 * 8 + ↑l.2) * Tm (ZMod q) x✝ j l -/ simp +contextual
  simp +contextual only [ydefect.eqn, sum_span, In.back]; push_cast [sum_pm, a, b, Matrix.sub_apply, sub_mul, sum_sub_distrib]; congr 1
  · rw [Fintype.sum_prod_type]; simp only [Yv, of_apply, ite_mul, zero_mul, sum_ite_irrel]; congr! 2 <;> simp [Fin.sum_univ_eight]; /-> a✝¹ : x✝ ∈ univ;  a✝ : In (yspan p ↑A) ↑x✝  ⊢ (long) -/ ring
  --> ⊢ ∑ x, ∑ x_1, (∑ b, ↑(lprobe q t p (pm x) (pm b)) * ∑ l, ↑f ^ ei l * Tm (ZMod q) b x_1 l) * Tm (ZMod q) x (A, i) x_1 = ∑ x, Ym q t p (A, i) x * ↑f ^ ei x
  · simp only [Ym, Matrix.sum_apply, Matrix.smul_apply, smul_eq_mul, Matrix.mul_apply]; sums 4311; /-> x✝⁷ : Ix;  x✝⁶ : x✝⁷ ∈ univ;  x✝⁵ : Pr;  x✝⁴ : x✝⁵ ∈ univ;  x✝³ : Pr;  x✝² : x✝³ ∈ univ;  x✝¹ : Ix;  x✝ : x✝¹ ∈ univ  ⊢ ↑(lprobe q t p (pm x✝³) (pm x✝⁵)) * (↑f ^ ei x✝⁷ * Tm (ZMod q) x✝⁵ x✝¹ x✝⁷) * Tm (ZMod q) x✝³ (A, i) x✝¹ = ↑(lprobe q t p (pm x✝³) (pm x✝⁵)) * (Tm (ZMod q) x✝³ (A, i) x✝¹ * Tm (ZMod q) x✝⁵ x✝¹ x✝⁷) * ↑f ^ ei x✝⁷ -/ ring

lemma xentry_eq : xentry q t p (pm m) x (pm k) = ∑ i : Ix, if tpar i.1 = x then (Yv q t p * Tm (ZMod q) m * Tm (ZMod q) k) i i else 0 := by
  push_cast [xentry.eqn, Finset.sum_range, Fintype.sum_prod_type]; sums 1 A; by_cases e : tpar A = x <;> simp only [e, ↓reduceIte, sum_const_zero]
  --> A : Fin nT;  x✝ : A ∈ univ;  e : tpar ↑A = x
  --> ⊢ ↑(xterm q t p (pm m) (↑A) (yspan p ↑A) (rstrip (↑A) (pm k))) = ∑ x, … (A, x) (A, x)
  have Z {B} (h : B < nT) (i j) : zentry q t p (pm m) (A * 1024 + B) i j = ydot q t p (yspan p A) (ybase A i) (rstrip B (pm m)) j := by
    have : B < 1024 := nT_le ⟨_, h⟩; simp [zentry.eqn, mul_add_div_lt this, Nat.mod_eq_of_lt this]
  have this (i : Fin 8) (j : Ix) : (Yv q t p * Tm (ZMod q) m) (A, i) j = zentry q t p (pm m) (A * 1024 + j.1) i j.2 := by
    simp only [Matrix.mul_apply, Tm_symm _ j, Z j.1.2]
    --> ⊢ ∑ x, Yv q t p (A, i) x * Tm (ZMod q) m j x = ↑(ydot q t p (yspan p ↑A) (ybase ↑A ↑i) (rstrip (↑j.1) (pm m)) ↑j.2)
    refine (sum_Tm (A := j.1) (i := j.2) fun B j => if In _ B then (yvalue q t p _ B (7 - j) : ZMod q) else 0).trans ?_
    --> ⊢ ∑ n ∈ range (scount (rstrip (↑j.1) (pm m))), ∑ j_1, (if In (yspan p ↑(A, i).1) (htile (planehead (sfirst (rstrip (↑j.1) (pm m)) + n))) then ↑(yvalue q t p (ybase ↑(A, i).1 ↑(A, i).2) (htile (planehead (sfirst (rstrip (↑j.1) (pm m)) + n))) (7 - ↑j_1)) else 0) * ↑(pval (sfirst (rstrip (↑j.1) (pm m)) + n) ↑j.2 ↑j_1) = …
    push_cast [ydot.eqn, inspan_eq]; sums 1; /-> x✝ : x✝¹ ∈ range (scount (rstrip (↑j.1) (pm m)))  ⊢ (long) -/ split <;> simp [Fin.sum_univ_eight]
  simp only [Matrix.mul_apply (M := _ * _), this, fun i : Fin 8 => (Fintype.sum_congr _ _ fun _ => congr_arg _ (Tm_symm ..)).trans <| @sum_Tm q F G A i k _ fun B j => zentry q t p (pm m) (A * 1024 + B) i j]
  --> ⊢ … = ∑ x, ∑ n ∈ range (scount (rstrip (↑A) (pm k))), ∑ j, ↑(zentry q t p (pm m) (↑A * 1024 + htile (planehead (sfirst (rstrip (↑A) (pm k)) + n))) ↑x ↑j) * ↑(pval (sfirst (rstrip (↑A) (pm k)) + n) ↑x ↑j)
  push_cast [xterm.eqn, Finset.sum_range (n := 8)]; refine .trans (sum_congr rfl fun n h => ?_) sum_comm; split
  --> n : ℕ;  h : n ∈ range (scount (rstrip (↑A) (pm k)))
  --> h✝ : spanlo (yspan p ↑A) < rspan (htile (planehead (sfirst (rstrip (↑A) (pm k)) + n))) (pm m) / 1024 % 1024 ∧ spanlo (rspan (htile (planehead (sfirst (rstrip (↑A) (pm k)) + n))) (pm m)) < yspan p ↑A / 1024 % 1024
  --> ⊢ (long)
  · sums 1; /-> x✝¹ : Fin 8;  x✝ : x✝¹ ∈ univ  ⊢ (long) -/ split <;> simp [zmemo.eqn, zdirect.eqn, ztable.eqn, Fin.sum_univ_eight, *]
  --> n : ℕ;  h : n ∈ range (scount (rstrip (↑A) (pm k)))
  --> h✝ : ¬(spanlo (yspan p ↑A) < rspan (htile (planehead (sfirst (rstrip (↑A) (pm k)) + n))) (pm m) / 1024 % 1024 ∧ spanlo (rspan (htile (planehead (sfirst (rstrip (↑A) (pm k)) + n))) (pm m)) < yspan p ↑A / 1024 % 1024)
  --> ⊢ 0 = ∑ y, ∑ j, ↑(zentry q t p (pm m) … ↑y ↑j) * ↑(pval (sfirst (rstrip (↑A) (pm k)) + n) ↑y ↑j)
  refine (sum_eq_zero fun i _ => sum_eq_zero fun j _ => ?_).symm
  --> i : Fin 8;  x✝¹ : i ∈ univ;  j : Fin 8;  x✝ : j ∈ univ
  --> ⊢ ↑(zentry q t p (pm m) … ↑i ↑j) * ↑(pval (sfirst (rstrip (↑A) (pm k)) + n) ↑i ↑j) = 0
  rw [Z (in_rspan h).2, ydot.eqn]; dsimp only; rw [sum_eq_zero fun _ k => if_pos ?_]; /-> ⊢ ↑(0 % q) * ↑(pval (sfirst (rstrip (↑A) (pm k)) + n) ↑i ↑j) = 0 -/ simp
  --> h : n ∈ range (scount (rstrip (↑A) (pm k✝)))
  --> h✝ : ¬(spanlo (yspan p ↑A) < rspan (htile (planehead (sfirst (rstrip (↑A) (pm k✝)) + n))) (pm m) / 1024 % 1024 ∧ spanlo (rspan (htile (planehead (sfirst (rstrip (↑A) (pm k✝)) + n))) (pm m)) < yspan p ↑A / 1024 % 1024)
  --> k : x✝ ∈ range (scount (rstrip (htile (planehead (sfirst (rstrip (↑A) (pm k✝)) + n))) (pm m)))
  --> ⊢ inspan (yspan p ↑A) (htile (planehead (sfirst (rstrip (htile (planehead (sfirst (rstrip (↑A) (pm k✝)) + n))) (pm m)) + x✝))) = 0
  have := (in_rspan (A := ⟨_, (in_rspan h).2⟩) k).1; rw [inspan_eq, if_neg]; simp only [In] at this ⊢; omega

lemma loops_pass {ζ γ η} (h : verify q ξ t ζ f γ η ≠ 0) (k : p < nring) : ∀ A < nT, ∀ i < 8, ydefect q t f p A i = 0 := by
  have := (of_ite h (verify.eqn ..)).2.2.2.2.2.1 p (by omega)
  --> this : results q ξ t ζ f γ η p < q
  rw [results.eqn, if_pos k, loops.eqn] at this; by_contra e; /-> this : (if ∀ A < nT, ∀ i < 8, ydefect q t f p A i = 0 then mulq q ((∑ m ∈ range nP, column q ξ t p m) % q) (powhalf q 415) else q) < q;  e : ¬∀ A < nT, ∀ i < 8, ydefect q t f p A i = 0  ⊢ False -/ simp [e] at this

lemma Good.Y (hq : 2 ^ 45 ≤ q) (h : Good q ξ t) (k : p < nring) : Yv q t p = Ym q t p := Matrix.ext fun i j => by
  --> ⊢ Yv q t p i j = Ym q t p i j
  have := (Many.one h).elim fun ζ h => h.pow hq (A := univ) (fun i _ => ei_le i) (ei j) fun f h => h.one.elim fun _ h => h.one.elim fun _ h =>
    ydefect_eq.symm.trans (congr(($(loops_pass h k _ i.1.2 _ i.2.2) : ZMod q)).trans Nat.cast_zero)
  --> this : ∑ i_1 with ei j = ei i_1, (Yv q t p - Ym q t p) (i.1, i.2) i_1 = 0
  simpa [ei_inj, -ei, sum_filter, sub_eq_zero] using this

theorem mean_loops (hq : 2 ^ 45 ≤ q) {ζ f γ η : ℕ → ℕ} (H : ∀ t, Good q ξ t → verify q ξ t (ζ t) (f t) (γ t) (η t) ≠ 0) :
    Mean (R := ZMod q) (Good q ξ) (fun t => ∑ p ∈ range nring, ↑(loops q ξ t (f t) p)) (∑ s ∈ range 2, 2 * powhalf q 415 * ringsum (ZMod q) s * ξ ^ s) := by
  have L {p m a} (h : In (rlist p m) (pm a)) := pre_lt (spanlen nP <| rlist p ·) (h.lt (pm_lt a))
  --> L : ∀ {p m : ℕ} {a : Pr}, In (rlist p m) (pm a) → ∀ (n : ℕ), m < n → ∑ i ∈ range m, spanlen nP (rlist p i) + (pm a - spanlo (rlist p m)) < ∑ i ∈ range n, spanlen nP (rlist p i)
  simp only [← rstart.eqn] at L
  --> L : ∀ {p m : ℕ} {a : Pr}, In (rlist p m) (pm a) → ∀ (n : ℕ), m < n → rstart p m + (pm a - spanlo (rlist p m)) < rstart p n
  have M {p m a} (h : p ∈ range nring) (k : In (rlist p (pm m)) (pm a)) := (L k _ (pm_lt _)).trans_le (G.ring.1 p (mem_range.1 h))
  --> M : ∀ {p : ℕ} {m a : Pr}, p ∈ range nring → In (rlist p (pm m)) (pm a) → rstart p (pm m) + (pm a - spanlo (rlist p (pm m))) < 5120
  have this {p} (h : p ∈ range nring) (s m k) := Mean.quad (P := Good q ξ) (A := {x : Pr × Pr | In (rlist p (pm x.1)) (pm x.2)})
    (by rintro ⟨m, a⟩ h ⟨n, b⟩ k e; simp at h k e ⊢; have := L h (pm n); have := L k (pm m); cases pm_inj.1 (show pm m = pm n by omega); cases h; cases k; exact ⟨rfl, pm_inj.1 (by omega)⟩)
    (fun x k => M h (mem_filter.1 k).2) (fun x => ramp p (pm x.1) * tr4 (ZMod q) s k m x.2 x.1) (fun x => ramp p (pm x.1) * tr4 (ZMod q) s k m x.2 x.1)
  simp only [sum_filter, Fintype.sum_prod_type (α₁ := Pr)] at this
  convert (Mean.sum fun p h => .sum (A := univ) fun m _ => .sum (A := univ) fun k _ => .sum (A := range 2) fun s _ => (this h s m k).mul (powhalf q 415 * ξ ^ s)).congr fun t g => ?_ using 1
  --> ⊢ ∑ s ∈ range 2, … = ∑ i ∈ range nring, ∑ i_1, ∑ i_2, ∑ i_3 ∈ range 2, ↑(powhalf q 415) * ↑ξ ^ i_3 * (2 * ∑ x, ∑ x_1, if In (rlist i (pm x)) (pm x_1) then ↑(ramp i (pm x)) * tr4 (ZMod q) i_3 i_2 i_1 x_1 x * (↑(ramp i (pm x)) * tr4 (ZMod q) i_3 i_2 i_1 x_1 x) else 0)
  · push_cast [ringsum, rweight.eqn, inspan_eq]; sums 622111; split <;> ring
  --> t : ℕ;  g : Good q ξ t  ⊢ (long)
  clear this; refine sum_congr rfl fun p h => ?_
  --> p : ℕ;  h : p ∈ range nring  ⊢ (long)
  push_cast [loops.eqn, if_pos (loops_pass (H t g) (mem_range.1 h)), column.eqn, sum_pm, Finset.sum_mul (a := (powhalf q 415 : ZMod q))]
  refine sum_congr rfl fun m _ => sum_congr rfl fun k _ => ?_
  --> m : Pr;  x✝¹ : m ∈ univ;  k : Pr;  x✝ : k ∈ univ  ⊢ (long)
  trans ∑ s ∈ range 2, powhalf q 415 * ξ ^ s * (xentry q t p (pm m) 0 (pm k) + (-1) ^ s * xentry q t p (pm m) 1 (pm k)) ^ 2
  --> ⊢ ↑(xsquare q ξ (xentry q t p (pm m) 0 (pm k)) (xentry q t p (pm m) 1 (pm k))) * ↑(powhalf q 415) = ∑ s ∈ range 2, ↑(powhalf q 415) * ↑ξ ^ s * (↑(xentry q t p (pm m) 0 (pm k)) + (-1) ^ s * ↑(xentry q t p (pm m) 1 (pm k))) ^ 2
  · simp [sum_range_succ, xsquare.eqn]; /-> ⊢ ((↑(xentry q t p (pm m) 0 (pm k)) + ↑(xentry q t p (pm m) 1 (pm k))) ^ 2 + ↑ξ * (↑(xentry q t p (pm m) 0 (pm k)) - ↑(xentry q t p (pm m) 1 (pm k))) ^ 2) * ↑(powhalf q 415) = ↑(powhalf q 415) * (↑(xentry q t p (pm m) 0 (pm k)) + ↑(xentry q t p (pm m) 1 (pm k))) ^ 2 + ↑(powhalf q 415) * ↑ξ * (↑(xentry q t p (pm m) 0 (pm k)) + -↑(xentry q t p (pm m) 1 (pm k))) ^ 2 -/ ring
  refine sum_congr rfl fun s _ => congr_arg _ ((congr_arg (· ^ 2) ?_).trans (sq _))
  --> s : ℕ;  x✝ : s ∈ range 2
  --> ⊢ ↑(xentry q t p (pm m) 0 (pm k)) + (-1) ^ s * ↑(xentry q t p (pm m) 1 (pm k)) = ∑ x, ∑ x_1, if In (rlist p (pm x)) (pm x_1) then ch (rstart p (pm x) + (pm x_1 - spanlo (rlist p (pm x))) + 1) ↑t * (↑(ramp p (pm x)) * tr4 (ZMod q) s k m x_1 x) else 0
  trans ∑ i : Ix, (-1) ^ (s * tpar i.1) * (Yv q t p * Tm (ZMod q) m * Tm (ZMod q) k) i i
  --> ⊢ … = ∑ i, (-1) ^ (s * tpar ↑i.1) * (Yv q t p * Tm (ZMod q) m * Tm (ZMod q) k) i i
  · rw [xentry_eq, xentry_eq, Finset.mul_sum, ← sum_add_distrib]; refine sum_congr rfl fun i _ => ?_
    --> i : Ix;  x✝ : i ∈ univ
    --> ⊢ ((if tpar ↑i.1 = 0 then … else 0) + (-1) ^ s * if tpar ↑i.1 = 1 then (Yv q t p * Tm (ZMod q) m * Tm (ZMod q) k) i i else 0) = (-1) ^ (s * tpar ↑i.1) * (Yv q t p * Tm (ZMod q) m * Tm (ZMod q) k) i i
    obtain e | e := tpar.eqn i.1 ▸ Nat.mod_two_eq_zero_or_one _ <;> simp [e]
  --> ⊢ ∑ i, (-1) ^ (s * tpar ↑i.1) * (Yv q t p * Tm (ZMod q) m * Tm (ZMod q) k) i i = …
  simp only [g.Y hq (mem_range.1 h), Ym, tr4, Finset.sum_mul, smul_mul_assoc, Matrix.sum_apply, Matrix.smul_apply, smul_eq_mul]; sums 221 b a
  --> b : Pr;  x✝³ : b ∈ univ;  a : Pr;  x✝² : a ∈ univ;  x✝¹ : Ix;  x✝ : x✝¹ ∈ univ
  --> ⊢ (-1) ^ (s * tpar ↑x✝¹.1) * (↑(lprobe q t p (pm a) (pm b)) * (Tm (ZMod q) a * Tm (ZMod q) b * Tm (ZMod q) m * Tm (ZMod q) k) x✝¹ x✝¹) = if In (rlist p (pm b)) (pm a) then ch (rstart p (pm b) + (pm a - spanlo (rlist p (pm b))) + 1) ↑t * (↑(ramp p (pm b)) * ((-1) ^ (s * tpar ↑x✝¹.1) * (Tm (ZMod q) a * Tm (ZMod q) b * Tm (ZMod q) m * Tm (ZMod q) k) x✝¹ x✝¹)) else 0
  split <;> simp [lprobe.eqn, *]; rw [g.cheb (by have := M h ‹_›; omega)]; /-> h✝ : In (rlist p (pm b)) (pm a)  ⊢ (-1) ^ (s * tpar ↑x✝¹.1) * (… * ↑(ramp p (pm b)) * …) = ch (rstart p (pm b) + (pm a - spanlo (rlist p (pm b))) + 1) ↑t * (↑(ramp p (pm b)) * ((-1) ^ (s * tpar ↑x✝¹.1) * (Tm (ZMod q) a * Tm (ZMod q) b * Tm (ZMod q) m * Tm (ZMod q) k) x✝¹ x✝¹)) -/ ring

set_option exponentiation.threshold 6000

lemma ringsum_cast : ringsum R n = ringsum ℤ n := by
  have this (m) : Tm R m = (Int.castRingHom R).mapMatrix (Tm ℤ m) := by ext; /-> i✝ j✝ : Ix  ⊢ Tm R m i✝ j✝ = (Int.castRingHom R).mapMatrix (Tm ℤ m) i✝ j✝ -/ simp [Tm]
  push_cast only [ringsum, tr4, this, ← map_mul, Int.cast_sum, Int.cast_mul, Int.cast_pow]; simp only [RingHom.mapMatrix_apply, map_apply]; push_cast; /-> ⊢ ∑ x, ∑ x_1, ∑ x_2, ∑ x_3, ↑(rweight (pm x_2) (pm x_3)) * (∑ x_4, (-1) ^ (n * tpar ↑x_4.1) * (Int.castRingHom R) ((Tm ℤ x_3 * Tm ℤ x_2 * Tm ℤ x * Tm ℤ x_1) x_4 x_4)) ^ 2 = ∑ x, ∑ x_1, ∑ x_2, ∑ x_3, ↑(rweight (pm x_2) (pm x_3)) * (∑ x_4, (-1) ^ (n * tpar ↑x_4.1) * ↑((Tm ℤ x_3 * Tm ℤ x_2 * Tm ℤ x * Tm ℤ x_1) x_4 x_4)) ^ 2 -/ rfl

def total (R : Type) [Field R] (g : ℕ) := (if g < 2 then ringsum R g else 0) / 2 ^ 416 + ∑ x ∈ range nitem, if igroup x = g then iweight x * item R x else 0
def adv (g : ℕ) : ℤ := (if gsign g = 0 then 1 else -1) * ∑ l ∈ range 40, (glimb g l * 2 ^ (32 * l) : ℤ)

lemma sound_mod [NeZero (2 : ZMod q)] (hq : 2 ^ 45 ≤ q) (h : Many 1000 fun ξ => Many 10240 (Good q ξ)) (hg : n < ngroup) : adv n = 2 ^ 1026 * total (ZMod q) n := by
  have e : powhalf q 415 = (2⁻¹ : ZMod q) ^ 415 := by
    rw [powhalf.eqn, powq_cast, ← eq_inv_of_mul_eq_one_right]
    --> ⊢ 2 * ↑(q / 2 + 1) = 1
    have := (Fact.out : q.Prime).eq_two_or_odd
    --> this : q = 2 ∨ q % 2 = 1
    norm_cast; rw [show 2 * (q / 2 + 1) = q + 1 by omega]; /-> ⊢ ↑(q + 1) = 1 -/ simp
  have := h.pow hq (A := range ngroup) (e := (·)) (v := fun g => adv g - 2 ^ 1026 * total _ g) (fun _ h => (mem_range.1 h).le.trans G.sizes.2.2.2.1) n fun ξ h => ?_
  --> this : ∑ i ∈ range ngroup with n = i, (↑(adv i) - 2 ^ 1026 * total (ZMod q) i) = 0
  · simpa [sum_filter, hg, sub_eq_zero] using this
  --> ξ : ℕ;  h : Many 10240 (Good q ξ)
  --> ⊢ ∑ i ∈ range ngroup, (↑(adv i) - 2 ^ 1026 * total (ZMod q) i) * ↑ξ ^ i = 0
  choose! ζ f γ η k using fun t (h : Good q ξ t) => h.one
  --> ζ f γ η : ℕ → ℕ;  k : ∀ (t : ℕ), Good q ξ t → verify q ξ t (ζ t) (f t) (γ t) (η t) ≠ 0
  have := h.mean hq (fun t g => ?_) (((mean_loops hq k).add (mean_tasks hq k)).mul (2 ^ 1024)) (.sum (A := range ngroup) fun g _ => ((Mean.const ↑(adv g)).add <|
    .sum (A := range (min (gdata 0 g) 10240)) fun e m => have m : e + 1 ≤ 10240 := by simp at m; /-> m : e < gdata 0 g ∧ e < 10240 -/ omega
      ((Mean.cheb m).congr fun t (g : Good q ξ t) => g.cheb m).mul ↑(polycoef q g e)).mul (ξ ^ g : ZMod q))
  --> this : 2 ^ 1024 * (∑ s ∈ range 2, 2 * ↑(powhalf q 415) * ringsum (ZMod q) s * ↑ξ ^ s + ∑ x ∈ range nitem, 4 * (↑(iweight x) * item (ZMod q) x) * ↑ξ ^ igroup x) = ∑ i ∈ range ngroup, ↑ξ ^ i * (↑(adv i) + ∑ i_1 ∈ range (min (gdata 0 i) 10240), ↑(polycoef q i i_1) * if i_1 + 1 = 0 then 2 else 0)
  · simp only [Nat.add_one_ne_zero, ↓reduceIte, mul_zero, sum_const_zero, add_zero] at this
    --> this : … = ∑ x ∈ range ngroup, ↑ξ ^ x * ↑(adv x)
    simp only [sub_mul, sum_sub_distrib, mul_comm (adv _ : ZMod q), ← this, sub_eq_zero, total, mul_add, add_mul, sum_add_distrib]; clear this; congr 1
    --> ⊢ 2 ^ 1024 * ∑ s ∈ range 2, 2 * ↑(powhalf q 415) * ringsum (ZMod q) s * ↑ξ ^ s = ∑ x ∈ range ngroup, 2 ^ 1026 * ((if x < 2 then ringsum (ZMod q) x else 0) / 2 ^ 416) * ↑ξ ^ x
    · rw [← sum_subset (range_mono G.sizes.2.2.1.le) (by simp +contextual [-not_lt, -Order.lt_two_iff])]; sums 1; rw [if_pos (mem_range.1 ‹_›), e, inv_pow]; /-> x✝ : x✝¹ ∈ range 2  ⊢ 2 ^ 1024 * (2 * (2 ^ 415)⁻¹ * ringsum (ZMod q) x✝¹ * ↑ξ ^ x✝¹) = 2 ^ 1026 * (ringsum (ZMod q) x✝¹ / 2 ^ 416) * ↑ξ ^ x✝¹ -/ field_simp
    --> ⊢ 2 ^ 1024 * ∑ x ∈ range nitem, 4 * (↑(iweight x) * item (ZMod q) x) * ↑ξ ^ igroup x = ∑ x ∈ range ngroup, (2 ^ 1026 * ∑ x_1 ∈ range nitem, if igroup x_1 = x then ↑(iweight x_1) * item (ZMod q) x_1 else 0) * ↑ξ ^ x
    · symm; sums 2 x; simp [G.items.2 x (mem_range.1 ‹_›)]; /-> x : ℕ;  x✝ : x ∈ range nitem  ⊢ 2 ^ 1026 * (↑(iweight x) * item (ZMod q) x) * ↑ξ ^ igroup x = 2 ^ 1024 * (… * ↑ξ ^ igroup x) -/ ring
  --> t : ℕ;  g : Good q ξ t
  --> ⊢ 2 ^ 1024 * (∑ p ∈ range nring, ↑(loops q ξ t (f t) p) + ∑ κ ∈ range ntask, ↑(task q ξ t (ζ t) (f t) (γ t) (η t) κ)) = ∑ i ∈ range ngroup, ↑ξ ^ i * (↑(adv i) + ∑ i_1 ∈ range (min (gdata 0 i) 10240), ↑(polycoef q i i_1) * ↑(cheb q t (i_1 + 1)))
  have := congr(($((of_ite (k t g) (verify.eqn ..)).2.2.2.2.2.2) : ZMod q))
  --> this : ↑(mulq q ((∑ t_1 ∈ range (nring + ntask), results q ξ t (ζ t) (f t) (γ t) (η t) t_1) % q) (pow2 q 1024)) = ↑((∑ g ∈ range ngroup, mulq q (powy q ξ g) (claimed q t g % q)) % q)
  rw [sum_range_add] at this; simp +contextual only [results.eqn, ← mem_range (n := nring), ↓reduceIte] at this
  --> this : ↑(mulq q ((∑ x ∈ range nring, loops q ξ t (f t) x + ∑ x ∈ range ntask, if nring + x ∈ range nring then loops q ξ t (f t) (nring + x) else task q ξ t (ζ t) (f t) (γ t) (η t) (nring + x - nring)) % q) (pow2 q 1024)) = …
  push_cast [claimed.eqn, adv, mem_range, Nat.add_sub_cancel_left, add_lt_iff_neg_left, not_lt_zero, ↓reduceIte] at this ⊢
  --> this : (∑ x ∈ range nring, ↑(loops q ξ t (f t) x) + ∑ x ∈ range ntask, ↑(task q ξ t (ζ t) (f t) (γ t) (η t) x)) * 2 ^ 1024 = ∑ x ∈ range ngroup, ↑ξ ^ x * (((∑ x_1 ∈ range 40, 2 ^ (32 * x_1) * ↑(glimb x x_1)) * if gsign x = 0 then 1 else 0 - 1) + ∑ x_1 ∈ range (min (gdata 0 x) 10240), ↑(polycoef q x x_1) * ↑(cheb q t (x_1 + 1)))
  --> ⊢ … = ∑ x ∈ range ngroup, ↑ξ ^ x * ((if gsign x = 0 then 1 else -1) * ∑ x_1 ∈ range 40, ↑(glimb x x_1) * 2 ^ (32 * x_1) + ∑ i ∈ range (min (gdata 0 x) 10240), ↑(polycoef q x i) * ↑(cheb q t (i + 1)))
  rw [mul_comm, this]; congr! 3; rw [mul_comm]; /-> a✝ : x✝ ∈ range ngroup  ⊢ (if gsign x✝ = 0 then 1 else 0 - 1) * ∑ x ∈ range 40, 2 ^ (32 * x) * ↑(glimb x✝ x) = (if gsign x✝ = 0 then 1 else -1) * ∑ x ∈ range 40, ↑(glimb x✝ x) * 2 ^ (32 * x) -/ simp only [zero_sub, mul_comm (glimb .. : ZMod q)]

lemma total_int (g) : ∃ z : ℤ, |z| ≤ 2 ^ 3211 ∧ ∀ (R : Type) [Field R] [NeZero (2 : R)], total R g * 2 ^ 1026 = z := by
  refine ⟨(if g < 2 then ringsum ℤ g else 0) * 2 ^ 610 + ∑ x : Fin nitem, if igroup x = g then iweight x * ∑ K, if Cls (sweepcls (jprobes (ijob x))) K then ∑ v, if Rows (irow x) v then
    ival (inodea x) (.ofNat 35 (imona x), v) (K, 0) * ival (inodeb x) (.ofNat 35 (imonb x), v) (K, 0) else 0 else 0 else 0, ?_, fun R _ _ => ?_⟩
  --> ⊢ |(if g < 2 then ringsum ℤ g else 0) * 2 ^ 610 + ∑ x, if igroup ↑x = g then ↑(iweight ↑x) * ∑ K, if Cls (sweepcls (jprobes (ijob ↑x))) K then ∑ v, if Rows (irow ↑x) v then ival (inodea ↑x) (Fin.ofNat 35 (imona ↑x), v) (K, 0) * ival (inodeb ↑x) (Fin.ofNat 35 (imonb ↑x), v) (K, 0) else 0 else 0 else 0| ≤ 2 ^ 3211
  · have w (x) : |(iweight x : ℤ)| ≤ 2 ^ 64 := by rw [Nat.abs_cast, iweight.eqn]; /-> ⊢ ↑(max 1 (idata 8 x * pw (idata 7 x) % 9223372036854775808)) ≤ 2 ^ 64 -/ omega
    have r (a b) : |(rweight (pm a) (pm b) : ℤ)| ≤ 2 ^ 40 := by grw [Nat.abs_cast, (G.ring.2 _ (pm_lt a) _ (pm_lt b)).1]; /-> ⊢ ↑1099511627776 ≤ 2 ^ 40 -/ rfl
    have m {X : Matrix Ix Ix ℤ} {b m} (h : ∀ i j, |X i j| ≤ b) (i j) : |(X * Tm ℤ m) i j| ≤ _ := abs_sum_le fun _ => abs_mul_le (h ..) ten_le
    --> m : ∀ {X : Matrix Ix Ix ℤ} {b : ℤ} {m : Pr}, (∀ (i j : Ix), |X i j| ≤ b) → ∀ (i j : Ix), |(X * Tm ℤ m) i j| ≤ ↑(512 * 8) * (b * 2 ^ 76)
    have t {a b c d} : |tr4 ℤ g a b c d| ≤ _ := abs_sum_le fun i => abs_mul_le (abs_neg_one_pow _).le (m (m (m fun _ _ => ten_le)) i i)
    --> t : ∀ {a b c d : Pr}, |tr4 ℤ g a b c d| ≤ ↑(512 * 8) * (1 * (↑(512 * 8) * (↑(512 * 8) * (↑(512 * 8) * (2 ^ 76 * 2 ^ 76) * 2 ^ 76) * 2 ^ 76)))
    have : NeZero nitem := ⟨by simp [G.sizes]⟩
    simp only [ringsum, sq]
    --> ⊢ |(if g < 2 then ∑ x, ∑ x_1, ∑ x_2, ∑ x_3, ↑(rweight (pm x_2) (pm x_3)) * (tr4 ℤ g x_1 x x_3 x_2 * tr4 ℤ g x_1 x x_3 x_2) else 0) * 2 ^ 610 + …| ≤ 2 ^ 3211
    grw [abs_add_le, abs_mul_le (abs_ite_le <| abs_sum_le fun _ => abs_sum_le fun _ => abs_sum_le fun _ => abs_sum_le fun _ => abs_mul_le (r ..) (abs_mul_le t t)) le_rfl,
      abs_sum_le fun x : Fin nitem => have := G.items.2 x x.2; abs_ite_le <| abs_mul_le (w x) <| abs_sum_le fun _ => abs_ite_le <| abs_sum_le fun _ => abs_ite_le <|
        abs_mul_le (ival_spec this.1 ..).1 (ival_spec this.2.1 ..).1]
    grw [G.items.1]; norm_num
  --> R : Type;  x✝¹ : Field R;  x✝ : NeZero 2
  --> ⊢ total R g * 2 ^ 1026 = ↑((if g < 2 then ringsum ℤ g else 0) * 2 ^ 610 + ∑ x, if igroup ↑x = g then ↑(iweight ↑x) * ∑ K, if Cls (sweepcls (jprobes (ijob ↑x))) K then ∑ v, if Rows (irow ↑x) v then ival (inodea ↑x) (Fin.ofNat 35 (imona ↑x), v) (K, 0) * ival (inodeb ↑x) (Fin.ofNat 35 (imonb ↑x), v) (K, 0) else 0 else 0 else 0)
  push_cast [total, add_mul, Finset.sum_range, item, blk, col]; congr 1
  · rw [ringsum_cast, pow_add _ 416 610, ← mul_assoc, div_mul_cancel₀ _ (pow_ne_zero _ two_ne_zero)]; ring
  · sums 111; simp only [ent, nval]; /-> x✝⁵ : Fin nitem;  x✝⁴ : x✝⁵ ∈ univ;  x✝³ : Ix × Bn;  x✝² : x✝³ ∈ univ;  x✝¹ : Ω;  x✝ : x✝¹ ∈ univ  ⊢ (long) -/ split_ifs <;> first | ring1 | field_simp

class Sound : Prop extends Symm where
  out : ∀ g < ngroup, advice g = total ℝ g

omit [Symm] [Fact q.Prime] in
theorem sound (h : Many 17712 fun r => Many 1000 fun ξ => Many 10240 (Good (primeat r) ξ)) : Sound := by
  have I {y z : ℤ} (k : ∀ (q : ℕ) [Fact q.Prime] [NeZero (2 : ZMod q)], 2 ^ 45 ≤ q → (Many 1000 fun ξ => Many 10240 (Good q ξ)) → (y : ZMod q) = z) (e : |y - z| < (2 ^ 45) ^ 72) : y = z := by
    have p (r) : 2 ^ 45 + r ≤ primeat r ∧ primeat r < 2 ^ 45 + r + 246 := by rw [primeat.eqn]; /-> ⊢ 2 ^ 45 + r ≤ 35184372088832 + r + primegap 246 (35184372088832 + r) % 246 ∧ 35184372088832 + r + primegap 246 (35184372088832 + r) % 246 < 2 ^ 45 + r + 246 -/ omega
    refine sub_eq_zero.1 ((h.mono fun _ => And.intro).primes p (fun r ⟨_, h⟩ => ?_) le_rfl e); clear e
    --> r : ℕ;  x✝ : r < 2 ^ 45 ∧ Many 1000 fun ξ => Many 10240 (Good (primeat r) ξ);  left✝ : r < 2 ^ 45
    --> h : Many 1000 fun ξ => Many 10240 (Good (primeat r) ξ)  ⊢ Nat.Prime (primeat r) ∧ ↑(y - z) = 0
    obtain ⟨_, _, _, _, e⟩ := Good.one h.one.choose_spec.one.choose_spec
    --> e : verify (primeat r) ⋯.choose ⋯.choose w✝³ w✝² w✝¹ w✝ ≠ 0
    replace e := (of_ite e (verify.eqn ..)).1; replace p := p r
    --> e : ∀ d < 8400000, primeat r % (d + 2) ≠ 0;  p : 2 ^ 45 + r ≤ primeat r ∧ primeat r < 2 ^ 45 + r + 246
    generalize primeat r = q at *
    --> q : ℕ;  x✝ : r < 2 ^ 45 ∧ Many 1000 fun ξ => Many 10240 (Good q ξ)
    --> h : Many 1000 fun ξ => Many 10240 (Good q ξ);  e : ∀ d < 8400000, q % (d + 2) ≠ 0
    --> p : 2 ^ 45 + r ≤ q ∧ q < 2 ^ 45 + r + 246  ⊢ Nat.Prime q ∧ ↑(y - z) = 0
    have c : q.Prime := Nat.prime_def_le_sqrt.2 ⟨by omega, fun m a b c => e (m - 2) (by have := (@Nat.sqrt_lt q 8400000).2; omega) (by simp [a, Nat.mod_eq_zero_of_dvd c])⟩
    have := Fact.mk c; have : NeZero (2 : ZMod q) := ⟨mt (ZMod.natCast_eq_zero_iff 2 _).1 (Nat.not_dvd_of_pos_of_lt two_pos (by omega))⟩
    exact ⟨c, by simp [k q (by omega) h]⟩
  have S {y z : ℤ} (a : |y| ≤ 2 ^ 76) (b : |z| ≤ 2 ^ 76) (k) := @I y z k (by grw [abs_sub, a, b]; /-> y z : ℤ;  a : |y| ≤ 2 ^ 76;  b : |z| ≤ 2 ^ 76;  k : ∀ (q : ℕ) [inst : Fact (Nat.Prime q)] [NeZero 2], 2 ^ 45 ≤ q → (Many 1000 fun ξ => Many 10240 (Good q ξ)) → ↑y = ↑z  ⊢ 2 ^ 76 + 2 ^ 76 < (2 ^ 45) ^ 72 -/ norm_num)
  --> S : ∀ {y z : ℤ}, |y| ≤ 2 ^ 76 → |z| ≤ 2 ^ 76 → (∀ (q : ℕ) [inst : Fact (Nat.Prime q)] [NeZero 2], 2 ^ 45 ≤ q → (Many 1000 fun ξ => Many 10240 (Good q ξ)) → ↑y = ↑z) → y = z
  have : Symm := ⟨fun k g _ _ _ => S ten_le ten_le fun q _ _ hq h => (symm_mod hq h.one.choose_spec k g ..).1, fun k g s i j => S ten_le (by simpa using ten_le) fun q _ _ hq h => by
    --> k✝ g✝ : ℕ;  k : k✝ < nten;  g : g✝ < 35;  s : Bn;  i j : Ix;  q : ℕ;  x✝¹ : Fact (Nat.Prime q)
    --> x✝ : NeZero 2;  hq : 2 ^ 45 ≤ q;  h : Many 1000 fun ξ => Many 10240 (Good q ξ)
    --> ⊢ ↑(ten k✝ (mmir g✝) (mir s) (mir i) (mir j)) = ↑(sn i * sn j * ten k✝ g✝ s i j)
    rw [Int.cast_mul, ← (symm_mod hq h.one.choose_spec k g s i j).2, ← mul_assoc, Int.cast_mul, mul_mul_mul_comm, sn_sq, sn_sq]; /-> ⊢ ↑(ten k✝ (mmir g✝) (mir s) (mir i) (mir j)) = 1 * 1 * ↑(ten k✝ (mmir g✝) (mir s) (mir i) (mir j)) -/ simp⟩
  refine ⟨fun g hg => ?_⟩
  --> g : ℕ;  hg : g < ngroup  ⊢ advice g = total ℝ g
  obtain ⟨z, a, b⟩ := total_int g
  --> z : ℤ;  a : |z| ≤ 2 ^ 3211;  b : ∀ (R : Type) [inst : Field R] [NeZero 2], total R g * 2 ^ 1026 = ↑z
  have := @I (adv g) z (fun q _ _ hq h => by push_cast [sound_mod hq h hg, ← b (ZMod q)]; ring) ?_
  --> this : adv g = z
  · replace := congr(($this : ℝ)); push_cast [adv, ← b ℝ] at this; rw [advice.eqn]; /-> this : (if gsign g = 0 then 1 else -1) * ∑ x ∈ range 40, ↑(glimb g x) * 2 ^ (32 * x) = total ℝ g * 2 ^ 1026  ⊢ ((if gsign g = 0 then 1 else -1) * ∑ l ∈ range 40, ↑(glimb g l) * 2 ^ (32 * l)) / 2 ^ 1026 = total ℝ g -/ linear_combination this / 2 ^ 1026
  --> ⊢ |adv g - z| < (2 ^ 45) ^ 72
  have this (l : Fin 40) : |(glimb g l * 2 ^ (32 * l.1) : ℤ)| ≤ 2 ^ 32 * 2 ^ 1280 := abs_mul_le (by rw [glimb.eqn, abs_le]; omega) (by rw [abs_pow, abs_two]; /-> l : Fin 40  ⊢ 2 ^ (32 * ↑l) ≤ 2 ^ 1280 -/ gcongr <;> omega)
  grw [abs_sub, a, adv, abs_mul, Finset.sum_range, abs_sum_le this]; /-> ⊢ |if gsign g = 0 then 1 else -1| * (↑40 * (2 ^ 32 * 2 ^ 1280)) + 2 ^ 3211 < (2 ^ 45) ^ 72 -/ split <;> norm_num

-- Left out here: 11 repetitive declarations (eqn, eqn, eqn, …, eqn).
end Neel.Peps
end
theorem Numerics.«toolarge».eqn : Numerics.«toolarge» = ((((2 : ℝ)) ^ (13000 : ℕ))) := by
  expand Numerics.«toolarge»; /-> ⊢ 2 ^ 13000 = 2 ^ 13000 -/ simp only [↓dead_guard, ↓if_neg Nat.zero_ne_one]

-- Left out here: 22 repetitive declarations (eqn, eqn, eqn, …, nwides).
noncomputable section
open Matrix Finset Numerics
namespace Neel.Peps
variable [F : N.Ten] [G : N.Dag] {a b c d e f k n m t x : ℕ} {α : Mon} {y z : Jet}

lemma co_plus : co α (y * z) = ∑ β : Mon, ∑ γ : Mon, if mplus β γ = α then co β y * co γ z else 0 := by
  have this (m) (h : m < 7) : hcode m = hc m := by rw [hcode.eqn]; decide +revert
  rw [co_mul, sum_dv]; sums 11; simp (disch := omega) only [mplus_eq, this]; /-> x✝² : x✝³ ∈ univ;  x✝ : x✝¹ ∈ univ  ⊢ (if code x✝³ + code x✝¹ = code α then (co x✝³) y * (co x✝¹) z else 0) = if ↑x✝³ / 7 + ↑x✝¹ / 7 = ↑α / 7 ∧ hc (↑x✝³ % 7) + hc (↑x✝¹ % 7) = hc (↑α % 7) then (co x✝³) y * (co x✝¹) z else 0 -/ simp [code]

lemma mon_plus (ha : a < 36) (hb : b < 36) : toJ (jmon (mplus a b)) = toJ (jmon a) * toJ (jmon b) := jet_ext fun α => by
  --> ⊢ (co α) (toJ (jmon (mplus a b))) = (co α) (toJ (jmon a) * toJ (jmon b))
  have := (mplus_eq ha hb α.2).1
  --> this : mplus a b = ↑α → a / 7 + b / 7 = ↑α / 7 ∧ hcode (a % 7) + hcode (b % 7) = hcode (↑α % 7)
  rw [co_plus]; trans ∑ β : Mon, if a = β then ∑ γ : Mon, if b = γ then jmon (mplus a b) α else 0 else 0
  --> ⊢ (co α) (toJ (jmon (mplus a b))) = ∑ β, if a = ↑β then ∑ γ, if b = ↑γ then jmon (mplus a b) ↑α else 0 else 0
  · simp only [sum_val, co_toJ, jmon]; /-> ⊢ (if ↑α = mplus a b then 1 else 0) = if h : a < 35 then if h : b < 35 then if ↑α = mplus a b then 1 else 0 else 0 else 0 -/ split_ifs <;> first | rfl | omega
  --> ⊢ (∑ β, if a = ↑β then ∑ γ, if b = ↑γ then jmon (mplus a b) ↑α else 0 else 0) = ∑ β, ∑ γ, if mplus ↑β ↑γ = ↑α then (co β) (toJ (jmon a)) * (co γ) (toJ (jmon b)) else 0
  · sums 11; simp only [co_toJ, jmon]; clear this; /-> x✝² : x✝³ ∈ univ;  x✝ : x✝¹ ∈ univ  ⊢ (if a = ↑x✝³ then if b = ↑x✝¹ then if ↑α = mplus a b then 1 else 0 else 0 else 0) = if mplus ↑x✝³ ↑x✝¹ = ↑α then (if ↑x✝³ = a then 1 else 0) * if ↑x✝¹ = b then 1 else 0 else 0 -/ grind only

def TJ (k s) := of fun i j => jet fun g => ten k g s i j / 2 ^ 48
def CJ := TJ 0 0
def KJ (x) := toJ (jfix (jconst x))
def AA (h : Fin 2) (p : Z2) (u d) := of fun l r => rg ^ p.val * (aZ (2 * h + p.val) u d l r / 2 ^ 32)
def aJ := site AA scaled

lemma co_KJ : co α (KJ x) = (jconst x α - 2 ^ 63) / 2 ^ 56 := (fixed.eqn _).trans (by norm_num)
lemma TJ_raw (hk : k < nten) {s i j} (h : TJ k s i j ≠ 0) : par i + par s + par j = 0 ∧ pclass (pm s.1) < keeplev k i.1 := by
  contrapose h; /-> h : ¬(par i + par s + par j = 0 ∧ pclass (pm s.1) < keeplev k ↑i.1)  ⊢ TJ k s i j = 0 -/ exact jet_ext fun α => by simp [TJ, not_not.1 fun e => h ((ten_raw hk α.2 e).imp_right (·.2.1))]

lemma site_int [N.Jet] [N.Site] (u d l r) : jet (siteZ · u d l r / 2 ^ 120) = KJ 1 * aJ u d l r := by
  have A (k p c) : amp AA (toJ (jmon k)) p c = ∑ h : Fin 2, four (AA h p) c • toJ (jmon (k * h)) := by simp [amp, toJ_mon (k := 0)]
  have S (φ : Fin 4 → Jet) : ∑ x, φ x = ∑ p : Z2, ∑ h : Fin 2, φ ⟨2 * h + p.val, by have := p.val_lt; omega⟩ := by simp [Fin.sum_univ_four, sum_z2, ZMod.val_one]; /-> ⊢ φ 0 + φ 1 + φ 2 + φ 3 = φ 0 + φ 2 + (φ 1 + φ 3) -/ abel
  have V (p : Z2) (h) : (2 * h + p.val) / 2 = h ∧ (2 * h + p.val) % 2 = p.val := by have := p.val_lt; /-> this : ZMod.val p < 2 -/ omega
  have M (β : Mon) : mon β = toJ (jmon β) := (toJ_mon β.2).symm
  obtain ⟨c, e⟩ : ∃ c, code4 u.2 d.2 l.2 r.2 = c := ⟨_, rfl⟩
  trans ∑ x : Fin 4, ∑ y : Fin 4, ∑ b : Mon, (aZ x u.1.1 d.1.1 l.1.1 r.1.1 * aZ y u.1.2 d.1.2 l.1.2 r.1.2 / 2 ^ 64 * jfix (wraw c (x % 2) (y % 2)) b) •
    toJ (jmon (mplus (x / 2 + 2 * (y / 2)) (mplus (7 * (c % 5)) b)))
  --> ⊢ … = ∑ x, ∑ y, ∑ b, (↑(aZ (↑x) u.1.1 d.1.1 l.1.1 r.1.1) * ↑(aZ (↑y) u.1.2 d.1.2 l.1.2 r.1.2) / 2 ^ 64 * jfix (wraw c (↑x % 2) (↑y % 2)) ↑b) • toJ (jmon (mplus (↑x / 2 + 2 * (↑y / 2)) (mplus (7 * (c % 5)) ↑b)))
  · refine jet_ext fun α => ?_
    --> α : Mon  ⊢ (co α) … = (co α) (∑ x, …)
    simp only [co_jet, siteZ, Int.cast_sum, Int.cast_mul, div_eq_mul_inv, map_sum, e]; sums 111
    --> x✝⁵ : Fin 4;  x✝⁴ : x✝⁵ ∈ univ;  x✝³ : Fin 4;  x✝² : x✝³ ∈ univ;  x✝ : x✝¹ ∈ univ  ⊢ (long)
    simp [jmon, jfix, fixed.eqn, eq_comm (a := α.1)]; split <;> ring
  --> ⊢ ∑ x, ∑ y, ∑ b, (↑(aZ (↑x) u.1.1 d.1.1 l.1.1 r.1.1) * ↑(aZ (↑y) u.1.2 d.1.2 l.1.2 r.1.2) / 2 ^ 64 * jfix (wraw c (↑x % 2) (↑y % 2)) ↑b) • toJ (jmon (mplus (↑x / 2 + 2 * (↑y / 2)) (mplus (7 * (c % 5)) ↑b))) = KJ 1 * aJ u d l r
  rw [← mul_one (∑ _, _), ← kinv_mul, aJ, site, of_apply, site4, show ∑ k, lcode _ = c by simp [← e, code4.eqn, Fin.sum_univ_four]]
  --> ⊢ (∑ x, …) * (toJ ((1 / kappa) • kinv 35) * toJ (jfix (jconst 1))) = KJ 1 * ∑ p, ∑ q, ((amp AA (mon 1) p fun x => (![u, d, l, r] x).1.1) * amp AA (mon 2) q fun x => (![u, d, l, r] x).1.2) * toJ (scaled c (ZMod.val p) (ZMod.val q))
  simp only [S, V, scaled_eq, ↓← mon_pow, KJ, fun p q => (jet_sum (toJ (jfix (wraw c p q)))).symm.trans (b := ∑ β : Mon, jfix (wraw c p q) β • mon β) rfl, M, A]; sums 12321 p q β g h
  --> p : Z2;  x✝⁴ : p ∈ univ;  q : Z2;  x✝³ : q ∈ univ;  β : Mon;  x✝² : β ∈ univ;  g : Fin 2
  --> x✝¹ : g ∈ univ;  h : Fin 2;  x✝ : h ∈ univ  ⊢ (long)
  rw [mon_plus (by omega) mplus_lt, mon_plus (a := 7 * _) (by omega) (by omega), ← (mplus_eq (a := h) (b := 2 * g) (c := h + 2 * g) (by omega) (by omega) (by omega)).2
    (by simp only [hcode.eqn]; clear * -; decide +revert), mon_plus (by omega) (by omega)]
  simp [four, AA, smul_smul, -map_smul]; have := rg_pos; congr 1; field_simp; /-> this : 0 < rg  ⊢ ↑(aZ (2 * ↑h + ZMod.val p) u.1.1 d.1.1 l.1.1 r.1.1) * ↑(aZ (2 * ↑g + ZMod.val q) u.1.2 d.1.2 l.1.2 r.1.2) * jfix (wraw c (ZMod.val p) (ZMod.val q)) ↑β * rg ^ (ZMod.val p + ZMod.val q) / kappa = ↑(aZ (2 * ↑h + ZMod.val p) u.1.1 d.1.1 l.1.1 r.1.1) * ↑(aZ (2 * ↑g + ZMod.val q) u.1.2 d.1.2 l.1.2 r.1.2) * jfix (wraw c (ZMod.val p) (ZMod.val q)) ↑β * rg ^ ZMod.val q * rg ^ ZMod.val p / kappa -/ all_goals ring

class Emb (X : Type) [Leg X] (w : outParam ℕ) where
  emb : X → Ix × Bn
  ret : Ix × Bn → X
  ret_emb (x : X) : ret (emb x) = x ∧ deg (emb x) = deg x ∧ (w = 0 ∨ (emb x).2 = 0)
  emb_ret (v) : w = 0 ∨ v.2 = 0 → emb (ret v) = v
  lt : w < 2
export Emb (emb ret ret_emb)
@[simps] instance embI : Emb Ix 1 := ⟨(·, 0), (·.1), by simp, by simp [-Prod.forall, Prod.ext_iff (α := Ix), eq_comm], one_lt_two⟩
@[simps] instance embR : Emb (Ix × Bn) 0 := ⟨(·), (·), by simp, by simp, two_pos⟩

variable {I J K : Type} {v w u : ℕ} [Leg I] [Leg J] [Leg K] [Emb I v] [Emb J w] [Emb K u] {U V : Matrix Ω J Jet} {X Y : Matrix I J Jet}

/-- Node `n` has the value `V`, unless the search for it failed. -/
structure Raw (d n : ℕ) (V : Matrix Ω J Jet) : Prop where
  le (α p K) : |co α (V p K)| ≤ (2 ^ 93) ^ d
  lt : n < nnode
  val : n ≠ 0 → ∀ y K, nval ℝ n y (emb K, 0) = co y.1 (V y.2 K)

lemma Raw.step (h : Raw d n U) (g : Raw e m V) (k x b) (W : Matrix Ω J Jet) (H : ∀ α p K, co α (W p K) =
    ((∑ z, opZ k x b (α, p) z * co z.1 (U z.2 K)) - if k = 1 then co α (V p K) else 0) / 2 ^ kindbits k)
    (L : 0 < k ∧ k < 8 ∧ (k = 2 → x < 2) ∧ True := by simp [*]) : Raw (d + e + 1) (mknode k x b n m) W := by
  have : letI r := mknode k x b n m; r ≠ 0 → n ≠ 0 ∧ m ≠ 0 ∧ r < nnode ∧ nsrc r = n ∧ nsub r = m ∧ nkind r = k ∧ narg r = x ∧ nsel r = b := by
    rw [mknode.eqn, isnode.eqn]; clear * -; grind only
  refine ⟨fun α p K => ?_, by have := G.sizes.1; omega, fun r y K => ?_⟩
  --> α : Mon;  p : Ω;  K : J  ⊢ |(co α) (W p K)| ≤ (2 ^ 93) ^ (d + e + 1)
  · grw [H, abs_div, abs_sub, abs_ite_le (g.le ..), abs_sum_le fun z => abs_mul_le (Int.cast_abs.ge.trans (Int.cast_le.2 (opZ_le L ..))) (h.le ..), div_le_iff₀ (by positivity)]
    --> ⊢ ↑(35 * (512 * 8 * (16 * 16 * 4) * (16 * 16 * 4))) * (↑(35 * 2 ^ (kindbits k + 50)) * (2 ^ 93) ^ d) + (2 ^ 93) ^ e ≤ (2 ^ 93) ^ (d + e + 1) * |2 ^ kindbits k|
    have a := one_le_pow₀ (a := (2 : ℝ)) one_le_two (n := kindbits k)
    --> a : 1 ≤ 2 ^ kindbits k
    have b (d) := one_le_pow₀ (a := (2 ^ 93 : ℝ)) (by norm_num) (n := d)
    --> H : ∀ (α : Mon) (p : Ω) (K : J), (co α) (W p K) = (∑ z, ↑(opZ k x b✝ (α, p) z) * (co z.1) (U z.2 K) - if k = 1 then (co α) (V p K) else 0) / 2 ^ kindbits k
    --> this : mknode k x b✝ n m ≠ 0 → n ≠ 0 ∧ m ≠ 0 ∧ mknode k x b✝ n m < nnode ∧ nsrc (mknode k x b✝ n m) = n ∧ nsub (mknode k x b✝ n m) = m ∧ nkind (mknode k x b✝ n m) = k ∧ narg (mknode k x b✝ n m) = x ∧ nsel (mknode k x b✝ n m) = b✝
    --> b : ∀ (d : ℕ), 1 ≤ (2 ^ 93) ^ d
    replace a := mul_nonneg (zero_le_one.trans (b e)) (sub_nonneg.2 (one_le_mul_of_one_le_of_one_le a (b d)))
    --> a : 0 ≤ (2 ^ 93) ^ e * (2 ^ kindbits k * (2 ^ 93) ^ d - 1)
    have c : (0 : ℝ) ≤ 2 ^ kindbits k * (2 ^ 93) ^ d := by positivity
    push_cast [pow_add, abs_pow, abs_two]; /-> ⊢ 150323855360 * (35 * (2 ^ kindbits k * 1125899906842624) * (2 ^ 93) ^ d) + (2 ^ 93) ^ e ≤ (2 ^ 93) ^ d * (2 ^ 93) ^ e * (2 ^ 93) ^ 1 * 2 ^ kindbits k -/ linarith only [a, c, mul_le_mul_of_nonneg_left (b e) c]
  --> r : mknode k x b n m ≠ 0;  y : Mon × Ω;  K : J
  --> ⊢ nval ℝ (mknode k x b n m) y (emb K, 0) = (co y.1) (W y.2 K)
  replace := this r
  --> this : n ≠ 0 ∧ m ≠ 0 ∧ mknode k x b n m < nnode ∧ nsrc (mknode k x b n m) = n ∧ nsub (mknode k x b n m) = m ∧ nkind (mknode k x b n m) = k ∧ narg (mknode k x b n m) = x ∧ nsel (mknode k x b n m) = b
  have s := nval_step (R := ℝ) this.2.2.1 y (emb K, 0)
  --> s : Step (fun x1 x2 => nval ℝ x1 x2 (emb K, 0)) (fun x => if x = (emb K, 0) then 1 else 0) (mknode k x b n m) y
  simp only [Step, this, L.1.ne', h.val this.1, g.val this.2.1, ↓reduceIte] at s
  --> s : (nval ℝ (mknode k x b n m) y (emb K, 0) * 2 ^ kindbits k + if k = 1 then (co y.1) (V y.2 K) else 0) = ∑ x_1, ↑(opZ k x b y x_1) * (co x_1.1) (U x_1.2 K)
  rw [H, ← s]; /-> ⊢ … = ((nval ℝ (mknode k x b n m) y (emb K, 0) * 2 ^ kindbits k + if k = 1 then (co y.1) (V y.2 K) else 0) - if k = 1 then (co y.1) (V y.2 K) else 0) / 2 ^ kindbits k -/ simp

lemma Raw.eq (h : Raw d n U) (e : ∀ p K, V p K = U p K) : Raw d n V := Matrix.ext e ▸ h

def lift (X : Matrix I J Jet) : Matrix Ω J Jet := of fun p K => if p.2 = 0 then if v = 0 ∨ p.1.2 = 0 then X (ret p.1) K else 0 else 0
def Is (d n) (X : Matrix I J Jet) := Raw d n (lift X)

lemma emb_iff (r) (i : I) : r = emb i ↔ (v = 0 ∨ r.2 = 0) ∧ ret r = i := ⟨by simp +contextual only [ret_emb, and_self, implies_true], fun h => h.2 ▸ (Emb.emb_ret r h.1).symm⟩

variable [DecidableEq J]

lemma Is.one : Is 0 1 (1 : Matrix J J Jet) := by
  have this (y : Mon × Ω) (K : J) : co y.1 (lift (1 : Matrix J J Jet) y.2 K) = if y.1 = 0 then if y.2 = (emb K, 0) then 1 else 0 else 0 := by
    simp only [lift, of_apply, one_apply, Prod.ext_iff (x := y.2), emb_iff, apply_ite (co _), co_one, map_zero]; /-> ⊢ (if y.2.2 = 0 then if w = 0 ∨ y.2.1.2 = 0 then if ret y.2.1 = K then if y.1 = 0 then 1 else 0 else 0 else 0 else 0) = if y.1 = 0 then if ((w = 0 ∨ y.2.1.2 = 0) ∧ ret y.2.1 = K) ∧ y.2.2 = 0 then 1 else 0 else 0 -/ grind only
  exact ⟨fun α p K => this (α, p) K ▸ abs_ite_le (abs_ite_le (by simp)), G.sizes.1, fun _ y K => by
    --> x✝ : 1 ≠ 0;  y : Mon × Ω;  K : J  ⊢ nval ℝ 1 y (emb K, 0) = (co y.1) (lift 1 y.2 K)
    simpa [Step, G.sizes, kindbits.eqn, this] using nval_step (R := ℝ) G.sizes.1 y (emb K, 0)⟩

lemma Raw.op (h : Raw d n U) (k x) (M : Ω → Ω → Jet) (H : ∀ α p q, co α (M p q) = opG k x α p q / 2 ^ kindbits k)
    (L : 1 < k ∧ k < 8 ∧ (k = 2 → x < 2) := by omega) : Raw (d + 1) (mknode k x 35 n 1) (of fun p K => ∑ q, M p q * U q K) := by
  refine h.step Is.one k x 35 _ (fun α p K => ?_) (by simp; /-> ⊢ 0 < k ∧ k < 8 ∧ (k = 2 → x ≤ 1) -/ omega)
  --> α : Mon;  p : Ω;  K : J
  --> ⊢ (co α) (of (fun p K => ∑ q, M p q * U q K) p K) = (∑ z, ↑(opZ k x 35 (α, p) z) * (co z.1) (U z.2 K) - if k = 1 then (co α) (lift 1 p K) else 0) / 2 ^ kindbits k
  rw [if_neg (by omega), sub_zero, Fintype.sum_prod_type]
  --> ⊢ … = (∑ x_1, ∑ y, ↑(opZ k x 35 (α, p) (x_1, y)) * (co (x_1, y).1) (U (x_1, y).2 K)) / 2 ^ kindbits k
  push_cast [of_apply, map_sum, mul_comm _ (U _ _), co_plus, opZ, picked_top, ↓reduceIte, H, div_eq_mul_inv]; sums 211; /-> x✝⁴ : x✝⁵ ∈ univ;  x✝² : x✝³ ∈ univ;  x✝ : x✝¹ ∈ univ  ⊢ (if mplus ↑x✝⁵ ↑x✝¹ = ↑α then (co x✝⁵) (U x✝³ K) * (↑(opG k x (↑x✝¹) p x✝³) * (2 ^ kindbits k)⁻¹) else 0) = (if mplus ↑x✝⁵ ↑x✝¹ = ↑α then ↑(opG k x (↑x✝¹) p x✝³) else 0) * (co x✝⁵) (U x✝³ K) * (2 ^ kindbits k)⁻¹ -/ split <;> ring

def Cf (f : ℕ) := if f % 2 = 0 then 1 else CJ
def Fac (f) := stack (Cf f * TJ (f / 2 * 2) ·)
def WJ (U V : Matrix (Ix × Bn) Ix Jet) : Matrix (Ix × Bn) (Ix × Bn) Jet := of fun p q => ∑ i, ∑ l, ∑ u, U (i, l) p.1 * aJ u p.2 l q.2 * V (i, u) q.1

variable [S : Symm]

lemma TJ_symm (hk : k < nten) (e : tmate k = k) (s) : (TJ k s)ᵀ = TJ k s := Matrix.ext fun i j => jet_ext fun α => by simp [TJ, ← S.flip (i := i) hk α.2, e]
@[simp] lemma CJ_symm : CJᵀ = CJ := TJ_symm (nten_gt 0) F.sizes.2.2.2.1.1 0

macro "deltas" : tactic => `(tactic| simp only [lift, of_apply, sum_legs.2.2, embI_ret, embR_ret, one_ne_zero, false_or, true_or, ↓reduceIte, ite_and, ite_mul, mul_ite,
  zero_mul, mul_zero, sum_ite_irrel, sum_const_zero, Fintype.sum_ite_eq, Fintype.sum_ite_eq', Matrix.mul_apply, transpose_apply, Fac, stack, WJ, Matrix.smul_apply, smul_eq_mul])

lemma Raw.corner (h : Raw d n U) (x) : Raw (d + 1) (mknode 4 x 35 n 1) (of fun p K => ∑ j, TJ x 0 p.1.1 j * U ((j, p.1.2), p.2) K) :=
  (h.op 4 x (fun p q => if p.2 = q.2 ∧ p.1.2 = q.1.2 then TJ x 0 p.1.1 q.1.1 else 0) fun _ _ _ => by
    --> ⊢ (co x✝²) (if x✝¹.2 = x✝.2 ∧ x✝¹.1.2 = x✝.1.2 then TJ x 0 x✝¹.1.1 x✝.1.1 else 0) = ↑(opG 4 x (↑x✝²) x✝¹ x✝) / 2 ^ kindbits 4
    simp [opG, kindbits.eqn, ite_div, apply_ite (co _), TJ, and_comm]).eq fun _ _ => by deltas

lemma Raw.flag (h : Raw d n U) (f) : Raw (d + 1) (nflag f n) (of fun p K => ∑ j, Cf f p.1.1 j * U ((j, p.1.2), p.2) K) := by
  rw [nflag.eqn, ncorner.eqn, Cf]; split
  --> h✝ : f % 2 = 0  ⊢ Raw (d + 1) n (of fun p K => ∑ x, 1 p.1.1 x * U ((x, p.1.2), p.2) K)
  · exact .eq (U := U) ⟨fun _ _ _ => (h.le ..).trans (by gcongr <;> norm_num), h.lt, h.val⟩ (by simp [one_apply])
  --> h✝ : ¬f % 2 = 0
  --> ⊢ Raw (d + 1) (mknode 4 0 35 n 1) (of fun p K => ∑ x, CJ p.1.1 x * U ((x, p.1.2), p.2) K)
  exact h.corner 0

lemma Raw.pop (h : Raw d n U) (x) : Raw (d + 1) (mknode 6 x 35 n 1) (of fun p K => if p.2 = 0 then ∑ s, ∑ j, TJ x s j p.1.1 * U ((j, s), p.1.2) K else 0) :=
  (h.op 6 x (fun p q => if p.2 = 0 ∧ p.1.2 = q.2 then TJ x q.1.2 q.1.1 p.1.1 else 0) fun _ _ _ => by
    --> ⊢ (co x✝²) (if x✝¹.2 = 0 ∧ x✝¹.1.2 = x✝.2 then TJ x x✝.1.2 x✝.1.1 x✝¹.1.1 else 0) = ↑(opG 6 x (↑x✝²) x✝¹ x✝) / 2 ^ kindbits 6
    simp [opG, kindbits.eqn, ite_div, apply_ite (co _), TJ]).eq fun _ _ => by deltas

lemma Raw.fuse (h : Raw d n U) (x) : Raw (d + 1) (npush x n) (of fun p K => ∑ s, ∑ v, if p = fuse x v s then
    if wexp (x / 256) v.1.1 ≠ 0 then ∑ j, TJ (x % 128) v.2 v.1 j * U ((j, s), 0) K else 0 else 0) := npush.eqn .. ▸
  (h.op 5 x (fun p q => if q.2 = 0 then ∑ v, if p = Peps.fuse x v q.1.2 ∧ wexp (x / 256) v.1.1 ≠ 0 then TJ (x % 128) v.2 v.1 q.1.1 else 0 else 0) fun _ _ _ => by
    --> ⊢ (co x✝²) (if x✝.2 = 0 then ∑ v, if x✝¹ = Peps.fuse x v x✝.1.2 ∧ wexp (x / 256) ↑v.1.1 ≠ 0 then TJ (x % 128) v.2 v.1 x✝.1.1 else 0 else 0) = ↑(opG 5 x (↑x✝²) x✝¹ x✝) / 2 ^ kindbits 5
    split_ifs with e <;> simp [opG, kindbits.eqn, ite_div, sum_div, apply_ite (co _), TJ, e]).eq fun _ _ => by deltas; sums 1311; /-> x✝⁷ : Bn;  x✝⁶ : x✝⁷ ∈ univ;  x✝⁵ : Ix;  x✝⁴ : x✝⁵ ∈ univ;  x✝³ : Bn;  x✝² : x✝³ ∈ univ;  x✝¹ : Ix;  x✝ : x✝¹ ∈ univ  ⊢ (if x✝⁹ = Peps.fuse x (x✝¹, x✝³) x✝⁷ then if wexp (x / 256) ↑x✝¹.1 ≠ 0 then TJ (x % 128) x✝³ x✝¹ x✝⁵ * U ((x✝⁵, x✝⁷), 0) x✝⁸ else 0 else 0) = (if x✝⁹ = Peps.fuse x (x✝¹, x✝³) x✝⁷ then if wexp (x / 256) ↑x✝¹.1 ≠ 0 then TJ (x % 128) x✝³ x✝¹ x✝⁵ else 0 else 0) * U ((x✝⁵, x✝⁷), 0) x✝⁸ -/ simp only [ite_mul, zero_mul]

lemma Raw.push (h : Raw d n U) (x) (e : x < 128 := by omega) : Raw (d + 1) (npush x n) (of fun p K => ∑ j, TJ x p.1.2 p.1.1 j * U ((j, p.2), 0) K) := (h.fuse x).eq fun p _ => by
  --> ⊢ of (fun p K => ∑ j, TJ x p.1.2 p.1.1 j * U ((j, p.2), 0) K) p x✝ = of (fun p K => ∑ s, ∑ v, if p = Peps.fuse x v s then if wexp (x / 256) ↑v.1.1 ≠ 0 then ∑ j, TJ (x % 128) v.2 v.1 j * U ((j, s), 0) K else 0 else 0) p x✝
  simp [Peps.fuse, show x / 128 = 0 ∧ x / 256 = 0 ∧ x % 128 = x by omega, wexp.eqn, Prod.ext_iff (x := p), ite_and]

lemma Raw.heavy [N.Jet] [N.Site] (h : Raw d n U) (t x y) (e : x < 128 := by omega) : Raw (d + 2) (nheavy t x y n) (of fun p K =>
    if pclass (pm p.1.2.1) < keeplev t p.1.1.1 ∧ wexp y p.1.1.1 ≠ 0 then KJ 1 * ∑ r, ∑ u, aJ u p.2 p.1.2 r * ∑ j, TJ x u p.1.1 j * U ((j, r), 0) K else 0) := by
  rw [nheavy.eqn]
  --> ⊢ Raw (d + 2) (mknode 7 t 35 (npush (x + 128 + 256 * y) n) 1) …
  refine ((h.fuse _).op 7 t (fun p q => if p.1.1 = q.1.1 then (if pclass (pm p.1.2.1) < keeplev t p.1.1.1 then 1 else 0) *
    (KJ 1 * aJ q.1.2 p.2 p.1.2 q.2) else 0) fun _ _ _ => by simp [← site_int, opG, kindbits.eqn, ite_div, apply_ite (co _), ite_and]).eq fun p _ => ?_
  --> p : Ω;  x✝ : J
  --> ⊢ of (fun p K => …) p x✝ = of (fun p K => ∑ q, (if p.1.1 = q.1.1 then (if pclass (pm p.1.2.1) < keeplev t ↑p.1.1.1 then 1 else 0) * (KJ 1 * aJ q.1.2 p.2 p.1.2 q.2) else 0) * of (fun p K => ∑ s, ∑ v, if p = Peps.fuse (x + 128 + 256 * y) v s then if wexp ((x + 128 + 256 * y) / 256) ↑v.1.1 ≠ 0 then ∑ j, TJ ((x + 128 + 256 * y) % 128) v.2 v.1 j * U ((j, s), 0) K else 0 else 0) q K) p x✝
  have this (x v s) : letI q := Peps.fuse x v s; q.1.1 = v.1 ∧ aJ q.1.2 p.2 p.1.2 q.2 = aJ v.2 p.2 p.1.2 s := by
    rw [Peps.fuse]; split <;> simp [aJ, site, site4, amp, four, Fin.sum_univ_four]; /-> h✝ : min (↑v.2.2) 2 < x / 128 % 2 * min (↑s.2) 2  ⊢ (long) -/ ac_rfl
  have S (φ : Ω → Jet) (f : Bn → Ix × Bn → Ω) (ψ : _ → _ → Jet) : ∑ q, φ q * ∑ s, ∑ v, (if q = f s v then ψ s v else 0) = ∑ s, ∑ v, φ (f s v) * ψ s v := by sums 22; /-> x✝³ : Bn;  x✝² : x✝³ ∈ univ;  x✝¹ : Ix × Bn;  x✝ : x✝¹ ∈ univ  ⊢ (∑ x, φ x * if x = f x✝³ x✝¹ then ψ x✝³ x✝¹ else 0) = φ (f x✝³ x✝¹) * ψ x✝³ x✝¹ -/ simp
  simp only [of_apply, S, this]
  --> ⊢ (if … then KJ 1 * ∑ r, ∑ u, aJ u p.2 p.1.2 r * ∑ j, TJ x u p.1.1 j * U ((j, r), 0) x✝ else 0) = ∑ x_1, ∑ x_2, (if p.1.1 = x_2.1 then … * (KJ 1 * aJ x_2.2 p.2 p.1.2 x_1) else 0) * if wexp ((x + 128 + 256 * y) / 256) ↑x_2.1.1 ≠ 0 then ∑ j, TJ ((x + 128 + 256 * y) % 128) x_2.2 x_2.1 j * U ((j, x_1), 0) x✝ else 0
  simp only [show (x + 128 + 256 * y) / 256 = y ∧ (x + 128 + 256 * y) % 128 = x by omega]; simp only [ite_mul, zero_mul]; deltas; /-> ⊢ (if … then if wexp y ↑p.1.1.1 ≠ 0 then … else 0 else 0) = if … then if wexp y ↑p.1.1.1 ≠ 0 then ∑ x_1, ∑ x_2, 1 * (KJ 1 * aJ x_2 p.2 p.1.2 x_1) * ∑ x_3, TJ x x_2 p.1.1 x_3 * U ((x_3, x_1), 0) x✝ else 0 else 0 -/ split_ifs <;> simp [Finset.mul_sum, mul_assoc]

lemma Raw.sub (h : Raw d n U) (k : Raw e m V) : Raw (d + e + 1) (nminus n m) (U - V) := nminus.eqn .. ▸ h.step k 1 0 35 _ fun α p K => by
  --> ⊢ (co α) ((U - V) p K) = (∑ z, ↑(opZ 1 0 35 (α, p) z) * (co z.1) (U z.2 K) - if 1 = 1 then (co α) (V p K) else 0) / 2 ^ kindbits 1
  push_cast [opZ_one, boole_mul, Fintype.sum_ite_eq', kindbits.eqn]; /-> ⊢ (co α) ((U - V) p K) = ((co α) (U p K) - (co α) (V p K)) / 2 ^ 0 -/ simp

variable (I) in
def Dg [DecidableEq I] (x k : ℕ) : Matrix I I Jet := diagonal fun i => (dtile k (wexp x (emb i).1.1) / 2 ^ 24 : ℝ) • 1

lemma Cf_symm (i j) : Cf f i j = Cf f j i := IsSymm.apply (by rw [Cf]; split <;> simp [Matrix.IsSymm]) ..

namespace Is
lemma eq (h : Is d n X) (e : Y = X) : Is d n Y := e ▸ h

lemma sub (h : Is d n X) (k : Is e m Y) : Is (d + e + 1) (nminus n m) (X - Y) := (Raw.sub h k).eq fun _ _ => by simp only [lift, of_apply, Matrix.sub_apply]; /-> ⊢ (if x✝¹.2 = 0 then if v = 0 ∨ x✝¹.1.2 = 0 then X (ret x✝¹.1) x✝ - Y (ret x✝¹.1) x✝ else 0 else 0) = (if x✝¹.2 = 0 then if v = 0 ∨ x✝¹.1.2 = 0 then X (ret x✝¹.1) x✝ else 0 else 0) - if x✝¹.2 = 0 then if v = 0 ∨ x✝¹.1.2 = 0 then Y (ret x✝¹.1) x✝ else 0 else 0 -/ split_ifs <;> simp

lemma scale (h : Is d n X) (x) (k : x < 2 := by omega) : Is (d + 1) (nscale x n) (KJ x • X) := nscale.eqn .. ▸
  (Raw.op h 2 x (fun p q => if p = q then KJ x else 0) fun _ _ _ => by norm_num [opG, kindbits.eqn, ite_div, apply_ite (co _), co_KJ]).eq fun _ _ => by
    --> ⊢ lift (KJ x • X) x✝¹ x✝ = of (fun p K => ∑ q, (if p = q then KJ x else 0) * lift X q K) x✝¹ x✝
    simp only [of_apply, ite_mul, zero_mul, Fintype.sum_ite_eq]; /-> ⊢ lift (KJ x • X) x✝¹ x✝ = KJ x * lift X x✝¹ x✝ -/ deltas

lemma sel (h : Is d n X) (r) (β : Mon) : Is (d + 1) (nselect r β n) (ofRe (mask (Cls r <| emb ·) (cm β X))) := nselect.eqn .. ▸ Raw.step h one 3 _ _ _ fun α p K => by
  --> ⊢ (co α) (lift (ofRe ((mask fun x => Cls r (emb x)) ((cm β) X))) p K) = (∑ z, ↑(opZ 3 (r * 5 + 4) ↑β (α, p) z) * (co z.1) (lift X z.2 K) - if 3 = 1 then (co α) (lift 1 p K) else 0) / 2 ^ kindbits 3
  have this (z) : opZ 3 (r * 5 + 4) β (α, p) z = if (β, p) = z then if α = 0 ∧ Cls r p.1 then 2 ^ 24 else 0 else 0 := by
    rw [opZ, Fintype.sum_eq_single 0 (by simp +contextual [opG]), Fin.val_zero, mplus_zero picked_lt]
    --> ⊢ (if picked ↑β ↑z.1 = ↑(α, p).1 then opG 3 (r * 5 + 4) 0 (α, p).2 z.2 else 0) = …
    simp [opG, picked.eqn, dv3, dval.eqn, incls_eq, mul_add_div_lt, Prod.ext_iff (y := z)]; clear * -; /-> ⊢ (if (if ↑β = 35 then ↑z.1 else if ↑z.1 = ↑β then 0 else 35) = ↑α then if p = z.2 then if Cls r p.1 then 16777216 else 0 else 0 else 0) = if β = z.1 ∧ p = z.2 then if α = 0 ∧ Cls r p.1 then 16777216 else 0 else 0 -/ grind only
  push_cast only [this, Int.cast_ite, Int.cast_zero, ite_mul, zero_mul, Fintype.sum_ite_eq]; simp [kindbits.eqn, lift, apply_ite (co _)]; have := Emb.emb_ret (X := I) p.1; clear * - this; /-> this : v = 0 ∨ p.1.2 = 0 → emb (ret p.1) = p.1  ⊢ (if p.2 = 0 then if v = 0 ∨ p.1.2 = 0 then if α = 0 then if Cls r (emb (ret p.1)) then (co β) (X (ret p.1) K) else 0 else 0 else 0 else 0) = (if α = 0 ∧ Cls r p.1 then if p.2 = 0 then if v = 0 ∨ p.1.2 = 0 then 16777216 * (co β) (X (ret p.1) K) else 0 else 0 else 0) / 2 ^ 24 -/ grind only

lemma diag [DecidableEq I] [Fintype I] (h : Is d n X) (x k) (e : k < 4 := by omega) : Is (d + 1) (ndiag x k n) (Dg I x k * X) := by
  have : Is (d + 1) _ (Dg I x k * X) := (Raw.op h 3 (x * 5 + k) (fun p q => if p = q then (dtile k (wexp x p.1.1.1) / 2 ^ 24 : ℝ) • 1 else 0) fun _ _ _ => by
    --> x✝² : Mon;  x✝¹ x✝ : Ω
    --> ⊢ (co x✝²) (if x✝¹ = x✝ then (↑(dtile k (wexp x ↑x✝¹.1.1.1)) / 2 ^ 24) • 1 else 0) = ↑(opG 3 (x * 5 + k) (↑x✝²) x✝¹ x✝) / 2 ^ kindbits 3
    simp [opG, kindbits.eqn, ite_div, apply_ite (co _), co_one, dv3, dval.eqn, show (x * 5 + k) / 5 = x ∧ k % 5 = k by omega, e.ne, ite_and]).eq fun _ _ => by
      --> x✝¹ : Ω;  x✝ : J
      --> ⊢ lift (Dg I x k * X) x✝¹ x✝ = of (fun p K => ∑ q, (if p = q then (↑(dtile k (wexp x ↑p.1.1.1)) / 2 ^ 24) • 1 else 0) * lift X q K) x✝¹ x✝
      simp +contextual only [of_apply, ite_mul, zero_mul, Fintype.sum_ite_eq, lift, Dg, diagonal_mul, Emb.emb_ret]; /-> ⊢ (if x✝¹.2 = 0 then if v = 0 ∨ x✝¹.1.2 = 0 then (↑(dtile k (wexp x ↑x✝¹.1.1.1)) / 2 ^ 24) • 1 * X (ret x✝¹.1) x✝ else 0 else 0) = (↑(dtile k (wexp x ↑x✝¹.1.1.1)) / 2 ^ 24) • 1 * if x✝¹.2 = 0 then if v = 0 ∨ x✝¹.1.2 = 0 then X (ret x✝¹.1) x✝ else 0 else 0 -/ simp
  --> this : Is (d + 1) (mknode 3 (x * 5 + k) 35 n 1) (Dg I x k * X)
  rw [ndiag.eqn]; split_ifs with c; swap; /-> c : ¬(x = 0 ∧ k < 3)  ⊢ Is (d + 1) (mknode 3 (x * 5 + k) 35 n 1) (Dg I x k * X) -/ exact this
  --> c : x = 0 ∧ k < 3  ⊢ Is (d + 1) n (Dg I x k * X)
  replace h := h.eq (Y := Dg I x k * X) (by interval_cases k <;> simp at c <;> norm_num [Dg, c, wexp.eqn, dtile.eqn, pw.eqn])
  --> h : Is d n (Dg I x k * X)
  exact ⟨this.le, h.lt, h.val⟩

variable {X : Matrix Ix J Jet} {Y : Matrix (Ix × Bn) J Jet}

lemma corner (h : Is d n X) : Is (d + 1) (ncorner n) (CJ * X) := by
  have := Raw.flag h 1; rw [nflag.eqn] at this; /-> this : Raw (d + 1) (if 1 % 2 = 0 then n else ncorner n) (of fun p K => ∑ j, Cf 1 p.1.1 j * lift X ((j, p.1.2), p.2) K) -/ exact this.eq fun _ _ => by deltas; /-> x✝¹ : Ω;  x✝ : J  ⊢ (if x✝¹.2 = 0 then if x✝¹.1.2 = 0 then ∑ j, CJ x✝¹.1.1 j * X j x✝ else 0 else 0) = if x✝¹.2 = 0 then if x✝¹.1.2 = 0 then ∑ x, Cf 1 x✝¹.1.1 x * X x x✝ else 0 else 0 -/ rfl
lemma up (h : Is d n X) (f) (e : f < 128 := by omega) : Is (d + 2) (nup f n) (Fac f * X) := nup.eqn .. ▸ ((Raw.push h (f / 2 * 2)).flag f).eq fun _ _ => by deltas; congr 1; sums 21; /-> x✝³ : Ix;  x✝² : x✝³ ∈ univ;  x✝¹ : Ix;  x✝ : x✝¹ ∈ univ  ⊢ Cf f x✝⁵.1.1 x✝³ * TJ (f / 2 * 2) x✝⁵.1.2 x✝³ x✝¹ * X x✝¹ x✝⁴ = Cf f x✝⁵.1.1 x✝³ * (TJ (f / 2 * 2) x✝⁵.1.2 x✝³ x✝¹ * X x✝¹ x✝⁴) -/ ring
lemma down (h : Is d n Y) (f) : Is (d + 2) (ndown f n) ((Fac f)ᵀ * Y) := ndown.eqn .. ▸ ((Raw.flag h f).pop _).eq fun _ _ => by
  --> ⊢ lift ((Fac f)ᵀ * Y) x✝¹ x✝ = of (fun p K => if p.2 = 0 then ∑ s, ∑ j, TJ (f / 2 * 2) s j p.1.1 * of (fun p K => ∑ j, Cf f p.1.1 j * lift Y ((j, p.1.2), p.2) K) ((j, s), p.1.2) K else 0) x✝¹ x✝
  deltas; congr 2; sums 121; rw [Cf_symm]; /-> x✝⁵ : Bn;  x✝⁴ : x✝⁵ ∈ univ;  x✝³ : Ix;  x✝² : x✝³ ∈ univ;  x✝¹ : Ix;  x✝ : x✝¹ ∈ univ  ⊢ Cf f x✝³ x✝¹ * TJ (f / 2 * 2) x✝⁵ x✝³ x✝⁷.1.1 * Y (x✝¹, x✝⁵) x✝⁶ = TJ (f / 2 * 2) x✝⁵ x✝³ x✝⁷.1.1 * (Cf f x✝³ x✝¹ * Y (x✝¹, x✝⁵) x✝⁶) -/ ring

lemma row [N.Jet] [N.Site] (h : Is d n Y) (t f y) (k : t < nten ∧ f < 128) (c : ∀ A < nT, keeplev t A = 0 ∨ wexp y A ≠ 0) :
    Is (d + 3) (nthrough t f y n) (KJ 1 • (WJ (stack (TJ t)) (stack (TJ f)) * Y)) := by
  rw [nthrough.eqn]; refine ((Raw.heavy h t f y).pop _).eq fun p _ => ?_
  --> p : Ω;  x✝ : J
  --> ⊢ lift … p x✝ = of (fun p K => if p.2 = 0 then ∑ s, ∑ j, TJ t s j p.1.1 * of (fun p K => if pclass (pm p.1.2.1) < keeplev t ↑p.1.1.1 ∧ wexp y ↑p.1.1.1 ≠ 0 then KJ 1 * ∑ r, ∑ u, aJ u p.2 p.1.2 r * ∑ j, TJ f u p.1.1 j * lift Y ((j, r), 0) K else 0) ((j, s), p.1.2) K else 0) p x✝
  deltas; congr 1; sums 43121 l i
  --> l : Bn;  x✝⁷ : l ∈ univ;  i : Ix;  x✝⁶ : i ∈ univ;  x✝⁵ : Bn;  x✝⁴ : x✝⁵ ∈ univ;  x✝³ : Dbl (Fin nD)
  --> x✝² : x✝³ ∈ univ;  x✝¹ : Ix;  x✝ : x✝¹ ∈ univ
  --> ⊢ KJ 1 * (TJ t l i p.1.1 * aJ x✝³ p.1.2 l x✝⁵ * TJ f x✝³ i x✝¹ * Y (x✝¹, x✝⁵) x✝⁸) = if pclass (pm l.1) < keeplev t ↑i.1 then if wexp y ↑i.1 ≠ 0 then TJ t l i p.1.1 * (KJ 1 * (aJ x✝³ p.1.2 l x✝⁵ * (TJ f x✝³ i x✝¹ * Y (x✝¹, x✝⁵) x✝⁸))) else 0 else 0
  by_cases e : TJ t l i p.1.1 = 0; /-> e : TJ t l i p.1.1 = 0 -/ simp [e]
  --> e : ¬TJ t l i p.1.1 = 0
  replace e := (TJ_raw k.1 e).2
  --> e : pclass (pm l.1) < keeplev t ↑i.1
  rw [if_pos e, if_pos ((c _ i.1.2).resolve_left e.ne_bot)]; /-> ⊢ KJ 1 * (TJ t l i p.1.1 * aJ x✝³ p.1.2 l x✝⁵ * TJ f x✝³ i x✝¹ * Y (x✝¹, x✝⁵) x✝⁸) = TJ t l i p.1.1 * (KJ 1 * (aJ x✝³ p.1.2 l x✝⁵ * (TJ f x✝³ i x✝¹ * Y (x✝¹, x✝⁵) x✝⁸))) -/ ring

end Is
end Neel.Peps

end
end

section -- Run.Item

/-! Norms of blocks from the advice. -/
noncomputable section
open Matrix Finset Numerics
namespace Neel.Peps
variable [F : N.Ten] [G : N.Dag] [S : Sound] {b b' e e' g k n m r r' s x y v w : ℕ} {α β : Mon} {c d : Fin 3}
  {I J : Type} [Leg I] [Leg J] [Emb I v] [Emb J w] [Fintype I] [Fintype J] [DecidableEq J] {X Y : Matrix I J Jet}

lemma sum_emb (φ : _ → ℝ) (h : ∀ r, ¬(v = 0 ∨ r.2 = 0) → φ r = 0) : ∑ r, φ r = ∑ i : I, φ (emb i) :=
  (Fintype.sum_of_injective _ (Function.LeftInverse.injective (ret_emb · |>.1)) _ _ (fun r k => h r fun c => k ⟨_, Emb.emb_ret r c⟩) fun _ => rfl).symm

def cut (b b' : ℕ) (Y : Matrix I J ℝ) := of fun i j => if inb b (emb i) = 1 ∧ inb b' (emb j) = 1 then Y i j else 0
@[simp] lemma inb_zero (r) : inb 0 r = 1 := by simp [inb, inbase.eqn]
@[simp] lemma cut_zero (Y : Matrix I J ℝ) : cut 0 0 Y = Y := by ext; /-> i✝ : I;  j✝ : J  ⊢ cut 0 0 Y i✝ j✝ = Y i✝ j✝ -/ simp [cut]

lemma cls_mk (h : k ≤ v) (i : I) : Cls (mkcls b k c) (emb i) ↔ cl i = c ∧ inb b (emb i) = 1 := by
  have := Emb.lt I
  --> this : v < 2
  have : letI x := mkcls b k c; x % 3 = c ∧ x / 3 % 2 = k ∧ x / 6 = b := by rw [mkcls.eqn]; /-> ⊢ (6 * b + 3 * k + ↑c) % 3 = ↑c ∧ (6 * b + 3 * k + ↑c) / 3 % 2 = k ∧ (6 * b + 3 * k + ↑c) / 6 = b -/ omega
  simp only [Cls, this, ret_emb, Fin.ext_iff, cl_val, (ret_emb i).2.2.imp_left (b := k = 0) (by omega), true_and]

lemma Raw.find {U V : Matrix Ω J Jet} (h : Raw e n U) (k : Raw e' m V) (H : ifind n m α β r (mkcls b w d) = x) (hx : x < nitem) :
    item ℝ x = ∑ j, ∑ p, if (cl j = d ∧ inb b (emb j) = 1) ∧ Rows r p then co α (U p j) * co β (V p j) else 0 := by
  have this {n m a b r c} (h : ifind1 n m a b r c = x) : item ℝ x = blk ℝ n m a b r c := by
    simp only [ifind1.eqn] at h; split_ifs at h with e; simp only [item, ← h, e]; /-> h✝ : Raw e✝ n✝ U;  e : ¬(inodea (itemof 18 (ikey n m a b r c) 0) = n ∧ inodeb (itemof 18 (ikey n m a b r c) 0) = m ∧ imona (itemof 18 (ikey n m a b r c) 0) = a ∧ imonb (itemof 18 (ikey n m a b r c) 0) = b ∧ irow (itemof 18 (ikey n m a b r c) 0) = r ∧ sweepcls (jprobes (ijob (itemof 18 (ikey n m a b r c) 0))) = c);  h : nitem = x -/ omega
  rw [ifind.eqn] at H; split_ifs at H with e; /-> h : Raw e✝ n U;  e : n = 0 ∨ m = 0;  H : nitem = x -/ omega
  --> h : Raw e✝ n U;  e : ¬(n = 0 ∨ m = 0)
  --> H : min (ifind1 n m (↑α) (↑β) r (mkcls b w ↑d)) (ifind1 (nmir n) (nmir m) (mmir ↑α) (mmir ↑β) r (mkcls b w ↑d)) = x
  trans blk ℝ n m α β r (mkcls b w d)
  --> ⊢ item ℝ x = blk ℝ n m (↑α) (↑β) r (mkcls b w ↑d)
  · obtain H | H := min_eq_iff.1 H <;> rw [this H.1]
    --> H : ifind1 (nmir n) (nmir m) (mmir ↑α) (mmir ↑β) r (mkcls b w ↑d) = x ∧ ifind1 (nmir n) (nmir m) (mmir ↑α) (mmir ↑β) r (mkcls b w ↑d) ≤ ifind1 n m (↑α) (↑β) r (mkcls b w ↑d)
    --> ⊢ blk ℝ (nmir n) (nmir m) (mmir ↑α) (mmir ↑β) r (mkcls b w ↑d) = blk ℝ n m (↑α) (↑β) r (mkcls b w ↑d)
    rw [blk, sum_mir]; /-> ⊢ (∑ x, if Cls (mkcls b w ↑d) (mir x) then col ℝ (nmir n) (nmir m) (mmir ↑α) (mmir ↑β) r (mir x) else 0) = … -/ simp only [blk, cls_mir, col_mir h.lt k.lt α.2 β.2]
  --> ⊢ blk ℝ n m (↑α) (↑β) r (mkcls b w ↑d) = …
  have := Emb.lt J
  --> this : w < 2
  rw [blk, sum_emb (I := J) _ fun r k => if_neg fun c => k (c.2.1.imp_left (by rw [mkcls.eqn]; /-> H : min (ifind1 n m (↑α) (↑β) r✝ (mkcls b w ↑d)) (ifind1 (nmir n) (nmir m) (mmir ↑α) (mmir ↑β) r✝ (mkcls b w ↑d)) = x;  r : Ix × Bn;  k : ¬(w = 0 ∨ r.2 = 0);  c : Cls (mkcls b w ↑d) r  ⊢ (6 * b + 3 * w + ↑d) / 3 % 2 = 0 → w = 0 -/ omega))]
  --> ⊢ (∑ i, if Cls (mkcls b w ↑d) (emb i) then col ℝ n m (↑α) (↑β) r (emb i) else 0) = …
  simp only [col, ent, h.val (by omega), k.val (by omega), ite_sum_zero, Fin.ofNat_val_eq_self, cls_mk le_rfl, ite_and]

set_option exponentiation.threshold 13000 in
lemma Raw.crude {U : Matrix Ω J Jet} (h : Raw e n U) (he : e ≤ 64) {P} [DecidableRel P] : ∑ j, ∑ p, (if P j p then co α (U p j) * co β (U p j) else 0) ≤ toolarge := by
  have : Fintype.card J ≤ _ := (Fintype.card_le_of_injective _ (Function.LeftInverse.injective (ret_emb (X := J) (w := w) · |>.1))).trans Few.out
  --> this : Fintype.card J ≤ 512 * 8 * (16 * 16 * 4)
  grw [sum_le_card_nsmul _ _ _ fun j _ => le_of_abs_le <| abs_sum_le fun p => abs_ite_le <| abs_mul_le (h.le ..) (h.le ..), card_univ, nsmul_eq_mul, this, toolarge.eqn, he, he]
  --> ⊢ ↑(512 * 8 * (16 * 16 * 4)) * (↑(512 * 8 * (16 * 16 * 4) * (16 * 16 * 4)) * ((2 ^ 93) ^ 64 * (2 ^ 93) ^ 64)) ≤ 2 ^ 13000
  all_goals norm_num1

lemma dot_lift : vc (cut b b' (bm c d α X)) ⬝ᵥ vc (cut b b' (bm c d β Y)) =
    ∑ j, ∑ p, if (cl j = d ∧ inb b' (emb j) = 1) ∧ Rows (2 * mkcls b 0 c) p then co α (lift X p j) * co β (lift Y p j) else 0 := by
  rw [dotProduct, Fintype.sum_prod_type_right]; sums 1 j
  --> j : J;  x✝ : j ∈ univ
  --> ⊢ ∑ x, vc (cut b b' ((bm c d α) X)) (x, j) * vc (cut b b' ((bm c d β) Y)) (x, j) = …
  rw [sum_legs.2.2, Fintype.sum_eq_single 0 (by simp +contextual [lift]) (α := Bn), sum_emb (I := I) _ fun r k => by simp [lift, k]]; sums 1
  --> x✝¹ : I;  x✝ : x✝¹ ∈ univ
  --> ⊢ vc (cut b b' ((bm c d α) X)) (x✝¹, j) * vc (cut b b' ((bm c d β) Y)) (x✝¹, j) = if (cl j = d ∧ inb b' (emb j) = 1) ∧ Rows (2 * mkcls b 0 ↑c) (emb x✝¹, 0) then (co α) (lift X (emb x✝¹, 0) j) * (co β) (lift Y (emb x✝¹, 0) j) else 0
  simp [Rows, cls_mk, lift, ret_emb, cut, bm_apply]; clear * -; /-> ⊢ (if inb b (emb x✝) = 1 ∧ inb b' (emb j) = 1 then if cl x✝ = c then if cl j = d then if inb b (emb x✝) = 1 ∧ inb b' (emb j) = 1 then if cl x✝ = c then if cl j = d then (co α) (X x✝ j) * (co β) (Y x✝ j) else 0 else 0 else 0 else 0 else 0 else 0) = if (cl j = d ∧ inb b' (emb j) = 1) ∧ cl x✝ = c ∧ inb b (emb x✝) = 1 then (co α) (X x✝ j) * (co β) (Y x✝ j) else 0 -/ grind only

lemma Is.find (h : Is e n X) (k : Is e' m Y) (H : ifind n m α β (2 * mkcls b 0 c) (mkcls b' w d) = x) (hx : x < nitem) :
    item ℝ x = vc (cut b b' (bm c d α X)) ⬝ᵥ vc (cut b b' (bm c d β Y)) := by rw [Raw.find h k H hx, dot_lift]
lemma Is.crude (h : Is e n X) (he : e ≤ 64) : nv (vc (bm c d α X)) ^ 2 ≤ toolarge := by rw [nv_sq, ← cut_zero (bm c d α X), dot_lift]; /-> ⊢ (∑ j, ∑ p, if (cl j = d ∧ inb 0 (emb j) = 1) ∧ Rows (2 * mkcls 0 0 ↑c) p then (co α) (lift X p j) * (co α) (lift X p j) else 0) ≤ toolarge -/ exact Raw.crude h he


lemma group_le (hg : g < ngroup) (h : gsquare g ≠ 0) (A : Finset ℕ) (k : ∀ x ∈ A, x < nitem ∧ igroup x = g) :
    (if g < 2 then ringsum ℝ g else 0) / 2 ^ 416 + ∑ x ∈ A, iweight x * item ℝ x ≤ advice g := by
  rw [S.out g hg, total, ← sum_filter]; gcongr; swap; /-> ⊢ A ⊆ {a ∈ range nitem | igroup a = g} -/ simpa [subset_iff]
  --> ⊢ ∀ i ∈ {a ∈ range nitem | igroup a = g}, i ∉ A → 0 ≤ ↑(iweight i) * item ℝ i
  intro x m _
  --> x : ℕ;  m : x ∈ {a ∈ range nitem | igroup a = g};  a✝ : x ∉ A  ⊢ 0 ≤ ↑(iweight x) * item ℝ x
  simp at m
  --> m : x < nitem ∧ igroup x = g
  simp only [item, blk, col, (G.items.2 x m.1).2.2.2.2.2.2.1.resolve_left (m.2 ▸ h), ← sq]; /-> ⊢ 0 ≤ ↑(iweight x) * ∑ x_1, if Cls (sweepcls (jprobes (ijob x))) x_1 then ∑ x_2, if Rows (irow x) x_2 then ent ℝ (inodeb x) (imonb x) x_2 x_1 ^ 2 else 0 else 0 -/ positivity

lemma iweight_pos (x) : (0 : ℝ) < iweight x := by simp [iweight.eqn]

lemma le_ibound {z} (h : z ≤ toolarge) (e : x < nitem → item ℝ x = z) : z ≤ ibound x := by
  rw [ibound.eqn]; split_ifs with k; swap; /-> k : ¬(x < nitem ∧ gsquare (igroup x) ≠ 0)  ⊢ z ≤ toolarge -/ exact h
  --> k : x < nitem ∧ gsquare (igroup x) ≠ 0  ⊢ z ≤ advice (igroup x) / ↑(iweight x)
  grw [le_div_iff₀' (iweight_pos x), ← group_le (G.items.2 x k.1).2.2.2.2.2.1 k.2 {x} (by simp [k])]; simp [e k.1, ringsum]; /-> ⊢ 0 ≤ (if igroup x ≤ 1 then ∑ m, ∑ k, ∑ b, ∑ a, ↑(rweight (pm b) (pm a)) * tr4 ℝ (igroup x) k m a b ^ 2 else 0) / 2 ^ 416 -/ positivity

lemma isform_eq {X W} (h : isform n X W k = g) (e : g ≠ 0) : g = k ∧ advice g = ∑ t ∈ range n, W t * item ℝ (X t) ∧ ∀ t ∈ range n, W t ≠ 0 → X t < nitem := by
  obtain ⟨⟨a, b, c, d⟩, rfl⟩ := (ite_eq_iff.1 h).resolve_right (by omega)
  --> a : 1 < k;  b : k < ngroup
  --> c : (∑ t ∈ range n, if W t = 0 ∨ X t < nitem ∧ igroup (X t) = k then 0 else 1) = 0
  --> d : (∑ x ∈ range nitem, if igroup x = k then ndist (iweight x) (∑ t ∈ range n, if W t = 0 ∨ X t ≠ x then 0 else W t) else 0) = 0
  --> h : isform n X W k = k;  e : k ≠ 0
  --> ⊢ k = k ∧ advice k = ∑ t ∈ range n, ↑(W t) * item ℝ (X t) ∧ ∀ t ∈ range n, W t ≠ 0 → X t < nitem
  simp only [sum_eq_zero_iff, ite_eq_right_iff, ite_eq_left_iff, one_ne_zero, imp_false, not_not, show ∀ a b, ndist a b = 0 ↔ a = b by simp only [ndist.eqn]; omega] at c d
  --> c : ∀ i ∈ range n, W i = 0 ∨ X i < nitem ∧ igroup (X i) = k
  --> d : ∀ i ∈ range nitem, igroup i = k → iweight i = ∑ t ∈ range n, if W t = 0 ∨ X t ≠ i then 0 else W t
  refine ⟨rfl, ?_, fun t h e => ((c t h).resolve_left e).1⟩
  --> ⊢ advice k = ∑ t ∈ range n, ↑(W t) * item ℝ (X t)
  rw [S.out k b, total, if_neg (by omega), zero_div, zero_add, sum_congr rfl fun x m => ite_congr rfl (fun k => by rw [d x m k]) fun _ => rfl]
  --> ⊢ (∑ x ∈ range nitem, if igroup x = k then ↑(∑ t ∈ range n, if W t = 0 ∨ X t ≠ x then 0 else W t) * item ℝ x else 0) = …
  push_cast; sums 2 t; obtain c | c := c t ‹_›; /-> t : ℕ;  x✝ : t ∈ range n;  c : W t = 0  ⊢ (∑ x ∈ range nitem, if igroup x = k then (if W t = 0 ∨ X t ≠ x then 0 else ↑(W t)) * item ℝ x else 0) = ↑(W t) * item ℝ (X t) -/ simp [c]
  --> t : ℕ;  x✝ : t ∈ range n;  c : X t < nitem ∧ igroup (X t) = k
  --> ⊢ (∑ x ∈ range nitem, if igroup x = k then (if W t = 0 ∨ X t ≠ x then 0 else ↑(W t)) * item ℝ x else 0) = ↑(W t) * item ℝ (X t)
  rw [sum_eq_single_of_mem _ (mem_range.2 c.1) fun _ _ e => by simp [e.symm]]; /-> ⊢ (if igroup (X t) = k then (if W t = 0 ∨ X t ≠ X t then 0 else ↑(W t)) * item ℝ (X t) else 0) = ↑(W t) * item ℝ (X t) -/ simp +contextual [c]

lemma cut_gram : cut b' b' (bm d d α (Xᵀ * ofRe (mask (Cls (mkcls b 0 c) <| emb ·) (cm α X)))) = (cut b b' (bm c d α X))ᵀ * cut b b' (bm c d α X) := by
  ext; simp only [cut, of_apply, transpose_apply, bm_apply, Matrix.mul_apply, map_sum]; sums 1
  --> i✝ j✝ : J;  x✝¹ : I;  x✝ : x✝¹ ∈ univ
  --> ⊢ (if inb b' (emb i✝) = 1 ∧ inb b' (emb j✝) = 1 then if cl i✝ = d then if cl j✝ = d then (co α) (X x✝¹ i✝ * ofRe … x✝¹ j✝) else 0 else 0 else 0) = (if inb b (emb x✝¹) = 1 ∧ inb b' (emb i✝) = 1 then if cl x✝¹ = c then if cl i✝ = d then (co α) (X x✝¹ i✝) else 0 else 0 else 0) * if inb b (emb x✝¹) = 1 ∧ inb b' (emb j✝) = 1 then if cl x✝¹ = c then if cl j✝ = d then (co α) (X x✝¹ j✝) else 0 else 0 else 0
  simp [mul_comm (X _ _), cls_mk]; clear * -; /-> ⊢ (if … then if cl i✝ = d then if cl j✝ = d then if cl x✝ = c ∧ inb b (emb x✝) = 1 then (co α) (X x✝ j✝) * (co α) (X x✝ i✝) else 0 else 0 else 0 else 0) = if inb b (emb x✝) = 1 ∧ inb b' (emb j✝) = 1 then if cl x✝ = c then if cl j✝ = d then if inb b (emb x✝) = 1 ∧ inb b' (emb i✝) = 1 then if cl x✝ = c then if cl i✝ = d then (co α) (X x✝ i✝) * (co α) (X x✝ j✝) else 0 else 0 else 0 else 0 else 0 else 0 -/ grind only

variable {X Y : Matrix I Ix Jet}

lemma Is.fro (h : Is e n X) (he : e ≤ 64 := by decide) : FrB X (nfro n) := fun c d α => nfro.eqn .. ▸
  Real.le_sqrt_of_sq_le (le_ibound (h.crude he) fun k => by rw [h.find h (by rw [nblock.eqn]; rfl) k, nv_sq, cut_zero])

lemma FrB.bd {X'} (h : FrB X X') : X ≺ X' := bm_iff.2 fun _ _ _ => (n4_le _).trans (h ..)

lemma Is.four {N M : ℕ → ℕ} {Z : Matrix I Ix Jet → Matrix Ix Ix Jet} (h : Is e (N 1) X) (k : ∀ {n V}, Is (e + 1) n V → Is e' (M n) (Z V))
    (H : ∀ V, Z V = Xᵀ * V := by simp [Matrix.sub_mul, Matrix.mul_assoc]) (he : e ≤ 64 ∧ e' ≤ 64 := by decide) : X ≺ nfour N M := bm_iff.2 fun c d α => by
  --> ⊢ n4 ((bm c d α) X) ≤ nfour N M ↑c ↑d ↑α
  rw [nfour, nquad.eqn]; refine le_min (bm_iff.1 (h.fro he.1).bd ..) (Real.le_sqrt_of_sq_le ?_)
  --> ⊢ n4 ((bm c d α) X) ^ 2 ≤ nfro (M (nselect (mkcls 0 0 ↑c) (↑α) (N 1))) ↑d ↑d ↑α
  grw [← (k (h.sel _ α)).fro he.2 d d α, H, ← cut_zero (bm d d α _), cut_gram, cut_zero, vc_gram, n4_sq]

lemma sum_flat {M : Type} [AddCommMonoid M] (n m) (φ : ℕ → ℕ → M) : ∑ t ∈ range (n * m), φ (t / m) (t % m) = ∑ i ∈ range n, ∑ j : Fin m, φ i j := by
  simp only [Finset.sum_range, ← Fintype.sum_prod_type']; /-> ⊢ ∑ i, φ (↑i / m) (↑i % m) = ∑ x, φ ↑x.1 ↑x.2 -/ exact finProdFinEquiv.symm.sum_comp fun p => φ p.1 p.2

lemma unsquared_lt (h : unsquared x < nitem) : x = unsquared x := by rw [unsquared.eqn] at *; /-> h : (if gsquare (groupof x) = 0 then x else nitem) < nitem  ⊢ x = if gsquare (groupof x) = 0 then x else nitem -/ split_ifs at * <;> omega

lemma Is.dot (h : Is e n X) (k : Is e' m Y) (z) (he : e ≤ 64 ∧ e' ≤ 64 := by decide) : vc X ⬝ᵥ vc Y - toJ z ≺ ndot n m z := bs_iff.2 fun α => by
  --> ⊢ |(co α) (vc X ⬝ᵥ vc Y - toJ z)| ≤ ndot n m z ↑α
  let B (a b c d : ℕ) := if mplus a b = α then vc (bm (.ofNat _ c) (.ofNat _ d) (.ofNat _ a) X) ⬝ᵥ vc (bm (.ofNat _ c) (.ofNat _ d) (.ofNat _ b) Y) else 0
  have a : co α (vc X ⬝ᵥ vc Y) = ∑ t ∈ range 11025, B (t / 3 / 3 / 35) (t / 3 / 3 % 35) (t / 3 % 3) (t % 3) := by
    rw [sum_flat 3675 3 fun t => B (t / 3 / 35) (t / 3 % 35) (t % 3), sum_flat 1225 3 fun t c => ∑ d : Fin 3, B (t / 35) (t % 35) c d, sum_flat 35 35 fun a b => ∑ c : Fin 3, ∑ d : Fin 3, B a b c d]
    --> ⊢ (co α) (vc X ⬝ᵥ vc Y) = ∑ i ∈ range 35, ∑ j, ∑ c, ∑ d, B i ↑j ↑c ↑d
    simp only [B, dotProduct, map_sum, co_plus, Finset.sum_range, Fin.ofNat_val_eq_self]; symm; sums 511; /-> x✝⁵ : I × Ix;  x✝⁴ : x✝⁵ ∈ univ;  x✝³ : Fin 35;  x✝² : x✝³ ∈ univ;  x✝¹ : Fin 35;  x✝ : x✝¹ ∈ univ  ⊢ (∑ x, ∑ x_1, if mplus ↑x✝³ ↑x✝¹ = ↑α then vc ((bm x x_1 x✝³) X) x✝⁵ * vc ((bm x x_1 x✝¹) Y) x✝⁵ else 0) = if mplus ↑x✝³ ↑x✝¹ = ↑α then (co x✝³) (vc X x✝⁵) * (co x✝¹) (vc Y x✝⁵) else 0 -/ simp [bm_apply]
  rw [ndot, dotrest.eqn, map_sub, a, co_toJ]
  --> ⊢ |∑ t ∈ range 11025, B (t / 3 / 3 / 35) (t / 3 / 3 % 35) (t / 3 % 3) (t % 3) - z ↑α| ≤ |advice (dfind n m ↑α) - z ↑α| + if dfind n m ↑α = 0 then |advice (dfind n m ↑α)| + 11025 * toolarge else ∑ t ∈ range 11025, if dotused (↑α) t = 0 ∨ dotterm n m t < nitem then 0 else nfro n (t / 3 % 3) (t % 3) (t / 3 / 3 / 35) * nfro m (t / 3 % 3) (t % 3) (t / 3 / 3 % 35)
  have b := isform_eq (dfind.eqn n m α).symm
  --> b : dfind n m ↑α ≠ 0 → dfind n m ↑α = groupof (dotterm n m (9 * ↑α)) ∧ advice (dfind n m ↑α) = ∑ t ∈ range 11025, ↑(if dotused (↑α) t ≠ 0 ∧ dotterm n m t < nitem then 1 else 0) * item ℝ (dotterm n m t) ∧ ∀ t ∈ range 11025, (if dotused (↑α) t ≠ 0 ∧ dotterm n m t < nitem then 1 else 0) ≠ 0 → dotterm n m t < nitem
  generalize dfind n m α = g at *
  --> g : ℕ;  b : g ≠ 0 → g = groupof (dotterm n m (9 * ↑α)) ∧ advice g = … ∧ …
  --> ⊢ … ≤ |advice g - z ↑α| + if g = 0 then |advice g| + 11025 * toolarge else …
  grw [abs_sub_le _ (advice g), add_comm]; gcongr; split_ifs with c
  --> c : g = 0  ⊢ |… - advice g| ≤ |advice g| + 11025 * toolarge
  · have this {e n c d α} {X : Matrix I Ix Jet} (h : Is e n X) (he) : nv (vc (bm c d α X)) ≤ √toolarge := Real.le_sqrt_of_sq_le (h.crude he)
    have t : 0 ≤ toolarge := (sq_nonneg _).trans (h.crude (c := 0) (d := 0) (α := 0) he.1)
    grw [abs_sub, abs_sum_le_sum_abs, sum_le_card_nsmul _ _ _ fun p _ => abs_ite_le <| (nv_dot ..).trans (semi_mul (this h he.1) (this k he.2))]; /-> ⊢ #(range 11025) • (√toolarge * √toolarge) + |advice g| ≤ |advice g| + 11025 * toolarge -/ simp [t, add_comm]
  --> c : ¬g = 0  ⊢ |… - advice g| ≤ …
  grw [(b c).2.1, ← sum_sub_distrib, abs_sum_le_sum_abs]; refine sum_le_sum fun t ht => ?_
  --> t : ℕ;  ht : t ∈ range 11025
  --> ⊢ |… - ↑(if dotused (↑α) t ≠ 0 ∧ dotterm n m t < nitem then 1 else 0) * item ℝ (dotterm n m t)| ≤ …
  simp only [dotterm.eqn, dotused.eqn, nblock.eqn]; rw [mem_range] at ht
  --> ht : t < 11025  ⊢ (long)
  lift t / 3 / 3 / 35 to Mon using (by omega) with a; lift t / 3 / 3 % 35 to Mon using (by omega) with b
  --> a b : Fin 35  ⊢ (long)
  lift t / 3 % 3 to Fin 3 using (by omega) with c; lift t % 3 to Fin 3 using (by omega) with d
  --> c d : Fin 3
  --> ⊢ |B ↑a ↑b ↑c ↑d - ↑(if (if mplus ↑a ↑b = ↑α then 1 else 0) ≠ 0 ∧ unsquared (ifind n m (↑a) (↑b) (2 * mkcls 0 0 ↑c + 0) (mkcls 0 1 ↑d)) < nitem then 1 else 0) * item ℝ (unsquared (ifind n m (↑a) (↑b) (2 * mkcls 0 0 ↑c + 0) (mkcls 0 1 ↑d)))| ≤ if (if mplus ↑a ↑b = ↑α then 1 else 0) = 0 ∨ unsquared (ifind n m (↑a) (↑b) (2 * mkcls 0 0 ↑c + 0) (mkcls 0 1 ↑d)) < nitem then 0 else nfro n ↑c ↑d ↑a * nfro m ↑c ↑d ↑b
  by_cases e : mplus a b = α <;> simp [B, e]; split_ifs with d
  --> h : Is e✝ n X;  he : e✝ ≤ 64 ∧ e' ≤ 64;  e : mplus ↑a ↑b = ↑α
  --> d : unsquared (ifind n m (↑a) (↑b) (2 * mkcls 0 0 ↑c) (mkcls 0 1 ↑d✝)) < nitem
  --> ⊢ |vc ((bm c d✝ a) X) ⬝ᵥ vc ((bm c d✝ b) Y) - item ℝ (unsquared (ifind n m (↑a) (↑b) (2 * mkcls 0 0 ↑c) (mkcls 0 1 ↑d✝)))| ≤ 0
  · simp [h.find k (α := a) (β := b) (b := 0) (b' := 0) (unsquared_lt d) d]
  --> h : Is e✝ n X;  he : e✝ ≤ 64 ∧ e' ≤ 64;  e : mplus ↑a ↑b = ↑α
  --> d : ¬unsquared (ifind n m (↑a) (↑b) (2 * mkcls 0 0 ↑c) (mkcls 0 1 ↑d✝)) < nitem
  --> ⊢ |vc ((bm c d✝ a) X) ⬝ᵥ vc ((bm c d✝ b) Y) - 0| ≤ nfro n ↑c ↑d✝ ↑a * nfro m ↑c ↑d✝ ↑b
  · grw [sub_zero, nv_dot, semi_mul (h.fro he.1 ..) (k.fro he.2 ..)]

def Tall (e n) (X : Matrix (Ix × Bn) (Ix × Bn) Jet) := Raw e n (of fun p j => X (j, p.2) p.1)

lemma Tall.parts {X} (h : Tall e n X) (he : e ≤ 64) : ∃ z : ℕ → ℝ, nv (vc (bm c d α X)) ^ 2 = ∑ t ∈ range 6, tallused c t * z t ∧
    ∀ t < 6, z t ≤ toolarge ∧ (tallterm n d α t < nitem → item ℝ (tallterm n d α t) = z t) := by
  refine ⟨_, ?_, fun t k => ⟨Raw.crude h he, Raw.find h h (α := α) (β := α) (d := .ofNat 3 (t / 2)) (b := 0) (r := 2 * mkcls 0 0 d + t % 2) (by simp [tallterm.eqn, nblock.eqn]; congr; /-> t : ℕ;  k : t < 6  ⊢ t / 2 % 3 = t / 2 -/ omega)⟩⟩
  --> ⊢ nv (vc ((bm c d α) X)) ^ 2 = ∑ t ∈ range 6, ↑(tallused (↑c) t) * ∑ j, ∑ p, if (cl j = Fin.ofNat 3 (t / 2) ∧ inb 0 (emb j) = 1) ∧ Rows (2 * mkcls 0 0 ↑d + t % 2) p then (co α) (of (fun p j => X (j, p.2) p.1) p j) * (co α) (of (fun p j => X (j, p.2) p.1) p j) else 0
  rw [nv_sq, dotProduct, Fintype.sum_prod_type, Fintype.sum_prod_type]; simp only [Fintype.sum_prod_type (α₁ := Ix × Bn)]; symm; sums 000 j u v
  --> j : Ix;  x✝² : j ∈ univ;  u : Bn;  x✝¹ : u ∈ univ;  v : Ix × Bn;  x✝ : v ∈ univ
  --> ⊢ (∑ x ∈ range 6, ↑(tallused (↑c) x) * if (cl j = Fin.ofNat 3 (x / 2) ∧ inb 0 (emb j) = 1) ∧ Rows (2 * mkcls 0 0 ↑d + x % 2) (v, u) then (co α) (of (fun p j => X (j, p.2) p.1) (v, u) j) * (co α) (of (fun p j => X (j, p.2) p.1) (v, u) j) else 0) = vc ((bm c d α) X) ((j, u), v) * vc ((bm c d α) X) ((j, u), v)
  have := tdeg_lt j.1
  --> this : tdeg ↑j.1 < 3
  simp [Rows, show ∀ a t : ℕ, (2 * a + t % 2) / 2 = a by omega, show Cls _ v ↔ _ from cls_mk le_rfl v, tallused.eqn, bm_apply]
  --> ⊢ (∑ x ∈ range 6, if cl j = ↑(x / 2) ∧ cl v = d ∧ min (↑u.2) 1 = x % 2 then if min (x / 2 + x % 2) 2 = ↑c then (co α) (X (j, u) v) * (co α) (X (j, u) v) else 0 else 0) = if cl (j, u) = c then if cl v = d then if cl (j, u) = c then if cl v = d then (co α) (X (j, u) v) * (co α) (X (j, u) v) else 0 else 0 else 0 else 0
  simp only [Fin.ext_iff (b := c), Fin.ext_iff (a := cl j), cl_val, show deg (j, u) = tdeg j.1 + min u.2.1 1 ∧ deg j = tdeg j.1 by simp, Fin.val_natCast]
  --> ⊢ (∑ x ∈ range 6, if min (tdeg ↑j.1) 2 = x / 2 % 3 ∧ cl v = d ∧ min (↑u.2) 1 = x % 2 then … else 0) = if min (tdeg ↑j.1 + min (↑u.2) 1) 2 = ↑c then if cl v = d then if min (tdeg ↑j.1 + min (↑u.2) 1) 2 = ↑c then … else 0 else 0 else 0
  rw [sum_eq_single_of_mem (tdeg j.1 * 2 + min u.2.1 1) (by simp; omega) fun _ k _ => if_neg (by simp at k; omega)]; /-> ⊢ (if min (tdeg ↑j.1) 2 = (tdeg ↑j.1 * 2 + min (↑u.2) 1) / 2 % 3 ∧ cl v = d ∧ min (↑u.2) 1 = (tdeg ↑j.1 * 2 + min (↑u.2) 1) % 2 then if min ((tdeg ↑j.1 * 2 + min (↑u.2) 1) / 2 + (tdeg ↑j.1 * 2 + min (↑u.2) 1) % 2) 2 = ↑c then … else 0 else 0) = … -/ split_ifs <;> first | rfl | omega

lemma Tall.le {X} (h : Tall e n X) (he : e ≤ 64) : nv (vc (bm c d α X)) ^ 2 ≤ ntall n c d α := by
  obtain ⟨z, a, b⟩ := h.parts (c := c) (d := d) (α := α) he
  --> z : ℕ → ℝ;  a : nv (vc ((bm c d α) X)) ^ 2 = ∑ t ∈ range 6, ↑(tallused (↑c) t) * z t
  --> b : ∀ t < 6, z t ≤ toolarge ∧ (tallterm n (↑d) (↑α) t < nitem → item ℝ (tallterm n (↑d) (↑α) t) = z t)
  rw [a, ntall.eqn]; gcongr with t k; rw [tallused.eqn]; split <;> simp; /-> t : ℕ;  k : t ∈ range 6;  h✝ : min (t / 2 + t % 2) 2 = ↑c  ⊢ z t ≤ ibound (tallterm n (↑d) (↑α) t) -/ exact (b t (mem_range.1 k)).elim le_ibound

def Apart (b n : ℕ) := ∀ j < n, ∀ i < j, ∀ v, inb (b + 2 * i) v = 1 → inb (b + 2 * j) v ≠ 1

lemma Apart.le (h : Apart b n) (Y : Matrix (Ix × Bn) (Ix × Bn) ℝ) : letI ex (Y : Matrix _ _ ℝ) := nv (vc Y) ^ 2 - n4 Y ^ 2; ∑ j ∈ range n, ex (cut (b + 2 * j + 1) (b + 2 * j) Y) ≤ ex Y := by
  let ex (Y : Matrix (Ix × Bn) (Ix × Bn) ℝ) := nv (vc Y) ^ 2 - n4 Y ^ 2
  have z (Y) : 0 ≤ ex Y := sub_nonneg.2 (by grw [n4_le])
  have t (Y) : ex Yᵀ = ex Y := by simp only [ex, vc_T, n4_T]
  have s (b Y) : ex (mask (inb b · = 1) Y) + ex (mask (inb b · ≠ 1) Y) ≤ ex Y := by
    unfold ex; grw [n4_rss (fun i => decide (inb b i = 1)) Y, Fintype.sum_bool, sub_add_sub_comm]; simp [nv_sq, dotProduct, ← sum_add_distrib]; gcongr; /-> x : (Ix × Bn) × Ix × Bn;  a✝ : x ∈ univ  ⊢ ((if inb b x.1 = 1 then if inb b x.1 = 1 then Y x.1 x.2 * Y x.1 x.2 else 0 else 0) + if inb b x.1 = 1 then 0 else if inb b x.1 = 1 then 0 else Y x.1 x.2 * Y x.1 x.2) ≤ Y x.1 x.2 * Y x.1 x.2 -/ split <;> simp [*]
  change ∑ j ∈ _, ex _ ≤ ex Y; clear_value ex
  --> ⊢ ∑ j ∈ range n, ex (cut (b + 2 * j + 1) (b + 2 * j) Y) ≤ ex Y
  induction n generalizing Y; /-> h : Apart b 0  ⊢ ∑ j ∈ range 0, ex (cut (b + 2 * j + 1) (b + 2 * j) Y) ≤ ex Y -/ exact z _
  --> a✝ : Apart b n✝ → ∀ (Y : Matrix (Ix × Bn) (Ix × Bn) ℝ), ∑ j ∈ range n✝, ex (cut (b + 2 * j + 1) (b + 2 * j) Y) ≤ ex Y
  --> h : Apart b (n✝ + 1)  ⊢ ∑ j ∈ range (n✝ + 1), ex (cut (b + 2 * j + 1) (b + 2 * j) Y) ≤ ex Y
  rename_i n ih
  --> ih : Apart b n → ∀ (Y : Matrix (Ix × Bn) (Ix × Bn) ℝ), ∑ j ∈ range n, ex (cut (b + 2 * j + 1) (b + 2 * j) Y) ≤ ex Y
  --> h : Apart b (n + 1)  ⊢ ∑ j ∈ range (n + 1), ex (cut (b + 2 * j + 1) (b + 2 * j) Y) ≤ ex Y
  grw [← t Y, ← s (b + 2 * n) Yᵀ, ← t (mask _ _), ← s (b + 2 * n + 1) (mask _ _)ᵀ, ← le_add_of_nonneg_right (a := ex (mask _ _)) (z _), ← t (mask _ Yᵀ),
    ← ih (Y := _ᵀ) fun j k => h j (by omega), sum_range_succ_comm]
  --> ⊢ ex (cut (b + 2 * n + 1) (b + 2 * n) Y) + ∑ x ∈ range n, ex (cut (b + 2 * x + 1) (b + 2 * x) Y) ≤ ex ((mask fun x => inb (b + 2 * n + 1) x = 1) ((mask fun x => inb (b + 2 * n) x = 1) Yᵀ)ᵀ) + ∑ j ∈ range n, ex (cut (b + 2 * j + 1) (b + 2 * j) ((mask fun x => inb (b + 2 * n) x ≠ 1) Yᵀ)ᵀ)
  refine add_le_add (le_of_eq ?_) (sum_congr rfl fun j k => ?_).le <;> congr 1 <;> ext u v; /-> u v : Ix × Bn  ⊢ cut (b + 2 * n + 1) (b + 2 * n) Y u v = … … u v -/ simp [cut, ite_and]
  --> j : ℕ;  k : j ∈ range n;  u v : Ix × Bn
  --> ⊢ cut (b + 2 * j + 1) (b + 2 * j) Y u v = cut (b + 2 * j + 1) (b + 2 * j) … u v
  simp +contextual [cut, h n (by omega) j (mem_range.1 k) v]

lemma Is.wide {X} {N M : ℕ → ℕ} {Z : _ → _} (h : Is e (N 1) X) (K : ∀ {n} {V : Matrix (Ix × Bn) (Ix × Bn) Jet}, Is (e + 1) n V → Is e' (M n) (Z V)) (H : ∀ V, Z V = Xᵀ * V)
    (t : Tall s k Xᵀ) (a : Apart b n) (he : e ≤ 20 ∧ e' ≤ 64 ∧ s ≤ 64 := by decide) : n4 (bm (I := Ix × Bn) d c α Xᵀ) ≤ nwide k n N M b d c α g := by
  have T : bm d c α Xᵀ = (bm c d α X)ᵀ := by ext; /-> i✝ j✝ : Ix × Bn  ⊢ (bm d c α) Xᵀ i✝ j✝ = ((bm c d α) X)ᵀ i✝ j✝ -/ simp [bm_apply, ← ite_and, and_comm]
  apply Real.le_sqrt_of_sq_le; split
  --> h✝ : g = 0  ⊢ n4 ((bm d c α) Xᵀ) ^ 2 ≤ ntall k ↑d ↑c ↑α
  · grw [n4_le, t.le he.2.2]
  --> h✝ : ¬g = 0
  --> ⊢ n4 ((bm d c α) Xᵀ) ^ 2 ≤ wideform k n (fun j => wideitem (widegram N M (b + 2 * j) ↑c ↑α) (b + 2 * j) ↑d ↑α) (fun j => wideneg (N 1) (b + 2 * j) ↑c ↑d ↑α) (↑d) (↑c) (↑α) g
  rw [wideform, T, n4_T]; split; /-> h✝ : isform (6 + n + n) (fun t => if t < 6 then tallterm k (↑c) (↑α) t else if t < 6 + n then wideitem (widegram N M (b + 2 * (t - 6)) ↑c ↑α) (b + 2 * (t - 6)) ↑d ↑α else wideneg (N 1) (b + 2 * (t - (6 + n))) ↑c ↑d ↑α) (fun t => if t < 6 then tallused (↑d) t else if t < 6 + n then weightof (wideitem (widegram N M (b + 2 * (t - 6)) ↑c ↑α) (b + 2 * (t - 6)) ↑d ↑α) else 1) g = 0  ⊢ n4 ((bm c d α) X) ^ 2 ≤ toolarge -/ grw [n4_le, h.crude (by omega)]
  --> h✝ : ¬isform (6 + n + n) (fun t => if t < 6 then tallterm k (↑c) (↑α) t else if t < 6 + n then wideitem (widegram N M (b + 2 * (t - 6)) ↑c ↑α) (b + 2 * (t - 6)) ↑d ↑α else wideneg (N 1) (b + 2 * (t - (6 + n))) ↑c ↑d ↑α) (fun t => if t < 6 then tallused (↑d) t else if t < 6 + n then weightof (wideitem (widegram N M (b + 2 * (t - 6)) ↑c ↑α) (b + 2 * (t - 6)) ↑d ↑α) else 1) g = 0
  --> ⊢ n4 ((bm c d α) X) ^ 2 ≤ advice g + ∑ j ∈ range n, 1 / 4 / ↑(weightof (wideitem (widegram N M (b + 2 * j) ↑c ↑α) (b + 2 * j) ↑d ↑α))
  obtain ⟨z, u, v⟩ := t.parts (c := d) (d := c) (α := α) he.2.2
  --> z : ℕ → ℝ;  u : nv (vc ((bm d c α) Xᵀ)) ^ 2 = ∑ t ∈ range 6, ↑(tallused (↑d) t) * z t
  --> v : ∀ t < 6, z t ≤ toolarge ∧ (tallterm k (↑c) (↑α) t < nitem → item ℝ (tallterm k (↑c) (↑α) t) = z t)
  obtain ⟨E, A, B⟩ := isform_eq rfl ‹_›
  --> E : isform (6 + n + n) (fun t => if t < 6 then tallterm k (↑c) (↑α) t else if t < 6 + n then wideitem (widegram N M (b + 2 * (t - 6)) ↑c ↑α) (b + 2 * (t - 6)) ↑d ↑α else wideneg (N 1) (b + 2 * (t - (6 + n))) ↑c ↑d ↑α) (fun t => if t < 6 then tallused (↑d) t else if t < 6 + n then weightof (wideitem (widegram N M (b + 2 * (t - 6)) ↑c ↑α) (b + 2 * (t - 6)) ↑d ↑α) else 1) g = g
  --> B : ∀ t ∈ range (6 + n + n), (if t < 6 then tallused (↑d) t else if t < 6 + n then weightof (wideitem (widegram N M (b + 2 * (t - 6)) ↑c ↑α) (b + 2 * (t - 6)) ↑d ↑α) else 1) ≠ 0 → (if t < 6 then tallterm k (↑c) (↑α) t else if t < 6 + n then wideitem (widegram N M (b + 2 * (t - 6)) ↑c ↑α) (b + 2 * (t - 6)) ↑d ↑α else wideneg (N 1) (b + 2 * (t - (6 + n))) ↑c ↑d ↑α) < nitem
  rw [E] at A; rw [T, vc_T] at u
  --> u : nv (vc ((bm c d α) X)) ^ 2 = ∑ t ∈ range 6, ↑(tallused (↑d) t) * z t
  --> A : advice g = ∑ t ∈ range (6 + n + n), ↑(if t < 6 then tallused (↑d) t else if t < 6 + n then weightof (wideitem (widegram N M (b + 2 * (t - 6)) ↑c ↑α) (b + 2 * (t - 6)) ↑d ↑α) else 1) * item ℝ (if t < 6 then tallterm k (↑c) (↑α) t else if t < 6 + n then wideitem (widegram N M (b + 2 * (t - 6)) ↑c ↑α) (b + 2 * (t - 6)) ↑d ↑α else wideneg (N 1) (b + 2 * (t - (6 + n))) ↑c ↑d ↑α)
  grw [A, le_sub_comm.1 (a.le _), u, sum_sub_distrib, sub_sub_eq_add_sub, sum_range_add _ _ n, sum_range_add _ _ n, add_right_comm, add_assoc (∑ _ ∈ _, _), ← sum_add_distrib,
    sub_eq_add_neg, ← sum_neg_distrib]
  gcongr ∑ _ ∈ _, ?_ + ∑ _ ∈ _, ?_ + ∑ _ ∈ _, ?_ with j m j m j m <;> rw [mem_range] at m
  --> j : ℕ;  m : j < 6
  --> ⊢ ↑(tallused (↑d) j) * z j ≤ ↑(if j < 6 then tallused (↑d) j else if j < 6 + n then weightof (wideitem (widegram N M (b + 2 * (j - 6)) ↑c ↑α) (b + 2 * (j - 6)) ↑d ↑α) else 1) * item ℝ (if j < 6 then tallterm k (↑c) (↑α) j else if j < 6 + n then wideitem (widegram N M (b + 2 * (j - 6)) ↑c ↑α) (b + 2 * (j - 6)) ↑d ↑α else wideneg (N 1) (b + 2 * (j - (6 + n))) ↑c ↑d ↑α)
  · replace B := B j (by simp; omega); simp only [m, ↓reduceIte] at B ⊢
    --> B : tallused (↑d) j ≠ 0 → tallterm k (↑c) (↑α) j < nitem
    --> ⊢ ↑(tallused (↑d) j) * z j ≤ ↑(tallused (↑d) j) * item ℝ (tallterm k (↑c) (↑α) j)
    by_cases e : tallused d j = 0; simp [e]; /-> h : Is e✝ (N 1) X;  K : ∀ {n : ℕ} {V : Matrix (Ix × Bn) (Ix × Bn) Jet}, Is (e✝ + 1) n V → Is e' (M n) (Z V);  he : e✝ ≤ 20 ∧ e' ≤ 64 ∧ s ≤ 64;  e : ¬tallused (↑d) j = 0 -/ rw [(v _ m).2 (B e)]
  --> j : ℕ;  m : j < n  ⊢ (long)
  · have w (x) : (0 : ℝ) < weightof x := weightof.eqn x ▸ iweight_pos _
    replace B := B (6 + j) (by simp; omega); simp [m, (Nat.cast_pos.1 (w _)).ne'] at B ⊢
    --> B : wideitem (widegram N M (b + 2 * j) ↑c ↑α) (b + 2 * j) ↑d ↑α < nitem
    --> ⊢ n4 (cut (b + 2 * j + 1) (b + 2 * j) ((bm c d α) X)) ^ 2 ≤ … * item ℝ (wideitem (widegram N M (b + 2 * j) ↑c ↑α) (b + 2 * j) ↑d ↑α) + 4⁻¹ / ↑(weightof (wideitem (widegram N M (b + 2 * j) ↑c ↑α) (b + 2 * j) ↑d ↑α))
    have : Is _ (widegram N M (b + 2 * j) c α) _ := K (h.sel _ α)
    --> this : Is e' (widegram N M (b + 2 * j) ↑c ↑α) (Z (ofRe ((mask fun x => Cls (mkcls (b + 2 * j + 1) 0 ↑c) (emb x)) ((cm α) X))))
    rw [this.find this (wideitem.eqn ..).symm B, H, cut_gram, ← nv_sq, vc_gram, ← n4_sq]
    --> ⊢ … ≤ … * (n4 (cut (b + 2 * j + 1) (b + 2 * j) ((bm c d α) X)) ^ 2) ^ 2 + …
    have this (x w : ℝ) (h : 0 < w) : x ≤ w * x ^ 2 + 4⁻¹ / w := by field_simp; /-> ⊢ x * w * 4 ≤ x ^ 2 * w ^ 2 * 4 + 1 -/ linarith only [sq_nonneg (2 * x * w - 1)]
    exact this _ _ (w _)
  --> j : ℕ;  m : j < n  ⊢ (long)
  · replace B := B (6 + n + j) (by simpa); simp [show ¬6 + n + j < 6 by omega] at B ⊢
    --> B : wideneg (N 1) (b + 2 * j) ↑c ↑d ↑α < nitem
    --> ⊢ -nv (vc (cut (b + 2 * j + 1) (b + 2 * j) ((bm c d α) X))) ^ 2 ≤ item ℝ (wideneg (N 1) (b + 2 * j) ↑c ↑d ↑α)
    rw [h.find ((h.sub h).sub h) (wideneg.eqn ..).symm B, nv_sq, ← dotProduct_neg]; refine (congr_arg _ ?_).le; ext; /-> x✝ : (Ix × Bn) × Ix × Bn  ⊢ (-vc …) x✝ = vc (cut (b + 2 * j + 1) (b + 2 * j) ((bm c d α) (X - X - X))) x✝ -/ simp [cut, neg_ite]

lemma tr4_eq (k m a b) : tr4 ℝ s k m a b = ∑ i : Ix, ∑ l, ∑ n, ∑ j, (-1) ^ (s * tpar i.1) * (Tm ℝ a i j * Tm ℝ b j n * Tm ℝ m n l * Tm ℝ k l i) := by
  simp only [tr4, Matrix.mul_apply]; /-> ⊢ ∑ i, (-1) ^ (s * tpar ↑i.1) * ∑ j, (∑ j_1, (∑ j, Tm ℝ a i j * Tm ℝ b j j_1) * Tm ℝ m j_1 j) * Tm ℝ k j i = … -/ outer
lemma sg_nat : (-1) ^ n = sg n := by induction n <;> simp [pow_succ, sg_add, *]

lemma ring_le (h : s < 2) : ∑ m, ∑ k, ∑ b, ∑ a, (tr4 ℝ s k m a b / 2 ^ 192) ^ 2 ≤ advice s := by
  have A (k m a b) : tr4 ℝ s m k b a ^ 2 = tr4 ℝ s k m a b ^ 2 := by
    rw [show tr4 ℝ s m k b a = sg (s * (par a + par b)) * tr4 ℝ s k m a b from ?_, mul_pow, sg_sq, one_mul]
    --> ⊢ tr4 ℝ s m k b a = sg (↑s * (par a + par b)) * tr4 ℝ s k m a b
    simp only [tr4_eq]; sums 3211 i l n j
    --> i : Ix;  x✝³ : i ∈ univ;  l : Ix;  x✝² : l ∈ univ;  n : Ix;  x✝¹ : n ∈ univ;  j : Ix;  x✝ : j ∈ univ
    --> ⊢ (-1) ^ (s * tpar ↑n.1) * (Tm ℝ b n j * Tm ℝ a j i * Tm ℝ k i l * Tm ℝ m l n) = sg (↑s * (par a + par b)) * ((-1) ^ (s * tpar ↑i.1) * (Tm ℝ a i j * Tm ℝ b j n * Tm ℝ m n l * Tm ℝ k l i))
    have this {a i j} (h : Tm ℝ a i j ≠ 0) := (ten_raw G.real.1 (by simp) (Int.cast_ne_zero.1 h)).1
    --> this : ∀ {a : Pr} {i j : Ix}, Tm ℝ a i j ≠ 0 → par i + par (a, 0) + par j = 0
    rw [Tm_symm n j, Tm_symm j i, Tm_symm i l, Tm_symm l n]
    --> ⊢ (-1) ^ (s * tpar ↑n.1) * (Tm ℝ b j n * Tm ℝ a i j * Tm ℝ k l i * Tm ℝ m n l) = …
    by_cases e : Tm ℝ a i j = 0; simp [e]; by_cases f : Tm ℝ b j n = 0; /-> e : ¬Tm ℝ a i j = 0;  f : Tm ℝ b j n = 0 -/ simp [f]
    --> e : ¬Tm ℝ a i j = 0;  f : ¬Tm ℝ b j n = 0
    replace e := this e; replace f := this f
    --> e : par i + par (a, 0) + par j = 0;  f : par j + par (b, 0) + par n = 0
    rw [sg_nat, sg_nat, ← mul_assoc (sg _) (sg _), ← sg_add]; congr 1; congr 1; simp [par_lab] at e f ⊢; clear * - e f; grobner; /-> ⊢ Tm ℝ b j n * Tm ℝ a i j * Tm ℝ k l i * Tm ℝ m n l = Tm ℝ a i j * Tm ℝ b j n * Tm ℝ m n l * Tm ℝ k l i -/ ring
  have B (k m a b) : tr4 ℝ s (mir k) (mir m) (mir a) (mir b) = tr4 ℝ s k m a b := by
    have this (a i j) : Tm ℝ (mir a) (mir i) (mir j) = sn i * sn j * Tm ℝ a i j := by
      simp only [Tm, of_apply, ← Int.cast_mul, ← S.mirror (g := 0) G.real.1 (by simp), mmir_zero.2]; congr! 3; ext; /-> ⊢ ↑0 = ↑(mir (a, 0)).2 -/ simp [lmir.eqn]
    simp only [tr4_eq]; iterate 4 rw [sum_mir]; refine Fintype.sum_congr _ _ fun _ => ?_
    --> x✝³ x✝² x✝¹ x✝ : Ix
    --> ⊢ (-1) ^ (s * tpar ↑(mir x✝³).1) * (Tm ℝ (mir a) (mir x✝³) (mir x✝) * Tm ℝ (mir b) (mir x✝) (mir x✝¹) * Tm ℝ (mir m) (mir x✝¹) (mir x✝²) * Tm ℝ (mir k) (mir x✝²) (mir x✝³)) = (-1) ^ (s * tpar ↑x✝³.1) * (Tm ℝ a x✝³ x✝ * Tm ℝ b x✝ x✝¹ * Tm ℝ m x✝¹ x✝² * Tm ℝ k x✝² x✝³)
    simp only [this, mir_pair, mir_T]; ring_nf; simp only [sq, sn_sq]; /-> ⊢ 1 * 1 * Tm ℝ a x✝³ x✝ * 1 * Tm ℝ b x✝ x✝¹ * 1 * Tm ℝ m x✝¹ x✝² * Tm ℝ k x✝² x✝³ * (-1) ^ (s * tpar ↑x✝³.1) = … * Tm ℝ k x✝² x✝³ * (-1) ^ (s * tpar ↑x✝³.1) -/ ring
  have C (w : ℕ → ℕ → ℕ) : letI Φ (w : ℕ → ℕ → ℕ) := ∑ m, ∑ k, ∑ b, ∑ a, w (pm b) (pm a) * tr4 ℝ s k m a b ^ 2
      Φ (fun a b => w b a) = Φ w ∧ Φ (fun a b => w (pmir a) (pmir b)) = Φ w := by
    dsimp only; constructor; /-> ⊢ ∑ m, ∑ k, ∑ b, ∑ a, ↑(w (pm a) (pm b)) * tr4 ℝ s k m a b ^ 2 = … -/ · sums 2121; /-> x✝⁷ : Pr;  x✝⁶ : x✝⁷ ∈ univ;  x✝⁵ : Pr;  x✝⁴ : x✝⁵ ∈ univ;  x✝³ : Pr;  x✝² : x✝³ ∈ univ;  x✝¹ : Pr;  x✝ : x✝¹ ∈ univ  ⊢ ↑(w (pm x✝³) (pm x✝¹)) * tr4 ℝ s x✝⁷ x✝⁵ x✝³ x✝¹ ^ 2 = ↑(w (pm x✝³) (pm x✝¹)) * tr4 ℝ s x✝⁵ x✝⁷ x✝¹ x✝³ ^ 2 -/ rw [A]
    --> ⊢ ∑ m, ∑ k, ∑ b, ∑ a, ↑(w (pmir (pm b)) (pmir (pm a))) * tr4 ℝ s k m a b ^ 2 = …
    symm; iterate 4 rw [sum_mir]; refine Fintype.sum_congr _ _ fun _ => ?_
    --> x✝³ x✝² x✝¹ x✝ : Pr
    --> ⊢ ↑(w (pm (mir x✝¹)) (pm (mir x✝))) * tr4 ℝ s (mir x✝²) (mir x✝³) (mir x✝) (mir x✝¹) ^ 2 = ↑(w (pmir (pm x✝¹)) (pmir (pm x✝))) * tr4 ℝ s x✝² x✝³ x✝ x✝¹ ^ 2
    rw [B]; /-> ⊢ ↑(w (pm (mir x✝¹)) (pm (mir x✝))) * tr4 ℝ s x✝² x✝³ x✝ x✝¹ ^ 2 = … -/ simp
  have : ∑ m, ∑ k, ∑ b, ∑ a, _ * tr4 ℝ s k m a b ^ 2 ≤ _ := sum_le_sum fun _ _ => sum_le_sum fun _ _ => sum_le_sum fun b _ => sum_le_sum fun a _ =>
    mul_le_mul_of_nonneg_right (Nat.cast_le.2 (G.ring.2 _ (pm_lt b) _ (pm_lt a)).2) (sq_nonneg _)
  --> this : ∑ m, ∑ k, ∑ b, ∑ a, ↑17179869184 * tr4 ℝ s k m a b ^ 2 ≤ ∑ i, ∑ i_1, ∑ i_2, ∑ i_3, ↑(rweight (pm i_2) (pm i_3) + rweight (pm i_3) (pm i_2) + (rweight (pmir (pm i_2)) (pmir (pm i_3)) + rweight (pmir (pm i_3)) (pmir (pm i_2)))) * tr4 ℝ s i_1 i i_3 i_2 ^ 2
  grw [← group_le (h.trans G.sizes.2.2.1) (by interval_cases s <;> simp [G.sizes]) ∅ (by simp), if_pos h, sum_empty, ringsum, pow_add _ 200 216]
  --> ⊢ … ≤ (∑ m, ∑ k, ∑ b, ∑ a, ↑(rweight (pm b) (pm a)) * tr4 ℝ s k m a b ^ 2) / (2 ^ 200 * 2 ^ 216) + 0
  push_cast [add_mul, sum_add_distrib, ← Finset.mul_sum, div_pow, ← sum_div] at this ⊢
  --> ⊢ (∑ i, ∑ i_1, ∑ i_2, ∑ i_3, tr4 ℝ s i_1 i i_3 i_2 ^ 2) / (2 ^ 192) ^ 2 ≤ …
  linarith only [this, C rweight, C fun a b => rweight b a]

-- Left out here: 14 repetitive declarations (eqn, jfro, jnear, …, jsharp).
variable {I : Type} [Fintype I] [DecidableEq I] [Leg I] [N.Jet] {E : Matrix I I Jet} {U v p x : I → Jet} {E' : F3} {v' ρ' w x' y' : F2} {s' B η : F1}
  {o r ε : ℝ} {n K : ℕ}

lemma bd_one : (1 : Jet) ≺ jone := bs_iff.2 fun α => by by_cases h : α = 0 <;> simp [co_one, jone, h]

lemma Bd.inv {e : Jet} (h : e ≺ s') (h1 : s' 0 < 1) (k : le1 (jone + jm s' B) B) : ∃ z, (1 + e) * z = 1 ∧ z ≺ B := by
  rw [bs_iff] at h
  --> h : ∀ (α : Mon), |(co α) e| ≤ s' ↑α
  obtain ⟨z, hz⟩ := (jet_unit (x := 1 + e) (by have := neg_lt_of_abs_lt ((h 0).trans_lt h1); simp [co_one]; linarith)).exists_right_inv
  --> z : Jet;  hz : (1 + e) * z = 1
  refine ⟨z, hz, bs_iff.2 fun α => ?_⟩
  --> α : Mon  ⊢ |(co α) z| ≤ B ↑α
  induction α using Fin.strong_induction_on with | h α ih
  --> α : Fin 35;  ih : ∀ k < α, |(co k) z| ≤ B ↑k
  have := congr(|co α $(show z = 1 - e * z by linear_combination hz)|).le
  --> this : |(co α) z| ≤ |(co α) (1 - e * z)|
  replace k := k α α.2
  --> k : (jone + jm s' B) ↑α ≤ B ↑α
  rw [Pi.add_apply, jm_eq, ← add_sum_erase _ _ zero_dv] at k
  --> k : jone ↑α + (s' ↑(0, α).1 * B ↑(0, α).2 + ∑ x ∈ (dv α).erase (0, α), s' ↑x.1 * B ↑x.2) ≤ B ↑α
  grw [map_sub, abs_sub, bs_iff.1 bd_one, co_mul, abs_sum_le_sum_abs, ← add_sum_erase _ _ zero_dv, abs_mul, h,
    sum_le_sum (g := fun p : Mon × Mon => s' p.1 * B p.2) fun p m =>
      by exact norm_mul_le_of_le (α := ℝ) (h _) (ih _ ((dv_cases (mem_of_mem_erase m)).resolve_left (ne_of_mem_erase m)))] at this
  --> this : |(co α) z| ≤ jone ↑α + (s' ↑(0, α).1 * |(co (0, α).2) z| + ∑ i ∈ (dv α).erase (0, α), s' ↑i.1 * B ↑i.2)
  dsimp only [Fin.val_zero] at k this; /-> this : |(co α) z| ≤ jone ↑α + (s' 0 * |(co α) z| + ∑ i ∈ (dv α).erase (0, α), s' ↑i.1 * B ↑i.2);  k : jone ↑α + (s' 0 * B ↑α + ∑ x ∈ (dv α).erase (0, α), s' ↑x.1 * B ↑x.2) ≤ B ↑α -/ nlinarith only [k, this, h1]

lemma Bd.steps {Y : ℕ → Jet} {a b : ℕ} (h : ∀ j, a ≤ j → j < b → Y (j + 1) - Y j ≺ s') (k : a ≤ b) : Y b - Y a ≺ ((b - a : ℕ) : ℝ) • s' := by
  simpa only [sum_Ico_sub Y k, sum_const, Nat.card_Ico, Nat.cast_smul_eq_nsmul] using Bd.sum fun j m => (mem_Ico.1 m).elim (h j)

lemma Bd.nonneg {T F : Type} [AddCommGroup T] [Module ℝ T] [AddCommGroup F] [Module ℝ F] [Min F] [Shape T F] {X : T} {b : F} (h : X ≺ b) : (0 : T) ≺ b :=
  fun k α => le_trans (by simp) (h k α)

lemma Bd.steps' {Y : ℕ → Jet} {a b : ℕ} (h : ∀ j, a ≤ j → j < b → Y (j + 1) - Y j ≺ s') (z : (0 : Jet) ≺ s') (K : ℕ) (k : a ≤ b ∧ b ≤ a + K := by omega) :
    Y b - Y a ≺ (K : ℝ) • s' :=
  (Bd.steps h k.1).mono fun α m => mul_le_mul_of_nonneg_right (by norm_cast; omega) (le_trans (by simp) (bs_iff.1 z ⟨α, m⟩))

lemma Bd.near (h : x ≺ x') {y : I → Jet} (e : nv (fun i => co 0 (y i)) ≤ ε) (k : ∀ α i, ¬(cl i = 0 ∧ α = 0) → co α (y i) = co α (x i)) : y ≺ jnear ε x' :=
  bv_iff.2 fun c α => by
    --> ⊢ nv ((bv c α) y) ≤ jnear ε x' ↑c ↑α
    simp only [jnear, Fin.val_eq_zero_iff]; split_ifs with z
    --> z : c = 0 ∧ α = 0  ⊢ nv ((bv c α) y) ≤ ε
    · exact (nv_sub Function.injective_id fun i => by rw [bv_apply, z.2]; split_ifs <;> simp).trans e
    --> z : ¬(c = 0 ∧ α = 0)  ⊢ nv ((bv c α) y) ≤ x' ↑c ↑α
    · exact (bv_iff.1 h c α).trans_eq' (congr_arg nv (by ext; simp only [bv_apply]; /-> x✝ : I  ⊢ (if cl x✝ = c then (co α) (x x✝) else 0) = if cl x✝ = c then (co α) (y x✝) else 0 -/ grind only))

def perp (U x : I → Jet) := x - (U ⬝ᵥ x) • U

structure Defl (E : Matrix I I Jet) (U : I → Jet) (r : ℝ) (E' : F3) : Prop where
  dot : ∀ {x : I → Jet} {x'}, x ≺ x' → U ⬝ᵥ x ≺ x' 0
  smul : ∀ {s : Jet} {s'}, s ≺ s' → s • U ≺ jvac s'
  null (s : Jet) : perp U (s • U) = 0
  proj : ∀ {x : I → Jet} {x'}, x ≺ x' → perp U x ≺ x'
  step : ∀ {x x' y'}, perp U x ≺ y' → x ≺ x' → perp U (E *ᵥ x) ≺ jstep r E' y' x'

lemma nv_zero {I : Type} [Fintype I] {x : I → ℝ} (h : nv x = 0) : x = 0 := dotProduct_self_eq_zero.1 (by simp [← nv_sq, h])

lemma n4_zero {I J : Type} [Fintype I] [Fintype J] {X : Matrix I J ℝ} (h : n4 X ≤ 0) (i j) : X i j = 0 :=
  congrFun (dotProduct_self_eq_zero.1 (congrFun (nv_zero (x := vc (X * Xᵀ)) (by simp [← n4_sq, h.antisymm (by simp)])) (i, i))) j

lemma Gap.defl (G : Gap (cm 0 E) (fun i => co 0 (v i)) o r ε) (hs : Eᵀ = E) (hE : E ≺ E') (hv : v ≺ v') (z : ∀ c < 2, ∀ e < 3, E' (c + 1) e 0 ≤ 0) :
    ∃ U, Defl E U r E' ∧ v - U ≺ jnear ε v' := by
  obtain ⟨u, l, o1, rfl, e, l1, eig, D⟩ := G
  --> u : I → ℝ;  l : ℝ;  o1 : u ⬝ᵥ u = 1 ∨ u ⬝ᵥ u = 0;  e : nv ((fun i => (co 0) (v i)) - u) ≤ ε
  --> l1 : |l - 1| ≤ 1e-2;  eig : (cm 0) E *ᵥ u = l • u;  D : Op ((cm 0) E - l • vecMulVec u u) r
  replace z (i j) (h : cl i ≠ 0) : co 0 (E i j) = 0 := by
    obtain ⟨c, e⟩ := Fin.exists_succ_eq.2 h
    --> c : Fin 2;  e : c.succ = cl i
    simpa [bm_apply, e] using n4_zero ((bm_iff.1 hE c.succ (cl j) 0).trans (z c c.2 _ (cl j).2)) i j
  have u0 (i) (h : cl i ≠ 0) : u i = 0 := by simpa [mulVec, dotProduct, z i _ h, show l ≠ 0 by rintro rfl; norm_num at l1] using congrFun eig i
  have s (i j) : E j i = E i j := congr($hs i j)
  obtain ⟨U, hU⟩ : ∃ U : I → Jet, ∀ i, U i = algebraMap ℝ _ (u i) := ⟨_, fun _ => rfl⟩
  --> U : I → Jet;  hU : ∀ (i : I), U i = (algebraMap ℝ Jet) (u i)
  have a (c α x) : u ⬝ᵥ bv c α x = if c = 0 then co α (U ⬝ᵥ x) else 0 := by
    simp only [dotProduct, map_sum, ite_sum_zero, hU, co_alg_mul, bv_apply]; /-> ⊢ (∑ x_1, u x_1 * if cl x_1 = c then (co α) (x x_1) else 0) = ∑ x_1, if c = 0 then u x_1 * (co α) (x x_1) else 0 -/ exact sum_congr rfl fun i _ => by clear * - u0; /-> i : I  ⊢ (u i * if cl i = c then (co α) (x i) else 0) = if c = 0 then u i * (co α) (x i) else 0 -/ grind only
  have b (c α) (s : Jet) : bv c α (s • U) = (if c = 0 then co α s else 0) • u := by
    ext; simp only [bv_apply, Pi.smul_apply, smul_eq_mul, mul_comm s, hU, co_alg_mul]; clear * - u0; /-> x✝ : I  ⊢ (if cl x✝ = c then u x✝ * (co α) s else 0) = (if c = 0 then (co α) s else 0) * u x✝ -/ grind only
  have uu : (u ⬝ᵥ u) • u = u := by obtain e | e := o1; simp [e]; /-> e : u ⬝ᵥ u = 0 -/ simp [dotProduct_self_eq_zero.1 e]
  replace o1 : u ⬝ᵥ u ≤ 1 := o1.elim Eq.le (·.trans_le zero_le_one)
  have u1 : nv u ≤ 1 := le_of_sq_le_sq (by simpa [nv_sq]) zero_le_one
  have P {x : I → Jet} {x'} (h : x ≺ x') : perp U x ≺ x' := bv_iff.2 fun c α => by
    --> x : I → Jet;  x' : F2;  h : x ≺ x';  c : Fin 3;  α : Mon  ⊢ nv ((bv c α) (perp U x)) ≤ x' ↑c ↑α
    refine (le_of_sq_le_sq ?_ (by simp)).trans (bv_iff.1 h c α)
    --> ⊢ nv ((bv c α) (perp U x)) ^ 2 ≤ nv ((bv c α) x) ^ 2
    simp only [perp, map_sub, b, ← a, nv_sq]; simp [dotProduct_comm _ u]; /-> ⊢ (bv c α) x ⬝ᵥ (bv c α) x ≤ (bv c α) x ⬝ᵥ (bv c α) x + u ⬝ᵥ (bv c α) x * (u ⬝ᵥ (bv c α) x - u ⬝ᵥ (bv c α) x * u ⬝ᵥ u) + u ⬝ᵥ (bv c α) x * u ⬝ᵥ (bv c α) x -/ nlinarith only [o1, sq_nonneg (u ⬝ᵥ bv c α x)]
  have e3 : (U ⬝ᵥ U) • U = U := funext fun i => by simpa [dotProduct, hU] using congr(algebraMap ℝ Jet ($uu i))
  refine ⟨U, ⟨fun h => bs_iff.2 fun α => ?_, fun h => bv_iff.2 fun c α => ?_, by simp [perp, mul_smul, e3], P, @fun x _ y' h k => ?_⟩,
    hv.near (e.trans_eq' (by simp [hU]; rfl)) (by simp [hU]; clear * - u0; /-> ⊢ ∀ (α : Mon) (i : I), (cl i = 0 → ¬α = 0) → α = 0 → u i = 0 -/ grind only)⟩
  --> h : x✝ ≺ x'✝;  α : Mon  ⊢ |(co α) (U ⬝ᵥ x✝)| ≤ x'✝ 0 ↑α
  · grw [← (a 0 α _).trans (if_pos rfl), nv_dot, u1, one_mul]; /-> ⊢ nv ((bv 0 α) x✝) ≤ x'✝ 0 ↑α -/ exact h (0 : Fin 3) α
  --> s✝ : Jet;  s'✝ : F1;  h : s✝ ≺ s'✝;  c : Fin 3;  α : Mon  ⊢ nv ((bv c α) (s✝ • U)) ≤ jvac s'✝ ↑c ↑α
  · grw [b, map_smul_eq_mul, u1]; /-> ⊢ ‖if c = 0 then (co α) s✝ else 0‖ * 1 ≤ jvac s'✝ ↑c ↑α -/ by_cases e : c = 0 <;> simp [jvac, e, bs_iff.1 h]
  --> x : I → Jet;  y' : F2;  h : perp U x ≺ y';  k : x ≺ x✝  ⊢ perp U (E *ᵥ x) ≺ jstep r E' y' x✝
  refine (Bd.add (X := ofRe (cm 0 E - l • vecMulVec u u) *ᵥ perp U x) (bv_iff.2 fun c α => ?_) (P (hE.jets.op.mv k))).eq ?_
  --> c : Fin 3;  α : Mon
  --> ⊢ nv ((bv c α) (ofRe ((cm 0) E - l • vecMulVec u u) *ᵥ perp U x)) ≤ jvac (r • y' 0) ↑c ↑α
  · trans nv (if c = 0 then (cm 0 E - l • vecMulVec u u) *ᵥ bv 0 α (perp U x) else 0)
    --> ⊢ … ≤ nv (if c = 0 then ((cm 0) E - l • vecMulVec u u) *ᵥ (bv 0 α) (perp U x) else 0)
    · refine (congr_arg nv (funext fun i => ?_)).le
      --> i : I  ⊢ (bv c α) … i = … i
      simp only [bv_apply, ite_apply, Pi.zero_apply, mulVec, dotProduct, map_sum, ofRe_apply, co_alg_mul, ite_sum_zero]
      --> ⊢ (∑ x_1, if cl i = c then ((cm 0) E - l • vecMulVec u u) i x_1 * (co α) (perp U x x_1) else 0) = ∑ x_1, if c = 0 then ((cm 0) E - l • vecMulVec u u) i x_1 * if cl x_1 = 0 then (co α) (perp U x x_1) else 0 else 0
      exact sum_congr rfl fun j _ => by simp [vecMulVec_apply]; have := s i j; clear * - this z u0; /-> j : I;  this : E j i = E i j  ⊢ (if cl i = c then ((co 0) (E i j) - l * (u i * u j)) * (co α) (perp U x j) else 0) = if c = 0 then if cl j = 0 then ((co 0) (E i j) - l * (u i * u j)) * (co α) (perp U x j) else 0 else 0 -/ grind only
    --> ⊢ nv (if c = 0 then ((cm 0) E - l • vecMulVec u u) *ᵥ (bv 0 α) (perp U x) else 0) ≤ jvac (r • y' 0) ↑c ↑α
    · by_cases e : c = 0 <;> simp [jvac, e]; /-> e : c = 0  ⊢ nv (((cm 0) E - l • vecMulVec u u) *ᵥ (bv 0 α) (perp U x)) ≤ r * y' 0 ↑α -/ exact (D.2 _).trans (mul_le_mul_of_nonneg_left (h (0 : Fin 3) α) D.1)
  --> ⊢ perp U (E *ᵥ x) = ofRe ((cm 0) E - l • vecMulVec u u) *ᵥ perp U x + perp U ((E - ofRe ((cm 0) E)) *ᵥ x)
  have e1 : ofRe (cm 0 E) *ᵥ U = algebraMap ℝ Jet l • U := funext fun i => by simpa [mulVec, dotProduct, hU] using congr(algebraMap ℝ Jet ($eig i))
  have e2 := sym_dot (E := ofRe (cm 0 E)) (by ext; simp [s]) U x
  --> e2 : ofRe ((cm 0) E) *ᵥ U ⬝ᵥ x = U ⬝ᵥ ofRe ((cm 0) E) *ᵥ x
  rw [show ofRe (cm 0 E - _) = ofRe (cm 0 E) - algebraMap ℝ Jet l • vecMulVec U U by ext; /-> i✝ j✝ : I  ⊢ ofRe ((cm 0) E - l • vecMulVec u u) i✝ j✝ = (ofRe ((cm 0) E) - (algebraMap ℝ Jet) l • vecMulVec U U) i✝ j✝ -/ simp [vecMulVec_apply, hU, -algebraMap_smul]]
  --> ⊢ perp U (E *ᵥ x) = (ofRe ((cm 0) E) - (algebraMap ℝ Jet) l • vecMulVec U U) *ᵥ perp U x + perp U ((E - ofRe ((cm 0) E)) *ᵥ x)
  simp only [perp, sub_mulVec, mulVec_sub, smul_mulVec, mulVec_smul, vecMulVec_mulVec, op_smul_eq_smul, e3, dotProduct_sub, ← e2, e1, smul_dotProduct, smul_eq_mul]
  --> ⊢ E *ᵥ x - (U ⬝ᵥ E *ᵥ x) • U = ofRe ((cm 0) E) *ᵥ x - (algebraMap ℝ Jet) l • (U ⬝ᵥ x) • U - (U ⬝ᵥ x) • ((algebraMap ℝ Jet) l • U - (algebraMap ℝ Jet) l • U) + (E *ᵥ x - ofRe ((cm 0) E) *ᵥ x - (U ⬝ᵥ E *ᵥ x - (algebraMap ℝ Jet) l * U ⬝ᵥ x) • U)
  module

namespace Defl
variable (D : Defl E U r E') {wB : F2} (w1 : w 0 0 < 1) (hB : le1 (jone + jm (w 0) B) B) (hw : le2 (jsv B w) wB)
include D w1 hB hw

lemma slave (hp : p - U ≺ w) (hy : perp U x ≺ y') (hs : ∀ z : Jet, z ≺ B → z * (p ⬝ᵥ x) ≺ s') :
    U ⬝ᵥ x ≺ s' + jdot wB y' ∧ x ≺ y' + jvac (s' + jdot wB y') := by
  obtain ⟨z, e, hz⟩ := (D.dot hp).inv w1 hB
  --> z : Jet;  e : (1 + U ⬝ᵥ (p - U)) * z = 1;  hz : z ≺ B
  refine (fun h => ⟨h, (hy.add (D.smul h)).eq (sub_add_cancel ..).symm⟩) (((hs z hz).sub (((hz.smul hp).mono hw).dot hy)).eq (Y := U ⬝ᵥ x) ?_)
  --> ⊢ U ⬝ᵥ x = z * p ⬝ᵥ x - z • (p - U) ⬝ᵥ perp U x
  simp [perp, dotProduct_comm p U] at e ⊢; /-> e : (1 + (U ⬝ᵥ p - U ⬝ᵥ U)) * z = 1  ⊢ U ⬝ᵥ x = z * p ⬝ᵥ x - (z * (p ⬝ᵥ x - U ⬝ᵥ x) - U ⬝ᵥ x * (z * (U ⬝ᵥ p - U ⬝ᵥ U))) -/ linear_combination -(U ⬝ᵥ x) * e

lemma run (hs : Eᵀ = E) {X Y : F3} (hp : ∀ k ≤ K, E ^ k *ᵥ v - U ≺ w) (h0 : perp U x ≺ Y 0) (e : E ^ K *ᵥ v ⬝ᵥ x = 0)
    (H : ∀ m ≤ K, le2 (jstep r E' (Y m) (X m)) (Y (m + 1)) ∧ le2 (Y m + jvac (jdot wB (Y m))) (X m)) :
    perp U (E ^ K *ᵥ x) ≺ Y K ∧ U ⬝ᵥ E ^ K *ᵥ x ≺ jdot wB (Y K) ∧ E ^ K *ᵥ x ≺ X K := by
  have this (j) (hj : j ≤ K) (h : perp U (E ^ j *ᵥ x) ≺ Y j) := D.slave w1 hB hw (hp (K - j) (by omega)) h (s' := 0) (by
    --> j : ℕ;  hj : j ≤ K;  h : perp U (E ^ j *ᵥ x) ≺ Y j
    --> ⊢ ∀ (z : Jet), z ≺ B → z * E ^ (K - j) *ᵥ v ⬝ᵥ E ^ j *ᵥ x ≺ 0
    rw [← sym_dot (sym_pow hs j)]; /-> ⊢ ∀ (z : Jet), z ≺ B → z * E ^ j *ᵥ E ^ (K - j) *ᵥ v ⬝ᵥ x ≺ 0 -/ simp [← pow_add, hj, e, Bd.zero])
  --> this : ∀ j ≤ K, perp U (E ^ j *ᵥ x) ≺ Y j → U ⬝ᵥ E ^ j *ᵥ x ≺ 0 + jdot wB (Y j) ∧ E ^ j *ᵥ x ≺ Y j + jvac (0 + jdot wB (Y j))
  simp only [zero_add] at this
  --> this : ∀ j ≤ K, perp U (E ^ j *ᵥ x) ≺ Y j → U ⬝ᵥ E ^ j *ᵥ x ≺ jdot wB (Y j) ∧ E ^ j *ᵥ x ≺ Y j + jvac (jdot wB (Y j))
  replace this (j hj h) := And.intro h ((this j hj h).imp_right (·.mono (H j hj).2))
  --> this : ∀ j ≤ K, perp U (E ^ j *ᵥ x) ≺ Y j → perp U (E ^ j *ᵥ x) ≺ Y j ∧ U ⬝ᵥ E ^ j *ᵥ x ≺ jdot wB (Y j) ∧ E ^ j *ᵥ x ≺ X j
  suffices k : ∀ j ≤ K, perp U (E ^ j *ᵥ x) ≺ Y j from this K le_rfl (k K le_rfl)
  intro j hj
  --> j : ℕ;  hj : j ≤ K
  induction j with
  --> hj : 0 ≤ K  ⊢ perp U (E ^ 0 *ᵥ x) ≺ Y 0
  | zero => simpa
  --> ih : j ≤ K → perp U (E ^ j *ᵥ x) ≺ Y j;  hj : j + 1 ≤ K  ⊢ perp U (E ^ (j + 1) *ᵥ x) ≺ Y (j + 1)
  | succ j ih => rw [pow_succ', ← mulVec_mulVec]; /-> ⊢ perp U (E *ᵥ E ^ j *ᵥ x) ≺ Y (j + 1) -/ exact (D.step (ih (by omega)) (this j (by omega) (ih (by omega))).2.2).mono (H j (by omega)).1

end Defl

lemma opB_unit (h : ∀ d : Fin 3, ∀ x : I → Jet, x ≺ junit d → E *ᵥ x ≺ E' d) : OpB E (jtp E') := fun c d α => by
  --> ⊢ Op ((bm c d α) E) (jtp E' ↑c ↑d ↑α)
  have this (x : I → ℝ) (k : nv x ≤ 1) : nv (bm c d α E *ᵥ x) ≤ E' d c α := by
    refine (bv_iff.1 (h d (fun i => algebraMap ℝ _ (if cl i = d then x i else 0)) (bv_iff.2 fun c α => ?_)) c α).trans_eq' (congr_arg nv ?_)
    --> ⊢ nv ((bv c α) fun i => (algebraMap ℝ Jet) (if cl i = d then x i else 0)) ≤ junit ↑d ↑c ↑α
    · simp only [junit, Fin.val_inj, Fin.val_eq_zero_iff]; split_ifs with e
      --> e : c = d ∧ α = 0  ⊢ nv ((bv c α) fun i => (algebraMap ℝ Jet) (if cl i = d then x i else 0)) ≤ 1
      · exact (nv_sub Function.injective_id fun i => by simp only [bv_apply, co_alg]; split_ifs <;> simp).trans k
      --> e : ¬(c = d ∧ α = 0)  ⊢ nv ((bv c α) fun i => (algebraMap ℝ Jet) (if cl i = d then x i else 0)) ≤ 0
      · exact (congr_arg nv (by ext; simp [bv_apply]; grind only)).trans_le (map_zero _).le
    --> ⊢ (bv c α) (E *ᵥ fun i => (algebraMap ℝ Jet) (if cl i = d then x i else 0)) = (bm c d α) E *ᵥ x
    · ext; simp only [bv_apply, mulVec, dotProduct, mul_comm (E _ _), map_sum, co_alg_mul]; /-> x✝ : I  ⊢ (if cl x✝ = c then ∑ x_1, (if cl x_1 = d then x x_1 else 0) * (co α) (E x✝ x_1) else 0) = ∑ x_1, (bm c d α) E x✝ x_1 * x x_1 -/ simp [bm_apply, mul_comm]
  refine ⟨le_trans (by simp) (this 0 (by simp)), fun x => ?_⟩
  --> x : I → ℝ  ⊢ nv ((bm c d α) E *ᵥ x) ≤ jtp E' ↑c ↑d ↑α * nv x
  obtain z | z := (apply_nonneg (nv (I := I)) x).eq_or_lt'; /-> z : nv x = 0 -/ · simp [nv_zero z]
  --> z : 0 < nv x
  simpa [mulVec_smul, map_smul_eq_mul, abs_of_pos z, z.ne', inv_mul_le_iff₀' z, jtp] using this ((nv x)⁻¹ • x)

variable (E v o n η s') in
structure Flowed (out : F2) (tr : F1) : Prop where
  out : ∀ m < 2 * n + 5, (∀ k ≤ m, mom E v k - o • 1 ≺ η) → mom E v (m + 1) - mom E v m ≺ s' → d2 (mom E v) m ≺ out m
  tr : (∀ k ≤ 2 * n + 4, mom E v k - o • 1 ≺ η) → (E ^ (n + 4)).trace - (o • 1 + mom E v (2 * n + 4) - mom E v n) ≺ tr

theorem flow (F : Numerics.Flow n E' v' ρ' r ε η s') (G : Gap (cm 0 E) (fun i => co 0 (v i)) o r ε) (hs : Eᵀ = E) (hE : E ≺ E') (hv : v ≺ v')
    (hρ : E *ᵥ v - v ≺ ρ') (ho : o = 1 ∨ o = 0 ∧ v = 0) : Flowed E v s' η o n F.out F.tr := by
  obtain ⟨U, D, hU⟩ := G.defl hs hE hv F.vac
  --> U : I → Jet;  D : Defl E U r E';  hU : v - U ≺ jnear ε v'
  have d0 : (0 : I → Jet) ≺ F.dy ∧ (0 : I → Jet) ≺ F.d := ⟨Bd.zero.mono F.pos.1, Bd.zero.mono F.pos.2⟩
  have W {x} (h : x - v ≺ F.d) : x - U ≺ F.w := ((hU.add h).mono F.w_le).eq (by abel)
  have d {m} (Y : ∀ k ≤ m, mom E v k - o • 1 ≺ η) (k) (hk : k ≤ m) : perp U (E ^ k *ᵥ v - v) ≺ F.dy ∧ E ^ k *ᵥ v - v ≺ F.d := by
    induction k with
    --> hk : 0 ≤ m  ⊢ perp U (E ^ 0 *ᵥ v - v) ≺ F.dy ∧ E ^ 0 *ᵥ v - v ≺ F.d
    | zero => simp [perp, d0]
    | succ k ih =>
      --> ih : k ≤ m → perp U (E ^ k *ᵥ v - v) ≺ F.dy ∧ E ^ k *ᵥ v - v ≺ F.d;  hk : k + 1 ≤ m
      --> ⊢ perp U (E ^ (k + 1) *ᵥ v - v) ≺ F.dy ∧ E ^ (k + 1) *ᵥ v - v ≺ F.d
      obtain ⟨a, b⟩ := ih (by omega)
      --> a : perp U (E ^ k *ᵥ v - v) ≺ F.dy;  b : E ^ k *ᵥ v - v ≺ F.d
      refine (fun h => ⟨h, (D.slave F.small.1 F.B_le F.wB_le (p := v) (W (by simp [d0])) h fun z hz => hz.mul
        (((Y _ hk).sub (Y 0 (by omega))).eq (by simp [mom]))).2.mono F.d_le⟩) ((((D.step a b).add (D.proj hρ)).mono F.dy_le).eq ?_)
      --> ⊢ perp U (E ^ (k + 1) *ᵥ v - v) = perp U (E *ᵥ (E ^ k *ᵥ v - v)) + perp U (E *ᵥ v - v)
      simp [perp, mulVec_sub, pow_succ']; /-> ⊢ (E * E ^ k) *ᵥ v - v - (U ⬝ᵥ (E * E ^ k) *ᵥ v - U ⬝ᵥ v) • U = (E * E ^ k) *ᵥ v - E *ᵥ v - (U ⬝ᵥ (E * E ^ k) *ᵥ v - U ⬝ᵥ E *ᵥ v) • U + (E *ᵥ v - v - (U ⬝ᵥ E *ᵥ v - U ⬝ᵥ v) • U) -/ module
  have R {m x x' t t' z} {X Y : F3} (H) (hz : (1 + (mom E v m - o • 1)) * z = 1 ∧ z ≺ F.C) (hx : x ≺ x') (ht : E ^ m *ᵥ v ⬝ᵥ x ≺ t)
      (e : le1 (jm F.C t) t') (e0 : le2 (x' + jsv t' F.w) (Y 0)) := D.run (K := m) (X := X) (x := x - (z * E ^ m *ᵥ v ⬝ᵥ x) • v) F.small.1 F.B_le F.wB_le hs
    (fun k h => W (d H k h).2) (((D.proj (hx.sub (((hz.2.mul ht).mono e).smul (W (x := v) (by simp [d0]))))).mono e0).eq (by
      --> m : ℕ;  x : I → Jet;  x' : F2;  t : F1;  t' : ℕ → ℝ;  z : Jet;  X Y : F3
      --> H : ∀ k ≤ m, mom E v k - o • 1 ≺ η;  hz : (1 + (mom E v m - o • 1)) * z = 1 ∧ z ≺ F.C;  hx : x ≺ x'
      --> ht : E ^ m *ᵥ v ⬝ᵥ x ≺ t;  e : le1 (jm F.C t) t';  e0 : le2 (x' + jsv t' F.w) (Y 0)
      --> ⊢ perp U (x - (z * E ^ m *ᵥ v ⬝ᵥ x) • v) = perp U (x - (z * E ^ m *ᵥ v ⬝ᵥ x) • (v - U))
      linear_combination (norm := (simp [perp]; module)) -D.null (z * E ^ m *ᵥ v ⬝ᵥ x))) (by
      --> m : ℕ;  x : I → Jet;  x' : F2;  t : F1;  t' : ℕ → ℝ;  z : Jet;  X Y : F3
      --> H : ∀ k ≤ m, mom E v k - o • 1 ≺ η;  hz : (1 + (mom E v m - o • 1)) * z = 1 ∧ z ≺ F.C;  hx : x ≺ x'
      --> ht : E ^ m *ᵥ v ⬝ᵥ x ≺ t;  e : le1 (jm F.C t) t';  e0 : le2 (x' + jsv t' F.w) (Y 0)
      --> ⊢ E ^ m *ᵥ v ⬝ᵥ (x - (z * E ^ m *ᵥ v ⬝ᵥ x) • v) = 0
      obtain rfl | ⟨-, rfl⟩ := ho; swap; simp
      --> G : Gap ((cm 0) E) (fun i => (co 0) (v i)) 1 r ε
      --> d : ∀ {m : ℕ}, (∀ k ≤ m, mom E v k - 1 • 1 ≺ η) → ∀ k ≤ m, perp U (E ^ k *ᵥ v - v) ≺ F.dy ∧ E ^ k *ᵥ v - v ≺ F.d
      --> H : ∀ k ≤ m, mom E v k - 1 • 1 ≺ η;  hz : (1 + (mom E v m - 1 • 1)) * z = 1 ∧ z ≺ F.C
      simp [mom, dotProduct_comm _ v] at hz ⊢; /-> hz : v ⬝ᵥ E ^ m *ᵥ v * z = 1 ∧ z ≺ F.C  ⊢ E ^ m *ᵥ v ⬝ᵥ x - z * E ^ m *ᵥ v ⬝ᵥ x * v ⬝ᵥ E ^ m *ᵥ v = 0 -/ linear_combination -(E ^ m *ᵥ v ⬝ᵥ x) * hz.1)
  refine ⟨fun m hm Y S => ?_, fun Y => ?_⟩
  --> m : ℕ;  hm : m < 2 * n + 5;  Y : ∀ k ≤ m, mom E v k - o • 1 ≺ η;  S : mom E v (m + 1) - mom E v m ≺ s'
  --> ⊢ d2 (mom E v) m ≺ F.out m
  · obtain ⟨z, hz⟩ := (Y m le_rfl).inv F.small.2 F.C_le
    --> z : Jet;  hz : (1 + (mom E v m - o • 1)) * z = 1 ∧ z ≺ F.C
    have : E ^ m *ᵥ v ⬝ᵥ (E *ᵥ v - v) ≺ _ := S.eq (by simp [mom, sym_dot (sym_pow hs m), pow_succ, mulVec_sub])
    --> this : E ^ m *ᵥ v ⬝ᵥ (E *ᵥ v - v) ≺ s'
    obtain ⟨a, b, -⟩ := R Y hz hρ this F.Cs_le F.y_0 fun k _ => ⟨F.y_le k (by omega), F.x_le k (by omega)⟩
    --> a : perp U (E ^ m *ᵥ (E *ᵥ v - v - (z * E ^ m *ᵥ v ⬝ᵥ (E *ᵥ v - v)) • v)) ≺ F.y m
    --> b : U ⬝ᵥ E ^ m *ᵥ (E *ᵥ v - v - (z * E ^ m *ᵥ v ⬝ᵥ (E *ᵥ v - v)) • v) ≺ jdot F.wB (F.y m)
    have c := (D.slave F.small.1 F.B_le F.wB_le (W (d Y m le_rfl).2) (D.proj hρ) fun _ h => h.mul this).1.mono F.Bs_le
    --> c : U ⬝ᵥ (E *ᵥ v - v) ≺ F.Bs
    refine ((((hρ.dot a).add (c.mul b)).add
      (((hz.2.mul this).mono F.Cs_le).mul this)).mono (F.out_le m hm)).eq ?_
    --> ⊢ d2 (mom E v) m = (E *ᵥ v - v) ⬝ᵥ perp U (E ^ m *ᵥ (E *ᵥ v - v - (z * E ^ m *ᵥ v ⬝ᵥ (E *ᵥ v - v)) • v)) + U ⬝ᵥ (E *ᵥ v - v) * U ⬝ᵥ E ^ m *ᵥ (E *ᵥ v - v - (z * E ^ m *ᵥ v ⬝ᵥ (E *ᵥ v - v)) • v) + z * E ^ m *ᵥ v ⬝ᵥ (E *ᵥ v - v) * E ^ m *ᵥ v ⬝ᵥ (E *ᵥ v - v)
    rw [d2_mom hs]; generalize E *ᵥ v - v = x
    --> x : I → Jet
    --> ⊢ mom E x m = x ⬝ᵥ perp U (E ^ m *ᵥ (x - (z * E ^ m *ᵥ v ⬝ᵥ x) • v)) + U ⬝ᵥ x * U ⬝ᵥ E ^ m *ᵥ (x - (z * E ^ m *ᵥ v ⬝ᵥ x) • v) + z * E ^ m *ᵥ v ⬝ᵥ x * E ^ m *ᵥ v ⬝ᵥ x
    simp [perp, mom, mulVec_sub, mulVec_smul, dotProduct_comm _ x]; /-> ⊢ x ⬝ᵥ E ^ m *ᵥ x = x ⬝ᵥ E ^ m *ᵥ x - z * x ⬝ᵥ E ^ m *ᵥ v * x ⬝ᵥ E ^ m *ᵥ v - (U ⬝ᵥ E ^ m *ᵥ x - z * x ⬝ᵥ E ^ m *ᵥ v * U ⬝ᵥ E ^ m *ᵥ v) * x ⬝ᵥ U + x ⬝ᵥ U * (U ⬝ᵥ E ^ m *ᵥ x - z * x ⬝ᵥ E ^ m *ᵥ v * U ⬝ᵥ E ^ m *ᵥ v) + z * x ⬝ᵥ E ^ m *ᵥ v * x ⬝ᵥ E ^ m *ᵥ v -/ ring
  --> Y : ∀ k ≤ 2 * n + 4, mom E v k - o • 1 ≺ η
  --> ⊢ (E ^ (n + 4)).trace - (o • 1 + mom E v (2 * n + 4) - mom E v n) ≺ F.tr
  have y := Y n (by omega)
  --> y : mom E v n - o • 1 ≺ η
  obtain ⟨z, hz⟩ := y.inv F.small.2 F.C_le
  --> z : Jet;  hz : (1 + (mom E v n - o • 1)) * z = 1 ∧ z ≺ F.C
  have K : OpB (E ^ n - z • vecMulVec (E ^ n *ᵥ v) (E ^ n *ᵥ v)) (jtp (F.tx n)) := opB_unit fun c x hx =>
    (R (X := (F.tx · c)) (Y := (F.ty · c)) (fun k _ => Y k (by omega)) hz hx (((D.dot hx).add ((W (d Y n (by omega)).2).dot hx)).eq (by simp))
      (le2_ix F.Ct_le c) (le3_ix F.ty_0 c) fun k _ => ⟨le3_ix (F.ty_le k (by omega)) c, le3_ix (F.tx_le k (by omega)) c⟩).2.2.eq (by
      --> c : Fin 3;  x : I → Jet;  hx : x ≺ junit ↑c
      --> ⊢ (E ^ n - z • vecMulVec (E ^ n *ᵥ v) (E ^ n *ᵥ v)) *ᵥ x = E ^ n *ᵥ (x - (z * E ^ n *ᵥ v ⬝ᵥ x) • v)
      simp [mulVec_sub, sub_mulVec, mulVec_smul, smul_mulVec, vecMulVec_mulVec, mul_smul])
  refine (((((((K.mul hE).mono F.KE_le).mm hE).mono F.KEE_le).dot ((hE.mm hE).mono F.EE_le)).sub
    (((Y _ le_rfl).sub y).mul (y.mul hz.2))).mono F.tr_le).eq ?_
  --> ⊢ … = vc ((E ^ n - z • vecMulVec (E ^ n *ᵥ v) (E ^ n *ᵥ v)) * E * E) ⬝ᵥ vc (E * E) - (mom E v (2 * n + 4) - o • 1 - (mom E v n - o • 1)) * ((mom E v n - o • 1) * z)
  rw [vc_dot, mul_assoc _ E E, ← sq, sym_pow hs, mul_assoc, ← pow_add, trace_mul_comm]
  --> ⊢ … = (E ^ (2 + 2) * …).trace - …
  simp only [mul_sub (E ^ _), mul_smul_comm, mul_vecMulVec, trace_sub, trace_smul, trace_vecMulVec, mulVec_mulVec, ← pow_add, mom_add hs]
  --> ⊢ … = (E ^ (2 + 2 + n)).trace - z • mom E v (2 + 2 + n + n) - …
  obtain rfl | ⟨rfl, rfl⟩ := ho
  --> G : Gap ((cm 0) E) (fun i => (co 0) (v i)) 1 r ε
  --> d : ∀ {m : ℕ}, (∀ k ≤ m, mom E v k - 1 • 1 ≺ η) → ∀ k ≤ m, perp U (E ^ k *ᵥ v - v) ≺ F.dy ∧ E ^ k *ᵥ v - v ≺ F.d
  --> Y : ∀ k ≤ 2 * n + 4, mom E v k - 1 • 1 ≺ η;  y : mom E v n - 1 • 1 ≺ η
  --> hz : (1 + (mom E v n - 1 • 1)) * z = 1 ∧ z ≺ F.C
  --> ⊢ (E ^ (n + 4)).trace - (1 • 1 + mom E v (2 * n + 4) - mom E v n) = … - (mom E v (2 * n + 4) - 1 • 1 - (mom E v n - 1 • 1)) * ((mom E v n - 1 • 1) * z)
  · simp only [one_smul, smul_eq_mul] at hz ⊢; /-> hz : (1 + (mom E v n - 1)) * z = 1 ∧ z ≺ F.C  ⊢ (E ^ (n + 4)).trace - (1 + mom E v (2 * n + 4) - mom E v n) = (E ^ (2 + 2 + n)).trace - z * mom E v (2 + 2 + n + n) - (mom E v (2 * n + 4) - 1 - (mom E v n - 1)) * ((mom E v n - 1) * z) -/ linear_combination (norm := ring_nf) (1 + mom E v (2 * n + 4) - mom E v n) * hz.1
  --> hv : 0 ≺ v';  hρ : E *ᵥ 0 - 0 ≺ ρ';  hU : 0 - U ≺ jnear ε v'
  --> W : ∀ {x : I → Jet}, x - 0 ≺ F.d → x - U ≺ F.w
  --> K : OpB (E ^ n - z • vecMulVec (E ^ n *ᵥ 0) (E ^ n *ᵥ 0)) (jtp (F.tx n))
  --> G : Gap ((cm 0) E) (fun i => (co 0) (0 i)) 0 r ε
  --> d : ∀ {m : ℕ}, (∀ k ≤ m, mom E 0 k - 0 • 1 ≺ η) → ∀ k ≤ m, perp U (E ^ k *ᵥ 0 - 0) ≺ F.dy ∧ E ^ k *ᵥ 0 - 0 ≺ F.d
  --> Y : ∀ k ≤ 2 * n + 4, mom E 0 k - 0 • 1 ≺ η;  y : mom E 0 n - 0 • 1 ≺ η
  --> hz : (1 + (mom E 0 n - 0 • 1)) * z = 1 ∧ z ≺ F.C
  --> ⊢ (E ^ (n + 4)).trace - (0 • 1 + mom E 0 (2 * n + 4) - mom E 0 n) = (E ^ (2 + 2 + n)).trace - z • mom E 0 (2 + 2 + n + n) - (mom E 0 (2 * n + 4) - 0 • 1 - (mom E 0 n - 0 • 1)) * ((mom E 0 n - 0 • 1) * z)
  · simp [mom, add_comm]

end Neel.Peps

end
end

section -- Peps.Spike

/-! If a compression accounts for most of the trace of `E⁴`, then `E` has no further large eigenvalue. -/
noncomputable section
open Matrix Finset
namespace Neel.Peps
variable {I K : Type} [Fintype I] [DecidableEq I] [Fintype K] [DecidableEq K] {A B D X : Matrix I I ℝ} {E : Matrix K K ℝ} {V : Matrix K I ℝ}
  {a b c r t ε : ℝ} {o N : ℕ}

lemma op_gram (h : ∀ x, x ⬝ᵥ D *ᵥ x ≤ a * x ⬝ᵥ x) (k : n4 (D - Vᵀ * V) ≤ b) : Op V √(a + b) := ⟨by simp, fun x => by
  --> ⊢ nv (V *ᵥ x) ≤ √(a + b) * nv x
  have := neg_le_of_abs_le (nv_dot x ((D - Vᵀ * V) *ᵥ x))
  --> this : -(nv x * nv ((D - Vᵀ * V) *ᵥ x)) ≤ x ⬝ᵥ (D - Vᵀ * V) *ᵥ x
  grw [(op_n4 _).2, k, sub_mulVec, dotProduct_sub, h, ← mulVec_mulVec, dotProduct_mulVec, vecMul_transpose, ← nv_sq, ← nv_sq] at this
  --> this : -(nv x * (b * nv x)) ≤ a * nv x ^ 2 - nv (V *ᵥ x) ^ 2
  rw [← Real.sqrt_sq (apply_nonneg nv x), ← Real.sqrt_mul' _ (sq_nonneg _)]; /-> ⊢ nv (V *ᵥ x) ≤ √((a + b) * nv x ^ 2) -/ exact Real.le_sqrt_of_sq_le (by linarith only [this])⟩

def eigs (s : Spec A ⊤) (i : ℕ) := if h : i < s.n then max (s.E ⟨i, h⟩) 0 else 0

lemma eigs_nonneg (s : Spec A ⊤) (i) : 0 ≤ eigs s i := by rw [eigs]; /-> ⊢ 0 ≤ if h : i < s.n then max (s.E ⟨i, h⟩) 0 else 0 -/ split <;> simp

lemma eigs_sum (s : Spec A ⊤) (M) (h : s.n ≤ N ∧ M ≠ 0 := by omega) : ∑ i ∈ range N, eigs s i ^ M = ∑ i, max (s.E i) 0 ^ M := by
  rw [← sum_subset (range_mono h.1) (by simp +contextual [eigs, h, -not_lt]), Finset.sum_range]; /-> ⊢ ∑ i, eigs s ↑i ^ M = ∑ i, max (s.E i) 0 ^ M -/ simp [eigs]

lemma eigs_le (s : Spec A ⊤) (M) (h : s.n ≤ N ∧ M ≠ 0 := by omega) (e : Even M := by decide) : ∑ i ∈ range N, eigs s i ^ M ≤ (A ^ M).trace := by
  rw [eigs_sum s M, spec_trace s]; /-> ⊢ ∑ i, max (s.E i) 0 ^ M ≤ ∑ i, s.E i ^ M -/ exact sum_le_sum fun i _ => by rw [← e.pow_abs (s.E i)]; gcongr; /-> i : Fin s.n;  x✝ : i ∈ univ  ⊢ max (s.E i) 0 ≤ |s.E i| -/ simp [le_abs_self]

lemma interlace (s : Spec A ⊤) (t : Spec E ⊤) (hV : Op V 1) (w) (a0 : 0 ≤ a) (b0 : 0 ≤ b)
    (H : ∀ x, o = 0 ∨ w ⬝ᵥ x = 0 → x ⬝ᵥ A *ᵥ x ≤ a * V *ᵥ x ⬝ᵥ E *ᵥ V *ᵥ x + b * nv x ^ 2) (i) : eigs s (o + i) ≤ a * eigs t i + b := by
  have := eigs_nonneg t i
  --> this : 0 ≤ eigs t i
  rw [eigs]; split; swap; /-> h✝ : ¬o + i < s.n  ⊢ 0 ≤ a * eigs t i + b -/ positivity
  --> h✝ : o + i < s.n  ⊢ max (s.E ⟨o + i, h✝⟩) 0 ≤ a * eigs t i + b
  refine max_le (s.count (r := o + i) (fun l => if h : l < i ∧ l < t.n then t.v ⟨l, h.2⟩ ᵥ* V else w) (fun x _ h => ?_) _ le_rfl) (by positivity)
  --> x : I → ℝ;  x✝ : x ∈ ⊤
  --> h : ∀ l < o + i, (if h : l < i ∧ l < t.n then t.v ⟨l, ⋯⟩ ᵥ* V else w) ⬝ᵥ x = 0
  --> ⊢ x ⬝ᵥ A *ᵥ x ≤ (a * eigs t i + b) * x ⬝ᵥ x
  grw [H x (or_iff_not_imp_left.2 fun _ => by simpa using h i (by omega)), t.quad_le (e := eigs t i) trivial fun k e => ?_, ← nv_sq, ← nv_sq, hV.2]; /-> ⊢ a * (eigs t i * (1 * nv x) ^ 2) + b * nv x ^ 2 ≤ (a * eigs t i + b) * nv x ^ 2 -/ linarith
  --> k : Fin t.n;  e : eigs t i < t.E k  ⊢ t.v k ⬝ᵥ V *ᵥ x = 0
  have : k < i := not_le.1 fun c => e.not_ge (by rw [eigs, dif_pos (c.trans_lt k.2)]; /-> c : i ≤ ↑k  ⊢ t.E k ≤ max (t.E ⟨i, ⋯⟩) 0 -/ exact le_max_of_le_left (t.anti c))
  simpa [this, dotProduct_mulVec] using h k (by omega)

lemma spike_sum {x y d : ℕ → ℝ} {A : Finset ℕ} (h : ∀ i, 0 ≤ d i ∧ x i ^ 2 ≤ y i ^ 2 + d i) (c0 : 0 ≤ c) (hc : ∑ i ∈ A, y i ^ 8 ≤ c ^ 4) (hb : ∑ i ∈ A, d i ≤ b) :
    ∑ i ∈ A, x i ^ 8 ≤ (c + b) ^ 4 ∧ 0 ≤ c + b := by
  have b0 := hb.trans' (sum_nonneg fun i _ => (h i).1)
  --> b0 : 0 ≤ b
  refine ⟨(sum_le_sum (g := fun i => y i ^ 8 + d i * (4 * c ^ 3 + 6 * c ^ 2 * b + 4 * c * b ^ 2 + b ^ 3)) fun i m => ?_).trans ?_, by positivity⟩
  --> i : ℕ;  m : i ∈ A  ⊢ x i ^ 8 ≤ y i ^ 8 + d i * (4 * c ^ 3 + 6 * c ^ 2 * b + 4 * c * b ^ 2 + b ^ 3)
  · have u : y i ^ 2 ≤ c := le_of_pow_le_pow_left₀ four_ne_zero c0 (by grw [← hc, ← single_le_sum (fun _ _ => by positivity) m, ← pow_mul])
    have := (h i).1
    --> this : 0 ≤ d i
    grw [← u, ← (single_le_sum (fun i _ => (h i).1) m).trans hb, pow_mul (x i) 2 4, (h i).2]; /-> ⊢ (y i ^ 2 + d i) ^ 4 ≤ y i ^ 8 + d i * (4 * (y i ^ 2) ^ 3 + 6 * (y i ^ 2) ^ 2 * d i + 4 * y i ^ 2 * d i ^ 2 + d i ^ 3) -/ linarith only
  --> ⊢ ∑ i ∈ A, (y i ^ 8 + d i * (4 * c ^ 3 + 6 * c ^ 2 * b + 4 * c * b ^ 2 + b ^ 3)) ≤ (c + b) ^ 4
  grw [sum_add_distrib, ← Finset.sum_mul, hc, hb]; /-> ⊢ c ^ 4 + b * (4 * c ^ 3 + 6 * c ^ 2 * b + 4 * c * b ^ 2 + b ^ 3) ≤ (c + b) ^ 4 -/ linarith only

def Spiky (E : Matrix K K ℝ) (o : ℕ) (t r : ℝ) : Prop := (E ^ 4).trace ≤ t → ∀ p, Op E p → (E ^ 16).trace ≤ o * p ^ 16 + r ^ 16

lemma quad_gram (x) : x ⬝ᵥ (X * Xᵀ) *ᵥ x = nv (Xᵀ *ᵥ x) ^ 2 := by rw [nv_sq, ← mulVec_mulVec, dotProduct_mulVec, mulVec_transpose]

lemma eigs_gram (s : Spec (X * Xᵀ) ⊤) (i) : s.E i = nv (Xᵀ *ᵥ s.v i) ^ 2 := by simp [← quad_gram, s.eig, s.orth]

lemma eigs_eq (s : Spec (X * Xᵀ) ⊤) (M) (h : s.n ≤ N ∧ M ≠ 0 := by omega) : ((X * Xᵀ) ^ M).trace = ∑ i ∈ range N, eigs s i ^ M := by
  simp [eigs_sum s M h, spec_trace s, eigs_gram]

theorem spiky_of {w} (hs : Eᵀ = E) (hV : Op V 1) (h : Op (X - Vᵀ * E * V) ε) (hA : A = X * Xᵀ) (hB : B = A - (o * a) • vecMulVec w w)
    (hr : √√(B ^ 8).trace + (t - (1 - 2 * ε) * (A ^ 2).trace + 2 * ε * (A ^ 1).trace) ≤ r ^ 4) : Spiky E o t r := fun ht p hp => by
  --> ⊢ (E ^ 16).trace ≤ ↑o * p ^ 16 + r ^ 16
  subst hA
  --> hB : B = X * Xᵀ - (↑o * a) • vecMulVec w w
  --> hr : √√(B ^ 8).trace + (t - (1 - 2 * ε) * ((X * Xᵀ) ^ 2).trace + 2 * ε * ((X * Xᵀ) ^ 1).trace) ≤ r ^ 4
  have x := Spec.top (isSymm_mul_transpose_self E); have y := Spec.top (isSymm_mul_transpose_self X)
  --> x : Spec (E * Eᵀ) ⊤;  y : Spec (X * Xᵀ) ⊤
  have z : Spec B ⊤ := .top (by simp [Matrix.IsSymm, hB])
  have ε0 := h.1
  --> ε0 : 0 ≤ ε
  have u := interlace (o := 0) (a := 1 + ε) (b := ε + ε ^ 2) y x hV 0 (by positivity) (by positivity) fun v _ => by
    --> v : I → ℝ;  x✝ : 0 = 0 ∨ 0 ⬝ᵥ v = 0
    --> ⊢ v ⬝ᵥ (X * Xᵀ) *ᵥ v ≤ (1 + ε) * V *ᵥ v ⬝ᵥ (E * Eᵀ) *ᵥ V *ᵥ v + (ε + ε ^ 2) * nv v ^ 2
    grw [quad_gram, quad_gram, show Xᵀ *ᵥ v = Vᵀ *ᵥ Eᵀ *ᵥ V *ᵥ v + (X - Vᵀ * E * V)ᵀ *ᵥ v by simp [sub_mulVec], map_add_le_add, h.T.2, hV.T.2]
    --> ⊢ (1 * nv (Eᵀ *ᵥ V *ᵥ v) + ε * nv v) ^ 2 ≤ (1 + ε) * nv (Eᵀ *ᵥ V *ᵥ v) ^ 2 + (ε + ε ^ 2) * nv v ^ 2
    linarith only [mul_nonneg ε0 (sq_nonneg (nv (Eᵀ *ᵥ V *ᵥ v) - nv v))]
  --> u : ∀ (i : ℕ), eigs y (0 + i) ≤ (1 + ε) * eigs x i + (ε + ε ^ 2)
  have v := interlace (o := o) (V := 1) y z (by simp [Op]) w zero_le_one le_rfl fun v e => by
    --> v : I → ℝ;  e : o = 0 ∨ w ⬝ᵥ v = 0  ⊢ v ⬝ᵥ (X * Xᵀ) *ᵥ v ≤ 1 * 1 *ᵥ v ⬝ᵥ B *ᵥ 1 *ᵥ v + 0 * nv v ^ 2
    obtain e | e := e <;> simp [hB, sub_mulVec, smul_mulVec, vecMulVec_mulVec, e]
  --> v : ∀ (i : ℕ), eigs y (o + i) ≤ 1 * eigs z i + 0
  simp only [zero_add, one_mul, add_zero] at u v
  --> u : ∀ (i : ℕ), eigs y i ≤ (1 + ε) * eigs x i + (ε + ε ^ 2);  v : ∀ (i : ℕ), eigs y (o + i) ≤ eigs z i
  let d (i) := eigs x i ^ 2 - (1 - 2 * ε) * eigs y i ^ 2 + 2 * ε * eigs y i ^ 1
  replace u (i) : 0 ≤ d i := by
    have a := u i; have b := eigs_nonneg x i; have c := eigs_nonneg y i
    --> hB : B = X * Xᵀ - (↑o * a✝) • vecMulVec w w;  a : eigs y i ≤ (1 + ε) * eigs x i + (ε + ε ^ 2)
    --> b : 0 ≤ eigs x i;  c : 0 ≤ eigs y i
    simp only [d]; generalize eigs x i = x at a b; generalize eigs y i = y at a c
    --> u : ∀ (i : ℕ), eigs y✝ i ≤ (1 + ε) * eigs x✝ i + (ε + ε ^ 2)
    --> v : ∀ (i : ℕ), eigs y✝ (o + i) ≤ eigs z i;  x : ℝ;  b : 0 ≤ x;  y : ℝ
    --> a : y ≤ (1 + ε) * x + (ε + ε ^ 2);  c : 0 ≤ y  ⊢ 0 ≤ x ^ 2 - (1 - 2 * ε) * y ^ 2 + 2 * ε * y ^ 1
    replace a : (1 - ε) * y - ε ≤ x := by nlinarith only [a, ε0, mul_nonneg (sq_nonneg ε) c]
    linarith only [mul_le_mul_of_nonneg_left a c, sq_nonneg (x - y)]
  obtain ⟨N, hN⟩ : ∃ N, N = x.n + y.n + z.n := ⟨_, rfl⟩
  have e (M) (h : M ≠ 0) : (E ^ (2 * M)).trace = ∑ i ∈ range (o + N), eigs x i ^ M := by rw [← eigs_eq x M, hs, ← sq, pow_mul]
  obtain ⟨k, l⟩ := spike_sum (x := (eigs x <| o + ·)) (y := eigs z) (d := (d <| o + ·)) (A := range N) (c := √√(B ^ 8).trace)
    (b := t - (1 - 2 * ε) * ((X * Xᵀ) ^ 2).trace + 2 * ε * ((X * Xᵀ) ^ 1).trace) (fun i => ⟨u _, by
      --> i : ℕ  ⊢ eigs x (o + i) ^ 2 ≤ eigs z i ^ 2 + d (o + i)
      have := eigs_nonneg y (o + i); grw [← v i]; simp only [d]; nlinarith only [mul_nonneg ε0 this, this]⟩) (by simp) (by
      --> ⊢ ∑ i ∈ range N, eigs z i ^ 8 ≤ √√(B ^ 8).trace ^ 4
      rw [pow_mul _ 2 2, Real.sq_sqrt (by simp), Real.sq_sqrt']; exact le_max_of_le_left (eigs_le z 8)) (by
      --> ⊢ ∑ i ∈ range N, d (o + i) ≤ t - (1 - 2 * ε) * ((X * Xᵀ) ^ 2).trace + 2 * ε * ((X * Xᵀ) ^ 1).trace
      grw [← ht, e 2 two_ne_zero, eigs_eq (N := o + N) y 2, eigs_eq (N := o + N) y 1]
      --> ⊢ ∑ i ∈ range N, d (o + i) ≤ ∑ i ∈ range (o + N), eigs x i ^ 2 - (1 - 2 * ε) * ∑ i ∈ range (o + N), eigs y i ^ 2 + 2 * ε * ∑ i ∈ range (o + N), eigs y i ^ 1
      simp only [Finset.mul_sum, ← sum_sub_distrib, ← sum_add_distrib]; rw [sum_range_add]; /-> ⊢ ∑ i ∈ range N, d (o + i) ≤ ∑ x_1 ∈ range o, (eigs x x_1 ^ 2 - (1 - 2 * ε) * eigs y x_1 ^ 2 + 2 * ε * eigs y x_1 ^ 1) + ∑ x_1 ∈ range N, (eigs x (o + x_1) ^ 2 - (1 - 2 * ε) * eigs y (o + x_1) ^ 2 + 2 * ε * eigs y (o + x_1) ^ 1) -/ exact le_add_of_nonneg_left (sum_nonneg fun i _ => u i))
  --> k : ∑ i ∈ range N, eigs x (o + i) ^ 8 ≤ (√√(B ^ 8).trace + (t - (1 - 2 * ε) * ((X * Xᵀ) ^ 2).trace + 2 * ε * ((X * Xᵀ) ^ 1).trace)) ^ 4
  --> l : 0 ≤ √√(B ^ 8).trace + (t - (1 - 2 * ε) * ((X * Xᵀ) ^ 2).trace + 2 * ε * ((X * Xᵀ) ^ 1).trace)
  grw [e 8 (by omega), sum_range_add, k, hr, ← pow_mul, sum_le_sum (g := fun _ => (p ^ 2) ^ 8) fun i _ => pow_le_pow_left₀ (eigs_nonneg ..) ?_ _]; /-> ⊢ ∑ i ∈ range o, (p ^ 2) ^ 8 + r ^ (4 * 4) ≤ ↑o * p ^ 16 + r ^ 16 -/ simp [← pow_mul]
  --> i : ℕ;  x✝ : i ∈ range o  ⊢ eigs x i ≤ p ^ 2
  rw [eigs]; split; swap; /-> h✝ : ¬i < x.n  ⊢ 0 ≤ p ^ 2 -/ positivity
  --> h✝ : i < x.n  ⊢ max (x.E ⟨i, h✝⟩) 0 ≤ p ^ 2
  exact max_le (by grw [eigs_gram, hp.T.2, mul_pow, nv_sq]; simp [x.orth]) (sq_nonneg _)

end Neel.Peps

end
end

section -- Peps.Gaps


/-! Gaps of all strips and of the long cylinder, from the cylinder of circumference 4. -/
noncomputable section
open Matrix Finset Numerics
namespace Neel.Peps
variable {I S : Type} [Fintype I] [DecidableEq I] [Leg I] [Fintype S] [DecidableEq S] [Leg S]

structure Env {R : Type} [CommRing R] (T : S → Matrix I I R) (C : Matrix I I R) (a : S → S → Matrix S S R) : Prop where
  sym : Sym T
  site : IsSite a
  symm : Cᵀ = C
  ch : Ch 0 C

variable {T : S → Matrix I I ℝ} {C : Matrix I I ℝ} {a : S → S → Matrix S S ℝ} {L M k n m : ℕ} {q l2 z2 x r : ℝ} {phi lam : ℕ → ℝ} {t4 R : ℕ → ℕ → ℝ}

variable (T C a q phi lam l2 z2 t4 R) in
structure Seed : Prop extends Env T C a where
  one : ∀ n < 2, ∀ m < 2, |mom (strip T a n) (edge T C n) m - 1| ≤ q ^ 2
  rho : ∀ n < 3, nv (strip T a n *ᵥ edge T C n - edge T C n) ≤ q
  norm (t) : nv (loop T t 4) ^ 2 ≤ phi t.val
  op (t) : Op (cyl a t 4) (lam t.val)
  tr (t m) : (cyl a t 4 ^ (m + 2)).trace ≤ lam t.val ^ (m + 2) + l2 ^ m * z2
  spiky : ∀ n < 2, ∀ p : Z2, Spiky (sec p (strip T a (2 * n))) (1 - p.val) (t4 n p.val) (R n p.val)

lemma root_le (h : root m x ≤ r) (m0 : m ≠ 0 := by omega) : 0 ≤ r ∧ x ≤ r ^ m := by
  rw [root.eqn] at h
  --> h : Real.exp (Real.log x / ↑m) ≤ r
  refine ⟨(Real.exp_nonneg _).trans h, ?_⟩
  --> ⊢ x ≤ r ^ m
  grw [← h, ← Real.exp_nat_mul, mul_div_cancel₀ _ (by positivity), ← Real.le_exp_log]

local notation:max "Zr" n:max => mom (strip T a n) (edge T C n)
local notation "Tr" p:max n:max m:max => Matrix.trace (sec p (strip T a n) ^ m)

namespace Seed
variable (h : Seed T C a q l2 z2 phi lam t4 R) (G : Gaps L M q phi lam l2 z2 t4 R)
include h

lemma symE (p n) : (sec p (strip T a n))ᵀ = sec p (strip T a n) := (h.site.strip_ch h.sym).sec_symm (h.site.strip_symm h.sym) p
lemma symG (p t n) : (sec p (cyl a t n))ᵀ = sec p (cyl a t n) := (h.site.cyl_ch t).sec_symm (h.site.cyl_symm t) p
lemma momE : mom (sec 0 (strip T a n)) (edge T C n) = Zr n := (h.site.strip_ch h.sym).sec_mom (h.sym.edge h.ch)
lemma momG (m0 : m ≠ 0) (t n) : mom (sec 0 (cyl a t m)) (loop T t m) n = Tr 0 n m + sg t * Tr 1 n m := by
  rw [(h.site.cyl_ch t).sec_mom (h.sym.loop t), ← h.site.tube, (h.site.strip_ch h.sym).ttr_pow m0]; /-> ⊢ Tr 0n m + sg t • Tr 1n m = Tr 0n m + sg t * Tr 1n m -/ rfl

lemma swap (m0 : m ≠ 0) (n0 : n ≠ 0) (t) : 2 * (sec 0 (cyl a t n) ^ m).trace = ∑ s, ((sec 0 (cyl a s m) ^ n).trace + sg t * (sec 1 (cyl a s m) ^ n).trace) := by
  simp only [← smul_eq_mul (sg t), ← (h.site.cyl_ch _).ttr_pow n0, h.site.torus (m := n)]
  --> ⊢ 2 * (sec 0 (cyl a t n) ^ m).trace = ∑ x, (ttr x) (cyl a t n ^ m)
  simp [(h.site.cyl_ch _).ttr_pow m0, sum_z2]; /-> ⊢ 2 * (sec 0 (cyl a t n) ^ m).trace = (sec 0 (cyl a t n) ^ m).trace + (sec 1 (cyl a t n) ^ m).trace + ((sec 0 (cyl a t n) ^ m).trace + -(sec 1 (cyl a t n) ^ m).trace) -/ ring

lemma four (t n) : Tr 0 n 4 + sg t * Tr 1 n 4 ≤ phi t.val * lam t.val ^ n := by
  have : Op (cyl a t 4 ^ n) (lam t.val ^ n) := Nat.rec (by simp [Op]) (fun _ k => k.mul (h.op t)) n
  have l0 := this.1
  --> l0 : 0 ≤ lam (ZMod.val t) ^ n
  grw [← h.momG four_ne_zero, (h.site.cyl_ch t).sec_mom (h.sym.loop t), mom, le_of_abs_le (nv_dot ..), this.2, ← h.norm]; /-> ⊢ nv (loop T t 4) * (lam (ZMod.val t) ^ n * nv (loop T t 4)) ≤ nv (loop T t 4) ^ 2 * lam (ZMod.val t) ^ n -/ linarith

lemma four_even (n) : Tr 0 n 4 ≤ 1 + ringavg phi lam n := by
  have := add_le_add (h.four 0 n) (h.four 1 n)
  --> this : Tr 0n 4 + sg 0 * Tr 1n 4 + (Tr 0n 4 + sg 1 * Tr 1n 4) ≤ phi (ZMod.val 0) * lam (ZMod.val 0) ^ n + phi (ZMod.val 1) * lam (ZMod.val 1) ^ n
  simp [ZMod.val_one] at this; rw [ringavg]; /-> this : Tr 0n 4 + Tr 1n 4 + (Tr 0n 4 + -Tr 1n 4) ≤ phi 0 * lam 0 ^ n + phi 1 * lam 1 ^ n  ⊢ Tr 0n 4 ≤ 1 + ((phi 0 * lam 0 ^ n + phi 1 * lam 1 ^ n) / 2 - 1) -/ linarith

lemma var (hn : n < 3) : 0 ≤ d2 (Zr n) 0 ∧ d2 (Zr n) 0 ≤ q ^ 2 := by
  rw [var_eq (h.site.strip_symm h.sym)]; /-> ⊢ 0 ≤ nv (strip T a n *ᵥ edge T C n - edge T C n) ^ 2 ∧ nv (strip T a n *ᵥ edge T C n - edge T C n) ^ 2 ≤ q ^ 2 -/ exact ⟨sq_nonneg _, by grw [h.rho n hn]⟩

include G

lemma near (hn : n < 3) : Near (sec 0 (strip T a n)) (edge T C n) (4 * q ^ 2) q := by
  obtain ⟨q0, q1, -⟩ := G.small
  --> q0 : 0 ≤ q;  q1 : q ≤ 1e-6
  have this (m) (hm : m < 2) : |Zr n m - 1| ≤ 4 * q ^ 2 := by
    obtain k | rfl : n < 2 ∨ n = 2 := by omega
    · linarith [h.one n k m hm, sq_nonneg q]
    --> ⊢ |mom (strip T a 2) (edge T C 2) m - 1| ≤ 4 * q ^ 2
    have a := h.one m hm 0 two_pos; have b := h.one m hm 1 one_lt_two; have c := h.var (n := m) (by omega)
    --> h : Seed T C a✝ q l2 z2 phi lam t4 R;  a : |mom (strip T a✝ m) (edge T C m) 0 - 1| ≤ q ^ 2
    --> b : |mom (strip T a✝ m) (edge T C m) 1 - 1| ≤ q ^ 2
    --> c : 0 ≤ d2 (mom (strip T a✝ m) (edge T C m)) 0 ∧ d2 (mom (strip T a✝ m) (edge T C m)) 0 ≤ q ^ 2
    --> ⊢ |mom (strip T a✝ 2) (edge T C 2) m - 1| ≤ 4 * q ^ 2
    rw [h.site.rect h.symm]; simp only [abs_le, d2_zero] at a b c ⊢; constructor <;> linarith
  refine ⟨h.symE .., ?_, ?_, ?_, by nlinarith, q0, by linarith⟩ <;> simp [h.momE, this, h.var hn]

lemma slow (hn : n < 3) (T' : Tame (sec 0 (strip T a n)) (edge T C n) (4 * q ^ 2) q r k) (hm : m ≤ 2 * L) :
    |Zr n m - 1| ≤ 11 * (m + 1) * q ^ 2 ∧ (k ≤ m → Tr 0 n m ≤ 1 + 11 * m * q ^ 2 + r ^ m) := by
  obtain ⟨q0, q1, L1, -⟩ := G.small
  --> q0 : 0 ≤ q;  q1 : q ≤ 1e-6;  L1 : L ≤ 120
  obtain ⟨-, a, b, c, -⟩ := h.near G hn
  --> h : Seed T C a✝ q l2 z2 phi lam t4 R;  T' : Tame (sec 0 (strip T a✝ n)) (edge T C n) (4 * q ^ 2) q r k
  --> a : |mom (sec 0 (strip T a✝ n)) (edge T C n) 0 - 1| ≤ 4 * q ^ 2
  --> b : |mom (sec 0 (strip T a✝ n)) (edge T C n) 1 - 1| ≤ 4 * q ^ 2
  --> c : d2 (mom (sec 0 (strip T a✝ n)) (edge T C n)) 0 ≤ q ^ 2
  --> ⊢ |mom (strip T a✝ n) (edge T C n) m - 1| ≤ 11 * (↑m + 1) * q ^ 2 ∧ (k ≤ m → (sec 0 (strip T a✝ n) ^ m).trace ≤ 1 + 11 * ↑m * q ^ 2 + r ^ m)
  have d := (abs_sub_le _ 1 _).trans (add_le_add b ((abs_sub_comm ..).trans_le a))
  --> d : |mom (sec 0 (strip T a✝ n)) (edge T C n) 1 - mom (sec 0 (strip T a✝ n)) (edge T C n) 0| ≤ 4 * q ^ 2 + 4 * q ^ 2
  have e : q * q ^ 2 ≤ 1e-6 * q ^ 2 ∧ m * q ^ 2 ≤ 1e-6 := ⟨by gcongr, by grw [hm, L1, q1]; /-> ⊢ ↑(2 * 120) * 1e-6 ^ 2 ≤ 1e-6 -/ norm_num⟩
  obtain ⟨u, v⟩ := T'.out m (s := 12 * q ^ 2) (by linarith [sq_nonneg q]) (by linarith)
  --> u : |mom (sec 0 (strip T a✝ n)) (edge T C n) m - mom (sec 0 (strip T a✝ n)) (edge T C n) 0 - ↑m * (mom (sec 0 (strip T a✝ n)) (edge T C n) 1 - mom (sec 0 (strip T a✝ n)) (edge T C n) 0)| ≤ 2.5 * ↑m * d2 (mom (sec 0 (strip T a✝ n)) (edge T C n)) 0 + 0.6 * (↑m * (12 * q ^ 2)) ^ 2
  --> v : k ≤ m → (sec 0 (strip T a✝ n) ^ m).trace ≤ 1 + ↑m * (mom (sec 0 (strip T a✝ n)) (edge T C n) 1 - mom (sec 0 (strip T a✝ n)) (edge T C n) 0 + (2 * q * (4 * q ^ 2) + 0.11 * q ^ 2 + 2.5 * d2 (mom (sec 0 (strip T a✝ n)) (edge T C n)) 0)) + (↑m * (12 * q ^ 2)) ^ 2 + r ^ m
  have p : 0 ≤ m * q ^ 2 := by positivity
  have := And.intro (mul_le_mul_of_nonneg_right e.2 p) (mul_le_mul_of_nonneg_right q1 p)
  --> this : ↑m * q ^ 2 * (↑m * q ^ 2) ≤ 1e-6 * (↑m * q ^ 2) ∧ q * (↑m * q ^ 2) ≤ 1e-6 * (↑m * q ^ 2)
  refine ⟨?_, fun k => by grw [v k, le_of_abs_le d, c]; linarith only [this, p]⟩
  --> ⊢ |mom (strip T a✝ n) (edge T C n) m - 1| ≤ 11 * (↑m + 1) * q ^ 2
  grw [c, ← abs_sub_abs_le_abs_sub, abs_mul, d, Nat.abs_cast] at u
  --> u : |…| - ↑m * (4 * q ^ 2 + 4 * q ^ 2) ≤ 2.5 * ↑m * q ^ 2 + 0.6 * (↑m * (12 * q ^ 2)) ^ 2
  grw [← h.momE, abs_sub_le, a]; /-> ⊢ |mom (sec 0 (strip T a✝ n)) (edge T C n) m - mom (sec 0 (strip T a✝ n)) (edge T C n) 0| + 4 * q ^ 2 ≤ 11 * (↑m + 1) * q ^ 2 -/ linarith only [u, this, p, sq_nonneg q]

lemma narrow (hn : n < 2) : Tame (sec 0 (strip T a (2 * n))) (edge T C (2 * n)) (4 * q ^ 2) q (R n 0) 16 ∧ ∀ m ≥ 16, Tr 1 (2 * n) m ≤ R n 1 ^ m := by
  obtain ⟨q0, q1, -⟩ := G.small
  --> q0 : 0 ≤ q;  q1 : q ≤ 1e-6
  obtain ⟨a, b, c, d, e⟩ := G.spike n hn
  --> h : Seed T C a✝ q l2 z2 phi lam t4 R;  a : 1 + ringavg phi lam (2 * n) ≤ t4 n 0
  --> b : phi 0 * lam 0 ^ (2 * n) ≤ 0.999999 + t4 n 1;  c : 0 ≤ R n 0;  d : R n 0 ≤ 0.6;  e : 0 ≤ R n 1
  --> ⊢ Tame (sec 0 (strip T a✝ (2 * n))) (edge T C (2 * n)) (4 * q ^ 2) q (R n 0) 16 ∧ ∀ m ≥ 16, (sec 1 (strip T a✝ (2 * n)) ^ m).trace ≤ R n 1 ^ m
  have N := h.near G (n := 2 * n) (by omega); have f := h.four_even (2 * n)
  --> N : Near (sec 0 (strip T a✝ (2 * n))) (edge T C (2 * n)) (4 * q ^ 2) q
  --> f : (sec 0 (strip T a✝ (2 * n)) ^ 4).trace ≤ 1 + ringavg phi lam (2 * n)
  obtain ⟨l, -, o, k⟩ := N.top (by decide) four_ne_zero (by push_cast; /-> ⊢ (sec 0 (strip T a✝ (2 * n)) ^ 4).trace + 2 * 4 * q ≤ 1 + 0.9 ^ 4 -/ linarith [G.crude (2 * n) (by omega)])
  --> l : ℝ;  o : Op (sec 0 (strip T a✝ (2 * n))) l
  --> k : ∀ {M : ℕ} {r : ℝ}, Even M → M ≠ 0 → 0 ≤ r → r ≤ 0.6 → (sec 0 (strip T a✝ (2 * n)) ^ M).trace ≤ l ^ M + r ^ M → Tame (sec 0 (strip T a✝ (2 * n))) (edge T C (2 * n)) (4 * q ^ 2) q r M
  refine ⟨k (by decide) (by decide) c d (by simpa using h.spiky n hn 0 (f.trans a) l o), (trace_small (h.symE ..) (by decide) (by decide) e ?_).2⟩
  --> ⊢ (sec 1 (strip T a✝ (2 * n)) ^ 16).trace ≤ R n 1 ^ 16
  refine (h.spiky n hn 1 ?_ _ (op_n4 _)).trans (by simp [ZMod.val_one])
  --> ⊢ (sec 1 (strip T a✝ (2 * n)) ^ 4).trace ≤ t4 n (ZMod.val 1)
  have := And.intro (h.four 0 (2 * n)) (N.low (M := 4) (by decide))
  --> this : (sec 0 (strip T a✝ (2 * n)) ^ 4).trace + sg 0 * (sec 1 (strip T a✝ (2 * n)) ^ 4).trace ≤ phi (ZMod.val 0) * lam (ZMod.val 0) ^ (2 * n) ∧ 1 - 3 * ↑4 * (4 * q ^ 2) ≤ (sec 0 (strip T a✝ (2 * n)) ^ 4).trace
  simp [ZMod.val_one] at this ⊢; /-> this : … + … ≤ phi 0 * lam 0 ^ (2 * n) ∧ 1 ≤ … + 3 * 4 * (4 * q ^ 2)  ⊢ (sec 1 (strip T a✝ (2 * n)) ^ 4).trace ≤ t4 n 1 -/ nlinarith only [this, b, q0, q1]

lemma near_all (hn : n < 2 * L) : Near (sec 0 (strip T a n)) (edge T C n) (11 * (n + 1) * q ^ 2) (4 * ((n + 2) * q)) ∧ (n + 2) * q ≤ 250 * q := by
  obtain ⟨q0, q1, L1, -⟩ := G.small
  --> q0 : 0 ≤ q;  q1 : q ≤ 1e-6;  L1 : L ≤ 120
  have n1 : (n : ℝ) ≤ 240 := by norm_cast; /-> ⊢ n ≤ 240 -/ omega
  have this (m) (hm : m < 3) := h.site.rect h.symm ▸ (h.slow G hm ((h.near G hm).gap (by decide) four_ne_zero (by norm_num) le_rfl
    (by grw [h.four_even, G.crude m hm, q1]; norm_num) (by grw [q1]; norm_num)) hn.le).1
  --> this : ∀ m < 3, |mom (strip T a n) (edge T C n) m - 1| ≤ 11 * (↑n + 1) * q ^ 2
  have a := this 0 (by omega); have b := this 1 (by omega); have c := this 2 (by omega)
  --> h : Seed T C a✝ q l2 z2 phi lam t4 R
  --> this : ∀ m < 3, |mom (strip T a✝ n) (edge T C n) m - 1| ≤ 11 * (↑n + 1) * q ^ 2
  --> a : |mom (strip T a✝ n) (edge T C n) 0 - 1| ≤ 11 * (↑n + 1) * q ^ 2
  --> b : |mom (strip T a✝ n) (edge T C n) 1 - 1| ≤ 11 * (↑n + 1) * q ^ 2
  --> c : |mom (strip T a✝ n) (edge T C n) 2 - 1| ≤ 11 * (↑n + 1) * q ^ 2
  --> ⊢ Near (sec 0 (strip T a✝ n)) (edge T C n) (11 * (↑n + 1) * q ^ 2) (4 * ((↑n + 2) * q)) ∧ (↑n + 2) * q ≤ 250 * q
  have p : 0 ≤ q ^ 2 ∧ 0 ≤ n * q ^ 2 ∧ 0 ≤ (n * q) ^ 2 := ⟨by positivity, by positivity, by positivity⟩
  refine ⟨⟨h.symE .., h.momE ▸ a, h.momE ▸ b, ?_, by grw [n1, q1]; norm_num, by positivity, by grw [n1, q1]; norm_num⟩, by gcongr; /-> ⊢ ↑n + 2 ≤ 250 -/ linarith⟩
  --> ⊢ d2 (mom (sec 0 (strip T a✝ n)) (edge T C n)) 0 ≤ (4 * ((↑n + 2) * q)) ^ 2
  simp only [h.momE, d2_zero, abs_le] at a b c ⊢; linarith only [a, b, c, p]

lemma moments (m) (hm : m % 2 = 0 ∧ M ≤ m ∧ m ≤ L) : letI V := d2 (Tr 0 · m) 0; Tr 0 0 m ≤ 1 + G.W m ∧ Tr 0 1 m - Tr 0 0 m + 2.5 * V ≤ 2.5 * G.W m ∧
    V ≤ G.W m ∧ 0 ≤ G.W m ∧ 2 * G.W m ≤ G.rho m ^ 2 ∧ ∀ t, letI E := sec 0 (cyl a t m)
    Near E (loop T t m) (G.eta m) (G.rho m) ∧ |mom E (loop T t m) 1 - mom E (loop T t m) 0| ≤ G.eta m := by
  obtain ⟨e, m0, m1⟩ := hm
  --> e : m % 2 = 0;  m0 : M ≤ m;  m1 : m ≤ L
  obtain ⟨η1, ρ1⟩ := (G.wide.1 m (by omega)).resolve_left m0.not_gt
  --> η1 : G.eta m ≤ 1e-4;  ρ1 : G.rho m ≤ 1e-4
  replace m0 := G.power.2.1.trans m0
  --> m0 : 16 ≤ m
  rw [← Nat.even_iff] at e
  --> e : Even m
  have lo {n : ℕ} (hn : n < 2) : 1 - 3 * m * q ^ 2 ≤ Tr 0 n m ∧ 0 ≤ Tr 1 n m ∧ 0 ≤ R n 0 ^ m ∧ 0 ≤ R n 1 ^ m ∧
      Tr 0 (2 * n) m ≤ 1 + 11 * m * q ^ 2 + R n 0 ^ m ∧ Tr 1 (2 * n) m ≤ R n 1 ^ m :=
    have N := h.near G (n := n) (by omega)
    ⟨Near.low ⟨N.symm, h.momE ▸ h.one n hn 0 two_pos, h.momE ▸ h.one n hn 1 one_lt_two, N.var, by linarith [N.small], N.small.2⟩ e, trace_even (h.symE ..) e,
      e.pow_nonneg _, e.pow_nonneg _, (h.slow G (by omega) (h.narrow G hn).1 (by omega)).2 m0, (h.narrow G hn).2 m m0⟩
  obtain ⟨Z, hZ⟩ : ∃ Z : _ → _ → ℝ, ∀ p n, Tr p n m = Z p n := ⟨_, fun _ _ => rfl⟩
  --> Z : Z2 → ℕ → ℝ;  hZ : ∀ (p : Z2) (n : ℕ), Tr p n m = Z p n
  have m2 : m < L + 1 := by omega
  have := G.W_le m m2; have := G.eta_le m m2; have r := Real.sqrt_le_iff.1 (G.rho_le m m2); have : 0 ≤ m * q ^ 2 := by positivity
  --> r : 0 ≤ G.rho m ∧ 2 * G.W m ≤ G.rho m ^ 2
  have v (t) := (sq_nonneg _).trans (var_eq (h.symG 0 t m) (loop T t m)).ge
  --> v : ∀ (t : Z2), 0 ≤ d2 (mom (sec 0 (cyl a t m)) (loop T t m)) 0
  have v : _ ∧ _ ∧ _ ∧ _ := ⟨v 0, v 1, lo two_pos, lo one_lt_two⟩
  --> v : 0 ≤ d2 (mom (sec 0 (cyl a 0 m)) (loop T 0 m)) 0 ∧ 0 ≤ d2 (mom (sec 0 (cyl a 1 m)) (loop T 1 m)) 0 ∧ (1 - 3 * ↑m * q ^ 2 ≤ Tr 0 0m ∧ 0 ≤ Tr 1 0m ∧ 0 ≤ R 0 0 ^ m ∧ 0 ≤ R 0 1 ^ m ∧ Tr 0(2 * 0)m ≤ 1 + 11 * ↑m * q ^ 2 + R 0 0 ^ m ∧ Tr 1(2 * 0)m ≤ R 0 1 ^ m) ∧ 1 - 3 * ↑m * q ^ 2 ≤ Tr 0 1m ∧ 0 ≤ Tr 1 1m ∧ 0 ≤ R 1 0 ^ m ∧ 0 ≤ R 1 1 ^ m ∧ Tr 0(2 * 1)m ≤ 1 + 11 * ↑m * q ^ 2 + R 1 0 ^ m ∧ Tr 1(2 * 1)m ≤ R 1 1 ^ m
  refine ⟨?_, ?_, ?_, ?_, r.2, fun t => ⟨⟨h.symG .., ?_, ?_, ?_, η1.trans (by norm_num), r.1, ρ1.trans (by norm_num)⟩, ?_⟩⟩ <;> (try rcases z2_cases t with rfl | rfl) <;>
    simp only [d2_zero, h.momG (m := m) (by omega), sg_zero, sg_one, abs_le, hZ, Nat.reduceMul] at v ⊢ <;> and_intros <;> linarith

lemma peak (t) (n) (hn : n ≤ 2 * L) : letI Y (n) := Tr 0 n M + sg t * Tr 1 n M
    |Y n - Y 0 - n * (Y 1 - Y 0)| ≤ 2.5 * n * d2 Y 0 + 0.6 * (n * G.dev) ^ 2 ∧ (4 ≤ n → (sec 0 (cyl a t M) ^ n).trace ≤
    1 + n * (Y 1 - Y 0 + (2 * G.rho M * G.eta M + 0.11 * G.rho M ^ 2 + 2.5 * d2 Y 0)) + (n * G.dev) ^ 2 + 0.6 ^ n) := by
  obtain ⟨e, m0, m1⟩ := G.power
  --> e : M % 2 = 0;  m0 : 16 ≤ M;  m1 : M ≤ L
  obtain ⟨η1, ρ1⟩ := (G.wide.1 M (by omega)).resolve_left (by omega)
  --> η1 : G.eta M ≤ 1e-4;  ρ1 : G.rho M ≤ 1e-4
  obtain ⟨N, d⟩ := (h.moments G M (by omega)).2.2.2.2.2 t
  --> N : Near (sec 0 (cyl a t M)) (loop T t M) (G.eta M) (G.rho M)
  --> d : |mom (sec 0 (cyl a t M)) (loop T t M) 1 - mom (sec 0 (cyl a t M)) (loop T t M) 0| ≤ G.eta M
  rw [← funext (h.momG (by omega) t)]
  refine (N.gap (by decide) four_ne_zero (by norm_num) le_rfl ?_ (by push_cast; linarith)).out n (by grw [d, G.dev_le]) (by grw [G.wide.2, hn, G.small.2.2.1]; /-> ⊢ ↑(2 * 120) * 2e-4 ≤ 5e-2 -/ norm_num)
  --> ⊢ (sec 0 (cyl a t M) ^ 4).trace + 3 * ↑4 * G.eta M ≤ 1 + 0.6 ^ 4
  have := (h.swap (n := M) four_ne_zero (by omega) t).trans_le (sum_le_sum fun s _ => (h.tr s (M - 2)).trans' (by
    --> s : Z2;  x✝ : s ∈ univ
    --> ⊢ (sec 0 (cyl a s 4) ^ M).trace + sg t * (sec 1 (cyl a s 4) ^ M).trace ≤ (cyl a s 4 ^ (M - 2 + 2)).trace
    have := (h.site.cyl_ch (n := 4) s).ttr_pow (n := M) (by omega) 0
    --> this : (ttr 0) (cyl a s 4 ^ M) = (sec 0 (cyl a s 4) ^ M).trace + sg 0 • (sec 1 (cyl a s 4) ^ M).trace
    have k := trace_even (h.symG 1 s 4) (Nat.even_iff.2 e)
    --> k : 0 ≤ (sec 1 (cyl a s 4) ^ M).trace
    grw [Nat.sub_add_cancel (by omega), le_abs_self (sg t), abs_sg]
    --> ⊢ (sec 0 (cyl a s 4) ^ M).trace + 1 * (sec 1 (cyl a s 4) ^ M).trace ≤ (cyl a s 4 ^ M).trace
    simpa [ttr_apply, Matrix.trace] using this.ge))
  --> this : 2 * (sec 0 (cyl a t M) ^ 4).trace ≤ ∑ i, (lam (ZMod.val i) ^ (M - 2 + 2) + l2 ^ (M - 2) * z2)
  simp [sum_z2, ZMod.val_one, show M - 2 + 2 = M by omega] at this; push_cast; /-> this : 2 * (sec 0 (cyl a t M) ^ 4).trace ≤ lam 0 ^ M + l2 ^ (M - 2) * z2 + (lam 1 ^ M + l2 ^ (M - 2) * z2)  ⊢ (sec 0 (cyl a t M) ^ 4).trace + 3 * 4 * G.eta M ≤ 1 + 0.6 ^ 4 -/ linarith only [this, G.unique, η1]

lemma traces (hn : n < 2 * L) : Tr 0 n M ≤ 1 + G.t n ∧ Tr 1 n M ≤ (n + 1) * G.eta M + G.t n := by
  obtain ⟨a, b, c, d, -, N⟩ := h.moments G M (by simp [G.power])
  --> h : Seed T C a✝ q l2 z2 phi lam t4 R;  a : (sec 0 (strip T a✝ 0) ^ M).trace ≤ 1 + G.W M
  --> b : (sec 0 (strip T a✝ 1) ^ M).trace - (sec 0 (strip T a✝ 0) ^ M).trace + 2.5 * d2 (fun x => (sec 0 (strip T a✝ x) ^ M).trace) 0 ≤ 2.5 * G.W M
  --> c : d2 (fun x => (sec 0 (strip T a✝ x) ^ M).trace) 0 ≤ G.W M;  d : 0 ≤ G.W M
  --> N : ∀ (t : Z2), Near (sec 0 (cyl a✝ t M)) (loop T t M) (G.eta M) (G.rho M) ∧ |mom (sec 0 (cyl a✝ t M)) (loop T t M) 1 - mom (sec 0 (cyl a✝ t M)) (loop T t M) 0| ≤ G.eta M
  --> ⊢ (sec 0 (strip T a✝ n) ^ M).trace ≤ 1 + G.t n ∧ (sec 1 (strip T a✝ n) ^ M).trace ≤ (↑n + 1) * G.eta M + G.t n
  have k {x y : ℝ} (h : x ≤ y) := mul_le_mul_of_nonneg_left h n.cast_nonneg
  --> k : ∀ {x y : ℝ}, x ≤ y → ↑n * x ≤ ↑n * y
  have this (t) := And.intro (h.peak G t n hn.le).1 (And.intro (N t).1.y0 ((abs_le.1 (N t).2).imp k k))
  have := And.intro (this 0) (this 1)
  simp only [d2_zero, h.momG (m := M) (by have := G.power; omega), sg_zero, sg_one, abs_le] at this b c
  --> b : … + 2.5 * ((sec 0 (strip T a✝ 2) ^ M).trace - 2 * (sec 0 (strip T a✝ 1) ^ M).trace + (sec 0 (strip T a✝ 0) ^ M).trace) ≤ 2.5 * G.W M
  --> c : (sec 0 (strip T a✝ 2) ^ M).trace - 2 * (sec 0 (strip T a✝ 1) ^ M).trace + (sec 0 (strip T a✝ 0) ^ M).trace ≤ G.W M
  constructor <;> linarith only [this, a, k b, k c, d, G.t_le n hn]

lemma gap_odd (hn : n < 2 * L) : Gap (sec 1 (strip T a n)) 0 0 (G.odd n) 0 := by
  obtain ⟨e, m0, -⟩ := G.power
  --> e : M % 2 = 0;  m0 : 16 ≤ M
  obtain ⟨r0, r1⟩ := root_le (G.odd_le n hn)
  --> r0 : 0 ≤ G.odd n;  r1 : (↑n + 1) * G.eta M + G.t n ≤ G.odd n ^ M
  exact ⟨0, 1, by norm_num; /-> ⊢ Op (sec 1 (strip T a n)) (G.odd n) -/ exact (trace_small (h.symE ..) (Nat.even_iff.2 e) (by omega) r0 ((h.traces G hn).2.trans r1)).1⟩

lemma gap_even (hn : n < 2 * L) : Gap (sec 0 (strip T a n)) (edge T C n) 1 (G.even n) (45 * ((n + 2) * q)) := by
  obtain ⟨e, m0, -⟩ := G.power
  --> e : M % 2 = 0;  m0 : 16 ≤ M
  obtain ⟨q0, q1, -⟩ := G.small
  --> q0 : 0 ≤ q;  q1 : q ≤ 1e-6
  obtain ⟨N, k⟩ := h.near_all G hn
  --> N : Near (sec 0 (strip T a n)) (edge T C n) (11 * (↑n + 1) * q ^ 2) (4 * ((↑n + 2) * q))
  --> k : (↑n + 2) * q ≤ 250 * q
  obtain ⟨a, b⟩ := G.gap.2.2 n hn
  --> h : Seed T C a✝ q l2 z2 phi lam t4 R
  --> N : Near (sec 0 (strip T a✝ n)) (edge T C n) (11 * (↑n + 1) * q ^ 2) (4 * ((↑n + 2) * q))
  --> a : G.even n ≤ 0.6;  b : G.even n ^ M + 2000 * ↑M * q ≤ 0.9 ^ M
  --> ⊢ Gap (sec 0 (strip T a✝ n)) (edge T C n) 1 (G.even n) (45 * ((↑n + 2) * q))
  have r := G.even_le n hn; have p := mul_nonneg n.cast_nonneg q0
  --> r : (if n = 0 ∨ n = 2 then R (n / 2) 0 else root M (G.t n + 33 * ↑M * (↑n + 1) * q ^ 2)) ≤ G.even n
  --> p : 0 ≤ ↑n * q
  split_ifs at r
  --> h✝ : n = 0 ∨ n = 2;  r : R (n / 2) 0 ≤ G.even n
  · obtain ⟨n, rfl⟩ : 2 ∣ n := by omega
    --> ⊢ Gap (sec 0 (strip T a✝ (2 * n))) (edge T C (2 * n)) 1 (G.even (2 * n)) (45 * ((↑(2 * n) + 2) * q))
    exact (h.narrow G (by omega)).1.gap.mono (by simpa using r) (by nlinarith only [p, q0, q1])
  --> h✝ : ¬(n = 0 ∨ n = 2);  r : root M (G.t n + 33 * ↑M * (↑n + 1) * q ^ 2) ≤ G.even n
  obtain ⟨r0, r1⟩ := root_le r
  --> r0 : 0 ≤ G.even n;  r1 : G.t n + 33 * ↑M * (↑n + 1) * q ^ 2 ≤ G.even n ^ M
  exact (N.gap (Nat.even_iff.2 e) (by omega) r0 a (by linarith only [h.traces G hn, r1]) (by grw [k]; linarith only [b])).gap.mono le_rfl (by nlinarith only [p, q0, q1])

lemma gap_cyl (t) : Gap (sec 0 (cyl a t L)) (loop T t L) 1 G.rg (G.eta L + 11 * G.rho L) ∧
    nv (sec 0 (cyl a t L) *ᵥ loop T t L - loop T t L) ≤ G.rho L := by
  obtain ⟨e, m0, m1⟩ := G.power
  --> e : M % 2 = 0;  m0 : 16 ≤ M;  m1 : M ≤ L
  obtain ⟨-, b, -, -, c, -⟩ := h.moments G M (by omega)
  --> b : Tr 0 1M - Tr 0 0M + 2.5 * d2 (fun x => Tr 0 x M) 0 ≤ 2.5 * G.W M;  c : 2 * G.W M ≤ G.rho M ^ 2
  obtain ⟨r0, r1⟩ := root_le G.rg_le
  --> r0 : 0 ≤ G.rg
  --> r1 : ↑L * G.rho M * (4 * G.eta M + 2.8 * G.rho M) + 2 * (↑L * G.dev) ^ 2 + 2 * 0.6 ^ L + 6 * ↑M * G.eta L ≤ G.rg ^ M
  have N (t) := ((h.moments G L (by simp [G.small, m1])).2.2.2.2.2 t).1
  --> N : ∀ (t : Z2), Near (sec 0 (cyl a t L)) (loop T t L) (G.eta L) (G.rho L)
  rw [← Nat.even_iff] at e
  --> e : Even M
  refine ⟨((N t).gap e (by omega) r0 G.gap.1 ?_ G.gap.2.1).gap, le_of_sq_le_sq (var_eq (N t).symm _ ▸ (N t).var) (N t).small.2.1⟩
  --> ⊢ (sec 0 (cyl a t L) ^ M).trace + 3 * ↑M * G.eta L ≤ 1 + G.rg ^ M
  have this (t) := (h.peak G t L (by omega)).2 (by omega)
  --> this : ∀ (t : Z2), (sec 0 (cyl a t M) ^ L).trace ≤ 1 + ↑L * ((fun n => Tr 0n M + sg t * Tr 1n M) 1 - (fun n => Tr 0n M + sg t * Tr 1n M) 0 + (2 * G.rho M * G.eta M + 0.11 * G.rho M ^ 2 + 2.5 * d2 (fun n => Tr 0n M + sg t * Tr 1n M) 0)) + (↑L * G.dev) ^ 2 + 0.6 ^ L
  have s := h.swap (m := L) (n := M) (by omega) (by omega)
  --> s : ∀ (t : Z2), 2 * (sec 0 (cyl a t M) ^ L).trace = ∑ s, ((sec 0 (cyl a s L) ^ M).trace + sg t * (sec 1 (cyl a s L) ^ M).trace)
  have := And.intro (add_le_add (this 0) (this 1)) congr($(s 0) + $(s 1))
  replace b := mul_le_mul_of_nonneg_left (b.trans (c := 1.29 * G.rho M ^ 2) (by linarith only [c, sq_nonneg (G.rho M)])) L.cast_nonneg
  --> b : ↑L * (Tr 0 1M - Tr 0 0M + 2.5 * d2 (fun x => Tr 0 x M) 0) ≤ ↑L * (1.29 * G.rho M ^ 2)
  simp only [sum_z2, sg_zero, sg_one, d2_zero] at this b
  --> b : ↑L * (Tr 0 1M - Tr 0 0M + 2.5 * (Tr 0 2M - 2 * Tr 0 1M + Tr 0 0M)) ≤ ↑L * (1.29 * G.rho M ^ 2)
  rcases z2_cases t with rfl | rfl <;> linarith only [this, b, r1, (N 0).low e, (N 1).low e]

end Seed
end Neel.Peps

end
end

section -- Peps.Chain


/-! The residual of a strip of any width as a sum of local defects, and majorants of rows. -/
noncomputable section
open Matrix Finset Kronecker Numerics
namespace Neel.Peps
variable {I J K S : Type} [Fintype I] [DecidableEq I] [Leg I] [Fintype J] [DecidableEq J] [Leg J] [Fintype K] [DecidableEq K] [Leg K]
  [Fintype S] [DecidableEq S] [Leg S] [N.Jet] {n m : ℕ} {p w : F1} {x' y' k' : F2} {X' Y' Z' ζ' ξ' : F3} {B' : F4} {r ε : ℝ}

class Labelled (S : Type) [Leg S] : Prop where
  out : ∀ s : S, deg s = min (lab s).1 1

lemma word_ext {S : Type} (u w : Fin (n + 1) → S) : u = w ↔ u 0 = w 0 ∧ (fun k => u (.succ k)) = fun k => w (.succ k) := by
  simp [funext_iff, Fin.forall_fin_succ]
lemma word_ext' {S : Type} (u w : Fin (n + 1) → S) : u = w ↔ (fun k => u (.castSucc k)) = (fun k => w (.castSucc k)) ∧ u (.last n) = w (.last n) := by
  simp [funext_iff, Fin.forall_fin_succ']

def Decay (B : S → Matrix J J Jet) (X : Matrix J I Jet) (r : ℝ) : Prop :=
  0 ≤ r ∧ ∀ x, Ev x → nv (cm 0 (pair B B) *ᵥ x) ≤ r * nv x + 1.01 * |vc (cm 0 (X * Xᵀ)) ⬝ᵥ x|

lemma Ch.cm {X : Matrix I J Jet} {p} (h : Ch p X) (α) : Ch p (cm α X) := fun i j e => by simp [h i j e]

def Paired (E : Matrix K K Jet) (v : K → Jet) (B : S → Matrix J J Jet) (X : Matrix J I Jet) : Prop :=
  ∃ e : J × J ≃ K, (∀ i, par (e i) = par i) ∧ (∀ i j, pair B B i j = E (e i) (e j)) ∧ ∀ i, vc (X * Xᵀ) i = v (e i)

lemma Gap.decay {E : Matrix K K Jet} {v : K → Jet} {B : S → Matrix J J Jet} {X : Matrix J I Jet} (G : Gap (sec 0 (cm 0 E)) (fun i => co 0 (v i)) 1 r ε)
    (h : Ch 0 E) (P : Paired E v B X) : Decay B X (r + 1.01 * ε) := by
  obtain ⟨e, hp, hE, hv⟩ := P
  --> e : J × J ≃ K;  hp : ∀ (i : J × J), par (e i) = par i
  --> hE : ∀ (i j : J × J), pair B B i j = E (e i) (e j);  hv : ∀ (i : J × J), vc (X * Xᵀ) i = v (e i)
  obtain ⟨u, l, -, o, a, b, -, D⟩ := G
  --> u : K → ℝ;  l : ℝ;  o : u ⬝ᵥ u = 1;  a : nv ((fun i => (co 0) (v i)) - u) ≤ ε;  b : |l - 1| ≤ 1e-2
  --> D : Op (sec 0 ((cm 0) E) - l • vecMulVec u u) r
  have := (apply_nonneg ..).trans a
  --> this : 0 ≤ ε
  refine ⟨by linarith [D.1], e.injective.surjective_comp_right.forall.2 fun x hx => ?_⟩
  --> x : K → ℝ;  hx : Ev (x ∘ ⇑e)
  --> ⊢ nv ((cm 0) (pair B B) *ᵥ x ∘ ⇑e) ≤ (r + 1.01 * ε) * nv (x ∘ ⇑e) + 1.01 * |vc ((cm 0) (X * Xᵀ)) ⬝ᵥ x ∘ ⇑e|
  have k (x : K → ℝ) : nv (x ∘ e) = nv x := by rw [← sq_eq_sq₀, nv_sq, nv_sq] <;> simp
  have s := (h.cm 0).sec_vec (v := x) (e.surjective.forall.2 fun i => hp i ▸ hx i) 1
  --> s : sec 0 ((cm 0) E) ^ 1 *ᵥ x = (cm 0) E ^ 1 *ᵥ x
  rw [show cm 0 (pair B B) = (cm 0 E).submatrix e e by ext; simp [hE], show vc (cm 0 (X * Xᵀ)) = (fun i => co 0 (v i)) ∘ e by ext; /-> x✝ : J × J  ⊢ vc ((cm 0) (X * Xᵀ)) x✝ = ((fun i => (co 0) (v i)) ∘ ⇑e) x✝ -/ simp [← hv]]
  --> ⊢ nv (((cm 0) E).submatrix ⇑e ⇑e *ᵥ x ∘ ⇑e) ≤ (r + 1.01 * ε) * nv (x ∘ ⇑e) + 1.01 * |(fun i => (co 0) (v i)) ∘ ⇑e ⬝ᵥ x ∘ ⇑e|
  generalize (fun i => co 0 (v i)) = v at *
  --> hv : ∀ (i : J × J), vc (X * Xᵀ) i = v✝ (e i);  v : K → ℝ;  a : nv (v - u) ≤ ε
  --> ⊢ nv (((cm 0) E).submatrix ⇑e ⇑e *ᵥ x ∘ ⇑e) ≤ (r + 1.01 * ε) * nv (x ∘ ⇑e) + 1.01 * |v ∘ ⇑e ⬝ᵥ x ∘ ⇑e|
  simp only [pow_one, submatrix_mulVec_equiv, k, comp_equiv_dotProduct_comp_equiv, Function.comp_assoc, e.self_comp_symm, Function.comp_id] at s ⊢
  --> s : sec 0 ((cm 0) E) *ᵥ x = (cm 0) E *ᵥ x
  --> ⊢ nv ((cm 0) E *ᵥ x) ≤ (r + 1.01 * ε) * nv x + 1.01 * |v ⬝ᵥ x|
  trans nv ((sec 0 (cm 0 E) - l • vecMulVec u u) *ᵥ x + l • (v ⬝ᵥ x - (v - u) ⬝ᵥ x) • u)
  --> ⊢ nv ((cm 0) E *ᵥ x) ≤ nv ((sec 0 ((cm 0) E) - l • vecMulVec u u) *ᵥ x + l • (v ⬝ᵥ x - (v - u) ⬝ᵥ x) • u)
  · simp [sub_mulVec, smul_mulVec, vecMulVec_mulVec, s]
  --> ⊢ nv ((sec 0 ((cm 0) E) - l • vecMulVec u u) *ᵥ x + l • (v ⬝ᵥ x - (v - u) ⬝ᵥ x) • u) ≤ …
  grw [map_add_le_add, D.2, map_smul_eq_mul, map_smul_eq_mul, norm_sub_le]; simp only [Real.norm_eq_abs]
  --> ⊢ r * nv x + |l| * ((|v ⬝ᵥ x| + |(v - u) ⬝ᵥ x|) * nv u) ≤ (r + 1.01 * ε) * nv x + 1.01 * |v ⬝ᵥ x|
  grw [nv_dot (v - u), a, show |l| ≤ 1.01 by linarith [abs_sub_abs_le_abs_sub l 1, abs_one (α := ℝ)], show nv u ≤ 1 from le_of_sq_le_sq (by simp [nv_sq, o]) zero_le_one]
  --> ⊢ r * nv x + 1.01 * ((|v ⬝ᵥ x| + ε * nv x) * 1) ≤ (r + 1.01 * ε) * nv x + 1.01 * |v ⬝ᵥ x|
  linarith

lemma nu_zero {B : S → Matrix I J ℝ} (h : nu B ≤ 0) (s i j) : B s i j = 0 :=
  congrFun (dotProduct_self_eq_zero.1 ((pair_apply B B (i, i) (j, j)).symm.trans (n4_zero (by simp [← nu_sq, h.antisymm (by simp)]) ..))) s

lemma Decay.push [Labelled S] {B : S → Matrix J J Jet} {X : Matrix J I Jet} {ζ : Matrix J K Jet} (D : Decay B X r) (hB : B ≺ B') (z : realvac B') (h : ζ ≺ ζ')
    (e : Ch 0 ζ) (k : vc ((ofRe (cm 0 X))ᵀ * ζ) ≺ k') (x0 : ∀ j i, cl j ≠ 0 ∨ cl i ≠ 0 → co 0 (X j i) = 0) : push B ζ ≺ jdecay r B' ζ' k' := by
  refine (Bd.add (X := Peps.push (fun s => ofRe (cm 0 (B s))) ζ) (bm_iff.2 fun c d α => ?_) (hB.bjets.push h Labelled.out)).eq (by
    --> ⊢ Peps.push B ζ = Peps.push (fun s => ofRe ((cm 0) (B s))) ζ + Peps.push (fun s => B s - ofRe ((cm 0) (B s))) ζ
    ext; /-> i✝ : J;  j✝ : S × K  ⊢ Peps.push B ζ i✝ j✝ = (… + …) i✝ j✝ -/ simp [Peps.push, Matrix.sub_mul])
  --> c d : Fin 3;  α : Mon
  --> ⊢ n4 ((bm c d α) (Peps.push (fun s => ofRe ((cm 0) (B s))) ζ)) ≤ jtop (√r • ζ' 0 + 1.01 • k') ↑c ↑d ↑α
  replace z (s i j) : deg s = 0 ∧ cl i = 0 ∧ cl j = 0 ∨ co 0 (B s i j) = 0 := (z _ (lab s).2 _ (cl i).2 _ (cl j).2).imp (by rw [Labelled.out]; /-> s : S;  i j : J  ⊢ ↑(lab s) + ↑(cl i) + ↑(cl j) = 0 → min (↑(lab s)) 1 = 0 ∧ cl i = 0 ∧ cl j = 0 -/ omega)
    fun e => by simpa [bb_apply, bm_apply] using nu_zero ((bb_iff.1 hB _ _ _ 0).trans e) s i j
  trans n4 (if c = 0 then Peps.push (fun s => cm 0 (B s)) (bm 0 d α ζ) else 0)
  --> ⊢ … ≤ n4 (if c = 0 then Peps.push (fun s => (cm 0) (B s)) ((bm 0 d α) ζ) else 0)
  · refine (congr_arg n4 (Matrix.ext fun i p => ?_)).le
    --> i : J;  p : S × K  ⊢ (bm c d α) … i p = … i p
    simp only [bm_apply, ite_entry, Peps.push, of_apply, Matrix.mul_apply, Matrix.zero_apply, map_sum, ofRe_apply, co_alg_mul, cm_apply, ite_sum_zero]
    --> ⊢ (∑ x, if cl i = c then if cl p = d then (co 0) (B p.1 i x) * (co α) (ζ x p.2) else 0 else 0) = ∑ x, if c = 0 then (co 0) (B p.1 i x) * if cl x = 0 then if cl p.2 = d then (co α) (ζ x p.2) else 0 else 0 else 0
    refine sum_congr rfl fun j _ => ?_
    --> j : J;  x✝ : j ∈ univ
    --> ⊢ (if cl i = c then if cl p = d then (co 0) (B p.1 i j) * (co α) (ζ j p.2) else 0 else 0) = if c = 0 then (co 0) (B p.1 i j) * if cl j = 0 then if cl p.2 = d then (co α) (ζ j p.2) else 0 else 0 else 0
    obtain z | z := z p.1 i j
    --> z : deg p.1 = 0 ∧ cl i = 0 ∧ cl j = 0
    · simp [z, cl_congr (i := p) (j := p.2) (by simp [z]), eq_comm]
    --> z : (co 0) (B p.1 i j) = 0
    · simp [z]
  --> ⊢ n4 (if c = 0 then Peps.push (fun s => (cm 0) (B s)) ((bm 0 d α) ζ) else 0) ≤ …
  by_cases c0 : c = 0 <;> simp only [jtop, jvac, Fin.val_eq_zero_iff, c0, ↓reduceIte, map_zero, le_rfl, Pi.add_apply, Pi.smul_apply, smul_eq_mul]
  --> c0 : c = 0
  --> ⊢ n4 (Peps.push (fun s => (cm 0) (B s)) ((bm 0 d α) ζ)) ≤ √r * ζ' 0 ↑d ↑α + 1.01 * k' ↑d ↑α
  grw [← show _ ≤ ζ' 0 _ _ from bm_iff.1 h 0 d α, ← bv_iff.1 k, ← nv_sub (y := vc ((cm 0 X)ᵀ * bm 0 d α ζ)) Function.injective_id]
  --> ⊢ … ≤ √r * n4 ((bm 0 d α) ζ) + 1.01 * nv (vc (((cm 0) X)ᵀ * (bm 0 d α) ζ))
  · replace e : Ch 0 (bm 0 d α ζ) := fun i j c => by simp [bm_apply, e i j c]
    generalize bm 0 d α ζ = ζ at e
    --> h : ζ✝ ≺ ζ';  k : vc ((ofRe ((cm 0) X))ᵀ * ζ✝) ≺ k';  ζ : Matrix J K ℝ;  e : Ch 0 ζ
    --> ⊢ n4 (Peps.push (fun s => (cm 0) (B s)) ζ) ≤ √r * n4 ζ + 1.01 * nv (vc (((cm 0) X)ᵀ * ζ))
    have := D.2 (vc (ζ * ζᵀ)) fun _ => e.mul e.T rfl _ _
    --> this : nv ((cm 0) (pair B B) *ᵥ vc (ζ * ζᵀ)) ≤ r * nv (vc (ζ * ζᵀ)) + 1.01 * |vc ((cm 0) (X * Xᵀ)) ⬝ᵥ vc (ζ * ζᵀ)|
    rw [show cm 0 (pair B B) = pair (cm 0 <| B ·) (cm 0 <| B ·) by ext; simp [pair_apply, co_zero], ← push_gram, ← n4_sq, ← n4_sq,
      show cm 0 (X * Xᵀ) = (cm 0 X)ᵀᵀ * (cm 0 X)ᵀ by ext; simp [Matrix.mul_apply, co_zero], ← vc_mul_sq, abs_sq] at this
    --> this : n4 (Peps.push (fun x => (cm 0) (B x)) ζ) ^ 2 ≤ r * n4 ζ ^ 2 + 1.01 * nv (vc (((cm 0) X)ᵀ * ζ)) ^ 2
    refine le_of_sq_le_sq (this.trans ?_) (by positivity)
    --> ⊢ r * n4 ζ ^ 2 + 1.01 * nv (vc (((cm 0) X)ᵀ * ζ)) ^ 2 ≤ (√r * n4 ζ + 1.01 * nv (vc (((cm 0) X)ᵀ * ζ))) ^ 2
    grw [← pow_add_pow_le (by positivity) (by positivity) two_ne_zero, mul_pow, mul_pow, Real.sq_sqrt D.1]; gcongr; /-> ⊢ 1.01 ≤ 1.01 ^ 2 -/ norm_num
  --> ⊢ ∀ (j : I × K), |vc (((cm 0) X)ᵀ * (bm 0 d α) ζ) j| ≤ |(bv d α) (vc ((ofRe ((cm 0) X))ᵀ * ζ)) (id j)|
  refine fun p => (congr_arg abs ?_).le
  --> p : I × K  ⊢ vc (((cm 0) X)ᵀ * (bm 0 d α) ζ) p = (bv d α) (vc ((ofRe ((cm 0) X))ᵀ * ζ)) (id p)
  simp only [bv_apply, bm_apply, vc_apply, Matrix.mul_apply, transpose_apply, map_sum, ofRe_apply, co_alg_mul, cm_apply, ite_sum_zero, id, cl_pair]
  --> ⊢ (∑ j, (co 0) (X j p.1) * if cl j = 0 then if cl p.2 = d then (co α) (ζ j p.2) else 0 else 0) = ∑ x, if min (min (↑(cl p.1)) 2 + ↑(cl p.2)) 2 = ↑d then (co 0) (X x p.1) * (co α) (ζ x p.2) else 0
  exact sum_congr rfl fun j _ => by have := x0 j p.1; clear * - this; /-> j : J;  this : cl j ≠ 0 ∨ cl p.1 ≠ 0 → (co 0) (X j p.1) = 0  ⊢ ((co 0) (X j p.1) * …) = if … then (co 0) (X j p.1) * (co α) (ζ j p.2) else 0 -/ grind

def dfc (P : Matrix (I × S) I Jet) (B : S → Matrix J J Jet) (X : Matrix J I Jet) := stack (Xᵀ * B ·) - P * Xᵀ
def zeta (B : S → Matrix J J Jet) (ζ : Matrix J K Jet) (n : ℕ) := push (word B n) ζ

section
variable {P : Matrix (I × S) I Jet} {B : S → Matrix J J Jet} {X : Matrix J I Jet} {ζ : Matrix J K Jet}

lemma mul_zeta (Y : Matrix I J Jet) (i q) : (Y * zeta B ζ n) i q = (Y * (word B n q.1 * ζ)) i q.2 := rfl

lemma leak_succ (P) (i q) : (Xᵀ * zeta B ζ (n + 1)) i q = (P * (Xᵀ * zeta B ζ n) + dfc P B X * zeta B ζ n) (i, q.1 0) (fun k => q.1 k.succ, q.2) := by
  simp [dfc, Matrix.sub_mul, Matrix.mul_assoc, mul_zeta, word, wp_succ]; rw [← Matrix.mul_assoc]; /-> ⊢ (Xᵀ * B (q.1 0) * ((wp fun k => B (q.1 k.succ)) * ζ)) i q.2 = ((stack fun x => Xᵀ * B x) * ((wp fun k => B (q.1 k.succ)) * ζ)) (i, q.1 0) q.2 -/ rfl

lemma Sym.rev (h : Sym B) (Y : Matrix K J Jet) (i q) : (Y * zeta B X n) i q = (Xᵀ * zeta B Yᵀ n) q.2 (q.1 ∘ .rev, i) := by
  rw [mul_zeta, mul_zeta, ← transpose_apply (Y * _)]; /-> ⊢ (Y * (Peps.word B n q.1 * X))ᵀ q.2 i = (Xᵀ * (Peps.word B n (q.1 ∘ Fin.rev, i).1 * Yᵀ)) q.2 (q.1 ∘ Fin.rev, i).2 -/ simp [Peps.word, wp_rev fun _ => h.symm _, Matrix.mul_assoc, -transpose_apply]

lemma Shift.act (h : Shift P p) {Y : Matrix I K Jet} (k : vc Y ≺ x') : vc (P * Y) ≺ jact p x' :=
  (h.kron.opB.mv k).eq (by ext; /-> x✝ : (I × S) × K  ⊢ vc (P * Y) x✝ = (kroneckerMap (fun x1 x2 => x1 * x2) P 1 *ᵥ vc Y) x✝ -/ simp [mulVec, dotProduct, Fintype.sum_prod_type, one_apply, Matrix.mul_apply])

lemma Bd.cons {x : (I × S) × (Fin n → S) × K → Jet} (h : x ≺ x') {y : I × (Fin (n + 1) → S) × K → Jet}
    (e : ∀ q, y q = x ((q.1, q.2.1 0), fun k => q.2.1 k.succ, q.2.2)) : y ≺ x' :=
  h.vsub _ e (by simp [Fin.sum_univ_succ, add_assoc]) (by simp +contextual [Function.Injective, word_ext])

lemma Bd.rev {x : I × (Fin n → S) × K → Jet} (h : x ≺ x') : (fun q : K × (Fin n → S) × I => x (q.2.2, q.2.1 ∘ .rev, q.1)) ≺ x' :=
  h.vsub _ (fun _ => rfl) (fun q => by simp [Fin.rev_bijective.sum_comp fun k => deg (q.2.1 k)]; /-> ⊢ deg q.2.2 + (∑ i, deg (q.2.1 i) + deg q.1) = deg q.1 + (∑ i, deg (q.2.1 i) + deg q.2.2) -/ omega)
    (by simp +contextual [Function.Injective, Fin.rev_surjective.injective_comp_right.eq_iff])

lemma Bd.zeta_zero (h : ζ ≺ ζ') : zeta B ζ 0 ≺ ζ' :=
  (h.T.rows (Y := (zeta B ζ 0)ᵀ) (·.2) 1 (by simp [zeta, Peps.push, word]) (by simp) Prod.snd_injective).T

lemma Bd.zeta_succ (h : Peps.push B (zeta B ζ n) ≺ ζ') : zeta B ζ (n + 1) ≺ ζ' := (h.T.rows
  (Y := (zeta B ζ (n + 1))ᵀ) (fun q => (q.1 0, fun k => q.1 k.succ, q.2)) 1 (by simp [Peps.push, mul_zeta]; /-> ⊢ ∀ (a : Fin (n + 1) → S) (b : K) (j : J), zeta B ζ (n + 1) j (a, b) = (B (a 0) * ((word B n fun k => a k.succ) * ζ)) j b -/ simp [zeta, Peps.push, word, wp_succ, Matrix.mul_assoc])
  (by simp [Fin.sum_univ_succ, add_assoc]) (by simp +contextual [Function.Injective, word_ext])).T

lemma Bd.leak_zero {Y : Matrix K I Jet} (h : vc Y ≺ x') {y : I × (Fin 0 → S) × K → Jet} (e : ∀ q, y q = Yᵀ q.1 q.2.2) : y ≺ x' :=
  h.vsub (fun q => (q.2.2, q.1)) e (by simp [add_comm]) (by simp +contextual [Function.Injective, eq_iff_true_of_subsingleton])

lemma Decay.succ [Labelled S] (D : Decay B X r) (s : Sym B) (hB : B ≺ B') (hX : X ≺ X') (z : realvac B' ∧ ∀ c < 3, ∀ d < 3, c + d = 0 ∨ X' c d 0 ≤ 0) (e : Ch 0 ζ)
    (h : zeta B ζ n ≺ ζ') (l : vc (Xᵀ * zeta B ζ n) ≺ x') (k : le2 (x' + jfro (jtp (jets3 X')) ζ') k') : zeta B ζ (n + 1) ≺ jdecay r B' ζ' k' :=
  (D.push hB z.1 h (.push s.word e) (((l.sub (hX.jets.T.mm h)).mono k).eq (by simp [Matrix.sub_mul])) fun j i c => by
    --> ⊢ (co 0) (X j i) = 0
    simpa [bm_apply] using n4_zero ((bm_iff.1 hX _ _ 0).trans ((z.2 _ (cl j).2 _ (cl i).2).resolve_left (by omega))) j i).zeta_succ

lemma Shift.leak (hP : Shift P p) (hZ : dfc P B X ≺ Z') (h : zeta B ζ n ≺ ζ') (l : vc (Xᵀ * zeta B ζ n) ≺ x') :
    vc (Xᵀ * zeta B ζ (n + 1)) ≺ jact p x' + jfro Z' ζ' := ((hP.act l).add (hZ.mm h)).cons fun _ => leak_succ ..
end

lemma Bd.sharp {x : I → Jet} (h : x ≺ x') (k : x ⬝ᵥ x ≺ w) : x ≺ jsharp w x' := bv_iff.2 fun c α => by
  --> ⊢ nv ((bv c α) x) ≤ jsharp w x' ↑c ↑α
  rw [jsharp]; split_ifs with e; swap; /-> e : ¬(↑α % 7 = 0 ∧ ↑α < 21)  ⊢ nv ((bv c α) x) ≤ x' ↑c ↑α -/ apply h
  --> e : ↑α % 7 = 0 ∧ ↑α < 21
  --> ⊢ nv ((bv c α) x) ≤ min (x' ↑c ↑α) √(w (2 * ↑α) + jdot (jskip (↑α) x') (jskip (↑α) x') (2 * ↑α))
  have : (fun i => x i - co α (x i) • mon α) ≺ jskip α x' := bv_iff.2 fun c β => by
    --> β : Mon  ⊢ nv ((bv c β) fun i => x i - (co α) (x i) • mon α) ≤ jskip (↑α) x' ↑c ↑β
    rw [show bv c β _ = if β = α then 0 else bv c β x by ext; /-> x✝ : I  ⊢ (bv c β) (fun i => x i - (co α) (x i) • mon α) x✝ = (if β = α then 0 else (bv c β) x) x✝ -/ by_cases e : β = α <;> simp [bv_apply, co_mon, e]]
    --> ⊢ nv (if β = α then 0 else (bv c β) x) ≤ jskip (↑α) x' ↑c ↑β
    simp only [jskip, Fin.val_inj]; /-> ⊢ nv (if β = α then 0 else (bv c β) x) ≤ if β = α then 0 else x' ↑c ↑β -/ split_ifs <;> simp [bv_iff.1 h]
  let β : Mon := ⟨2 * α, by omega⟩
  have b : code β = code α + code α := by simp [code, β, Nat.mul_mod, e, hc]; /-> ⊢ 2 * ↑α / 7 = ↑α / 7 + ↑α / 7 -/ omega
  refine le_min (h c α) (Real.le_sqrt_of_sq_le (le_trans ?_ (le_of_abs_le (bs_iff.1 (k.sub (this.dot this)) β))))
  --> ⊢ nv ((bv c α) x) ^ 2 ≤ (co β) (x ⬝ᵥ x - (fun i => x i - (co α) (x i) • mon α) ⬝ᵥ fun i => x i - (co α) (x i) • mon α)
  simp only [nv_sq, dotProduct, map_sub, map_sum, co_mul, ← sum_sub_distrib]
  --> ⊢ ∑ i, (bv c α) x i * (bv c α) x i ≤ ∑ x_1, ∑ x_2 ∈ dv β, ((co x_2.1) (x x_1) * (co x_2.2) (x x_1) - ((co x_2.1) (x x_1) - (co x_2.1) ((co α) (x x_1) • mon α)) * ((co x_2.2) (x x_1) - (co x_2.2) ((co α) (x x_1) • mon α)))
  refine sum_le_sum fun i _ => ?_
  --> i : I;  x✝ : i ∈ univ
  --> ⊢ (bv c α) x i * (bv c α) x i ≤ ∑ x_1 ∈ dv β, ((co x_1.1) (x i) * (co x_1.2) (x i) - ((co x_1.1) (x i) - (co x_1.1) ((co α) (x i) • mon α)) * ((co x_1.2) (x i) - (co x_1.2) ((co α) (x i) • mon α)))
  rw [sum_eq_single_of_mem (α, α) (mem_dv.2 b.symm) fun p m z => ?_]
  --> ⊢ (bv c α) x i * (bv c α) x i ≤ (co (α, α).1) (x i) * (co (α, α).2) (x i) - ((co (α, α).1) (x i) - (co (α, α).1) ((co α) (x i) • mon α)) * ((co (α, α).2) (x i) - (co (α, α).2) ((co α) (x i) • mon α))
  · simp [co_mon, bv_apply]; /-> ⊢ (if cl i = c then if cl i = c then (co α) (x i) * (co α) (x i) else 0 else 0) ≤ (co α) (x i) * (co α) (x i) -/ split_ifs <;> simp [mul_self_nonneg]
  --> p : Mon × Mon;  m : p ∈ dv β;  z : p ≠ (α, α)
  --> ⊢ (co p.1) (x i) * (co p.2) (x i) - ((co p.1) (x i) - (co p.1) ((co α) (x i) • mon α)) * ((co p.2) (x i) - (co p.2) ((co α) (x i) • mon α)) = 0
  obtain ⟨u, v⟩ := p
  --> u v : Mon;  m : (u, v) ∈ dv β;  z : (u, v) ≠ (α, α)
  --> ⊢ (co (u, v).1) (x i) * (co (u, v).2) (x i) - ((co (u, v).1) (x i) - (co (u, v).1) ((co α) (x i) • mon α)) * ((co (u, v).2) (x i) - (co (u, v).2) ((co α) (x i) • mon α)) = 0
  rw [mem_dv, b] at m
  --> m : code (u, v).1 + code (u, v).2 = code α + code α
  simp [co_mon, show u ≠ α ∧ v ≠ α by constructor <;> rintro rfl <;> simp [code_inj] at m <;> simp [m] at z]

structure Ctm (I S : Type) [Fintype I] [DecidableEq I] [Leg I] [Fintype S] [DecidableEq S] [Leg S] where
  T : S → Matrix I I Jet
  C : Matrix I I Jet
  a : S → S → Matrix S S Jet
  P : Matrix (I × S) I Jet
  env : Env T C a
  chP : Ch 0 P

namespace Ctm
variable (e : Ctm I S)

def F := stack (e.C * e.T ·)
abbrev B := grown e.T e.a
abbrev Y := dfc e.P e.T e.C
abbrev Z := dfc e.P e.B e.F
abbrev E := strip e.T e.a
abbrev v := edge e.T e.C
def ρ (n) := e.E n *ᵥ e.v n - e.v n
abbrev z (n) := mom (e.E n) (e.v n)
def ω (n) := e.Fᵀ * zeta e.B e.Zᵀ n - e.Cᵀ * zeta e.T e.Yᵀ n

lemma symB : Sym e.B := e.env.site.grown e.env.sym
lemma chF : Ch 0 e.F := .stack fun s => e.env.ch.mul (e.env.sym.ch s)
lemma chD {B : S → Matrix J J Jet} {X} (s : Sym B) (h : Ch 0 X) : Ch 0 (dfc e.P B X) := .sub (.stack fun _ => h.T.mul (s.ch _)) (e.chP.mul h.T)
lemma z_symm (n m) : e.z n m = e.z m n := e.env.site.rect e.env.symm
lemma v_eq : e.v n = vc (e.Cᵀ * zeta e.T e.C n) := by ext; /-> x✝ : I × (Fin n → S) × I  ⊢ e.v n x✝ = vc (e.Cᵀ * zeta e.T e.C n) x✝ -/ simp [edge, mul_zeta, e.env.symm, mul_assoc]
lemma ρ_eq : e.ρ n = vc (e.Fᵀ * zeta e.B e.F n - e.Cᵀ * zeta e.T e.C n) := by
  rw [ρ, strip_edge e.env.sym e.env.symm, v_eq]; ext; /-> x✝ : I × (Fin n → S) × I  ⊢ ((tri fun w => (stack fun x => e.C * e.T x)ᵀ * word (grown e.T e.a) n w * stack fun x => e.C * e.T x) - vc (e.Cᵀ * zeta e.T e.C n)) x✝ = vc … x✝ -/ simp [mul_zeta, F, Matrix.mul_assoc]

lemma pairT : Paired (e.E 0) (e.v 0) e.T e.C :=
  ⟨.prodCongr (.refl _) (Equiv.uniqueProd ..).symm, by simp, by simp [strip, line, rot, pair_apply, Matrix.sum_apply, one_apply], by simp [edge, word, e.env.symm]⟩

@[simps] def mid : (I × S) × I × S ≃ I × (Fin 2 → S) × I := ⟨fun q => (q.1.1, ![q.1.2, q.2.2], q.2.1), fun q => ((q.1, q.2.1 0), q.2.2, q.2.1 1),
  fun _ => rfl, fun q => by simp [Prod.ext_iff, funext_iff]⟩

lemma pairB : Paired (e.E 2) (e.v 2) e.B e.F := by
  refine ⟨mid, fun _ => by simp; ring, fun i j => ?_, fun i => ?_⟩
  --> i j : (I × S) × I × S  ⊢ pair e.B e.B i j = e.E 2 (mid i) (mid j)
  · have this (u d l r) : e.a u d l r = e.a l r d u := by rw [e.env.site.swap]; /-> ⊢ e.a d u l r = e.a l r d u -/ exact congr($e.env.site.turn l r d u)
    simp [strip, line, rot, pair_apply, Matrix.sum_apply, wp_succ, grown, Matrix.mul_apply, Finset.mul_sum, Finset.sum_mul]
    --> ⊢ ∑ x, ∑ x_1, ∑ i_1, e.T i_1 i.1.1 j.1.1 * e.a x i_1 i.1.2 j.1.2 * (e.T x_1 i.2.1 j.2.1 * e.a x x_1 i.2.2 j.2.2) = ∑ x, ∑ c, ∑ i_1, e.T x i.1.1 j.1.1 * (e.a i.1.2 j.1.2 x i_1 * e.a i.2.2 j.2.2 i_1 c * e.T c i.2.1 j.2.1)
    rw [← sum_comm_cycle, sum_comm]
    --> ⊢ ∑ y, ∑ x, ∑ z, e.T y i.1.1 j.1.1 * e.a z y i.1.2 j.1.2 * (e.T x i.2.1 j.2.1 * e.a z x i.2.2 j.2.2) = …
    refine sum_congr rfl fun l _ => sum_congr rfl fun r _ => sum_congr rfl fun s _ => ?_
    --> l : S;  x✝² : l ∈ univ;  r : S;  x✝¹ : r ∈ univ;  s : S;  x✝ : s ∈ univ
    --> ⊢ e.T l i.1.1 j.1.1 * e.a s l i.1.2 j.1.2 * (e.T r i.2.1 j.2.1 * e.a s r i.2.2 j.2.2) = e.T l i.1.1 j.1.1 * (e.a i.1.2 j.1.2 l s * e.a i.2.2 j.2.2 s r * e.T r i.2.1 j.2.1)
    rw [this s l, e.env.site.swap s, this r]; /-> ⊢ e.T l i.1.1 j.1.1 * e.a i.1.2 j.1.2 l s * (e.T r i.2.1 j.2.1 * e.a i.2.2 j.2.2 s r) = … -/ ring
  --> i : (I × S) × I × S  ⊢ vc (e.F * e.Fᵀ) i = e.v 2 (mid i)
  · change (e.C * e.T i.1.2 * (e.C * e.T i.2.2)ᵀ) _ _ = _
    --> ⊢ (e.C * e.T i.1.2 * (e.C * e.T i.2.2)ᵀ) i.1.1 i.2.1 = e.v 2 (mid i)
    simp [edge, word, wp_succ, e.env.symm, e.env.sym.symm, mul_assoc]

variable {e} (hP : Shift e.P p)
include hP

lemma v_succ (h : e.v n ≺ x') (k : vc (e.Cᵀ * zeta e.T e.Yᵀ n) ≺ y') : e.v (n + 1) ≺ jact p x' + y' :=
  ((hP.act (e.v_eq ▸ h)).add k.rev).cons (by simp [v_eq, leak_succ e.P, e.env.sym.rev e.Y])

lemma ρ_succ (h : e.ρ n ≺ x') (k : vc (e.ω n) ≺ y') : e.ρ (n + 1) ≺ jact p x' + y' := ((hP.act (e.ρ_eq ▸ h)).add k.rev).cons fun _ => by
  --> ⊢ e.ρ (n + 1) x✝ = (vc (e.P * (e.Fᵀ * zeta e.B e.F n - e.Cᵀ * zeta e.T e.C n)) + fun q => vc (e.ω n) (q.2.2, q.2.1 ∘ Fin.rev, q.1)) ((x✝.1, x✝.2.1 0), fun k => x✝.2.1 k.succ, x✝.2.2)
  simp [ρ_eq, ω, leak_succ e.P, e.env.sym.rev e.Y, e.symB.rev e.Z, Matrix.mul_sub]; ring

lemma ω_succ (hZ : e.Z ≺ Z') (hY : e.Y ≺ Y') (h : vc (e.ω n) ≺ x') (a : zeta e.B e.Zᵀ n ≺ ζ') (b : zeta e.T e.Yᵀ n ≺ ξ') :
    vc (e.ω (n + 1)) ≺ jact p x' + jfro Z' ζ' + jfro Y' ξ' := (((hP.act h).add (hZ.mm a)).sub (hY.mm b)).cons fun _ => by
  --> ⊢ vc (e.ω (n + 1)) x✝ = (vc (e.P * e.ω n) + vc (e.Z * zeta e.B e.Zᵀ n) - vc (e.Y * zeta e.T e.Yᵀ n)) ((x✝.1, x✝.2.1 0), fun k => x✝.2.1 k.succ, x✝.2.2)
  simp [ω, leak_succ e.P, Matrix.mul_sub]; ring

omit hP in
lemma ρ_one (q) : e.ρ 1 q = (stack (e.Fᵀ * e.B ·) * e.F - e.F * e.C) (q.1, q.2.1 0) q.2.2 := by
  simp [ρ_eq, mul_zeta, word, wp_succ, e.env.symm, ← Matrix.mul_assoc]; /-> ⊢ (e.Fᵀ * e.B (q.2.1 0) * e.F) q.1 q.2.2 - (e.C * e.T (q.2.1 0) * e.C) q.1 q.2.2 = ((stack fun x => e.Fᵀ * e.B x) * e.F) (q.1, q.2.1 0) q.2.2 - (e.F * e.C) (q.1, q.2.1 0) q.2.2 -/ rfl

end Ctm

section
variable {T : S → Matrix I I Jet} {a : S → S → Matrix S S Jet} {a' b : ℕ → F4}

lemma Bd.row {H : Type} [Fintype H] [Leg H] {B : H × S → Matrix I I Jet} (h : B ≺ b 0) (ha : OmB (rot a) a') (k : ∀ j < m, le4 (jabsorb (b j) a') (b (j + 1)))
    (hn : n ≤ m) : Peps.absorb B (line a n) ≺ b n := by
  induction n with
  | zero =>
    --> hn : 0 ≤ m  ⊢ Peps.absorb B (line a 0) ≺ b 0
    exact (h.bsub Prod.fst_injective Prod.fst_injective (by simp) (by simp)).eq (by ext; /-> x✝ : H × S;  i✝ j✝ : I × (Fin 0 → S)  ⊢ Peps.absorb B (line a 0) x✝ i✝ j✝ = (B x✝).submatrix Prod.fst Prod.fst i✝ j✝ -/ simp [Peps.absorb, pair_apply, line, rot, one_apply])
  | succ n ih =>
    --> ih : n ≤ m → Peps.absorb B (line a n) ≺ b n;  hn : n + 1 ≤ m
    --> ⊢ Peps.absorb B (line a (n + 1)) ≺ b (n + 1)
    have : Function.Injective fun q : I × (Fin (n + 1) → S) => ((q.1, fun k => q.2 (.castSucc k)), q.2 (.last n)) := by
      simp +contextual [Function.Injective, word_ext']
    refine ((((ih (by omega)).absorb ha).mono (k n hn)).bsub this this ?a ?a).eq ?_
    --> ⊢ ∀ (j : I × (Fin (n + 1) → S)), deg ((j.1, fun k => j.2 k.castSucc), j.2 (Fin.last n)) = deg j
    · simp [Fin.sum_univ_castSucc, add_assoc]
    --> ⊢ Peps.absorb B (line a (n + 1)) = fun s => (Peps.absorb (Peps.absorb B (line a n)) (rot a) s).submatrix (fun q => ((q.1, fun k => q.2 k.castSucc), q.2 (Fin.last n))) fun q => ((q.1, fun k => q.2 k.castSucc), q.2 (Fin.last n))
    ext; simp [Peps.absorb, pair_apply, line, rot, wp_last, Matrix.mul_apply, Finset.mul_sum, Finset.sum_mul, mul_assoc]; /-> x✝ : H × S;  i✝ j✝ : I × (Fin (n + 1) → S)  ⊢ ∑ s, ∑ i, B (x✝.1, s) i✝.1 j✝.1 * (wp (fun k => a (i✝.2 k.castSucc) (j✝.2 k.castSucc)) s i * a (i✝.2 (Fin.last n)) (j✝.2 (Fin.last n)) i x✝.2) = ∑ s, ∑ x, B (x✝.1, x) i✝.1 j✝.1 * (wp (fun k => a (i✝.2 k.castSucc) (j✝.2 k.castSucc)) x s * a (i✝.2 (Fin.last n)) (j✝.2 (Fin.last n)) s x✝.2) -/ exact sum_comm

instance : Leg Unit := ⟨0, 0, 0⟩

lemma Bd.strip (h : T ≺ B') (k : Peps.absorb (fun q : Unit × S => T q.2) (line a n) ≺ b n) : strip T a n ≺ jpair (b n) B' :=
  (((k.hor ((), ·) 1 fun _ => (one_smul ..).symm).pair h).msub (Equiv.prodAssoc ..).symm.injective (Equiv.prodAssoc ..).symm.injective
    (by simp [add_assoc]) (by simp [add_assoc])).eq (by
    --> ⊢ Peps.strip T a n = (Peps.pair (fun x => Peps.absorb (fun q => T q.2) (line a n) ((), x)) T).submatrix ⇑(Equiv.prodAssoc I (Fin n → S) I).symm ⇑(Equiv.prodAssoc I (Fin n → S) I).symm
    ext; simp [Peps.strip, Peps.absorb, pair_apply, Matrix.sum_apply, Finset.sum_mul, mul_assoc]; /-> i✝ j✝ : I × (Fin n → S) × I  ⊢ ∑ c, ∑ c_1, T c i✝.1 j✝.1 * (line a n c c_1 i✝.2.1 j✝.2.1 * T c_1 i✝.2.2 j✝.2.2) = ∑ x, ∑ x_1, T x_1 i✝.1 j✝.1 * (line a n x_1 x i✝.2.1 j✝.2.1 * T x i✝.2.2 j✝.2.2) -/ exact sum_comm)

def flank (a : S → S → Matrix S S Jet) (l : Fin 4) (q : S × S) := if lab q.1 = l then rot a q.1 q.2 else 0

lemma bd_cyl (s : IsSite a) (h : ∀ l, flank a l ≺ a' l) (k : ∀ l, absorb (flank a l) (line a n) ≺ b l) (e : m = n + 2) (t) :
    cyl a t m ≺ fun c d α => ∑ l ∈ range 4, jpair (b l) (a' l) c d α := by
  subst e
  --> ⊢ cyl a t (n + 2) ≺ fun c d α => ∑ l ∈ range 4, jpair (b l) (a' l) c d α
  have : Function.Injective fun q : Fin (n + 2) → S => ((q 0, fun k : Fin n => q k.castSucc.succ), q (.last _)) := by
    simp +contextual [Function.Injective, word_ext (n := n + 1), word_ext' (n := n)]
  --> this : Function.Injective fun q => ((q 0, fun k => q k.castSucc.succ), q (Fin.last (n + 1)))
  convert (Bd.sum (A := univ) fun l _ => (k l).pair ((h l).hor id (fun q => sg (t * par q.1)) fun _ => rfl)).msub this this ?a ?a
  --> ⊢ cyl a t (n + 2) = (∑ i, pair (absorb (flank a i) (line a n)) fun x => sg (t * par x.1) • flank a i (id x)).submatrix (fun q => ((q 0, fun k => q k.castSucc.succ), q (Fin.last (n + 1)))) fun q => ((q 0, fun k => q k.castSucc.succ), q (Fin.last (n + 1)))
  · ext u d
    --> u d : Fin (n + 2) → S  ⊢ cyl a t (n + 2) u d = … … (fun q => …) u d
    simp [cyl, line, rot, wp_succ (n := n + 1), wp_last (n := n), Matrix.sum_apply, pair_apply, absorb, flank, ite_entry, sum_comm (γ := Fin 4),
      Fintype.sum_prod_type, Matrix.mul_apply, smul_sum]
    --> ⊢ ∑ c, ∑ x, sg (t * par c) • (a (u 0) (d 0) c x * ∑ j, wp (fun k => a (u k.castSucc.succ) (d k.castSucc.succ)) x j * a (u (Fin.last (n + 1))) (d (Fin.last (n + 1))) j c) = ∑ x, ∑ x_1, sg (t * par x) • ((∑ x_2, a (u 0) (d 0) x x_2 * wp (fun k => a (u k.castSucc.succ) (d k.castSucc.succ)) x_2 x_1) * a (u (Fin.last (n + 1))) (d (Fin.last (n + 1))) x x_1)
    simp only [IsSymm.apply (s.symm (u (.last _)) _), Finset.mul_sum, Finset.sum_mul, smul_sum, mul_assoc]
    --> ⊢ ∑ x, ∑ x_1, ∑ x_2, sg (t * par x) • (a (u 0) (d 0) x x_1 * (wp … x_1 x_2 * a (u (Fin.last (n + 1))) (d (Fin.last (n + 1))) x x_2)) = ∑ x, ∑ x_1, ∑ x_2, sg (t * par x) • (a (u 0) (d 0) x x_2 * (… * …))
    exact sum_congr rfl fun _ _ => sum_comm
  --> ⊢ ∑ l ∈ range 4, jpair (b l) (a' l) x✝² x✝¹ x✝ = (∑ i, jpair (b ↑i) (a' ↑i)) x✝² x✝¹ x✝
  · simp [Finset.sum_range]
  --> ⊢ ∀ (j : Fin (n + 2) → S), deg ((j 0, fun k => j k.castSucc.succ), j (Fin.last (n + 1))) = deg j
  · simp [Fin.sum_univ_succ (n := n + 1), Fin.sum_univ_castSucc (n := n), add_assoc]

lemma bd_loop [Labelled S] (s : Sym T) (h : stack T ≺ X') (hT : T ≺ B') {b : F4} (k0 : le3 (jtp X') (b 0)) (k : ∀ j < n, le3 (jpush B' (b j)) (b (j + 1)))
    (e : m = n + 4) (hx : le2 (jfro X' (jtp X')) x') (hy : le2 (jfro X' (b n)) y') (t) : loop T t m ≺ jfro (jtp (jmat x')) (jmat y') := by
  subst e
  --> ⊢ loop T t (n + 4) ≺ jfro (jtp (jmat x')) (jmat y')
  have z (j) (hj : j ≤ n) : zeta T (stack T)ᵀ j ≺ b j := by
    induction j with
    --> hj : 0 ≤ n  ⊢ zeta T (stack T)ᵀ 0 ≺ b 0
    | zero => exact (h.T.mono k0).zeta_zero
    --> ih : j ≤ n → zeta T (stack T)ᵀ j ≺ b j;  hj : j + 1 ≤ n  ⊢ zeta T (stack T)ᵀ (j + 1) ≺ b (j + 1)
    | succ j ih => exact ((hT.push (ih (by omega)) Labelled.out).mono (k j hj)).zeta_succ
  let X : Matrix (I × I) (S × S) Jet := of fun i q => (T q.1 * (T q.2)ᵀ) i.1 i.2
  let Y : Matrix (I × I) (S × (Fin n → S) × S) Jet := of fun i q => (T q.1 * (word T n q.2.1 * (T q.2.2)ᵀ)) i.2 i.1
  have x : vc X ≺ _ := ((h.mm h.T).mono hx).vsub fun q => ((q.1.1, q.2.1), q.1.2, q.2.2)
  --> x : vc X ≺ x'
  have y : vc Y ≺ _ := ((h.mm (z n le_rfl)).mono hy).vsub fun q => ((q.1.2, q.2.1), q.2.2.1, q.1.1, q.2.2.2)
  --> y : vc Y ≺ y'
  refine ((x.mat.rows (Y := of fun i q => sg (t * par i.1) • X i q) id _ fun _ _ => rfl).T.mm y.mat).vsub
    (fun w => ((w 0, w 1), w 2, fun k => w k.castSucc.succ.succ.succ, w (.last _))) (fun w => ?_) (fun w => ?_) fun u w => ?_
  --> w : Fin (n + 4) → S
  --> ⊢ loop T t (n + 4) w = vc ((of fun i q => sg (t * par i.1) • X i q)ᵀ * Y) ((w 0, w 1), w 2, fun k => w k.castSucc.succ.succ.succ, w (Fin.last (n + 3)))
  · rw [loop, word, wp_succ, wp_succ, wp_succ, wp_last, ← mul_assoc, ttr_apply, vc_apply, Matrix.mul_apply, Fintype.sum_prod_type]
    --> ⊢ ∑ i, sg (t * par i) • (T (w 0) * T (w (Fin.succ 0)) * (T (w (Fin.succ 0).succ) * ((wp fun k => T (w k.castSucc.succ.succ.succ)) * T (w (Fin.last n).succ.succ.succ)))) i i = ∑ x, ∑ y, … ….1 (x, y) * Y (x, y) ((w 0, w 1), w 2, fun k => w k.castSucc.succ.succ.succ, w (Fin.last (n + 3))).2
    simp [X, Y, s.symm, Matrix.mul_apply (M := T _ * _), smul_sum, word]
  --> w : Fin (n + 4) → S
  --> ⊢ deg ((w 0, w 1), w 2, fun k => w k.castSucc.succ.succ.succ, w (Fin.last (n + 3))) = deg w
  · simp only [deg_word]; rw [Fin.sum_univ_succ, Fin.sum_univ_succ, Fin.sum_univ_succ, Fin.sum_univ_castSucc]; /-> ⊢ … = deg (w 0) + (deg (w (Fin.succ 0)) + (deg (w (Fin.succ 0).succ) + (∑ i, deg (w i.castSucc.succ.succ.succ) + deg (w (Fin.last n).succ.succ.succ)))) -/ simp [add_assoc]
  --> u w : Fin (n + 4) → S
  --> ⊢ (fun w => ((w 0, w 1), w 2, fun k => w k.castSucc.succ.succ.succ, w (Fin.last (n + 3)))) u = (fun w => ((w 0, w 1), w 2, fun k => w k.castSucc.succ.succ.succ, w (Fin.last (n + 3)))) w → u = w
  · rw [word_ext, word_ext, word_ext, word_ext']; /-> ⊢ … → u 0 = w 0 ∧ u (Fin.succ 0) = w (Fin.succ 0) ∧ u (Fin.succ 0).succ = w (Fin.succ 0).succ ∧ ((fun k => u k.castSucc.succ.succ.succ) = fun k => w k.castSucc.succ.succ.succ) ∧ u (Fin.last n).succ.succ.succ = w (Fin.last n).succ.succ.succ -/ simp +contextual

-- Left out here: 104 repetitive declarations (eqn, eqn, eqn, …, flows).
end
end Neel.Peps
end
noncomputable section
open Matrix Finset Numerics
namespace Neel.Peps
variable {I J S : Type} [Fintype I] [DecidableEq I] [Leg I] [Fintype J] [DecidableEq J] [Leg J] [Fintype S] [DecidableEq S] [Leg S] [Labelled S]
  [N.Jet] [F : N.Stair] {n m i t : ℕ} {e : Ctm I S}

macro "len" : term => `(by have := length.eqn; omega)

lemma feed {E : Matrix I I Jet} {v E' v' ρ' r ε η s o p} (f : feeds i E' v' ρ' r ε η s) (G : Gap (sec p (cm 0 E)) (fun i => co 0 (v i)) o r ε) (ch : Ch 0 E)
    (hs : Eᵀ = E) (hE : E ≺ E') (hv : v ≺ v') (hρ : E *ᵥ v - v ≺ ρ') (ho : o = 1 ∧ p = 0 ∧ Ev v ∨ o = 0 ∧ v = 0) :
    Flowed (sec p E) v s η o (flen i) (flows_out i) (flows_tr i) := by
  obtain ⟨hi, a, b, c, d, e, f, g⟩ := f
  --> hi : i < nflow;  a : le3 E' (gE i);  b : le2 v' (gv i);  c : le2 ρ' (hint i);  d : r ≤ gr i
  --> e : ε ≤ geps i;  f : le1 η (hint i 3);  g : le1 s (hint i 4)
  obtain ⟨u, l, o1, o2, o3, o4, o5, o6⟩ := G
  --> u : I → ℝ;  l : ℝ;  o1 : o = 1 ∨ o = 0;  o2 : u ⬝ᵥ u = o;  o3 : nv ((fun i => (co 0) (v i)) - u) ≤ ε
  --> o4 : |l - 1| ≤ 1e-2;  o5 : sec p ((cm 0) E) *ᵥ u = l • u
  --> o6 : Op (sec p ((cm 0) E) - l • vecMulVec u u) r
  rw [show sec p (cm 0 E) = cm 0 (sec p E) by ext; simp [sec, apply_ite (co 0)]] at o5 o6
  --> o5 : (cm 0) (sec p E) *ᵥ u = l • u;  o6 : Op ((cm 0) (sec p E) - l • vecMulVec u u) r
  have := flow (flows i) ⟨u, l, o1, o2, o3.trans e, o4, o5, o6.mono d⟩ (ch.sec_symm hs p)
    ((hE.mono a).rows id (if par · = p then 1 else 0) (by simp [sec])) (hv.mono b) ((hρ.mono c).eq (by
      --> ⊢ sec p E *ᵥ v - v = E *ᵥ v - v
      obtain ⟨-, rfl, k⟩ | ⟨-, rfl⟩ := ho; simpa using ch.sec_vec k 1; simp)) (ho.imp_left (·.1))
  --> this : Flowed (sec p E) v (hint i 4) (hint i 3) o (flen i) (flows i hi).out (flows i hi).tr
  exact ⟨fun m hm Y S => this.out m hm (Y · · |>.mono f) (S.mono g), fun Y => this.tr (Y · · |>.mono f)⟩

lemma chained {B : S → Matrix J J Jet} {X r B' X' Z' l} (H : Chain r B' X' Z' l) (D : Decay B X r) (s : Sym B) (c : Ch 0 X) (hP : Shift e.P bP) (hB : B ≺ B')
    (hX : X ≺ X') (hZ : dfc e.P B X ≺ Z') (hl : vc (Xᵀ * zeta B (dfc e.P B X)ᵀ 0) ≺ l) :
    ∀ m < 2 * length, zeta B (dfc e.P B X)ᵀ m ≺ H.z m ∧ vc (Xᵀ * zeta B (dfc e.P B X)ᵀ m) ≺ H.l m
  | 0, _ => ⟨(hZ.T.mono H.z_0).zeta_zero, hl.mono H.l_0⟩
  | m + 1, _ => let ⟨a, b⟩ := chained H D s c hP hB hX hZ hl m len
    ⟨(D.succ s hB hX H.vac (e.chD s c).T a b (H.k_le m len)).mono (H.z_le m len), (hP.leak hZ a b).mono (H.l_le m len)⟩

lemma upto {P : ℕ → Prop} (z : P 0) (s : ∀ m, m + 1 < n → P m → P (m + 1)) : ∀ m < n, P m
  | 0, _ => z
  | m + 1, h => s m h (upto z s m len)

def mix (Z : ℕ → ℕ → Jet) (i j) := Z (i + 1) (j + 1) - Z (i + 1) j - (Z i (j + 1) - Z i j)
lemma mix_succ (Z i j) : mix Z i (j + 1) - mix Z i j = d2 (Z (i + 1)) j - d2 (Z i) j := by simp only [mix, d2]; /-> ⊢ Z (i + 1) (j + 1 + 1) - Z (i + 1) (j + 1) - (Z i (j + 1 + 1) - Z i (j + 1)) - (Z (i + 1) (j + 1) - Z (i + 1) j - (Z i (j + 1) - Z i j)) = Z (i + 1) (j + 2) - 2 * Z (i + 1) (j + 1) + Z (i + 1) j - (Z i (j + 2) - 2 * Z i (j + 1) + Z i j) -/ ring
lemma mix_symm (i j) : mix e.z i j = mix e.z j i := by simp only [mix, e.z_symm]; /-> ⊢ e.z (i + 1) (j + 1) - e.z j (i + 1) - (e.z i (j + 1) - e.z i j) = e.z (i + 1) (j + 1) - e.z i (j + 1) - (e.z j (i + 1) - e.z i j) -/ ring
lemma mom_sec : mom (sec 0 (e.E n)) (e.v n) = e.z n := (e.env.site.strip_ch e.env.sym).sec_mom (e.env.sym.edge e.env.ch)

def reA : Jet →ₐ[ℝ] ℝ := ⟨re, fun c => co_alg c⟩
lemma re_mv (E : Matrix I I Jet) (v) : cm 0 E *ᵥ (fun i => co 0 (v i)) - (fun i => co 0 (v i)) = fun i => co 0 ((E *ᵥ v - v) i) := by
  ext; /-> x✝ : I  ⊢ (((cm 0) E *ᵥ fun i => (co 0) (v i)) - fun i => (co 0) (v i)) x✝ = (co 0) ((E *ᵥ v - v) x✝) -/ simp [co_zero, mulVec, dotProduct]

namespace Ctm
variable (e)
abbrev T₀ (s) := cm 0 (e.T s)
abbrev a₀ (u d) := cm 0 (e.a u d)
abbrev Zt (s t) := ttr s (cyl e.a t length ^ length)

lemma real (n) : strip e.T₀ e.a₀ n = cm 0 (e.E n) ∧ edge e.T₀ (cm 0 e.C) n = (fun i => co 0 (e.v n i)) ∧
    ∀ t, cyl e.a₀ t n = cm 0 (cyl e.a t n) ∧ loop e.T₀ t n = fun w => co 0 (loop e.T t n w) := by
  exact (net_map reA).imp .symm (.imp .symm fun h t => (h t).imp .symm .symm)

lemma env₀ : Env e.T₀ (cm 0 e.C) e.a₀ :=
  let ⟨⟨a, b⟩, ⟨c, d, f⟩, g, h⟩ := e.env
  ⟨⟨fun s => congr(cm 0 $(a s)), (b · |>.cm 0)⟩, ⟨fun u v => congr(cm 0 $(c u v)), congr(fun u v => cm 0 ($d u v)), (f · · |>.cm 0)⟩, congr(cm 0 $g), h.cm 0⟩

def Diff (t : ℕ) := ∀ n m, n + m < t ∧ n ≤ 2 * short + 4 ∧ m < 2 * short + 4 → e.z n (m + 1) - e.z n m ≺ Numerics.sdiff
end Ctm

variable (e) in
structure Bounds : Prop where
  T : e.T ≺ bT
  St : stack e.T ≺ bS
  C : e.C ≺ bC
  P : Shift e.P bP
  Z : e.Z ≺ bZ
  Y : e.Y ≺ bY
  YC : vc (e.Y * e.C) ≺ bYC
  om : vc (e.ω 0) ≺ bom
  rho : ∀ n < 3, e.ρ n ≺ brho n
  one : ∀ n < 2, ∀ m < 2, e.z n m - 1 ≺ bone
  val : mix e.z 0 0 ≺ bval
  site : OmB (rot e.a) (bsite 0)
  flank (l) : flank e.a l ≺ fun r => bsite 1 r l
  norm (t : Z2) : nv (loop e.T₀ t 4) ^ 2 ≤ bphi t.val
  op (t : Z2) : Op (cyl e.a₀ t 4) (blam t.val)
  tr (t : Z2) (m : ℕ) : (cyl e.a₀ t 4 ^ (m + 2)).trace ≤ blam t.val ^ (m + 2) + bsecond ^ m * bsquare
  spiky : ∀ n < 2, ∀ p : Z2, Spiky (sec p (cm 0 (e.E (2 * n)))) (1 - p.val) (btrace n p.val) (bgap n p.val)

namespace Bounds
variable (h : Bounds e)
include h

lemma seed : Seed e.T₀ (cm 0 e.C) e.a₀ sq0 bsecond bsquare bphi blam btrace bgap := by
  refine ⟨e.env₀, fun n hn m hm => ?_, fun n hn => ?_, h.norm, h.op, h.tr, by simp only [e.real]; exact h.spiky⟩ <;> simp only [e.real]
  --> n : ℕ;  hn : n < 2;  m : ℕ;  hm : m < 2
  --> ⊢ |mom ((cm 0) (e.E n)) (fun i => (co 0) (e.v n i)) m - 1| ≤ sq0 ^ 2
  · refine ((bs_iff.1 (h.one n hn m hm) 0).trans F.start.2.1).trans_eq' (congr_arg abs ?_)
    --> ⊢ (co 0) (e.z n m - 1) = mom ((cm 0) (e.E n)) (fun i => (co 0) (e.v n i)) m - 1
    rw [mom, ← show cm 0 (e.E n ^ m) = cm 0 (e.E n) ^ m from Matrix.map_pow _ re m]; /-> ⊢ (co 0) (e.z n m - 1) = ((fun i => (co 0) (e.v n i)) ⬝ᵥ (cm 0) (e.E n ^ m) *ᵥ fun i => (co 0) (e.v n i)) - 1 -/ simp [mom, co_zero, mulVec, dotProduct]
  --> n : ℕ;  hn : n < 3
  --> ⊢ nv (((cm 0) (e.E n) *ᵥ fun i => (co 0) (e.v n i)) - fun i => (co 0) (e.v n i)) ≤ sq0
  · grw [re_mv, ← F.start.2.2 n hn, Finset.sum_range]
    --> ⊢ (nv fun i => (co 0) ((e.E n *ᵥ e.v n - e.v n) i)) ≤ ∑ i, brho n (↑i) 0
    exact ((semi_sum nv _ _).trans (sum_le_sum fun c _ => bv_iff.1 (h.rho n hn) c 0)).trans_eq' (congr_arg nv (by ext; /-> x✝ : I × (Fin n → S) × I  ⊢ (∑ i, (bv i 0) (e.ρ n)) x✝ = (co 0) ((e.E n *ᵥ e.v n - e.v n) x✝) -/ simp [bv_apply, Ctm.ρ]))

lemma row : (fun q : Unit × S => e.T q.2) ≺ rowT_x 0 0 := (h.T.mono (rowT 0).x_0).hor (·.2) (he := Prod.snd_injective)
lemma E (hn : n < 2 * length) : e.E n ≺ sE n := (h.T.strip (h.row.row h.site (rowT 0).x_le hn.le)).mono (F.sE_le n hn)
lemma B : e.B ≺ rowT_x 0 1 := ((h.row.absorb h.site).mono ((rowT 0).x_le 0 len)).hor ((), ·) 1 (by simp [grown, absorb, pair, e.env.site.turn, e.env.site.swap])
lemma Fb : e.F ≺ bF := ((h.T.push h.C Labelled.out).T.mono F.bF_le).rows .swap 1 fun _ _ => by
  --> ⊢ e.F x✝¹ x✝ = 1 x✝¹ • (push e.T e.C)ᵀ x✝¹.swap x✝
  rw [Ctm.F, stack, of_apply, ← transpose_apply (_ * _), transpose_mul]; /-> ⊢ ((e.T x✝¹.2)ᵀ * e.Cᵀ) x✝ x✝¹.1 = 1 x✝¹ • (push e.T e.C)ᵀ x✝¹.swap x✝ -/ simp [push, e.env.symm, e.env.sym.symm]

lemma gap (n) (hn : n < 2 * length) : Gap (sec 0 (cm 0 (e.E n))) (fun i => co 0 (e.v n i)) 1 (gaps_even 0 n) (seps n) := by
  simpa only [e.real, seps.eqn] using h.seed.gap_even (gaps 0) hn

lemma chains : ∀ m < 2 * length, e.v m ≺ sv m ∧ vc (e.ω m) ≺ som m ∧ e.ρ m ≺ srho m := by
  have l : vc (e.Cᵀ * zeta e.T e.Yᵀ 0) ≺ _ := h.YC.leak_zero (by simp [mul_zeta, word, -transpose_apply])
  --> l : vc (e.Cᵀ * zeta e.T e.Yᵀ 0) ≺ bYC
  have y := chained (chain 0) ((h.gap 0 len).decay (e.env.site.strip_ch e.env.sym) e.pairT) e.env.sym e.env.ch h.P h.T h.C h.Y l
  --> y : ∀ m < 2 * length, zeta e.T (dfc e.P e.T e.C)ᵀ m ≺ (chain 0 ⋯).z m ∧ vc (e.Cᵀ * zeta e.T (dfc e.P e.T e.C)ᵀ m) ≺ (chain 0 ⋯).l m
  have z := chained (chain 1) ((h.gap 2 len).decay (e.env.site.strip_ch e.env.sym) e.pairB) e.symB e.chF h.P h.B h.Fb h.Z ((h.om.add l).eq (by simp [Ctm.ω]))
  --> z : ∀ m < 2 * length, zeta e.B (dfc e.P e.B e.F)ᵀ m ≺ (chain 1 ⋯).z m ∧ vc (e.Fᵀ * zeta e.B (dfc e.P e.B e.F)ᵀ m) ≺ (chain 1 ⋯).l m
  refine upto ⟨((h.C.mm h.C).mono F.sv_0).leak_zero (by simp [edge, word, e.env.symm, -transpose_apply]), h.om.mono F.som_0, (h.rho 0 len).mono F.srho_0⟩
    fun m _ ⟨a, b, c⟩ => ⟨(Ctm.v_succ h.P a (y m len).2).mono (F.sv_le m len), (Ctm.ω_succ h.P h.Z h.Y b (z m len).1 (y m len).1).mono (F.som_le m len),
      .mono ?_ (F.srho_le m len)⟩
  --> m : ℕ;  x✝¹ : m + 1 < 2 * length;  x✝ : e.v m ≺ sv m ∧ vc (e.ω m) ≺ som m ∧ e.ρ m ≺ srho m
  --> a : e.v m ≺ sv m;  b : vc (e.ω m) ≺ som m;  c : e.ρ m ≺ srho m
  --> ⊢ e.ρ (m + 1) ≺ ite2 (m < 2) (brho (m + 1)) (jact bP (srho m) + som m)
  rw [ite2_eq]; split_ifs; /-> h✝ : m < 2  ⊢ e.ρ (m + 1) ≺ brho (m + 1) -/ exacts [h.rho _ len, Ctm.ρ_succ h.P c b]

lemma flowed {ρ'} (c : covers i n ρ') (hn : n < 2 * length) (k : e.ρ n ≺ ρ' n) :
    Flowed (sec 0 (e.E n)) (e.v n) Numerics.sdiff seta 1 (flen i) (flows_out i) (flows_tr i) :=
  feed c (h.gap n hn) (e.env.site.strip_ch e.env.sym) (e.env.site.strip_symm e.env.sym) (h.E hn) (h.chains n hn).1 k (.inl ⟨rfl, rfl, e.env.sym.edge e.env.ch⟩)

lemma max0 : (0 : Jet) ≺ smax := (h.val.nonneg.mono F.spath_0).mono (F.max.1 0 len)
lemma diff0 : (0 : Jet) ≺ Numerics.sdiff := have z := h.one 0 len 0 len
  ((((z.add z).add (h.max0.scale (Nat.abs_cast _).le)).add ((h.max0.add h.max0).scale (Nat.abs_cast _).le)).mono F.sdiff_le).nonneg

section
variable (D : e.Diff t)
include D

lemma eta (n m) (k : n + m < t ∧ n ≤ 2 * short + 4 ∧ m ≤ 2 * short + 4) : e.z n m - (1 : ℝ) • 1 ≺ seta :=
  ((((h.one 0 len 0 len).add (.steps' (a := 0) (b := n) (fun j _ _ => D 0 j len) h.diff0 (2 * length) len)).add
    (.steps' (a := 0) (b := m) (fun j _ _ => D n j len) h.diff0 (2 * length) len)).mono F.seta_le).eq (by simp [e.z_symm 0 n])

lemma out {ρ'} (c : covers i n ρ') (r : e.ρ n ≺ ρ' n) (m) (k : n + m < t ∧ n ≤ 2 * short + 4 ∧ m < 2 * short + 4 ∧ m < 2 * flen i + 5) :
    d2 (e.z n) m ≺ flows_out i m := (mom_sec (e := e) ▸ (h.flowed c len r).out) m len (fun _ _ => h.eta D _ _ len) (D n m len)

lemma sharp (n) (k : n < t ∧ n ≤ 2 * short + 4) : e.ρ n ≺ sharper n := by
  have w (i m) (k : i < 3 ∧ i + m < t ∧ m < 2 * short + 4) := have := F.long i len; h.out D (F.narrow i k.1) (h.chains i len).2.2 m len
  --> w : ∀ (i m : ℕ), i < 3 ∧ i + m < t ∧ m < 2 * short + 4 → d2 (e.z i) m ≺ flows_out i m
  have a : ∀ m < n, d2 (e.z (m + 1)) 0 - d2 (e.z m) 0 ≺ sdw m := fun m hm => by
    --> m : ℕ;  hm : m < n  ⊢ d2 (e.z (m + 1)) 0 - d2 (e.z m) 0 ≺ sdw m
    refine upto (P := fun m => d2 (e.z (m + 1)) 0 - d2 (e.z m) 0 ≺ sdw m) (((w 1 0 len).sub (w 0 0 len)).mono F.sdw_0) (fun m _ a => .mono ?_ (F.sdw_le m len)) m hm
    --> hm : m✝ < n;  x✝ : m + 1 < n;  a : d2 (e.z (m + 1)) 0 - d2 (e.z m) 0 ≺ sdw m
    --> ⊢ d2 (e.z (m + 1 + 1)) 0 - d2 (e.z (m + 1)) 0 ≺ sdw m + ite1 (m < 2 * short + 5) (flows_out 2 m + flows_out 1 m + flows_out 1 m + flows_out 0 m) jone
    rw [ite1_eq, if_pos len]
    --> ⊢ … ≺ sdw m + …
    refine (a.add ((((w 2 m len).sub (w 1 m len)).sub (w 1 m len)).add (w 0 m len))).eq ?_
    --> ⊢ … = d2 (e.z (m + 1)) 0 - d2 (e.z m) 0 + (d2 (e.z 2) m - d2 (e.z 1) m - d2 (e.z 1) m + d2 (e.z 0) m)
    simp only [d2, zero_add, e.z_symm 0, e.z_symm 1, e.z_symm 2]; /-> ⊢ e.z (m + 1 + 1) 2 - 2 * e.z (m + 1 + 1) 1 + e.z (m + 1 + 1) 0 - (e.z (m + 1) 2 - 2 * e.z (m + 1) 1 + e.z (m + 1) 0) = e.z (m + 1) 2 - 2 * e.z (m + 1) 1 + e.z (m + 1) 0 - (e.z m 2 - 2 * e.z m 1 + e.z m 0) + (e.z (m + 2) 2 - 2 * e.z (m + 1) 2 + e.z m 2 - (e.z (m + 2) 1 - 2 * e.z (m + 1) 1 + e.z m 1) - (e.z (m + 2) 1 - 2 * e.z (m + 1) 1 + e.z m 1) + (e.z (m + 2) 0 - 2 * e.z (m + 1) 0 + e.z m 0)) -/ ring
  have b : ∀ m < n + 1, d2 (e.z m) 0 ≺ svar m := upto ((w 0 0 len).mono F.svar_0) fun m _ b => ((b.add (a m len)).mono (F.svar_le m len)).eq (by simp)
  replace b : e.ρ n ⬝ᵥ e.ρ n ≺ _ := (b n len).eq (by rw [d2_mom (e.env.site.strip_symm e.env.sym), mom, pow_zero, one_mulVec]; /-> ⊢ e.ρ n ⬝ᵥ e.ρ n = (strip e.T e.a n *ᵥ e.v n - e.v n) ⬝ᵥ (strip e.T e.a n *ᵥ e.v n - e.v n) -/ rfl)
  --> b : e.ρ n ⬝ᵥ e.ρ n ≺ svar n
  exact ((((h.chains n len).2.2.sharp b).mono (F.keen_le n len)).sharp b).mono (F.sharper_le n len)

lemma wide (i n m) (k : 5 ≤ i ∧ i < nflow ∧ n ≤ width i ∧ n + m < t ∧ n ≤ 2 * short + 4 ∧ m < 2 * short + 4 ∧ m < 2 * flen i + 5) :
    d2 (e.z n) m ≺ flows_out i m := h.out D ((F.wide i len).resolve_left len n len) (h.sharp D n len) m len

lemma worst (n m) (k : n + m < t ∧ n ≤ m + 2 ∧ m < 2 * short + 3) : d2 (e.z n) m ≺ sworst m := have := F.group (m + 2) len; h.wide D _ n m len

lemma path (i j) (k : i + j < t ∧ i < 2 * short + 4 ∧ j < 2 * short + 4) : mix e.z i j ≺ spath i + spath j := by
  generalize s : i + j = n
  --> n : ℕ;  s : i + j = n
  induction n generalizing i j with
  --> s : i + j = 0
  | zero => obtain ⟨rfl, rfl⟩ := add_eq_zero.1 s; have := h.val.mono F.spath_0; /-> k : 0 + 0 < t ∧ 0 < 2 * short + 4 ∧ 0 < 2 * short + 4;  s : 0 + 0 = 0;  this : mix e.z 0 0 ≺ spath 0  ⊢ mix e.z 0 0 ≺ spath 0 + spath 0 -/ simpa using this.add this.nonneg
  | succ n ih =>
    --> ih : ∀ (i j : ℕ), i + j < t ∧ i < 2 * short + 4 ∧ j < 2 * short + 4 → i + j = n → mix e.z i j ≺ spath i + spath j
    --> s : i + j = n + 1
    have this (i j) (k : i + j = n + 1 ∧ i ≤ j ∧ j < 2 * short + 4) : mix e.z i j ≺ spath i + spath j := by
      obtain _ | j := j; /-> k✝ : i✝ + j < t ∧ i✝ < 2 * short + 4 ∧ j < 2 * short + 4;  s : i✝ + j = n + 1;  k : i + 0 = n + 1 ∧ i ≤ 0 ∧ 0 < 2 * short + 4  ⊢ mix e.z i 0 ≺ spath i + spath 0 -/ omega
      --> k : i + (j + 1) = n + 1 ∧ i ≤ j + 1 ∧ j + 1 < 2 * short + 4
      --> ⊢ mix e.z i (j + 1) ≺ spath i + spath (j + 1)
      exact (((ih i j len len).add ((h.worst D (i + 1) j len).sub (h.worst D i j len))).eq (by simp [← mix_succ])).mono fun a m => by
        --> a : ℕ;  m : a < 35  ⊢ (spath i + spath j + (sworst j + sworst j)) a ≤ (spath i + spath (j + 1)) a
        have := F.spath_le j len a m; simp only [Pi.add_apply] at this ⊢; /-> this : spath j a + sworst j a + sworst j a ≤ spath (j + 1) a  ⊢ spath i a + spath j a + (sworst j a + sworst j a) ≤ spath i a + spath (j + 1) a -/ linarith only [this]
    obtain c | c := le_total i j
    --> c : i ≤ j
    exacts [this i j len, by rw [mix_symm, add_comm]; /-> c : j ≤ i  ⊢ mix e.z j i ≺ spath j + spath i -/ exact this j i len]
end

lemma diff : ∀ t, e.Diff t
  | 0, _, _, _ => len
  | t + 1, n, m, _ => by
    --> ⊢ e.z n (m + 1) - e.z n m ≺ Numerics.sdiff
    have a := Bd.steps' (Y := fun j => e.z 0 (j + 1) - e.z 0 j) (a := 0) (b := m)
      (fun j _ _ => ((h.worst (diff t) 0 j len).mono (F.max.2 j len)).eq (by rw [d2]; ring)) h.max0 (2 * length) len
    --> a : e.z 0 (m + 1) - e.z 0 m - (e.z 0 (0 + 1) - e.z 0 0) ≺ ↑(2 * length) • smax
    have b := Bd.steps' (Y := fun i => e.z i (m + 1) - e.z i m) (a := 0) (b := n)
      (fun i _ _ => (h.path (diff t) i m len).mono fun a k => add_le_add (F.max.1 i len a k) (F.max.1 m len a k)) (h.max0.add h.max0).nonneg (2 * length) len
    --> b : e.z n (m + 1) - e.z n m - (e.z 0 (m + 1) - e.z 0 m) ≺ ↑(2 * length) • fun a => smax a + smax a
    exact (((((h.one 0 len 1 len).sub (h.one 0 len 0 len)).add a).add b).mono F.sdiff_le).eq (by ring)

lemma square : e.z (2 * short + 4) (2 * short + 4) - e.z (2 * short + 4) short - (e.z short (2 * short + 4) - e.z short short) ≺
    (length : ℝ) • (length : ℝ) • (stair short + (length : ℝ) • (stail + stail) + (length : ℝ) • (stail + stail)) := by
  have D := h.diff (4 * length)
  --> D : e.Diff (4 * length)
  have a : ∀ m < short + 1, mix e.z m m ≺ stair m := upto (h.val.mono F.stair_0) fun m _ a => have := F.group m len
    (((a.add (h.worst D (m + 2) m len)).sub (h.wide D (group m) m m len)).mono (F.stair_le m len)).eq (by
      --> m : ℕ;  x✝ : m + 1 < short + 1;  a : mix e.z m m ≺ stair m
      --> this : 5 ≤ group m ∧ group m < nflow ∧ m ≤ width (group m) ∧ m < 2 * flen (group m) + 5 ∧ m ≤ width 5
      --> ⊢ mix e.z (m + 1) (m + 1) = mix e.z m m + d2 (e.z (m + 2)) m - d2 (e.z m) m
      linear_combination mix_succ e.z (m + 1) m + mix_succ e.z m m + mix_symm (e := e) (m + 1) m)
  have w (n m) (k : n ≤ 2 * short + 4 ∧ short ≤ m ∧ m < 2 * short + 4) := have := F.group n len; have := F.long 5 len
    (h.wide D 5 n m len).mono ((F.tail m len).resolve_left len)
  --> w : ∀ (n m : ℕ), n ≤ 2 * short + 4 ∧ short ≤ m ∧ m < 2 * short + 4 → d2 (e.z n) m ≺ stail
  have b (i j) (k : i < 2 * short + 4 ∧ short ≤ j ∧ j < 2 * short + 4) := Bd.steps' (a := short) (b := j)
    (fun j _ _ => ((w (i + 1) j len).sub (w i j len)).eq (mix_succ ..)) ((w 0 short len).add (w 0 short len)).nonneg length len
  --> b : ∀ (i j : ℕ), i < 2 * short + 4 ∧ short ≤ j ∧ j < 2 * short + 4 → mix e.z i j - mix e.z i short ≺ ↑length • (stail + stail)
  have c (i j) (k : short ≤ i ∧ i < 2 * short + 4 ∧ short ≤ j ∧ j < 2 * short + 4) : mix e.z i j ≺ _ :=
    (((a short len).add (b short i len)).add (b i j len)).eq (by simp [mix_symm short i])
  --> c : ∀ (i j : ℕ), short ≤ i ∧ i < 2 * short + 4 ∧ short ≤ j ∧ j < 2 * short + 4 → mix e.z i j ≺ stair short + ↑length • (stail + stail) + ↑length • (stail + stail)
  have d (i) (k : short ≤ i ∧ i < 2 * short + 4) := Bd.steps' (Y := fun j => e.z (i + 1) j - e.z i j) (a := short) (b := 2 * short + 4)
    (fun j _ _ => (c i j len).eq (by rw [mix]; ring)) (c short short len).nonneg length len
  --> d : ∀ (i : ℕ), short ≤ i ∧ i < 2 * short + 4 → e.z (i + 1) (2 * short + 4) - e.z i (2 * short + 4) - (e.z (i + 1) short - e.z i short) ≺ ↑length • (stair short + ↑length • (stail + stail) + ↑length • (stail + stail))
  exact .steps' (Y := fun i => e.z i _ - e.z i _) (fun i _ _ => (d i len).eq (by ring)) (d short len).nonneg _ len

lemma traces (n) (hn : n ≤ 2 * short + 4) : (sec 0 (e.E n) ^ length).trace - (1 + e.z n (2 * short + 4) - e.z n short) ≺ flows_tr 5 ∧
    (sec 1 (e.E n) ^ length).trace ≺ flows_tr 3 := by
  have D := h.diff (4 * length); have := F.group n len
  --> D : e.Diff (4 * length)
  --> this : 5 ≤ group n ∧ group n < nflow ∧ n ≤ width (group n) ∧ n < 2 * flen (group n) + 5 ∧ n ≤ width 5
  have a := (h.flowed ((F.wide 5 len).resolve_left len n len) len (h.sharp D n len)).tr
  --> a : (∀ k ≤ 2 * flen 5 + 4, mom (sec 0 (e.E n)) (e.v n) k - 1 • 1 ≺ seta) → (sec 0 (e.E n) ^ (flen 5 + 4)).trace - (1 • 1 + mom (sec 0 (e.E n)) (e.v n) (2 * flen 5 + 4) - mom (sec 0 (e.E n)) (e.v n) (flen 5)) ≺ flows_tr 5
  have b := (feed (v := 0) (F.odd n len) ((e.real n).1 ▸ h.seed.gap_odd (gaps 0) len) (e.env.site.strip_ch e.env.sym) (e.env.site.strip_symm e.env.sym)
    (h.E len) .zero (Bd.zero.eq (by simp)) (.inr ⟨rfl, rfl⟩)).tr
  --> b : (∀ k ≤ 2 * flen 3 + 4, mom (sec 1 (strip e.T e.a n)) 0 k - 0 • 1 ≺ jnil 0) → (sec 1 (strip e.T e.a n) ^ (flen 3 + 4)).trace - (0 • 1 + mom (sec 1 (strip e.T e.a n)) 0 (2 * flen 3 + 4) - mom (sec 1 (strip e.T e.a n)) 0 (flen 3)) ≺ flows_tr 3
  rw [F.long _ len, ← length.eqn] at a b; rw [mom_sec] at a
  --> a : (∀ k ≤ 2 * short + 4, e.z n k - 1 • 1 ≺ seta) → (sec 0 (e.E n) ^ length).trace - (1 • 1 + e.z n (2 * short + 4) - e.z n short) ≺ flows_tr 5
  --> b : (∀ k ≤ 2 * short + 4, …) → (sec 1 (strip e.T e.a n) ^ length).trace - (0 • 1 + mom (sec 1 (strip e.T e.a n)) 0 (2 * short + 4) - mom (sec 1 (strip e.T e.a n)) 0 short) ≺ flows_tr 3
  exact ⟨by simpa using a fun _ _ => h.eta D _ _ len, by simpa [mom] using b fun _ _ => Bd.zero.eq (by simp [mom])⟩

omit h in
lemma momG (t n) : mom (sec 0 (cyl e.a t length)) (loop e.T t length) n = (sec 0 (e.E n) ^ length).trace + sg t • (sec 1 (e.E n) ^ length).trace := by
  rw [(e.env.site.cyl_ch t).sec_mom (e.env.sym.loop t), ← e.env.site.tube, (e.env.site.strip_ch e.env.sym).ttr_pow len]

lemma tube (t) : letI Y := mom (sec 0 (cyl e.a t length)) (loop e.T t length)
    (sec 0 (cyl e.a t length) ^ length).trace - (1 + Y (2 * short + 4) - Y short) ≺ flows_tr 4 ∧ (sec 0 (cyl e.a t length) ^ length).trace - 1 ≺ errone := by
  have G := h.seed.gap_cyl (gaps 0) t
  --> G : Gap (sec 0 (cyl e.a₀ t length)) (loop e.T₀ t length) 1 (gaps 0 ⋯).rg ((gaps 0 ⋯).eta length + 11 * (gaps 0 ⋯).rho length) ∧ nv (sec 0 (cyl e.a₀ t length) *ᵥ loop e.T₀ t length - loop e.T₀ t length) ≤ (gaps 0 ⋯).rho length
  have s := (e.env₀.site.cyl_ch (n := length) t).sec_vec (e.env₀.sym.loop t) 1
  --> s : sec 0 (cyl e.a₀ t length) ^ 1 *ᵥ loop e.T₀ t length = cyl e.a₀ t length ^ 1 *ᵥ loop e.T₀ t length
  rw [pow_one, pow_one] at s; rw [s] at G
  --> G : … ∧ nv (cyl e.a₀ t length *ᵥ loop e.T₀ t length - loop e.T₀ t length) ≤ (gaps 0 ⋯).rho length
  --> s : sec 0 (cyl e.a₀ t length) *ᵥ loop e.T₀ t length = cyl e.a₀ t length *ᵥ loop e.T₀ t length
  simp only [e.real, re_mv] at G
  --> G : Gap (sec 0 ((cm 0) (cyl e.a t length))) (fun w => (co 0) (loop e.T t length w)) 1 (gaps_rg 0) (gaps_eta 0 length + 11 * gaps_rho 0 length) ∧ (nv fun i => (co 0) ((cyl e.a t length *ᵥ loop e.T t length - loop e.T t length) i)) ≤ gaps_rho 0 length
  have E := (bd_cyl (a' := fun l r => bsite 1 r l) (b := (rowA_x · (short + 2))) e.env.site h.flank
    (fun l => ((h.flank l).mono (rowA l).x_0).row h.site (rowA l).x_le le_rfl) length.eqn t).mono F.cylE_le
  --> E : cyl e.a t length ≺ cylE
  have v := (bd_loop e.env.sym h.St h.T F.sword_0 (fun j (_ : j < short) => F.sword_le j len) length.eqn F.cylx_le F.cyly_le t).mono F.cylv_le
  --> v : loop e.T t length ≺ cylv
  have a := (feed F.tube G.1 (e.env.site.cyl_ch t) (e.env.site.cyl_symm t) E v ((((E.op.mv v).sub v).near G.2 fun _ _ _ => rfl).mono F.cylrho_le)
    (.inl ⟨rfl, rfl, e.env.sym.loop t⟩)).tr
  --> a : (∀ k ≤ 2 * flen 4 + 4, mom (sec 0 (cyl e.a t length)) (loop e.T t length) k - 1 • 1 ≺ cyleta) → (sec 0 (cyl e.a t length) ^ (flen 4 + 4)).trace - (1 • 1 + mom (sec 0 (cyl e.a t length)) (loop e.T t length) (2 * flen 4 + 4) - mom (sec 0 (cyl e.a t length)) (loop e.T t length) (flen 4)) ≺ flows_tr 4
  have D := h.diff (4 * length)
  --> D : e.Diff (4 * length)
  have Y (n) (hn : n ≤ 2 * short + 4) : mom (sec 0 (cyl e.a t length)) (loop e.T t length) n - (1 : ℝ) • 1 ≺ _ :=
    (((((h.traces n hn).1.add (h.eta D n (2 * short + 4) len)).sub (h.eta D n short len)).add ((h.traces n hn).2.scale (abs_sg t).le)).mono
      (c := cyleta) (by rw [one_smul]; exact F.cyleta_le)).eq (by rw [momG]; /-> n : ℕ;  hn : n ≤ 2 * short + 4  ⊢ (sec 0 (e.E n) ^ length).trace + sg t • (sec 1 (e.E n) ^ length).trace - 1 • 1 = (sec 0 (e.E n) ^ length).trace - (1 + e.z n (2 * short + 4) - e.z n short) + (e.z n (2 * short + 4) - 1 • 1) - (e.z n short - 1 • 1) + sg t • (sec 1 (e.E n) ^ length).trace -/ module)
  --> Y : ∀ n ≤ 2 * short + 4, mom (sec 0 (cyl e.a t length)) (loop e.T t length) n - 1 • 1 ≺ cyleta
  rw [F.long _ len, ← length.eqn] at a
  --> a : (∀ k ≤ 2 * short + 4, …) → (sec 0 (cyl e.a t length) ^ length).trace - (1 • 1 + mom (sec 0 (cyl e.a t length)) (loop e.T t length) (2 * short + 4) - mom (sec 0 (cyl e.a t length)) (loop e.T t length) short) ≺ flows_tr 4
  exact ⟨by simpa using a Y, ((((a Y).add (Y _ le_rfl)).sub (Y short len)).mono F.errone_le).eq (by module)⟩

theorem avg : (4⁻¹ : ℝ) • ∑ s, ∑ t, e.Zt s t - 1 ≺ erravg := by
  have a (t) := (h.tube t).1.scale (r := 2⁻¹) (t := 2⁻¹) (by simp)
  --> a : ∀ (t : Z2), 2⁻¹ • ((sec 0 (cyl e.a t length) ^ length).trace - (1 + mom (sec 0 (cyl e.a t length)) (loop e.T t length) (2 * short + 4) - mom (sec 0 (cyl e.a t length)) (loop e.T t length) short)) ≺ 2⁻¹ • flows_tr 4
  refine (((((((a 0).add (a 1)).mono (c := flows_tr 4) fun _ _ => by simp; linarith).add (h.traces _ le_rfl).1).sub (h.traces short len).1).add h.square).mono F.erravg_le).eq ?_
  simp only [momG, (e.env.site.cyl_ch _).ttr_pow (n := length) len, sum_z2, sg_zero, sg_one]; module

theorem each (s t) : |co 0 (e.Zt s t) - 1| ≤ 3 * errone 0 := by
  have a (t) := abs_le.1 (bs_iff.1 (h.tube t).2 0)
  --> a : ∀ (t : Z2), -errone ↑0 ≤ (co 0) ((sec 0 (cyl e.a t length) ^ length).trace - 1) ∧ (co 0) ((sec 0 (cyl e.a t length) ^ length).trace - 1) ≤ errone ↑0
  have b (t) : 0 ≤ co 0 (sec 1 (cyl e.a t length) ^ length).trace := by
    rw [co_zero, AddMonoidHom.map_trace, Matrix.map_pow]
    --> ⊢ 0 ≤ ((sec 1 (cyl e.a t length)).map ⇑re ^ length).trace
    exact trace_even congr(cm 0 $((e.env.site.cyl_ch t).sec_symm (e.env.site.cyl_symm t) 1)) (Nat.even_iff.2 (gaps 0).small.2.2.2)
  have c := congr(co 0 $(e.env.site.torus (n := length) (m := length) 0 1))
  --> c : (co 0) ((ttr 0) (cyl e.a 1 length ^ length)) = (co 0) ((ttr 1) (cyl e.a 0 length ^ length))
  rcases z2_cases s with rfl | rfl <;> rcases z2_cases t with rfl | rfl <;>
    simp [(e.env.site.cyl_ch _).ttr_pow (n := length) len, co_one, abs_le] at a c ⊢ <;> constructor <;> linarith only [a 0, a 1, b 0, b 1, c]

end Bounds
end Neel.Peps

end
end

section -- Run.Rules


/-! The local defects, from those of coarser tensors. -/
noncomputable section
open Matrix Finset Numerics
namespace Neel.Peps
variable [F : N.Ten] [G : N.Dag] [N.Jet] [S : N.Site] {f k m n : ℕ} {U V X Y : Matrix (Ix × Bn) Ix Jet} {T T' : Bn → Matrix Ix Ix Jet} {x' : F2} {X' : F3} {B' : F4}

instance : Labelled Bn := ⟨fun _ => by simp⟩

lemma AA_par (h q c) (e : ∑ k, par (c k) ≠ q) : four (AA h q) c = 0 := by
  have := (F.peps _ h.2 _ q.val_lt _ (c 0).2 _ (c 1).2 _ (c 2).2 _ (c 3).2).2.2.resolve_left fun k => e (by simpa [Fin.sum_univ_four] using congr(($k : Z2)))
  --> this : araw (↑h) (ZMod.val q) ↑(c 0) ↑(c 1) ↑(c 2) ↑(c 3) = 68719476736
  simp [four, AA, aZ, Nat.mul_add_div, Nat.div_eq_of_lt q.val_lt, Nat.mod_eq_of_lt q.val_lt, this]

lemma aZ_symm (x : Fin 4) (u d l r) : aZ x u d l r = aZ x d u l r ∧ aZ x u d l r = aZ x l r u d := by
  simpa [aZ] using (F.peps (x / 2) (by omega) (x % 2) (by omega) _ u.2 _ d.2 _ l.2 _ r.2).imp_right (·.1)
lemma AA_symm (h p u d l r) : AA h p u d l r = AA h p d u l r ∧ AA h p u d l r = AA h p l r u d := by
  simpa [AA, rg_pos.ne'] using aZ_symm ⟨2 * h + p.val, by have := p.val_lt; omega⟩ u d l r

lemma aJ_site : IsSite aJ := by
  refine ⟨fun u d => ?_, ?_, fun u d l r e => ?_⟩
  --> u d : Dbl (Fin nD)  ⊢ aJ u d = aJ d u
  · ext l r; /-> l r : Dbl (Fin nD)  ⊢ aJ u d l r = aJ d u l r -/ simp [aJ, site, site4, amp, four, Fin.sum_univ_four, add_comm (lcode u.2), (AA_symm _ _ u.1.1 ..).1, (AA_symm _ _ u.1.2 ..).1]
  --> ⊢ rot aJ = aJ
  · ext u d l r; simp [rot, aJ, site, site4, amp, four, Fin.sum_univ_four, (AA_symm _ _ u.1.1 ..).2, (AA_symm _ _ u.1.2 ..).2]; /-> u d l r : Dbl (Fin nD)  ⊢ (long) -/ ac_rfl
  --> u d l r : Dbl (Fin nD);  e : par l + par r ≠ par u + par d  ⊢ aJ u d l r = 0
  rw [aJ, site, of_apply, site4]; refine sum_eq_zero fun p _ => sum_eq_zero fun q _ => ?_
  --> p : Z2;  x✝¹ : p ∈ univ;  q : Z2;  x✝ : q ∈ univ
  --> ⊢ ((amp AA (mon 1) p fun x => (![u, d, l, r] x).1.1) * amp AA (mon 2) q fun x => (![u, d, l, r] x).1.2) * toJ (scaled (∑ k, lcode ↑(![u, d, l, r] k).2) (ZMod.val p) (ZMod.val q)) = 0
  by_cases a : ∑ k, par (![u, d, l, r] k).1.1 = p; swap; /-> a : ¬∑ k, par (![u, d, l, r] k).1.1 = p -/ simp [amp, AA_par _ _ _ a]
  --> a : ∑ k, par (![u, d, l, r] k).1.1 = p
  by_cases b : ∑ k, par (![u, d, l, r] k).1.2 = q; swap; /-> b : ¬∑ k, par (![u, d, l, r] k).1.2 = q -/ simp [amp, AA_par _ _ _ b]
  --> b : ∑ k, par (![u, d, l, r] k).1.2 = q
  obtain ⟨c, -, k⟩ := lcode_sum (![u, d, l, r] · |>.2)
  --> c : ∑ k, lcode ↑(![u, d, l, r] k).2 < 65
  --> k : ↑((∑ k, lcode ↑(![u, d, l, r] k).2) / 5) = ∑ k, par (![u, d, l, r] k).2
  rw [scaled_eq, show toJ (jfix _) = 0 from jet_ext fun α => (S.even _ c _ p.val_lt _ q.val_lt α α.2).resolve_left fun h => e ?_]; /-> ⊢ … * (toJ ((1 / kappa) • kinv 35) * (1 / rg ^ (ZMod.val p + ZMod.val q)) • (mon 7 ^ ((∑ k, lcode ↑(![u, d, l, r] k).2) % 5) * 0)) = 0 -/ simp
  --> α : Mon;  h : (∑ k, lcode ↑(![u, d, l, r] k).2) / 5 % 2 = (ZMod.val p + ZMod.val q) % 2
  --> ⊢ par l + par r = par u + par d
  replace k := k.symm.trans ((ZMod.natCast_eq_natCast_iff' ..).2 h)
  --> k : ∑ k, par (![u, d, l, r] k).2 = ↑(ZMod.val p + ZMod.val q)
  simp [Fin.sum_univ_four] at a b k ⊢; clear * - a b k; /-> a : ↑(dpar ↑u.1.1) + ↑(dpar ↑d.1.1) + ↑(dpar ↑l.1.1) + ↑(dpar ↑r.1.1) = p;  b : ↑(dpar ↑u.1.2) + ↑(dpar ↑d.1.2) + ↑(dpar ↑l.1.2) + ↑(dpar ↑r.1.2) = q;  k : par u.2 + par d.2 + par l.2 + par r.2 = p + q  ⊢ ↑(dpar ↑l.1.1) + ↑(dpar ↑l.1.2) + par l.2 + (↑(dpar ↑r.1.1) + ↑(dpar ↑r.1.2) + par r.2) = ↑(dpar ↑u.1.1) + ↑(dpar ↑u.1.2) + par u.2 + (↑(dpar ↑d.1.1) + ↑(dpar ↑d.1.2) + par d.2) -/ grobner

lemma aJ_turn (u d l r) : aJ u d l r = aJ l r u d := by have := aJ_site.turn; generalize aJ = a at this; /-> a : Dbl (Fin nD) → Dbl (Fin nD) → Matrix (Dbl (Fin nD)) (Dbl (Fin nD)) Jet;  this : rot a = a  ⊢ a u d l r = a l r u d -/ exact congr($this l r u d)
lemma TJ_ch (hk : k < nten) (s) : Ch (par s) (TJ k s) := fun i j e => not_not.1 fun h => e (by have := (TJ_raw hk h).1; clear * - this; /-> this : par i + par s + par j = 0  ⊢ par i + par j = par s -/ grobner)

variable [Sound]
@[simp] lemma T_symm (s) : (TJ 2 s)ᵀ = TJ 2 s := TJ_symm (nten_gt 2) F.sizes.2.2.2.2.1 s
lemma Fac_even (h : f % 2 = 0) : Fac f = stack (TJ f) := by simp [Fac, Cf, h, show f / 2 * 2 = f by omega]
lemma Fac_odd (h : f % 2 = 1) : Fac f = stack (CJ * TJ (f / 2 * 2) ·) := by simp [Fac, Cf, h]

abbrev ctm : Ctm Ix Bn := ⟨TJ 2, CJ, aJ, Fac 4, ⟨⟨T_symm, TJ_ch (nten_gt 2)⟩, aJ_site, CJ_symm, by simpa [par_lab, CJ] using TJ_ch (nten_gt 0) 0⟩,
  Fac_even (f := 4) rfl ▸ .stack (TJ_ch (nten_gt 4))⟩

@[simp] lemma WJ_T : (WJ U V)ᵀ = WJ V U := by ext; deltas; sums 121; rw [aJ_turn]; /-> i✝ j✝ : Ix × Bn;  x✝⁵ : Ix;  x✝⁴ : x✝⁵ ∈ univ;  x✝³ : Dbl (Fin nD);  x✝² : x✝³ ∈ univ;  x✝¹ : Bn;  x✝ : x✝¹ ∈ univ  ⊢ U (x✝⁵, x✝¹) j✝.1 * aJ x✝¹ i✝.2 x✝³ j✝.2 * V (x✝⁵, x✝³) i✝.1 = V (x✝⁵, x✝³) i✝.1 * aJ x✝¹ i✝.2 x✝³ j✝.2 * U (x✝⁵, x✝¹) j✝.1 -/ ring
lemma WJ_sub : WJ (U - X) V = WJ U V - WJ X V ∧ WJ V (U - X) = WJ V U - WJ V X := by constructor <;> ext <;> simp [WJ, sub_mul, mul_sub]
lemma WJ_C : WJ (stack (CJ * T ·)) (stack T') = WJ (stack T) (stack (CJ * T' ·)) := by ext; deltas; sums 4221; rw [IsSymm.apply CJ_symm]; /-> i✝ j✝ : Ix × Bn;  x✝⁷ : Ix;  x✝⁶ : x✝⁷ ∈ univ;  x✝⁵ : Bn;  x✝⁴ : x✝⁵ ∈ univ;  x✝³ : Dbl (Fin nD);  x✝² : x✝³ ∈ univ;  x✝¹ : Ix;  x✝ : x✝¹ ∈ univ  ⊢ CJ x✝⁷ x✝¹ * T x✝⁵ x✝⁷ i✝.1 * aJ x✝³ i✝.2 x✝⁵ j✝.2 * T' x✝³ x✝¹ j✝.1 = T x✝⁵ x✝⁷ i✝.1 * aJ x✝³ i✝.2 x✝⁵ j✝.2 * (CJ x✝⁷ x✝¹ * T' x✝³ x✝¹ j✝.1) -/ ring

def flop (X : Matrix (Ix × Bn) Ix Jet) := of fun (p : Ix × Bn) j => X (j, p.2) p.1
lemma Bd.flop (h : vc X ≺ x') : vc (flop X) ≺ x' := h.vsub fun p => ((p.2, p.1.2), p.1.1)
lemma WJ_flop (h : ∀ s, (T s)ᵀ = T s) : flop (WJ U (stack T) * V) = WJ V (stack T) * U := by
  ext; rw [flop]; deltas; sums 43211; rw [IsSymm.apply (h _), IsSymm.apply (aJ_site.symm ..)]; /-> i✝ : Ix × Bn;  j✝ : Ix;  x✝⁹ : Bn;  x✝⁸ : x✝⁹ ∈ univ;  x✝⁷ : Ix;  x✝⁶ : x✝⁷ ∈ univ;  x✝⁵ : Ix;  x✝⁴ : x✝⁵ ∈ univ;  x✝³ : Bn;  x✝² : x✝³ ∈ univ;  x✝¹ : Dbl (Fin nD);  x✝ : x✝¹ ∈ univ  ⊢ U (x✝⁷, x✝⁹) j✝ * aJ x✝¹ i✝.2 x✝³ x✝⁹ * T x✝¹ x✝⁵ x✝⁷ * V (x✝⁵, x✝³) i✝.1 = V (x✝⁵, x✝³) i✝.1 * aJ x✝¹ i✝.2 x✝³ x✝⁹ * T x✝¹ x✝⁵ x✝⁷ * U (x✝⁷, x✝⁹) j✝ -/ ring

lemma FC_symm (i s j) : (Fac 3 * CJ) (i, s) j = (Fac 3 * CJ) (j, s) i := by
  rw [Fac_odd rfl]; /-> ⊢ ((stack fun x => CJ * TJ (3 / 2 * 2) x) * CJ) (i, s) j = ((stack fun x => CJ * TJ (3 / 2 * 2) x) * CJ) (j, s) i -/ exact IsSymm.apply (A := CJ * TJ 2 s * CJ) (by simp [Matrix.IsSymm, mul_assoc]) ..
lemma dot_flop : vc (Fac 3 * CJ) ⬝ᵥ vc (flop X) = vc (Fac 3 * CJ) ⬝ᵥ vc X := by
  simp only [dotProduct, Fintype.sum_prod_type (α₂ := Ix), sum_legs.2.2, vc_apply]; sums 121; rw [FC_symm]; /-> x✝⁵ : Bn;  x✝⁴ : x✝⁵ ∈ univ;  x✝³ : Ix;  x✝² : x✝³ ∈ univ;  x✝¹ : Ix;  x✝ : x✝¹ ∈ univ  ⊢ (Fac 3 * CJ) (x✝³, x✝⁵) x✝¹ * flop X (x✝¹, x✝⁵) x✝³ = (Fac 3 * CJ) (x✝³, x✝⁵) x✝¹ * X (x✝³, x✝⁵) x✝¹ -/ rfl
lemma dot_turn : vc (X * CJ) ⬝ᵥ vc (WJ U V * Y) = vc (Y * CJ) ⬝ᵥ vc (WJ V U * X) := by
  rw [dotProduct_comm, vc_dot, vc_dot, Matrix.mul_assoc, trace_mul_comm]; /-> ⊢ (Y * (X * CJ)ᵀ * WJ U V).trace = (Y * CJ * (WJ V U * X)ᵀ).trace -/ simp [Matrix.mul_assoc]

lemma Bd.fam (h : stack T ≺ X') : (fun s => (T s)ᵀ) ≺ jfam X' := bb_iff.2 fun l c d α => by
  --> ⊢ nu ((bb l c d α) fun s => (T s)ᵀ) ≤ jfam X' ↑l ↑c ↑d ↑α
  grw [← nu_T, nu_le, jfam, ← bm_iff.1 h ⟨min (d + min l.1 1) 2, by omega⟩]
  --> ⊢ n4 (stack fun s => ((bb l c d α) (fun s => (T s)ᵀ) s)ᵀ) ≤ n4 ((bm ⟨min (↑d + min (↑l) 1) 2, ⋯⟩ c α) (stack T))
  refine n4_row (w := fun p => if lab p.2 = l ∧ cl p.1 = d then 1 else 0) Function.injective_id (fun _ => abs_ite_le (by simp)) fun p j => ?_
  --> p : Ix × Bn;  j : Ix
  --> ⊢ stack (fun s => ((bb l c d α) (fun s => (T s)ᵀ) s)ᵀ) p j = (if lab p.2 = l ∧ cl p.1 = d then 1 else 0) * … (stack T) (id p) j
  simp only [stack, of_apply, transpose_apply, bb_apply, bm_apply, id, Fin.ext_iff, cl_val, ↓deg_pair p, Labelled.out p.2]; /-> ⊢ (if ↑(lab p.2) = ↑l then if min (deg j) 2 = ↑c then if min (deg p.1) 2 = ↑d then (co α) (T p.2 p.1 j) else 0 else 0 else 0) = (if ↑(lab p.2) = ↑l ∧ min (deg p.1) 2 = ↑d then 1 else 0) * if min (deg p.1 + min (↑(lab p.2)) 1) 2 = min (↑d + min (↑l) 1) 2 then if min (deg j) 2 = ↑c then (co α) (T p.2 p.1 j) else 0 else 0 -/ split_ifs <;> first | ring1 | omega

lemma Bd.grown (h : T ≺ B') (k : OmB (rot aJ) (bsite 0)) : grown T aJ ≺ jabsorb B' (bsite 0) :=
  ((h.hor (A := fun q : Unit × Bn => T q.2) (·.2) (he := Prod.snd_injective)).absorb k).hor ((), ·) 1 (by simp [Peps.grown, Peps.absorb, Peps.pair, aJ_site.turn, aJ_site.swap])

lemma Bd.W (h : Peps.grown (fun s => (T s)ᵀ) aJ ≺ B') (k : V ≺ X') : WJ (stack T) V ≺ jpush B' X' := Bd.T (X := (WJ _ V)ᵀ) <|
  (h.push k Labelled.out).T.rows .swap 1 fun _ _ => by
    --> ⊢ (WJ (stack T) V)ᵀ x✝¹ x✝ = 1 x✝¹ • (Peps.push (Peps.grown (fun s => (T s)ᵀ) aJ) V)ᵀ x✝¹.swap x✝
    simp only [Peps.push, Peps.grown, Pi.one_apply, one_smul]; deltas; simp only [Matrix.sum_apply, kroneckerMap_apply]; sums 311; rw [aJ_turn, aJ_site.swap, IsSymm.apply (aJ_site.symm ..)]; /-> x✝⁵ : Dbl (Fin nD);  x✝⁴ : x✝⁵ ∈ univ;  x✝³ : Ix;  x✝² : x✝³ ∈ univ;  x✝¹ : Bn;  x✝ : x✝¹ ∈ univ  ⊢ T x✝¹ x✝³ x✝⁶.1 * aJ x✝⁷.2 x✝¹ x✝⁶.2 x✝⁵ * V (x✝³, x✝⁵) x✝⁷.1 = (T x✝¹)ᵀ x✝⁶.1 x✝³ * aJ x✝⁷.swap.1 x✝¹ x✝⁶.2 x✝⁵ * V (x✝³, x✝⁵) x✝⁷.swap.2 -/ rfl

@[simp] lemma ctm_F : ctm.F = Fac 3 := (Fac_odd (f := 3) rfl).symm
lemma ctm_H : stack (Xᵀ * ctm.B ·) = WJ X (Fac 2) := by
  rw [Fac_even (f := 2) rfl]; ext; deltas; simp only [grown, Matrix.sum_apply, kroneckerMap_apply]; sums 211; rw [aJ_site.swap]; /-> i✝ j✝ : Ix × Bn;  x✝⁵ : Ix;  x✝⁴ : x✝⁵ ∈ univ;  x✝³ : Bn;  x✝² : x✝³ ∈ univ;  x✝¹ : Bn;  x✝ : x✝¹ ∈ univ  ⊢ X (x✝⁵, x✝³) i✝.1 * (TJ 2 x✝¹ x✝⁵ j✝.1 * aJ x✝¹ i✝.2 x✝³ j✝.2) = X (x✝⁵, x✝³) i✝.1 * aJ x✝¹ i✝.2 x✝³ j✝.2 * TJ 2 x✝¹ x✝⁵ j✝.1 -/ ring
lemma ctm_Z : ctm.Z = WJ (Fac 3) (Fac 2) - Fac 4 * (Fac 3)ᵀ := by rw [Ctm.Z, dfc, ctm_F, ctm_H]
lemma ctm_Y : ctm.Y = Fac 3 - Fac 4 * CJ := by simp [dfc, Fac_odd]

abbrev res0 := (Fac 3)ᵀ * Fac 3 - CJ * CJ
abbrev res1 := WJ (Fac 3) (Fac 2) * Fac 3 - Fac 3 * CJ
lemma ctm_vec : (∀ q, ctm.ρ 0 q = res0 q.1 q.2.2 ∧ ctm.v 0 q = (CJ * CJ) q.1 q.2.2) ∧ ∀ q, ctm.ρ 1 q = res1 (q.1, q.2.1 0) q.2.2 ∧ ctm.v 1 q = (Fac 3 * CJ) (q.1, q.2.1 0) q.2.2 :=
  ⟨fun _ => by simp [Ctm.ρ_eq, mul_zeta, word, edge], fun _ => ⟨by rw [Ctm.ρ_one, ctm_F, ctm_H], by simp [edge, word, wp_succ, Fac_odd]; /-> ⊢ (CJ * TJ 2 (x✝.2.1 0) * CJ) x✝.1 x✝.2.2 = ((stack fun x => CJ * TJ 2 x) * CJ) (x✝.1, x✝.2.1 0) x✝.2.2 -/ rfl⟩⟩

attribute [simp] Matrix.sub_mul

section
variable {I J : Type} {v y : ℕ} [Leg I] [Leg J] [Emb I v] [Fintype I] [Fintype J] [DecidableEq I] {X : Matrix I J Jet} {Y' : F3}

@[simp] lemma Dg_one (h : k < 3) : Dg I 0 k = 1 := by interval_cases k <;> norm_num [Dg, wexp.eqn, dtile.eqn, pw.eqn]
@[simp] lemma Dg_T : (Dg I y k)ᵀ = Dg I y k := diagonal_transpose _
lemma Dg_mul (h : k = 2 ∨ k = 3) (i j) : (Dg I y k * X) i j = if wexp y (emb i).1.1 = 0 ↔ k = 3 then X i j else 0 := by
  rw [Dg, diagonal_mul]; /-> ⊢ (↑(dtile k (wexp y ↑(emb i).1.1)) / 2 ^ 24) • 1 * X i j = if wexp y ↑(emb i).1.1 = 0 ↔ k = 3 then X i j else 0 -/ obtain rfl | rfl := h <;> obtain _ | _ := wexp y _ <;> norm_num [dtile.eqn]

lemma Bd.mask (h : X ≺ X') (y k) (e : k = 2 ∨ k = 3 := by decide) : Dg I y k * X ≺ X' :=
  h.rows id (fun i => if wexp y (emb i).1.1 = 0 ↔ k = 3 then 1 else 0) (by simp [Dg_mul e])

lemma Bd.hyp (h : Dg I y 2 * X ≺ X') (k : Dg I y 3 * X ≺ Y') : X ≺ jhyp X' Y' := bm_iff.2 fun c d α => Real.le_sqrt_of_sq_le <| by
  --> ⊢ n4 ((bm c d α) X) ^ 2 ≤ X' ↑c ↑d ↑α ^ 2 + Y' ↑c ↑d ↑α ^ 2
  grw [n4_rss (fun i => decide (wexp y (emb i).1.1 ≠ 0)), Fintype.sum_bool, ← bm_iff.1 h, ← bm_iff.1 k]
  --> ⊢ n4 ((Peps.mask fun x => decide (wexp y ↑(emb x).1.1 ≠ 0) = true) ((bm c d α) X)) ^ 2 + n4 ((Peps.mask fun x => decide (wexp y ↑(emb x).1.1 ≠ 0) = false) ((bm c d α) X)) ^ 2 ≤ n4 ((bm c d α) (Dg I y 2 * X)) ^ 2 + n4 ((bm c d α) (Dg I y 3 * X)) ^ 2
  apply le_of_eq; /-> ⊢ n4 ((Peps.mask fun x => decide (wexp y ↑(emb x).1.1 ≠ 0) = true) ((bm c d α) X)) ^ 2 + n4 ((Peps.mask fun x => decide (wexp y ↑(emb x).1.1 ≠ 0) = false) ((bm c d α) X)) ^ 2 = n4 ((bm c d α) (Dg I y 2 * X)) ^ 2 + n4 ((bm c d α) (Dg I y 3 * X)) ^ 2 -/ congr 3 <;> ext <;> simp [bm_apply, Dg_mul] <;> split_ifs <;> simp

lemma Bd.sm {t : Jet} {s} (h : t ≺ s) (j : X ≺ X') : t • X ≺ jsm s X' := bm_iff.2 fun c d α =>
  (conv_le fun p => (map_smul_eq_mul n4 (co p.1 t) _).trans_le (semi_mul (h () _) (bm_iff.1 j c d _))).trans_eq' congr(n4 $(by ext; simp [Matrix.sum_apply, bm_apply, co_mul]))
end

lemma WJ_cols (y) : WJ U (V * Dg Ix y k) = WJ U V * Dg (Ix × Bn) y k := by ext; /-> i✝ j✝ : Ix × Bn  ⊢ WJ U (V * Dg Ix y k) i✝ j✝ = (WJ U V * Dg (Ix × Bn) y k) i✝ j✝ -/ simp [Dg, WJ, smul_sum]
lemma WJ_Dg (w U V) : WJ (Dg (Ix × Bn) w 0 * U) (Dg (Ix × Bn) w 1 * V) = WJ U V := by
  have this (A) : dtile 0 (wexp w A) * (dtile 1 (wexp w A) : ℝ) = 2 ^ 48 := by
    simp only [dtile.eqn, pw.eqn, ↓reduceIte, one_ne_zero, Nat.cast_pow, Nat.cast_ofNat]; /-> ⊢ 2 ^ wexp w A * 2 ^ (48 - wexp w A) = 2 ^ 48 -/ exact pow_mul_pow_sub _ (by rw [wexp.eqn]; /-> ⊢ (if w = 0 then 24 else wdata w (min A (tmir A)) % 49) ≤ 48 -/ split <;> omega)
  ext p q; simp only [Dg, diagonal_mul, mul_diagonal, WJ, of_apply]; sums 111 i
  --> p q : Ix × Bn;  i : Ix;  x✝⁴ : i ∈ univ;  x✝³ : Bn;  x✝² : x✝³ ∈ univ;  x✝¹ : Dbl (Fin nD)
  --> x✝ : x✝¹ ∈ univ
  --> ⊢ (↑(dtile 0 (wexp w ↑(emb (i, x✝³)).1.1)) / 2 ^ 24) • 1 * U (i, x✝³) p.1 * aJ x✝¹ p.2 x✝³ q.2 * ((↑(dtile 1 (wexp w ↑(emb (i, x✝¹)).1.1)) / 2 ^ 24) • 1 * V (i, x✝¹) q.1) = U (i, x✝³) p.1 * aJ x✝¹ p.2 x✝³ q.2 * V (i, x✝¹) q.1
  simp [smul_smul]; refine .trans ?_ (one_smul ℝ _); congr 1; have := this i.1; clear * - this; /-> this : ↑(dtile 0 (wexp w ↑i.1)) * ↑(dtile 1 (wexp w ↑i.1)) = 2 ^ 48  ⊢ ↑(dtile 1 (wexp w ↑i.1)) / 2 ^ 24 * (↑(dtile 0 (wexp w ↑i.1)) / 2 ^ 24) = 1 -/ grobner

lemma least {T F : Type} [AddCommGroup T] [Module ℝ T] [AddCommGroup F] [Module ℝ F] [Min F] [s : Shape T F] {X : T} {b c : ℕ → F} (e : n = m + 1)
    (z : s.le (b 0) (c 0)) (k : ∀ m < n, s.le (min (c m) (b m)) (c (m + 1))) (h : ∀ m < n, X ≺ b m) : X ≺ c n :=
  Nat.rec (motive := fun m => m ≤ n → X ≺ c m) (fun _ => (h 0 len).mono z) (fun m a _ => ((a len).inf (h m len)).mono (k m len)) _ le_rfl

variable [L : N.Level] [N.Stair]

lemma i1 : Is 0 1 (1 : Matrix Ix Ix Jet) := .one
lemma iC : Is 1 (ncorner 1) CJ := i1.corner.eq (by simp)
lemma iCC : Is 2 nCC (CJ * CJ) := nCC.eqn ▸ iC.corner
lemma iF : Is 2 nF (Fac 3) := nF.eqn ▸ (i1.up 3).eq (by simp)
lemma iFF : Is 4 nFF ((Fac 3)ᵀ * Fac 3) := nFF.eqn ▸ iF.down 3
lemma iFC : Is 3 nFC (Fac 3 * CJ) := nFC.eqn ▸ iC.up 3
lemma lfac_lt (m) : lfac m + 1 < 128 ∧ lfac m % 2 = 0 := by rw [lfac.eqn]; /-> ⊢ ldata m % 64 * 2 + 1 < 128 ∧ ldata m % 64 * 2 % 2 = 0 -/ omega
@[simp] lemma lfac_ok (m) : lfac m < 128 ∧ zT m < 128 ∧ zF m < 128 ∧ zG m < 128 := by simp [zT.eqn, zF.eqn, zG.eqn, Nat.lt_of_succ_lt (lfac_lt _).1]
lemma Is.lost {X : Matrix Ix Ix Jet} (h : Is k n X) (f g) (e : f < 128 ∧ g < 128 := by simp) : Is (k + 2 + (k + 2) + 1) (nlost f g n) ((Fac f - Fac g) * X) :=
  nlost.eqn .. ▸ ((h.up f).sub (h.up g)).eq (by simp)
lemma Is.lostT (h : Is k n X) (f g) : Is (k + 2 + (k + 2) + 1) (nlostT f g n) ((Fac f - Fac g)ᵀ * X) := nlostT.eqn .. ▸ ((h.down f).sub (h.down g)).eq (by simp)

lemma bd_kept (w i y j f) (e : i < 4 ∧ j < 4 ∧ f < 128 := by simp) : Dg (Ix × Bn) w i * (Fac f * Dg Ix y j) ≺ nkept w i y j f :=
  (((((i1.diag y j).up f).diag w i).four (N := fun a => ndiag w i (nup f (ndiag y j a))) fun h => ((h.diag w i).down f).diag y j) :).eq (by simp)
lemma bd_gone (w i y f g) (e : i < 4 ∧ f < 128 ∧ g < 128 := by simp) : Dg (Ix × Bn) w i * ((Fac f - Fac g) * Dg Ix y 2) ≺ ngone w i y f g :=
  (((((i1.diag y 2).lost f g e.2).diag w i).four (N := fun a => ndiag w i (nlost f g (ndiag y 2 a))) (fun h => ((h.diag w i).lostT f g).diag y 2)
    (by simp [Matrix.mul_assoc, Matrix.mul_sub])) :).eq (by simp)

lemma bd_Fac (f) (e : f < 128 := by omega) : Fac f ≺ nfour (nup f) (ndown f) := ((i1.up f).four (·.down f)).eq (by simp)
lemma bd_lost (f g) (e : f < 128 ∧ g < 128 := by simp) : Fac f - Fac g ≺ nfour (nlost f g) (nlostT f g) :=
  ((i1.lost f g e).four (·.lostT f g)).eq (by simp)
lemma bd_S : Fac 2 ≺ bS := (bd_Fac 2).mono L.bS_le
lemma bd_C : CJ ≺ bC := (iC.four (·.corner)).mono L.bC_le
lemma bd_G : Fac 3 - Fac 8 ≺ bG := (bd_lost 3 8).mono L.bG_le

lemma Is.slip {X : Matrix Ix Ix Jet} (h : Is k n X) : Is (k + 2 + (k + 1 + 2) + 1) (nY n) ((Fac 8 - Fac 4 * CJ) * X) :=
  nY.eqn n ▸ ((h.up 8).sub (h.corner.up 4)).eq (by simp [Matrix.mul_assoc])
lemma bd_Y : ctm.Y ≺ bY := (((i1.slip.four fun h => nYT.eqn _ ▸ (h.down 8).sub (h.down 4).corner).add bd_G).mono L.bY_le).eq (by simp [ctm_Y])

lemma T_real (s) : ctm.T₀ s = if s.2 = 0 then (2 ^ 48 : ℝ)⁻¹ • Tm ℝ s.1 else 0 := by
  ext i j; have this h := ten_real (u := s) (i := i) (j := j) h; split_ifs with e <;> simp [TJ, Tm]; rw [← e]; ring1; /-> i j : Ix;  this : ten 2 0 s i j ≠ 0 → ↑s.2 + tdeg ↑j.1 = 0;  e : ¬s.2 = 0  ⊢ ten 2 0 s i j = 0 -/ exact not_not.1 fun h => e (by have := this h; /-> h : ¬ten 2 0 s i j = 0;  this : ↑s.2 + tdeg ↑j.1 = 0  ⊢ s.2 = 0 -/ omega)

lemma bd_phi (t : Z2) : nv (loop ctm.T₀ t 4) ^ 2 ≤ bphi t.val := by
  grw [bphi.eqn, ← ring_le t.val_lt, nv_sq, dotProduct]; apply le_of_eq
  --> ⊢ ∑ i, loop ctm.T₀ t 4 i * loop ctm.T₀ t 4 i = ∑ m, ∑ k, ∑ b, ∑ a, (tr4 ℝ (ZMod.val t) k m a b / 2 ^ 192) ^ 2
  simp only [sum_word, loop, word, wp_succ, wp_zero, Fin.cons_zero, Fin.cons_succ, Fintype.sum_unique, T_real, sum_legs.1]
  simp only [ite_mul, mul_ite, zero_mul, mul_zero, apply_ite (ttr t), map_zero, sum_ite_irrel, sum_const_zero, Fintype.sum_ite_eq', ↓reduceIte]; sums 3321
  --> x✝⁷ : Pr;  x✝⁶ : x✝⁷ ∈ univ;  x✝⁵ : Pr;  x✝⁴ : x✝⁵ ∈ univ;  x✝³ : Pr;  x✝² : x✝³ ∈ univ;  x✝¹ : Pr
  --> x✝ : x✝¹ ∈ univ
  --> ⊢ (ttr t) ((2 ^ 48)⁻¹ • Tm ℝ x✝¹ * ((2 ^ 48)⁻¹ • Tm ℝ x✝³ * ((2 ^ 48)⁻¹ • Tm ℝ x✝⁷ * ((2 ^ 48)⁻¹ • Tm ℝ x✝⁵ * 1)))) * (ttr t) ((2 ^ 48)⁻¹ • Tm ℝ x✝¹ * ((2 ^ 48)⁻¹ • Tm ℝ x✝³ * ((2 ^ 48)⁻¹ • Tm ℝ x✝⁷ * ((2 ^ 48)⁻¹ • Tm ℝ x✝⁵ * 1)))) = (tr4 ℝ (ZMod.val t) x✝⁵ x✝⁷ x✝¹ x✝³ / 2 ^ 192) ^ 2
  simp [tr4, sg_nat, ← mul_assoc]; simp [ttr_apply]; /-> ⊢ ((2 ^ 48)⁻¹ * (2 ^ 48)⁻¹ * (2 ^ 48)⁻¹ * (2 ^ 48)⁻¹ * ∑ x, sg (t * ↑(tpar ↑x.1)) * (Tm ℝ x✝¹ * Tm ℝ x✝³ * Tm ℝ x✝⁷ * Tm ℝ x✝⁵) x x) * (2 ^ 48)⁻¹ * (2 ^ 48)⁻¹ * (2 ^ 48)⁻¹ * (2 ^ 48)⁻¹ * ∑ x, sg (t * ↑(tpar ↑x.1)) * (Tm ℝ x✝¹ * Tm ℝ x✝³ * Tm ℝ x✝⁷ * Tm ℝ x✝⁵) x x = ((∑ x, sg (t * ↑(tpar ↑x.1)) * (Tm ℝ x✝¹ * Tm ℝ x✝³ * Tm ℝ x✝⁷ * Tm ℝ x✝⁵) x x) / 2 ^ 192) ^ 2 -/ ring

lemma bd_T : TJ 2 ≺ bT := by
  have := (bd_S.eq (Fac_even rfl).symm).fam
  --> this : (fun s => (TJ 2 s)ᵀ) ≺ jfam bS
  refine (Bd.inf (this.eq (by simp)) (bb_iff.2 fun l c d α => ?_)).mono L.bT_le
  --> l : Fin 4;  c d : Fin 3;  α : Mon
  --> ⊢ nu ((bb l c d α) (TJ 2)) ≤ if ↑l + ↑c + ↑d + ↑α = 0 then √√√(bphi 0) else jfam bS ↑l ↑d ↑c ↑α
  split_ifs with e; swap
  --> e : ¬↑l + ↑c + ↑d + ↑α = 0  ⊢ nu ((bb l c d α) (TJ 2)) ≤ jfam bS ↑l ↑d ↑c ↑α
  · grw [← bb_iff.1 this, ← nu_T]; /-> ⊢ (nu fun s => ((bb l c d α) (TJ 2) s)ᵀ) ≤ nu ((bb l d c α) fun s => (TJ 2 s)ᵀ) -/ exact congr(nu $(by ext s i j; simp [bb_apply, bm_apply, ← ite_and, and_comm, IsSymm.apply (T_symm s) i j])).le
  --> e : ↑l + ↑c + ↑d + ↑α = 0  ⊢ nu ((bb l c d α) (TJ 2)) ≤ √√√(bphi 0)
  obtain ⟨rfl, rfl, rfl, rfl⟩ : l = 0 ∧ c = 0 ∧ d = 0 ∧ α = 0 := by simpa [and_assoc] using e
  --> ⊢ nu ((bb 0 0 0 0) (TJ 2)) ≤ √√√(bphi 0)
  iterate 3 apply Real.le_sqrt_of_sq_le
  --> ⊢ ((nu ((bb 0 0 0 0) (TJ 2)) ^ 2) ^ 2) ^ 2 ≤ bphi 0
  refine le_trans ?_ (bd_phi 0); gcongr
  --> ⊢ (nu ((bb 0 0 0 0) (TJ 2)) ^ 2) ^ 2 ≤ nv (loop ctm.T₀ 0 4)
  rw [← pow_mul, nu_four, show bb 0 0 0 0 (TJ 2) = ctm.T₀ from ?_]
  --> ⊢ nv (ring4 ctm.T₀) ≤ nv (loop ctm.T₀ 0 4)
  · exact nv_sub (e := fun s => ![s.1, s.2.1, s.2.2.1, s.2.2.2]) (by inj) fun _ => by
      --> x✝ : Bn × Bn × Bn × Bn  ⊢ |ring4 ctm.T₀ x✝| ≤ |loop ctm.T₀ 0 4 ![x✝.1, x✝.2.1, x✝.2.2.1, x✝.2.2.2]|
      simp [ring4, loop, word, wp_succ, ttr_apply, Matrix.trace, mul_assoc, fun s => show (cm 0 (TJ 2 s))ᵀ = _ from congr(cm 0 $(T_symm s))]
  --> ⊢ (bb 0 0 0 0) (TJ 2) = ctm.T₀
  ext s i j; by_cases h : ten 2 0 s i j = 0; /-> s : Bn;  i j : Ix;  h : ten 2 0 s i j = 0  ⊢ (bb 0 0 0 0) (TJ 2) s i j = ctm.T₀ s i j -/ simp [bb_apply, bm_apply, TJ, h]
  --> s : Bn;  i j : Ix;  h : ¬ten 2 0 s i j = 0  ⊢ (bb 0 0 0 0) (TJ 2) s i j = ctm.T₀ s i j
  have a := ten_real h; rw [← Symm.flip (nten_gt 2) (by simp), F.sizes.2.2.2.2.1] at h; replace h := ten_real h
  --> a : ↑s.2 + tdeg ↑j.1 = 0;  h : ↑s.2 + tdeg ↑i.1 = 0
  simp at a h; /-> a : s.2 = 0 ∧ tdeg ↑j.1 = 0;  h : s.2 = 0 ∧ tdeg ↑i.1 = 0 -/ simp [bb_apply, bm_apply, cl, a, h]

lemma Bd.real {I J : Type} [Fintype I] [Fintype J] [Leg I] [Leg J] {X : Matrix I J Jet} (H : X ≺ X') : n4 (cm 0 X) ≤ jtotal X' := by
  simp only [jtotal, Finset.sum_range]
  --> ⊢ n4 ((cm 0) X) ≤ ∑ i, ∑ i_1, X' (↑i) (↑i_1) 0
  exact ((semi_sum n4 univ _).trans (sum_le_sum fun c _ => (semi_sum _ univ _).trans (sum_le_sum fun d _ => bm_iff.1 H c d 0))).trans_eq'
    (congr_arg n4 (by ext; /-> i✝ : I;  j✝ : J  ⊢ (∑ i, ∑ i_1, (bm i i_1 0) X) i✝ j✝ = (cm 0) X i✝ j✝ -/ simp [Matrix.sum_apply, bm_apply]))

lemma cm_mul {I J K : Type} [Fintype J] (X : Matrix I J Jet) (Y : Matrix J K Jet) : cm 0 (X * Y) = cm 0 X * cm 0 Y := Matrix.map_mul (f := re)
lemma cm_T {I J : Type} (X : Matrix I J Jet) : cm 0 Xᵀ = (cm 0 X)ᵀ := rfl

lemma bd_P : Shift (Fac 4) bP := by
  refine ⟨fun α => .mono ?_ (L.bP_le α α.2), fun α i j h => ((ten_raw (nten_gt 4) α.2 (by simpa [Fac_even, stack, TJ] using h)).2.2.2 rfl)⟩
  --> α : Mon  ⊢ Op ((cm α) (Fac 4)) (jiso bL (nfour (nup 4) (ndown 4)) ↑α)
  rw [jiso]; split_ifs with e; swap
  --> e : ¬↑α = 0
  --> ⊢ Op ((cm α) (Fac 4)) √(∑ c ∈ range 3, ∑ d ∈ range 3, nfour (nup 4) (ndown 4) c d ↑α ^ 2)
  · refine (op_n4 _).mono (Real.le_sqrt_of_sq_le ?_)
    --> ⊢ n4 ((cm α) (Fac 4)) ^ 2 ≤ ∑ c ∈ range 3, ∑ d ∈ range 3, nfour (nup 4) (ndown 4) c d ↑α ^ 2
    grw [n4_rss cl, Finset.sum_range]; gcongr with c; grw [← n4_T, n4_rss cl, Finset.sum_range]; gcongr with d
    --> c : Fin 3;  a✝¹ : c ∈ univ;  d : Fin 3;  a✝ : d ∈ univ
    --> ⊢ n4 ((mask fun x => cl x = d) ((mask fun x => cl x = c) ((cm α) (Fac 4)))ᵀ) ≤ nfour (nup 4) (ndown 4) ↑c ↑d ↑α
    grw [← bm_iff.1 (bd_Fac 4), ← n4_T]; /-> ⊢ n4 ((mask fun x => cl x = d) ((mask fun x => cl x = c) ((cm α) (Fac 4)))ᵀ)ᵀ ≤ n4 ((bm c d α) (Fac 4)) -/ exact congr(n4 $(by ext; simp [bm_apply, ← ite_and, and_comm])).le
  --> e : ↑α = 0  ⊢ Op ((cm α) (Fac 4)) √(fixed (jconst 0 0) + jtotal bL)
  cases Fin.val_eq_zero_iff.1 e
  --> e : ↑0 = 0  ⊢ Op ((cm 0) (Fac 4)) √(fixed (jconst 0 0) + jtotal bL)
  have i {k n} {X : Matrix Ix Ix Jet} (h : Is k n X) := (nslack.eqn n).symm ▸ ((h.scale 0).sub ((h.up 4).down 4)).sub ((h.up 6).down 6)
  --> i : ∀ {k n : ℕ} {X : Matrix Ix Ix Jet}, Is k n X → Is (k + 1 + (k + 2 + 2) + 1 + (k + 2 + 2) + 1) (nslack n) (KJ 0 • X - (Fac 4)ᵀ * (Fac 4 * X) - (Fac 6)ᵀ * (Fac 6 * X))
  refine op_gram (D := fixed (jconst 0 0) • 1 - (cm 0 (Fac 6))ᵀ * cm 0 (Fac 6)) (fun x => ?_) ((((i i1).four i).mono L.bL_le).real.trans_eq' (congr_arg _ ?_))
  --> x : Ix → ℝ
  --> ⊢ x ⬝ᵥ (fixed (jconst 0 0) • 1 - ((cm 0) (Fac 6))ᵀ * (cm 0) (Fac 6)) *ᵥ x ≤ fixed (jconst 0 0) * x ⬝ᵥ x
  · simp [sub_mulVec, smul_mulVec, -mulVec_mulVec, ← mulVec_mulVec, dotProduct_mulVec x, vecMul_transpose, dot_self_nonneg]
  --> ⊢ (cm 0) (KJ 0 • 1 - (Fac 4)ᵀ * (Fac 4 * 1) - (Fac 6)ᵀ * (Fac 6 * 1)) = fixed (jconst 0 0) • 1 - ((cm 0) (Fac 6))ᵀ * (cm 0) (Fac 6) - ((cm 0) (Fac 4))ᵀ * (cm 0) (Fac 4)
  simp only [map_sub, Matrix.mul_one, cm_mul, cm_T]; rw [sub_right_comm]; congr 2; ext; simp [one_apply, apply_ite (co 0)]; /-> i✝ j✝ : Ix  ⊢ (if i✝ = j✝ then (co 0) (KJ 0) else 0) = if i✝ = j✝ then fixed (jconst 0 0) else 0 -/ rfl

lemma Fac_view (m) : Fac (lfac m) = stack (TJ (lfac m)) ∧ Fac (zT m) = stack (TJ (zT m)) ∧ Fac (zF m) = stack (TJ (zF m)) ∧ Fac (zG m) = stack (TJ (zG m)) := by
  simp only [zT.eqn, zF.eqn, zG.eqn, Fac_even (lfac_lt _).2, and_self]

lemma Is.view {J : Type} {w t} [Leg J] [Emb J w] [DecidableEq J] {X : Matrix (Ix × Bn) J Jet} (h : Is k n X) (u : usable t) (f)
    (e : f < 128 ∧ Fac t = stack (TJ t) ∧ Fac f = stack (TJ f) := by simp [↓Fac_view, Fac_even]) : Is (k + 3) (nW t f n) (KJ 1 • (WJ (Fac t) (Fac f) * X)) := by
  rw [nW.eqn, e.2.1, e.2.2]; /-> ⊢ Is (k + 3) (nthrough t f (trows (t / 2)) n) (KJ 1 • (WJ (stack (TJ t)) (stack (TJ f)) * X)) -/ exact h.row _ _ _ ⟨Nat.lt_of_succ_lt u.1, e.1⟩ u.2

def Zof (X) := WJ (Fac 2) X - Fac 4 * Xᵀ
lemma H_symm : WJ (Fac 2) (Fac 3) = WJ (Fac 3) (Fac 2) := by simp [Fac_even, Fac_odd, WJ_C]

def Zview (m) := (WJ (Fac (zT m)) (Fac (zF m)) - Fac 4 * (Fac (zG m))ᵀ) * Dg (Ix × Bn) (zmask m) 2

lemma tall_Z (e : m < nzed) : Tall 8 (npiece m) (KJ 1 • Zview m)ᵀᵀ := by
  obtain ⟨-, ⟨a, -⟩, b⟩ := L.levels.2.2 m e
  --> b : tmate (zF m) = zF m + 1;  a : zF m + 1 < nten
  have f {k} (h : k < nten) (e : tmate k = k + 1) (s i j) : TJ (k + 1) s i j = TJ k s j i := by simp [TJ, ← e, Symm.flip h]
  rw [npiece.eqn]; refine ((Raw.heavy (i1.up (zT m) (by simp)) 0 (zF m + 1) _ (zF.eqn m ▸ (lfac_lt _).1)).sub ((Raw.push (i1.scale 1) 5).fuse _)).eq fun p j => ?_
  --> p : Ω;  j : Ix  ⊢ (long)
  have := lfac_ok m
  --> this : lfac m < 128 ∧ zT m < 128 ∧ zF m < 128 ∧ zG m < 128  ⊢ (long)
  rw [Zview, transpose_smul, transpose_mul, Dg_T]
  simp only [of_apply, transpose_apply, Matrix.smul_apply, Dg_mul (.inl rfl), Matrix.sub_apply, Fac_view, Fac_even (f := 4) rfl, Matrix.mul_one, f (by omega) b,
    f (nten_gt 4) L.levels.1, L.whole _ (pm_lt _) _ p.1.1.1.2, fuse, show ∀ y, (zG m + 256 * y) / 128 % 2 = 0 ∧ (zG m + 256 * y) / 256 = y ∧ (zG m + 256 * y) % 128 = zG m by omega,
    zero_mul, not_lt_zero, ↓reduceIte, Prod.ext_iff (x := p), Prod.mk.eta]
  obtain ⟨⟨i, s⟩, u⟩ := p; simp only [Prod.mk.injEq i]
  --> u : Bn;  i : Ix;  s : Bn  ⊢ (long)
  deltas; by_cases c : wexp (zmask m) i.1 = 0 <;> simp [c, mul_sub, one_apply]; congr 1
  --> c : ¬wexp (zmask m) ↑i.1 = 0
  --> ⊢ KJ 1 * ∑ x, ∑ x_1, ∑ x_2, TJ (zT m) x_1 x j * aJ x_2 u x_1 s * TJ (zF m) x_2 x i = KJ 1 * ∑ x, ∑ x_1, aJ x_1 u s x * ∑ x_2, TJ (zF m) x_1 x_2 i * TJ (zT m) x x_2 j
  · sums 221; rw [IsSymm.apply (aJ_site.symm ..)]; /-> x✝⁴ : x✝⁵ ∈ univ;  x✝³ : Dbl (Fin nD);  x✝² : x✝³ ∈ univ;  x✝ : x✝¹ ∈ univ  ⊢ KJ 1 * (TJ (zT m) x✝⁵ x✝¹ j * aJ x✝³ u s x✝⁵ * TJ (zF m) x✝³ x✝¹ i) = KJ 1 * (aJ x✝³ u s x✝⁵ * (TJ (zF m) x✝³ x✝¹ i * TJ (zT m) x✝⁵ x✝¹ j)) -/ ring
  --> c : ¬wexp (zmask m) ↑i.1 = 0
  --> ⊢ KJ 1 * ∑ j_1, TJ 4 u j j_1 * TJ (zG m) s i j_1 = ∑ x, TJ (zG m) s i x * (TJ 4 u j x * KJ 1)
  · sums 1; /-> x✝ : x✝¹ ∈ univ  ⊢ KJ 1 * (TJ 4 u j x✝¹ * TJ (zG m) s i x✝¹) = TJ (zG m) s i x✝¹ * (TJ 4 u j x✝¹ * KJ 1) -/ ring

lemma bd_raw (e : m < nzed) : KJ 1 • Zview m ≺ zraw m := by
  have i : Is 0 1 (1 : Matrix (Ix × Bn) _ Jet) := .one
  --> i : Is 0 1 1
  obtain ⟨t, f, -⟩ := L.levels.2.2 m e
  --> t : usable (zT m);  f : usable (zF m)
  refine .mono (.eq (bm_iff.2 fun c d α => Is.wide (nZT.eqn .. ▸ (((i.view f (zT m)).sub (((i.down 4).scale 1).up (zG m) (by simp))).diag _ 2).eq ?_)
    (fun h => have h := h.diag (zmask m) 2; nZ.eqn .. ▸ (h.view t (zF m)).sub (((h.down _).scale 1).up 4)) ?_ (tall_Z e)
    fun j a i b v => (L.apart.2 _ (Nat.mod_lt _ L.apart.1) j a i b _ v.1.1.2 _ (pm_lt _) _ v.2.2.2).neg_resolve_left) (by simp)) (L.zraw_le m e) <;>
  simp [Zview, Matrix.mul_assoc, Matrix.mul_sub, smul_sub]

lemma bd_abs {x} : toJ x ≺ jabs x := bs_iff.2 fun _ => le_rfl
lemma bd_kabs : toJ ((1 / kappa) • kinv 35) ≺ kabs := bd_abs.mono L.kabs_le
lemma bd_kbig : KJ 1 ≺ kbig := bd_abs.mono L.kbig_le
lemma unscale {M : Type} [MulAction Jet M] (x : M) : toJ ((1 / kappa) • kinv 35) • KJ 1 • x = x := by rw [smul_smul, KJ, kinv_mul, one_smul]

lemma T_flop : flop (WJ U (Fac 2) * V) = WJ V (Fac 2) * U := Fac_even (f := 2) rfl ▸ WJ_flop T_symm

variable (O : OmB (rot aJ) (bsite 0)) {Y' : F3}
include O

lemma bd_W (h : U ≺ X') (e : le4 (jabsorb (jfam X') (bsite 0)) B') (k : V ≺ Y') : WJ U V ≺ jpush B' Y' := (((Bd.fam (T := fun s i => U (i, s)) h).grown O).mono e).W k

lemma bd_zerr {y} (h : Dg (Ix × Bn) (lsize 2) 0 * (U * Dg Ix y k) ≺ X') (v : Dg (Ix × Bn) y k * (V * Dg Ix 0 n) ≺ Y') (e : n < 3 := by decide) :
    (WJ (Fac 2) U - Fac 4 * Vᵀ) * Dg (Ix × Bn) y k ≺ zerr bW X' Y' := ((bd_W O ((bd_kept _ 1 0 0 2).mono L.bU_le) L.bW_le h).sub (bd_P.opB.mul v.T)).eq <| by
  --> ⊢ (WJ (Fac 2) U - Fac 4 * Vᵀ) * Dg (Ix × Bn) y k = WJ (Dg (Ix × Bn) (lsize 2) 1 * (Fac 2 * Dg Ix 0 0)) (Dg (Ix × Bn) (lsize 2) 0 * (U * Dg Ix y k)) - Fac 4 * (Dg (Ix × Bn) y k * (V * Dg Ix 0 n))ᵀ
  nth_rw 2 [← WJ_T]; rw [WJ_Dg]; /-> ⊢ … = (WJ (U * Dg Ix y k) (Fac 2 * Dg Ix 0 0))ᵀ - … -/ simp [e, WJ_cols, Matrix.mul_assoc]

lemma bd_lZ (m) (k : m < nzed) : KJ 1 • Zof (Fac 8) ≺ lZ m := by
  have a := ((bd_zerr O ((bd_gone _ 0 _ 8 (zF m)).mono (L.zview_le m k)) ((bd_gone _ 2 0 8 (zG m)).mono (L.zside_le m k))).add
    (bd_W O ((bd_gone _ 0 0 2 (zT m)).mono (L.zlost_le m k)) (L.zB_le m k) ((bd_kept _ 1 _ 2 (zF m)).mono (L.zkept_le m k)))).mono (L.znear_le m k)
  --> a : (WJ (Fac 2) (Fac 8 - Fac (zF m)) - Fac 4 * (Fac 8 - Fac (zG m))ᵀ) * Dg (Ix × Bn) (zmask m) 2 + WJ (Dg (Ix × Bn) (zdata m 4) 0 * ((Fac 2 - Fac (zT m)) * Dg Ix 0 2)) (Dg (Ix × Bn) (zdata m 4) 1 * (Fac (zF m) * Dg Ix (zmask m) 2)) ≺ znear m
  have b := (bd_zerr O ((bd_kept _ 0 _ 3 8).mono (L.zcols_le m k)) ((bd_kept _ 3 0 0 8).mono (L.zrows_le m k))).mono (L.zdeep_le m k)
  --> b : (WJ (Fac 2) (Fac 8) - Fac 4 * (Fac 8)ᵀ) * Dg (Ix × Bn) (zmask m) 3 ≺ zdeep m
  refine (Bd.T (X := (KJ 1 • Zof (Fac 8))ᵀ) (.hyp (y := zmask m) (((bd_raw k).add (bd_kbig.sm a)).T.eq ?_) ((bd_kbig.sm b).T.eq ?_))).mono (L.lZ_le m k) <;>
    simp [Zof, Zview, WJ_Dg, WJ_cols, WJ_sub, Matrix.mul_sub]; module

lemma bd_Z : ctm.Z ≺ bZ := (((bd_kabs.sm (least nzed.eqn L.minZ_0 L.minZ_le (bd_lZ O))).add
  ((Bd.W (T := TJ 2) (((bd_T.grown O).mono L.bB_le).eq (by simp)) bd_G).sub (bd_P.opB.mul bd_G.T))).mono L.bZ_le).eq <| by
    --> ⊢ ctm.Z = toJ ((1 / kappa) • kinv 35) • KJ 1 • Zof (Fac 8) + (WJ (stack (TJ 2)) (Fac 3 - Fac 8) - Fac 4 * (Fac 3 - Fac 8)ᵀ)
    rw [unscale, ← Fac_even rfl]; simp [ctm_Z, Zof, WJ_sub, H_symm, Matrix.mul_sub]; /-> ⊢ WJ (Fac 3) (Fac 2) - Fac 4 * (Fac 3)ᵀ = WJ (Fac 2) (Fac 8) - Fac 4 * (Fac 8)ᵀ + (WJ (Fac 3) (Fac 2) - WJ (Fac 2) (Fac 8) - (Fac 4 * (Fac 3)ᵀ - Fac 4 * (Fac 8)ᵀ)) -/ abel1

lemma bd_err (k : m < nrho) : vc (WJ (Fac 3 - Fac (lfac m)) (Fac 2) * Fac 3) ≺ lerr m := T_flop ▸ .flop (by
  --> ⊢ vc (WJ (Fac 3) (Fac 2) * (Fac 3 - Fac (lfac m))) ≺ lerr m
  have a := ((iFF.sub (iF.down _)).fro.vec.mono (L.lFD_le m k)).vsub (y := vc ((Fac 3)ᵀ * Fac 3 - (Fac (lfac m))ᵀ * Fac 3)ᵀ) .swap
  --> a : vc ((Fac 3)ᵀ * Fac 3 - (Fac (lfac m))ᵀ * Fac 3)ᵀ ≺ lFD m
  exact (((bd_P.act a).add ((bd_Z O).mm ((bd_G.add (bd_lost 8 (lfac m))).mono (L.lD_le m k)))).mono (L.lerr_le m k)).eq (by simp [ctm_Z, Matrix.mul_assoc, ← Matrix.mul_sub]))

lemma bd_om : vc (res1 - Fac 4 * res0) ≺ bom := .mono (least nrho.eqn L.minom_0 L.minom_le fun m k => by
  --> ⊢ vc (res1 - Fac 4 * res0) ≺ lres m + lerr m
  have := nomega.eqn m ▸ (iF.view (L.levels.2.1 m k) 2).sub ((iFC.sub ((iCC.sub iFF).up 4)).scale 1)
  --> this : Is (2 + 3 + (3 + (2 + 4 + 1 + 2) + 1 + 1) + 1) (nomega m) (KJ 1 • (WJ (Fac (lfac m)) (Fac 2) * Fac 3) - KJ 1 • (Fac 3 * CJ - Fac 4 * (CJ * CJ - (Fac 3)ᵀ * Fac 3)))
  refine (((bd_kabs.smul this.fro.vec).mono (L.lres_le m k)).add (bd_err O k)).eq ?_
  --> ⊢ vc (res1 - Fac 4 * res0) = toJ ((1 / kappa) • kinv 35) • vc (KJ 1 • (WJ (Fac (lfac m)) (Fac 2) * Fac 3) - KJ 1 • (Fac 3 * CJ - Fac 4 * (CJ * CJ - (Fac 3)ᵀ * Fac 3))) + vc (WJ (Fac 3 - Fac (lfac m)) (Fac 2) * Fac 3)
  rw [← smul_sub, map_smul vc, unscale]; simp [WJ_sub, Matrix.mul_sub]; abel1) L.bom_le

lemma bd_val : KJ 1 * (vc (Fac 3 * CJ) ⬝ᵥ vc res1 + vc (Fac 3 * CJ) ⬝ᵥ vc (Fac 3 * CJ) - KJ 3 - KJ 3 + KJ 2) ≺ minval nrho := least nrho.eqn L.minval_0 L.minval_le fun m k => by
  --> ⊢ KJ 1 * (vc (Fac 3 * CJ) ⬝ᵥ vc res1 + vc (Fac 3 * CJ) ⬝ᵥ vc (Fac 3 * CJ) - KJ 3 - KJ 3 + KJ 2) ≺ lval m
  have i := iC.lost (lfac m) 3
  --> i : Is (1 + 2 + (1 + 2) + 1) (nlost (lfac m) 3 (ncorner 1)) ((Fac (lfac m) - Fac 3) * CJ)
  refine (((((iFC.sub i).dot (iF.view (L.levels.2.1 m k) 2) _).mono (L.ldot_le m k)).sub (bd_kbig.mul ((i.fro.vec.mono (L.lDC_le m k)).dot (bd_err O k)))).mono (L.lval_le m k)).eq ?_
  --> ⊢ … = vc (Fac 3 * CJ - (Fac (lfac m) - Fac 3) * CJ) ⬝ᵥ vc (KJ 1 • (WJ (Fac (lfac m)) (Fac 2) * Fac 3)) - toJ (jm (jfix (jconst 1)) (jfix (jconst 3) + jfix (jconst 3) + -1 • jfix (jconst 2))) - KJ 1 * vc ((Fac (lfac m) - Fac 3) * CJ) ⬝ᵥ vc (WJ (Fac 3 - Fac (lfac m)) (Fac 2) * Fac 3)
  have u := dot_turn (X := Fac 3) (U := Fac 3) (V := Fac 2) (Y := Fac (lfac m)); rw [← T_flop, dot_flop, H_symm] at u
  --> u : vc (Fac 3 * CJ) ⬝ᵥ vc (WJ (Fac (lfac m)) (Fac 2) * Fac 3) = vc (Fac (lfac m) * CJ) ⬝ᵥ vc (WJ (Fac 3) (Fac 2) * Fac 3)
  simp only [toJ_jm, map_add, map_sub, map_smul, dotProduct_smul, dotProduct_sub, sub_dotProduct, Matrix.sub_mul, WJ_sub, u, neg_one_smul, map_neg, KJ, smul_eq_mul]; ring

theorem ctm_bounds (a : ∀ l, flank aJ l ≺ fun r => bsite 1 r l) (b : ∀ t : Z2, Op (cyl ctm.a₀ t 4) (blam t.val))
    (c : ∀ (t : Z2) (m : ℕ), (cyl ctm.a₀ t 4 ^ (m + 2)).trace ≤ blam t.val ^ (m + 2) + bsecond ^ m * bsquare)
    (d : ∀ n < 2, ∀ p : Z2, Spiky (sec p (cm 0 (ctm.E (2 * n)))) (1 - p.val) (btrace n p.val) (bgap n p.val)) : Bounds ctm := by
  have Z := bd_Z O
  --> Z : ctm.Z ≺ bZ
  have r : vc res0 ≺ _ := ((iCC.sub iFF).fro.vec.mono L.brho0_le).neg.eq (by simp)
  --> r : vc res0 ≺ brho0
  have o : vc (ctm.ω 0) ≺ bom := Bd.leak_zero (Y := ctm.Z * ctm.F - ctm.Y * CJ) ((bd_om O).eq (by simp [ctm_Z, ctm_Y, Matrix.mul_sub, Matrix.mul_assoc]; /-> ⊢ vc (WJ (Fac 3) (Fac 2) * Fac 3) - vc (Fac 4 * ((Fac 3)ᵀ * Fac 3)) - (vc (Fac 3 * CJ) - vc (Fac 4 * (CJ * CJ))) = vc (WJ (Fac 3) (Fac 2) * Fac 3) - vc (Fac 3 * CJ) - (vc (Fac 4 * ((Fac 3)ᵀ * Fac 3)) - vc (Fac 4 * (CJ * CJ))) -/ abel1))
    (by simp [Ctm.ω, mul_zeta, word, -transpose_apply])
  have s : ctm.ρ 1 ≺ _ := ((((bd_om O).add (bd_P.act r)).mono L.brho1_le).eq (Y := vc res1) (by simp)).vsub (fun q => ((q.1, q.2.1 0), q.2.2)) (ctm_vec.2 · |>.1) (he := by simp +contextual [Function.Injective, funext_iff, Prod.ext_iff, -Prod.forall])
  --> s : ctm.ρ 1 ≺ brho1
  have z (n) : ctm.z n 0 = ctm.v n ⬝ᵥ ctm.v n := by simp [mom]
  have y (n) : ctm.z n 1 = ctm.v n ⬝ᵥ ctm.v n + ctm.v n ⬝ᵥ ctm.ρ n := by simp [mom, Ctm.ρ]
  have e : ctm.v 0 ⬝ᵥ ctm.v 0 = vc (CJ * CJ) ⬝ᵥ vc (CJ * CJ) ∧ ctm.v 1 ⬝ᵥ ctm.v 1 = vc (Fac 3 * CJ) ⬝ᵥ vc (Fac 3 * CJ) ∧ ctm.v 1 ⬝ᵥ ctm.ρ 1 = vc (Fac 3 * CJ) ⬝ᵥ vc res1 := by
    simp only [dotProduct, ctm_vec, Fintype.sum_prod_type (α₁ := Ix), Fintype.sum_prod_type (α₂ := Ix), ↓sum_word, Fintype.sum_unique, vc_apply, Fin.cons_zero, and_self]
  have u := (iCC.dot iCC _).mono L.bmom_le; have w := (iFC.dot iFC _).mono L.bnorm_le
  --> u : vc (CJ * CJ) ⬝ᵥ vc (CJ * CJ) - toJ (jfix (jconst 2)) ≺ bmom
  --> w : vc (Fac 3 * CJ) ⬝ᵥ vc (Fac 3 * CJ) - toJ (jfix (jconst 3)) ≺ bnorm
  simp only [← e.1, ← e.2.1, ← z] at u w
  --> u : ctm.z 0 0 - toJ (jfix (jconst 2)) ≺ bmom;  w : ctm.z 1 0 - toJ (jfix (jconst 3)) ≺ bnorm
  have v : mix ctm.z 0 0 ≺ bval := (((((bd_kabs.mul (bd_val O)).add u).sub w).sub w).mono L.bval_le).eq (by
    --> ⊢ mix ctm.z 0 0 = toJ ((1 / kappa) • kinv 35) * (KJ 1 * (vc (Fac 3 * CJ) ⬝ᵥ vc res1 + vc (Fac 3 * CJ) ⬝ᵥ vc (Fac 3 * CJ) - KJ 3 - KJ 3 + KJ 2)) + (ctm.z 0 0 - toJ (jfix (jconst 2))) - (ctm.z 1 0 - toJ (jfix (jconst 3))) - (ctm.z 1 0 - toJ (jfix (jconst 3)))
    simp only [mix, zero_add, ctm.z_symm 0 1, y 1, z, e, KJ, ← mul_assoc, kinv_mul]; ring)
  have t {x y b c} (h : x - toJ y ≺ b) (k : le1 (b + jabs (y + (-1 : ℝ) • jone)) c) : x - 1 ≺ c := ((h.add bd_abs).mono k).eq (by simp; /-> x : Jet;  y b : F1;  c : ℕ → ℝ;  h : x - toJ y ≺ b;  k : le1 (b + jabs (y + -1 • jone)) c  ⊢ x - 1 = x - toJ y + (toJ y + -1) -/ ring)
  refine ⟨bd_T, bd_S.eq (Fac_even rfl).symm, bd_C, bd_P, Z, bd_Y, ((iFC.sub (iCC.up 4)).fro.vec.mono L.bYC_le).eq (by simp [ctm_Y, Matrix.mul_assoc]),
    o, fun n h => ?_, fun n h m k => .mono ?_ L.bone_le, v, O, a, bd_phi, b, c, d⟩
  --> n : ℕ;  h : n < 3  ⊢ ctm.ρ n ≺ brho n
  · rw [funext₂ (brho.eqn n)]; interval_cases n
    --> h : 0 < 3  ⊢ ctm.ρ 0 ≺ fun a b => if 0 = 0 then brho0 a b else if 0 = 1 then brho1 a b else brho2 a b
    exacts [r.leak_zero (by simp [ctm_vec, -transpose_apply]), s, (ctm.ρ_succ bd_P s (ctm.ω_succ bd_P Z bd_Y o Z.T.zeta_zero bd_Y.T.zeta_zero)).mono L.brho2_le]
  --> n : ℕ;  h : n < 2;  m : ℕ;  k : m < 2  ⊢ ctm.z n m - 1 ≺ bz00 + bz10 + bz10 + bval
  have this {x : Jet} {b} (h : x ≺ b) (r : ℝ) (k : |r| ≤ 1) : r • x ≺ b := by simpa using h.scale k
  refine ((((this (t u L.bz00_le) (1 - n - m) ?_).add (this (t w L.bz10_le) n ?_)).add (this (t w L.bz10_le) m ?_)).add (this v (n * m) ?_)).eq ?_ <;>
    interval_cases n <;> interval_cases m <;> simp [mix, ctm.z_symm 0 1]; /-> h k : 1 < 2  ⊢ ctm.z 1 1 - 1 = ctm.z 1 0 - ctm.z 0 0 + (ctm.z 1 0 - 1) + (ctm.z 1 1 - ctm.z 1 0 - (ctm.z 1 0 - ctm.z 0 0)) -/ ring

end Neel.Peps

end
end

section -- Run.Small

/-! The strips of width 0 and 2, compressed to explicit matrices. -/
noncomputable section
open Matrix Finset Kronecker Numerics
namespace Neel.Peps
variable {I J K H : Type} [Fintype I] [Fintype J] [Fintype K] [Fintype H] {k n : ℕ} {a b : ℝ}

lemma Op.double {W : Matrix J I ℝ} (h : Op W a) : Op (W ⊗ₖ W) (a * a) := ⟨mul_self_nonneg a, fun x => by
  --> ⊢ nv (kroneckerMap (fun x1 x2 => x1 * x2) W W *ᵥ x) ≤ a * a * nv x
  have := h.1
  --> this : 0 ≤ a
  rw [show (W ⊗ₖ W) *ᵥ x = vc (W * (W * (of x.curry)ᵀ)ᵀ) by
    ext; simp only [mulVec, dotProduct, vc_apply, Matrix.mul_apply, transpose_apply, Fintype.sum_prod_type, Finset.mul_sum]; /-> x✝ : J × J  ⊢ ∑ x_1, ∑ y, kroneckerMap (fun x1 x2 => x1 * x2) W W x✝ (x_1, y) * x (x_1, y) = ∑ j, ∑ i, W x✝.1 j * (W x✝.2 i * of (Function.curry x) j i) -/ simp [mul_assoc]]
  --> ⊢ nv (vc (W * (W * (of (Function.curry x))ᵀ)ᵀ)) ≤ a * a * nv x
  grw [h.fro, vc_T, h.fro, vc_T, mul_assoc]; /-> ⊢ a * (a * nv (vc (of (Function.curry x)))) ≤ a * (a * nv x) -/ rfl⟩

lemma pair_near {A B : H → Matrix I I ℝ} (h : n4 (stack A - stack B) ≤ a) (k : n4 (stack B) ≤ b) : Op (pair B B - pair A A) (a * (2 * b + a)) := (op_n4 _).mono <| by
  --> ⊢ n4 (pair B B - pair A A) ≤ a * (2 * b + a)
  have a0 := h.trans' (apply_nonneg ..); have b0 := k.trans' (apply_nonneg ..)
  --> a0 : 0 ≤ a;  b0 : 0 ≤ b
  replace h := (nu_le (A - B)).trans h
  --> h : nu (A - B) ≤ a
  rw [map_sub_rev, show pair A A - pair B B = pair (A - B) B + pair B (A - B) + pair (A - B) (A - B) by
    ext; simp only [pair_apply, Matrix.sub_apply, Matrix.add_apply, Pi.sub_apply, ← sum_add_distrib, ← sum_sub_distrib]; /-> i✝ j✝ : I × I  ⊢ ∑ x, (A x i✝.1 j✝.1 * A x i✝.2 j✝.2 - B x i✝.1 j✝.1 * B x i✝.2 j✝.2) = ∑ x, ((A x i✝.1 j✝.1 - B x i✝.1 j✝.1) * B x i✝.2 j✝.2 + B x i✝.1 j✝.1 * (A x i✝.2 j✝.2 - B x i✝.2 j✝.2) + (A x i✝.1 j✝.1 - B x i✝.1 j✝.1) * (A x i✝.2 j✝.2 - B x i✝.2 j✝.2)) -/ exact sum_congr rfl fun _ _ => by ring]
  --> ⊢ n4 (pair (A - B) B + pair B (A - B) + pair (A - B) (A - B)) ≤ a * (2 * b + a)
  grw [map_add_le_add, map_add_le_add, n4_pair, n4_pair, n4_pair, nu_le B, k, h, h]; /-> ⊢ a * b + b * a + a * a ≤ a * (2 * b + a) -/ linarith only

lemma Ch.squeeze [Leg I] [Leg J] {W : Matrix J I ℝ} (h : Ch 0 W) (B : H → Matrix J J ℝ) {p i j} (e : par i = p) :
    pair (Wᵀ * B · * W) (Wᵀ * B · * W) i j = ((W ⊗ₖ W)ᵀ * sec p (pair B B) * W ⊗ₖ W) i j := by
  trans ((W ⊗ₖ W)ᵀ * pair B B * W ⊗ₖ W) i j
  --> ⊢ … = (… * pair B B * …) i j
  · simp only [pair, Matrix.mul_sum, Matrix.sum_mul, mul_kronecker_mul, kroneckerMap_transpose]
  --> ⊢ (… * pair B B * …) i j = ((kroneckerMap (fun x1 x2 => x1 * x2) W W)ᵀ * sec p (pair B B) * kroneckerMap (fun x1 x2 => x1 * x2) W W) i j
  refine sum_congr rfl fun _ _ => congr_arg (· * _) (sum_congr rfl fun l _ => ?_)
  --> x✝² : J × J;  x✝¹ : x✝² ∈ univ;  l : J × J;  x✝ : l ∈ univ
  --> ⊢ (fun j => … i j) l * (fun j => pair B B j x✝²) l = (fun j => … i j) l * (fun j => sec p (pair B B) j x✝²) l
  by_cases c : par l = p; /-> c : par l = p -/ simp only [sec, of_apply, if_pos c]
  --> c : ¬par l = p
  simp only [transpose_apply, h.kron h rfl l i (by clear * - c e; grobner), zero_mul]

def smat (k) (Y : F2) := of fun p q : Fin (mdims k) => Y p q
def Blocked (k) (Y : F2) := ∀ p q, mblock k p ≠ mblock k q → Y p q = 0
def six (a : ℕ) : Ix := (⟨mtile a, mtile.eqn a ▸ Nat.mod_lt _ (NeZero.pos _)⟩, ⟨a % 8, by omega⟩)
def spair (k x) := (six (mpairs k 0 x), six (mpairs k 1 x))
def sbasis (k) := of fun i (p : Fin (mdims k)) => ∑ t ∈ range 4, if i = spair k (mterm k p t) then mcoef k p t else 0

lemma smat_fro (Y : F2) : ∑ p ∈ range (mdims k), ∑ q ∈ range (mdims k), Y p q ^ 2 = (smat k Y * (smat k Y)ᵀ).trace := by
  simp [Matrix.trace, Matrix.mul_apply, smat, Finset.sum_range, sq]
lemma smat_le (Y : F2) : n4 (smat k Y) ≤ √(∑ p ∈ range (mdims k), ∑ q ∈ range (mdims k), Y p q ^ 2) := by simp [smat_fro, ← vc_dot, ← nv_sq, n4_le]

lemma sbasis_eq (G : Matrix _ _ ℝ) (p q : Fin _) : ((sbasis k)ᵀ * G * sbasis k) p q =
    ∑ t ∈ range 4, mcoef k p t * ∑ u ∈ range 4, mcoef k q u * G (spair k (mterm k p t)) (spair k (mterm k q u)) := by
  have this (p) (f : _ → ℝ) : ∑ i, sbasis k i p * f i = ∑ t ∈ range 4, mcoef k p t * f (spair k (mterm k p t)) := by
    simp only [sbasis, of_apply, Finset.sum_mul]; rw [sum_comm]; /-> ⊢ ∑ y ∈ range 4, ∑ x, (if x = spair k (mterm k (↑p) y) then mcoef k (↑p) y else 0) * f x = … -/ simp
  rw [Matrix.mul_assoc]; /-> ⊢ ((sbasis k)ᵀ * (G * sbasis k)) p q = … -/ simp only [Matrix.mul_apply, transpose_apply, mul_comm (G _ _), this]

variable [F : N.Ten] [N.Dag] [N.Jet] [N.Site] [Sound] [L : N.Level] [M : N.Small] [N.Stair]

lemma Blocked.square {Y Z : F2} (h : Blocked k Y)
    (e : ∀ p q, Z p q = if mblock k p = mblock k q then ∑ i ∈ range (mlength k (mblock k p)), Y p (mblock k p + i) * Y q (mblock k p + i) else 0) (hk : k < 4) :
    Blocked k Z ∧ smat k Z = smat k Y * (smat k Y)ᵀ := ⟨fun p q c => by rw [e, if_neg c], by
  --> ⊢ smat k Z = smat k Y * (smat k Y)ᵀ
  ext p q; simp only [smat, of_apply, Matrix.mul_apply, transpose_apply, e]; split
  --> p q : Fin (mdims k);  h✝ : mblock k ↑p = mblock k ↑q
  --> ⊢ ∑ i ∈ range (mlength k (mblock k ↑p)), Y (↑p) (mblock k ↑p + i) * Y (↑q) (mblock k ↑p + i) = ∑ j, Y ↑p ↑j * Y ↑q ↑j
  · rw [← Finset.sum_range fun i => Y p i * Y q i]
    --> ⊢ … = ∑ i ∈ range (mdims k), Y (↑p) i * Y (↑q) i
    refine .trans ?_ (sum_subset (s₁ := Ico (mblock k p) (mblock k p + mlength k (mblock k p))) (fun i => ?_) fun i a b => ?_)
    --> ⊢ … = ∑ x ∈ Ico (mblock k ↑p) (mblock k ↑p + mlength k (mblock k ↑p)), Y (↑p) x * Y (↑q) x
    · simp [sum_Ico_eq_sum_range]
    --> i : ℕ  ⊢ i ∈ Ico (mblock k ↑p) (mblock k ↑p + mlength k (mblock k ↑p)) → i ∈ range (mdims k)
    · have := M.spans k hk p p.2; simp; /-> this : mblock k ↑p ≤ ↑p ∧ ↑p < mblock k ↑p + mlength k (mblock k ↑p) ∧ mblock k ↑p + mlength k (mblock k ↑p) ≤ mdims k  ⊢ mblock k ↑p ≤ i → i < mblock k ↑p + mlength k (mblock k ↑p) → i < mdims k -/ omega
    --> i : ℕ;  a : i ∈ range (mdims k);  b : i ∉ Ico (mblock k ↑p) (mblock k ↑p + mlength k (mblock k ↑p))
    --> ⊢ Y (↑p) i * Y (↑q) i = 0
    · rw [h p i fun c => b (by simp [c, M.spans k hk i (mem_range.1 a)]), zero_mul]
  --> p q : Fin (mdims k);  h✝ : ¬mblock k ↑p = mblock k ↑q  ⊢ 0 = ∑ j, Y ↑p ↑j * Y ↑q ↑j
  exact (sum_eq_zero fun i _ => by have a := h p i.1; have b := h q i.1; rename_i c _; clear * - a b c; grind).symm⟩

lemma mdouble_eq (hk : k < 4) {x y} (a : tdeg (mtile (mpairs k 0 x)) = 0) (b : tdeg (mtile (mpairs k 0 y)) = 0) :
    letI B (s) := cm 0 (TJ (12 + 4 * (k / 2)) s); mdouble k x y = pair B B (spair k x) (spair k y) := by
  have this (a b m) : mentry k a b (pm m) = cm 0 (TJ (12 + 4 * (k / 2)) (m, 0)) (six a) (six b) := by
    simp only [cm_apply, TJ, of_apply, co_jet, mentry.eqn, mvalue.eqn, ten_def, sval_def, pval, pbyte, six, Int.cast_sum, Int.cast_ite, Int.cast_mul, Int.cast_sub, Int.cast_natCast]; norm_num
  rw [mdouble.eqn, sum_pm, pair_apply, Fintype.sum_prod_type (α₂ := Fin 4)]
  --> ⊢ ∑ m, mentry k (mpairs k 0 x) (mpairs k 0 y) (pm m) * mentry k (mpairs k 1 x) (mpairs k 1 y) (pm m) = ∑ x_1, ∑ y_1, (cm 0) (TJ (12 + 4 * (k / 2)) (x_1, y_1)) (spair k x).1 (spair k y).1 * (cm 0) (TJ (12 + 4 * (k / 2)) (x_1, y_1)) (spair k x).2 (spair k y).2
  refine sum_congr rfl fun m _ => .symm ((Fintype.sum_eq_single 0 fun l e => mul_eq_zero_of_left ?_ _).trans (by rw [this, this]; /-> m : Pr;  x✝ : m ∈ univ  ⊢ (cm 0) (TJ (12 + 4 * (k / 2)) (m, 0)) (spair k x).1 (spair k y).1 * (cm 0) (TJ (12 + 4 * (k / 2)) (m, 0)) (spair k x).2 (spair k y).2 = (cm 0) (TJ (12 + 4 * (k / 2)) (m, 0)) (six (mpairs k 0 x)) (six (mpairs k 0 y)) * (cm 0) (TJ (12 + 4 * (k / 2)) (m, 0)) (six (mpairs k 1 x)) (six (mpairs k 1 y)) -/ rfl))
  --> m : Pr;  x✝ : m ∈ univ;  l : Fin 4;  e : l ≠ 0
  --> ⊢ (cm 0) (TJ (12 + 4 * (k / 2)) (m, l)) (spair k x).1 (spair k y).1 = 0
  suffices h : ten (12 + 4 * (k / 2)) 0 (m, l) (spair k x).1 (spair k y).1 = 0 by simp [TJ, h]
  by_contra h; /-> h : ¬ten (12 + 4 * (k / 2)) 0 (m, l) (spair k x).1 (spair k y).1 = 0  ⊢ False -/ simpa [spair, six, a, b, e] using ((ten_raw (nten_gt _) (by omega) h).2.2.2 (by omega)).1

lemma sbasis_op : Op (sbasis k) (mscale k) := mscale.eqn k ▸ op_gram (D := mgram k 0 0 • 1) (by simp [smul_mulVec]) ((smat_le _).trans_eq' <| congr_arg _ <| by
  --> ⊢ (smat k fun p q => (if p = q then mgram k 0 0 else 0) - mgram k p q) = mgram k 0 0 • 1 - (sbasis k)ᵀ * sbasis k
  ext p q; rw [← Matrix.mul_one (sbasis k)ᵀ, Matrix.sub_apply, sbasis_eq, smat, of_apply, mgram.eqn k p]
  --> p q : Fin (mdims k)
  --> ⊢ ((if ↑p = ↑q then mgram k 0 0 else 0) - ∑ t ∈ range 4, mcoef k (↑p) t * ∑ u ∈ range 4, if mequal k (mterm k (↑p) t) (mterm k (↑q) u) = 0 then 0 else mcoef k (↑q) u) = (mgram k 0 0 • 1) p q - ∑ t ∈ range 4, mcoef k (↑p) t * ∑ u ∈ range 4, mcoef k (↑q) u * 1 (spair k (mterm k (↑p) t)) (spair k (mterm k (↑q) u))
  simp only [one_apply, spair, six, Prod.mk.injEq, Fin.mk.injEq, mequal.eqn, Matrix.smul_apply, Fin.val_inj, smul_eq_mul, mul_boole, ite_eq_right_iff, one_ne_zero, imp_false, ite_not])

lemma Paired.spiky [DecidableEq J] [Leg J] [DecidableEq K] [Leg K] {E : Matrix K K Jet} {v} {B : Bn → Matrix J J Jet} {X W : Matrix J Ix Jet}
    (P : Paired E v B X) (hs : Eᵀ = E) (ch : Ch 0 E) (hn : n < 2) (c : Ch 0 W) (a : Dg Ix (lsize 3) 2 - Wᵀ * W ≺ miso n)
    (b : KJ 1 • (stack (Wᵀ * B · * W) - Fac (12 + 4 * n)) ≺ mraw n) (p : Z2) : Spiky (sec p (cm 0 E)) (1 - p.val) (btrace n p.val) (bgap n p.val) := by
  obtain ⟨e, hp, hE, -⟩ := P
  --> e : J × J ≃ K;  hp : ∀ (i : J × J), par (e i) = par i
  --> hE : ∀ (i j : J × J), pair B B i j = E (e i) (e j)
  replace b := ((bd_kabs.sm b).mono (L.mdefect_le n hn)).real
  --> b : n4 ((cm 0) (toJ ((1 / kappa) • kinv 35) • …)) ≤ jtotal (mdefect n)
  have s := ((bd_Fac _).mono (L.msize_le n hn)).real
  --> s : n4 ((cm 0) (Fac (12 + 4 * n))) ≤ jtotal (msize n)
  rw [unscale, map_sub] at b; rw [Fac_even (by omega)] at b s
  --> b : n4 ((cm 0) (stack fun x => Wᵀ * B x * W) - (cm 0) (stack (TJ (12 + 4 * n)))) ≤ jtotal (mdefect n)
  --> s : n4 ((cm 0) (stack (TJ (12 + 4 * n)))) ≤ jtotal (msize n)
  replace b := pair_near (A := fun s => cm 0 (Wᵀ * B s * W)) (B := fun s => cm 0 (TJ _ s)) b s
  --> b : Op ((pair (fun s => (cm 0) (TJ (12 + 4 * n) s)) fun s => (cm 0) (TJ (12 + 4 * n) s)) - pair (fun s => (cm 0) (Wᵀ * B s * W)) fun s => (cm 0) (Wᵀ * B s * W)) (jtotal (mdefect n) * (2 * jtotal (msize n) + jtotal (mdefect n)))
  have a0 := a.real.trans' (apply_nonneg ..)
  --> a0 : 0 ≤ jtotal (miso n)
  replace a : Op (cm 0 W) √(1 + jtotal (miso n)) := op_gram (D := cm 0 (Dg Ix (lsize 3) 2 * 1)) (fun x => by
    --> x : Ix → ℝ  ⊢ x ⬝ᵥ (cm 0) (Dg Ix (lsize 3) 2 * 1) *ᵥ x ≤ 1 * x ⬝ᵥ x
    simp only [one_mul, dotProduct, mulVec, cm_apply, Dg_mul (.inl rfl)]; refine sum_le_sum fun i _ => ?_
    --> i : Ix;  x✝ : i ∈ univ
    --> ⊢ x i * ∑ x_1, (co 0) (if wexp (lsize 3) ↑(emb i).1.1 = 0 ↔ 2 = 3 then 1 i x_1 else 0) * x x_1 ≤ x i * x i
    split <;> simp [one_apply, apply_ite (co 0), co_one, mul_self_nonneg]) (by simpa [cm_mul, cm_T] using a.real)
  replace a := a.double
  --> a : Op (kroneckerMap (fun x1 x2 => x1 * x2) ((cm 0) W) ((cm 0) W)) (√(1 + jtotal (miso n)) * √(1 + jtotal (miso n)))
  rw [Real.mul_self_sqrt (by positivity), ← show mnorm n = 1 + jtotal _ from mnorm.eqn n] at a
  --> a : Op (kroneckerMap (fun x1 x2 => x1 * x2) ((cm 0) W) ((cm 0) W)) (mnorm n)
  obtain ⟨k, hk, rfl, kp⟩ : ∃ k < 4, k / 2 = n ∧ p.val = k % 2 := ⟨2 * n + p.val, by have := p.val_lt; /-> this : ZMod.val p < 2  ⊢ 2 * n + ZMod.val p < 4 ∧ (2 * n + ZMod.val p) / 2 = n ∧ ZMod.val p = (2 * n + ZMod.val p) % 2 -/ omega⟩
  --> ⊢ Spiky (sec p ((cm 0) E)) (1 - ZMod.val p) (btrace (k / 2) (ZMod.val p)) (bgap (k / 2) (ZMod.val p))
  obtain ⟨u, v⟩ := (ite_ne_right_iff.1 (compress.eqn k ▸ M.spike k hk)).1
  --> u : mnorm (k / 2) * mscale k ≤ 1;  v : mrest k ≤ bgap (k / 2) (k % 2) ^ 4
  obtain ⟨b2, e2⟩ := Blocked.square (fun p q c => by rw [mpart.eqn, if_neg c]) (mpow2.eqn k) hk
  --> b2 : Blocked k (mpow2 k);  e2 : smat k (mpow2 k) = smat k (mpart k) * (smat k (mpart k))ᵀ
  obtain ⟨b4, e4⟩ := Blocked.square (fun p q c => by rw [mdefl.eqn, b2 p q c]; have a := b2 0 p; have b := b2 0 q; clear * - a b c; grind) (mpow4.eqn k) hk
  --> b4 : Blocked k (mpow4 k);  e4 : smat k (mpow4 k) = smat k (mdefl k) * (smat k (mdefl k))ᵀ
  have e3 : smat k (mdefl k) = smat k (mpow2 k) - ((1 - k % 2 : ℕ) * (mpow2 k 0 0)⁻¹) • vecMulVec (mpow2 k 0 ·.1) (mpow2 k 0 ·.1) := by
    ext; simp [smat, mdefl.eqn, vecMulVec_apply]; /-> i✝ j✝ : Fin (mdims k)  ⊢ ↑(1 - k % 2) * (mpow2 k 0 ↑i✝ * mpow2 k 0 ↑j✝ / mpow2 k 0 0) = ↑(1 - k % 2) * (mpow2 k 0 0)⁻¹ * (mpow2 k 0 ↑i✝ * mpow2 k 0 ↑j✝) -/ ring
  have o : Op ((1 : Matrix (J × J) (J × J) ℝ).submatrix e.symm id) 1 := ⟨zero_le_one, fun x => le_of_sq_le_sq (by
    --> x : J × J → ℝ  ⊢ nv (submatrix 1 (⇑e.symm) id *ᵥ x) ^ 2 ≤ (1 * nv x) ^ 2
    simp [nv_sq, dotProduct, mulVec, one_apply, ← e.sum_comp]) (by simp)⟩
  rw [kp]
  --> ⊢ Spiky (sec p ((cm 0) E)) (1 - k % 2) (btrace (k / 2) (k % 2)) (bgap (k / 2) (k % 2))
  refine spiky_of (ε := meps k) ((ch.cm 0).sec_symm congr(cm 0 $hs) p) ((o.mul (a.mul sbasis_op)).mono (by rwa [one_mul])) ?_ e2 e3 (v.trans_eq' ?_); swap
  --> ⊢ mrest k = √√(smat k (mdefl k) ^ 8).trace + (btrace (k / 2) (k % 2) - (1 - 2 * meps k) * (smat k (mpow2 k) ^ 2).trace + 2 * meps k * (smat k (mpow2 k) ^ 1).trace)
  · have a : (smat k (mpow2 k))ᵀ = smat k (mpow2 k) := by simp [e2]
    have b : (smat k (mdefl k))ᵀ = smat k (mdefl k) := by simp [e3, a]
    rw [mrest.eqn, smat_fro, smat_fro, (b4.square (mpow8.eqn k) hk).2, e4, Finset.sum_range]
    --> ⊢ √√(smat k (mdefl k) * (smat k (mdefl k))ᵀ * (smat k (mdefl k) * (smat k (mdefl k))ᵀ)ᵀ * (smat k (mdefl k) * (smat k (mdefl k))ᵀ * (smat k (mdefl k) * (smat k (mdefl k))ᵀ)ᵀ)ᵀ).trace + (btrace (k / 2) (k % 2) - (1 - 2 * meps k) * (smat k (mpow2 k) * (smat k (mpow2 k))ᵀ).trace + 2 * meps k * ∑ i, mpow2 k ↑i ↑i) = …
    simp only [transpose_mul, a, b, pow_succ, pow_zero, one_mul, mul_assoc]; rfl
  --> ⊢ Op (smat k (mpart k) - (submatrix 1 (⇑e.symm) id * (kroneckerMap (fun x1 x2 => x1 * x2) ((cm 0) W) ((cm 0) W) * sbasis k))ᵀ * sec p ((cm 0) E) * (submatrix 1 (⇑e.symm) id * (kroneckerMap (fun x1 x2 => x1 * x2) ((cm 0) W) ((cm 0) W) * sbasis k))) (meps k)
  rw [meps.eqn, merror.eqn]
  --> ⊢ Op … (√(∑ p ∈ range (mdims k), ∑ q ∈ range (mdims k), (mpart k p q - mfull k p q) ^ 2) + mscale k * ((∑ i_g346 ∈ range 3, ∑ i_g347 ∈ range 3, mdefect (k / 2) i_g346 i_g347 0) * (2 * ∑ i_g348 ∈ range 3, ∑ i_g349 ∈ range 3, msize (k / 2) i_g348 i_g349 0 + ∑ i_g350 ∈ range 3, ∑ i_g351 ∈ range 3, mdefect (k / 2) i_g350 i_g351 0)) * mscale k)
  refine Eq.subst (motive := (Op · _)) ?_ (((op_n4 _).mono (smat_le _)).add ((sbasis_op.T.mul b).mul sbasis_op))
  --> ⊢ (smat k fun p q => mpart k p q - mfull k p q) + (sbasis k)ᵀ * ((pair (fun s => (cm 0) (TJ (12 + 4 * (k / 2)) s)) fun s => (cm 0) (TJ (12 + 4 * (k / 2)) s)) - pair (fun s => (cm 0) (Wᵀ * B s * W)) fun s => (cm 0) (Wᵀ * B s * W)) * sbasis k = smat k (mpart k) - …
  have this (A : Matrix K (J × J) ℝ) (B : Matrix (J × J) (Ix × Ix) ℝ) (G : Matrix K K ℝ) :
      (A * (B * sbasis k))ᵀ * G * (A * (B * sbasis k)) = (sbasis k)ᵀ * (Bᵀ * (Aᵀ * G * A) * B) * sbasis k := by simp [Matrix.mul_assoc]
  rw [this]; ext x y
  --> x y : Fin (mdims k)
  --> ⊢ (… + …) x y = (smat k (mpart k) - (sbasis k)ᵀ * ((kroneckerMap (fun x1 x2 => x1 * x2) ((cm 0) W) ((cm 0) W))ᵀ * ((submatrix 1 (⇑e.symm) id)ᵀ * sec p ((cm 0) E) * submatrix 1 (⇑e.symm) id) * …) * sbasis k) x y
  simp only [Matrix.add_apply, Matrix.sub_apply, sbasis_eq, smat, of_apply, sub_add, mfull.eqn, ← sum_sub_distrib, ← mul_sub, sub_right_inj]
  refine sum_congr rfl fun t ht => congr_arg _ (sum_congr rfl fun u hu => congr_arg _ ?_)
  --> t : ℕ;  ht : t ∈ range 4;  u : ℕ;  hu : u ∈ range 4
  --> ⊢ mdouble k (mterm k (↑x) t) (mterm k (↑y) u) - (pair … (fun s => (cm 0) (TJ (12 + 4 * (k / 2)) s)) (spair k (mterm k (↑x) t)) (spair k (mterm k (↑y) u)) - pair (fun s => (cm 0) (Wᵀ * B s * W)) (fun s => (cm 0) (Wᵀ * B s * W)) (spair k (mterm k (↑x) t)) (spair k (mterm k (↑y) u))) = … (spair k (mterm k (↑x) t)) (spair k (mterm k (↑y) u))
  obtain ⟨a, b⟩ := M.pairs k hk x x.2 t (mem_range.1 ht)
  --> a : tdeg (mtile (mpairs k 0 (mterm k (↑x) t))) = 0
  --> b : (tpar (mtile (mpairs k 0 (mterm k (↑x) t))) + tpar (mtile (mpairs k 1 (mterm k (↑x) t)))) % 2 = k % 2
  rw [mdouble_eq hk a (M.pairs k hk y y.2 u (mem_range.1 hu)).1, sub_sub_cancel]
  --> ⊢ pair (fun s => (cm 0) (Wᵀ * B s * W)) (fun s => (cm 0) (Wᵀ * B s * W)) (spair k (mterm k (↑x) t)) (spair k (mterm k (↑y) u)) = ((kroneckerMap (fun x1 x2 => x1 * x2) ((cm 0) W) ((cm 0) W))ᵀ * ((submatrix 1 (⇑e.symm) id)ᵀ * sec p ((cm 0) E) * submatrix 1 (⇑e.symm) id) * kroneckerMap (fun x1 x2 => x1 * x2) ((cm 0) W) ((cm 0) W)) (spair k (mterm k (↑x) t)) (spair k (mterm k (↑y) u))
  simp only [cm_mul, cm_T]
  --> ⊢ pair (fun s => ((cm 0) W)ᵀ * (cm 0) (B s) * (cm 0) W) (fun s => ((cm 0) W)ᵀ * (cm 0) (B s) * (cm 0) W) (spair k (mterm k (↑x) t)) (spair k (mterm k (↑y) u)) = …
  rw [(c.cm 0).squeeze (p := p) _ (by simpa [spair, six] using congr(($(b.trans kp.symm) : Z2)))]
  --> ⊢ (… * sec p (pair (fun s => (cm 0) (B s)) fun s => (cm 0) (B s)) * …) (spair k (mterm k (↑x) t)) (spair k (mterm k (↑y) u)) = ((kroneckerMap (fun x1 x2 => x1 * x2) ((cm 0) W) ((cm 0) W))ᵀ * ((submatrix 1 (⇑e.symm) id)ᵀ * sec p ((cm 0) E) * submatrix 1 (⇑e.symm) id) * kroneckerMap (fun x1 x2 => x1 * x2) ((cm 0) W) ((cm 0) W)) (spair k (mterm k (↑x) t)) (spair k (mterm k (↑y) u))
  congr! 3; ext; simp [Matrix.mul_apply, one_apply, e.symm_apply_eq, e.eq_symm_apply]; /-> i✝ j✝ : J × J  ⊢ sec p (pair (fun s => (cm 0) (B s)) fun s => (cm 0) (B s)) i✝ j✝ = sec p ((cm 0) E) (e i✝) (e j✝) -/ simp [sec, hp, ← hE, pair_apply, co_zero]

theorem small_bounds (O : OmB (rot aJ) (bsite 0)) (a : ∀ l, flank aJ l ≺ fun r => bsite 1 r l) (b : ∀ t : Z2, Op (cyl ctm.a₀ t 4) (blam t.val))
    (c : ∀ (t : Z2) (m : ℕ), (cyl ctm.a₀ t 4 ^ (m + 2)).trace ≤ blam t.val ^ (m + 2) + bsecond ^ m * bsquare) : Bounds ctm := ctm_bounds O a b c fun n hn => by
  --> ⊢ ∀ (p : Z2), Spiky (sec p ((cm 0) (ctm.E (2 * n)))) (1 - ZMod.val p) (btrace n (ZMod.val p)) (bgap n (ZMod.val p))
  have m := i1.diag (lsize 3) 2
  --> m : Is (0 + 1) (ndiag (lsize 3) 2 1) (Dg Ix (lsize 3) 2 * 1)
  have s {k n} {X : Matrix Ix Ix Jet} (h : Is k n X) : Is (k + 1) (nsqueeze n) (TJ 10 0 * X) := nsqueeze.eqn n ▸ (Raw.corner h 10).eq fun _ _ => by deltas
  have u := TJ_symm (nten_gt 10) (corner_ok (.inr rfl)).2 0
  --> u : (TJ 10 0)ᵀ = TJ 10 0
  have a := L.miso_le n hn; have b := L.mraw_le n hn
  --> a : le3 (nfro (nminus (nmasked 1) (if n = 0 then nmasked (nsqueeze (nsqueeze (nmasked 1))) else ndown 14 (nup 14 1)))) (miso n)
  --> b : le3 (nfro (nminus (if n = 0 then nscale 1 (nmasked (nsqueeze (nup 2 (nsqueeze (nmasked 1))))) else nW 14 2 (nup 14 1)) (nscale 1 (nup (12 + 4 * n) 1)))) (mraw n)
  interval_cases n <;> simp -implicitDefEqProofs only [nmasked.eqn, ↓reduceIte, one_ne_zero] at a b
  --> hn : 0 < 2
  --> a : le3 (nfro (nminus (ndiag (lsize 3) 2 1) (ndiag (lsize 3) 2 (nsqueeze (nsqueeze (ndiag (lsize 3) 2 1)))))) (miso 0)
  --> b : le3 (nfro (nminus (nscale 1 (ndiag (lsize 3) 2 (nsqueeze (nup 2 (nsqueeze (ndiag (lsize 3) 2 1)))))) (nscale 1 (nup (12 + 4 * 0) 1)))) (mraw 0)
  --> ⊢ ∀ (p : Z2), Spiky (sec p ((cm 0) (ctm.E (2 * 0)))) (1 - ZMod.val p) (btrace 0 (ZMod.val p)) (bgap 0 (ZMod.val p))
  · refine ctm.pairT.spiky (W := TJ 10 0 * Dg Ix (lsize 3) 2) (ctm.env.site.strip_symm ctm.env.sym) (ctm.env.site.strip_ch ctm.env.sym) two_pos
      (Ch.mul (TJ_ch (nten_gt 10) 0) (q := 0) (fun i j e => diagonal_apply_ne _ (by grind only)) (by simp [par_lab]))
      (((m.sub ((s (s m)).diag _ 2)).fro.bd.mono a).eq (by simp [u, mul_assoc])) ?_
    --> ⊢ KJ 1 • ((stack fun x => (TJ 10 0 * Dg Ix (lsize 3) 2)ᵀ * ctm.T x * (TJ 10 0 * Dg Ix (lsize 3) 2)) - Fac (12 + 4 * 0)) ≺ mraw 0
    have this {k n} {X : Matrix Ix Ix Jet} (h : Is k n X) : Is (k + 3) (nsqueeze (nup 2 n)) (stack fun s => TJ 10 0 * (TJ 2 s * X)) :=
      nsqueeze.eqn (nup 2 n) ▸ (Raw.corner (h.up 2) 10).eq fun _ _ => by rw [Fac_even rfl]; /-> k : ℕ;  X : Matrix Ix Ix Jet;  h : Is k n X;  x✝¹ : Ω;  x✝ : Ix  ⊢ lift (stack fun s => TJ 10 0 * (TJ 2 s * X)) x✝¹ x✝ = of (fun p K => ∑ j, TJ 10 0 p.1.1 j * lift (stack (TJ 2) * X) ((j, p.1.2), p.2) K) x✝¹ x✝ -/ deltas
    refine (((((this (s m)).diag _ 2).scale 1).sub ((i1.up (12 + 4 * 0)).scale 1)).fro.bd.mono b).eq ?_
    --> ⊢ … = KJ 1 • (Dg (Ix × Bn) (lsize 3) 2 * stack fun s => TJ 10 0 * (TJ 2 s * (TJ 10 0 * (Dg Ix (lsize 3) 2 * 1)))) - KJ 1 • (Fac (12 + 4 * 0) * 1)
    have this (B : Bn → Matrix Ix Ix Jet) : Dg (Ix × Bn) (lsize 3) 2 * stack B = stack (Dg Ix (lsize 3) 2 * B ·) := by ext; rw [Dg, diagonal_mul]; /-> i✝ : Ix × Bn;  j✝ : Ix  ⊢ (↑(dtile 2 (wexp (lsize 3) ↑(emb i✝).1.1)) / 2 ^ 24) • 1 * stack B i✝ j✝ = stack (fun x => Dg Ix (lsize 3) 2 * B x) i✝ j✝ -/ simp [stack, Dg]
    simp only [this, smul_sub, transpose_mul, Dg_T, u, mul_assoc, Matrix.mul_one]
  --> hn : 1 < 2;  a : le3 (nfro (nminus (ndiag (lsize 3) 2 1) (ndown 14 (nup 14 1)))) (miso 1)
  --> b : le3 (nfro (nminus (nW 14 2 (nup 14 1)) (nscale 1 (nup (12 + 4 * 1) 1)))) (mraw 1)
  --> ⊢ ∀ (p : Z2), Spiky (sec p ((cm 0) (ctm.E (2 * 1)))) (1 - ZMod.val p) (btrace 1 (ZMod.val p)) (bgap 1 (ZMod.val p))
  refine ctm.pairB.spiky (W := Fac 14) (ctm.env.site.strip_symm ctm.env.sym) (ctm.env.site.strip_ch ctm.env.sym) one_lt_two (Fac_even (f := 14) rfl ▸ .stack (TJ_ch (nten_gt 14)))
    (((m.sub ((i1.up 14).down 14)).fro.bd.mono a).eq (by simp)) (((((i1.up 14).view L.squeeze 2).sub ((i1.up (12 + 4 * 1)).scale 1)).fro.bd.mono b).eq ?_)
  --> ⊢ KJ 1 • ((stack fun x => (Fac 14)ᵀ * ctm.B x * Fac 14) - Fac (12 + 4 * 1)) = KJ 1 • (WJ (Fac 14) (Fac 2) * (Fac 14 * 1)) - KJ 1 • (Fac (12 + 4 * 1) * 1)
  rw [smul_sub, Matrix.mul_one, Matrix.mul_one, ← ctm_H]; generalize ctm.B = B, Fac 14 = W; /-> B : Bn → Matrix (Ix × Bn) (Ix × Bn) Jet;  W : Matrix (Ix × Bn) Ix Jet  ⊢ (KJ 1 • stack fun x => Wᵀ * B x * W) - KJ 1 • Fac (12 + 4 * 1) = KJ 1 • ((stack fun x => Wᵀ * B x) * W) - KJ 1 • Fac (12 + 4 * 1) -/ rfl

end Neel.Peps

end
end

section -- Run.Site


/-! The bounds on the site tensor. -/
noncomputable section
open Matrix Finset Numerics
namespace Neel.Peps
variable [F : N.Ten] [N.Dag] [N.Jet] [S : N.Site] [O : N.Ring] {c k n v w : ℕ} {m : Pr}

lemma sreal_eq : sreal n = sg n * (n / 2 : ℕ) := by rw [sreal.eqn, ← ZMod.natCast_mod]; /-> ⊢ (if n % 2 = 0 then ↑(n / 2) else -↑(n / 2)) = sg ↑(n % 2) * ↑(n / 2) -/ rcases n.mod_two_eq_zero_or_one with h | h <;> simp [h]
lemma sterm_sub (s x y) : (sterm (s + 1) x y : ℝ) - sterm s x y = sg s * (sreal x * sreal y) := by
  have this (n : ℕ) : ((n % 2 : ℕ) : ℝ) = (1 - sg n) / 2 := by rw [← ZMod.natCast_mod]; /-> ⊢ ↑(n % 2) = (1 - sg ↑(n % 2)) / 2 -/ rcases n.mod_two_eq_zero_or_one with h | h <;> simp [h]
  simp only [sterm.eqn, sreal_eq]; push_cast [this, sg_add, sg_one]; /-> ⊢ ↑(x / 2) * ↑(y / 2) * ((1 - sg ↑x * sg ↑y * (sg ↑s * -1)) / 2) - ↑(x / 2) * ↑(y / 2) * ((1 - sg ↑x * sg ↑y * sg ↑s) / 2) = sg ↑s * (sg ↑x * ↑(x / 2) * (sg ↑y * ↑(y / 2))) -/ ring
lemma sterm_one (x y) : (sterm 1 x y : ℝ) - sterm 0 x y = sreal x * sreal y := by simpa using sterm_sub 0 x y
lemma spack_eq : sreal (spack v w n) = if w ≤ v then (((v - w) / n : ℕ) : ℝ) else -((w - v) / n : ℕ) := by rw [spack.eqn]; /-> ⊢ sreal (if w ≤ v then (v - w) / n * 2 else (w - v) / n * 2 + 1) = … -/ split <;> simp [sreal.eqn, mul_add_div_lt]
lemma spack_one : sreal (spack v w 1) = v - w := by rw [spack_eq]; /-> ⊢ (if w ≤ v then ↑((v - w) / 1) else -↑((w - v) / 1)) = ↑v - ↑w -/ split <;> simp (disch := omega)
lemma div_near (v n : ℕ) : |(v / n : ℝ) - (v / n : ℕ)| ≤ 1 := Nat.floor_div_eq_div (K := ℝ) v n ▸ Nat.abs_sub_floor_le (by positivity)
lemma spack_near (v w n : ℕ) : |(v - w) / n - sreal (spack v w n)| ≤ 1 := by
  rw [spack_eq]; split; /-> h✝ : w ≤ v  ⊢ |(↑v - ↑w) / ↑n - ↑((v - w) / n)| ≤ 1 -/ simpa [*] using div_near (v - w) n
  --> h✝ : ¬w ≤ v  ⊢ |(↑v - ↑w) / ↑n - -↑((w - v) / n)| ≤ 1
  rw [← abs_neg]; /-> ⊢ |(-((↑v - ↑w) / ↑n - -↑((w - v) / n)))| ≤ 1 -/ exact (div_near (w - v) n).trans_eq' (congr_arg _ (by rw [Nat.cast_sub (by omega)]; /-> ⊢ (↑w - ↑v) / ↑n - ↑((w - v) / n) = -((↑v - ↑w) / ↑n - -↑((w - v) / n)) -/ ring))

def seat (m : Pr) := oplace (pr m)
@[simp] lemma seat_lt : seat m < nP ∧ operm (seat m) = pr m := by simp [seat, O.perm]
@[simp] lemma seat_zero : seat m = 0 ↔ m = 0 := by
  rw [← show seat 0 = 0 by rw [seat, pr_zero.2 rfl, O.perm.2]]; /-> ⊢ seat m = seat 0 ↔ m = 0 -/ exact ⟨fun h => by simpa using congr(operm $h), congr_arg _⟩
lemma sum_seat {M : Type} [AddCommMonoid M] (f : ℕ → M) : ∑ m ∈ range nP, f m = ∑ m, f (seat m) :=
  .trans (by apply sum_nbij' operm oplace <;> simp +contextual [O.perm]) (sum_pr (f ∘ oplace))

def Span (x : ℕ → ℕ) (w) := w / 256 ≤ nP ∧ ∑ i ∈ range nP, (if w % 256 ≤ i ∧ i < w / 256 then 0 else x i / 2) = 0
lemma Span.dot {x y} (h : Span x v) (k : Span y w) (s) : letI o := max (v % 256) (w % 256)
    ∑ i ∈ range (min (v / 256) (w / 256) - o), sterm s (x (o + i)) (y (o + i)) = ∑ m, sterm s (x (seat m)) (y (seat m)) := by
  refine (sum_Ico_eq_sum_range ..).symm.trans (.trans (sum_subset (fun i => ?_) fun i a b => ?_) (sum_seat fun i => sterm s (x i) (y i)))
  --> i : ℕ  ⊢ i ∈ Ico (max (v % 256) (w % 256)) (min (v / 256) (w / 256)) → i ∈ range nP
  · have := h.1; simp; /-> this : v / 256 ≤ nP  ⊢ v % 256 ≤ i → w % 256 ≤ i → i < v / 256 → i < w / 256 → i < nP -/ omega
  --> i : ℕ;  a : i ∈ range nP;  b : i ∉ Ico (max (v % 256) (w % 256)) (min (v / 256) (w / 256))
  --> ⊢ sterm s (x i) (y i) = 0
  replace h := sum_eq_zero_iff.1 h.2 i a; replace k := sum_eq_zero_iff.1 k.2 i a
  --> h : (if v % 256 ≤ i ∧ i < v / 256 then 0 else x i / 2) = 0
  --> k : (if w % 256 ≤ i ∧ i < w / 256 then 0 else y i / 2) = 0
  simp only [sterm.eqn, mul_eq_zero, mem_Ico] at b ⊢; /-> b : ¬(max (v % 256) (w % 256) ≤ i ∧ i < min (v / 256) (w / 256))  ⊢ (x i / 2 = 0 ∨ y i / 2 = 0) ∨ (x i % 2 + y i % 2 + s % 2) % 2 = 0 -/ split_ifs at h k <;> omega

def pn (p : Z2 × Z2) := p.1.val * 2 + p.2.val
def qn (p : Quad Z2) := pn p.1 * 4 + pn p.2
@[simp] lemma pn_lt : ∀ p, pn p < 4 ∧ pn p % 4 = pn p ∧ pn p / 2 = p.1.val ∧ pn p % 2 = p.2.val := by decide
@[simp] lemma qn_lt : ∀ p, qn p < 17 ∧ qn p ≠ 16 ∧ qn p / 4 = pn p.1 ∧ qn p % 4 = pn p.2 := by decide +kernel
lemma sum_qn {M : Type} [AddCommMonoid M] (f : ℕ → M) : ∑ i ∈ range 16, f i = ∑ p, f (qn p) := by rw [show range 16 = univ.image qn by decide +kernel, sum_image (by decide +kernel)]
lemma hop_pn (p) : ohop (pn p) = rg ^ p.1.val * rg ^ p.2.val := by simp [ohop.eqn, rg, pow_add]
lemma hops_pos (n) : 0 < ohops n := by simp only [ohops.eqn, ohop.eqn]; /-> ⊢ 0 < √(13 / 40) ^ (n / 4 / 2 + n / 4 % 2) * √(13 / 40) ^ (n % 4 / 2 + n % 4 % 2) -/ positivity

def BB (k) (p : Z2) (u d : Fin nD) := of fun l r : Fin nD => rg ^ p.val / 2 ^ 22 * sreal (osite (k * 2 + p.val) (pr (u, d)) l r)
def RR (k) := rings (k - oset k : ℕ) (BB (oset k))
lemma BB_eq (h : Fin 2) : BB h = AA h ∧ ∀ p u d l r, |AA h p u d l r| ≤ BB (h + 2) p u d l r := by
  have : BB h = AA h := by
    ext p u d l r; have := O.data u u.2 h h.2 _ p.val_lt d d.2 l l.2 r r.2
    --> p : Z2;  u d l r : Fin nD
    --> this : ↑(araw (↑h) (ZMod.val p) ↑u ↑d ↑l ↑r) - 68719476736 = 1024 * sreal (adata (↑h) (ZMod.val p) ↑u ↑d ↑l ↑r)
    --> ⊢ BB (↑h) p u d l r = AA h p u d l r
    simp [BB, AA, aZ, osite.eqn, mul_comm 2, mul_add_div_lt p.val_lt, Nat.mod_eq_of_lt p.val_lt, Nat.mod_eq_of_lt h.2, -Order.lt_two_iff] at this ⊢; rw [this]; /-> ⊢ rg ^ ZMod.val p / 2 ^ 22 * sreal (adata (↑h) (ZMod.val p) ↑u ↑d ↑l ↑r) = rg ^ ZMod.val p * (1024 * sreal (adata (↑h) (ZMod.val p) ↑u ↑d ↑l ↑r) / 2 ^ 32) -/ ring
  simp [← this, BB, osite.eqn, mul_add_div_lt, ZMod.val_lt, sreal_eq, abs_div, abs_of_pos rg_pos, -Order.lt_two_iff, show (2 : Z2) = 0 from rfl]

lemma RR_apply (k p d u) : RR k p d u = ohops (qn p) / 2 ^ 88 * ∑ l, sreal (opair (k * 4 + pn p.1) (seat d.1) (seat l) (seat u.1)) *
    sreal (opair (oset k * 4 + pn p.2) (seat d.2) (seat l) (seat u.2)) := by
  have e (u d : Fin nD) : u * nD + d = pr (u, d) := by simpa using Nat.div_add_mod' (pr (u, d)) nD
  have this (k p d u l) : ohop (pn p) / 2 ^ 44 * sreal (opair (k * 4 + pn p) (seat d) (seat l) (seat u)) = sg ((k - oset k : ℕ) * par l.1) * twin (BB (oset k)) p d u l.1 l.2 := by
    simp only [opair.eqn, seat_lt, pr_div, e, spack_one, opsum.eqn, mul_add_div_lt, Nat.mul_add_mod_self_right, pn_lt, Finset.sum_range, twin, Matrix.mul_apply]
    push_cast [← sum_sub_distrib, add_zero, sterm_sub]; sums 1; simp [BB, hop_pn]; /-> x✝¹ : Fin nD;  x✝ : x✝¹ ∈ univ  ⊢ (long) -/ ring
  rw [RR, rings, of_apply, ttr_apply, twin, Fintype.sum_prod_type]; simp only [Matrix.mul_apply]; sums 11 i j
  --> i : Fin nD;  x✝¹ : i ∈ univ;  j : Fin nD;  x✝ : j ∈ univ
  --> ⊢ sg (↑(k - oset k) * par i) • (twin (BB (oset k)) p.1 d.1 u.1 i j * (twin (BB (oset k)) p.2 d.2 u.2)ᵀ j i) = ohops (qn p) / 2 ^ 88 * (sreal (opair (k * 4 + pn p.1) (seat d.1) (seat (i, j)) (seat u.1)) * sreal (opair (oset k * 4 + pn p.2) (seat d.2) (seat (i, j)) (seat u.2)))
  have := congr($(this k p.1 d.1 u.1 (i, j)) * $(this (oset k) p.2 d.2 u.2 (i, j)))
  --> this : ohop (pn p.1) / 2 ^ 44 * sreal (opair (k * 4 + pn p.1) (seat d.1) (seat (i, j)) (seat u.1)) * (ohop (pn p.2) / 2 ^ 44 * sreal (opair (oset k * 4 + pn p.2) (seat d.2) (seat (i, j)) (seat u.2))) = sg (↑(k - oset k) * par (i, j).1) * twin (BB (oset k)) p.1 d.1 u.1 (i, j).1 (i, j).2 * (sg (↑(oset k - oset (oset k)) * par (i, j).1) * twin (BB (oset (oset k))) p.2 d.2 u.2 (i, j).1 (i, j).2)
  simp [show oset (oset k) = oset k by simp only [oset.eqn]; grind only, ohops.eqn] at this ⊢; /-> this : … = sg (↑(k - oset k) * ↑(dpar ↑i)) * twin (BB (oset k)) p.1 d.1 u.1 i j * twin (BB (oset k)) p.2 d.2 u.2 i j  ⊢ sg (↑(k - oset k) * ↑(dpar ↑i)) * (twin (BB (oset k)) p.1 d.1 u.1 i j * twin (BB (oset k)) p.2 d.2 u.2 i j) = ohop (pn p.1) * ohop (pn p.2) / 2 ^ 88 * … -/ linarith only [this]

def colv (c n) (d : Pr × Pr) := sreal (oout c n (seat d.1) (seat d.2))
def exactH (v p d l) := (∑ u, sreal (opair (okind v * 4 + pn p) (seat d) (seat l) (seat u)) * sreal (ovec v (seat u))) / 2 ^ 29

lemma part_near (h : v < odims 0) (k : okind v < 4) (p d l) : |exactH v p d l - sreal (opart v (pn p) (seat d) (seat l))| ≤ 1 := by
  have := Span.dot (opairoff.eqn .. ▸ O.opair (okind v * 4 + pn p) (by have := pn_lt p; omega) (seat d) (by simp) (seat l) (by simp) :) (ovecoff.eqn .. ▸ O.ovec v h :)
  simp only [opart.eqn, pn_lt, seat_lt]; refine (spack_near _ _ _).trans_eq' (congr_arg abs (congr_arg₂ _ ?_ rfl))
  --> ⊢ (↑(ohsum 1 (okind v * 4 + pn p) (seat d) (seat l) v) - ↑(ohsum 0 (okind v * 4 + pn p) (seat d) (seat l) v)) / ↑536870912 = exactH v p d l
  simp only [ohsum.eqn, this]; push_cast [← sum_sub_distrib, sterm_one]; /-> ⊢ (∑ x, sreal (opair (okind v * 4 + pn p) (seat d) (seat l) (seat x)) * sreal (ovec v (seat x))) / 536870912 = exactH v p d l -/ norm_num [exactH]

lemma RR_col (hc : c < odims 1 * 4) (p d) (h : c % 4 < 2 ∨ 8 < c ∨ qn p = c / 4 * 15) : letI z := (RR (c % 4) p *ᵥ colv c 16) d
    z ≤ omax c (qn p) (seat d.1) (seat d.2) ∧ (c % 4 < 2 → |(ohops (qn p))⁻¹ * z - colv c (qn p) d| ≤ oerr c (qn p) (seat d.1) (seat d.2)) := by
  choose a b e f using fun i : Fin (ounits c) => O.units.2 c hc i i.2
  --> a : ∀ (i : Fin (ounits c)), ounit 0 c ↑i < odims 0
  --> b : ∀ (i : Fin (ounits c)), ounit 1 c ↑i < odims 0
  --> e : ∀ (i : Fin (ounits c)), okind (ounit 0 c ↑i) = c % 4
  --> f : ∀ (i : Fin (ounits c)), okind (ounit 1 c ↑i) = oset (c % 4)
  have s {v} (h p d) : Span _ _ := (opartoff.eqn .. ▸ O.opart v h (pn p) (by simp) (seat d) (by simp) :)
  --> s : ∀ {v : ℕ}, v < odims 0 → ∀ (p : Z2 × Z2) (d : Pr), Span (opart v (pn p) (seat d)) (oparts v (pn p) (seat d))
  obtain ⟨z, q⟩ : ∃ z, ∑ i : Fin (ounits c), ∑ l, exactH (ounit 0 c i) p.1 d.1 l * exactH (ounit 1 c i) p.2 d.2 l = z := ⟨_, rfl⟩
  rw [show (RR _ p *ᵥ _) d = ohops (qn p) * (z / 2 ^ 30) by
    simp only [mulVec, dotProduct, RR_apply, colv, oout.eqn, seat_lt, Nat.reduceLT, ↓reduceIte, spack_one, ototal.eqn, Finset.sum_range, ← q, exactH, e, f, Fintype.sum_prod_type (α₁ := Pr), div_eq_mul_inv]
    push_cast [← sum_sub_distrib, sterm_one]; sums 3321; /-> x✝⁷ : Fin (ounits c);  x✝⁶ : x✝⁷ ∈ univ;  x✝⁵ : Pr;  x✝⁴ : x✝⁵ ∈ univ;  x✝³ : Fin nD × Fin nD;  x✝² : x✝³ ∈ univ;  x✝¹ : Pr;  x✝ : x✝¹ ∈ univ  ⊢ (long) -/ ring]
  --> ⊢ ohops (qn p) * (z / 2 ^ 30) ≤ omax c (qn p) (seat d.1) (seat d.2) ∧ (c % 4 < 2 → |(ohops (qn p))⁻¹ * (ohops (qn p) * (z / 2 ^ 30)) - colv c (qn p) d| ≤ …)
  obtain ⟨n, k, r⟩ : ∃ n : ℕ, oerr c (qn p) (seat d.1) (seat d.2) = n / 1073741824 + 2 ∧ |z - (ototal 1 c (qn p) (seat d.1) (seat d.2) - ototal 0 c (qn p) (seat d.1) (seat d.2))| ≤ n := by
    refine ⟨_, oerr.eqn .., ?_⟩
    --> ⊢ … ≤ ↑(∑ i ∈ range (ounits c), (oabs (ounit 0 c i) (qn p / 4) (seat d.1) + oabs (ounit 1 c i) (qn p % 4) (seat d.2)))
    simp only [← q, ototal.eqn, qn_lt, ↓reduceIte, Finset.sum_range (n := ounits _), oosum.eqn, fun i p d q e => (s (a i) p d).dot (s (b i) q e), oabs.eqn, pn_lt, seat_lt, sum_seat]
    push_cast [← sum_sub_distrib, ← sum_add_distrib, sterm_one]; grw [abs_sum_le_sum_abs]; gcongr 1 with i; grw [abs_sum_le_sum_abs]; gcongr 1 with l
    --> i : Fin (ounits c);  a✝¹ : i ∈ univ;  l : Pr;  a✝ : l ∈ univ
    --> ⊢ |exactH (ounit 0 c ↑i) p.1 d.1 l * exactH (ounit 1 c ↑i) p.2 d.2 l - sreal (opart (ounit 0 c ↑i) (pn p.1) (seat d.1) (seat l)) * sreal (opart (ounit 1 c ↑i) (pn p.2) (seat d.2) (seat l))| ≤ ↑(opart (ounit 0 c ↑i) (pn p.1) (seat d.1) (seat l) / 2) + 1 + (↑(opart (ounit 1 c ↑i) (pn p.2) (seat d.2) (seat l) / 2) + 1)
    have this {x y a b : ℝ} (h : |x - a| ≤ 1) (k : |y - b| ≤ 1) : |x * y - a * b| ≤ |a| + 1 + (|b| + 1) := by
      grw [show x * y - a * b = (x - a) * (y - b + b) + a * (y - b) by ring, abs_add_le, abs_mul, abs_mul, abs_add_le, h, k]; /-> ⊢ 1 * (1 + |b|) + |a| * 1 ≤ |a| + 1 + (|b| + 1) -/ linarith
    exact (this (part_near (a i) (by rw [e]; omega) ..) (part_near (b i) (by rw [f, oset.eqn]; split <;> omega) ..)).trans_eq (by simp [sreal_eq])
  have := hops_pos (qn p)
  --> this : 0 < ohops (qn p)
  simp only [omax.eqn, colv, oout.eqn, seat_lt, qn_lt, h, k, ↓reduceIte, mul_le_mul_iff_right₀ this, inv_mul_cancel_left₀ this.ne']
  --> ⊢ z / 2 ^ 30 ≤ sreal (spack (ototal 1 c (qn p) (seat d.1) (seat d.2)) (if c % 4 < 2 then ototal 0 c (qn p) (seat d.1) (seat d.2) else 0) 1073741824) + ↑(n / 1073741824 + 2) ∧ (c % 4 < 2 → |z / 2 ^ 30 - sreal (spack (ototal 1 c (qn p) (seat d.1) (seat d.2)) (if c % 4 < 2 then ototal 0 c (qn p) (seat d.1) (seat d.2) else 0) 1073741824)| ≤ ↑(n / 1073741824 + 2))
  generalize ototal 1 _ _ _ _ = x, ototal 0 _ _ _ _ = y at r ⊢; clear * - r
  --> x y : ℕ;  r : |z - (↑x - ↑y)| ≤ ↑n
  --> ⊢ z / 2 ^ 30 ≤ sreal (spack x (if c % 4 < 2 then y else 0) 1073741824) + ↑(n / 1073741824 + 2) ∧ (c % 4 < 2 → |z / 2 ^ 30 - sreal (spack x (if c % 4 < 2 then y else 0) 1073741824)| ≤ ↑(n / 1073741824 + 2))
  have a := div_near n 1073741824; have b := spack_near x (if c % 4 < 2 then y else 0) 1073741824; have := y.cast_nonneg (α := ℝ)
  --> a : |↑n / ↑1073741824 - ↑(n / 1073741824)| ≤ 1
  --> b : |(↑x - ↑(if c % 4 < 2 then y else 0)) / ↑1073741824 - sreal (spack x (if c % 4 < 2 then y else 0) 1073741824)| ≤ 1
  --> this : 0 ≤ ↑y
  by_cases h : c % 4 < 2 <;> push_cast [h, abs_le, if_true, if_false] at a b r ⊢ <;> refine ⟨by linarith, fun _ => ?_⟩ <;> first | contradiction | constructor <;> linarith

lemma RR_abs (h : Fin 2) : RR (h + 2) = rings 0 (BB (h + 2)) := by simp [RR, oset.eqn]
lemma BB_symm (h : Fin 2) (p u d) : BB (h + 2) p u d = BB (h + 2) p d u := by
  ext l r; have := congr(|$((AA_symm h p u d l r).1)|)
  --> l r : Fin nD;  this : |AA h p u d l r| = |AA h p d u l r|
  --> ⊢ BB (↑h + 2) p u d l r = BB (↑h + 2) p d u l r
  simpa [← (BB_eq h).1, BB, osite.eqn, mul_add_div_lt, ZMod.val_lt, sreal_eq, -Order.lt_two_iff, show (2 : Z2) = 0 from rfl] using this

abbrev GG (t) := pair (rings t (AA 0)) (rings t (AA 0))

lemma GG_temple (t : Z2) : ∃ x, nv (GG t *ᵥ x - ((olam t.val + olam 2) / 2) • x) < (olam t.val - olam 2) / 2 * nv x := by
  have t2 := t.val_lt
  --> t2 : ZMod.val t < 2
  let V (n) := of fun d (a : Fin (odims 1)) => colv (a * 4 + t.val) n d
  obtain ⟨g, e⟩ : ∃ g : ℕ → _, ∀ n, vc (V n * (V n)ᵀ) = g n := ⟨_, fun _ => rfl⟩
  --> g : ℕ → (Pr × Pr) × Pr × Pr → ℝ;  e : ∀ (n : ℕ), vc (V n * (V n)ᵀ) = g n
  have s (a : Fin (odims 1)) {n} (h d) : Span _ _ := (ooutoff.eqn .. ▸ O.oout (a * 4 + t.val) (by omega) n h (seat d) (by simp) :)
  --> s : ∀ (a : Fin (odims 1)) {n : ℕ}, n < 17 → ∀ (d : Pr), Span (oout (↑a * 4 + ZMod.val t) n (seat d)) (oouts (↑a * 4 + ZMod.val t) n (seat d))
  have c {p q} (h : p < 17) (k : q < 17) : ocross t.val p q = g p ⬝ᵥ g q := by
    rw [← e, ← e]; refine .trans ?_ (vc_mul_sq (V p)ᵀ (V q))
    --> ⊢ ocross (ZMod.val t) p q = nv (vc ((V p)ᵀ * V q)) ^ 2
    simp only [ocross.eqn, sum_seat, Finset.sum_range (n := odims _), ogsum.eqn, fun a b d => (s a h d).dot (s b k d), nv_sq, dotProduct, ← sq, vc_apply, Matrix.mul_apply,
      Fintype.sum_prod_type (α₁ := Pr), Fintype.sum_prod_type (α₁ := Fin (odims 1))]
    --> ⊢ ∑ x, ∑ x_1, (↑(∑ x_2, ∑ m, sterm 1 (oout (↑x * 4 + ZMod.val t) p (seat x_2) (seat m)) (oout (↑x_1 * 4 + ZMod.val t) q (seat x_2) (seat m))) - ↑(∑ x_2, ∑ m, sterm 0 (oout (↑x * 4 + ZMod.val t) p (seat x_2) (seat m)) (oout (↑x_1 * 4 + ZMod.val t) q (seat x_2) (seat m)))) ^ 2 = ∑ x, ∑ x_1, (∑ x_2, ∑ x_3, (V p)ᵀ x (x_2, x_3) * V q (x_2, x_3) x_1) ^ 2
    push_cast [← sum_sub_distrib, sterm_one]; /-> ⊢ ∑ x, ∑ x_1, (∑ x_2, ∑ x_3, sreal (oout (↑x * 4 + ZMod.val t) p (seat x_2) (seat x_3)) * sreal (oout (↑x_1 * 4 + ZMod.val t) q (seat x_2) (seat x_3))) ^ 2 = … -/ rfl
  have r (p) : nv (vc ((ohops (qn p))⁻¹ • (rings t (AA 0) p * V 16) - V (qn p))) ≤ oeps t.val (qn p) := by
    rw [oeps.eqn]; apply Real.le_sqrt_of_sq_le
    --> ⊢ … ^ 2 ≤ ↑(∑ a ∈ range (odims 1), ∑ d ∈ range nP, ∑ e ∈ range nP, oerr (a * 4 + ZMod.val t) (qn p) d e ^ 2)
    rw [nv_sq, dotProduct, Fintype.sum_prod_type_right, Finset.sum_range]; push_cast [sum_seat, Fintype.sum_prod_type (α₁ := Pr)]; gcongr 3 with a _ d _ e
    --> a : Fin (odims 1);  a✝² : a ∈ univ;  d : Pr;  a✝¹ : d ∈ univ;  e : Fin nD × Fin nD;  a✝ : e ∈ univ
    --> ⊢ vc … ((d, e), a) * vc ((ohops (qn p))⁻¹ • (rings t (AA 0) p * V 16) - V (qn p)) ((d, e), a) ≤ ↑(oerr (↑a * 4 + ZMod.val t) (qn p) (seat d) (seat e)) ^ 2
    grw [← sq, ← sq_abs, ← (RR_col (by omega) p (d, e) (by omega)).2 (by omega), show (a * 4 + t.val) % 4 = t.val by omega,
      show RR t.val = rings t (AA 0) by rw [← (BB_eq 0).1, RR, oset.eqn]; rcases z2_cases t with rfl | rfl <;> rfl]; /-> ⊢ |…| ^ 2 ≤ |(ohops (qn p))⁻¹ * (rings t (AA 0) p *ᵥ colv (↑a * 4 + ZMod.val t) 16) (d, e) - colv (↑a * 4 + ZMod.val t) (qn p) (d, e)| ^ 2 -/ rfl
  refine ⟨g 16, lt_of_le_of_lt ?_ ((O.temple _ t2).trans_eq (by simp [c, ← nv_sq]))⟩
  --> ⊢ nv (GG t *ᵥ g 16 - ((olam (ZMod.val t) + olam 2) / 2) • g 16) ≤ √(∑ p ∈ range 17, ∑ q ∈ range 17, omix (ZMod.val t) p * omix (ZMod.val t) q * ocross (ZMod.val t) p q) + ∑ p ∈ range 16, ohops p ^ 2 * (oeps (ZMod.val t) p * (2 * √√(ocross (ZMod.val t) p p) + oeps (ZMod.val t) p))
  refine le_trans (le_of_eq (congr_arg nv ?_)) ((map_add_le_add nv (∑ n ∈ range 17, omix t.val n • g n) _).trans (add_le_add (Real.le_sqrt_of_sq_le (le_of_eq ?_))
    (((semi_sum nv univ _).trans (sum_le_sum fun p _ => (map_smul_eq_mul nv (ohops (qn p) ^ 2) _).trans_le (mul_le_mul_of_nonneg_left (gram_near (r p)) (norm_nonneg _)))).trans_eq ?_)))
  --> ⊢ GG t *ᵥ g 16 - … = ∑ n ∈ range 17, omix (ZMod.val t) n • g n + ∑ i, ohops (qn i) ^ 2 • (vc ((ohops (qn i))⁻¹ • (rings t (AA 0) i * V 16) * ((ohops (qn i))⁻¹ • (rings t (AA 0) i * V 16))ᵀ) - vc (V (qn i) * (V (qn i))ᵀ))
  · rw [sum_range_succ, sum_qn]
    --> ⊢ … = ∑ p, omix (ZMod.val t) (qn p) • g (qn p) + omix (ZMod.val t) 16 • g 16 + …
    simp [omix.eqn, smul_sub, smul_smul, sq, mul_assoc, (hops_pos _).ne', pair, sum_mulVec, ← e, kron_vc, Matrix.mul_assoc]; /-> ⊢ ∑ x, vc (rings t (AA 0) x * (V 16 * ((V 16)ᵀ * (rings t (AA 0) x)ᵀ))) - ((olam (ZMod.val t) + olam 2) / 2) • vc (V 16 * (V 16)ᵀ) = ∑ x, (ohops (qn x) * ohops (qn x)) • vc (V (qn x) * (V (qn x))ᵀ) + ((-olam 2 + -olam (ZMod.val t)) / 2) • vc (V 16 * (V 16)ᵀ) + (∑ x, vc (rings t (AA 0) x * (V 16 * ((V 16)ᵀ * (rings t (AA 0) x)ᵀ))) - ∑ x, (ohops (qn x) * ohops (qn x)) • vc (V (qn x) * (V (qn x))ᵀ)) -/ module
  --> ⊢ nv (∑ n ∈ range 17, omix (ZMod.val t) n • g n) ^ 2 = ∑ p ∈ range 17, …
  · rw [nv_sq, sum_dotProduct]; simp only [dotProduct_sum]; sums 11; simp [c (mem_range.1 _) (mem_range.1 _), *]; /-> x✝³ : ℕ;  x✝² : x✝³ ∈ range 17;  x✝¹ : ℕ;  x✝ : x✝¹ ∈ range 17  ⊢ omix (ZMod.val t) x✝¹ * (omix (ZMod.val t) x✝³ * g x✝³ ⬝ᵥ g x✝¹) = omix (ZMod.val t) x✝³ * omix (ZMod.val t) x✝¹ * g x✝³ ⬝ᵥ g x✝¹ -/ ring
  --> ⊢ ∑ i, ‖ohops (qn i) ^ 2‖ * (oeps (ZMod.val t) (qn i) * (2 * n4 (V (qn i)) + oeps (ZMod.val t) (qn i))) = …
  · simp [sum_qn, c, ← nv_sq, ← e, ← n4_sq]

lemma GG_gap (t) : Op (GG t - single 0 0 (GG t 0 0)) (olam 2) := by
  have := O.units.1
  --> this : 4 < odims 1
  refine second (a := BB 2 0 0 0 0 0 ^ 8) (rings_abs (BB_eq 0).2 t) (rings_symm (BB_symm 0) 0) O.pos.2.2.1 (rings_diag (BB 2) 0 0 0) (x := fun k => colv (10 + 4 * k) 16)
    (fun k _ p i => RR_abs 0 ▸ (show (10 + 4 * k) % 4 = (0 : Fin 2).1 + 2 by simp) ▸ (RR_col (by omega) p i (by omega)).1) fun i => ?_
  --> i : (Fin nD × Fin nD) × Fin nD × Fin nD  ⊢ (long)
  simpa [oedge.eqn, oin.eqn, colv, sum_qn, seat_zero.2, Prod.ext_iff (x := i), BB, osite.eqn, NeZero.pos, sreal.eqn (_ * 2), inv_mul_eq_div, show (2 : ℝ) ^ 22 = 4194304 by norm_num] using O.gap (seat i.1) (by simp) (seat i.2) (by simp)

def EE (h) (p : Z2 × Z2) := pair (AA h p.1).uncurry (AA h p.2).uncurry
lemma EE_gram (h : Fin 2) (p m n) : ogram h (pn p) (pr m) (pr n) = ((EE h p)ᵀ * EE h p) m n := by
  have this (m n) : EE h p m n = ohop (pn p) / 2 ^ 44 * sreal (ofold h (pn p) (pr m) (pr n)) := by
    simp only [ofold.eqn, pn_lt, pr_lt, pr_div, spack_one, sum_pr, EE, pair_apply, ← (BB_eq h).1]; push_cast [← sum_sub_distrib, sterm_one]; sums 1; simp [BB, hop_pn, Function.uncurry]; /-> x✝ : x✝¹ ∈ univ  ⊢ rg ^ ZMod.val p.1 / 2 ^ 22 * sreal (osite (↑h * 2 + ZMod.val p.1) (pr x✝¹) ↑m.1 ↑n.1) * (rg ^ ZMod.val p.2 / 2 ^ 22 * sreal (osite (↑h * 2 + ZMod.val p.2) (pr x✝¹) ↑m.2 ↑n.2)) = rg ^ ZMod.val p.1 * rg ^ ZMod.val p.2 / 2 ^ 44 * (sreal (osite (↑h * 2 + ZMod.val p.1) (pr x✝¹) ↑m.1 ↑n.1) * sreal (osite (↑h * 2 + ZMod.val p.2) (pr x✝¹) ↑m.2 ↑n.2)) -/ ring
  simp only [ogram.eqn, Matrix.mul_apply, transpose_apply, this, sum_pr, sum_const]; sums 1
  --> x✝ : x✝¹ ∈ univ
  --> ⊢ (ohop (pn p) / 17592186044416) ^ 2 * #(range (min 1 (min (ofold (↑h) (pn p) (pr x✝¹) (pr m)) (ofold (↑h) (pn p) (pr x✝¹) (pr n))))) • (sreal (ofold (↑h) (pn p) (pr x✝¹) (pr m)) * sreal (ofold (↑h) (pn p) (pr x✝¹) (pr n))) = ohop (pn p) / 2 ^ 44 * sreal (ofold (↑h) (pn p) (pr x✝¹) (pr m)) * (ohop (pn p) / 2 ^ 44 * sreal (ofold (↑h) (pn p) (pr x✝¹) (pr n)))
  cases ofold _ _ _ (pr m) <;> cases ofold _ _ _ (pr n) <;> simp [sreal.eqn 0]; /-> n✝¹ n✝ : ℕ  ⊢ (ohop (pn p) / 17592186044416) ^ 2 * (sreal (n✝¹ + 1) * sreal (n✝ + 1)) = ohop (pn p) / 2 ^ 44 * sreal (n✝¹ + 1) * (ohop (pn p) / 2 ^ 44 * sreal (n✝ + 1)) -/ ring

lemma nm_single (hk : k < 2) (h p) : Nm k (rng 0 (AA h p)) (size1 k h p.val ^ 4) := by
  have := O.units.1; have l := p.val_lt
  --> this : 4 < odims 1;  l : ZMod.val p < 2
  interval_cases k
  --> hk : 0 < 2  ⊢ Nm 0 (rng 0 (AA h p)) (size1 0 (↑h) (ZMod.val p) ^ 4)
  · refine ⟨schur (y := colv (p.val * 4 + (h + 2)) 16) (rings_abs (BB_eq h).2 0 ((p, p), p, p)) (rings_symm (BB_symm h) ..) (by positivity) fun i => ?_, by simp⟩
    --> i : (Fin nD × Fin nD) × Fin nD × Fin nD
    --> ⊢ 0 < colv (ZMod.val p * 4 + (↑h + 2)) 16 i ∧ (rings 0 (BB (↑h + 2)) ((p, p), p, p) *ᵥ colv (ZMod.val p * 4 + (↑h + 2)) 16) i ≤ size1 0 (↑h) (ZMod.val p) ^ 4 * colv (ZMod.val p * 4 + (↑h + 2)) 16 i
    have q : qn ((p, p), p, p) = p.val * 15 := by simp only [qn, pn]; /-> ⊢ (ZMod.val p * 2 + ZMod.val p) * 4 + (ZMod.val p * 2 + ZMod.val p) = ZMod.val p * 15 -/ ring
    have r := (RR_col (c := p.val * 4 + (h + 2)) (by omega) ((p, p), p, p) i (by omega)).1
    --> r : (RR ((ZMod.val p * 4 + (↑h + 2)) % 4) ((p, p), p, p) *ᵥ colv (ZMod.val p * 4 + (↑h + 2)) 16) i ≤ omax (ZMod.val p * 4 + (↑h + 2)) (qn ((p, p), p, p)) (seat i.1) (seat i.2)
    rw [q, Nat.mul_add_mod_of_lt (by omega), RR_abs] at r
    --> r : (rings 0 (BB (↑h + 2)) ((p, p), p, p) *ᵥ colv (ZMod.val p * 4 + (↑h + 2)) 16) i ≤ omax (ZMod.val p * 4 + (↑h + 2)) (ZMod.val p * 15) (seat i.1) (seat i.2)
    exact (oin.eqn .. ▸ O.single (seat i.1) (by simp) (seat i.2) (by simp) h h.2 _ l :).imp_right r.trans
  --> hk : 1 < 2  ⊢ Nm 1 (rng 0 (AA h p)) (size1 1 (↑h) (ZMod.val p) ^ 4)
  refine .fro ((rng_nu _ 0).2.trans (le_of_sq_le_sq ?_ (by positivity)))
  --> ⊢ (nu (Function.uncurry (AA h p)) ^ 4) ^ 2 ≤ (size1 1 (↑h) (ZMod.val p) ^ 4) ^ 2
  grw [pow_right_comm, nu_sq, ← pow_mul, ← O.fro.1 h h.2 _ l, pow_mul _ 2 2, n4_sq, ← vc_gram, nv_sq, dotProduct, Fintype.sum_prod_type]
  --> ⊢ ∑ x, ∑ y, vc ((pair (Function.uncurry (AA h p)) (Function.uncurry (AA h p)))ᵀ * pair (Function.uncurry (AA h p)) (Function.uncurry (AA h p))) (x, y) * vc ((pair (Function.uncurry (AA h p)) (Function.uncurry (AA h p)))ᵀ * pair (Function.uncurry (AA h p)) (Function.uncurry (AA h p))) (x, y) ≤ ∑ d ∈ range nP, ∑ e ∈ range nP, ogram (↑h) (ZMod.val p * 2 + ZMod.val p) d e ^ 2
  simp only [sum_pr, ← sq]; gcongr 2; /-> x✝ : Fin nD × Fin nD;  a✝¹ : x✝ ∈ univ;  x : Fin nD × Fin nD;  a✝ : x ∈ univ  ⊢ vc … (x✝, x) ^ 2 ≤ ogram (↑h) (ZMod.val p * 2 + ZMod.val p) (pr x✝) (pr x) ^ 2 -/ exact congr($(EE_gram h (p, p) ..) ^ 2).ge

lemma GG_fro (t) : nv (vc (GG t)) ≤ size2 1 ^ 4 := by
  have z := (O.pos.1 1 one_lt_two).1
  --> z : 0 ≤ size2 1
  refine (nv_sub (unzip.prodCongr unzip).symm.injective (by simp [rng_dbl])).trans ((rng_nu (dbl (AA 0) (AA 0)) t).2.trans (le_trans ?_ O.fro.2))
  --> ⊢ nu (Function.uncurry (dbl (AA 0) (AA 0))) ^ 4 ≤ ∑ d ∈ range nP, ∑ e ∈ range nP, (∑ p ∈ range 4, ogram 0 p d e) ^ 2
  trans n4 (stack (EE 0)) ^ 4
  --> ⊢ nu (Function.uncurry (dbl (AA 0) (AA 0))) ^ 4 ≤ n4 (stack (EE 0)) ^ 4
  · gcongr; grw [← nu_le]; refine le_of_sq_le_sq ?_ (by simp)
    --> ⊢ nu (Function.uncurry (dbl (AA 0) (AA 0))) ^ 2 ≤ nu (EE 0) ^ 2
    rw [nu_sq, nu_sq]; refine n4_sub (w := 1) (z := 1) (Equiv.prodProdProdComm ..).injective (Equiv.prodProdProdComm ..).injective (by simp) (by simp) fun _ _ => ?_
    --> x✝¹ x✝ : (Fin nD × Fin nD) × Fin nD × Fin nD
    --> ⊢ pair … (Function.uncurry (dbl (AA 0) (AA 0))) x✝¹ x✝ = 1 x✝¹ * (1 x✝ * pair (EE 0) (EE 0) ((Equiv.prodProdProdComm (Fin nD) (Fin nD) (Fin nD) (Fin nD)) x✝¹) ((Equiv.prodProdProdComm (Fin nD) (Fin nD) (Fin nD) (Fin nD)) x✝))
    rw [pair_apply, ← (Equiv.prodProdProdComm ..).sum_comp, Fintype.sum_prod_type]
    --> ⊢ ∑ x, ∑ y, Function.uncurry (dbl (AA 0) (AA 0)) (… (x, y)) x✝¹.1 x✝.1 * Function.uncurry (dbl (AA 0) (AA 0)) (… (x, y)) x✝¹.2 x✝.2 = 1 x✝¹ * (1 x✝ * pair (EE 0) (EE 0) ((Equiv.prodProdProdComm (Fin nD) (Fin nD) (Fin nD) (Fin nD)) x✝¹) ((Equiv.prodProdProdComm (Fin nD) (Fin nD) (Fin nD) (Fin nD)) x✝))
    simp only [pair_apply, EE, dbl, Function.uncurry, Fintype.sum_prod_type (α₁ := Z2)]; sums 4321; simp; ring
  --> ⊢ n4 (stack (EE 0)) ^ 4 ≤ ∑ d ∈ range nP, ∑ e ∈ range nP, (∑ p ∈ range 4, ogram 0 p d e) ^ 2
  rw [pow_mul _ 2 2, n4_sq, ← vc_gram, nv_sq, dotProduct, Fintype.sum_prod_type]; simp only [sum_pr, ← sq]; gcongr 2 with m _ n
  --> m : Fin nD × Fin nD;  a✝¹ : m ∈ univ;  n : Fin nD × Fin nD;  a✝ : n ∈ univ
  --> ⊢ vc ((stack (EE 0))ᵀ * stack (EE 0)) (m, n) ^ 2 ≤ (∑ p ∈ range 4, ogram 0 p (pr m) (pr n)) ^ 2
  rw [show range 4 = univ.image pn by decide, sum_image (by decide)]
  --> ⊢ vc ((stack (EE 0))ᵀ * stack (EE 0)) (m, n) ^ 2 ≤ (∑ x, ogram 0 (pn x) (pr m) (pr n)) ^ 2
  exact congr($((Fintype.sum_prod_type_right _).trans (sum_congr rfl fun p _ => by exact (EE_gram 0 p m n).symm)) ^ 2).le

lemma GG_lead (t : Z2) : Lead (GG t) (olam t.val) (olam 2) ((size2 1 ^ 4) ^ 2) :=
  lead (by simp [pair, transpose_sum, ← kroneckerMap_transpose, rings_symm fun p u d => Matrix.ext (AA_symm 0 p u d · · |>.1)]) (GG_gap t) (GG_temple t).choose_spec (by grw [GG_fro])

instance : Leg Z2 := ⟨0, id, 0⟩

lemma nm_double (hk : k < 2) (s) : Nm k (rng 0 (dbl (AA 0) fun p => sg (s * par p) • AA 0 p)) (size2 k ^ 4) := by
  have : Nm k (GG 0) (size2 k ^ 4) := by interval_cases k; /-> hk : 0 < 2  ⊢ Nm 0 (GG 0) (size2 0 ^ 4) -/ exacts [⟨(GG_lead 0).1.mono O.pos.2.1, by simp⟩, .fro (GG_fro 0)]
  refine this.sub unzip (s * par ·.2) fun x y => ?_
  --> x y : ((Fin nD × Fin nD) × Fin nD × Fin nD) × (Fin nD × Fin nD) × Fin nD × Fin nD
  --> ⊢ rng 0 … x y = sg (s * par (unzip x).2) * (GG 0 (unzip x) (unzip y) * sg (s * par (unzip y).2))
  rw [rng_dbl]; generalize unzip x = x, unzip y = y; simp only [pair_apply]; sums 1 p
  --> x y : Quad (Fin nD) × Quad (Fin nD);  p : (Z2 × Z2) × Z2 × Z2;  x✝ : p ∈ univ
  --> ⊢ rings 0 (AA 0) p x.1 y.1 * rings 0 (fun p => sg (s * par p) • AA 0 p) p x.2 y.2 = sg (s * par x.2) * (rings 0 (AA 0) p x.1 y.1 * rings 0 (AA 0) p x.2 y.2 * sg (s * par y.2))
  trans sg (s * par p) * rings 0 (AA 0) p x.1 y.1 * rings 0 (AA 0) p x.2 y.2
  --> ⊢ … = sg (s * par p) * rings 0 (AA 0) p x.1 y.1 * rings 0 (AA 0) p x.2 y.2
  · simp [rings, twin, mul_add, sg_add]; ring
  --> ⊢ sg (s * par p) * rings 0 (AA 0) p x.1 y.1 * rings 0 (AA 0) p x.2 y.2 = …
  by_cases e : par x.2 + par y.2 = par p; /-> e : par x.2 + par y.2 = par p -/ (rw [← e, mul_add, sg_add]; /-> ⊢ sg (s * par x.2) * sg (s * par y.2) * rings 0 (AA 0) p x.1 y.1 * rings 0 (AA 0) p x.2 y.2 = … -/ ring)
  --> e : ¬par x.2 + par y.2 = par p
  simp [rings_ch (X := AA 0) (fun p u d l r e => AA_par 0 p ![u, d, l, r] (by change _ ≠ p + _ + _ at e; simp only [Fin.sum_univ_four, Matrix.cons_val]; clear * - e; grobner)) 0 p _ _ e]

lemma sz_part (hk : k < 2) (l r u v : Fin 4) (α) : Sz k (fun x y : Bn => of fun i j : Bn => spot l r u v 1 x.2 y.2 i.2 j.2 * co α (aJ x y i j)) (size3 k (lcode l + lcode r + lcode u + lcode v) α) := by
  obtain ⟨a, b⟩ := O.pos.1 k hk
  --> a : 0 ≤ size2 k;  b : ∀ h < 2, ∀ p < 2, 0 ≤ size1 k h p
  refine (Sz.sum (P := Fin 2 × Z2 × Fin 2 × Z2) (fun i => Nm.spot (X := kr (AA i.1 i.2.1) (AA i.2.2.1 i.2.2.2)) (mul_pow (M := ℝ) .. ▸ ((nm_single hk i.1 i.2.1).kron (nm_single hk i.2.2.1 i.2.2.2)).sub unzip 0 (by simp [↓rng_kr]))
    (mul_nonneg (b _ i.1.2 _ i.2.1.val_lt) (b _ i.2.2.1.2 _ i.2.2.2.val_lt)) l r u v) (i := 0) (j := (0, 1, 0, 1)) (by decide) (fun s => ((nm_double hk s).spot a l r u v).eq ?_ rfl)
    fun i => jm (jmon (i.1 + 2 * i.2.2.1)) (scaled (lcode l + lcode r + lcode u + lcode v) i.2.1.val i.2.2.2.val) α).eq ?_ ?_
  --> s : Z2
  --> ⊢ kr (kr (AA 0.1 0.2.1) (AA 0.2.2.1 0.2.2.2)) (spot l r u v 1) + sg s • kr (kr (AA (0, 1, 0, 1).1 (0, 1, 0, 1).2.1) (AA (0, 1, 0, 1).2.2.1 (0, 1, 0, 1).2.2.2)) (spot l r u v 1) = kr (dbl (AA 0) fun p => sg (s * par p) • AA 0 p) (spot l r u v 1)
  · ext; simp [dbl, pair_apply, sum_z2, show ∀ p : Z2, par p = p from fun _ => rfl]; /-> x✝¹ x✝ i✝ j✝ : (Fin nD × Fin nD) × Fin 4  ⊢ (long) -/ ring
  swap
  · have this (x) : jm (jmon 0) x α = x α := (congr_arg (co α) (toJ_jm (jmon 0) x)).trans (by simp [toJ_mon])
    simp only [size3.eqn, Finset.sum_range (n := 2), Fintype.sum_prod_type, sq]; exact congr_arg₂ _ rfl (by simp [this, ZMod.val_one])
  --> ⊢ … = ∑ i, jm (jmon (↑i.1 + 2 * ↑i.2.2.1)) (scaled … (ZMod.val i.2.1) (ZMod.val i.2.2.2)) ↑α • kr (kr (AA i.1 i.2.1) (AA i.2.2.1 i.2.2.2)) (spot l r u v 1)
  have this (p q c d) : amp AA (mon 1) p c * amp AA (mon 2) q d = ∑ h, ∑ g, (four (AA h p) c * four (AA g q) d) • toJ (jmon (h + 2 * g)) := by
    simp +decide [amp, toJ_mon, mul_add, add_mul, mon_mul, madd]; /-> ⊢ four (AA 0 q) d • four (AA 0 p) c • 1 + four (AA 0 q) d • four (AA 1 p) c • mon 1 + (four (AA 1 q) d • four (AA 0 p) c • mon 2 + four (AA 1 q) d • four (AA 1 p) c • mon 3) = (four (AA 0 p) c * four (AA 0 q) d) • 1 + (four (AA 0 p) c * four (AA 1 q) d) • mon 2 + ((four (AA 1 p) c * four (AA 0 q) d) • mon 1 + (four (AA 1 p) c * four (AA 1 q) d) • mon 3) -/ module
  ext x y i j
  --> x y i j : Bn  ⊢ of (fun i j => …) i j = (∑ i, …) x y i j
  simp only [aJ, site, site4, this, Finset.sum_mul, map_sum, of_apply, Finset.sum_apply, Matrix.sum_apply, Fintype.sum_prod_type]; sums 3121
  --> x✝⁷ : Fin 2;  x✝⁶ : x✝⁷ ∈ univ;  x✝⁵ : Z2;  x✝⁴ : x✝⁵ ∈ univ;  x✝³ : Fin 2;  x✝² : x✝³ ∈ univ
  --> x✝¹ : Z2;  x✝ : x✝¹ ∈ univ
  --> ⊢ spot l r u v 1 x.2 y.2 i.2 j.2 * (co α) (((four (AA x✝⁷ x✝⁵) fun x_1 => (![x, y, i, j] x_1).1.1) * four (AA x✝³ x✝¹) fun x_1 => (![x, y, i, j] x_1).1.2) • toJ (jmon (↑x✝⁷ + 2 * ↑x✝³)) * toJ (scaled (∑ k, lcode ↑(![x, y, i, j] k).2) (ZMod.val x✝⁵) (ZMod.val x✝¹))) = (jm (jmon (↑x✝⁷ + 2 * ↑x✝³)) (scaled … (ZMod.val x✝⁵) (ZMod.val x✝¹)) ↑α • kr (kr (AA x✝⁷ x✝⁵) (AA x✝³ x✝¹)) (spot l r u v 1)) x y i j
  simp +contextual [← toJ_jm, four, dbl, pair_apply, spot, ite_entry, single_apply, Fin.sum_univ_four, mul_comm]

lemma sz_site (hk : k < 2) (r l c d α) : Sz k (fun x y => if lab y = r then bb l c d α (rot aJ · y) x else 0) (bsite k r l c d α) := by
  refine (Sz.rss (·.2) fun u v => ((sz_part hk l r u v α).axpy .zero (if min u.1 1 = c ∧ min v.1 1 = d then 1 else 0)).eq ?_ rfl).eq rfl (by simp [bsite.eqn, Finset.sum_range, apply_ite abs])
  --> u v : Fin 4
  --> ⊢ (fun x y => of fun i j => if i.2 = u ∧ j.2 = v then (if lab y = r then … else 0) i j else 0) = ((if min (↑u) 1 = ↑c ∧ min (↑v) 1 = ↑d then 1 else 0) • fun x y => of fun i j => spot l r u v 1 x.2 y.2 i.2 j.2 * (co α) (aJ x y i j)) + 0
  ext; simp [aJ_site.turn, ite_entry, ite_apply, bb_apply, bm_apply, spot, single_apply, ← ite_and, Fin.ext_iff, cl_val]; /-> x✝¹ x✝ i✝ j✝ : Bn  ⊢ (if (↑i✝.2 = ↑u ∧ ↑j✝.2 = ↑v) ∧ ↑x✝.2 = ↑r ∧ ↑x✝¹.2 = ↑l ∧ min (↑i✝.2) 1 = ↑c ∧ min (↑j✝.2) 1 = ↑d then (co α) (aJ x✝¹ x✝ i✝ j✝) else 0) = if (min (↑u) 1 = ↑c ∧ min (↑v) 1 = ↑d) ∧ (↑l = ↑x✝¹.2 ∧ ↑r = ↑x✝.2) ∧ ↑u = ↑i✝.2 ∧ ↑v = ↑j✝.2 then (co α) (aJ x✝¹ x✝ i✝ j✝) else 0 -/ exact if_congr (by omega) rfl rfl

variable [Sound]

lemma site_real : ctm.a₀ = kr (dbl (AA 0) (AA 0)) (spot 0 0 0 0 (scaled 0 0 0 0)) := by
  have z (α : Mon) : re (mon α) = _ := co_mon
  --> z : ∀ (α : Mon), re (mon α) = if 0 = α then 1 else 0
  have e (c p q) : scaled c p q 0 = re _ := congr(re $(scaled_eq c p q))
  --> e : ∀ (c p q : ℕ), scaled c p q 0 = re (toJ ((1 / kappa) • kinv 35) * (1 / rg ^ (p + q)) • (mon 7 ^ (c % 5) * toJ (jfix (wraw c p q))))
  have s (a : ℝ) (x) : re (a • x) = a * re x := rfl
  have t (x) : re (toJ x) = x 0 := rfl
  have this (c : Fin 4 → Fin 4) (p q : Z2) : scaled (∑ k, lcode (c k)) p.val q.val 0 = if ∀ k, 0 = c k then if p = q then scaled 0 0 0 0 else 0 else 0 := by
    by_cases h : ∀ k, 0 = c k; swap
    --> h : ¬∀ (k : Fin 4), 0 = c k
    · simp only [e, map_mul, map_pow, z, s, (lcode_sum c).2.1, h]; simp [eq_comm] at h; /-> h : ∃ x, ¬c x = 0  ⊢ re (toJ ((1 / kappa) • kinv 35)) * (1 / rg ^ (ZMod.val p + ZMod.val q) * (((if 0 = 7 then 1 else 0) ^ ∑ k, deg (c k)) * re (toJ (jfix (wraw (∑ k, lcode ↑(c k)) (ZMod.val p) (ZMod.val q)))))) = if False then if p = q then re (toJ ((1 / kappa) • kinv 35)) * (1 / rg ^ (0 + 0) * ((if 0 = 7 then 1 else 0) ^ (0 % 5) * re (toJ (jfix (wraw 0 0 0))))) else 0 else 0 -/ simp [h]
    --> h : ∀ (k : Fin 4), 0 = c k
    have := S.even 0 (by simp)
    --> this : ∀ p < 2, ∀ q < 2, ∀ a < 35, 0 / 5 % 2 = (p + q) % 2 ∨ fixed (wraw 0 p q a) = 0
    rcases z2_cases p with rfl | rfl <;> rcases z2_cases q with rfl | rfl <;> simp [← h, lcode.eqn, e, s, t, jfix, ZMod.val_one, rg_sq] <;> have := O.pos.2.2.2 <;> grind only
  ext x y i j
  --> x y i j : Bn  ⊢ ctm.a₀ x y i j = kr (dbl (AA 0) (AA 0)) (spot 0 0 0 0 (scaled 0 0 0 0)) x y i j
  simp only [cm_apply, co_zero, aJ, site, site4, of_apply, map_sum, map_mul, t, this fun k => (![x, y, i, j] k : Bn).2]
  --> ⊢ (∑ x_1, ∑ x_2, re (amp AA (mon 1) x_1 fun x_3 => (![x, y, i, j] x_3).1.1) * re (amp AA (mon 2) x_2 fun x_3 => (![x, y, i, j] x_3).1.2) * if ∀ (k : Fin 4), 0 = (![x, y, i, j] k).2 then if x_1 = x_2 then scaled 0 0 0 0 else 0 else 0) = …
  simp [amp, s, z, four, dbl, pair_apply, spot, ite_entry, single_apply, Fin.forall_fin_succ, ite_and, Finset.sum_mul]

lemma cyl_lead [N.Stair] (t : Z2) : Lead (cyl ctm.a₀ t 4) (blam t.val) bsecond bsquare := by
  convert ((((GG_lead t).sub unzip (rng_dbl _ _ t)).kron (0 : Quad (Fin 4)) (w := scaled 0 0 0 0 ^ 4) (by positivity)).sub (G' := rng t ctm.a₀) unzip fun _ _ => ?_).sub (G' := cyl ctm.a₀ t 4)
    ⟨fun w => ((w 0, w 1), w 3, w 2), fun p => ![p.1.1, p.1.2, p.2.2, p.2.1], FinVec.etaExpand_eq, fun _ => rfl⟩ fun _ _ => ?_
  --> ⊢ blam (ZMod.val t) = scaled 0 0 0 0 ^ 4 * olam (ZMod.val t)
  · rw [blam.eqn]
  --> ⊢ bsecond = scaled 0 0 0 0 ^ 4 * olam 2
  · rw [bsecond.eqn, blam.eqn]
  --> ⊢ bsquare = (scaled 0 0 0 0 ^ 4) ^ 2 * (size2 1 ^ 4) ^ 2
  · rw [bsquare.eqn]; /-> ⊢ (scaled 0 0 0 0 * size2 1) ^ 8 = (scaled 0 0 0 0 ^ 4) ^ 2 * (size2 1 ^ 4) ^ 2 -/ ring
  --> x✝¹ x✝ : (Bn × Bn) × Bn × Bn
  --> ⊢ rng t ctm.a₀ x✝¹ x✝ = kroneckerMap (fun x1 x2 => x1 * x2) (rng t (dbl (AA 0) (AA 0))) (single 0 0 (scaled 0 0 0 0 ^ 4)) (unzip x✝¹) (unzip x✝)
  · rw [site_real, rng_kr, rng_spot]; /-> ⊢ kroneckerMap (fun x1 x2 => x1 * x2) (rng t (dbl (AA 0) (AA 0))) (single ((0, 0), 0, 0) ((0, 0), 0, 0) (sg (t * par 0) * scaled 0 0 0 0 ^ 4)) (unzip x✝¹) (unzip x✝) = … -/ simp [par_lab, -unzip_apply, Prod.mk_zero_zero]
  --> x✝¹ x✝ : Fin 4 → Bn
  --> ⊢ cyl ctm.a₀ t 4 x✝¹ x✝ = rng t ctm.a₀ ({ toFun := fun w => ((w 0, w 1), w 3, w 2), invFun := fun p => ![p.1.1, p.1.2, p.2.2, p.2.1], left_inv := ⋯, right_inv := ⋯ } x✝¹) ({ toFun := fun w => ((w 0, w 1), w 3, w 2), invFun := fun p => ![p.1.1, p.1.2, p.2.2, p.2.1], left_inv := ⋯, right_inv := ⋯ } x✝)
  · have := ctm.env₀.site.symm; generalize ctm.a₀ = a at this; simp [cyl, line, rot, wp_succ, rings, twin, this, ttr_apply, Matrix.sum_apply, mul_assoc]; /-> a : Bn → Bn → Matrix Bn Bn ℝ;  this : ∀ (u d : Bn), (a u d)ᵀ = a u d  ⊢ (long) -/ rfl

theorem bounds [N.Level] [N.Small] [N.Stair] : Bounds ctm :=
  small_bounds (sz_site two_pos · · · · · |>.1) (fun l => bb_iff.2 fun r c d α => ((sz_site one_lt_two r l c d α).2 one_ne_zero).trans_eq' (congr_arg nu (by
    --> ⊢ (Function.uncurry fun x y => if lab y = r then (bb l c d α) (fun x => rot aJ x y) x else 0) = (bb r c d α) (flank aJ l)
    ext1; simp [bb_eq, flank, Function.uncurry, apply_ite (bm c d α)]))) (cyl_lead · |>.1) (cyl_lead · |>.2)

end Neel.Peps

end
end

section -- N_Final
theorem Numerics.«offset».eqn : Numerics.«offset» = (((Numerics.«tO») - ((((Nat.cast Numerics.«length» : ℝ)) ^ (2 : ℕ)) / (2 : ℝ)))) := by
  expand Numerics.«offset»; simp only [↓dead_guard, ↓if_neg Nat.zero_ne_one]
theorem Numerics.«tilt».eqn («a» : ℕ) : Numerics.«tilt» «a» = ((((2 : ℝ) * (((Nat.cast Numerics.«length» : ℝ)) ^ (2 : ℕ))) * (((((((((((Numerics.«tE») / ((2 : ℝ) * (((Nat.cast Numerics.«length» : ℝ)) ^ (2 : ℕ)))) - ((1 : ℝ) / (2 : ℝ))) * (if («a» = (0 : ℕ)) then ((1 : ℝ)) else (0 : ℝ))) + … (the rest restates the numerics in Lean)
theorem Numerics.«spread».eqn («a» : ℕ) : Numerics.«spread» «a» = ((∑ «i_g852» ∈ Finset.range (((«a» / (7 : ℕ)) + (1 : ℕ)) % (8 : ℕ)), (∑ «i_g853» ∈ Finset.range ((Numerics.«jdivs» «a») % (8 : ℕ)), ((|(Numerics.«centre» (Numerics.«length» * Numerics.«length») (Numerics.«jfst» «a» «i_g852» «i_g853»))|) * ((1.001 : ℝ) * (Numerics.«erravg» (Numerics.«jsnd» «a» «i_g852» «i_g853»))))))) := by
  expand Numerics.«spread»; simp only [↓dead_guard, ↓if_neg Nat.zero_ne_one]
attribute [irreducible] Numerics.«offset»
attribute [irreducible] Numerics.«tilt»
attribute [irreducible] Numerics.«spread»
class N.Final : Prop where
  each : (((Numerics.«errone» (0 : ℕ)) ≤ (0.0001 : ℝ)) ∧ (((2 : ℝ) * (Numerics.«errone» (0 : ℕ))) ≤ (Numerics.«teta»)))
  data : (∀ «i» : ℕ, «i» < (10 : ℕ) → (((Numerics.«gramof» (|(Numerics.«gcoef» «i»)|) (Numerics.«spread») «i») + (|((Numerics.«gramof» (Numerics.«gcoef» «i») (Numerics.«centre» (Numerics.«length» * Numerics.«length»)) «i») - (Numerics.«tmid» «i»))|)) ≤ (Numerics.«trad» «i»)))

end

section -- Peps.Final



/-! The trial state. -/
noncomputable section
open Matrix Finset Numerics
namespace Neel.Peps
variable {I D : Type} [Fintype I] [DecidableEq I] [Leg I] [Fintype D] [DecidableEq D] [Leg D] [Labelled (Dbl D)] {A : Fin 2 → Z2 → D → D → Matrix D D ℝ}
  [N.Jet] [N.Site] [S : N.Stair] [F : N.Final] {e : Ctm I (Dbl D)}

lemma centre_eq (n) : toJ (centre n) = shift length tE offset * toJ ((1 / kappa) • jfix (jconst 1)) ^ n := by
  induction n with
  --> ⊢ toJ (centre 0) = shift length tE offset * toJ ((1 / kappa) • jfix (jconst 1)) ^ 0
  | zero => rw [pow_zero, mul_one, shift, ← show tilt = (2 * length ^ 2 : ℝ) • lshift (tE / _) (offset / _) from funext tilt.eqn]; congr 1; ext; rw [centre]; rfl
  --> ih : toJ (centre n) = shift length tE offset * toJ ((1 / kappa) • jfix (jconst 1)) ^ n
  --> ⊢ toJ (centre (n + 1)) = shift length tE offset * toJ ((1 / kappa) • jfix (jconst 1)) ^ (n + 1)
  | succ n ih => rw [pow_succ, ← mul_assoc, ← ih, ← toJ_jm]; /-> ⊢ toJ (centre (n + 1)) = toJ (jm (centre n) ((1 / kappa) • jfix (jconst 1))) -/ exact congr_arg _ (funext fun _ => by rw [centre]; rfl)

theorem Bounds.trial (h : Bounds e) (ha : e.a = Peps.site A scaled) (hA : ∀ h q c, ∑ k, par (c k) ≠ q → four (A h q) c = 0) :
    ∃ ψ ψ' : Fam side, Trial tE tO teta tmid trad ψ ψ' := by
  have s := S.start.1
  --> s : 2 ≤ side
  have l : sz side = length := by rw [sz, length.eqn, short.eqn]; /-> ⊢ 2 * (side - 1) + 2 = 2 * side - 4 + 4 -/ omega
  obtain ⟨R, hR⟩ : ∃ R, ∑ s, ∑ t, co 0 (e.Zt s t) = R := ⟨_, rfl⟩
  have z (s t) := abs_le.1 (h.each s t); have ε := F.each
  --> z : ∀ (s t : Z2), -(3 * errone 0) ≤ (co 0) (e.Zt s t) - 1 ∧ (co 0) (e.Zt s t) - 1 ≤ 3 * errone 0
  --> ε : errone 0 ≤ 1e-4 ∧ 2 * errone 0 ≤ teta
  have r : 4 - 12 * errone 0 ≤ R ∧ R ≤ 4 + 12 * errone 0 := by simp only [← hR, sum_z2]; /-> ⊢ 4 - 12 * errone 0 ≤ (co 0) (e.Zt 0 0) + (co 0) (e.Zt 0 1) + ((co 0) (e.Zt 1 0) + (co 0) (e.Zt 1 1)) ∧ (co 0) (e.Zt 0 0) + (co 0) (e.Zt 0 1) + ((co 0) (e.Zt 1 0) + (co 0) (e.Zt 1 1)) ≤ 4 + 12 * errone 0 -/ constructor <;> linarith only [z 0 0, z 0 1, z 1 0, z 1 1]
  have R0 : 0 < R := by linarith only [r, ε]
  obtain ⟨ψ, ψ', H⟩ := exists_state (a := side) A hA (inv_nonneg.2 R0.le)
  --> ψ ψ' : Fam side
  --> H : ∀ (p : Z2 × Z2), ψ p ∈ TInv side p ∧ braket (ψ p) (ψ' p) (pepo (sz side) p) = toJ ((1 / kappa) • jfix (jconst 1)) ^ (sz side * sz side) * R⁻¹ • (ttr p.1) (cyl (Peps.site A scaled) p.2 (sz side) ^ sz side)
  obtain ⟨a, b⟩ := gram_eq (z := fun p => toJ (centre (length * length)) * R⁻¹ • e.Zt p.1 p.2)
    (mt (ZMod.natCast_eq_zero_iff 2 _).1 (Nat.not_dvd_of_pos_of_lt two_pos (by rw [sz]; omega))) tE tO ψ ψ' fun p => by rw [(H p).2, l, centre_eq, offset.eqn, mul_assoc, ← ha]
  --> a : ∀ (p : Z2 × Z2), ψ p ⬝ᵥ ψ p = (co 0) (toJ (centre (length * length)) * R⁻¹ • e.Zt p.1 p.2)
  --> b : ∀ i < 10, gram tE tO ψ ψ' i = ∑ p, gramof (gcoef i) (coefs (toJ (centre (length * length)) * R⁻¹ • e.Zt p.1 p.2)) i
  have c : re (toJ (centre (length * length))) = 1 := by
    simp only [centre_eq, shift, jexp, toJ_jm, toJ_tau, map_mul, map_add, map_pow]
    simp [← co_zero, co_mon, co_one, louter, j7, jmon, jfix, ← kappa.eqn, N.Site.pos.ne']
  simp only [co_zero, map_mul, c, one_mul] at a; simp only [← co_zero, map_smul, smul_eq_mul] at a
  --> a : ∀ (p : Z2 × Z2), ψ p ⬝ᵥ ψ p = R⁻¹ * (co 0) (e.Zt p.1 p.2)
  refine ⟨ψ, ψ', fun p => (H p).1, by simp [ip, a, ← Finset.mul_sum, Fintype.sum_prod_type, hR, R0.ne'], fun p => ?_, fun i hi => ?_⟩
  --> p : Z2 × Z2  ⊢ |ψ p ⬝ᵥ ψ p - 1 / 4| ≤ teta
  · rw [a, abs_le]; field_simp; /-> ⊢ -(teta * R * 4) ≤ (co 0) (e.Zt p.1 p.2) * 4 - R ∧ (co 0) (e.Zt p.1 p.2) * 4 - R ≤ teta * R * 4 -/ constructor <;> nlinarith only [z p.1 p.2, r, ε]
  --> i : ℕ;  hi : i < 10  ⊢ |gram tE tO ψ ψ' i - tmid i| ≤ trad i
  have d : R⁻¹ • ∑ s, ∑ t, e.Zt s t - 1 ≺ (1.001 : ℝ) • erravg := bs_iff.2 fun α => by
    --> α : Mon  ⊢ |(co α) (R⁻¹ • ∑ s, ∑ t, e.Zt s t - 1)| ≤ (1.001 • erravg) ↑α
    grw [Pi.smul_apply, smul_eq_mul, ← bs_iff.1 h.avg α]
    --> ⊢ |(co α) (R⁻¹ • ∑ s, ∑ t, e.Zt s t - 1)| ≤ 1.001 * |(co α) (4⁻¹ • ∑ s, ∑ t, e.Zt s t - 1)|
    by_cases k : α = 0 <;> simp [k, co_one, hR, R0.ne', abs_of_pos R0, ← mul_assoc]; /-> k : α = 0  ⊢ 0 ≤ 1.001 * |4⁻¹ * R - 1| -/ positivity
    --> k : ¬α = 0
    --> ⊢ R⁻¹ * |∑ x, ∑ x_1, (co α) (e.Zt x x_1)| ≤ 1.001 * 4⁻¹ * |∑ x, ∑ x_1, (co α) (e.Zt x x_1)|
    gcongr; field_simp; /-> ⊢ 4 ≤ R * 1.001 -/ linarith only [r, ε]
  replace d (a) (k : a < 35) := (bs_iff.1 (Bd.mul (s := toJ (centre (length * length))) (s' := (|centre (length * length) ·|)) (bs_iff.2 fun _ => le_rfl) d) ⟨a, k⟩).trans_eq (spread.eqn a).symm
  --> d : ∀ (a : ℕ) (k : a < 35), |(co ⟨a, k⟩) (toJ (centre (length * length)) * (R⁻¹ • ∑ s, ∑ t, e.Zt s t - 1))| ≤ spread a
  simp only [mul_sub, mul_one, map_sub, co_toJ] at d; simp only [← coefs_val, ← Fintype.sum_prod_type', smul_sum, Finset.mul_sum, map_sum, Finset.sum_apply] at d
  --> d : ∀ a < 35, |∑ x, coefs (toJ (centre (length * length)) * R⁻¹ • e.Zt x.1 x.2) a - centre (length * length) a| ≤ spread a
  grw [← F.data i hi, abs_sub_le _ (gramof (gcoef i) (centre (length * length)) i), b i hi]; gcongr
  --> ⊢ |∑ p, gramof (gcoef i) (coefs (toJ (centre (length * length)) * R⁻¹ • e.Zt p.1 p.2)) i - gramof (gcoef i) (centre (length * length)) i| ≤ gramof |gcoef i| spread i
  simp only [gramof, sum_add_distrib, ← Finset.mul_sum, add_sub_add_comm, ← mul_sub]
  --> ⊢ |gcoef i * (∑ i_1, coefs (toJ (centre (length * length)) * R⁻¹ • e.Zt i_1.1 i_1.2) (gindex i) - centre (length * length) (gindex i)) + (if i = 4 then 1 / 2 else 0) * (∑ i, coefs (toJ (centre (length * length)) * R⁻¹ • e.Zt i.1 i.2) 6 - centre (length * length) 6)| ≤ |gcoef i| * spread (gindex i) + (if i = 4 then 1 / 2 else 0) * spread 6
  grw [abs_add_le, abs_mul, abs_mul, d, d, abs_of_nonneg (a := ite ..)]
  --> ⊢ 0 ≤ if i = 4 then 1 / 2 else 0
  exacts [by positivity, by simp, by rw [gindex.eqn]; clear * - hi; /-> ⊢ (if i = 0 then 28 else if i = 1 then 32 else if i = 2 then 34 else if i = 3 then 29 else if i = 4 then 31 else if i = 5 then 15 else if i = 6 then 14 else if i = 7 then 1 else if i = 8 then 3 else 6) < 35 -/ decide +revert]

end Neel.Peps

end
end

section -- N_Out
class N.Out : Prop where
  out : (((0.2014568695890 : ℝ) ≤ Numerics.«vlow») ∧ (Numerics.«vhigh» ≤ (0.2014594372910 : ℝ)))

end

section -- N_All
theorem N.Jet.of_facts (h : Facts) : N.Jet := ⟨h.1, h.2.1⟩
theorem N.Site.of_facts (h : Facts) : N.Site := ⟨h.2.2.1, h.2.2.2.1, h.2.2.2.2.1⟩
theorem N.Ten.of_facts (h : Facts) : N.Ten := …  -- left out, as it's much like another proof
theorem N.Dag.of_facts (h : Facts) : N.Dag := …  -- left out, as it's much like another proof
theorem N.Ring.of_facts (h : Facts) : N.Ring := …  -- left out, as it's much like another proof
theorem N.Level.of_facts (h : Facts) : N.Level := …  -- left out, as it's much like another proof
theorem N.Small.of_facts (h : Facts) : N.Small := ⟨h.2.2.2.2.2.2.2.2.2.2.2.2.2.2.2.2.2.2.2.2.2.2.2.2.2.2.2.2.2.2.2.2.2.2.2.2.2.2.2.2.2.2.2.2.2.2.2.2.2.2.2.2.2.2.2.2.2.2.2.2.2.2.2.2.2.2.2.2.2.2.2.2.2.2.2.2.2.2.2.2.2.2.2.2.2.2.2.2.2.2.2.2.2.2.2.2.2.1, h.2.2.2.2.2.2.2.2.2.2.2.2.2.2.2.2.2.2.2.2.2.2.2.2.2.2.2.2.2.2.2.2.2.2.2.2.2.2.2.2.2.2.2.2.2.2.2.2.2.2.2.2.2.2.2.2.2.2.2.2.2.2.2.2.2.2.2.2.2.2.2.2.2.2.2.2.2.2.2.2.2.2.2.2.2.2.2.2.2.2.2.2.2.2.2.2.2.2.1, h.2.2.2.2.2.2.2.2.2.2.2.2.2.2.2.2.2.2.2.2.2.2.2.2.2.2.2.2.2.2.2.2.2.2.2.2.2.2.2.2.2.2.2.2.2.2.2.2.2.2.2.2.2.2.2.2.2.2.2.2.2.2.2.2.2.2.2.2.2.2.2.2.2.2.2.2.2.2.2.2.2.2.2.2.2.2.2.2.2.2.2.2.2.2.2.2.2.2.2.1⟩
theorem N.Stair.of_facts (h : Facts) : N.Stair := ⟨h.2.2.2.2.2.2.2.2.2.2.2.2.2.2.2.2.2.2.2.2.2.2.2.2.2.2.2.2.2.2.2.2.2.2.2.2.2.2.2.2.2.2.2.2.2.2.2.2.2.2.2.2.2.2.2.2.2.2.2.2.2.2.2.2.2.2.2.2.2.2.2.2.2.2.2.2.2.2.2.2.2.2.2.2.2.2.2.2.2.2.2.2.2.2.2.2.2.2.2.2.1, h.2.2.2.2.2.2.2.2.2.2.2.2.2.2.2.2.2.2.2.2.2.2.2.2.2.2.2.2.2.2.2.2.2.2.2.2.2.2.2.2.2.2.2.2.2.2.2.2.2.2.2.2.2.2.2.2.2.2.2.2.2.2.2.2.2.2.2.2.2.2.2.2.2.2.2.2.2.2.2.2.2.2.2.2.2.2.2.2.2.2.2.2.2.2.2.2.2.2.2.2.2.1, … (the rest is mostly numbers)
theorem N.Final.of_facts (h : Facts) : N.Final := ⟨h.2.2.2.2.2.2.2.2.2.2.2.2.2.2.2.2.2.2.2.2.2.2.2.2.2.2.2.2.2.2.2.2.2.2.2.2.2.2.2.2.2.2.2.2.2.2.2.2.2.2.2.2.2.2.2.2.2.2.2.2.2.2.2.2.2.2.2.2.2.2.2.2.2.2.2.2.2.2.2.2.2.2.2.2.2.2.2.2.2.2.2.2.2.2.2.2.2.2.2.2.2.2.2.2.2.2.2.2.2.2.2.2.2.2.2.2.2.2.2.2.2.2.2.2.2.2.2.2.2.2.2.2.2.2.2.2.2.2.2.2.2.2.2.2.2.2.2.2.2.2.2.1, h.2.2.2.2.2.2.2.2.2.2.2.2.2.2.2.2.2.2.2.2.2.2.2.2.2.2.2.2.2.2.2.2.2.2.2.2.2.2.2.2.2.2.2.2.2.2.2.2.2.2.2.2.2.2.2.2.2.2.2.2.2.2.2.2.2.2.2.2.2.2.2.2.2.2.2.2.2.2.2.2.2.2.2.2.2.2.2.2.2.2.2.2.2.2.2.2.2.2.2.2.2.2.2.2.2.2.2.2.2.2.2.2.2.2.2.2.2.2.2.2.2.2.2.2.2.2.2.2.2.2.2.2.2.2.2.2.2.2.2.2.2.2.2.2.2.2.2.2.2.2.2.2.1⟩
theorem N.Geo.of_facts (h : Facts) : N.Geo := ⟨h.2.2.2.2.2.2.2.2.2.2.2.2.2.2.2.2.2.2.2.2.2.2.2.2.2.2.2.2.2.2.2.2.2.2.2.2.2.2.2.2.2.2.2.2.2.2.2.2.2.2.2.2.2.2.2.2.2.2.2.2.2.2.2.2.2.2.2.2.2.2.2.2.2.2.2.2.2.2.2.2.2.2.2.2.2.2.2.2.2.2.2.2.2.2.2.2.2.2.2.2.2.2.2.2.2.2.2.2.2.2.2.2.2.2.2.2.2.2.2.2.2.2.2.2.2.2.2.2.2.2.2.2.2.2.2.2.2.2.2.2.2.2.2.2.2.2.2.2.2.2.2.2.2.1, … (the rest is mostly numbers)
theorem N.Four.of_facts (h : Facts) : N.Four := ⟨h.2.2.2.2.2.2.2.2.2.2.2.2.2.2.2.2.2.2.2.2.2.2.2.2.2.2.2.2.2.2.2.2.2.2.2.2.2.2.2.2.2.2.2.2.2.2.2.2.2.2.2.2.2.2.2.2.2.2.2.2.2.2.2.2.2.2.2.2.2.2.2.2.2.2.2.2.2.2.2.2.2.2.2.2.2.2.2.2.2.2.2.2.2.2.2.2.2.2.2.2.2.2.2.2.2.2.2.2.2.2.2.2.2.2.2.2.2.2.2.2.2.2.2.2.2.2.2.2.2.2.2.2.2.2.2.2.2.2.2.2.2.2.2.2.2.2.2.2.2.2.2.2.2.2.2.2.2.2.2.2.2.1, h.2.2.2.2.2.2.2.2.2.2.2.2.2.2.2.2.2.2.2.2.2.2.2.2.2.2.2.2.2.2.2.2.2.2.2.2.2.2.2.2.2.2.2.2.2.2.2.2.2.2.2.2.2.2.2.2.2.2.2.2.2.2.2.2.2.2.2.2.2.2.2.2.2.2.2.2.2.2.2.2.2.2.2.2.2.2.2.2.2.2.2.2.2.2.2.2.2.2.2.2.2.2.2.2.2.2.2.2.2.2.2.2.2.2.2.2.2.2.2.2.2.2.2.2.2.2.2.2.2.2.2.2.2.2.2.2.2.2.2.2.2.2.2.2.2.2.2.2.2.2.2.2.2.2.2.2.2.2.2.2.2.2.1, h.2.2.2.2.2.2.2.2.2.2.2.2.2.2.2.2.2.2.2.2.2.2.2.2.2.2.2.2.2.2.2.2.2.2.2.2.2.2.2.2.2.2.2.2.2.2.2.2.2.2.2.2.2.2.2.2.2.2.2.2.2.2.2.2.2.2.2.2.2.2.2.2.2.2.2.2.2.2.2.2.2.2.2.2.2.2.2.2.2.2.2.2.2.2.2.2.2.2.2.2.2.2.2.2.2.2.2.2.2.2.2.2.2.2.2.2.2.2.2.2.2.2.2.2.2.2.2.2.2.2.2.2.2.2.2.2.2.2.2.2.2.2.2.2.2.2.2.2.2.2.2.2.2.2.2.2.2.2.2.2.2.2.2.1, h.2.2.2.2.2.2.2.2.2.2.2.2.2.2.2.2.2.2.2.2.2.2.2.2.2.2.2.2.2.2.2.2.2.2.2.2.2.2.2.2.2.2.2.2.2.2.2.2.2.2.2.2.2.2.2.2.2.2.2.2.2.2.2.2.2.2.2.2.2.2.2.2.2.2.2.2.2.2.2.2.2.2.2.2.2.2.2.2.2.2.2.2.2.2.2.2.2.2.2.2.2.2.2.2.2.2.2.2.2.2.2.2.2.2.2.2.2.2.2.2.2.2.2.2.2.2.2.2.2.2.2.2.2.2.2.2.2.2.2.2.2.2.2.2.2.2.2.2.2.2.2.2.2.2.2.2.2.2.2.2.2.2.2.2.1, h.2.2.2.2.2.2.2.2.2.2.2.2.2.2.2.2.2.2.2.2.2.2.2.2.2.2.2.2.2.2.2.2.2.2.2.2.2.2.2.2.2.2.2.2.2.2.2.2.2.2.2.2.2.2.2.2.2.2.2.2.2.2.2.2.2.2.2.2.2.2.2.2.2.2.2.2.2.2.2.2.2.2.2.2.2.2.2.2.2.2.2.2.2.2.2.2.2.2.2.2.2.2.2.2.2.2.2.2.2.2.2.2.2.2.2.2.2.2.2.2.2.2.2.2.2.2.2.2.2.2.2.2.2.2.2.2.2.2.2.2.2.2.2.2.2.2.2.2.2.2.2.2.2.2.2.2.2.2.2.2.2.2.2.2.2.1, h.2.2.2.2.2.2.2.2.2.2.2.2.2.2.2.2.2.2.2.2.2.2.2.2.2.2.2.2.2.2.2.2.2.2.2.2.2.2.2.2.2.2.2.2.2.2.2.2.2.2.2.2.2.2.2.2.2.2.2.2.2.2.2.2.2.2.2.2.2.2.2.2.2.2.2.2.2.2.2.2.2.2.2.2.2.2.2.2.2.2.2.2.2.2.2.2.2.2.2.2.2.2.2.2.2.2.2.2.2.2.2.2.2.2.2.2.2.2.2.2.2.2.2.2.2.2.2.2.2.2.2.2.2.2.2.2.2.2.2.2.2.2.2.2.2.2.2.2.2.2.2.2.2.2.2.2.2.2.2.2.2.2.2.2.2.2.1, h.2.2.2.2.2.2.2.2.2.2.2.2.2.2.2.2.2.2.2.2.2.2.2.2.2.2.2.2.2.2.2.2.2.2.2.2.2.2.2.2.2.2.2.2.2.2.2.2.2.2.2.2.2.2.2.2.2.2.2.2.2.2.2.2.2.2.2.2.2.2.2.2.2.2.2.2.2.2.2.2.2.2.2.2.2.2.2.2.2.2.2.2.2.2.2.2.2.2.2.2.2.2.2.2.2.2.2.2.2.2.2.2.2.2.2.2.2.2.2.2.2.2.2.2.2.2.2.2.2.2.2.2.2.2.2.2.2.2.2.2.2.2.2.2.2.2.2.2.2.2.2.2.2.2.2.2.2.2.2.2.2.2.2.2.2.2.2.1⟩
theorem N.Orb.of_facts (h : Facts) : N.Orb := …  -- left out, as it's much like another proof
theorem N.List.of_facts (h : Facts) : N.List := ⟨h.2.2.2.2.2.2.2.2.2.2.2.2.2.2.2.2.2.2.2.2.2.2.2.2.2.2.2.2.2.2.2.2.2.2.2.2.2.2.2.2.2.2.2.2.2.2.2.2.2.2.2.2.2.2.2.2.2.2.2.2.2.2.2.2.2.2.2.2.2.2.2.2.2.2.2.2.2.2.2.2.2.2.2.2.2.2.2.2.2.2.2.2.2.2.2.2.2.2.2.2.2.2.2.2.2.2.2.2.2.2.2.2.2.2.2.2.2.2.2.2.2.2.2.2.2.2.2.2.2.2.2.2.2.2.2.2.2.2.2.2.2.2.2.2.2.2.2.2.2.2.2.2.2.2.2.2.2.2.2.2.2.2.2.2.2.2.2.2.2.2.2.2.2.2.2.1, h.2.2.2.2.2.2.2.2.2.2.2.2.2.2.2.2.2.2.2.2.2.2.2.2.2.2.2.2.2.2.2.2.2.2.2.2.2.2.2.2.2.2.2.2.2.2.2.2.2.2.2.2.2.2.2.2.2.2.2.2.2.2.2.2.2.2.2.2.2.2.2.2.2.2.2.2.2.2.2.2.2.2.2.2.2.2.2.2.2.2.2.2.2.2.2.2.2.2.2.2.2.2.2.2.2.2.2.2.2.2.2.2.2.2.2.2.2.2.2.2.2.2.2.2.2.2.2.2.2.2.2.2.2.2.2.2.2.2.2.2.2.2.2.2.2.2.2.2.2.2.2.2.2.2.2.2.2.2.2.2.2.2.2.2.2.2.2.2.2.2.2.2.2.2.2.2.1, h.2.2.2.2.2.2.2.2.2.2.2.2.2.2.2.2.2.2.2.2.2.2.2.2.2.2.2.2.2.2.2.2.2.2.2.2.2.2.2.2.2.2.2.2.2.2.2.2.2.2.2.2.2.2.2.2.2.2.2.2.2.2.2.2.2.2.2.2.2.2.2.2.2.2.2.2.2.2.2.2.2.2.2.2.2.2.2.2.2.2.2.2.2.2.2.2.2.2.2.2.2.2.2.2.2.2.2.2.2.2.2.2.2.2.2.2.2.2.2.2.2.2.2.2.2.2.2.2.2.2.2.2.2.2.2.2.2.2.2.2.2.2.2.2.2.2.2.2.2.2.2.2.2.2.2.2.2.2.2.2.2.2.2.2.2.2.2.2.2.2.2.2.2.2.2.2.2.1, h.2.2.2.2.2.2.2.2.2.2.2.2.2.2.2.2.2.2.2.2.2.2.2.2.2.2.2.2.2.2.2.2.2.2.2.2.2.2.2.2.2.2.2.2.2.2.2.2.2.2.2.2.2.2.2.2.2.2.2.2.2.2.2.2.2.2.2.2.2.2.2.2.2.2.2.2.2.2.2.2.2.2.2.2.2.2.2.2.2.2.2.2.2.2.2.2.2.2.2.2.2.2.2.2.2.2.2.2.2.2.2.2.2.2.2.2.2.2.2.2.2.2.2.2.2.2.2.2.2.2.2.2.2.2.2.2.2.2.2.2.2.2.2.2.2.2.2.2.2.2.2.2.2.2.2.2.2.2.2.2.2.2.2.2.2.2.2.2.2.2.2.2.2.2.2.2.2.2.1⟩
theorem N.Tem.of_facts (h : Facts) : N.Tem := ⟨h.2.2.2.2.2.2.2.2.2.2.2.2.2.2.2.2.2.2.2.2.2.2.2.2.2.2.2.2.2.2.2.2.2.2.2.2.2.2.2.2.2.2.2.2.2.2.2.2.2.2.2.2.2.2.2.2.2.2.2.2.2.2.2.2.2.2.2.2.2.2.2.2.2.2.2.2.2.2.2.2.2.2.2.2.2.2.2.2.2.2.2.2.2.2.2.2.2.2.2.2.2.2.2.2.2.2.2.2.2.2.2.2.2.2.2.2.2.2.2.2.2.2.2.2.2.2.2.2.2.2.2.2.2.2.2.2.2.2.2.2.2.2.2.2.2.2.2.2.2.2.2.2.2.2.2.2.2.2.2.2.2.2.2.2.2.2.2.2.2.2.2.2.2.2.2.2.2.2.2.1, h.2.2.2.2.2.2.2.2.2.2.2.2.2.2.2.2.2.2.2.2.2.2.2.2.2.2.2.2.2.2.2.2.2.2.2.2.2.2.2.2.2.2.2.2.2.2.2.2.2.2.2.2.2.2.2.2.2.2.2.2.2.2.2.2.2.2.2.2.2.2.2.2.2.2.2.2.2.2.2.2.2.2.2.2.2.2.2.2.2.2.2.2.2.2.2.2.2.2.2.2.2.2.2.2.2.2.2.2.2.2.2.2.2.2.2.2.2.2.2.2.2.2.2.2.2.2.2.2.2.2.2.2.2.2.2.2.2.2.2.2.2.2.2.2.2.2.2.2.2.2.2.2.2.2.2.2.2.2.2.2.2.2.2.2.2.2.2.2.2.2.2.2.2.2.2.2.2.2.2.2.1, h.2.2.2.2.2.2.2.2.2.2.2.2.2.2.2.2.2.2.2.2.2.2.2.2.2.2.2.2.2.2.2.2.2.2.2.2.2.2.2.2.2.2.2.2.2.2.2.2.2.2.2.2.2.2.2.2.2.2.2.2.2.2.2.2.2.2.2.2.2.2.2.2.2.2.2.2.2.2.2.2.2.2.2.2.2.2.2.2.2.2.2.2.2.2.2.2.2.2.2.2.2.2.2.2.2.2.2.2.2.2.2.2.2.2.2.2.2.2.2.2.2.2.2.2.2.2.2.2.2.2.2.2.2.2.2.2.2.2.2.2.2.2.2.2.2.2.2.2.2.2.2.2.2.2.2.2.2.2.2.2.2.2.2.2.2.2.2.2.2.2.2.2.2.2.2.2.2.2.2.2.2.2.1, h.2.2.2.2.2.2.2.2.2.2.2.2.2.2.2.2.2.2.2.2.2.2.2.2.2.2.2.2.2.2.2.2.2.2.2.2.2.2.2.2.2.2.2.2.2.2.2.2.2.2.2.2.2.2.2.2.2.2.2.2.2.2.2.2.2.2.2.2.2.2.2.2.2.2.2.2.2.2.2.2.2.2.2.2.2.2.2.2.2.2.2.2.2.2.2.2.2.2.2.2.2.2.2.2.2.2.2.2.2.2.2.2.2.2.2.2.2.2.2.2.2.2.2.2.2.2.2.2.2.2.2.2.2.2.2.2.2.2.2.2.2.2.2.2.2.2.2.2.2.2.2.2.2.2.2.2.2.2.2.2.2.2.2.2.2.2.2.2.2.2.2.2.2.2.2.2.2.2.2.2.2.2.2.1⟩
theorem N.Bar.of_facts (h : Facts) : N.Bar := ⟨h.2.2.2.2.2.2.2.2.2.2.2.2.2.2.2.2.2.2.2.2.2.2.2.2.2.2.2.2.2.2.2.2.2.2.2.2.2.2.2.2.2.2.2.2.2.2.2.2.2.2.2.2.2.2.2.2.2.2.2.2.2.2.2.2.2.2.2.2.2.2.2.2.2.2.2.2.2.2.2.2.2.2.2.2.2.2.2.2.2.2.2.2.2.2.2.2.2.2.2.2.2.2.2.2.2.2.2.2.2.2.2.2.2.2.2.2.2.2.2.2.2.2.2.2.2.2.2.2.2.2.2.2.2.2.2.2.2.2.2.2.2.2.2.2.2.2.2.2.2.2.2.2.2.2.2.2.2.2.2.2.2.2.2.2.2.2.2.2.2.2.2.2.2.2.2.2.2.2.2.2.2.2.2.2.1, h.2.2.2.2.2.2.2.2.2.2.2.2.2.2.2.2.2.2.2.2.2.2.2.2.2.2.2.2.2.2.2.2.2.2.2.2.2.2.2.2.2.2.2.2.2.2.2.2.2.2.2.2.2.2.2.2.2.2.2.2.2.2.2.2.2.2.2.2.2.2.2.2.2.2.2.2.2.2.2.2.2.2.2.2.2.2.2.2.2.2.2.2.2.2.2.2.2.2.2.2.2.2.2.2.2.2.2.2.2.2.2.2.2.2.2.2.2.2.2.2.2.2.2.2.2.2.2.2.2.2.2.2.2.2.2.2.2.2.2.2.2.2.2.2.2.2.2.2.2.2.2.2.2.2.2.2.2.2.2.2.2.2.2.2.2.2.2.2.2.2.2.2.2.2.2.2.2.2.2.2.2.2.2.2.2.1, h.2.2.2.2.2.2.2.2.2.2.2.2.2.2.2.2.2.2.2.2.2.2.2.2.2.2.2.2.2.2.2.2.2.2.2.2.2.2.2.2.2.2.2.2.2.2.2.2.2.2.2.2.2.2.2.2.2.2.2.2.2.2.2.2.2.2.2.2.2.2.2.2.2.2.2.2.2.2.2.2.2.2.2.2.2.2.2.2.2.2.2.2.2.2.2.2.2.2.2.2.2.2.2.2.2.2.2.2.2.2.2.2.2.2.2.2.2.2.2.2.2.2.2.2.2.2.2.2.2.2.2.2.2.2.2.2.2.2.2.2.2.2.2.2.2.2.2.2.2.2.2.2.2.2.2.2.2.2.2.2.2.2.2.2.2.2.2.2.2.2.2.2.2.2.2.2.2.2.2.2.2.2.2.2.2.2.1, h.2.2.2.2.2.2.2.2.2.2.2.2.2.2.2.2.2.2.2.2.2.2.2.2.2.2.2.2.2.2.2.2.2.2.2.2.2.2.2.2.2.2.2.2.2.2.2.2.2.2.2.2.2.2.2.2.2.2.2.2.2.2.2.2.2.2.2.2.2.2.2.2.2.2.2.2.2.2.2.2.2.2.2.2.2.2.2.2.2.2.2.2.2.2.2.2.2.2.2.2.2.2.2.2.2.2.2.2.2.2.2.2.2.2.2.2.2.2.2.2.2.2.2.2.2.2.2.2.2.2.2.2.2.2.2.2.2.2.2.2.2.2.2.2.2.2.2.2.2.2.2.2.2.2.2.2.2.2.2.2.2.2.2.2.2.2.2.2.2.2.2.2.2.2.2.2.2.2.2.2.2.2.2.2.2.2.2.1, h.2.2.2.2.2.2.2.2.2.2.2.2.2.2.2.2.2.2.2.2.2.2.2.2.2.2.2.2.2.2.2.2.2.2.2.2.2.2.2.2.2.2.2.2.2.2.2.2.2.2.2.2.2.2.2.2.2.2.2.2.2.2.2.2.2.2.2.2.2.2.2.2.2.2.2.2.2.2.2.2.2.2.2.2.2.2.2.2.2.2.2.2.2.2.2.2.2.2.2.2.2.2.2.2.2.2.2.2.2.2.2.2.2.2.2.2.2.2.2.2.2.2.2.2.2.2.2.2.2.2.2.2.2.2.2.2.2.2.2.2.2.2.2.2.2.2.2.2.2.2.2.2.2.2.2.2.2.2.2.2.2.2.2.2.2.2.2.2.2.2.2.2.2.2.2.2.2.2.2.2.2.2.2.2.2.2.2.2.1, h.2.2.2.2.2.2.2.2.2.2.2.2.2.2.2.2.2.2.2.2.2.2.2.2.2.2.2.2.2.2.2.2.2.2.2.2.2.2.2.2.2.2.2.2.2.2.2.2.2.2.2.2.2.2.2.2.2.2.2.2.2.2.2.2.2.2.2.2.2.2.2.2.2.2.2.2.2.2.2.2.2.2.2.2.2.2.2.2.2.2.2.2.2.2.2.2.2.2.2.2.2.2.2.2.2.2.2.2.2.2.2.2.2.2.2.2.2.2.2.2.2.2.2.2.2.2.2.2.2.2.2.2.2.2.2.2.2.2.2.2.2.2.2.2.2.2.2.2.2.2.2.2.2.2.2.2.2.2.2.2.2.2.2.2.2.2.2.2.2.2.2.2.2.2.2.2.2.2.2.2.2.2.2.2.2.2.2.2.2.1⟩
theorem N.Same.of_facts (h : Facts) : N.Same := ⟨h.2.2.2.2.2.2.2.2.2.2.2.2.2.2.2.2.2.2.2.2.2.2.2.2.2.2.2.2.2.2.2.2.2.2.2.2.2.2.2.2.2.2.2.2.2.2.2.2.2.2.2.2.2.2.2.2.2.2.2.2.2.2.2.2.2.2.2.2.2.2.2.2.2.2.2.2.2.2.2.2.2.2.2.2.2.2.2.2.2.2.2.2.2.2.2.2.2.2.2.2.2.2.2.2.2.2.2.2.2.2.2.2.2.2.2.2.2.2.2.2.2.2.2.2.2.2.2.2.2.2.2.2.2.2.2.2.2.2.2.2.2.2.2.2.2.2.2.2.2.2.2.2.2.2.2.2.2.2.2.2.2.2.2.2.2.2.2.2.2.2.2.2.2.2.2.2.2.2.2.2.2.2.2.2.2.2.2.2.2.2.1, h.2.2.2.2.2.2.2.2.2.2.2.2.2.2.2.2.2.2.2.2.2.2.2.2.2.2.2.2.2.2.2.2.2.2.2.2.2.2.2.2.2.2.2.2.2.2.2.2.2.2.2.2.2.2.2.2.2.2.2.2.2.2.2.2.2.2.2.2.2.2.2.2.2.2.2.2.2.2.2.2.2.2.2.2.2.2.2.2.2.2.2.2.2.2.2.2.2.2.2.2.2.2.2.2.2.2.2.2.2.2.2.2.2.2.2.2.2.2.2.2.2.2.2.2.2.2.2.2.2.2.2.2.2.2.2.2.2.2.2.2.2.2.2.2.2.2.2.2.2.2.2.2.2.2.2.2.2.2.2.2.2.2.2.2.2.2.2.2.2.2.2.2.2.2.2.2.2.2.2.2.2.2.2.2.2.2.2.2.2.2.2.1⟩
theorem N.Eng.of_facts (h : Facts) : N.Eng := ⟨h.2.2.2.2.2.2.2.2.2.2.2.2.2.2.2.2.2.2.2.2.2.2.2.2.2.2.2.2.2.2.2.2.2.2.2.2.2.2.2.2.2.2.2.2.2.2.2.2.2.2.2.2.2.2.2.2.2.2.2.2.2.2.2.2.2.2.2.2.2.2.2.2.2.2.2.2.2.2.2.2.2.2.2.2.2.2.2.2.2.2.2.2.2.2.2.2.2.2.2.2.2.2.2.2.2.2.2.2.2.2.2.2.2.2.2.2.2.2.2.2.2.2.2.2.2.2.2.2.2.2.2.2.2.2.2.2.2.2.2.2.2.2.2.2.2.2.2.2.2.2.2.2.2.2.2.2.2.2.2.2.2.2.2.2.2.2.2.2.2.2.2.2.2.2.2.2.2.2.2.2.2.2.2.2.2.2.2.2.2.2.2.2.1, h.2.2.2.2.2.2.2.2.2.2.2.2.2.2.2.2.2.2.2.2.2.2.2.2.2.2.2.2.2.2.2.2.2.2.2.2.2.2.2.2.2.2.2.2.2.2.2.2.2.2.2.2.2.2.2.2.2.2.2.2.2.2.2.2.2.2.2.2.2.2.2.2.2.2.2.2.2.2.2.2.2.2.2.2.2.2.2.2.2.2.2.2.2.2.2.2.2.2.2.2.2.2.2.2.2.2.2.2.2.2.2.2.2.2.2.2.2.2.2.2.2.2.2.2.2.2.2.2.2.2.2.2.2.2.2.2.2.2.2.2.2.2.2.2.2.2.2.2.2.2.2.2.2.2.2.2.2.2.2.2.2.2.2.2.2.2.2.2.2.2.2.2.2.2.2.2.2.2.2.2.2.2.2.2.2.2.2.2.2.2.2.2.2.1, h.2.2.2.2.2.2.2.2.2.2.2.2.2.2.2.2.2.2.2.2.2.2.2.2.2.2.2.2.2.2.2.2.2.2.2.2.2.2.2.2.2.2.2.2.2.2.2.2.2.2.2.2.2.2.2.2.2.2.2.2.2.2.2.2.2.2.2.2.2.2.2.2.2.2.2.2.2.2.2.2.2.2.2.2.2.2.2.2.2.2.2.2.2.2.2.2.2.2.2.2.2.2.2.2.2.2.2.2.2.2.2.2.2.2.2.2.2.2.2.2.2.2.2.2.2.2.2.2.2.2.2.2.2.2.2.2.2.2.2.2.2.2.2.2.2.2.2.2.2.2.2.2.2.2.2.2.2.2.2.2.2.2.2.2.2.2.2.2.2.2.2.2.2.2.2.2.2.2.2.2.2.2.2.2.2.2.2.2.2.2.2.2.2.2.1, h.2.2.2.2.2.2.2.2.2.2.2.2.2.2.2.2.2.2.2.2.2.2.2.2.2.2.2.2.2.2.2.2.2.2.2.2.2.2.2.2.2.2.2.2.2.2.2.2.2.2.2.2.2.2.2.2.2.2.2.2.2.2.2.2.2.2.2.2.2.2.2.2.2.2.2.2.2.2.2.2.2.2.2.2.2.2.2.2.2.2.2.2.2.2.2.2.2.2.2.2.2.2.2.2.2.2.2.2.2.2.2.2.2.2.2.2.2.2.2.2.2.2.2.2.2.2.2.2.2.2.2.2.2.2.2.2.2.2.2.2.2.2.2.2.2.2.2.2.2.2.2.2.2.2.2.2.2.2.2.2.2.2.2.2.2.2.2.2.2.2.2.2.2.2.2.2.2.2.2.2.2.2.2.2.2.2.2.2.2.2.2.2.2.2.2.1, h.2.2.2.2.2.2.2.2.2.2.2.2.2.2.2.2.2.2.2.2.2.2.2.2.2.2.2.2.2.2.2.2.2.2.2.2.2.2.2.2.2.2.2.2.2.2.2.2.2.2.2.2.2.2.2.2.2.2.2.2.2.2.2.2.2.2.2.2.2.2.2.2.2.2.2.2.2.2.2.2.2.2.2.2.2.2.2.2.2.2.2.2.2.2.2.2.2.2.2.2.2.2.2.2.2.2.2.2.2.2.2.2.2.2.2.2.2.2.2.2.2.2.2.2.2.2.2.2.2.2.2.2.2.2.2.2.2.2.2.2.2.2.2.2.2.2.2.2.2.2.2.2.2.2.2.2.2.2.2.2.2.2.2.2.2.2.2.2.2.2.2.2.2.2.2.2.2.2.2.2.2.2.2.2.2.2.2.2.2.2.2.2.2.2.2.2.1⟩
theorem N.Fin.of_facts (h : Facts) : N.Fin := ⟨h.2.2.2.2.2.2.2.2.2.2.2.2.2.2.2.2.2.2.2.2.2.2.2.2.2.2.2.2.2.2.2.2.2.2.2.2.2.2.2.2.2.2.2.2.2.2.2.2.2.2.2.2.2.2.2.2.2.2.2.2.2.2.2.2.2.2.2.2.2.2.2.2.2.2.2.2.2.2.2.2.2.2.2.2.2.2.2.2.2.2.2.2.2.2.2.2.2.2.2.2.2.2.2.2.2.2.2.2.2.2.2.2.2.2.2.2.2.2.2.2.2.2.2.2.2.2.2.2.2.2.2.2.2.2.2.2.2.2.2.2.2.2.2.2.2.2.2.2.2.2.2.2.2.2.2.2.2.2.2.2.2.2.2.2.2.2.2.2.2.2.2.2.2.2.2.2.2.2.2.2.2.2.2.2.2.2.2.2.2.2.2.2.2.2.2.2.2.1, … (the rest is mostly numbers)
theorem N.Out.of_facts (h : Facts) : N.Out := ⟨h.2.2.2.2.2.2.2.2.2.2.2.2.2.2.2.2.2.2.2.2.2.2.2.2.2.2.2.2.2.2.2.2.2.2.2.2.2.2.2.2.2.2.2.2.2.2.2.2.2.2.2.2.2.2.2.2.2.2.2.2.2.2.2.2.2.2.2.2.2.2.2.2.2.2.2.2.2.2.2.2.2.2.2.2.2.2.2.2.2.2.2.2.2.2.2.2.2.2.2.2.2.2.2.2.2.2.2.2.2.2.2.2.2.2.2.2.2.2.2.2.2.2.2.2.2.2.2.2.2.2.2.2.2.2.2.2.2.2.2.2.2.2.2.2.2.2.2.2.2.2.2.2.2.2.2.2.2.2.2.2.2.2.2.2.2.2.2.2.2.2.2.2.2.2.2.2.2.2.2.2.2.2.2.2.2.2.2.2.2.2.2.2.2.2.2.2.2.2.2.2.2.2.2.2.2.2.2.2.2.2.1⟩

end

section -- Main




open Neel Peps Numerics

theorem both (h : Facts) : vlow ≤ value ∧ value ≤ vhigh := by
  have := N.Geo.of_facts h
  --> this : N.Geo
  have := N.Orb.of_facts h
  --> this : N.Orb
  have := N.List.of_facts h
  --> this : N.List
  have := N.Same.of_facts h
  --> this : N.Same
  have := N.Tem.of_facts h
  --> this : N.Tem
  have := N.Bar.of_facts h
  --> this : N.Bar
  have := N.Four.of_facts h
  --> this : N.Four
  have := N.Eng.of_facts h
  --> this : N.Eng
  have := N.Fin.of_facts h
  --> this : N.Fin
  have := N.Jet.of_facts h
  --> this : N.Jet
  have := N.Site.of_facts h
  --> this : N.Site
  have := N.Ten.of_facts h
  --> this : N.Ten
  have := N.Dag.of_facts h
  --> this : N.Dag
  have := N.Ring.of_facts h
  --> this : N.Ring
  have := N.Level.of_facts h
  --> this : N.Level
  have := N.Small.of_facts h
  --> this : N.Small
  have := N.Stair.of_facts h
  --> this : N.Stair
  have := N.Final.of_facts h
  --> this : N.Final
  repeat replace h : _ ∧ _ := h.2
  --> h : 1 / 10 ^ 9 < Chance.law.real {d | Passes d} ∧ True
  have := sound (nest (N := 35184372088832) (by simp) (by simp) ![17712, 1000, 10240, 35, 4096, 1024, 1024] (fun r => verify (primeat (r 0)) (r 1) (r 2) (r 3) (r 4) (r 5) (r 6) ≠ 0)
    (lt_trans (by norm_num [Fin.sum_univ_succ]) (by simpa only [Passes, and_true] using! h.1 : (1 : ℝ) / 10 ^ 9 < _)))
  --> this : Sound
  obtain ⟨_, _, T⟩ := bounds.trial rfl AA_par
  --> w✝¹ w✝ : Fam side;  T : Trial tE tO teta tmid trad w✝¹ w✝
  exact value_mem T

theorem main : Facts → Lower (0.2014568695890) := fun h => (N.Out.of_facts h).out.1.trans (both h).1

end
```

## Numerical facts for the upper bound

The proof assumes some finite numerical facts, as the proposition `Facts`, with their definitions in the namespace `Numerics`. They were checked in ball arithmetic by a generated program, which isn't shown.

Some assertions are random. `Passes d` says that those hold for a draw `d` of independent uniform numbers, whose law is `Chance.law`. Of them, `Facts` says only that they hold with probability above 10⁻⁹.

## Proof for the upper bound

What is the same as in the lower bound's proof, or nearly so, is left out.

```lean
-- Left out here: 2262 repetitive declarations (dot_self_nonneg, dot_sq_le, dot, …, both).
section
open Neel Peps Numerics

theorem main : Facts → Upper (0.2014594372910) := fun h => (both h).2.trans (N.Out.of_facts h).out.2

end
```
